# Cost of the shortest tour through one city of each pair, with random costs: bounds proved in Lean

## Problem

There are n countries with two cities each. Every two cities are joined by a road whose cost is the same in both directions, uniform on [0,1] and independent of the other roads. A tour is a cycle through exactly one city of each country (the generalised travelling salesman problem). The number is the limit superior, as n goes to infinity, of the expected least cost of a tour. The definition takes a minimum with 3 only so that a lower bound needn't first prove that the sequence is bounded above.

## Result

The exact value is between 0.7550615 and 0.7594522. The gap is 0.58% of its size. The upper bound is probabilistic: some of the numerical facts use random numbers, and the proof shows that the chance of a false bound passing is at most 10⁻⁹.

## The claim in Lean 4

```lean
import Mathlib

namespace Problem

noncomputable section

abbrev City (n : ℕ) := Fin n × Bool

abbrev Costs (n : ℕ) := Sym2 (City n) → unitInterval

/-- Stop `t` is the city `(order t, pick t)`, and `finRotate n t` is `t + 1` modulo `n`. -/
def cost {n : ℕ} (w : Costs n) (order : Equiv.Perm (Fin n)) (pick : Fin n → Bool) : ℝ :=
  ∑ t, (w s((order t, pick t), (order (finRotate n t), pick (finRotate n t))) : ℝ)

def meanLeast (n : ℕ) : ℝ := ∫ w : Costs n, ⨅ order, ⨅ pick, cost w order pick

end

end Problem

noncomputable def value : ℝ :=
  Filter.limsup (fun n : ℕ => min 3 (Problem.meanLeast n)) Filter.atTop

def Lower (b : ℝ) : Prop := b ≤ value

def Upper (b : ℝ) : Prop := value ≤ b
```

## Numerical facts for the lower bound

These assertions were checked in ball arithmetic. The proof assumes them, as the proposition `Facts` about exact real numbers, with their definitions in the namespace `Numerics`. A body of `...` stands for an array in the certificate.

```python
from chance import *

def gs(v: Real, t: Real) -> Real:
    return exp(-t ** 2 / (2 * v)) / sqrt(2 * pi * v)

def fine(v: Real, R: Real, H: Real, e: Real) -> Nat:
    return 1 if 0 < v and 0 <= R and (0 < H) and (4 * exp(R ** 2 / (2 * v) - 2 * pi * (R / H)) <= e) and (1 / real(10) ** 27 <= e) and (e <= 1) else 0

def cover(v: Real, x: Real, H: Real, n: Nat, c: Real) -> Nat:
    return 1 if x + 16 * sqrt(v) <= c and c + 16 * sqrt(v) <= x + n * H else 0

def stp() -> Real:
    ...

def org() -> Real:
    ...

def RR() -> Real:
    ...

def MM() -> Real:
    ...

def eP() -> Real:
    ...

def eT() -> Real:
    ...

def tol() -> Real:
    ...

def vB() -> Real:
    ...

def cm(i: Nat) -> Real:
    ...

def cA(i: Nat) -> Real:
    ...

def nu(m: Nat) -> Real:
    ...

def zd(k: Nat) -> Real:
    ...

def NS() -> Nat:
    ...

def PP() -> Nat:
    ...

def DD() -> Nat:
    ...

def QQ() -> Nat:
    ...

def nC() -> Nat:
    ...

def nA() -> Nat:
    ...

def s0() -> Nat:
    ...

def sr() -> Nat:
    ...

def dI() -> Nat:
    ...

def m0() -> Nat:
    ...

def nM() -> Nat:
    ...

def k0() -> Nat:
    ...

def nK() -> Nat:
    ...

def bas(e: Nat) -> Nat:
    ...

def slo(t: Nat) -> Nat:
    ...

def shi(t: Nat) -> Nat:
    ...

def win(n: Nat, c: Nat) -> Nat:
    ...

def off(n: Nat) -> Nat:
    ...

def lay(x: Nat) -> Nat:
    ...

def lv(i: Nat) -> Real:
    return org() + i * stp()

def site(j: Nat) -> Nat:
    return s0() + j * sr()
cmass = sum((cm(i) for i in range(nC())))
assert 0 < stp() and 0 < RR() and (RR() < pi) and (1 <= MM()) and (0 <= eP()) and (0 < PP()) and (PP() <= s0()) and (site(nA()) <= DD()) and (QQ() <= NS()) and (cmass <= 20) and (k0() + nK() <= DD())
assert NS() == 10 ** 18
assert fine(vB(), RR(), sr() * stp(), eT()) == 1
assert all((0 <= cm(i) and cover(vB(), lv(s0()), sr() * stp(), nA(), cA(i)) == 1 for i in range(nC())))

@table(nA())
def lamA(j: Nat) -> Real:
    return sum((cm(i) * (sr() * stp() * gs(vB(), lv(site(j)) - cA(i))) for i in range(nC())))

@table(nA(), QQ() + 1)
def bin(j: Nat, q: Nat) -> Real:
    return exp(-lamA(j)) * lamA(j) ** q / factorial(q) * (1 - (q + 1 + lamA(j)) ** 2 / NS())

def bin0(j: Nat, q: Nat) -> Real:
    return choose(NS(), q) * (lamA(j) / NS()) ** q * (1 - lamA(j) / NS()) ** (NS() - q)
assert all((0 <= bin(j, q) and bin(j, q) <= bin0(j, q) for j in range(nA()) for q in range(QQ() + 1)))

@table(2 * DD())
def spos(e: Nat) -> Real:
    return log(1 + exp((real(e) - DD()) * stp())) / stp() + DD() - bas(e)

@table(2 * DD(), PP())
def wgt(e: Nat, j: Nat) -> Real:
    return prod((1 if i == j else (spos(e) - i) / (real(j) - i) for i in range(PP())))
assert all((MM() / (RR() / stp()) ** PP() * abs(prod((spos(e) - j for j in range(PP())))) <= eP() and DD() <= bas(e) + PP() for e in range(2 * DD())))
assert all(((1 if bas(e) <= t and t < bas(e) + PP() else 0) == (1 if slo(t) <= e and e < shi(t) else 0) for e in range(2 * DD()) for t in range(2 * DD())))

def gb(a: Nat, d: Nat) -> Nat:
    return bas(d + DD() - a) + a - DD()

def glo(a: Nat, t: Nat) -> Nat:
    return slo(t + DD() - a) + a - DD()

def ghi(a: Nat, t: Nat) -> Nat:
    return shi(t + DD() - a) + a - DD()

def gw(a: Nat, d: Nat, t: Nat, x: Real) -> Real:
    return wgt(d + DD() - a, t + DD() - a - bas(d + DD() - a)) * x
LL = 2 * QQ() + 1
nL = nA() * LL

def inw(n: Nat, c: Nat, i: Nat, r: Nat) -> Nat:
    return 1 if win(n, c) <= i and i < win(n, c + 1) and (win(n, c + 2) <= r) and (r < win(n, c + 3)) else 0

def enc(n: Nat, i: Nat, r: Nat) -> Nat:
    return off(n) + (i - win(n, 0)) * (win(n, 3) - win(n, 2)) + (r - win(n, 2))

def decN(x: Nat) -> Nat:
    return lay(x // 256)

def decI(n: Nat, x: Nat) -> Nat:
    return win(n, 0) + (x - off(n)) // (win(n, 3) - win(n, 2))

def decR(n: Nat, x: Nat) -> Nat:
    return win(n, 2) + (x - off(n)) % (win(n, 3) - win(n, 2))

def okW(n: Nat, i: Nat, r: Nat) -> Nat:
    x = enc(n, i, r)
    return 1 if decN(x) == n and decI(n, x) == i and (decR(n, x) == r) and (x < off(n + 1)) and (x < off((n // LL + 1) * LL)) and (PP() <= i) and (PP() <= r) and (2 * i < DD()) and (2 * r < DD()) else 0

def okS(n: Nat, a: Nat, k: Nat, i: Nat, r: Nat) -> Nat:
    return 1 if inw(n, 0, i, r) == 1 and (n == nL or (gb(a, i) + PP() <= i + r and inw(n + 1, 0, gb(a, i), i + r - gb(a, i)) == 1 and (inw(n + 1, 0, gb(a, i) + PP() - 1, i + r + 1 - gb(a, i) - PP()) == 1) if k % 2 == 1 else inw(n - k + LL, 0, i, r) == 1 and (k + 1 == LL or (inw(n + 1, 0, i, gb(a, r)) == 1 and gb(a, r) + PP() <= win(n + 1, 3))))) else 0
assert all((okW(n, win(n, 0) + i, win(n, 2) + r) == 1 for n in range(nL + 1) for i in range(win(n, 1) - win(n, 0)) for r in range(win(n, 3) - win(n, 2))))
assert all((okS(n, site(n // LL), n % LL, win(n, 4) + i, win(n, 6) + r) == 1 for n in range(nL + 1) for i in range(win(n, 5) - win(n, 4)) for r in range(win(n, 7) - win(n, 6))))
kLo = win(nL, 4) + win(nL, 6)
kHi = win(nL, 5) + win(nL, 7)
assert inw(0, 0, dI(), dI()) == 1 and PP() <= kLo and (kHi <= DD()) and all((a < kLo or d < kLo or (k0() <= gb(a, d) and gb(a, d) + PP() <= k0() + nK()) for a in range(kHi) for d in range(kHi)))
assert m0() + win(nL, 5) <= k0() and k0() + nK() <= m0() + nM() + win(nL, 4)

def lev() -> Nat:

    @table(off(nL + 1))
    def S(x: Nat) -> Real:
        n = decN(x)
        i = decI(n, x)
        r = decR(n, x)
        a = site(n // LL)

        def t0(q: Nat, m: Nat) -> Real:
            return (bin(n // LL - 1, q) * S(enc(m, i, r)) if enc(m, i, r) < x else 0) if inw(m, 4, i, r) == 1 else 0

        def t1(d: Nat, t: Nat, y: Nat) -> Real:
            return gw(a, d, t, S(y)) if y < x else 0

        def p1(l: Nat, u: Nat) -> Real:
            return sum((t1(l + d, r, enc(n - 1, i, l + d)) for d in range(u - l)))

        def p2(l: Nat, u: Nat) -> Real:
            return sum((t1(l + d, i, enc(n - 1, l + d, i + r - (l + d))) for d in range(u - l)))
        return 0 if inw(n, 0, i, r) != 1 else (real(1) if i == dI() and r == dI() else 0) if n == 0 else sum((t0(q, n - LL + 2 * q) for q in range(QQ() + 1))) if n % LL == 0 else p1(max(glo(a, r), win(n - 1, 6)), min(ghi(a, r), win(n - 1, 7) if win(n - 1, 4) <= i and i < win(n - 1, 5) else 0)) if n % LL % 2 == 1 else p2(max(glo(a, i), max(win(n - 1, 4), i + r + 1 - win(n - 1, 7))), min(ghi(a, i), min(win(n - 1, 5), i + r + 1 - win(n - 1, 6))))

    @table(nL + 1, 2)
    def norm(n: Nat, c: Nat) -> Real:

        def t(i: Nat, r: Nat) -> Real:
            return abs(S(enc(n, i, r))) if inw(n, 4, i, r) == c else 0
        return sum((t(win(n, 0) + i, win(n, 2) + r) for i in range(win(n, 1) - win(n, 0)) for r in range(win(n, 3) - win(n, 2)))) if 0 < 1 else 0 if n == 0 else norm(n - 1, c)

    @table(nA())
    def err(j: Nat) -> Real:
        return sum((bin(j, q) * sum((eP() * norm(j * LL + k, 1) + norm(j * LL + k + 1, 0) for k in range(2 * q))) for q in range(QQ() + 1))) + (1 - sum((bin(j, q) for q in range(QQ() + 1)))) + norm((j + 1) * LL, 0) if 0 < 1 else 0 if j == 0 else err(j - 1)

    @table(kHi)
    def B(k: Nat) -> Real:
        return sum((S(enc(nL, i, k - i)) if inw(nL, 4, i, k - i) == 1 else 0 for i in range(k))) if 0 < 1 else 0 if k == 0 else B(k - 1)

    @table(kHi - kLo, nK())
    def A(k: Nat, t: Nat) -> Real:
        l = max(glo(kLo + k, k0() + t), kLo)
        return sum((gw(kLo + k, l + d, k0() + t, B(l + d)) for d in range(min(ghi(kLo + k, k0() + t), kHi) - l))) if 0 < 1 else 0 if k == 0 else A(k - 1, t)

    @table(win(nL, 5) - win(nL, 4), nK())
    def F(i: Nat, t: Nat) -> Real:
        return sum((S(enc(nL, win(nL, 4) + i, win(nL, 6) + r)) * A(i + r, t) for r in range(win(nL, 7) - win(nL, 6)))) if 0 < 1 else 0 if i == 0 else F(i - 1, t)
    e1 = show(norm(0, 0) + sum((err(j) for j in range(nA()))) + 2 * sum((lamA(j) for j in range(nA()))) ** 2 / NS() + 4 * MM() * eT() * cmass)
    e2 = e1 + norm(nL, 1) * (e1 + eP() * sum((abs(B(kLo + k)) for k in range(kHi - kLo))))

    def G(i: Nat, k: Nat) -> Real:
        return F(i, k - k0()) if k0() <= k and k < k0() + nK() else 0
    return 1 if show(e2 + sum((abs(sum((G(i, win(nL, 4) + i + (m0() + m)) for i in range(win(nL, 5) - win(nL, 4)))) - nu(m)) for m in range(nM())))) <= tol() and e2 + sum((abs(sum((F(i, t) for i in range(win(nL, 5) - win(nL, 4)))) - zd(t)) for t in range(nK()))) <= tol() else 0

def vK() -> Real:
    ...

def v1() -> Real:
    ...

def yH() -> Real:
    ...

def y0() -> Real:
    ...

def eY() -> Real:
    ...

def wS() -> Real:
    ...

def vJ() -> Real:
    ...

def gJ() -> Real:
    ...

def eW(k: Nat) -> Real:
    ...

def nY() -> Nat:
    ...

def nX() -> Nat:
    ...

def nE() -> Nat:
    ...

def ek(k: Nat) -> Nat:
    ...

def ys(j: Nat) -> Real:
    return y0() + j * yH()

def phi(j: Nat) -> Real:
    return -4 + j * (1 / 1024)

def muK(k: Nat, j: Nat) -> Real:
    return 1 / 1024 * gs(vK() + v1() - vJ(), phi(j) - ek(k) * yH())

@table(43008)
def muJ(j: Nat) -> Real:
    return sum((eW(k) * muK(k, j) for k in range(nE())))

@table(nX())
def nuK(j: Nat) -> Real:
    return sum((nu(m) * gs(vK(), ys(j) - -lv(m0() + m)) for m in range(nM())))

@table(nY(), nC())
def gY(j: Nat, i: Nat) -> Real:
    return gs(vB() - v1(), ys(j) - cA(i))

@table(nY())
def lamY(j: Nat) -> Real:
    return sum((cm(i) * gY(j, i) for i in range(nC())))
cY = (1 + eY()) ** 3 / (1 - eY())
tol2 = tol() + 2 / 10 ** 14
assert 0 < vK() and 0 < v1() and (0 < vJ()) and (0 < vB() - v1()) and (0 < vK() + v1() - vJ()) and (0 < eY()) and (eY() < 1) and (exp(RR() ** 2 / (2 * vK())) <= MM()) and (1000 / cos(RR() / 2) <= MM())
assert -270 <= lv(s0()) and lv(s0()) + nA() * (sr() * stp()) <= 51
assert -23.5 <= lv(dI()) and lv(dI()) <= 0
assert fine(vK() * v1() / (vK() + v1()), 2 * pi * vK() * v1() / (vK() + v1()) / yH(), yH(), eY()) == 1 and fine((vB() - v1()) * v1() / (vB() - v1() + v1()), 2 * pi * vK() * v1() / (vK() + v1()) / yH(), yH(), eY()) == 1 and (cover(vK() * v1() / (vK() + v1()), y0(), yH(), nY(), -251) == 1) and (cover(vK() * v1() / (vK() + v1()), y0(), yH(), nY(), 34) == 1)
assert fine((vK() + v1() - vJ()) * vJ() / (vK() + v1() - vJ() + vJ()), 2048 * pi * vJ(), 1 / 1024, eY()) == 1 and fine(vJ(), 2048 * pi * vJ(), 1 / 1024, eY()) == 1 and (vJ() <= 1 / 64) and (exp(vJ() / 2) * (1 + eY()) <= 1 + gJ()) and (eY() <= gJ()) and (gJ() <= 1 / 100)
assert all((0 <= eW(k) and ek(k) * yH() <= 40 and (nY() + ek(k) <= nX()) and (sum((eW(l) * gs(vK(), (real(ek(l)) - ek(k)) * yH() / 2) for l in range(nE()))) <= wS()) for k in range(nE()))) and 0 < wS()
assert all(((1 + eY()) * cY * (sum((eW(k) * nuK(j + ek(k)) for k in range(nE()))) + wS() * tol2) <= lamY(j) for j in range(nY())))

def hv(m: Nat) -> Real:
    return -lv(m0()) - lv(m0() + m)

@table(2 * nM())
def nu2(m: Nat) -> Real:
    return sum((nu(a) * nu(m - a) if a <= m and m < a + nM() else 0 for a in range(nM())))
tol3 = tol2 * (1 + sum((abs(nu(m)) for m in range(nM()))))

def nB() -> Nat:
    ...

def nG() -> Nat:
    ...

def sp(x: Real) -> Real:
    return log(1 + exp(x))

def hx(k: Nat) -> Real:
    return -18 + k * (1 / 1024)

@table(66560 + 43008 + 1)
def spT(i: Nat) -> Real:
    return sp(hx(i) - 38)

@table(66560 + 1)
def TT(k: Nat) -> Real:
    return 1025 * exp(hx(0)) if k == 0 else TT(k - 1) + (1 + 1 / nB()) / 2 * (sp(hx(k)) + sp(hx(k - 1)))

def stj(k: Nat) -> Real:
    return sum((muJ(j) * spT(k + 43008 - j) for j in range(43008)))
assert 0 < nB() and 0 < nG() and (nB() * TT(0) <= nG() * (1 / real(10) ** 8)) and (-23.45 <= lv(dI()))
assert all(((0 < k or lev() == 1) and nB() * TT(k) * (1 + (1 / 1024) ** 2 / 4) <= nG() * (1 - 3 * gJ()) / 2 * stj(k) for k in range(66560 + 1)))
muM = sum((muJ(j) for j in range(43008)))

def edg(m: Nat) -> Real:
    return nu2(m) * sum((muJ(j) * sp(hv(m) - phi(j)) for j in range(43008))) - abs(nu2(m)) * (muM * exp(-36)) if -120 < hv(m) and hv(m) < 60 else -(abs(nu2(m)) * (muM * 100))

def vtx(x: Real) -> Real:
    return (sp(x + 60) - sp(x + 60 - 290)) / 290
edS = (1 - 3 * gJ()) * (sum((edg(m) for m in range(2 * nM()))) - muM * (100 * tol3))
vxS = 290 * (sum((zd(k) * vtx(lv(k0() + k) + org()) for k in range(nK()))) + tol()) - 60 + exp(-43)
assert 0.7550615 <= show((edS - vxS - 1 / real(10) ** 7) / (nG() * (1 / 1024 / nB())))
```

The certificate's arrays, by value or by size: stp = 0.08056640625; org = -272.0; RR = 2.0382667084848562; MM = 8894996.631028347; eP = 1e-13; eT = 1.704677556163922e-21; tol = 8.645384123171752e-11; vB = 0.55; cm: 370; cA: 370; nu: 2229; zd: 1416; NS = 1000000000000000000; PP = 32; DD = 8316; QQ = 10; nC = 370; nA = 1311; s0 = 68; sr = 3; dI = 3086; k0 = 6120; nK = 1416; m0 = 2241; nM = 2229; bas: 16632; slo: 16632; shi: 16632; win: 27532 × 8; off: 27563; lay: 381092; vK = 0.12982909921617783; v1 = 0.030170900783822202; yH = 0.140625; y0 = -254.25; nY = 2077; eY = 1e-10; nE = 32; ek: 32; eW: 32; nX = 2275; vJ = 1.182943492666632e-06; gJ = 5.949561084375807e-07; nB = 1073741824; nG = 4629974745088; wS = 6.834838465849184.

The calls to `show` printed:

```text
[3.872469559057712330407247e-11 +/- 3.15e-30]
[8.404091930064601355272381e-11 +/- 8.56e-22]
[0.7550615293728792533408899 +/- 3.44e-26]
```

## Proof for the lower bound

Comments that start with `-->` or `/->` are Lean's own output: what is new in the first goal and its hypotheses before the next tactic, apart from very long entries. In them, … is a subterm that hasn't changed since that goal or hypothesis was last shown.

```lean
section -- L.Facts


class FF : Prop where out : Facts

lemma F_par [FF] : (((0 : ℝ) < (Numerics.«stp»)) ∧ (((0 : ℝ) < (Numerics.«RR»)) ∧ (((Numerics.«RR») < Real.pi) ∧ (((1 : ℝ) ≤ (Numerics.«MM»)) ∧ (((0 : ℝ) ≤ (Numerics.«eP»)) ∧ (((0 : ℕ) < (Numerics.«PP»)) ∧ (((Numerics.«PP») ≤ (Numerics.«s0»)) ∧ (((Numerics.«site» (Numerics.«nA»)) ≤ (Numerics.«DD»)) ∧ (((Numerics.«QQ») ≤ (Numerics.«NS»)) ∧ ((Numerics.«cmass» ≤ (20 : ℝ)) ∧ (((Numerics.«k0») + (Numerics.«nK»)) ≤ (Numerics.«DD»)))))))))))) := FF.out.1
lemma F_NS [FF] : ((Numerics.«NS») = ((10 : ℕ) ^ (18 : ℕ))) := FF.out.2.1

-- Left out here: 19 repetitive declarations (F_fineA, F_comp, F_bin, …, F_ans).
noncomputable section
open Finset Classical

structure FM (α : Type) where
  ex : (α → ℝ) → ℝ
  fin : ∃ (ι : Type) (s : Finset ι) (w : ι → ℝ) (a : ι → α), (∀ i, 0 ≤ w i) ∧ ∀ f, ex f = ∑ i ∈ s, w i * f (a i)

def ind (p : Prop) : ℝ := if p then 1 else 0
@[simp] lemma ind_true : ind True = 1 := by simp [ind]
@[simp] lemma ind_false : ind False = 0 := by simp [ind]
lemma ind_pos {p} (h : p) : ind p = 1 := by simp [h]
lemma ind_neg {p} (h : ¬p) : ind p = 0 := by simp [h]
@[simp] lemma ind_nonneg (p) : 0 ≤ ind p := by by_cases h : p <;> simp [h]
@[simp] lemma ind_le (p) : ind p ≤ 1 := by by_cases h : p <;> simp [h]
@[simp] lemma ind_pos_iff (p) : 0 < ind p ↔ p := by by_cases h : p <;> simp [h]
@[simp] lemma abs_ind (p) : |ind p| = ind p := abs_of_nonneg (ind_nonneg p)
lemma ind_and (p q) : ind (p ∧ q) = ind p * ind q := by by_cases h : p <;> simp [h]
lemma ind_eq (p) [Decidable p] : ind p = if p then 1 else 0 := by by_cases h : p <;> simp [h]
lemma ind_mono {p q : Prop} (h : p → q) : ind p ≤ ind q := by by_cases g : p <;> simp [g, h]

open Lean Meta Qq Mathlib.Meta.Positivity in
@[positivity ind _] def evalInd : PositivityExt where eval {u α} _ pα? e :=
  match pα? with | none => pure .none | some _ => do
  match u, α, e with
  | 0, ~q(ℝ), ~q(ind $p) => assertInstancesCommute; pure (.nonnegative q(ind_nonneg $p))
  | _, _, _ => throwError "not ind"

namespace FM
variable {α β γ ι : Type}
instance instCoe : CoeFun (FM α) fun _ => (α → ℝ) → ℝ := ⟨ex⟩
attribute [coe] ex

@[ext] lemma ext {μ ν : FM α} (h : ∀ f, μ f = ν f) : μ = ν := by
  cases μ; cases ν; congr; /-> ex✝¹ : (α → ℝ) → ℝ;  fin✝¹ : ∃ ι s w a, (∀ (i : ι), 0 ≤ w i) ∧ ∀ (f : α → ℝ), ex✝¹ f = ∑ i ∈ s, w i * f (a i);  ex✝ : (α → ℝ) → ℝ;  fin✝ : ∃ ι s w a, (∀ (i : ι), 0 ≤ w i) ∧ ∀ (f : α → ℝ), ex✝ f = ∑ i ∈ s, w i * f (a i);  h : ∀ (f : α → ℝ), ↑{ ex := ex✝¹, fin := fin✝¹ } f = ↑{ ex := ex✝, fin := fin✝ } f  ⊢ ex✝¹ = ex✝ -/ exact funext h

section
variable (μ : FM α) (f g : α → ℝ) (c : ℝ)
lemma add : μ (fun a => f a + g a) = μ f + μ g := by
  obtain ⟨_, _, _, _, _, h⟩ := μ.fin; /-> w✝² : Finset w✝³;  w✝¹ : w✝³ → ℝ;  w✝ : w✝³ → α;  left✝ : ∀ (i : w✝³), 0 ≤ w✝¹ i;  h : ∀ (f : α → ℝ), ↑μ f = ∑ i ∈ w✝², w✝¹ i * f (w✝ i) -/ simp [h, mul_add, sum_add_distrib]
lemma cmul : μ (fun a => c * f a) = c * μ f := by
  obtain ⟨_, _, _, _, _, h⟩ := μ.fin; simp [h, mul_sum, mul_left_comm]
lemma mulc : μ (fun a => f a * c) = μ f * c := by simp [mul_comm _ c, cmul]
lemma divc : μ (fun a => f a / c) = μ f / c := mulc ..
@[simp] lemma zero : μ (fun _ => 0) = 0 := by simpa using μ.cmul 0 0
lemma neg : μ (fun a => -f a) = -μ f := by simpa using μ.cmul f (-1)
lemma sub : μ (fun a => f a - g a) = μ f - μ g := by simp [sub_eq_add_neg, add, neg]
lemma sum (s : Finset ι) (f : ι → α → ℝ) : μ (fun a => ∑ i ∈ s, f i a) = ∑ i ∈ s, μ (f i) := by
  induction s using Finset.induction <;> simp [*, add]
lemma swap (ν : FM β) (f : α → β → ℝ) : μ (fun a => ν fun b => f a b) = ν fun b => μ fun a => f a b := by
  obtain ⟨_, _, _, _, _, h⟩ := ν.fin; /-> w✝² : Finset w✝³;  w✝¹ : w✝³ → ℝ;  w✝ : w✝³ → β;  left✝ : ∀ (i : w✝³), 0 ≤ w✝¹ i;  h : ∀ (f : β → ℝ), ↑ν f = ∑ i ∈ w✝², w✝¹ i * f (w✝ i) -/ simp [h, sum, cmul]
def mass : ℝ := μ fun _ => 1
lemma const : μ (fun _ => c) = μ.mass * c := by simp [mass, ← mulc]
def pt (a : α) : ℝ := μ fun x => ind (x = a)
instance instMem : Membership α (FM α) := ⟨fun μ a => 0 < μ.pt a⟩

lemma nonneg' {f : α → ℝ} (hf : ∀ a, 0 ≤ f a) : 0 ≤ μ f := by
  obtain ⟨_, _, _, _, w, h⟩ := μ.fin; rw [h]; /-> w✝² : Finset w✝³;  w✝¹ : w✝³ → ℝ;  w✝ : w✝³ → α;  w : ∀ (i : w✝³), 0 ≤ w✝¹ i;  h : ∀ (f : α → ℝ), ↑μ f = ∑ i ∈ w✝², w✝¹ i * f (w✝ i)  ⊢ 0 ≤ ∑ i ∈ w✝², w✝¹ i * f (w✝ i) -/ exact sum_nonneg fun i _ => mul_nonneg (w i) (hf _)
lemma pt_nonneg (a) : 0 ≤ μ.pt a := μ.nonneg' (by simp)
lemma mass_nonneg : 0 ≤ μ.mass := μ.nonneg' (by simp)
lemma pt_zero {μ : FM α} {a} (h : a ∉ μ) : μ.pt a = 0 := le_antisymm (not_lt.1 h) (μ.pt_nonneg a)
lemma ind_mul (a) : μ (fun x => ind (x = a) * f x) = μ.pt a * f a := by
  rw [pt, ← mulc]; congr; ext x; /-> x : α  ⊢ ind (x = a) * f x = ind (x = a) * f a -/ by_cases h : x = a <;> simp [h]

lemma exists_supp : ∃ s : Finset α, (∀ a, a ∈ s ↔ a ∈ μ) ∧ ∀ f, μ f = ∑ a ∈ s, μ.pt a * f a := by
  obtain ⟨_, s, w, x, _, h⟩ := μ.fin
  --> s : Finset w✝;  w : w✝ → ℝ;  x : w✝ → α;  left✝ : ∀ (i : w✝), 0 ≤ w i
  --> h : ∀ (f : α → ℝ), ↑μ f = ∑ i ∈ s, w i * f (x i)
  have e (f) : μ f = ∑ a ∈ s.image x with a ∈ μ, μ.pt a * f a := by
    rw [sum_filter_of_ne fun a _ n => by by_contra k; /-> a : α;  x✝ : a ∈ image x s;  n : μ.pt a * f a ≠ 0;  k : a ∉ μ  ⊢ False -/ simp [pt_zero k] at n]
    --> ⊢ ↑μ f = ∑ x ∈ image x s, μ.pt x * f x
    simp only [pt, ← mulc, ← sum]
    --> ⊢ ↑μ f = ↑μ fun a => ∑ i ∈ image x s, ind (a = i) * f i
    rw [h, h]
    --> ⊢ ∑ i ∈ s, w i * f (x i) = ∑ i ∈ s, w i * ∑ i_1 ∈ image x s, ind (x i = i_1) * f i_1
    exact sum_congr rfl fun i hi => by simp [ind_eq, -mem_image, mem_image_of_mem x hi]
  refine ⟨_, fun a => ⟨by simp, fun k => ?_⟩, e⟩
  --> a : α;  k : a ∈ μ  ⊢ a ∈ {a ∈ image x s | a ∈ μ}
  by_contra n
  --> n : a ∉ {a ∈ image x s | a ∈ μ}  ⊢ False
  have k : 0 < μ fun x => ind (x = a) := k
  rw [e, sum_eq_zero fun b hb => by simp [ne_of_mem_of_not_mem hb n]] at k
  --> k : 0 < 0
  simp at k
def supp : Finset α := μ.exists_supp.choose
@[simp] lemma mem_supp {a} : a ∈ μ.supp ↔ a ∈ μ := μ.exists_supp.choose_spec.1 a
lemma eq_sum : μ f = ∑ a ∈ μ.supp, μ.pt a * f a := μ.exists_supp.choose_spec.2 f
lemma eq_sum_of {s : Finset α} (h : ∀ a ∈ μ, a ∈ s) : μ f = ∑ a ∈ s, μ.pt a * f a := by
  rw [eq_sum]; /-> ⊢ ∑ a ∈ μ.supp, μ.pt a * f a = ∑ a ∈ s, μ.pt a * f a -/ exact sum_subset (fun a => by simpa using h a) fun a _ k => by simp [pt_zero (μ.mem_supp.not.1 k)]

variable {f g c}
@[gcongr] lemma mono (h : ∀ a ∈ μ, f a ≤ g a) : μ f ≤ μ g := by
  rw [eq_sum, eq_sum]; /-> ⊢ ∑ a ∈ μ.supp, μ.pt a * f a ≤ ∑ a ∈ μ.supp, μ.pt a * g a -/ exact sum_le_sum fun a k => mul_le_mul_of_nonneg_left (h a (by simpa using k)) (μ.pt_nonneg a)
lemma congr (h : ∀ a ∈ μ, f a = g a) : μ f = μ g :=
  (μ.mono fun a k => (h a k).le).antisymm (μ.mono fun a k => (h a k).ge)
lemma congr' (h : ∀ a, f a = g a) : μ f = μ g := μ.congr fun a _ => h a
lemma nonneg (h : ∀ a ∈ μ, 0 ≤ f a) : 0 ≤ μ f := by simpa using μ.mono h
lemma abs_le (h : ∀ a ∈ μ, |f a| ≤ g a) : |μ f| ≤ μ g := by
  rw [_root_.abs_le, ← neg]; /-> ⊢ (↑μ fun a => -g a) ≤ ↑μ f ∧ ↑μ f ≤ ↑μ g -/ exact ⟨μ.mono fun a k => (_root_.abs_le.1 (h a k)).1, μ.mono fun a k => (_root_.abs_le.1 (h a k)).2⟩
lemma abs_sub {e : α → ℝ} (h : ∀ a ∈ μ, |f a - g a| ≤ e a) : |μ f - μ g| ≤ μ e := by
  rw [← sub]; /-> ⊢ |↑μ fun a => f a - g a| ≤ ↑μ e -/ exact μ.abs_le h
lemma le_mass (h : ∀ a ∈ μ, f a ≤ c) : μ f ≤ μ.mass * c := μ.const c ▸ μ.mono h
lemma abs_mass (h : ∀ a ∈ μ, |f a| ≤ c) : |μ f| ≤ μ.mass * c := μ.const c ▸ μ.abs_le h
lemma sub_mass (h : ∀ a ∈ μ, |f a - g a| ≤ c) : |μ f - μ g| ≤ μ.mass * c := μ.const c ▸ μ.abs_sub h
lemma pt_le (h : ∀ a ∈ μ, 0 ≤ f a) (a) : μ.pt a * f a ≤ μ f := by
  rw [← ind_mul]; /-> ⊢ (↑μ fun x => ind (x = a) * f x) ≤ ↑μ f -/ exact μ.mono fun x k => mul_le_of_le_one_left (h x k) (by simp)
lemma pos_iff (h : ∀ a, 0 ≤ f a) : 0 < μ f ↔ ∃ a ∈ μ, 0 < f a := by
  refine ⟨fun k => ?_, fun ⟨a, k, l⟩ => (mul_pos k l).trans_le (μ.pt_le (fun a _ => h a) a)⟩
  --> k : 0 < ↑μ f  ⊢ ∃ a ∈ μ, 0 < f a
  contrapose! k; /-> k : ∀ a ∈ μ, f a ≤ 0  ⊢ ↑μ f ≤ 0 -/ simpa using μ.mono k
lemma hasDeriv {F : ℝ → α → ℝ} {t} (h : ∀ a, HasDerivAt (F · a) (f a) t) : HasDerivAt (fun t => μ (F t)) (μ f) t := by
  simp only [eq_sum μ]; /-> ⊢ HasDerivAt (fun t => ∑ a ∈ μ.supp, μ.pt a * F t a) (∑ a ∈ μ.supp, μ.pt a * f a) t -/ exact HasDerivAt.fun_sum fun a _ => (h a).const_mul _
lemma cauchy {h : α → ℝ} (hf : ∀ a ∈ μ, 0 ≤ f a) (hg : ∀ a ∈ μ, 0 ≤ g a) (k : ∀ a ∈ μ, h a ^ 2 ≤ f a * g a) :
    μ h ^ 2 ≤ μ f * μ g := by
  simp only [eq_sum μ]
  --> ⊢ (∑ a ∈ μ.supp, μ.pt a * h a) ^ 2 ≤ (∑ a ∈ μ.supp, μ.pt a * f a) * ∑ a ∈ μ.supp, μ.pt a * g a
  refine sum_sq_le_sum_mul_sum_of_sq_le_mul _ ?_ ?_ ?_ <;> simp only [mem_supp] <;> intro a m
  --> a : α;  m : a ∈ μ  ⊢ 0 ≤ μ.pt a * f a
  · exact mul_nonneg m.le (hf a m)
  --> a : α;  m : a ∈ μ  ⊢ 0 ≤ μ.pt a * g a
  · exact mul_nonneg m.le (hg a m)
  --> a : α;  m : a ∈ μ  ⊢ (μ.pt a * h a) ^ 2 ≤ μ.pt a * f a * (μ.pt a * g a)
  · nlinarith [k a m, sq_nonneg (μ.pt a)]
end

lemma le_of_pt {μ ν : FM α} {f g : α → ℝ} (h : ∀ a, μ.pt a * f a ≤ ν.pt a * g a) : μ f ≤ ν g := by
  rw [μ.eq_sum_of (s := μ.supp ∪ ν.supp) _ (by simp +contextual), ν.eq_sum_of (s := μ.supp ∪ ν.supp) _ (by simp +contextual)]
  --> ⊢ ∑ a ∈ μ.supp ∪ ν.supp, μ.pt a * f a ≤ ∑ a ∈ μ.supp ∪ ν.supp, ν.pt a * g a
  exact sum_le_sum fun a _ => h a
lemma ext_pt {μ ν : FM α} (h : ∀ a, μ.pt a = ν.pt a) : μ = ν :=
  ext fun _ => (le_of_pt (by simp [h])).antisymm (le_of_pt (by simp [h]))

def pure (a : α) : FM α := ⟨fun f => f a, Unit, univ, 1, fun _ => a, by simp, by simp⟩
def bind (μ : FM α) (k : α → FM β) : FM β := ⟨fun f => μ fun a => k a f,
  (Σ _ : α, β), μ.supp.sigma fun a => (k a).supp, fun x => μ.pt x.1 * (k x.1).pt x.2, (·.2),
  fun _ => mul_nonneg (pt_nonneg ..) (pt_nonneg ..), fun f => by simp [eq_sum, sum_sigma, mul_sum, mul_assoc]⟩
def map (μ : FM α) (g : α → β) : FM β := μ.bind fun a => pure (g a)
def prod (μ : FM α) (ν : FM β) : FM (α × β) := μ.bind fun a => ν.map (a, ·)
/-- Weights `w` on a finite set. -/
def on (s : Finset α) (w : α → ℝ) : FM α := ⟨fun f => ∑ a ∈ s, max (w a) 0 * f a, α, s, _, id, by simp, fun _ => rfl⟩
def count (s : Finset α) : FM α := on s 1
def unif (s : Finset α) : FM α := on s fun _ => (#s : ℝ)⁻¹
instance instZero : Zero (FM α) := ⟨⟨fun _ => 0, α, ∅, 0, id, by simp, by simp⟩⟩
instance instAdd : Add (FM α) := ⟨fun μ ν => ⟨fun f => μ f + ν f, by
  --> ⊢ ∃ ι s w a, (∀ (i : ι), 0 ≤ w i) ∧ ∀ (f : α → ℝ), ↑μ f + ↑ν f = ∑ i ∈ s, w i * f (a i)
  simpa [bind, on] using ((on univ 1).bind fun b => bif b then μ else ν).fin⟩⟩
instance instSMul : SMul ℝ (FM α) := ⟨fun c μ => (on {()} fun _ => c).bind fun _ => μ⟩

variable {μ ν : FM α} {f g : α → ℝ} {c : ℝ} {a : α} {s : Finset α}
@[simp] lemma pure_apply : pure a f = f a := rfl
@[simp] lemma bind_apply {k : α → FM β} {f} : μ.bind k f = μ fun a => k a f := rfl
@[simp] lemma map_apply {k : α → β} {f} : μ.map k f = μ fun a => f (k a) := rfl
@[simp] lemma prod_apply {ν : FM β} {f} : μ.prod ν f = μ fun a => ν fun b => f (a, b) := rfl
@[simp] lemma zero_apply : (0 : FM α) f = 0 := rfl
@[simp] lemma add_apply : (μ + ν) f = μ f + ν f := rfl
lemma smul_apply' : (c • μ) f = max c 0 * μ f := by simp [HSMul.hSMul, SMul.smul, on]
lemma smul_apply (h : 0 ≤ c) : (c • μ) f = c * μ f := by simp [smul_apply', h]
lemma on_apply (h : ∀ a ∈ s, 0 ≤ g a) : on s g f = ∑ a ∈ s, g a * f a := sum_congr rfl fun a k => by simp [h a k]
@[simp] lemma count_apply : count s f = ∑ a ∈ s, f a := by simp [count, on]
lemma unif_apply : unif s f = (∑ a ∈ s, f a) / #s := by simp [unif, on, div_eq_inv_mul, mul_sum]

instance instAddCommMonoid : AddCommMonoid (FM α) where
  add_assoc _ _ _ := ext fun _ => add_assoc ..
  add_comm _ _ := ext fun _ => add_comm ..
  zero_add _ := ext fun _ => zero_add _
  add_zero _ := ext fun _ => add_zero _
  nsmul := nsmulRec
@[simp] lemma sum_apply {s : Finset ι} {μ : ι → FM α} : (∑ i ∈ s, μ i) f = ∑ i ∈ s, μ i f := by
  induction s using Finset.induction <;> simp [*]

lemma mem_def : a ∈ μ ↔ 0 < μ fun x => ind (x = a) := Iff.rfl
@[simp] lemma mem_pure {b} : b ∈ pure a ↔ b = a := by simp [mem_def, eq_comm]
@[simp] lemma mem_bind {k : α → FM β} {b} : b ∈ μ.bind k ↔ ∃ a ∈ μ, b ∈ k a := μ.pos_iff fun _ => pt_nonneg ..
@[simp] lemma mem_map {k : α → β} {b} : b ∈ μ.map k ↔ ∃ a ∈ μ, k a = b := by simp [map, eq_comm]
@[simp] lemma mem_prod {ν : FM β} {x} : x ∈ μ.prod ν ↔ x.1 ∈ μ ∧ x.2 ∈ ν := by cases x; /-> fst✝ : α;  snd✝ : β  ⊢ (fst✝, snd✝) ∈ μ.prod ν ↔ (fst✝, snd✝).1 ∈ μ ∧ (fst✝, snd✝).2 ∈ ν -/ simp [prod]
@[simp] lemma mem_zero : a ∉ (0 : FM α) := by simp [mem_def]
@[simp] lemma mem_add : a ∈ μ + ν ↔ a ∈ μ ∨ a ∈ ν := by
  have := μ.pt_nonneg a; have := ν.pt_nonneg a
  --> this✝ : 0 ≤ μ.pt a;  this : 0 ≤ ν.pt a
  show 0 < μ.pt a + ν.pt a ↔ 0 < μ.pt a ∨ 0 < ν.pt a
  grind
@[simp] lemma mem_smul : a ∈ c • μ ↔ 0 < c ∧ a ∈ μ := by simp [mem_def, smul_apply', mul_pos_iff]
lemma pt_on : (on s g).pt a = ind (a ∈ s) * max (g a) 0 := by simp [pt, on, ind_eq]
@[simp] lemma mem_on : a ∈ on s g ↔ a ∈ s ∧ 0 < g a := by
  show 0 < pt _ _ ↔ _; /-> ⊢ 0 < (on s g).pt a ↔ a ∈ s ∧ 0 < g a -/ simp [pt_on, mul_pos_iff]
@[simp] lemma mem_count : a ∈ count s ↔ a ∈ s := by simp [count]
@[simp] lemma mem_unif : a ∈ unif s ↔ a ∈ s := by simpa [unif] using fun h => ⟨a, h⟩
lemma all_map {k : α → β} {P : β → Prop} (h : ∀ a ∈ μ, P (k a)) : ∀ b ∈ μ.map k, P b := by simpa
lemma all_bind {k : α → FM β} {P : β → Prop} (h : ∀ a ∈ μ, ∀ b ∈ k a, P b) : ∀ b ∈ μ.bind k, P b := by
  simp; /-> ⊢ ∀ (b : β), ∀ x ∈ μ, b ∈ k x → P b -/ grind

@[simp] lemma mass_map {k : α → β} : (μ.map k).mass = μ.mass := rfl
@[simp] lemma mass_add : (μ + ν).mass = μ.mass + ν.mass := rfl
@[simp] lemma mass_zero : (0 : FM α).mass = 0 := rfl
@[simp] lemma mass_pure : (pure a).mass = 1 := rfl
@[simp] lemma mass_prod {ν : FM β} : (μ.prod ν).mass = μ.mass * ν.mass := μ.const ν.mass
lemma mass_smul (h : 0 ≤ c) : (c • μ).mass = c * μ.mass := smul_apply h
@[simp] lemma mass_sum {s : Finset ι} {μ : ι → FM α} : (∑ i ∈ s, μ i).mass = ∑ i ∈ s, (μ i).mass := sum_apply

structure Pr (μ : FM α) : Prop where mass : μ.mass = 1
lemma Pr.const (h : μ.Pr) (c : ℝ) : μ (fun _ => c) = c := by simp [FM.const, h.mass]
lemma Pr.le (h : μ.Pr) (k : ∀ a ∈ μ, f a ≤ c) : μ f ≤ c := (μ.mono k).trans_eq (h.const c)
lemma Pr.ge (h : μ.Pr) (k : ∀ a ∈ μ, c ≤ f a) : c ≤ μ f := (h.const c).ge.trans (μ.mono k)
lemma Pr.eq (h : μ.Pr) (k : ∀ a ∈ μ, f a = c) : μ f = c := (μ.congr k).trans (h.const c)
lemma Pr.abs (h : μ.Pr) (k : ∀ a ∈ μ, |f a| ≤ c) : |μ f| ≤ c := (μ.abs_le k).trans_eq (h.const c)
lemma Pr.sub (h : μ.Pr) (k : ∀ a ∈ μ, |f a - g a| ≤ c) : |μ f - μ g| ≤ c := (μ.abs_sub k).trans_eq (h.const c)
lemma Pr.le_add (h : μ.Pr) (k : ∀ a ∈ μ, f a ≤ g a + c) : μ f ≤ μ g + c := by simpa [add, h.const] using μ.mono k
lemma Pr.nonempty (h : μ.Pr) : ∃ a, a ∈ μ := by
  simpa [h.const] using μ.pos_iff (f := fun _ => 1) (by simp)
lemma pr_pure (a : α) : (pure a).Pr := ⟨rfl⟩
lemma Pr.bind (h : μ.Pr) {k : α → FM β} (l : ∀ a ∈ μ, (k a).Pr) : (μ.bind k).Pr := ⟨h.eq fun a m => (l a m).1⟩
lemma Pr.map (h : μ.Pr) (k : α → β) : (μ.map k).Pr := ⟨h.1⟩
lemma Pr.prod (h : μ.Pr) {ν : FM β} (k : ν.Pr) : (μ.prod ν).Pr := ⟨by simp [h.1, k.1]⟩
lemma pr_unif (h : s.Nonempty) : (unif s).Pr := ⟨by simp [mass, unif_apply, h.ne_empty]⟩
lemma Pr.sq (h : μ.Pr) (f : α → ℝ) : μ f ^ 2 ≤ μ fun a => f a ^ 2 := by
  simpa [h.const] using μ.cauchy (f := fun a => f a ^ 2) (g := fun _ => 1) (h := f) (by simp [sq_nonneg]) (by simp) (by simp)

/-! Convolution. -/
section
variable {M N : Type} [CommMonoid M] [CommMonoid N]
instance instMul : Mul (FM M) := ⟨fun μ ν => μ.bind fun a => ν.map (a * ·)⟩
instance instOne : One (FM M) := ⟨pure 1⟩
variable {μ ν : FM M} {f : M → ℝ}
lemma mul_apply : (μ * ν) f = μ fun a => ν fun b => f (a * b) := rfl
@[simp] lemma one_apply : (1 : FM M) f = f 1 := rfl
instance instCommSemiring : CommSemiring (FM M) where
  mul_assoc _ _ _ := by ext; /-> ⊢ ↑(x✝² * x✝¹ * x✝) f✝ = ↑(x✝² * (x✝¹ * x✝)) f✝ -/ simp [mul_apply, mul_assoc]
  one_mul _ := by ext; /-> ⊢ ↑(1 * x✝) f✝ = ↑x✝ f✝ -/ simp [mul_apply]
  mul_one _ := by ext; /-> ⊢ ↑(x✝ * 1) f✝ = ↑x✝ f✝ -/ simp [mul_apply]
  zero_mul _ := rfl
  mul_zero _ := by ext; /-> ⊢ ↑(x✝ * 0) f✝ = ↑0 f✝ -/ simp [mul_apply]
  left_distrib _ _ _ := by ext; /-> ⊢ ↑(x✝² * (x✝¹ + x✝)) f✝ = ↑(x✝² * x✝¹ + x✝² * x✝) f✝ -/ simp [mul_apply, add]
  right_distrib _ _ _ := rfl
  mul_comm _ _ := by ext; rw [mul_apply, swap]; /-> ⊢ (↑x✝ fun b => ↑x✝¹ fun a => f✝ (a * b)) = ↑(x✝ * x✝¹) f✝ -/ simp [mul_apply, mul_comm]
lemma mem_mul {x} : x ∈ μ * ν ↔ ∃ a ∈ μ, ∃ b ∈ ν, a * b = x := by show x ∈ bind _ _ ↔ _; /-> ⊢ (x ∈ μ.bind fun a => ν.map fun x => a * x) ↔ ∃ a ∈ μ, ∃ b ∈ ν, a * b = x -/ simp
@[simp] lemma mem_one {x} : x ∈ (1 : FM M) ↔ x = 1 := mem_pure
lemma all_prod (P : M → Prop) (h1 : P 1) (hm : ∀ a b, P a → P b → P (a * b)) {s : Finset ι} {μ : ι → FM M}
    (h : ∀ i ∈ s, ∀ a ∈ μ i, P a) : ∀ a ∈ ∏ i ∈ s, μ i, P a :=
  prod_induction μ (fun μ => ∀ a ∈ μ, P a) (by simp only [mem_mul]; grind) (by simpa) h
lemma all_pow (P : ℕ → M → Prop) (h1 : P 0 1) (hm : ∀ n a, P n a → ∀ b ∈ μ, P (n + 1) (a * b)) (n) : ∀ a ∈ μ ^ n, P n a := by
  induction n with
  --> ⊢ ∀ a ∈ μ ^ 0, P 0 a
  | zero => simpa
  --> ih : ∀ a ∈ μ ^ n, P n a  ⊢ ∀ a ∈ μ ^ (n + 1), P (n + 1) a
  | succ n ih => simp only [pow_succ, mem_mul]; /-> ⊢ ∀ (a : M), (∃ a_1 ∈ μ ^ n, ∃ b ∈ μ, a_1 * b = a) → P (n + 1) a -/ grind
def mapHom (g : M →* N) : FM M →* FM N := ⟨⟨(·.map g), by ext; simp⟩, fun _ _ => by ext; /-> f✝ : N → ℝ  ⊢ ↑({ toFun := fun x => x.map ⇑g, map_one' := ⋯ }.toFun (x✝¹ * x✝)) f✝ = ↑({ toFun := fun x => x.map ⇑g, map_one' := ⋯ }.toFun x✝¹ * { toFun := fun x => x.map ⇑g, map_one' := ⋯ }.toFun x✝) f✝ -/ simp [mul_apply]⟩
lemma pow_hom (g : M →* N) (n : ℕ) (f : N → ℝ) : (μ.map g ^ n) f = (μ ^ n) fun a => f (g a) :=
  congrArg (ex · f) (map_pow (mapHom g) μ n).symm
def charHom (f : M → ℝ) (h1 : f 1 = 1) (h : ∀ a b, f (a * b) = f a * f b) : FM M →* ℝ :=
  ⟨⟨(· f), h1⟩, fun _ _ => by simp [mul_apply, h, cmul, mulc]⟩
lemma pow_char (h1 : f 1 = 1) (h : ∀ a b, f (a * b) = f a * f b) (n : ℕ) : (μ ^ n) f = μ f ^ n := map_pow (charHom f h1 h) ..
lemma prod_char (h1 : f 1 = 1) (h : ∀ a b, f (a * b) = f a * f b) (s : Finset ι) (μ : ι → FM M) :
    (∏ i ∈ s, μ i) f = ∏ i ∈ s, μ i f := map_prod (charHom f h1 h) ..
@[simp] lemma mass_mul : (μ * ν).mass = μ.mass * ν.mass := μ.const ν.mass
@[simp] lemma mass_pow (n : ℕ) : (μ ^ n).mass = μ.mass ^ n := pow_char rfl (by simp) n
lemma pr_one : (1 : FM M).Pr := pr_pure 1
lemma Pr.mul (h : μ.Pr) (k : ν.Pr) : (μ * ν).Pr := ⟨by simp [h.1, k.1]⟩
lemma Pr.pow (h : μ.Pr) (n : ℕ) : (μ ^ n).Pr := ⟨by simp [h.1]⟩
lemma pr_prod {s : Finset ι} {μ : ι → FM M} (h : ∀ i ∈ s, (μ i).Pr) : (∏ i ∈ s, μ i).Pr :=
  prod_induction μ Pr (fun _ _ => Pr.mul) pr_one h

/-- Replacing the factors one at a time. -/
lemma lindeberg (P : M → Prop) (h1 : P 1) (hm : ∀ a b, P a → P b → P (a * b)) {s : Finset ι} {μ ν : ι → FM M} {e : ι → ℝ}
    (p : ∀ i ∈ s, (μ i).Pr ∧ (ν i).Pr ∧ (∀ a ∈ μ i, P a) ∧ ∀ a ∈ ν i, P a)
    (h : ∀ i ∈ s, ∀ g, P g → μ i (fun a => f (g * a)) ≤ ν i (fun a => f (g * a)) + e i) :
    ∀ g, P g → (∏ i ∈ s, μ i) (fun a => f (g * a)) ≤ (∏ i ∈ s, ν i) (fun a => f (g * a)) + ∑ i ∈ s, e i := by
  induction s using Finset.induction with
  --> p : ∀ i ∈ ∅, (μ i).Pr ∧ (ν i).Pr ∧ (∀ a ∈ μ i, P a) ∧ ∀ a ∈ ν i, P a
  --> h : ∀ i ∈ ∅, ∀ (g : M), P g → (↑(μ i) fun a => f (g * a)) ≤ (↑(ν i) fun a => f (g * a)) + e i
  --> ⊢ ∀ (g : M), P g → (↑(∏ i ∈ ∅, μ i) fun a => f (g * a)) ≤ (↑(∏ i ∈ ∅, ν i) fun a => f (g * a)) + ∑ i ∈ ∅, e i
  | empty => simp
  | insert i s n ih =>
    --> i : ι;  n : i ∉ s
    --> ih : (∀ i ∈ s, (μ i).Pr ∧ (ν i).Pr ∧ (∀ a ∈ μ i, P a) ∧ ∀ a ∈ ν i, P a) → (∀ i ∈ s, ∀ (g : M), P g → (↑(μ i) fun a => f (g * a)) ≤ (↑(ν i) fun a => f (g * a)) + e i) → ∀ (g : M), P g → (↑(∏ i ∈ s, μ i) fun a => f (g * a)) ≤ (↑(∏ i ∈ s, ν i) fun a => f (g * a)) + ∑ i ∈ s, e i
    --> p : ∀ i_1 ∈ insert i s, (μ i_1).Pr ∧ (ν i_1).Pr ∧ (∀ a ∈ μ i_1, P a) ∧ ∀ a ∈ ν i_1, P a
    --> h : ∀ i_1 ∈ insert i s, ∀ (g : M), P g → (↑(μ i_1) fun a => f (g * a)) ≤ (↑(ν i_1) fun a => f (g * a)) + e i_1
    --> ⊢ ∀ (g : M), P g → (↑(∏ i ∈ insert i s, μ i) fun a => f (g * a)) ≤ (↑(∏ i ∈ insert i s, ν i) fun a => f (g * a)) + ∑ i ∈ insert i s, e i
    rw [forall_mem_insert] at p h
    --> p : ((μ i).Pr ∧ (ν i).Pr ∧ (∀ a ∈ μ i, P a) ∧ ∀ a ∈ ν i, P a) ∧ ∀ x ∈ s, (μ x).Pr ∧ (ν x).Pr ∧ (∀ a ∈ μ x, P a) ∧ ∀ a ∈ ν x, P a
    --> h : (∀ (g : M), P g → (↑(μ i) fun a => f (g * a)) ≤ (↑(ν i) fun a => f (g * a)) + e i) ∧ ∀ x ∈ s, ∀ (g : M), P g → (↑(μ x) fun a => f (g * a)) ≤ (↑(ν x) fun a => f (g * a)) + e x
    intro g hg
    --> g : M;  hg : P g
    simp only [prod_insert n, sum_insert n, mul_apply, ← mul_assoc]
    --> ⊢ (↑(μ i) fun a => ↑(∏ i ∈ s, μ i) fun b => f (g * a * b)) ≤ (↑(ν i) fun a => ↑(∏ i ∈ s, ν i) fun b => f (g * a * b)) + (e i + ∑ i ∈ s, e i)
    have A := p.1.1.le_add fun a m => ih p.2 h.2 _ (hm _ _ hg (p.1.2.2.1 a m))
    --> A : (↑(μ i) fun a => ↑(∏ i ∈ s, μ i) fun a_1 => f (g * a * a_1)) ≤ (↑(μ i) fun a => ↑(∏ i ∈ s, ν i) fun a_1 => f (g * a * a_1)) + ∑ i ∈ s, e i
    have B := (pr_prod fun i m => (p.2 i m).2.1).le_add fun a m => h.1 _ (hm _ _ hg (all_prod P h1 hm (fun i m => (p.2 i m).2.2.2) a m))
    --> B : (↑(∏ i ∈ s, ν i) fun a => ↑(μ i) fun a_1 => f (g * a * a_1)) ≤ (↑(∏ i ∈ s, ν i) fun a => ↑(ν i) fun a_1 => f (g * a * a_1)) + e i
    rw [swap, swap _ (ν i)] at B
    --> B : (↑(μ i) fun b => ↑(∏ i ∈ s, ν i) fun a => f (g * a * b)) ≤ (↑(ν i) fun b => ↑(∏ i ∈ s, ν i) fun a => f (g * a * b)) + e i
    simp only [mul_right_comm g] at A B ⊢
    --> B : (↑(μ i) fun b => ↑(∏ i ∈ s, ν i) fun a => f (g * b * a)) ≤ (↑(ν i) fun b => ↑(∏ i ∈ s, ν i) fun a => f (g * b * a)) + e i
    linarith

/-- `q`, and otherwise nothing. -/
def trial (q : FM M) : FM M := q + (1 - q.mass) • 1
lemma trial_apply (h : μ.mass ≤ 1) : trial μ f = f 1 + μ fun a => f a - f 1 := by
  simp [trial, smul_apply (sub_nonneg.2 h), sub, const]; /-> ⊢ ↑μ f + (1 - μ.mass) * f 1 = f 1 + (↑μ f - μ.mass * f 1) -/ ring
lemma pr_trial (h : μ.mass ≤ 1) : (trial μ).Pr := ⟨by simp [mass, trial_apply h]⟩
lemma mem_trial {x} (h : x ∈ trial μ) : x ∈ μ ∨ x = 1 := by simp [trial] at h; /-> h : x ∈ μ ∨ μ.mass < 1 ∧ x = 1 -/ tauto
@[simp] lemma trial_zero : trial (0 : FM M) = 1 := by ext; /-> f✝ : M → ℝ  ⊢ ↑(trial 0) f✝ = ↑1 f✝ -/ simp [trial, smul_apply']
lemma trial_map (g : M →* N) : trial (μ.map g) = (trial μ).map g := by ext; /-> f✝ : N → ℝ  ⊢ ↑(μ.map ⇑g).trial f✝ = ↑(μ.trial.map ⇑g) f✝ -/ simp [trial, smul_apply']
end

/-! Total variation. -/
def TV (μ ν : FM α) (e : ℝ) : Prop := ∀ f : α → ℝ, (∀ a, |f a| ≤ 1) → |μ f - ν f| ≤ e
variable {e e' : ℝ}
lemma TV.refl (μ : FM α) : TV μ μ 0 := by simp [TV]
lemma TV.symm (h : TV μ ν e) : TV ν μ e := fun f k => abs_sub_comm (μ f) _ ▸ h f k
lemma TV.le (h : TV μ ν e) (k : e ≤ e') : TV μ ν e' := fun f l => (h f l).trans k
lemma TV.trans {ρ} (h : TV μ ν e) (k : TV ν ρ e') : TV μ ρ (e + e') := fun f l => (abs_sub_le ..).trans (add_le_add (h f l) (k f l))
lemma TV.map (h : TV μ ν e) (g : α → β) : TV (μ.map g) (ν.map g) e := fun _ l => h _ fun _ => l _
lemma TV.bound (h : TV μ ν e) (hc : 0 < c) (k : ∀ a, a ∈ μ ∨ a ∈ ν → |f a| ≤ c) : |μ f - ν f| ≤ e * c := by
  have := h (fun a => ind (|f a| ≤ c) * f a / c) fun a => by
    --> a : α  ⊢ |ind (|f a| ≤ c) * f a / c| ≤ 1
    by_cases l : |f a| ≤ c <;> simp [l, abs_div, abs_of_pos hc, div_le_one hc]
  --> this : |(↑μ fun a => ind (|f a| ≤ c) * f a / c) - ↑ν fun a => ind (|f a| ≤ c) * f a / c| ≤ e
  rwa [divc, divc, μ.congr (g := f) (by simp +contextual [k]), ν.congr (g := f) (by simp +contextual [k]),
    ← sub_div, abs_div, abs_of_pos hc, div_le_iff₀ hc] at this
section
variable {M : Type} [CommMonoid M] {μ ν μ' ν' : FM M}
lemma TV.left (h : TV μ ν e) (p : μ'.Pr) : TV (μ' * μ) (μ' * ν) e := fun _ l => p.sub fun _ _ => h _ fun _ => l _
lemma TV.mul (h : TV μ ν e) (k : TV μ' ν' e') (p : μ'.Pr) (q : ν.Pr) : TV (μ * μ') (ν * ν') (e + e') :=
  TV.trans (by simpa [mul_comm] using h.left p) (k.left q)
lemma TV.pow (h : TV μ ν e) (p : μ.Pr) (q : ν.Pr) (n : ℕ) : TV (μ ^ n) (ν ^ n) (n * e) := by
  induction n with
  --> ⊢ (μ ^ 0).TV (ν ^ 0) (↑0 * e)
  | zero => simp [TV]
  --> ih : (μ ^ n).TV (ν ^ n) (↑n * e)  ⊢ (μ ^ (n + 1)).TV (ν ^ (n + 1)) (↑(n + 1) * e)
  | succ n ih => simpa [pow_succ, add_mul] using ih.mul h p (q.pow n)
lemma tv_trial (h : μ.mass ≤ 1) : TV (trial μ) 1 (μ.mass * 2) := fun f l => by
  --> ⊢ |↑μ.trial f - ↑1 f| ≤ μ.mass * 2
  simp only [trial_apply h, one_apply, add_sub_cancel_left]
  --> ⊢ |↑μ fun a => f a - f 1| ≤ μ.mass * 2
  exact μ.abs_mass fun a _ => by grind
lemma tv_trial_sum (s : Finset ι) (q : ι → FM M) (h : (∑ i ∈ s, q i).mass ≤ 1) :
    TV (trial (∑ i ∈ s, q i)) (∏ i ∈ s, trial (q i)) (2 * (∑ i ∈ s, q i).mass ^ 2) := by
  induction s using Finset.induction with
  --> h : (∑ i ∈ ∅, q i).mass ≤ 1
  --> ⊢ (∑ i ∈ ∅, q i).trial.TV (∏ i ∈ ∅, (q i).trial) (2 * (∑ i ∈ ∅, q i).mass ^ 2)
  | empty => simp [TV]
  | insert i s n ih =>
    --> i : ι;  n : i ∉ s
    --> ih : (∑ i ∈ s, q i).mass ≤ 1 → (∑ i ∈ s, q i).trial.TV (∏ i ∈ s, (q i).trial) (2 * (∑ i ∈ s, q i).mass ^ 2)
    --> h : (∑ i ∈ insert i s, q i).mass ≤ 1
    --> ⊢ (∑ i ∈ insert i s, q i).trial.TV (∏ i ∈ insert i s, (q i).trial) (2 * (∑ i ∈ insert i s, q i).mass ^ 2)
    simp only [prod_insert n, sum_insert n] at h ⊢
    --> h : (q i + ∑ i ∈ s, q i).mass ≤ 1
    --> ⊢ (q i + ∑ i ∈ s, q i).trial.TV ((q i).trial * ∏ i ∈ s, (q i).trial) (2 * (q i + ∑ i ∈ s, q i).mass ^ 2)
    generalize ∑ i ∈ s, q i = r at *
    --> r : FM M;  ih : r.mass ≤ 1 → r.trial.TV (∏ i ∈ s, (q i).trial) (2 * r.mass ^ 2)
    --> h : (q i + r).mass ≤ 1
    --> ⊢ (q i + r).trial.TV ((q i).trial * ∏ i ∈ s, (q i).trial) (2 * (q i + r).mass ^ 2)
    have a := r.mass_nonneg; have b := (q i).mass_nonneg
    --> a : 0 ≤ r.mass;  b : 0 ≤ (q i).mass
    have h1 : r.mass ≤ 1 := by simp at h; /-> h : (q i).mass + r.mass ≤ 1 -/ linarith
    have h2 : (q i).mass ≤ 1 := by simp at h; linarith
    refine (TV.trans (e := (q i).mass * (r.mass * 4)) (fun f l => ?_) ((ih h1).left (pr_trial h2))).le (by simp; /-> ⊢ (q i).mass * (r.mass * 4) + 2 * r.mass ^ 2 ≤ 2 * ((q i).mass + r.mass) ^ 2 -/ nlinarith)
    --> f : M → ℝ;  l : ∀ (a : M), |f a| ≤ 1
    --> ⊢ |↑(q i + r).trial f - ↑((q i).trial * r.trial) f| ≤ (q i).mass * (r.mass * 4)
    refine le_trans (le_of_eq (congrArg _ ?_)) (abs_mass _ fun a _ => abs_mass _ (f := fun b => f a + f b - f (a * b) - f 1) fun b _ => by
      --> a : M;  x✝¹ : a ∈ q i;  b : M;  x✝ : b ∈ r  ⊢ |f a + f b - f (a * b) - f 1| ≤ 4
      have := l a; have := l b; have := l (a * b); have := l 1; clear ih l; /-> this✝² : |f a| ≤ 1;  this✝¹ : |f b| ≤ 1;  this✝ : |f (a * b)| ≤ 1;  this : |f 1| ≤ 1 -/ grind)
    --> ⊢ ↑(q i + r).trial f - ↑((q i).trial * r.trial) f = ↑(q i) fun a => ↑r fun b => f a + f b - f (a * b) - f 1
    simp only [mul_apply, trial_apply h, trial_apply h1, trial_apply h2, add_apply, add, sub, const, cmul, one_mul, mul_one]
    --> ⊢ f 1 + (↑(q i) f - (q i).mass * f 1 + (↑r f - r.mass * f 1)) - (f 1 + ((↑r fun b => f b) - r.mass * f 1) + (↑(q i) f + ((↑(q i) fun a => ↑r fun b => f (a * b)) - r.mass * ↑(q i) f) - ((q i).mass * f 1 + (((q i).mass * ↑r fun b => f b) - (q i).mass * (r.mass * f 1))))) = (r.mass * ↑(q i) f + (q i).mass * ↑r f - ↑(q i) fun a => ↑r fun b => f (a * b)) - (q i).mass * (r.mass * f 1)
    ring
lemma mass_le_sum {s : Finset ι} (q : ι → FM α) {i} (m : i ∈ s) : (q i).mass ≤ (∑ i ∈ s, q i).mass := by
  simpa using single_le_sum (fun i _ => (q i).mass_nonneg) m
lemma tv_split (s : Finset ι) (q : ι → FM M) (h : (∑ i ∈ s, q i).mass ≤ 1) (n : ℕ) :
    TV (trial (∑ i ∈ s, q i) ^ n) (∏ i ∈ s, trial (q i) ^ n) (n * (2 * (∑ i ∈ s, q i).mass ^ 2)) := by
  rw [Finset.prod_pow]
  --> ⊢ ((∑ i ∈ s, q i).trial ^ n).TV ((∏ x ∈ s, (q x).trial) ^ n) (↑n * (2 * (∑ i ∈ s, q i).mass ^ 2))
  exact (tv_trial_sum s q h).pow (pr_trial h) (pr_prod fun i m => pr_trial ((mass_le_sum q m).trans h)) n
end

/-! Independent families. -/
section
variable [Fintype ι] [DecidableEq ι] {μ : ι → FM α}
def pi (μ : ι → FM α) : FM (ι → α) := on (Fintype.piFinset fun i => (μ i).supp) fun x => ∏ i, (μ i).pt (x i)
lemma pi_prod (g : ι → α → ℝ) : pi μ (fun x => ∏ i, g i (x i)) = ∏ i, μ i (g i) := by
  rw [pi, on_apply fun _ _ => prod_nonneg fun _ _ => pt_nonneg ..]
  --> ⊢ ∑ a ∈ Fintype.piFinset fun i => (μ i).supp, (∏ i, (μ i).pt (a i)) * ∏ i, g i (a i) = ∏ i, ↑(μ i) (g i)
  simp [eq_sum, prod_univ_sum, prod_mul_distrib]
@[simp] lemma mem_pi {x} : x ∈ pi μ ↔ ∀ i, x i ∈ μ i := by
  simpa [pi] using fun h : ∀ i, x i ∈ μ i => prod_pos fun i _ => h i
lemma pr_pi (h : ∀ i, (μ i).Pr) : (pi μ).Pr := ⟨by simpa [mass, (h _).const] using pi_prod (μ := μ) fun _ _ => 1⟩
lemma ext_pi {ρ ρ' : FM (ι → α)} (h : ∀ g : ι → α → ℝ, ρ (fun x => ∏ i, g i (x i)) = ρ' fun x => ∏ i, g i (x i)) : ρ = ρ' :=
  ext_pt fun a => by simpa [pt, ind_eq, prod_boole, funext_iff] using h fun i x => ind (x = a i)
lemma pi_bind (k : ι → α → FM β) (f) : pi (fun i => (μ i).bind (k i)) f = pi μ fun x => pi (fun i => k i (x i)) f := by
  rw [← bind_apply]; congr 1
  --> ⊢ (pi fun i => (μ i).bind (k i)) = (pi μ).bind fun x => pi fun i => k i (x i)
  exact ext_pi fun g => by simp [pi_prod, pi_prod fun i a => k i a (g i)]
lemma pi_map (k : ι → α → β) (f) : pi (fun i => (μ i).map (k i)) f = pi μ fun x => f fun i => k i (x i) := by
  show _ = (pi μ).map (fun x i => k i (x i)) f; congr 1
  --> ⊢ (pi fun i => (μ i).map (k i)) = (pi μ).map fun x i => k i (x i)
  exact ext_pi fun g => by simp [pi_prod, pi_prod fun i a => g i (k i a)]
lemma pi_update (i) (h : (μ i).Pr) (ν : FM α) (f) : pi (Function.update μ i ν) f = pi μ fun x => ν fun a => f (Function.update x i a) := by
  show _ = (pi μ).bind (fun x => ν.map (Function.update x i)) f
  --> ⊢ ↑(pi (Function.update μ i ν)) f = ↑((pi μ).bind fun x => ν.map (Function.update x i)) f
  congr 1
  --> ⊢ pi (Function.update μ i ν) = (pi μ).bind fun x => ν.map (Function.update x i)
  refine ext_pi fun g => ?_
  --> g : ι → α → ℝ
  --> ⊢ (↑(pi (Function.update μ i ν)) fun x => ∏ i, g i (x i)) = ↑((pi μ).bind …) fun x => ∏ i, g i (x i)
  have e (x : ι → α) : ν (fun a => ∏ j, g j (Function.update x i a j)) = ∏ j, Function.update g i (fun _ => ν (g i)) j (x j) := by
    simp [Function.apply_update g, Function.apply_update (fun j (h : α → ℝ) => h (x j)), prod_update_of_mem, mulc]
  --> e : ∀ (x : ι → α), (↑ν fun a => ∏ j, g j (Function.update x i a j)) = ∏ j, Function.update g i (fun x => ↑ν (g i)) j (x j)
  simp only [bind_apply, map_apply, e, pi_prod]
  --> ⊢ ∏ i_1, ↑(Function.update μ i ν i_1) (g i_1) = ∏ i_1, ↑(μ i_1) (Function.update g i (fun x => ↑ν (g i)) i_1)
  exact prod_congr rfl fun j _ => by by_cases k : j = i <;> simp [k, h.const]
lemma resample (i) (h : (μ i).Pr) (f) : pi μ f = pi μ fun x => μ i fun a => f (Function.update x i a) := by
  simpa using pi_update i h (μ i) f
lemma pi_monoid {M : Type} [CommMonoid M] (h : ∀ i, (μ i).Pr) (k : ι → α → M) (s : Finset ι) (f : M → ℝ) :
    pi μ (fun x => f (∏ i ∈ s, k i (x i))) = (∏ i ∈ s, (μ i).map (k i)) f := by
  induction s using Finset.induction generalizing f with
  --> ⊢ (↑(pi μ) fun x => f (∏ i ∈ ∅, k i (x i))) = ↑(∏ i ∈ ∅, (μ i).map (k i)) f
  | empty => simp [(pr_pi h).const]
  | insert i s n ih =>
    --> i : ι;  n : i ∉ s
    --> ih : ∀ (f : M → ℝ), (↑(pi μ) fun x => f (∏ i ∈ s, k i (x i))) = ↑(∏ i ∈ s, (μ i).map (k i)) f
    --> ⊢ (↑(pi μ) fun x => f (∏ i ∈ insert i s, k i (x i))) = ↑(∏ i ∈ insert i s, (μ i).map (k i)) f
    rw [resample i (h i), swap]
    --> ⊢ (↑(μ i) fun b => ↑(pi μ) fun a => f (∏ i_1 ∈ insert i s, k i_1 (Function.update a i b i_1))) = …
    simp only [prod_insert n, mul_apply, map_apply, ← ih, Function.update_self]
    --> ⊢ (↑(μ i) fun b => ↑(pi μ) fun a => f (k i b * ∏ i_1 ∈ s, k i_1 (Function.update a i b i_1))) = ↑(μ i) fun a => ↑(pi μ) fun x => f (k i a * ∏ i ∈ s, k i (x i))
    congr! 7 with a x j m
    --> a : α;  x : ι → α;  j : ι;  m : j ∈ s  ⊢ k j (Function.update x i a j) = k j (x j)
    simp [ne_of_mem_of_not_mem m n]
lemma pi_eval (h : ∀ i, (μ i).Pr) (i) (f : α → ℝ) : pi μ (fun x => f (x i)) = μ i f := by
  rw [resample i (h i)]; /-> ⊢ (↑(pi μ) fun x => ↑(μ i) fun a => f (Function.update x i a i)) = ↑(μ i) f -/ simp [(pr_pi h).const]
end

/-! Differences and conditioning. -/
def diff (μ ν : FM α) : FM α := on μ.supp fun a => μ.pt a - ν.pt a
lemma add_diff (h : ∀ a, ν.pt a ≤ μ.pt a) : ν + μ.diff ν = μ := ext_pt fun a => by
  --> ⊢ (ν + μ.diff ν).pt a = μ.pt a
  show ν.pt a + (on _ _).pt a = _
  --> ⊢ ν.pt a + (on μ.supp fun a => μ.pt a - ν.pt a).pt a = μ.pt a
  by_cases m : a ∈ μ <;> simp [pt_on, m, h]
  --> m : a ∉ μ  ⊢ ν.pt a = μ.pt a
  linarith [h a, pt_zero m, ν.pt_nonneg a]
lemma mem_diff (h : a ∈ μ.diff ν) : a ∈ μ := by simp [diff] at h; /-> h : a ∈ μ ∧ ν.pt a < μ.pt a -/ tauto
def cond (μ : FM α) (k : α → β) (b : β) : FM α := μ.bind fun a => (ind (k a = b) / (μ.map k).pt b) • pure a
lemma cond_apply {k : α → β} {b} : μ.cond k b f = μ (fun a => ind (k a = b) * f a) / (μ.map k).pt b := by
  simp [cond, smul_apply (div_nonneg (ind_nonneg _) (pt_nonneg ..)), div_mul_eq_mul_div, divc]
lemma pr_cond {k : α → β} {b} (h : b ∈ μ.map k) : (μ.cond k b).Pr := ⟨by
  --> ⊢ (μ.cond k b).mass = 1
  simp only [mass, cond_apply, mul_one]; /-> ⊢ (↑μ fun a => ind (k a = b)) / (μ.map k).pt b = 1 -/ exact div_self (ne_of_gt h)⟩
lemma mem_cond {k : α → β} {b} (h : a ∈ μ.cond k b) : a ∈ μ ∧ k a = b := by
  by_cases e : k a = b <;> simp [cond, e] at h; /-> e : k a = b;  h : a ∈ μ ∧ 0 < (μ.map k).pt b -/ tauto
lemma fibres (μ : FM α) (k : α → β) {s : Finset β} (h : ∀ a ∈ μ, k a ∈ s) (f : α → ℝ) :
    μ f = ∑ b ∈ s, μ fun a => ind (k a = b) * f a := by
  rw [← sum]; /-> ⊢ ↑μ f = ↑μ fun a => ∑ i ∈ s, ind (k a = i) * f a -/ exact μ.congr fun a m => by simp [ind_eq, h a m]
lemma bind_cond (μ : FM α) (k : α → β) (f : β → α → ℝ) : μ.map k (fun b => μ.cond k b (f b)) = μ fun a => f (k a) a := by
  rw [eq_sum, μ.fibres k (s := (μ.map k).supp) (by simp; /-> ⊢ ∀ a ∈ μ, ∃ a_2 ∈ μ, k a_2 = k a -/ grind)]
  --> ⊢ ∑ a ∈ (μ.map k).supp, (μ.map k).pt a * ↑(μ.cond k a) (f a) = ∑ b ∈ (μ.map k).supp, ↑μ fun a => ind (k a = b) * f (k a) a
  refine sum_congr rfl fun b m => ?_
  --> b : β;  m : b ∈ (μ.map k).supp
  --> ⊢ (μ.map k).pt b * ↑(μ.cond k b) (f b) = ↑μ fun a => ind (k a = b) * f (k a) a
  rw [cond_apply, mul_div_cancel₀ _ (ne_of_gt ((mem_supp _).1 m))]
  --> ⊢ (↑μ fun a => ind (k a = b) * f b a) = ↑μ fun a => ind (k a = b) * f (k a) a
  exact μ.congr' fun a => by by_cases e : k a = b <;> simp [e]
end FM

lemma near_sum {ι : Type} {s : Finset ι} {f g e : ι → ℝ} (h : ∀ i ∈ s, |f i - g i| ≤ e i) :
    |∑ i ∈ s, f i - ∑ i ∈ s, g i| ≤ ∑ i ∈ s, e i := by simpa using (FM.count s).abs_sub (by simpa using h)
lemma near_mul {a b e : ℝ} (h : |a - b| ≤ e) (c) : |c * a - c * b| ≤ |c| * e := by grw [← mul_sub, abs_mul, h]
lemma near_mul' {a b e c : ℝ} (h : |a - b| ≤ e) (k : 0 ≤ c) : |c * a - c * b| ≤ c * e := by
  simpa [abs_of_nonneg k] using near_mul h c
lemma near_trans {a b c d e : ℝ} (h : |a - b| ≤ d) (k : |b - c| ≤ e) : |a - c| ≤ d + e := by grw [abs_sub_le _ b, h, k]
lemma near_symm {a b e : ℝ} (h : |a - b| ≤ e) : |b - a| ≤ e := by rwa [abs_sub_comm]
lemma near_subset {ι : Type} [DecidableEq ι] {s t : Finset ι} (h : s ⊆ t) (w : ι → ℝ) {g : ι → ℝ} (k : ∀ i, |g i| ≤ 1) :
    |∑ i ∈ s, w i * g i - ∑ i ∈ t, w i * g i| ≤ ∑ i ∈ t \ s, |w i| := by
  grw [abs_sub_comm, ← sum_sdiff_eq_sub h, abs_sum_le_sum_abs]
  --> ⊢ ∑ i ∈ t \ s, |w i * g i| ≤ ∑ i ∈ t \ s, |w i|
  exact sum_le_sum fun i _ => by grw [abs_mul, k, mul_one]


end
end

section -- C.Ana


/-! Functions that are analytic on a strip: interpolation and the trapezoid rule. -/
noncomputable section
open Finset Real MeasureTheory Filter Topology

def Ana (R : ℝ) (f g : ℝ → ℝ) : Prop :=
  ∃ F : ℂ → ℂ, (∀ t : ℝ, F t = f t) ∧ ∀ z : ℂ, |z.im| ≤ R → DifferentiableAt ℂ F z ∧ ‖F z‖ ≤ g z.re
abbrev AnaB (R M : ℝ) (f : ℝ → ℝ) : Prop := Ana R f fun _ => M

/-- The Gaussian density of variance `v`. -/
def Gs (v t : ℝ) : ℝ := exp (-t ^ 2 / (2 * v)) / √(2 * π * v)
lemma Gs_nonneg (v t) : 0 ≤ Gs v t := by unfold Gs; /-> ⊢ 0 ≤ rexp (-t ^ 2 / (2 * v)) / √(2 * π * v) -/ positivity
lemma Gs_pos {v} (h : 0 < v) (t) : 0 < Gs v t := by unfold Gs; /-> ⊢ 0 < rexp (-t ^ 2 / (2 * v)) / √(2 * π * v) -/ positivity
lemma Gs_comm (v a b) : Gs v (a - b) = Gs v (b - a) := by unfold Gs; /-> ⊢ rexp (-(a - b) ^ 2 / (2 * v)) / √(2 * π * v) = rexp (-(b - a) ^ 2 / (2 * v)) / √(2 * π * v) -/ ring_nf
lemma Gs_anti {v s t} (h : 0 < v) (k : s ^ 2 ≤ t ^ 2) : Gs v t ≤ Gs v s := by unfold Gs; /-> ⊢ rexp (-t ^ 2 / (2 * v)) / √(2 * π * v) ≤ rexp (-s ^ 2 / (2 * v)) / √(2 * π * v) -/ gcongr exp (-?_ / _) / _
lemma Gs_le {v} (h : 0 < v) (t) : Gs v t ≤ Gs v 0 := Gs_anti h (by simp [sq_nonneg])
open Lean Meta Qq Mathlib.Meta.Positivity in
@[positivity Gs _ _] meta def evalGs : PositivityExt where eval {u α} _ pα? e :=
  match pα? with | none => pure .none | some _ => do
  match u, α, e with
  | 0, ~q(ℝ), ~q(Gs $p $t) => assertInstancesCommute; pure (.nonnegative q(Gs_nonneg $p $t))
  | _, _, _ => throwError "not Gs"
lemma Gs_int {v} (h : 0 < v) (c) : ∫ t, Gs v (t - c) = 1 := by
  lift v to NNReal using h.le
  --> v : NNReal;  h : 0 < ↑v  ⊢ ∫ (t : ℝ), Gs (↑v) (t - c) = 1
  rw [← ProbabilityTheory.integral_gaussianPDFReal_eq_one c (v := v) (ne_of_gt h)]
  --> ⊢ ∫ (t : ℝ), Gs (↑v) (t - c) = ∫ (x : ℝ), ProbabilityTheory.gaussianPDFReal c v x
  simp only [ProbabilityTheory.gaussianPDFReal, Gs, inv_mul_eq_div]
lemma Gs_integrable {v} (h : 0 < v) (c) : Integrable fun t => Gs v (t - c) := integrable_of_integral_eq_one (Gs_int h c)
lemma Gs_scale {v H} (h : 0 < v) (k : 0 < H) (t) : H * Gs v (t * H) = Gs (v / H ^ 2) t := by
  rw [Gs, Gs, ← mul_div_assoc (2 * π), sqrt_div (by positivity), sqrt_sq k.le]; /-> ⊢ H * (rexp (-(t * H) ^ 2 / (2 * v)) / √(2 * π * v)) = rexp (-t ^ 2 / (2 * (v / H ^ 2))) / (√(2 * π * v) / H) -/ field_simp
lemma Gs_mul {v w} (h : 0 < v) (k : 0 < w) (x y a) : Gs v (a - x) * Gs w (y - a) =
    Gs (v + w) (y - x) * Gs (v * w / (v + w)) (a - (w * x + v * y) / (v + w)) := by
  simp only [Gs, div_mul_div_comm, ← exp_add]
  --> ⊢ rexp (-(a - x) ^ 2 / (2 * v) + -(y - a) ^ 2 / (2 * w)) / (√(2 * π * v) * √(2 * π * w)) = rexp (-(y - x) ^ 2 / (2 * (v + w)) + -(a - (w * x + v * y) / (v + w)) ^ 2 / (2 * (v * w / (v + w)))) / (√(2 * π * (v + w)) * √(2 * π * (v * w / (v + w))))
  rw [← sqrt_mul (by positivity), ← sqrt_mul (by positivity)]
  --> ⊢ … / √(2 * π * v * (2 * π * w)) = … / √(2 * π * (v + w) * (2 * π * (v * w / (v + w))))
  congr 2 <;> field_simp
  --> ⊢ (-((a - x) ^ 2 * w) + -(v * (y - a) ^ 2)) * (v + w) = -(v * w * (y - x) ^ 2) + -(a * (v + w) - (x * w + v * y)) ^ 2
  ring
lemma Gs_decay {v} (h : 0 < v) (c) (s : ℝ) : (fun t => Gs v (t - c)) =o[cocompact ℝ] (|·| ^ s) := by
  have := (cexp_neg_quadratic_isLittleO_abs_rpow_cocompact (a := (-(2 * v)⁻¹ : ℝ))
    (by rw [Complex.ofReal_re]; simpa) (c / v : ℝ) s).norm_left.const_mul_left (Gs v c)
  --> this : (fun x => Gs v c * ‖Complex.exp (↑(-(2 * v)⁻¹) * ↑x ^ 2 + ↑(c / v) * ↑x)‖) =o[cocompact ℝ] fun x => |x| ^ s
  refine this.congr_left fun t => ?_
  --> t : ℝ  ⊢ Gs v c * ‖Complex.exp (↑(-(2 * v)⁻¹) * ↑t ^ 2 + ↑(c / v) * ↑t)‖ = Gs v (t - c)
  norm_cast
  --> ⊢ Gs v c * ‖rexp (-(2 * v)⁻¹ * t ^ 2 + c / v * t)‖ = Gs v (t - c)
  rw [norm_eq_abs, abs_exp, Gs, Gs, div_mul_eq_mul_div, ← exp_add]; congr 2; /-> ⊢ -c ^ 2 / (2 * v) + (-(2 * v)⁻¹ * t ^ 2 + c / v * t) = -(t - c) ^ 2 / (2 * v) -/ ring

namespace Ana
variable {R M : ℝ} {f g f' g' : ℝ → ℝ}
lemma mono (h : Ana R f g) (e : ∀ t, f t = f' t) (k : ∀ t, g t ≤ g' t) : Ana R f' g' := by
  obtain ⟨F, a, b⟩ := h; /-> F : ℂ → ℂ;  a : ∀ (t : ℝ), F ↑t = ↑(f t);  b : ∀ (z : ℂ), |z.im| ≤ R → DifferentiableAt ℂ F z ∧ ‖F z‖ ≤ g z.re -/ exact ⟨F, by simp [a, e], fun z m => ⟨(b z m).1, (b z m).2.trans (k _)⟩⟩
lemma le (h : Ana R f g) (k : ∀ t, g t ≤ g' t) : Ana R f g' := h.mono (fun _ => rfl) k
lemma bound (h : Ana R f g) (hR : 0 ≤ R) (t) : |f t| ≤ g t := by
  obtain ⟨F, a, b⟩ := h; simpa [a] using (b t (by simpa)).2
lemma const (c : ℝ) : AnaB R |c| fun _ => c := ⟨fun _ => c, by simp⟩
lemma const' {c : ℝ} (h : 0 ≤ c) : AnaB R c fun _ => c := (const c).le fun _ => (abs_of_nonneg h).le
lemma add (h : Ana R f g) (k : Ana R f' g') : Ana R (fun t => f t + f' t) fun t => g t + g' t := by
  obtain ⟨F, a, b⟩ := h; obtain ⟨G, c, d⟩ := k
  --> F : ℂ → ℂ;  a : ∀ (t : ℝ), F ↑t = ↑(f t)
  --> b : ∀ (z : ℂ), |z.im| ≤ R → DifferentiableAt ℂ F z ∧ ‖F z‖ ≤ g z.re;  G : ℂ → ℂ
  --> c : ∀ (t : ℝ), G ↑t = ↑(f' t);  d : ∀ (z : ℂ), |z.im| ≤ R → DifferentiableAt ℂ G z ∧ ‖G z‖ ≤ g' z.re
  exact ⟨F + G, by simp [a, c], fun z m => ⟨(b z m).1.add (d z m).1, norm_add_le_of_le (b z m).2 (d z m).2⟩⟩
lemma mul (h : Ana R f g) (k : Ana R f' g') : Ana R (fun t => f t * f' t) fun t => g t * g' t := by
  obtain ⟨F, a, b⟩ := h; obtain ⟨G, c, d⟩ := k
  --> F : ℂ → ℂ;  a : ∀ (t : ℝ), F ↑t = ↑(f t)
  --> b : ∀ (z : ℂ), |z.im| ≤ R → DifferentiableAt ℂ F z ∧ ‖F z‖ ≤ g z.re;  G : ℂ → ℂ
  --> c : ∀ (t : ℝ), G ↑t = ↑(f' t);  d : ∀ (z : ℂ), |z.im| ≤ R → DifferentiableAt ℂ G z ∧ ‖G z‖ ≤ g' z.re
  exact ⟨F * G, by simp [a, c], fun z m => ⟨(b z m).1.mul (d z m).1, norm_mul_le_of_le (b z m).2 (d z m).2⟩⟩
lemma sub (h : Ana R f g) (k : Ana R f' g') : Ana R (fun t => f t - f' t) fun t => g t + g' t :=
  (h.add ((const (-1)).mul k)).mono (fun _ => by ring) (by simp)
lemma sum {ι : Type} (s : Finset ι) {f g : ι → ℝ → ℝ} (h : ∀ i ∈ s, Ana R (f i) (g i)) :
    Ana R (fun t => ∑ i ∈ s, f i t) fun t => ∑ i ∈ s, g i t := by
  induction s using Finset.cons_induction with
  --> h : ∀ i ∈ ∅, Ana R (f i) (g i)  ⊢ Ana R (fun t => ∑ i ∈ ∅, f i t) fun t => ∑ i ∈ ∅, g i t
  | empty => exact const' le_rfl
  --> i : ι;  n : i ∉ s
  --> ih : (∀ i ∈ s, Ana R (f i) (g i)) → Ana R (fun t => ∑ i ∈ s, f i t) fun t => ∑ i ∈ s, g i t
  --> h : ∀ i_1 ∈ cons i s n, Ana R (f i_1) (g i_1)
  --> ⊢ Ana R (fun t => ∑ i ∈ cons i s n, f i t) fun t => ∑ i ∈ cons i s n, g i t
  | cons i s n ih => rw [forall_mem_cons] at h; /-> h : Ana R (f i) (g i) ∧ ∀ x ∈ s, Ana R (f x) (g x) -/ simpa using h.1.add (ih h.2)
lemma fm {α : Type} (μ : FM α) {f g : α → ℝ → ℝ} (h : ∀ a ∈ μ, Ana R (f a) (g a)) :
    Ana R (fun t => μ (f · t)) fun t => μ (g · t) := by
  simp only [FM.eq_sum]; /-> ⊢ Ana R (fun t => ∑ a ∈ μ.supp, μ.pt a * f a t) fun t => ∑ a ∈ μ.supp, μ.pt a * g a t -/ exact sum _ fun a m => (const' (μ.pt_nonneg a)).mul (h a (by simpa using m))
lemma affine (h : Ana R f g) (x) {H} (k : 0 < H) : Ana (R / H) (fun t => f (x + t * H)) fun t => g (x + t * H) := by
  obtain ⟨F, a, b⟩ := h
  --> F : ℂ → ℂ;  a : ∀ (t : ℝ), F ↑t = ↑(f t)
  --> b : ∀ (z : ℂ), |z.im| ≤ R → DifferentiableAt ℂ F z ∧ ‖F z‖ ≤ g z.re
  refine ⟨fun z => F (x + z * H), by simp [← a], fun z m => ?_⟩
  --> z : ℂ;  m : |z.im| ≤ R / H
  --> ⊢ DifferentiableAt ℂ (fun z => F (↑x + z * ↑H)) z ∧ ‖(fun z => F (↑x + z * ↑H)) z‖ ≤ (fun t => g (x + t * H)) z.re
  have := b (x + z * H) (by simpa [le_div_iff₀ k, abs_of_pos k] using m)
  --> this : DifferentiableAt ℂ F (↑x + z * ↑H) ∧ ‖F (↑x + z * ↑H)‖ ≤ g (↑x + z * ↑H).re
  exact ⟨this.1.fun_comp' z (by fun_prop), by simpa using this.2⟩
lemma shift (h : Ana R f g) (x) : Ana R (fun t => f (t + x)) fun t => g (t + x) := by
  simpa [add_comm] using h.affine x one_pos
lemma gauss {v} (h : 0 < v) (c) : Ana R (fun t => Gs v (t - c)) fun t => exp (R ^ 2 / (2 * v)) * Gs v (t - c) := by
  refine shift (f := Gs v) (g := fun t => _ * Gs v t) ⟨fun z => .exp (-z ^ 2 / (2 * v : ℝ)) / √(2 * π * v),
    by simp [Gs], fun z m => ⟨by fun_prop, ?_⟩⟩ (-c)
  --> z : ℂ;  m : |z.im| ≤ R
  --> ⊢ ‖(fun z => Complex.exp (-z ^ 2 / ↑(2 * v)) / ↑√(2 * π * v)) z‖ ≤ (fun t => rexp (R ^ 2 / (2 * v)) * Gs v t) z.re
  simp only [Gs, norm_div, Complex.norm_exp, Complex.norm_real, norm_of_nonneg (sqrt_nonneg _), Complex.div_ofReal_re]
  --> ⊢ rexp ((-z ^ 2).re / (2 * v)) / √(2 * π * v) ≤ rexp (R ^ 2 / (2 * v)) * (rexp (-z.re ^ 2 / (2 * v)) / √(2 * π * v))
  rw [← mul_div_assoc, ← exp_add, ← add_div]
  --> ⊢ rexp ((-z ^ 2).re / (2 * v)) / √(2 * π * v) ≤ rexp ((R ^ 2 + -z.re ^ 2) / (2 * v)) / √(2 * π * v)
  gcongr
  --> ⊢ (-z ^ 2).re ≤ R ^ 2 + -z.re ^ 2
  simp [sq]; /-> ⊢ z.im * z.im ≤ R * R -/ nlinarith [abs_le.1 m]
lemma lin {a b} (ha : 0 ≤ a) (hb : 0 ≤ b) : Ana R (fun t => a + b * exp t) fun t => a + b * exp t :=
  (const' ha).add ((const' hb).mul ⟨.exp, by simp [Complex.norm_exp]⟩)
lemma invQuad {a b c} (ha : 0 ≤ a) (hb : 0 ≤ b) (hc : 0 ≤ c) (hR : R < π / 2) :
    Ana R (fun t => (a + b * exp t + c * exp t ^ 2)⁻¹) fun t => (a + b * exp t + c * exp t ^ 2)⁻¹ / cos R := by
  by_cases h : a = 0 ∧ b = 0 ∧ c = 0
  --> h : a = 0 ∧ b = 0 ∧ c = 0
  · simpa [h] using const' le_rfl
  --> h : ¬(a = 0 ∧ b = 0 ∧ c = 0)
  refine ⟨fun z => (a + b * z.exp + c * z.exp ^ 2)⁻¹, by simp, fun z m => ?_⟩
  --> z : ℂ;  m : |z.im| ≤ R
  --> ⊢ DifferentiableAt ℂ (fun z => (↑a + ↑b * Complex.exp z + ↑c * Complex.exp z ^ 2)⁻¹) z ∧ ‖(fun z => (↑a + ↑b * Complex.exp z + ↑c * Complex.exp z ^ 2)⁻¹) z‖ ≤ (fun t => …) z.re
  have c0 : 0 < cos R := cos_pos_of_mem_Ioo ⟨by linarith [abs_nonneg z.im], hR⟩
  have c1 : cos R ≤ cos z.im := by simpa using cos_le_cos_of_nonneg_of_le_pi (abs_nonneg _) (by linarith [pi_pos]) m
  have p : 0 < (a + b * exp z.re + c * exp z.re ^ 2) * cos R := by
    obtain h | h | h : 0 < a ∨ 0 < b ∨ 0 < c := by grind
    all_goals positivity
  have l : (a + b * exp z.re + c * exp z.re ^ 2) * cos R ≤ ‖a + b * z.exp + c * z.exp ^ 2‖ := calc
    _ = exp z.re * (a * (exp (-z.re) * cos R) + b * cos R + c * (exp z.re * cos R)) := by rw [exp_neg]; /-> ⊢ … = rexp z.re * (a * ((rexp z.re)⁻¹ * cos R) + b * cos R + c * (rexp z.re * cos R)) -/ field_simp
    _ ≤ exp z.re * (a * (-z).exp + b + c * z.exp).re := by
      gcongr _ * ?_; simp [Complex.exp_re]; gcongr; /-> ⊢ b * cos R ≤ b -/ exact mul_le_of_le_one_right hb (cos_le_one _)
    _ ≤ ‖z.exp * (a * (-z).exp + b + c * z.exp)‖ := by grw [norm_mul, Complex.norm_exp, Complex.re_le_norm (_ + _)]
    _ = _ := by rw [Complex.exp_neg]; /-> ⊢ ‖Complex.exp z * (↑a * (Complex.exp z)⁻¹ + ↑b + ↑c * Complex.exp z)‖ = … -/ field_simp
  exact ⟨.inv (by fun_prop) (norm_pos_iff.1 (p.trans_le l)), by dsimp only; rw [norm_inv, div_eq_mul_inv, ← mul_inv]; /-> ⊢ ‖↑a + ↑b * Complex.exp z + ↑c * Complex.exp z ^ 2‖⁻¹ ≤ ((a + b * rexp z.re + c * rexp z.re ^ 2) * cos R)⁻¹ -/ gcongr⟩

lemma sector {a b : ℝ} (ha : 0 ≤ a) (hb : 0 ≤ b) (hab : 0 < a + b) {z : ℂ} (m : |z.im| < π) {w : ℂ} (e : w = a + b * z.exp) :
    w ∈ Complex.slitPlane ∧ (0 ≤ z.im → 0 ≤ w.arg ∧ w.arg ≤ z.im) ∧ (z.im ≤ 0 → w.arg ≤ 0 ∧ z.im ≤ w.arg) := by
  have r : w.re = a + b * exp z.re * cos z.im := by simp [e, Complex.exp_re, mul_assoc]
  have i : w.im = b * exp z.re * sin z.im := by simp [e, Complex.exp_im, mul_assoc]
  have p : 0 ≤ b * exp z.re := by positivity
  replace hab : 0 < a + b * exp z.re := by
    obtain h | h : 0 < a ∨ 0 < b := by grind
    all_goals positivity
  generalize b * exp z.re = c at *
  --> c : ℝ;  r : w.re = a + c * cos z.im;  i : w.im = c * sin z.im;  p : 0 ≤ c;  hab : 0 < a + c
  rw [abs_lt] at m
  --> m : -π < z.im ∧ z.im < π
  have s : w ∈ Complex.slitPlane := by
    refine or_iff_not_imp_right.2 fun h => ?_
    --> h : ¬w.im ≠ 0  ⊢ 0 < w.re
    rw [not_not, i, mul_eq_zero, sin_eq_zero_iff_of_lt_of_lt m.1 m.2] at h
    --> h : c = 0 ∨ z.im = 0
    rcases h with h | h <;> simp [r, h] <;> linarith
  have n := norm_pos_iff.2 (Complex.slitPlane_ne_zero s)
  --> n : 0 < ‖w‖
  have u := (Complex.arg_le_pi w).lt_of_ne (Complex.slitPlane_arg_ne_pi s)
  --> u : w.arg < π
  have l := Complex.neg_pi_lt_arg w
  --> l : -π < w.arg
  have s1 := Complex.norm_mul_sin_arg w
  --> s1 : ‖w‖ * sin w.arg = w.im
  have s2 : ‖w‖ * sin (z.im - w.arg) = a * sin z.im := by
    rw [sin_sub]; /-> ⊢ ‖w‖ * (sin z.im * cos w.arg - cos z.im * sin w.arg) = a * sin z.im -/ linear_combination sin z.im * (Complex.norm_mul_cos_arg w + r) - cos z.im * (s1 + i)
  refine ⟨s, fun h => ?_, fun h => ?_⟩
  --> h : 0 ≤ z.im  ⊢ 0 ≤ w.arg ∧ w.arg ≤ z.im
  · have := sin_nonneg_of_nonneg_of_le_pi h m.2.le
    --> this : 0 ≤ sin z.im
    constructor <;> by_contra! k
    --> k : w.arg < 0  ⊢ False
    · nlinarith [sin_neg_of_neg_of_neg_pi_lt k l]
    --> k : z.im < w.arg  ⊢ False
    · nlinarith [sin_neg_of_neg_of_neg_pi_lt (sub_neg.2 k) (by linarith)]
  --> h : z.im ≤ 0  ⊢ w.arg ≤ 0 ∧ z.im ≤ w.arg
  · have := sin_nonpos_of_nonpos_of_neg_pi_le h m.1.le
    --> this : sin z.im ≤ 0
    constructor <;> by_contra! k
    --> k : 0 < w.arg  ⊢ False
    · nlinarith [sin_pos_of_pos_of_lt_pi k u]
    --> k : w.arg < z.im  ⊢ False
    · nlinarith [sin_pos_of_pos_of_lt_pi (sub_pos.2 k) (by linarith)]

lemma moebius (h : AnaB R M f) (hR : R < π) {a b c d} (ha : 0 ≤ a) (hb : 0 ≤ b) (hc : 0 ≤ c) (hd : 0 ≤ d) (ab : 0 < a + b) (cd : 0 < c + d) :
    AnaB R M fun t => f (log ((a + b * exp t) / (c + d * exp t))) := by
  obtain ⟨F, e, k⟩ := h
  --> F : ℂ → ℂ;  e : ∀ (t : ℝ), F ↑t = ↑(f t)
  --> k : ∀ (z : ℂ), |z.im| ≤ R → DifferentiableAt ℂ F z ∧ ‖F z‖ ≤ (fun x => M) z.re
  refine ⟨fun z => F (.log (a + b * z.exp) - .log (c + d * z.exp)), fun t => ?_, fun z m => ?_⟩
  --> t : ℝ
  --> ⊢ (fun z => F (Complex.log (↑a + ↑b * Complex.exp z) - Complex.log (↑c + ↑d * Complex.exp z))) ↑t = ↑((fun t => …) t)
  · have : (0 < a ∨ 0 < b) ∧ (0 < c ∨ 0 < d) := by clear e k; grind
    rw [← e, log_div, Complex.ofReal_sub, Complex.ofReal_log, Complex.ofReal_log]
    --> ⊢ … = F (Complex.log ↑(a + b * rexp t) - Complex.log ↑(c + d * rexp t))
    · simp
    --> ⊢ 0 ≤ c + d * rexp t
    all_goals rcases this with ⟨_ | _, _ | _⟩ <;> positivity
  --> z : ℂ;  m : |z.im| ≤ R
  --> ⊢ DifferentiableAt ℂ (fun z => F (Complex.log (↑a + ↑b * Complex.exp z) - Complex.log (↑c + ↑d * Complex.exp z))) z ∧ ‖(fun z => F (Complex.log (↑a + ↑b * Complex.exp z) - Complex.log (↑c + ↑d * Complex.exp z))) z‖ ≤ (fun x => M) z.re
  obtain ⟨s, p⟩ := sector ha hb ab (m.trans_lt hR) rfl
  --> s : ↑a + ↑b * Complex.exp z ∈ Complex.slitPlane
  --> p : (0 ≤ z.im → 0 ≤ (↑a + ↑b * Complex.exp z).arg ∧ (↑a + ↑b * Complex.exp z).arg ≤ z.im) ∧ (z.im ≤ 0 → (↑a + ↑b * Complex.exp z).arg ≤ 0 ∧ z.im ≤ (↑a + ↑b * Complex.exp z).arg)
  obtain ⟨t, q⟩ := sector hc hd cd (m.trans_lt hR) rfl
  --> t : ↑c + ↑d * Complex.exp z ∈ Complex.slitPlane
  --> q : (0 ≤ z.im → 0 ≤ (↑c + ↑d * Complex.exp z).arg ∧ (↑c + ↑d * Complex.exp z).arg ≤ z.im) ∧ (z.im ≤ 0 → (↑c + ↑d * Complex.exp z).arg ≤ 0 ∧ z.im ≤ (↑c + ↑d * Complex.exp z).arg)
  have := k (.log (a + b * z.exp) - .log (c + d * z.exp)) (by simp only [Complex.sub_im, Complex.log_im]; clear k e; /-> ⊢ |(↑a + ↑b * Complex.exp z).arg - (↑c + ↑d * Complex.exp z).arg| ≤ R -/ grind)
  --> this : DifferentiableAt ℂ F (Complex.log (↑a + ↑b * Complex.exp z) - Complex.log (↑c + ↑d * Complex.exp z)) ∧ ‖F (Complex.log (↑a + ↑b * Complex.exp z) - Complex.log (↑c + ↑d * Complex.exp z))‖ ≤ (fun x => M) (Complex.log (↑a + ↑b * Complex.exp z) - Complex.log (↑c + ↑d * Complex.exp z)).re
  exact ⟨this.1.fun_comp' z (.sub (.clog (by fun_prop) s) (.clog (by fun_prop) t)), this.2⟩
end Ana

lemma contour_shift {F : ℂ → ℂ} {g : ℝ → ℝ} {R y : ℝ} (hg : Tendsto g (cocompact ℝ) (𝓝 0)) (ig : Integrable g)
    (h : ∀ z : ℂ, |z.im| ≤ R → DifferentiableAt ℂ F z ∧ ‖F z‖ ≤ g z.re) (hy : |y| ≤ R) :
    ∫ t : ℝ, F t = ∫ t : ℝ, F (t + y * .I) := by
  have m (s) (k : s ∈ Set.uIcc 0 y) : |s| ≤ R := le_trans (by simpa using Set.abs_sub_left_of_mem_uIcc k) hy
  have I (s : ℝ) (k : |s| ≤ R) := intervalIntegral_tendsto_integral (f := fun t : ℝ => F (t + s * .I))
    (ig.mono' (continuous_iff_continuousAt.2 fun t : ℝ => by
      --> s : ℝ;  k : |s| ≤ R;  t : ℝ  ⊢ ContinuousAt (fun t => F (↑t + ↑s * Complex.I)) t
      exact (h (t + s * Complex.I) (by simpa)).1.continuousAt.comp' (f := fun t : ℝ => t + s * Complex.I) (by fun_prop)).aestronglyMeasurable
      (.of_forall fun t => by simpa using (h (t + s * .I) (by simpa)).2)) tendsto_neg_atTop_atBot tendsto_id
  --> I : ∀ (s : ℝ), |s| ≤ R → Tendsto (fun i => ∫ (x : ℝ) in -i..id i, F (↑x + ↑s * Complex.I)) atTop (𝓝 (∫ (x : ℝ), F (↑x + ↑s * Complex.I) ∂volume))
  have V : Tendsto (fun x : ℝ => Complex.I * ∫ s in 0..y, F (x + s * .I)) (cocompact ℝ) (𝓝 0) := by
    refine squeeze_zero_norm (a := fun x => g x * |y - 0|) (fun x => ?_) (by simpa using hg.mul_const _)
    --> x : ℝ  ⊢ ‖Complex.I * ∫ (s : ℝ) in 0..y, F (↑x + ↑s * Complex.I)‖ ≤ g x * |y - 0|
    rw [norm_mul, Complex.norm_I, one_mul]
    --> ⊢ ‖∫ (s : ℝ) in 0..y, F (↑x + ↑s * Complex.I)‖ ≤ g x * |y - 0|
    exact intervalIntegral.norm_integral_le_of_norm_le_const fun s k => by
      --> s : ℝ;  k : s ∈ Set.uIoc 0 y  ⊢ ‖F (↑x + ↑s * Complex.I)‖ ≤ g x
      simpa using (h (x + s * .I) (by simpa using m s (Set.uIoc_subset_uIcc k))).2
  have := ((((I 0 (m 0 (by simp))).sub (I y hy)).add (V.mono_left atTop_le_cocompact)).sub
    ((V.mono_left atBot_le_cocompact).comp tendsto_neg_atTop_atBot)).congr (f₂ := fun _ => 0) fun x => by
    --> x : ℝ
    --> ⊢ (((∫ (x : ℝ) in -x..id x, F (↑x + ↑0 * Complex.I)) - ∫ (x : ℝ) in -x..id x, F (↑x + ↑y * Complex.I)) + Complex.I * ∫ (s : ℝ) in 0..y, F (↑x + ↑s * Complex.I)) - ((fun x => Complex.I * ∫ (s : ℝ) in 0..y, F (↑x + ↑s * Complex.I)) ∘ Neg.neg) x = 0
    simpa using Complex.integral_boundary_rect_eq_zero_of_differentiableOn F ⟨-x, 0⟩ ⟨x, y⟩
      fun z k => (h z (m _ k.2)).1.differentiableWithinAt
  --> this : Tendsto (fun x => 0) atTop (𝓝 (∫ (x : ℝ), F (↑x + ↑0 * Complex.I) ∂volume - ∫ (x : ℝ), F (↑x + ↑y * Complex.I) ∂volume + 0 - 0))
  simpa [sub_eq_zero] using tendsto_nhds_unique this tendsto_const_nhds

open FourierTransform in
lemma Ana.poisson {R C v c f} (h : Ana R f fun t => C * Gs v (t - c)) (hv : 0 < v) (hR : 0 ≤ R) (hC : 0 ≤ C)
    (hq : exp (-(2 * π * R)) ≤ 1 / 3) : Summable (fun n : ℤ => f n) ∧ |∑' n : ℤ, f n - ∫ t, f t| ≤ C * (3 * exp (-(2 * π * R))) := by
  have O : f =O[cocompact ℝ] (|·| ^ (-2 : ℝ)) := (Asymptotics.IsBigO.of_norm_le (h.bound hR)).trans
    ((Gs_decay hv c _).isBigO.const_mul_left C)
  refine ⟨summable_of_isBigO (summable_abs_int_rpow one_lt_two) (O.comp_tendsto Int.tendsto_coe_cofinite), ?_⟩
  --> ⊢ |∑' (n : ℤ), f ↑n - ∫ (t : ℝ), f t| ≤ C * (3 * rexp (-(2 * π * R)))
  obtain ⟨F, e, k⟩ := h
  --> F : ℂ → ℂ;  e : ∀ (t : ℝ), F ↑t = ↑(f t)
  --> k : ∀ (z : ℂ), |z.im| ≤ R → DifferentiableAt ℂ F z ∧ ‖F z‖ ≤ (fun t => C * Gs v (t - c)) z.re
  set q := exp (-(2 * π * R))
  --> ⊢ |∑' (n : ℤ), f ↑n - ∫ (t : ℝ), f t| ≤ C * (3 * q)
  have q0 : 0 < q := exp_pos _
  have B (w y : ℝ) (hy : |y| ≤ R) : ‖𝓕 (fun t => (f t : ℂ)) w‖ ≤ C * exp (2 * π * y * w) := by
    have := contour_shift (F := fun z => .exp (-2 * π * z * w * .I) * F z) (g := fun t => exp (2 * π * R * |w|) * (C * Gs v (t - c)))
      (by simpa using ((Gs_decay hv c 0).const_mul_left C).const_mul_left _) (((Gs_integrable hv c).const_mul _).const_mul _)
      (fun z m => ⟨.mul (by fun_prop) (k z m).1, norm_mul_le_of_le (by
        --> z : ℂ;  m : |z.im| ≤ R  ⊢ ‖Complex.exp (-2 * ↑π * z * ↑w * Complex.I)‖ ≤ rexp (2 * π * R * |w|)
        simp [Complex.norm_exp]; grw [mul_assoc, le_abs_self (z.im * w), abs_mul, m, ← mul_assoc]) (k z m).2⟩) hy
    --> this : ∫ (t : ℝ), Complex.exp (-2 * ↑π * ↑t * ↑w * Complex.I) * F ↑t = ∫ (t : ℝ), Complex.exp (-2 * ↑π * (↑t + ↑y * Complex.I) * ↑w * Complex.I) * F (↑t + ↑y * Complex.I)
    simp only [fourier_real_eq_integral_exp_smul, ← e, smul_eq_mul]
    --> ⊢ ‖∫ (v : ℝ), Complex.exp (↑(-2 * π * v * w) * Complex.I) * F ↑v‖ ≤ C * rexp (2 * π * y * w)
    push_cast
    --> ⊢ ‖∫ (v : ℝ), Complex.exp (-2 * ↑π * ↑v * ↑w * Complex.I) * F ↑v‖ ≤ C * rexp (2 * π * y * w)
    rw [this]
    --> ⊢ ‖∫ (t : ℝ), Complex.exp (-2 * ↑π * (↑t + ↑y * Complex.I) * ↑w * Complex.I) * F (↑t + ↑y * Complex.I)‖ ≤ C * rexp (2 * π * y * w)
    refine (norm_integral_le_of_norm_le (((Gs_integrable hv c).const_mul C).const_mul (exp (2 * π * y * w))) (.of_forall fun t =>
      norm_mul_le_of_le (by simp [Complex.norm_exp]) (by simpa using (k (t + y * .I) (by simpa)).2))).trans ?_
    --> ⊢ ∫ (x : ℝ), rexp (2 * π * y * w) * (C * Gs v (x - c)) ≤ C * rexp (2 * π * y * w)
    simp only [integral_const_mul, Gs_int hv]; /-> ⊢ rexp (2 * π * y * w) * (C * 1) ≤ C * rexp (2 * π * y * w) -/ linarith
  have S : HasSum (fun n : ℕ => C * q * q ^ n) _ := (hasSum_geometric_of_lt_one q0.le (by linarith)).mul_left _
  --> S : HasSum (fun n => C * q * q ^ n) (C * q * (1 - q)⁻¹)
  have B1 (n : ℕ) : ‖𝓕 (fun t => (f t : ℂ)) (n + 1 : ℤ)‖ ≤ C * q * q ^ n := (B _ (-R) (by simp [abs_of_nonneg hR])).trans_eq (by
    --> n : ℕ  ⊢ C * rexp (2 * π * -R * ↑(↑n + 1)) = C * q * q ^ n
    simp only [q, ← exp_nat_mul, mul_assoc, ← exp_add]; push_cast; /-> ⊢ C * rexp (2 * (π * (-R * (↑n + 1)))) = C * rexp (-(2 * (π * R)) + ↑n * -(2 * (π * R))) -/ ring_nf)
  have B2 (n : ℕ) : ‖𝓕 (fun t => (f t : ℂ)) (-(n + 1) : ℤ)‖ ≤ C * q * q ^ n := (B _ R (by simp [abs_of_nonneg hR])).trans_eq (by
    --> n : ℕ  ⊢ C * rexp (2 * π * R * ↑(-(↑n + 1))) = C * q * q ^ n
    simp only [q, ← exp_nat_mul, mul_assoc, ← exp_add]; push_cast; /-> ⊢ C * rexp (2 * (π * (R * -(↑n + 1)))) = C * rexp (-(2 * (π * R)) + ↑n * -(2 * (π * R))) -/ ring_nf)
  have S1 := S.summable.of_norm_bounded B1
  --> S1 : Summable fun i => 𝓕 (fun t => ↑(f t)) ↑(↑i + 1)
  have S2 := S.summable.of_norm_bounded B2
  --> S2 : Summable fun i => 𝓕 (fun t => ↑(f t)) ↑(-(↑i + 1))
  have P := tsum_eq_tsum_fourier_of_rpow_decay_of_summable (f := fun t => (f t : ℂ))
    (by simp only [← e]; /-> ⊢ Continuous fun t => F ↑t -/ exact continuous_iff_continuousAt.2 fun t : ℝ => (k t (by simpa)).1.continuousAt.comp (by fun_prop))
    one_lt_two (by simpa using O) (.of_add_one_of_neg_add_one S1 S2) 0
  --> P : ∑' (n : ℤ), ↑(f (0 + ↑n)) = ∑' (n : ℤ), 𝓕 (fun t => ↑(f t)) ↑n * (_root_.fourier n) ↑0
  simp only [zero_add, AddCircle.coe_zero, fourier_eval_zero, mul_one] at P
  --> P : ∑' (n : ℤ), ↑(f ↑n) = ∑' (n : ℤ), 𝓕 (fun t => ↑(f t)) ↑n
  rw [tsum_of_add_one_of_neg_add_one (f := fun n : ℤ => 𝓕 (fun t => (f t : ℂ)) n) S1 S2] at P
  --> P : ∑' (n : ℤ), ↑(f ↑n) = ∑' (n : ℕ), 𝓕 (fun t => ↑(f t)) ↑(↑n + 1) + 𝓕 (fun t => ↑(f t)) ↑0 + ∑' (n : ℕ), 𝓕 (fun t => ↑(f t)) ↑(-(↑n + 1))
  have Z : 𝓕 (fun t => (f t : ℂ)) (0 : ℤ) = (∫ t, f t : ℝ) := by simp [fourier_real_eq_integral_exp_smul, integral_complex_ofReal]
  rw [← norm_eq_abs, ← Complex.norm_real, Complex.ofReal_sub, Complex.ofReal_tsum, P, Z, add_right_comm, add_sub_cancel_right]
  --> ⊢ ‖∑' (n : ℕ), 𝓕 (fun t => ↑(f t)) ↑(↑n + 1) + ∑' (n : ℕ), 𝓕 (fun t => ↑(f t)) ↑(-(↑n + 1))‖ ≤ C * (3 * q)
  grw [norm_add_le, tsum_of_norm_bounded S B1, tsum_of_norm_bounded S B2,
    inv_anti₀ (by norm_num) (by linarith : 2 / 3 ≤ 1 - q)]
  --> ⊢ C * q * (2 / 3)⁻¹ + C * q * (2 / 3)⁻¹ ≤ C * (3 * q)
  linarith

/-- The trapezoid rule with spacing `H` integrates a Gaussian of variance `v` times a function analytic on the strip `R` to within `e`. -/
structure Fine (v R H e : ℝ) : Prop where
  v0 : 0 < v
  R0 : 0 ≤ R
  H0 : 0 < H
  le : 4 * exp (R ^ 2 / (2 * v) - 2 * π * (R / H)) ≤ e
  lo : 1 / 10 ^ 27 ≤ e
  hi : e ≤ 1
/-- The lattice `x + k * H`, `k < n`, has nearly all the mass of the Gaussian at `c`. -/
def Cover (v x H : ℝ) (n : ℕ) (c : ℝ) : Prop := x + 16 * √v ≤ c ∧ c + 16 * √v ≤ x + n * H

namespace Fine
variable {v w R H e M x c : ℝ} {n : ℕ} {f : ℝ → ℝ}
lemma finer {H'} (h : Fine v R H e) (p : 0 < H') (l : H' ≤ H) (k : v ≤ w) : Fine w R H' e :=
  { h with v0 := h.v0.trans_le k, H0 := p, le := le_trans (by have := h.v0; have := h.R0; gcongr) h.le }
lemma tsum (h : Fine v R H e) (a : AnaB R M f) (x c) : ∃ S, HasSum (fun k : ℤ => H * Gs v (x + k * H - c) * f (x + k * H)) S ∧
    |S - ∫ t, Gs v (t - c) * f t| ≤ M * (3 / 4 * e) := by
  obtain ⟨v0, R0, H0, le, -, hi⟩ := h
  --> v0 : 0 < v;  R0 : 0 ≤ R;  H0 : 0 < H;  le : 4 * rexp (R ^ 2 / (2 * v) - 2 * π * (R / H)) ≤ e
  --> hi : e ≤ 1
  have M0 : 0 ≤ M := (abs_nonneg _).trans (a.bound R0 0)
  rw [sub_eq_add_neg, exp_add] at le
  --> le : 4 * (rexp (R ^ 2 / (2 * v)) * rexp (-(2 * π * (R / H)))) ≤ e
  have := Ana.poisson (C := M * exp (R ^ 2 / (2 * v))) (v := v / H ^ 2) (c := (c - x) / H)
    (((((Ana.const' H0.le).mul (.gauss v0 c)).mul a).affine x H0).le fun t => by
      --> t : ℝ
      --> ⊢ H * (rexp (R ^ 2 / (2 * v)) * Gs v (x + t * H - c)) * M ≤ M * rexp (R ^ 2 / (2 * v)) * Gs (v / H ^ 2) (t - (c - x) / H)
      rw [← Gs_scale v0 H0, show (t - (c - x) / H) * H = x + t * H - c by field_simp; ring]; /-> ⊢ … ≤ M * rexp (R ^ 2 / (2 * v)) * (H * Gs v (x + t * H - c)) -/ linarith)
    (by positivity) (by positivity) (by positivity)
    (by nlinarith [one_le_exp (x := R ^ 2 / (2 * v)) (by positivity), exp_pos (-(2 * π * (R / H)))])
  --> this : (Summable fun n => H * Gs v (x + ↑n * H - c) * f (x + ↑n * H)) ∧ |∑' (n : ℤ), H * Gs v (x + ↑n * H - c) * f (x + ↑n * H) - ∫ (t : ℝ), H * Gs v (x + t * H - c) * f (x + t * H)| ≤ M * rexp (R ^ 2 / (2 * v)) * (3 * rexp (-(2 * π * (R / H))))
  refine ⟨_, this.1.hasSum, le_trans (le_of_eq ?_) (this.2.trans (by nlinarith))⟩
  --> ⊢ |∑' (b : ℤ), H * Gs v (x + ↑b * H - c) * f (x + ↑b * H) - ∫ (t : ℝ), Gs v (t - c) * f t| = |∑' (n : ℤ), H * Gs v (x + ↑n * H - c) * f (x + ↑n * H) - ∫ (t : ℝ), H * Gs v (x + t * H - c) * f (x + t * H)|
  rw [Measure.integral_comp_mul_right fun t => H * Gs v (x + t - c) * f (x + t), integral_add_left_eq_self fun t => H * Gs v (t - c) * f t]
  --> ⊢ … = |… - |H⁻¹| • ∫ (x : ℝ), H * Gs v (x - c) * f x ∂volume|
  simp [mul_assoc, integral_const_mul, abs_of_pos H0, H0.ne']
lemma sum_le (h : Fine v R H e) (x c) (s : Finset ℤ) : ∑ k ∈ s, H * Gs v (x + k * H - c) ≤ 1 + e := by
  obtain ⟨S, a, b⟩ := h.tsum (.const' zero_le_one) x c
  --> S : ℝ;  a : HasSum (fun k => H * Gs v (x + ↑k * H - c) * 1) S
  --> b : |S - ∫ (t : ℝ), Gs v (t - c) * 1| ≤ 1 * (3 / 4 * e)
  simp only [mul_one, Gs_int h.v0, abs_le] at a b
  --> a : HasSum (fun k => H * Gs v (x + ↑k * H - c)) S
  --> b : -(1 * (3 / 4 * e)) ≤ S - 1 ∧ S - 1 ≤ 1 * (3 / 4 * e)
  linarith [sum_le_hasSum s (fun _ _ => mul_nonneg h.H0.le (Gs_nonneg ..)) a, b.2, h.lo]
lemma theta_le (h : Fine v R H e) (x c n) : ∑ k ∈ range n, H * Gs v (x + k * H - c) ≤ 1 + e := by
  simpa using h.sum_le x c ((range n).map Nat.castEmbedding)
lemma trap (h : Fine v R H e) (a : AnaB R M f) (C : Cover v x H n c) :
    |∑ k ∈ range n, H * Gs v (x + k * H - c) * f (x + k * H) - ∫ t, Gs v (t - c) * f t| ≤ M * e := by
  obtain ⟨S, s, b⟩ := h.tsum a x c
  --> S : ℝ;  s : HasSum (fun k => H * Gs v (x + ↑k * H - c) * f (x + ↑k * H)) S
  --> b : |S - ∫ (t : ℝ), Gs v (t - c) * f t| ≤ M * (3 / 4 * e)
  have v0 := h.v0; have H0 := h.H0
  --> v0 : 0 < v;  H0 : 0 < H
  have M0 : 0 ≤ M := (abs_nonneg _).trans (a.bound h.R0 0)
  have h2 := h.finer (w := 4 * v) H0 le_rfl (by linarith)
  --> h2 : Fine (4 * v) R H e
  obtain ⟨T, t, d⟩ := h2.tsum (.const' zero_le_one) x c
  --> T : ℝ;  t : HasSum (fun k => H * Gs (4 * v) (x + ↑k * H - c) * 1) T
  --> d : |T - ∫ (t : ℝ), Gs (4 * v) (t - c) * 1| ≤ 1 * (3 / 4 * e)
  simp only [mul_one, Gs_int h2.v0, abs_le] at t d
  --> t : HasSum (fun k => H * Gs (4 * v) (x + ↑k * H - c)) T
  --> d : -(1 * (3 / 4 * e)) ≤ T - 1 ∧ T - 1 ≤ 1 * (3 / 4 * e)
  have u := s.sub (hasSum_subtype_iff_indicator.1 (((range n).map Nat.castEmbedding).hasSum fun k : ℤ => H * Gs v (x + k * H - c) * f (x + k * H)))
  --> u : HasSum (fun b => H * Gs v (x + ↑b * H - c) * f (x + ↑b * H) - (↑(Finset.map Nat.castEmbedding (range n))).indicator (fun k => H * Gs v (x + ↑k * H - c) * f (x + ↑k * H)) b) (S - ∑ b ∈ Finset.map Nat.castEmbedding (range n), H * Gs v (x + ↑b * H - c) * f (x + ↑b * H))
  have := u.norm_le_of_bounded (t.mul_left (2 * exp (-96) * M)) fun k => by
    --> k : ℤ
    --> ⊢ ‖… - (↑(Finset.map Nat.castEmbedding (range n))).indicator (fun k => H * Gs v (x + ↑k * H - c) * f (x + ↑k * H)) k‖ ≤ 2 * rexp (-96) * M * (H * Gs (4 * v) (x + ↑k * H - c))
    rw [Set.indicator]
    --> ⊢ ‖… - if k ∈ ↑… then … else 0‖ ≤ …
    split_ifs with m
    --> m : k ∈ ↑(Finset.map Nat.castEmbedding (range n))
    --> ⊢ ‖H * Gs v (x + ↑k * H - c) * f (x + ↑k * H) - H * Gs v (x + ↑k * H - c) * f (x + ↑k * H)‖ ≤ 2 * rexp (-96) * M * (H * Gs (4 * v) (x + ↑k * H - c))
    · simp; /-> ⊢ 0 ≤ 2 * rexp (-96) * M * (H * Gs (4 * v) (x + ↑k * H - c)) -/ positivity
    --> m : k ∉ ↑(Finset.map Nat.castEmbedding (range n))
    --> ⊢ ‖H * Gs v (x + ↑k * H - c) * f (x + ↑k * H) - 0‖ ≤ 2 * rexp (-96) * M * (H * Gs (4 * v) (x + ↑k * H - c))
    have : 256 * v ≤ (x + k * H - c) ^ 2 := by
      rw [show 256 * v = (16 * √v) ^ 2 by linarith [sq_sqrt v0.le], sq_le_sq, abs_of_nonneg (by positivity), le_abs]
      --> ⊢ 16 * √v ≤ x + ↑k * H - c ∨ 16 * √v ≤ -(x + ↑k * H - c)
      obtain m | m : (k : ℝ) < 0 ∨ (n : ℝ) ≤ k := by
        norm_cast; by_contra; /-> this : ¬(k < 0 ∨ ↑n ≤ k)  ⊢ False -/ exact m (by simp; /-> ⊢ ∃ x < n, ↑x = k -/ exact ⟨k.toNat, by omega⟩)
      · right; /-> ⊢ 16 * √v ≤ -(x + ↑k * H - c) -/ nlinarith [C.1]
      · left; /-> ⊢ 16 * √v ≤ x + ↑k * H - c -/ nlinarith [C.2]
    rw [sub_zero, norm_mul, norm_of_nonneg (by positivity), norm_eq_abs]
    --> ⊢ H * Gs v (x + ↑k * H - c) * |f (x + ↑k * H)| ≤ 2 * rexp (-96) * M * (H * Gs (4 * v) (x + ↑k * H - c))
    grw [a.bound h.R0]
    --> ⊢ H * Gs v (x + ↑k * H - c) * M ≤ 2 * rexp (-96) * M * (H * Gs (4 * v) (x + ↑k * H - c))
    generalize x + k * H - c = y at *
    --> y : ℝ;  this : 256 * v ≤ y ^ 2  ⊢ H * Gs v y * M ≤ 2 * rexp (-96) * M * (H * Gs (4 * v) y)
    have l : -y ^ 2 / (2 * v) ≤ -96 + -y ^ 2 / (2 * (4 * v)) := by field_simp; /-> ⊢ -(y ^ 2 * 4) ≤ -(2 * v * 96 * 4) + -y ^ 2 -/ linarith
    grw [Gs, l, exp_add, Gs, show 2 * π * (4 * v) = 2 ^ 2 * (2 * π * v) by ring, sqrt_mul (sq_nonneg 2), sqrt_sq two_pos.le]
    --> ⊢ H * (rexp (-96) * rexp (-y ^ 2 / (2 * (4 * v))) / √(2 * π * v)) * M ≤ 2 * rexp (-96) * M * (H * (rexp (-y ^ 2 / (2 * (4 * v))) / (2 * √(2 * π * v))))
    exact le_of_eq (by ring)
  --> this : ‖S - ∑ b ∈ Finset.map Nat.castEmbedding (range n), H * Gs v (x + ↑b * H - c) * f (x + ↑b * H)‖ ≤ 2 * rexp (-96) * M * T
  have E : exp (-96) ≤ (1 / 2) ^ 96 := by grw [← exp_neg_one_lt_half, ← exp_nat_mul]; /-> ⊢ rexp (-96) ≤ rexp (↑96 * -1) -/ norm_num
  grw [show T ≤ 2 by linarith [d.2, h.hi], E] at this
  --> this : … ≤ 2 * (1 / 2) ^ 96 * M * 2
  simp only [sum_map, Nat.castEmbedding_apply, Int.cast_natCast, norm_eq_abs] at this
  --> this : |S - ∑ x_1 ∈ range n, H * Gs v (x + ↑x_1 * H - c) * f (x + ↑x_1 * H)| ≤ 2 * (1 / 2) ^ 96 * M * 2
  grw [abs_sub_le _ S, b, abs_sub_comm, this]
  --> ⊢ 2 * (1 / 2) ^ 96 * M * 2 + M * (3 / 4 * e) ≤ M * e
  nlinarith [h.lo]
lemma theta (h : Fine v R H e) (C : Cover v x H n c) : 1 - e ≤ ∑ k ∈ range n, H * Gs v (x + k * H - c) := by
  have := h.trap (.const' zero_le_one) C
  --> this : |∑ k ∈ range n, H * Gs v (x + ↑k * H - c) * 1 - ∫ (t : ℝ), Gs v (t - c) * 1| ≤ 1 * e
  simp only [mul_one, Gs_int h.v0, abs_le] at this
  --> this : -(1 * e) ≤ ∑ x_1 ∈ range n, H * Gs v (x + ↑x_1 * H - c) - 1 ∧ ∑ x_1 ∈ range n, H * Gs v (x + ↑x_1 * H - c) - 1 ≤ 1 * e
  linarith
lemma conv_le (h : Fine (v * w / (v + w)) R H e) (v0 : 0 < v) (w0 : 0 < w) (x a b n) :
    ∑ k ∈ range n, H * Gs v (x + k * H - a) * Gs w (b - (x + k * H)) ≤ Gs (v + w) (b - a) * (1 + e) := by
  simp only [mul_assoc H, Gs_mul v0 w0, mul_left_comm H]
  --> ⊢ ∑ x_1 ∈ range n, Gs (v + w) (b - a) * (H * Gs (v * w / (v + w)) (x + ↑x_1 * H - (w * a + v * b) / (v + w))) ≤ Gs (v + w) (b - a) * (1 + e)
  grw [← mul_sum, h.theta_le]
lemma conv_ge (h : Fine (v * w / (v + w)) R H e) (v0 : 0 < v) (w0 : 0 < w) {a b} (A : Cover (v * w / (v + w)) x H n a)
    (B : Cover (v * w / (v + w)) x H n b) :
    Gs (v + w) (b - a) * (1 - e) ≤ ∑ k ∈ range n, H * Gs v (x + k * H - a) * Gs w (b - (x + k * H)) := by
  simp only [mul_assoc H, Gs_mul v0 w0, mul_left_comm H]
  --> ⊢ Gs (v + w) (b - a) * (1 - e) ≤ ∑ x_1 ∈ range n, Gs (v + w) (b - a) * (H * Gs (v * w / (v + w)) (x + ↑x_1 * H - (w * a + v * b) / (v + w)))
  rw [← mul_sum]
  --> ⊢ Gs (v + w) (b - a) * (1 - e) ≤ Gs (v + w) (b - a) * ∑ i ∈ range n, H * Gs (v * w / (v + w)) (x + ↑i * H - (w * a + v * b) / (v + w))
  gcongr
  --> ⊢ 1 - e ≤ ∑ i ∈ range n, H * Gs (v * w / (v + w)) (x + ↑i * H - (w * a + v * b) / (v + w))
  refine h.theta ⟨(le_div_iff₀ (by positivity)).2 ?_, le_sub_iff_add_le.1 ((div_le_iff₀ (by positivity)).2 ?_)⟩
  --> ⊢ (x + 16 * √(v * w / (v + w))) * (v + w) ≤ w * a + v * b
  · nlinarith [A.1, B.1]
  --> ⊢ w * a + v * b ≤ (x + ↑n * H - 16 * √(v * w / (v + w))) * (v + w)
  · nlinarith [A.2, B.2]
end Fine
lemma cover_of {v x H c : ℝ} {n : ℕ} (r : ℝ) (h : v ≤ r ^ 2) (r0 : 0 ≤ r) (a : x + 16 * r ≤ c) (b : c + 16 * r ≤ x + n * H) : Cover v x H n c := by
  have := (sqrt_le_left r0).2 h
  --> this : √v ≤ r
  constructor <;> linarith

lemma rolle_iter (n : ℕ) (D : ℕ → ℝ → ℝ) (h : ∀ k t, HasDerivAt (D k) (D (k + 1) t) t) (x : Fin (n + 1) → ℝ) (m : StrictMono x)
    (z : ∀ i, D 0 (x i) = 0) : ∃ t, D n t = 0 := by
  induction n generalizing D with
  --> x : Fin (0 + 1) → ℝ;  z : ∀ (i : Fin (0 + 1)), D 0 (x i) = 0  ⊢ ∃ t, D 0 t = 0
  | zero => exact ⟨_, z 0⟩
  | succ n ih =>
    --> ih : ∀ (D : ℕ → ℝ → ℝ), (∀ (k : ℕ) (t : ℝ), HasDerivAt (D k) (D (k + 1) t) t) → ∀ (x : Fin (n + 1) → ℝ), StrictMono x → (∀ (i : Fin (n + 1)), D 0 (x i) = 0) → ∃ t, D n t = 0
    --> x : Fin (n + 1 + 1) → ℝ;  z : ∀ (i : Fin (n + 1 + 1)), D 0 (x i) = 0  ⊢ ∃ t, D (n + 1) t = 0
    choose y a b using fun i : Fin (n + 1) => exists_hasDerivAt_eq_zero (m i.castSucc_lt_succ)
      (fun t _ => (h 0 t).continuousAt.continuousWithinAt) (by simp [z]) fun t _ => h 0 t
    --> y : Fin (n + 1) → ℝ;  a : ∀ (i : Fin (n + 1)), y i ∈ Set.Ioo (x i.castSucc) (x i.succ)
    --> b : ∀ (i : Fin (n + 1)), D (0 + 1) (y i) = 0
    exact ih (fun k => D (k + 1)) (fun _ => h _) y (fun i j l => ((a i).2.trans_le (m.monotone (by simpa))).trans (a j).1) b

def lagW (P : ℕ) (t : ℝ) (j : ℕ) : ℝ := ∏ i ∈ range P, if i = j then 1 else (t - i) / (j - i)

open Polynomial in
lemma Ana.lagrange {R M f} (h : AnaB R M f) (hR : 0 < R) (P : ℕ) (t : ℝ) :
    |f t - ∑ j ∈ range P, lagW P t j * f j| ≤ M / R ^ P * |∏ j ∈ range P, (t - j)| := by
  have inj : Set.InjOn (fun j : ℕ => (j : ℝ)) (range P) := Nat.cast_injective.injOn
  set p := Lagrange.interpolate (range P) (fun j : ℕ => (j : ℝ)) (f ·)
  set q := Lagrange.nodal (range P) (fun j : ℕ => (j : ℝ))
  have ep : ∑ j ∈ range P, lagW P t j * f j = p.eval t := by
    simp only [p, Lagrange.interpolate_apply, eval_finset_sum, eval_mul, eval_C, Lagrange.basis, eval_prod, lagW]
    --> ⊢ ∑ j ∈ range P, (∏ i ∈ range P, if i = j then 1 else (t - ↑i) / (↑j - ↑i)) * f ↑j = ∑ x ∈ range P, f ↑x * ∏ j ∈ (range P).erase x, eval t (Lagrange.basisDivisor ↑x ↑j)
    refine sum_congr rfl fun j _ => ?_
    --> j : ℕ;  x✝ : j ∈ range P
    --> ⊢ … = f ↑j * ∏ j_1 ∈ (range P).erase j, eval t (Lagrange.basisDivisor ↑j ↑j_1)
    rw [mul_comm, ← filter_ne', prod_filter]; /-> ⊢ (f ↑j * ∏ i ∈ range P, …) = f ↑j * ∏ a ∈ range P, if a ≠ j then eval t (Lagrange.basisDivisor ↑j ↑a) else 1 -/ simp [Lagrange.basisDivisor, div_eq_inv_mul]
  have eq (t : ℝ) : q.eval t = _ := Lagrange.eval_nodal
  --> eq : ∀ (t : ℝ), eval t q = ∏ i ∈ range P, (t - ↑i)
  have np (j) (m : j ∈ range P) : p.eval (j : ℝ) = f j := Lagrange.eval_interpolate_at_node _ inj m
  rw [ep]
  --> ⊢ |f t - eval t p| ≤ M / R ^ P * |∏ j ∈ range P, (t - ↑j)|
  by_cases m : t ∈ (range P).image Nat.cast
  --> m : t ∈ image Nat.cast (range P)
  · obtain ⟨j, l, rfl⟩ := mem_image.1 m
    --> j : ℕ;  l : j ∈ range P;  ep : ∑ j_1 ∈ range P, lagW P (↑j) j_1 * f ↑j_1 = eval (↑j) p
    --> m : ↑j ∈ image Nat.cast (range P)
    --> ⊢ |f ↑j - eval (↑j) p| ≤ M / R ^ P * |∏ j_1 ∈ range P, (↑j - ↑j_1)|
    rw [prod_eq_zero l] <;> simp [np j l]
  --> m : t ∉ image Nat.cast (range P)
  have q0 : q.eval t ≠ 0 := by simpa [eq, prod_eq_zero_iff, sub_eq_zero, eq_comm (a := t)] using m
  obtain ⟨F, e, k⟩ := h
  --> F : ℂ → ℂ;  e : ∀ (t : ℝ), F ↑t = ↑(f t)
  --> k : ∀ (z : ℂ), |z.im| ≤ R → DifferentiableAt ℂ F z ∧ ‖F z‖ ≤ (fun x => M) z.re
  have A (t : ℝ) : DiffContOnCl ℂ F (Metric.ball t R) := DifferentiableOn.diffContOnCl_ball (U := {z : ℂ | |z.im| ≤ R})
    (fun z m => (k z m).1.differentiableWithinAt) fun z m => le_trans (by simpa using Complex.abs_im_le_norm (z - t)) (mem_closedBall_iff_norm.1 m)
  set c := (f t - p.eval t) / q.eval t
  have cd : #(insert t ((range P).image (Nat.cast (R := ℝ)))) = P + 1 := by rw [card_insert_of_notMem m, card_image_of_injOn inj, card_range]
  obtain ⟨s, z⟩ := rolle_iter P (fun n t => (iteratedDeriv n F t).re - (derivative^[n] (p + C c * q)).eval t) (fun n t => by
    --> ep : ∑ j ∈ range P, lagW P t✝ j * f ↑j = eval t✝ p;  m : t✝ ∉ image Nat.cast (range P)
    --> q0 : eval t✝ q ≠ 0;  cd : #(insert t✝ (image Nat.cast (range P))) = P + 1;  n : ℕ
    --> ⊢ HasDerivAt (fun t => (iteratedDeriv n F ↑t).re - eval t ((⇑derivative)^[n] (p + C c * q))) ((iteratedDeriv (n + 1) F ↑t).re - eval t ((⇑derivative)^[n + 1] (p + C c * q))) t
    rw [iteratedDeriv_succ, Function.iterate_succ_apply', iteratedDeriv_eq_iterate]
    --> ⊢ HasDerivAt (fun t => (deriv^[n] F ↑t).re - …) ((deriv (deriv^[n] F) ↑t).re - eval t (derivative ((⇑derivative)^[n] (p + C c * q)))) t
    exact (((A t).differentiableOn.analyticAt (Metric.ball_mem_nhds _ hR)).iterated_deriv n).differentiableAt.hasDerivAt.real_of_complex.sub
      (Polynomial.hasDerivAt ..)) _ (orderEmbOfFin _ cd).strictMono fun i => by
    --> i : Fin (P + 1)
    --> ⊢ (iteratedDeriv 0 F ↑(((insert t (image Nat.cast (range P))).orderEmbOfFin cd) i)).re - eval (((insert t (image Nat.cast (range P))).orderEmbOfFin cd) i) ((⇑derivative)^[0] (p + C c * q)) = 0
    obtain m | m := mem_insert.1 (orderEmbOfFin_mem _ cd i)
    --> m : ((insert t (image Nat.cast (range P))).orderEmbOfFin cd) i = t
    · simp [m, e, c, q0]
    --> m : ((insert t (image Nat.cast (range P))).orderEmbOfFin cd) i ∈ image Nat.cast (range P)
    · obtain ⟨j, m, l⟩ := mem_image.1 m
      --> j : ℕ;  m : j ∈ range P;  l : ↑j = ((insert t (image Nat.cast (range P))).orderEmbOfFin cd) i
      simp [-Complex.ofReal_natCast, ← l, e, np j m, q, Lagrange.eval_nodal_at_node m]
  --> s : ℝ;  z : (iteratedDeriv P F ↑s).re - eval s ((⇑derivative)^[P] (p + C c * q)) = 0
  have dp : derivative^[P] p = 0 := iterate_derivative_eq_zero_of_degree_lt (by simpa only [card_range] using Lagrange.degree_interpolate_lt _ inj)
  have dq : (derivative^[P] q).eval s = P.factorial := by
    have := iterate_derivative_prod_X_sub_C (S := (range P).map (Nat.castEmbedding (R := ℝ))) (k := P) (by simp)
    --> this : (⇑derivative)^[P] (∏ a ∈ Finset.map Nat.castEmbedding (range P), (X - C a)) = ↑P.factorial * ∑ T ∈ powersetCard (#(Finset.map Nat.castEmbedding (range P)) - P) (Finset.map Nat.castEmbedding (range P)), ∏ a ∈ T, (X - C a)
    simpa [q, Lagrange.nodal] using congrArg (eval s) this
  simp only [iterate_map_add, iterate_derivative_C_mul, dp, zero_add, eval_mul, eval_C, dq, sub_eq_zero] at z
  --> z : (iteratedDeriv P F ↑s).re = c * ↑P.factorial
  have := (Complex.abs_re_le_norm _).trans <| Complex.norm_iteratedDeriv_le_of_forall_mem_sphere_norm_le P hR (A s) fun z m =>
    (k z (le_trans (by simpa using Complex.abs_im_le_norm (z - s)) (mem_sphere_iff_norm.1 m).le)).2
  --> this : |(iteratedDeriv P F ↑s).re| ≤ ↑P.factorial * M / R ^ P
  rw [z, abs_mul, Nat.abs_cast, mul_comm, mul_div_assoc, mul_le_mul_iff_right₀ (by positivity)] at this
  --> this : |c| ≤ M / R ^ P
  grw [← this, ← eq, ← abs_mul]; /-> ⊢ |f t - eval t p| ≤ |c * eval t q| -/ simp [c, q0]

end
end

section -- C.Rg


/-! The state of a country: the weights of having used no edge, one edge at a given city, or two edges at one city. -/
noncomputable section
open Finset Real

@[ext] structure Rg where
  z : ℝ
  s : Bool → ℝ
  d : ℝ

namespace Rg
@[simps] instance instZero : Zero Rg := ⟨⟨0, fun _ => 0, 0⟩⟩
@[simps] instance instOne : One Rg := ⟨⟨1, fun _ => 0, 0⟩⟩
@[simps] instance instAdd : Add Rg := ⟨fun u v => ⟨u.z + v.z, fun b => u.s b + v.s b, u.d + v.d⟩⟩
@[simps] instance instMul : Mul Rg := ⟨fun u v => ⟨u.z * v.z, fun b => u.z * v.s b + u.s b * v.z,
  u.z * v.d + u.d * v.z + u.s true * v.s true + u.s false * v.s false⟩⟩
instance instCommSemiring : CommSemiring Rg := by
  refine' { nsmul := nsmulRec, npow := npowRec, natCast := Nat.unaryCast, .. } <;> intros <;> first | rfl | (ext <;> simp <;> ring)

/-- An edge at city `c` with weight `a` if unused and `b` if used. -/
@[simps] def it (c : Bool) (a b : ℝ) : Rg := ⟨a, fun e => if e = c then b else 0, 0⟩
@[simps] def pt (c : Bool) (a b : ℝ) : Rg := ⟨1, fun e => if e = c then a else 0, b⟩
@[simps] def sc : ℝ →* Rg := ⟨⟨fun a => ⟨a, fun _ => 0, 0⟩, rfl⟩, fun _ _ => by ext <;> simp⟩
@[simps] def flip : Rg →* Rg := ⟨⟨fun v => ⟨v.z, fun b => v.s !b, v.d⟩, rfl⟩, fun _ _ => by ext <;> simp; /-> ⊢ x✝¹.z * x✝.d + x✝¹.d * x✝.z + x✝¹.s true * x✝.s true + x✝¹.s false * x✝.s false = x✝¹.z * x✝.d + x✝¹.d * x✝.z + x✝¹.s false * x✝.s false + x✝¹.s true * x✝.s true -/ ring⟩
def X (c : Bool) (v : Rg) : ℝ := v.s c / v.d
def inp (c : Bool) (a : ℝ) : Rg := it c 1 (exp a)

structure NN (v : Rg) : Prop where
  z : 0 ≤ v.z
  a : 0 ≤ v.s true
  b : 0 ≤ v.s false
  d : 0 ≤ v.d
structure SP (v : Rg) : Prop where
  z : 0 < v.z
  a : 0 < v.s true
  b : 0 < v.s false
  d : 0 < v.d
structure N1 (v : Rg) : Prop where
  nn : NN v
  z : v.z = 1
variable {u v w : Rg} {a b R M : ℝ}
lemma NN.s (h : NN v) : ∀ c, 0 ≤ v.s c := Bool.forall_bool.2 ⟨h.b, h.a⟩
lemma SP.s (h : SP v) : ∀ c, 0 < v.s c := Bool.forall_bool.2 ⟨h.b, h.a⟩
lemma SP.nn (h : SP v) : NN v := ⟨h.1.le, h.2.le, h.3.le, h.4.le⟩
lemma SP.X (h : SP v) (c) : 0 < X c v := div_pos (h.s c) h.d
lemma NN.mul : NN u → NN v → NN (u * v) := fun ⟨_, _, _, _⟩ ⟨_, _, _, _⟩ => by constructor <;> dsimp <;> positivity
lemma SP.mul' : SP u → NN v → 0 < v.z → SP (u * v) := fun ⟨_, _, _, _⟩ ⟨_, _, _, _⟩ _ => by constructor <;> dsimp <;> positivity
lemma SP.mul (h : SP u) (k : N1 v) : SP (u * v) := h.mul' k.1 (by simp [k.z])
lemma N1.mul (h : N1 u) (k : N1 v) : N1 (u * v) := ⟨h.1.mul k.1, by simp [h.z, k.z]⟩
lemma n1_one : N1 1 := ⟨by constructor <;> simp, rfl⟩
lemma nn_it (c) (h : 0 ≤ a) (k : 0 ≤ b) : NN (it c a b) := by cases c <;> constructor <;> simp [*]
lemma n1_it (c) (k : 0 ≤ b) : N1 (it c 1 b) := ⟨nn_it c zero_le_one k, rfl⟩
lemma n1_inp (c a) : N1 (inp c a) := n1_it c (exp_nonneg a)
lemma n1_pt (c) (h : 0 ≤ a) (k : 0 ≤ b) : N1 (pt c a b) := ⟨by cases c <;> constructor <;> simp [*], rfl⟩
@[simp] lemma it_one (c) : it c 1 0 = 1 := by ext <;> simp
lemma pt_mul_it (c a b y) : pt c a b * it c 1 y = pt c (a + y) (b + a * y) := by
  cases c <;> ext <;> simp <;> grind
/-- The state with `log e₁ = s` and `log (e₂ / e₁) = r`. -/
def lpt (c : Bool) (s r : ℝ) : Rg := pt c (exp s) (exp (s + r))
lemma n1_lp (c s r) : N1 (lpt c s r) := n1_pt c (exp_nonneg _) (exp_nonneg _)
def ladd (a b : ℝ) : ℝ := log (exp a + exp b)
lemma exp_ladd (a b) : exp (ladd a b) = exp a + exp b := exp_log (by positivity)
lemma lp_mul (c s r a) : lpt c s r * inp c a = lpt c (ladd s a) (s + ladd r a - ladd s a) := by
  simp [lpt, inp, pt_mul_it, exp_add, exp_ladd, mul_add]
/-- What can complete a state of city `c`. -/
def Ctx (c : Bool) (w : Rg) : Prop := N1 w ∧ 0 < w.s !c
lemma Ctx.mul {c} (h : Ctx c w) (k : N1 v) : Ctx c (w * v) :=
  ⟨h.1.mul k, by simpa [h.1.z, k.z] using add_pos_of_nonneg_of_pos (k.1.s _) h.2⟩
lemma ctx_lp (c s r) : Ctx c (lpt (!c) s r) := ⟨n1_lp .., by simp [lpt, exp_pos]⟩
lemma Ctx.sp {c} : Ctx c w → 0 < a → 0 < b → SP (w * pt c a b) := fun ⟨⟨⟨_, _, _, _⟩, z⟩, p⟩ _ _ => by
  --> ⊢ (w * pt c a b).SP
  cases c <;> simp at p <;> constructor <;> simp [z] <;> positivity

def Test (R M : ℝ) (f : Rg → ℝ) : Prop := ∀ u v, NN u → NN v → SP (u + v) → AnaB R M fun t => f (u + sc (exp t) * v)
lemma test_X {g} (h : AnaB R M g) (hR : R < π) (c) : Test R M fun v => g (log (X c v)) := fun u v a b p => by
  --> ⊢ AnaB R M fun t => (fun v => g (log (X c v))) (u + sc (rexp t) * v)
  simpa [X, mul_comm] using h.moebius hR (a.s c) (b.s c) a.d b.d (p.s c) p.d
lemma test_Z {g} (h : AnaB R M g) (hR : R < π) : Test R M fun v => g (log (v.d / v.z)) := fun u v a b p => by
  --> ⊢ AnaB R M fun t => (fun v => g (log (v.d / v.z))) (u + sc (rexp t) * v)
  simpa [mul_comm] using h.moebius hR a.d b.d a.z b.z p.d p.z
variable {f : Rg → ℝ} {c : Bool}
lemma Test.ray (h : Test R M f) (γ : ℝ → Rg) (hw : NN w) (hu : NN (γ 0)) (hv : NN v) (e : ∀ y, γ y = γ 0 + sc y * v)
    (p : SP (w * γ 1)) : AnaB R M fun t => f (w * γ (exp t)) :=
  (h _ _ (hw.mul hu) (hw.mul hv) (by rwa [e, map_one, one_mul, mul_add] at p)).mono (fun t => by rw [e (exp t)]; ring_nf) fun _ => le_rfl
lemma Test.inp (h : Test R M f) (p : SP w) (c) : AnaB R M fun t => f (w * inp c t) :=
  h.ray (it c 1) p.nn (n1_it c le_rfl).1 (nn_it c le_rfl zero_le_one) (fun _ => by ext <;> simp) (p.mul (n1_it c zero_le_one))
lemma Test.r (h : Test R M f) (p : Ctx c w) (s) : AnaB R M fun t => f (w * lpt c s t) := by
  simpa [lpt, add_comm] using (h.ray (pt c (exp s)) (v := ⟨0, 0, 1⟩) p.1.1 (n1_pt c (exp_nonneg _) le_rfl).1 (by constructor <;> simp)
    (fun _ => by ext <;> simp) (p.sp (exp_pos _) one_pos)).shift s
lemma Test.s (h : Test R M f) (p : Ctx c w) (k) : AnaB R M fun t => f (w * lpt c t (k - t)) := by
  simpa [lpt] using h.ray (pt c · (exp k)) p.1.1 (n1_pt c le_rfl (exp_nonneg _)).1 (nn_it c le_rfl zero_le_one)
    (fun _ => by ext <;> simp) (p.sp one_pos (exp_pos _))
end Rg

/-- A Gaussian sampled on a lattice. -/
def dg (v x H : ℝ) (n : ℕ) (c : ℝ) : FM ℝ := (FM.on (range n) fun k : ℕ => H * Gs v (x + k * H - c)).map fun k => x + k * H
lemma dg_apply {v x H n c f} (h : 0 < H) : dg v x H n c f = ∑ k ∈ range n, H * Gs v (x + k * H - c) * f (x + k * H) :=
  by rw [dg, FM.map_apply, FM.on_apply fun _ _ => by positivity]
lemma mem_dg {v x H n c a} (h : a ∈ dg v x H n c) : ∃ k < n, a = x + k * H := by simp [dg] at h; /-> h : ∃ a_1, (a_1 < n ∧ 0 < H * Gs v (x + ↑a_1 * H - c)) ∧ x + ↑a_1 * H = a -/ grind
lemma Fine.mass_le {v R H e} (h : Fine v R H e) (x n c) : (dg v x H n c).mass ≤ 1 + e := by
  simpa [FM.mass, dg_apply h.H0] using h.theta_le x c n
lemma Fine.mass_ge {v R H e x n c} (h : Fine v R H e) (C : Cover v x H n c) : 1 - e ≤ (dg v x H n c).mass := by
  simpa only [FM.mass, dg_apply h.H0, mul_one] using h.theta C
lemma Fine.dg {v R H H' e M f x x' n n' c} (h : Fine v R H e) (k : Fine v R H' e) (a : AnaB R M f) (C : Cover v x H n c)
    (D : Cover v x' H' n' c) : |dg v x H n c f - dg v x' H' n' c f| ≤ 2 * M * e := by
  grw [dg_apply h.H0, dg_apply k.H0, abs_sub_le _ (∫ t, Gs v (t - c) * f t), h.trap a C, abs_sub_comm, k.trap a D]; /-> ⊢ M * e + M * e ≤ 2 * M * e -/ linarith

namespace FM
variable {M : Type} [CommMonoid M] {μ ν : FM M} {f : M → ℝ}
lemma pow_inv (P : M → Prop) (h : ∀ g, P g → ∀ a ∈ μ, P (g * a)) {g} (p : P g) (n : ℕ) : ∀ a ∈ μ ^ n, P (g * a) :=
  all_pow (fun _ a => P (g * a)) (by simpa) (fun _ a k b m => mul_assoc g a b ▸ h _ k b m) n
lemma pow_close (P : M → Prop) (p : μ.Pr) (q : ν.Pr) (hμ : ∀ g, P g → ∀ a ∈ μ, P (g * a)) (hν : ∀ g, P g → ∀ a ∈ ν, P (g * a)) {e : ℝ}
    (h : ∀ g, P g → |μ (fun a => f (g * a)) - ν (fun a => f (g * a))| ≤ e) (n : ℕ) (g) (hg : P g) :
    |(μ ^ n) (fun a => f (g * a)) - (ν ^ n) (fun a => f (g * a))| ≤ n * e := by
  induction n generalizing g with
  --> ⊢ |(↑(μ ^ 0) fun a => f (g * a)) - ↑(ν ^ 0) fun a => f (g * a)| ≤ ↑0 * e
  | zero => simp
  | succ n ih =>
    --> ih : ∀ (g : M), P g → |(↑(μ ^ n) fun a => f (g * a)) - ↑(ν ^ n) fun a => f (g * a)| ≤ ↑n * e
    --> ⊢ |(↑(μ ^ (n + 1)) fun a => f (g * a)) - ↑(ν ^ (n + 1)) fun a => f (g * a)| ≤ ↑(n + 1) * e
    have A := p.sub fun a m => ih _ (hμ g hg a m)
    --> A : |(↑μ fun a => ↑(μ ^ n) fun a_1 => f (g * a * a_1)) - ↑μ fun a => ↑(ν ^ n) fun a_1 => f (g * a * a_1)| ≤ ↑n * e
    have B := (q.pow n).sub fun a m => h _ (pow_inv P hν hg n a m)
    --> B : |(↑(ν ^ n) fun a => ↑μ fun a_1 => f (g * a * a_1)) - ↑(ν ^ n) fun a => ↑ν fun a_1 => f (g * a * a_1)| ≤ e
    rw [swap, swap _ ν] at B
    --> B : |(↑μ fun b => ↑(ν ^ n) fun a => f (g * a * b)) - ↑ν fun b => ↑(ν ^ n) fun a => f (g * a * b)| ≤ e
    simp only [pow_succ', mul_apply, ← mul_assoc, mul_right_comm g] at A B ⊢
    --> B : |(↑μ fun b => ↑(ν ^ n) fun a => f (g * b * a)) - ↑ν fun b => ↑(ν ^ n) fun a => f (g * b * a)| ≤ e
    --> ⊢ |(↑μ fun a => ↑(μ ^ n) fun b => f (g * a * b)) - ↑ν fun a => ↑(ν ^ n) fun b => f (g * a * b)| ≤ ↑(n + 1) * e
    exact (abs_sub_le ..).trans ((add_le_add A B).trans_eq (by push_cast; /-> ⊢ ↑n * e + e = (↑n + 1) * e -/ ring))
lemma trial_inv (P : M → Prop) (h : ∀ g, P g → ∀ a ∈ μ, P (g * a)) (g) (p : P g) (a) (m : a ∈ trial μ) : P (g * a) :=
  (mem_trial m).elim (h g p a) (by simp +contextual [p])
lemma natCast_mul_apply (n : ℕ) : (μ * n) f = n * μ f := by
  induction n <;> simp [mul_add, add_mul, *]
lemma smul_pure_pow {c : ℝ} (h : 0 ≤ c) (a : M) (n : ℕ) : ((c • pure a) ^ n) f = c ^ n * f (a ^ n) := by
  induction n generalizing f <;> simp [pow_succ, mul_apply, smul_apply h, mul_assoc, *]
lemma binomial {p : ℝ} (h : 0 ≤ p) (k : p ≤ 1) (a : M) (n : ℕ) :
    (trial (p • pure a) ^ n) f = ∑ q ∈ range (n + 1), n.choose q * p ^ q * (1 - p) ^ (n - q) * f (a ^ q) := by
  rw [trial, add_pow, sum_apply, mass_smul h, mass_pure, mul_one]
  --> ⊢ ∑ i ∈ range (n + 1), ↑((p • pure a) ^ i * ((1 - p) • 1) ^ (n - i) * ↑(n.choose i)) f = …
  refine sum_congr rfl fun q _ => ?_
  --> q : ℕ;  x✝ : q ∈ range (n + 1)  ⊢ ↑((p • pure a) ^ q * ((1 - p) • 1) ^ (n - q) * ↑(n.choose q)) f = …
  erw [natCast_mul_apply, mul_apply, smul_pure_pow h, smul_pure_pow (sub_nonneg.2 k) 1]
  --> ⊢ ↑(n.choose q) * (p ^ q * ((1 - p) ^ (n - q) * f (a ^ q * 1 ^ (n - q)))) = …
  simp; /-> ⊢ ↑(n.choose q) * (p ^ q * ((1 - p) ^ (n - q) * f (a ^ q))) = … -/ ring
end FM

end
end

section -- L.Lev



/-! Correctness of the lattice computation of the law of a message. -/
noncomputable section
open Finset Real Numerics Rg

@[simp] lemma ite_one {p : Prop} [Decidable p] : (if p then 1 else 0 : ℕ) = 1 ↔ p := by simp
lemma fine_of {v R H e} (h : fine v R H e = 1) : Fine v R H e := by
  obtain ⟨a, b, c, d, e, f⟩ := ite_one.1 h; /-> h : fine v R H e✝ = 1;  a : 0 < v;  b : 0 ≤ R;  c : 0 < H;  d : 4 * rexp (R ^ 2 / (2 * v) - 2 * π * (R / H)) ≤ e✝;  e : 1 / 10 ^ 27 ≤ e✝;  f : e✝ ≤ 1  ⊢ Fine v R H e✝ -/ exact ⟨a, b, c, d, e, f⟩
lemma cover_iff {v x H n c} : cover v x H n c = 1 ↔ Cover v x H n c := ite_one

def lam (x H : ℝ) (n : ℕ) : FM ℝ := (FM.on (range nC) cm).bind fun i => dg vB x H n (cA i)
def slotQ (l : FM ℝ) (c : Bool) : FM Rg := (NS : ℝ)⁻¹ • l.map (inp c)
def Side (l : FM ℝ) (c : Bool) : FM Rg := (slotQ l c).trial ^ NS
def Dm (c : Bool) : Rg := lpt c (lv dI) (lv dI)
def DM : Rg := Dm true * Dm false
lemma sp_DM : SP DM := (ctx_lp false _ _).sp (exp_pos _) (exp_pos _)
lemma n1_DM : N1 DM := (n1_lp ..).mul (n1_lp ..)
lemma NS_eq [FF] : (NS : ℝ) = 10 ^ 18 := by norm_num [F_NS]
lemma NS_pos [FF] : (0 : ℝ) < NS := by norm_num [F_NS]
lemma slotQ_apply (l c f) : slotQ l c f = l (fun a => f (inp c a)) / NS := by simp [slotQ, FM.smul_apply, div_eq_inv_mul]
lemma slotQ_mass (l c) : (slotQ l c).mass = l.mass / NS := slotQ_apply ..
lemma slotQ_le [FF] {l : FM ℝ} (h : l.mass ≤ 40) (c) : (slotQ l c).mass ≤ 1 := by rw [slotQ_mass, NS_eq]; /-> ⊢ l.mass / 10 ^ 18 ≤ 1 -/ linarith
lemma slot_inv {l c} (P : Rg → Prop) (h : ∀ g a, P g → P (g * inp c a)) : ∀ g, P g → ∀ a ∈ (slotQ l c).trial, P (g * a) :=
  FM.trial_inv P fun g p a m => by simp [slotQ] at m; /-> m : 0 < NS ∧ ∃ a_1 ∈ l, inp c a_1 = a  ⊢ P (g * a) -/ grind
lemma side_lp {l c} : ∀ v ∈ Side l c, ∃ s r, Dm c * v = lpt c s r :=
  FM.pow_inv (fun v => ∃ s r, v = lpt c s r) (slot_inv _ fun _ a ⟨s, r, e⟩ => ⟨_, _, e ▸ lp_mul c s r a⟩) ⟨_, _, rfl⟩ _
lemma pr_side [FF] {l : FM ℝ} (h : l.mass ≤ 40) (c) : (Side l c).Pr := (FM.pr_trial (slotQ_le h c)).pow _
structure LatOK (x H : ℝ) (n : ℕ) : Prop where
  pos : 0 < H
  le : H ≤ sr * stp
  lo : x ≤ lv s0
  hi : lv s0 + nA * (sr * stp) ≤ x + n * H

namespace Lev
def Win (n c : ℕ) := Ico (win n c) (win n (c + 1)) ×ˢ Ico (win n (c + 2)) (win n (c + 3))
def T (n : ℕ) (p : ℕ × ℕ) := lev.S (enc n p.1 p.2)
def LF (c : Bool) (w n : ℕ) (g : Rg → ℝ) := ∑ p ∈ Win n w, T n p * g (lpt c (lv p.1) (lv p.2))
structure T2 (c : Bool) (g : Rg → ℝ) : Prop where
  b : ∀ v, |g v| ≤ 1
  r : ∀ w, N1 w → ∀ s, AnaB RR MM fun t => g (w * lpt c s t)
  s : ∀ w, N1 w → ∀ k, AnaB RR MM fun t => g (w * lpt c t (k - t))
lemma T2.mul {c g w} (h : T2 c g) (p : N1 w) : T2 c fun v => g (w * v) :=
  ⟨fun _ => h.b _, fun _ q => by simpa [mul_assoc] using h.r _ (p.mul q), fun _ q => by simpa [mul_assoc] using h.s _ (p.mul q)⟩
lemma mem_Win {n c i r} : (i, r) ∈ Win n c ↔ win n c ≤ i ∧ i < win n (c + 1) ∧ win n (c + 2) ≤ r ∧ r < win n (c + 3) := by
  simp [Win, and_assoc]
lemma inw_iff {n c i r} : inw n c i r = 1 ↔ (i, r) ∈ Win n c := by rw [inw, ite_one, mem_Win]
lemma val_site (j) : lv (site j) = lv s0 + j * (sr * stp) := by simp [lv, site]; /-> ⊢ org + (↑s0 + ↑j * ↑sr) * stp = org + ↑s0 * stp + ↑j * (↑sr * stp) -/ ring
lemma val_add (i r) : lv i + lv r = org + lv (i + r) := by simp [lv]; /-> ⊢ org + ↑i * stp + (org + ↑r * stp) = org + (org + (↑i + ↑r) * stp) -/ ring
lemma all_Win {P : ℕ → ℕ → Prop} {n c i r} (m : (i, r) ∈ Win n c)
    (h : ∀ i < win n (c + 1) - win n c, ∀ r < win n (c + 3) - win n (c + 2), P (win n c + i) (win n (c + 2) + r)) : P i r := by
  rw [mem_Win] at m
  --> m : win n c ≤ i ∧ i < win n (c + 1) ∧ win n (c + 2) ≤ r ∧ r < win n (c + 3)
  convert h (i - win n c) (by omega) (r - win n (c + 2)) (by omega) <;> omega
lemma norm_eq (n c) : lev.norm n c = ∑ p ∈ Win n 0 with inw n 4 p.1 p.2 = c, |T n p| := by
  rw [lev.norm]; /-> ⊢ (if 0 < 1 then ∑ i ∈ range (win n 1 - win n 0), ∑ r ∈ range (win n 3 - win n 2), (fun i r => if inw n 4 i r = c then |lev.S (enc n i r)| else 0) (win n 0 + i) (win n 2 + r) else if n = 0 then 0 else lev.norm (n - 1) c) = … -/ simp [sum_filter, Win, sum_product, sum_Ico_eq_sum_range, T]
lemma near_data (s : Finset ℕ) (a b : ℕ → ℝ) {g : ℕ → ℝ} (k : ∀ i, |g i| ≤ 1) :
    |∑ i ∈ s, a i * g i - ∑ i ∈ s, b i * g i| ≤ ∑ i ∈ s, |a i - b i| := near_sum fun i _ => by grw [← sub_mul, abs_mul, k, mul_one]
lemma divmod {k} (h : k < LL) (j) : (j * LL + k) / LL = j ∧ (j * LL + k) % LL = k :=
  (Nat.div_mod_unique (by omega)).2 ⟨by ring, h⟩

variable [FF]
lemma interp {φ a d} (h : AnaB RR MM φ) (ha : PP ≤ a ∧ a < DD) (hd : d < DD) :
    |∑ t ∈ Ico (gb a d) (gb a d + PP), gw a d t (φ (lv t)) - φ (ladd (lv d) (lv a))| ≤ eP := by
  have s := F_par.1
  --> s : 0 < stp
  obtain ⟨e, E⟩ : ∃ e, d + DD = e + a := ⟨d + DD - a, by omega⟩
  obtain ⟨i, b⟩ := F_interp e (by omega)
  --> i : MM / (RR / stp) ^ PP * |∏ j ∈ range PP, (spos e - ↑j)| ≤ eP;  b : DD ≤ bas e + PP
  have G : gb a d + DD = bas e + a := by simp [gb, E]; /-> ⊢ bas e + a - DD + DD = bas e + a -/ omega
  convert near_symm (((h.affine (lv (gb a d)) s).lagrange (div_pos F_par.2.1 s) PP (spos e)).trans i) using 3
  --> ⊢ … = ∑ j ∈ range PP, lagW PP (spos e) j * φ (lv (gb a d) + ↑j * stp)
  · rw [sum_Ico_eq_sum_range]
    --> ⊢ ∑ k ∈ range (gb a d + PP - gb a d), gw a d (gb a d + k) (φ (lv (gb a d + k))) = …
    refine sum_congr (by simp) fun j _ => ?_
    --> j : ℕ;  x✝ : j ∈ range PP
    --> ⊢ gw a d (gb a d + j) (φ (lv (gb a d + j))) = lagW PP (spos e) j * φ (lv (gb a d) + ↑j * stp)
    rw [gw, E, Nat.add_sub_cancel, show gb a d + j + DD - a - bas e = j by omega]
    --> ⊢ wgt e j * φ (lv (gb a d + j)) = lagW PP (spos e) j * φ (lv (gb a d) + ↑j * stp)
    congr 2; simp [lv]; /-> ⊢ org + (↑(gb a d) + ↑j) * stp = org + ↑(gb a d) * stp + ↑j * stp -/ ring
  --> ⊢ φ (ladd (lv d) (lv a)) = φ (lv (gb a d) + spos e * stp)
  · rify at E G
    --> E : ↑d + ↑DD = ↑e + ↑a;  G : ↑(gb a d) + ↑DD = ↑(bas e) + ↑a
    rw [ladd, show exp (lv d) + exp (lv a) = exp (lv a) * (1 + exp ((e - DD) * stp)) by
      rw [mul_add, ← exp_add, add_comm, mul_one]; congr 2; simp only [lv]; /-> ⊢ org + ↑d * stp = org + ↑a * stp + (↑e - ↑DD) * stp -/ linear_combination stp * E,
      log_mul (by positivity) (by positivity), log_exp]
    --> ⊢ φ (lv a + log (1 + rexp ((↑e - ↑DD) * stp))) = φ (lv (gb a d) + spos e * stp)
    congr 1; simp only [spos, lv, add_mul, sub_mul, div_mul_cancel₀ _ s.ne']; /-> ⊢ org + ↑a * stp + log (1 + rexp (↑e * stp - ↑DD * stp)) = org + ↑(gb a d) * stp + (log (1 + rexp (↑e * stp - ↑DD * stp)) + ↑DD * stp - ↑(bas e) * stp) -/ linear_combination -stp * G

lemma pass {α : Type} (key pos : α → ℕ) (mk : ℕ → ℕ → α) (hm : ∀ p, mk (key p) (pos p) = p) (s w : Finset α) (T T' : α → ℝ) {a}
    (ha : PP ≤ a ∧ a < DD) {φ : ℕ → ℝ → ℝ} (h : ∀ k, AnaB RR MM (φ k))
    (hs : ∀ p ∈ s, pos p < DD ∧ ∀ t ∈ Ico (gb a (pos p)) (gb a (pos p) + PP), mk (key p) t ∈ w ∧ key (mk (key p) t) = key p ∧ pos (mk (key p) t) = t)
    (hw : ∀ q ∈ w, pos q < DD ∧ ∃ l u, T' q = ∑ d ∈ range (u - l), gw a (l + d) (pos q) (T (mk (key q) (l + d))) ∧ ∀ d, d ∈ Ico l u ↔
      d ∈ Ico (glo a (pos q)) (ghi a (pos q)) ∧ mk (key q) d ∈ s ∧ key (mk (key q) d) = key q ∧ pos (mk (key q) d) = d) :
    |∑ q ∈ w, T' q * φ (key q) (lv (pos q)) - ∑ p ∈ s, T p * φ (key p) (ladd (lv (pos p)) (lv a))| ≤ (∑ p ∈ s, |T p|) * eP := by
  have st (p) (hp : p ∈ s) (q) (hq : q ∈ w) : pos q ∈ Ico (gb a (pos p)) (gb a (pos p) + PP) ↔ pos p ∈ Ico (glo a (pos q)) (ghi a (pos q)) := by
    have := (hs p hp).1; have := (hw q hq).1
    --> this✝ : pos p < DD;  this : pos q < DD
    have := (F_interp (pos p + DD - a) (by omega)).2
    --> this : DD ≤ bas (pos p + DD - a) + PP
    have := F_sten (pos p + DD - a) (by omega) (pos q + DD - a) (by omega)
    --> this : (if bas (pos p + DD - a) ≤ pos q + DD - a ∧ pos q + DD - a < bas (pos p + DD - a) + PP then 1 else 0) = if slo (pos q + DD - a) ≤ pos p + DD - a ∧ pos p + DD - a < shi (pos q + DD - a) then 1 else 0
    simp only [mem_Ico, gb, glo, ghi]
    --> ⊢ bas (pos p + DD - a) + a - DD ≤ pos q ∧ pos q < bas (pos p + DD - a) + a - DD + PP ↔ slo (pos q + DD - a) + a - DD ≤ pos p ∧ pos p < shi (pos q + DD - a) + a - DD
    split_ifs at this <;> omega
  have e (q) (hq : q ∈ w) : T' q = ∑ p ∈ s with key q = key p ∧ pos q ∈ Ico (gb a (pos p)) (gb a (pos p) + PP), gw a (pos p) (pos q) (T p) := by
    obtain ⟨-, l, u, e, k⟩ := hw q hq
    --> l u : ℕ;  e : T' q = ∑ d ∈ range (u - l), gw a (l + d) (pos q) (T (mk (key q) (l + d)))
    --> k : ∀ (d : ℕ), d ∈ Ico l u ↔ d ∈ Ico (glo a (pos q)) (ghi a (pos q)) ∧ mk (key q) d ∈ s ∧ key (mk (key q) d) = key q ∧ pos (mk (key q) d) = d
    rw [e, ← sum_Ico_eq_sum_range fun d => gw a d (pos q) (T (mk (key q) d))]
    --> ⊢ ∑ k ∈ Ico l u, gw a k (pos q) (T (mk (key q) k)) = …
    refine sum_nbij' (mk (key q)) pos ?_ ?_ ?_ ?_ ?_ <;> simp +contextual only [k, mem_filter, hm, implies_true, and_true, true_and]
    --> ⊢ ∀ (a_1 : ℕ), a_1 ∈ Ico (glo a (pos q)) (ghi a (pos q)) ∧ mk (key q) a_1 ∈ s ∧ key (mk (key q) a_1) = key q ∧ pos (mk (key q) a_1) = a_1 → pos q ∈ Ico (gb a a_1) (gb a a_1 + PP)
    · intro d m; /-> d : ℕ;  m : d ∈ Ico (glo a (pos q)) (ghi a (pos q)) ∧ mk (key q) d ∈ s ∧ key (mk (key q) d) = key q ∧ pos (mk (key q) d) = d  ⊢ pos q ∈ Ico (gb a d) (gb a d + PP) -/ simpa only [m, iff_true] using st _ m.2.1 q hq
    --> ⊢ ∀ (a_1 : α), a_1 ∈ s ∧ key q = key a_1 ∧ pos q ∈ Ico (gb a (pos a_1)) (gb a (pos a_1) + PP) → pos a_1 ∈ Ico (glo a (pos q)) (ghi a (pos q))
    · exact fun p m => (st p m.1 q hq).1 m.2.2
  simp +contextual only [e, sum_mul, sum_filter]
  --> ⊢ |∑ x ∈ w, ∑ i ∈ s, (if key x = key i ∧ pos x ∈ Ico (gb a (pos i)) (gb a (pos i) + PP) then gw a (pos i) (pos x) (T i) else 0) * φ (key x) (lv (pos x)) - …| ≤ ∑ i ∈ s, |T i| * eP
  rw [sum_comm]
  --> ⊢ |∑ y ∈ s, ∑ x ∈ w, (if key x = key y ∧ pos x ∈ Ico (gb a (pos y)) (gb a (pos y) + PP) then gw a (pos y) (pos x) (T y) else 0) * φ (key x) (lv (pos x)) - …| ≤ ∑ i ∈ s, |T i| * eP
  refine near_sum fun p hp => ?_
  --> p : α;  hp : p ∈ s
  --> ⊢ |∑ x ∈ w, (if key x = key p ∧ pos x ∈ Ico (gb a (pos p)) (gb a (pos p) + PP) then gw a (pos p) (pos x) (T p) else 0) * φ (key x) (lv (pos x)) - …| ≤ |T p| * eP
  convert near_mul (interp (h (key p)) ha (hs p hp).1) (T p) using 3
  --> ⊢ … = T p * ∑ t ∈ Ico (gb a (pos p)) (gb a (pos p) + PP), gw a (pos p) t (φ (key p) (lv t))
  simp only [ite_mul, zero_mul, ← sum_filter, mul_sum]
  --> ⊢ ∑ a_1 ∈ w with key a_1 = key p ∧ pos a_1 ∈ …, gw a (pos p) (pos a_1) (T p) * φ (key a_1) (lv (pos a_1)) = ∑ i ∈ …, T p * gw a (pos p) i (φ (key p) (lv i))
  refine sum_nbij' pos (mk (key p)) ?_ ?_ (fun q m => by rw [← (mem_filter.1 m).2.1, hm]) ?_ fun q m => by rw [(mem_filter.1 m).2.1, gw, gw]; /-> q : α;  m : q ∈ {a_1 ∈ w | key a_1 = key p ∧ pos a_1 ∈ Ico (gb a (pos p)) (gb a (pos p) + PP)}  ⊢ wgt (pos p + DD - a) (pos q + DD - a - bas (pos p + DD - a)) * T p * φ (key p) (lv (pos q)) = T p * (wgt (pos p + DD - a) (pos q + DD - a - bas (pos p + DD - a)) * φ (key p) (lv (pos q))) -/ ring
  --> ⊢ ∀ a_1 ∈ {a_2 ∈ w | key a_2 = key p ∧ pos a_2 ∈ …}, pos a_1 ∈ …
  all_goals simp +contextual only [mem_filter, (hs p hp).2, implies_true, and_true]

lemma okw {n i r} (h : n ≤ nL) (m : (i, r) ∈ Win n 0) : decN (enc n i r) = n ∧ decI n (enc n i r) = i ∧ decR n (enc n i r) = r ∧
    enc n i r < off (n + 1) ∧ enc n i r < off ((n / LL + 1) * LL) ∧ PP ≤ i ∧ PP ≤ r ∧ 2 * i < DD ∧ 2 * r < DD :=
  ite_one.1 (all_Win (P := fun i r => okW n i r = 1) m (F_okW n (by omega)))
lemma oks {n i r} (h : n ≤ nL) (m : (i, r) ∈ Win n 4) : okS n (site (n / LL)) (n % LL) i r = 1 :=
  all_Win (P := fun i r => okS n _ _ i r = 1) m (F_okS n (by omega))
lemma sub {n} (h : n ≤ nL) : Win n 4 ⊆ Win n 0 := fun _ m => inw_iff.1 (ite_one.1 (oks h m)).1
lemma norm_one {n} (h : n ≤ nL) : lev.norm n 1 = ∑ p ∈ Win n 4, |T n p| := by
  simp [norm_eq, inw_iff, filter_mem_eq_inter, inter_eq_right.2 (sub h)]
lemma crop {n} {g : ℕ × ℕ → ℝ} (h : n ≤ nL) (k : ∀ p, |g p| ≤ 1) :
    |∑ p ∈ Win n 4, T n p * g p - ∑ p ∈ Win n 0, T n p * g p| ≤ lev.norm n 0 := by
  refine (near_subset (sub h) _ k).trans_eq ?_
  --> ⊢ ∑ i ∈ Win n 0 \ Win n 4, |T n i| = lev.norm n 0
  rw [norm_eq]; congr; ext ⟨i, r⟩; /-> i r : ℕ  ⊢ (i, r) ∈ Win n 0 \ Win n 4 ↔ (i, r) ∈ {p ∈ Win n 0 | inw n 4 p.1 p.2 = 0} -/ simp [inw, mem_Win]

lemma lt_nL {j k} (hj : j < nA) (hk : k < LL) : j * LL + k < nL := by rw [nL]; /-> ⊢ j * LL + k < nA * LL -/ nlinarith
lemma passes {j k n} (hj : j < nA) (hk : k + 1 < LL) (hn : n = j * LL + k) {φ : ℕ → ℝ → ℝ} (a : ∀ k, AnaB RR MM (φ k)) :
    let key (p : ℕ × ℕ) := if k % 2 = 1 then p.1 + p.2 else p.1
    let pos (p : ℕ × ℕ) := if k % 2 = 1 then p.1 else p.2
    |∑ q ∈ Win (n + 1) 0, T (n + 1) q * φ (key q) (lv (pos q)) - ∑ p ∈ Win n 4, T n p * φ (key p) (ladd (lv (pos p)) (lv (site j)))|
      ≤ lev.norm n 1 * eP := by
  have l : n < nL := hn ▸ lt_nL hj (by omega)
  have d0 := hn ▸ divmod (k := k) (by omega) j
  --> d0 : n / LL = j ∧ n % LL = k
  have d1 := divmod hk j
  --> d1 : (j * LL + (k + 1)) / LL = j ∧ (j * LL + (k + 1)) % LL = k + 1
  rw [← add_assoc, ← hn] at d1
  --> d1 : (n + 1) / LL = j ∧ (n + 1) % LL = k + 1
  clear hn
  rw [norm_one l.le]
  --> ⊢ let key := …; let pos := …; … ≤ (∑ p ∈ Win n 4, |T n p|) * eP
  obtain ⟨-, -, -, -, -, P0, p1, p2, -⟩ := F_par
  --> P0 : 0 < PP;  p1 : PP ≤ s0;  p2 : site nA ≤ DD
  have : 0 < sr := by exact_mod_cast pos_of_mul_pos_left (fine_of F_fineA).H0 F_par.1.le
  refine pass _ _ (fun a t => if k % 2 = 1 then (t, a - t) else (a, t)) (by split_ifs <;> simp) _ _ _ _
    (by rw [site] at *; constructor <;> nlinarith) a (fun ⟨i, r⟩ m => ?_) fun ⟨i, r⟩ m => ?_
  --> x✝ : ℕ × ℕ;  i r : ℕ;  m : (i, r) ∈ Win n 4  ⊢ (long)
  · have b := (okw l.le (sub l.le m)).2.2.2.2.2.2.2
    --> b : 2 * i < DD ∧ 2 * r < DD  ⊢ (long)
    have := (ite_one.1 (oks l.le m)).2.resolve_left l.ne
    --> this : if n % LL % 2 = 1 then gb (site (n / LL)) i + PP ≤ i + r ∧ inw (n + 1) 0 (gb (site (n / LL)) i) (i + r - gb (site (n / LL)) i) = 1 ∧ inw (n + 1) 0 (gb (site (n / LL)) i + PP - 1) (i + r + 1 - gb (site (n / LL)) i - PP) = 1 else inw (n - n % LL + LL) 0 i r = 1 ∧ (n % LL + 1 = LL ∨ inw (n + 1) 0 i (gb (site (n / LL)) r) = 1 ∧ gb (site (n / LL)) r + PP ≤ win (n + 1) 3)
    --> ⊢ (long)
    simp only [d0, inw_iff, mem_Win, zero_add] at this
    clear d0 d1 p2
    split_ifs at this ⊢ <;> simp only [mem_Ico, mem_Win, zero_add, and_true] <;> exact ⟨by omega, fun t _ => by omega⟩
  --> x✝ : ℕ × ℕ;  i r : ℕ;  m : (i, r) ∈ Win (n + 1) 0  ⊢ (long)
  · obtain ⟨e1, e2, e3, -, -, -, -, b⟩ := okw l m
    --> e1 : decN (enc n.succ i r) = n.succ;  e2 : decI n.succ (enc n.succ i r) = i
    --> e3 : decR n.succ (enc n.succ i r) = r;  b : 2 * i < DD ∧ 2 * r < DD  ⊢ (long)
    have o {a b} (m : (a, b) ∈ Win n 4) : enc n a b < enc (n + 1) i r := (okw l.le (sub l.le m)).2.2.2.1.trans_le (by simp [enc, add_assoc])
    refine ⟨by dsimp; split_ifs <;> omega, ?_⟩
    rw [T, lev.S]
    simp only [e1, e2, e3, d1, inw_iff.2 m, ne_eq, not_true, if_false, Nat.succ_ne_zero, Nat.succ_sub_one,
      show (k + 1) % 2 = 1 ↔ ¬k % 2 = 1 by omega]
    clear d0 d1 p2 e1 e2 e3
    by_cases c : k % 2 = 1 <;> simp only [c, if_true, if_false, not_true, not_false_iff] <;>
      refine ⟨_, _, sum_congr rfl fun d m => if_pos (o ?_), fun d => ?_⟩ <;>
      simp only [mem_range, mem_Ico, mem_Win, Nat.reduceAdd, and_true] at m ⊢ <;> (try split_ifs at m ⊢) <;> omega

lemma copies {j c} (hj : j < nA) (q) (hq : q ≤ QQ) {g} (h : T2 c g) :
    |LF c 4 (j * LL + 2 * q) g - LF c 4 (j * LL) fun v => g (inp c (lv (site j)) ^ q * v)| ≤
      ∑ k ∈ range (2 * q), (eP * lev.norm (j * LL + k) 1 + lev.norm (j * LL + k + 1) 0) := by
  induction q generalizing g with
  --> hq : 0 ≤ QQ
  --> ⊢ |LF c 4 (j * LL + 2 * 0) g - LF c 4 (j * LL) fun v => g (inp c (lv (site j)) ^ 0 * v)| ≤ ∑ k ∈ range (2 * 0), …
  | zero => simp
  | succ q ih =>
    --> ih : q ≤ QQ → ∀ {g : Rg → ℝ}, T2 c g → |LF c 4 (j * LL + 2 * q) g - LF c 4 (j * LL) fun v => g (inp c (lv (site j)) ^ q * v)| ≤ ∑ k ∈ range (2 * q), (eP * lev.norm (j * LL + k) 1 + lev.norm (j * LL + k + 1) 0)
    --> hq : q + 1 ≤ QQ
    --> ⊢ |LF c 4 (j * LL + 2 * (q + 1)) g - LF c 4 (j * LL) fun v => g (inp c (lv (site j)) ^ (q + 1) * v)| ≤ ∑ k ∈ range (2 * (q + 1)), …
    have l : 2 * q + 1 + 1 < LL := by rw [LL]; /-> ⊢ 2 * q + 1 + 1 < 2 * QQ + 1 -/ omega
    have := lt_nL hj l
    --> this : j * LL + (2 * q + 1 + 1) < nL
    set a := lv (site j)
    --> ⊢ |LF c 4 (j * LL + 2 * (q + 1)) g - LF c 4 (j * LL) fun v => g (inp c a ^ (q + 1) * v)| ≤ …
    have A := crop (n := j * LL + 2 * q + 1 + 1) (by omega) fun p => h.b (lpt c (lv p.1) (lv p.2))
    --> A : |∑ p ∈ Win (j * LL + 2 * q + 1 + 1) 4, T (j * LL + 2 * q + 1 + 1) p * g (lpt c (lv p.1) (lv p.2)) - ∑ p ∈ Win (j * LL + 2 * q + 1 + 1) 0, T (j * LL + 2 * q + 1 + 1) p * g (lpt c (lv p.1) (lv p.2))| ≤ lev.norm (j * LL + 2 * q + 1 + 1) 0
    have B := passes hj l (add_assoc ..) fun k => h.s 1 n1_one (org + lv k)
    have C := crop (n := j * LL + 2 * q + 1) (by omega) fun p => h.b (lpt c (ladd (lv p.1) a) (lv p.1 + lv p.2 - ladd (lv p.1) a))
    --> C : |∑ p ∈ Win (j * LL + 2 * q + 1) 4, T (j * LL + 2 * q + 1) p * g (lpt c (ladd (lv p.1) a) (lv p.1 + lv p.2 - ladd (lv p.1) a)) - ∑ p ∈ Win (j * LL + 2 * q + 1) 0, T (j * LL + 2 * q + 1) p * g (lpt c (ladd (lv p.1) a) (lv p.1 + lv p.2 - ladd (lv p.1) a))| ≤ lev.norm (j * LL + 2 * q + 1) 0
    have D := passes (k := 2 * q) hj (by omega) rfl fun i => (h.r 1 n1_one (ladd (lv i) a)).shift (lv i - ladd (lv i) a)
    have E := ih (by omega) (h.mul (n1_inp c a))
    --> E : |(LF c 4 (j * LL + 2 * q) fun v => g (inp c a * v)) - LF c 4 (j * LL) fun v => g (inp c a * (inp c a ^ q * v))| ≤ ∑ k ∈ range (2 * q), (eP * lev.norm (j * LL + k) 1 + lev.norm (j * LL + k + 1) 0)
    simp only [Nat.mul_add_mod, Nat.mul_mod_right, zero_ne_one, if_true, if_false, one_mul, ← val_add, add_sub_cancel_left,
      show ∀ a b c : ℝ, a + (b - c) = b + a - c by intros; ring] at B D
    --> B : |∑ x ∈ Win (j * LL + 2 * q + 1 + 1) 0, T (j * LL + 2 * q + 1 + 1) x * g (lpt c (lv x.1) (lv x.2)) - ∑ x ∈ Win (j * LL + 2 * q + 1) 4, T (j * LL + 2 * q + 1) x * g (lpt c (ladd (lv x.1) (lv (site j))) (lv x.1 + lv x.2 - ladd (lv x.1) (lv (site j))))| ≤ lev.norm (j * LL + 2 * q + 1) 1 * eP
    --> D : |∑ x ∈ Win (j * LL + 2 * q + 1) 0, T (j * LL + 2 * q + 1) x * g (lpt c (ladd (lv x.1) a) (lv x.1 + lv x.2 - ladd (lv x.1) a)) - ∑ x ∈ Win (j * LL + 2 * q) 4, T (j * LL + 2 * q) x * g (lpt c (ladd (lv x.1) a) (lv x.1 + ladd (lv x.2) (lv (site j)) - ladd (lv x.1) a))| ≤ lev.norm (j * LL + 2 * q) 1 * eP
    have := near_trans (near_trans (near_trans A B) C) D
    --> this : |∑ p ∈ Win (j * LL + 2 * q + 1 + 1) 4, T (j * LL + 2 * q + 1 + 1) p * g (lpt c (lv p.1) (lv p.2)) - ∑ x ∈ Win (j * LL + 2 * q) 4, T (j * LL + 2 * q) x * g (lpt c (ladd (lv x.1) a) (lv x.1 + ladd (lv x.2) (lv (site j)) - ladd (lv x.1) a))| ≤ lev.norm (j * LL + 2 * q + 1 + 1) 0 + lev.norm (j * LL + 2 * q + 1) 1 * eP + lev.norm (j * LL + 2 * q + 1) 0 + lev.norm (j * LL + 2 * q) 1 * eP
    simp only [a, ← lp_mul, mul_comm _ (inp c _)] at this
    --> this : |… - ∑ x ∈ Win (j * LL + 2 * q) 4, T (j * LL + 2 * q) x * g (inp c (lv (site j)) * lpt c (lv x.1) (lv x.2))| ≤ …
    simp only [Nat.mul_succ, sum_range_succ, pow_succ', mul_assoc]
    --> ⊢ |LF c 4 (j * LL + (2 * q + 2)) g - LF c 4 (j * LL) fun v => g (inp c a * (inp c a ^ q * v))| ≤ ∑ k ∈ range (2 * q), … + (eP * lev.norm (j * LL + 2 * q) 1 + lev.norm (j * LL + 2 * q + 1) 0) + (eP * lev.norm (j * LL + (2 * q + 1)) 1 + lev.norm (j * LL + (2 * q + 1) + 1) 0)
    exact (near_trans this E).trans_eq (by ring_nf)

lemma combine {j c g} (hj : j < nA) : LF c 0 ((j + 1) * LL) g = ∑ q ∈ range (QQ + 1), bin j q * LF c 4 (j * LL + 2 * q) g := by
  have L0 : 0 < LL := Nat.succ_pos _
  have s (q) (m : q ∈ range (QQ + 1)) (p) (k : p ∈ Win (j * LL + 2 * q) 4) :
      p ∈ Win ((j + 1) * LL) 0 ∧ enc (j * LL + 2 * q) p.1 p.2 < enc ((j + 1) * LL) p.1 p.2 := by
    have m : 2 * q < LL := by grind [LL]
    have l := lt_nL hj m
    --> l : j * LL + 2 * q < nL
    have := (ite_one.1 (oks l.le k)).2.resolve_left l.ne
    simp only [divmod m, Nat.mul_mod_right, zero_ne_one, if_false] at this
    --> this : inw (j * LL + 2 * q - 2 * q + LL) 0 p.1 p.2 = 1 ∧ (2 * q + 1 = LL ∨ inw (j * LL + 2 * q + 1) 0 p.1 (gb (site j) p.2) = 1 ∧ gb (site j) p.2 + PP ≤ win (j * LL + 2 * q + 1) 3)
    exact ⟨by simpa [inw_iff, add_mul] using this.1, (okw l.le (sub l.le k)).2.2.2.2.1.trans_le (by simp [divmod m, enc, add_assoc])⟩
  have e (p) (m : p ∈ Win ((j + 1) * LL) 0) : T ((j + 1) * LL) p =
      ∑ q ∈ range (QQ + 1), if p ∈ Win (j * LL + 2 * q) 4 then bin j q * T (j * LL + 2 * q) p else 0 := by
    obtain ⟨e1, e2, e3, -⟩ := okw (n := (j + 1) * LL) (Nat.mul_le_mul_right _ hj) m
    --> e1 : decN (enc ((j + 1) * LL) p.1 p.2) = (j + 1) * LL
    --> e2 : decI ((j + 1) * LL) (enc ((j + 1) * LL) p.1 p.2) = p.1
    --> e3 : decR ((j + 1) * LL) (enc ((j + 1) * LL) p.1 p.2) = p.2
    rw [T, lev.S]
    simp only [e1, e2, e3, ne_eq, inw_iff, m, not_true, if_false, mul_eq_zero, L0.ne', Nat.succ_ne_zero, or_self, Nat.mul_mod_left, if_true,
      Nat.mul_div_cancel _ L0, show (j + 1) * LL - LL = j * LL by simp [add_mul]]
    --> ⊢ (∑ x ∈ range (QQ + 1), if (p.1, p.2) ∈ Win (j * LL + 2 * x) 4 then if enc (j * LL + 2 * x) p.1 p.2 < enc ((j + 1) * LL) p.1 p.2 then bin (j + 1 - 1) x * lev.S (enc (j * LL + 2 * x) p.1 p.2) else 0 else 0) = …
    exact sum_congr rfl fun q m => ite_congr rfl (fun k => if_pos (s q m p k).2) fun _ => rfl
  simp +contextual only [LF, e, sum_mul]
  --> ⊢ ∑ x ∈ Win ((j + 1) * LL) 0, ∑ i ∈ range (QQ + 1), (if x ∈ Win (j * LL + 2 * i) 4 then bin j i * T (j * LL + 2 * i) x else 0) * g (lpt c (lv x.1) (lv x.2)) = ∑ q ∈ range (QQ + 1), bin j q * ∑ p ∈ Win (j * LL + 2 * q) 4, T (j * LL + 2 * q) p * g (lpt c (lv p.1) (lv p.2))
  rw [sum_comm]
  --> ⊢ ∑ y ∈ range (QQ + 1), ∑ x ∈ Win ((j + 1) * LL) 0, (if x ∈ Win (j * LL + 2 * y) 4 then bin j y * T (j * LL + 2 * y) x else 0) * g (lpt c (lv x.1) (lv x.2)) = …
  exact sum_congr rfl fun q m => by simp [inter_eq_right.2 fun p k => (s q m p k).1, mul_sum, mul_assoc]

lemma lam_apply (x H n f) : lam x H n f = ∑ i ∈ range nC, cm i * dg vB x H n (cA i) f :=
  FM.on_apply fun i m => (F_comp i (mem_range.1 m)).1
lemma latA : LatOK (lv s0) (sr * stp) nA := ⟨(fine_of F_fineA).H0, le_rfl, le_rfl, le_rfl⟩
section
variable {x H : ℝ} {n : ℕ} (h : LatOK x H n)
include h
lemma _root_.LatOK.fine : Fine vB RR H eT := (fine_of F_fineA).finer h.1 h.2 le_rfl
lemma _root_.LatOK.cover {i} (m : i ∈ range nC) : Cover vB x H n (cA i) := by
  obtain ⟨a, b⟩ := cover_iff.1 (F_comp i (mem_range.1 m)).2
  --> a : lv s0 + 16 * √vB ≤ cA i;  b : cA i + 16 * √vB ≤ lv s0 + ↑nA * (↑sr * stp)
  constructor <;> linarith [h.3, h.4]
lemma _root_.LatOK.mass' : (lam x H n).mass ≤ cmass * (1 + eT) := by
  rw [FM.mass, lam_apply, cmass, sum_mul]
  --> ⊢ (∑ i ∈ range nC, cm i * ↑(dg vB x H n (cA i)) fun x => 1) ≤ ∑ i ∈ range nC, cm i * (1 + eT)
  exact sum_le_sum fun i m => mul_le_mul_of_nonneg_left (h.fine.mass_le ..) (F_comp i (mem_range.1 m)).1
lemma _root_.LatOK.mass : (lam x H n).mass ≤ 40 := by
  nlinarith [h.mass', h.fine.lo, h.fine.hi, F_par.2.2.2.2.2.2.2.2.2.1]
end
lemma lamA_nonneg (j) : 0 ≤ lamA j / NS := div_nonneg
  (sum_nonneg fun i m => mul_nonneg (F_comp i (mem_range.1 m)).1 (mul_nonneg latA.1.le (Gs_nonneg ..))) NS_pos.le
def siteQ (c : Bool) (j : ℕ) : FM Rg := (lamA j / NS) • .pure (inp c (lv (site j)))
lemma siteQ_mass (c j) : (siteQ c j).mass = lamA j / NS := by simp [siteQ, FM.mass_smul (lamA_nonneg j)]
lemma sum_siteQ (c) : ∑ j ∈ range nA, siteQ c j = slotQ (lam (lv s0) (sr * stp) nA) c := by
  ext f
  --> f : Rg → ℝ  ⊢ ↑(∑ j ∈ range nA, siteQ c j) f = ↑(slotQ (lam (lv s0) (↑sr * stp) nA) c) f
  simp only [FM.sum_apply, siteQ, FM.smul_apply (lamA_nonneg _), slotQ_apply, lam_apply, dg_apply latA.1]
  --> ⊢ ∑ x ∈ range nA, lamA x / ↑NS * ↑(FM.pure (inp c (lv (site x)))) f = (∑ x ∈ range nC, cm x * ∑ k ∈ range nA, ↑sr * stp * Gs vB (lv s0 + ↑k * (↑sr * stp) - cA x) * f (inp c (lv s0 + ↑k * (↑sr * stp)))) / ↑NS
  simp only [lamA, val_site, mul_sum, sum_div, sum_mul, FM.pure_apply, show gs = Gs from rfl]
  --> ⊢ ∑ x ∈ range nA, ∑ i ∈ range nC, cm i * (↑sr * stp * Gs vB (lv s0 + ↑x * (↑sr * stp) - cA i)) / ↑NS * f (inp c (lv s0 + ↑x * (↑sr * stp))) = ∑ x ∈ range nC, ∑ i ∈ range nA, cm x * (↑sr * stp * Gs vB (lv s0 + ↑i * (↑sr * stp) - cA x) * f (inp c (lv s0 + ↑i * (↑sr * stp)))) / ↑NS
  rw [sum_comm]; congr! 2; /-> x✝¹ : ℕ;  a✝¹ : x✝¹ ∈ range nC;  x✝ : ℕ;  a✝ : x✝ ∈ range nA  ⊢ cm x✝¹ * (↑sr * stp * Gs vB (lv s0 + ↑x✝ * (↑sr * stp) - cA x✝¹)) / ↑NS * f (inp c (lv s0 + ↑x✝ * (↑sr * stp))) = cm x✝¹ * (↑sr * stp * Gs vB (lv s0 + ↑x✝ * (↑sr * stp) - cA x✝¹) * f (inp c (lv s0 + ↑x✝ * (↑sr * stp)))) / ↑NS -/ ring
lemma lamA_le {j} (h : j < nA) : lamA j / NS ≤ 1 := by
  grw [← siteQ_mass true, FM.mass_le_sum _ (mem_range.2 h), sum_siteQ, slotQ_le latA.mass]

lemma sites {c} (j) (hj : j ≤ nA) {g} (h : T2 c g) :
    |LF c 4 (j * LL) g - (∏ i ∈ range j, (siteQ c i).trial ^ NS) fun v => g (Dm c * v)| ≤ lev.norm 0 0 + ∑ i ∈ range j, lev.err i := by
  induction j generalizing g with
  | zero =>
    --> hj : 0 ≤ nA
    --> ⊢ |LF c 4 (0 * LL) g - ↑(∏ i ∈ range 0, (siteQ c i).trial ^ NS) fun v => g (Dm c * v)| ≤ lev.norm 0 0 + ∑ i ∈ range 0, lev.err i
    have : LF c 0 0 g = g (Dm c) := by
      rw [LF, sum_congr rfl (g := fun p => if p = (dI, dI) then g (Dm c) else 0) fun p m => by
        --> p : ℕ × ℕ;  m : p ∈ Win 0 0
        --> ⊢ T 0 p * g (lpt c (lv p.1) (lv p.2)) = if p = (dI, dI) then g (Dm c) else 0
        obtain ⟨e1, e2, e3, -⟩ := okw nL.zero_le m
        --> e1 : decN (enc 0 p.1 p.2) = 0;  e2 : decI 0 (enc 0 p.1 p.2) = p.1;  e3 : decR 0 (enc 0 p.1 p.2) = p.2
        rw [T, lev.S]; simp +contextual [e1, e2, e3, inw_iff, m, Prod.ext_iff, Dm]]
      --> ⊢ (∑ p ∈ Win 0 0, if p = (dI, dI) then g (Dm c) else 0) = g (Dm c)
      simp [inw_iff.1 F_last.1]
    simpa [← this, LF] using crop nL.zero_le fun _ => h.b _
  | succ j ih =>
    --> ih : j ≤ nA → ∀ {g : Rg → ℝ}, T2 c g → |LF c 4 (j * LL) g - ↑(∏ i ∈ range j, (siteQ c i).trial ^ NS) fun v => g (Dm c * v)| ≤ lev.norm 0 0 + ∑ i ∈ range j, lev.err i
    --> hj : j + 1 ≤ nA
    --> ⊢ |LF c 4 ((j + 1) * LL) g - ↑(∏ i ∈ range (j + 1), (siteQ c i).trial ^ NS) fun v => g (Dm c * v)| ≤ lev.norm 0 0 + ∑ i ∈ range (j + 1), lev.err i
    have pr (i) (m : i < nA) : ((siteQ c i).trial ^ NS).Pr := (FM.pr_trial (siteQ_mass c i ▸ lamA_le m)).pow _
    have pP := FM.pr_prod (s := range j) fun i m => pr i (by grind)
    --> pP : (∏ i ∈ range j, (siteQ c i).trial ^ NS).Pr
    rw [prod_range_succ_comm]
    --> ⊢ |LF c 4 ((j + 1) * LL) g - ↑((siteQ c j).trial ^ NS * ∏ x ∈ range j, (siteQ c x).trial ^ NS) fun v => g (Dm c * v)| ≤ …
    generalize ∏ i ∈ range j, (siteQ c i).trial ^ NS = P at *
    --> P : FM Rg;  ih : j ≤ nA → ∀ {g : Rg → ℝ}, T2 c g → |LF c 4 (j * LL) g - ↑P fun v => g (Dm c * v)| ≤ …
    --> pP : P.Pr  ⊢ |LF c 4 ((j + 1) * LL) g - ↑((siteQ c j).trial ^ NS * P) fun v => g (Dm c * v)| ≤ …
    have e (f) : ((siteQ c j).trial ^ NS) f = ∑ q ∈ range (NS + 1), bin0 j q * f _ := FM.binomial (lamA_nonneg j) (lamA_le hj) _ _
    --> e : ∀ (f : Rg → ℝ), ↑((siteQ c j).trial ^ NS) f = ∑ q ∈ range (NS + 1), bin0 j q * f (inp c (lv (site j)) ^ q)
    have b0 (q) : 0 ≤ bin0 j q := by have := lamA_nonneg j; have := sub_nonneg.2 (lamA_le hj); unfold bin0; /-> this✝ : 0 ≤ lamA j / ↑NS;  this : 0 ≤ 1 - lamA j / ↑NS  ⊢ 0 ≤ ↑(NS.choose q) * (lamA j / ↑NS) ^ q * (1 - lamA j / ↑NS) ^ (NS - q) -/ positivity
    have b2 (q m) := F_bin j hj q (mem_range.1 m)
    --> b2 : ∀ q ∈ range (QQ + 1), 0 ≤ bin j q ∧ bin j q ≤ bin0 j q
    have b1 : ∑ q ∈ range (NS + 1), bin0 j q = 1 := by simpa [e] using (pr j hj).const 1
    have s : range (QQ + 1) ⊆ range (NS + 1) := by simpa using F_par.2.2.2.2.2.2.2.2.1
    have A : |LF c 4 _ g - LF c 0 _ g| ≤ _ := crop (n := (j + 1) * LL) (Nat.mul_le_mul_right _ hj) fun _ => h.b _
    --> A : |LF c 4 ((j + 1) * LL) g - LF c 0 ((j + 1) * LL) g| ≤ lev.norm ((j + 1) * LL) 0
    rw [combine hj] at A
    --> A : |LF c 4 ((j + 1) * LL) g - ∑ q ∈ range (QQ + 1), bin j q * LF c 4 (j * LL + 2 * q) g| ≤ lev.norm ((j + 1) * LL) 0
    rw [FM.mul_apply, e]
    --> ⊢ |LF c 4 ((j + 1) * LL) g - ∑ q ∈ range (NS + 1), bin0 j q * ↑P fun b => g (Dm c * (inp c (lv (site j)) ^ q * b))| ≤ …
    refine (near_trans (near_trans A (near_sum fun q m => near_mul' (near_trans (e := lev.norm 0 0 + ∑ i ∈ range j, lev.err i)
      (copies hj q (by grind) h) ?_) (b2 q m).1)) (near_trans (near_data _ _ (bin0 j) fun _ => pP.abs fun _ _ => h.b _)
      (near_subset s _ fun _ => pP.abs fun _ _ => h.b _))).trans ?_
    --> q : ℕ;  m : q ∈ range (QQ + 1)
    --> ⊢ |(LF c 4 (j * LL) fun v => g (inp c (lv (site j)) ^ q * v)) - ↑P fun x => g (Dm c * (inp c (lv (site j)) ^ q * x))| ≤ lev.norm 0 0 + ∑ i ∈ range j, lev.err i
    · simp only [mul_left_comm (Dm c)]
      --> ⊢ |… - ↑P fun x => g (inp c (lv (site j)) ^ q * (Dm c * x))| ≤ …
      exact ih (by omega) (h.mul (by clear m; /-> ⊢ (inp c (lv (site j)) ^ q).N1 -/ induction q with | zero => exact n1_one | succ _ i => exact i.mul (n1_inp ..)))
    --> ⊢ lev.norm ((j + 1) * LL) 0 + ∑ i ∈ range (QQ + 1), bin j i * (∑ k ∈ range (2 * i), (eP * lev.norm (j * LL + k) 1 + lev.norm (j * LL + k + 1) 0) + (lev.norm 0 0 + ∑ i ∈ range j, lev.err i)) + (∑ i ∈ range (QQ + 1), |bin j i - bin0 j i| + ∑ i ∈ range (NS + 1) \ range (QQ + 1), |bin0 j i|) ≤ …
    · have := (sum_le_sum fun q m => (b2 q m).2).trans (sum_le_sum_of_subset_of_nonneg s fun q _ _ => b0 q)
      --> this : ∑ i ∈ range (QQ + 1), bin j i ≤ ∑ i ∈ range (NS + 1), bin0 j i
      have := (abs_nonneg _).trans (ih (by omega) h)
      --> this : 0 ≤ lev.norm 0 0 + ∑ i ∈ range j, lev.err i
      rw [sum_range_succ _ j, lev.err, sum_congr rfl fun q m => abs_of_nonpos (sub_nonpos.2 (b2 q m).2)]
      --> ⊢ … + (∑ q ∈ range (QQ + 1), -(bin j q - bin0 j q) + …) ≤ lev.norm 0 0 + (∑ x ∈ range j, lev.err x + if 0 < 1 then ∑ q ∈ range (QQ + 1), bin j q * ∑ k ∈ range (2 * q), (eP * lev.norm (j * LL + k) 1 + lev.norm (j * LL + k + 1) 0) + (1 - ∑ q ∈ range (QQ + 1), bin j q) + lev.norm ((j + 1) * LL) 0 else if j = 0 then 0 else lev.err (j - 1))
      simp only [neg_sub, sum_sub_distrib, abs_of_nonneg (b0 _), sum_sdiff_eq_sub s, mul_add, sum_add_distrib, ← sum_mul, zero_lt_one, if_true]
      nlinarith

def e1 := lev.norm 0 0 + ∑ j ∈ range nA, lev.err j + 2 * (∑ j ∈ range nA, lamA j) ^ 2 / NS + 4 * MM * eT * cmass
variable {x H : ℝ} {n : ℕ} (h : LatOK x H n) {f : Rg → ℝ} (t : Test RR MM f) (b : ∀ v, |f v| ≤ 1)
include h t b
lemma side {c w} (p : Ctx c w) : |LF c 4 nL (fun v => f (w * v)) - Side (lam x H n) c fun v => f (w * (Dm c * v))| ≤ e1 := by
  have A := sites (c := c) (g := fun v => f (w * v)) nA le_rfl ⟨fun _ => b _, fun _ q => by simpa [mul_assoc] using t.r (p.mul q),
    fun _ q => by simpa [mul_assoc] using t.s (p.mul q)⟩
  --> A : |(LF c 4 (nA * LL) fun v => f (w * v)) - ↑(∏ i ∈ range nA, (siteQ c i).trial ^ NS) fun v => f (w * (Dm c * v))| ≤ lev.norm 0 0 + ∑ i ∈ range nA, lev.err i
  have m1 := slotQ_le latA.mass c; have m2 := slotQ_le h.mass c
  --> m1 : (slotQ (lam (lv s0) (↑sr * stp) nA) c).mass ≤ 1;  m2 : (slotQ (lam x H n) c).mass ≤ 1
  have B := (FM.tv_split (range nA) (siteQ c) (by rwa [sum_siteQ]) NS).symm (fun v => f (w * (Dm c * v))) fun _ => b _
  --> B : |(↑(∏ i ∈ range nA, (siteQ c i).trial ^ NS) fun v => f (w * (Dm c * v))) - ↑((∑ i ∈ range nA, siteQ c i).trial ^ NS) fun v => f (w * (Dm c * v))| ≤ ↑NS * (2 * (∑ i ∈ range nA, siteQ c i).mass ^ 2)
  rw [FM.mass_sum, sum_siteQ] at B
  --> B : |… - ↑((slotQ (lam (lv s0) (↑sr * stp) nA) c).trial ^ NS) fun v => f (w * (Dm c * v))| ≤ ↑NS * (2 * (∑ i ∈ range nA, (siteQ c i).mass) ^ 2)
  have C := FM.pow_close (f := f) (e := 4 * MM * eT * cmass / NS) SP (FM.pr_trial m1) (FM.pr_trial m2)
    (slot_inv _ fun _ _ k => k.mul (n1_inp ..)) (slot_inv _ fun _ _ k => k.mul (n1_inp ..)) (fun g k => by
      --> g : Rg;  k : g.SP
      --> ⊢ |(↑(slotQ (lam (lv s0) (↑sr * stp) nA) c).trial fun a => f (g * a)) - ↑(slotQ (lam x H n) c).trial fun a => f (g * a)| ≤ 4 * MM * eT * cmass / ↑NS
      simp only [FM.trial_apply m1, FM.trial_apply m2, add_sub_add_left_eq_sub, slotQ_apply, lam_apply, ← sub_div, abs_div, Nat.abs_cast, cmass, mul_sum]
      --> ⊢ |(∑ i ∈ range nC, cm i * ↑(dg vB (lv s0) (↑sr * stp) nA (cA i)) fun a => f (g * inp c a) - f (g * 1)) - ∑ i ∈ range nC, cm i * ↑(dg vB x H n (cA i)) fun a => f (g * inp c a) - f (g * 1)| / ↑NS ≤ (∑ i ∈ range nC, 4 * MM * eT * cm i) / ↑NS
      gcongr
      --> ⊢ … ≤ ∑ i ∈ range nC, 4 * MM * eT * cm i
      exact near_sum fun i m => (near_mul' (latA.fine.dg h.fine ((t.inp k c).sub ((Ana.const _).le (g' := fun _ => MM) fun _ => (b _).trans F_par.2.2.2.1))
        (latA.cover m) (h.cover m)) (F_comp i (mem_range.1 m)).1).trans_eq (by ring)) NS (w * Dm c) (p.sp (exp_pos _) (exp_pos _))
  --> C : |(↑((slotQ (lam (lv s0) (↑sr * stp) nA) c).trial ^ NS) fun a => f (w * Dm c * a)) - ↑((slotQ (lam x H n) c).trial ^ NS) fun a => f (w * Dm c * a)| ≤ ↑NS * (4 * MM * eT * cmass / ↑NS)
  simp only [mul_assoc w] at C
  --> C : |(… fun a => f (w * (Dm c * a))) - ↑((slotQ (lam x H n) c).trial ^ NS) fun a => f (w * (Dm c * a))| ≤ ↑NS * (4 * MM * eT * cmass / ↑NS)
  refine (near_trans (near_trans A B) C).trans_eq ?_
  --> ⊢ lev.norm 0 0 + ∑ i ∈ range nA, lev.err i + ↑NS * (2 * (∑ i ∈ range nA, (siteQ c i).mass) ^ 2) + ↑NS * (4 * MM * eT * cmass / ↑NS) = e1
  have := NS_pos
  --> this : 0 < ↑NS
  simp only [siteQ_mass, ← sum_div, e1]; /-> ⊢ … + ↑NS * (2 * ((∑ i ∈ range nA, lamA i) / ↑NS) ^ 2) + ↑NS * (4 * MM * eT * cmass / ↑NS) = lev.norm 0 0 + ∑ i ∈ range nA, lev.err i + 2 * (∑ i ∈ range nA, lamA i) ^ 2 / ↑NS + 4 * MM * eT * cmass -/ field_simp

lemma both : |LF true 4 nL (fun u => LF false 4 nL fun v => f (u * v)) - (Side (lam x H n) true * Side (lam x H n) false) fun v => f (DM * v)|
    ≤ lev.norm nL 1 * e1 + e1 := by
  rw [norm_one le_rfl, sum_mul]
  --> ⊢ … ≤ ∑ i ∈ Win nL 4, |T nL i| * e1 + e1
  refine near_trans (near_sum fun _ _ => near_mul (side h t b (ctx_lp false ..)) _) ?_
  --> ⊢ |(∑ i ∈ Win nL 4, T nL i * ↑(Side (lam x H n) false) fun v => f (lpt (!false) (lv i.1) (lv i.2) * (Dm false * v))) - …| ≤ e1
  simp only [← FM.cmul, ← FM.sum]
  --> ⊢ |(↑(Side (lam x H n) false) fun a => ∑ i ∈ Win nL 4, T nL i * f (lpt (!false) (lv i.1) (lv i.2) * (Dm false * a))) - …| ≤ e1
  rw [FM.mul_apply, FM.swap]
  --> ⊢ |… - ↑(Side (lam x H n) false) fun b => ↑(Side (lam x H n) true) fun a => f (DM * (a * b))| ≤ e1
  refine (pr_side h.mass _).sub fun v m => ?_
  --> v : Rg;  m : v ∈ Side (lam x H n) false
  --> ⊢ |∑ i ∈ Win nL 4, T nL i * f (lpt (!false) (lv i.1) (lv i.2) * (Dm false * v)) - ↑(Side (lam x H n) true) fun a => f (DM * (a * v))| ≤ e1
  obtain ⟨s, r, e⟩ := side_lp v m
  --> s r : ℝ;  e : Dm false * v = lpt false s r
  convert side h t b (c := true) (w := Dm false * v) (e ▸ ctx_lp true s r) using 3
  --> ⊢ … = LF true 4 nL fun v_1 => f (Dm false * v * v_1)
  · simp only [LF, mul_comm (lpt ..)]; /-> ⊢ ∑ x ∈ Win nL 4, T nL x * f (Dm false * v * lpt (!false) (lv x.1) (lv x.2)) = ∑ x ∈ Win nL 4, T nL x * f (Dm false * v * lpt true (lv x.1) (lv x.2)) -/ rfl
  --> ⊢ (↑(Side (lam x H n) true) fun a => f (DM * (a * v))) = ↑(Side (lam x H n) true) fun v_1 => f (Dm false * v * (Dm true * v_1))
  · congr! 2; rw [DM]; /-> ⊢ f (Dm true * Dm false * (x✝ * v)) = f (Dm false * v * (Dm true * x✝)) -/ ring

omit h t b in
lemma sum_B (g : ℕ → ℝ) : ∑ p ∈ Win nL 4, T nL p * g (p.1 + p.2) = ∑ k ∈ Ico kLo kHi, lev.B k * g k := by
  rw [← sum_fiberwise_of_maps_to (g := fun p => p.1 + p.2) (t := Ico kLo kHi) (by simp [mem_Win, kLo, kHi]; /-> ⊢ ∀ (a b : ℕ), win nL 4 ≤ a → a < win nL 5 → win nL 6 ≤ b → b < win nL 7 → win nL 4 + win nL 6 ≤ a + b ∧ a + b < win nL 5 + win nL 7 -/ omega)]
  --> ⊢ ∑ j ∈ Ico kLo kHi, ∑ i ∈ Win nL 4 with i.1 + i.2 = j, T nL i * g (i.1 + i.2) = ∑ k ∈ Ico kLo kHi, lev.B k * g k
  refine sum_congr rfl fun k _ => ?_
  --> k : ℕ;  x✝ : k ∈ Ico kLo kHi
  --> ⊢ ∑ i ∈ Win nL 4 with i.1 + i.2 = k, T nL i * g (i.1 + i.2) = lev.B k * g k
  rw [lev.B, if_pos one_pos, ← sum_filter, sum_mul]
  --> ⊢ … = ∑ i ∈ range k with inw nL 4 i (k - i) = 1, lev.S (enc nL i (k - i)) * g k
  refine sum_nbij' (·.1) (fun i => (i, k - i)) ?_ ?_ ?_ ?_ ?_ <;> simp +contextual [inw_iff, le_of_lt, eq_comm (b := k), T]
  --> ⊢ ∀ (a b : ℕ), (a, b) ∈ Win nL 4 → k = a + b → 0 < b
  exact fun i r m _ => F_par.2.2.2.2.2.1.trans_le (okw le_rfl (sub le_rfl m)).2.2.2.2.2.2.1

lemma final {φ : ℕ → ℝ → ℝ} (a : ∀ i, AnaB RR MM (φ i))
    (e : ∀ i k v, v.z = 1 → v.s true = exp (lv i) → v.d = exp (k + org) → f v = φ i k) :
    |∑ i ∈ range (win nL 5 - win nL 4), ∑ k ∈ range nK, lev.F i k * φ (win nL 4 + i) (lv (k0 + k))
      - (Side (lam x H n) true * Side (lam x H n) false) fun v => f (DM * v)|
    ≤ e1 + lev.norm nL 1 * (e1 + eP * ∑ k ∈ range (kHi - kLo), |lev.B (kLo + k)|) := by
  refine (near_trans (d := lev.norm nL 1 * ((∑ k ∈ Ico kLo kHi, |lev.B k|) * eP)) ?_ (both h t b)).trans_eq (by rw [sum_Ico_eq_sum_range]; /-> ⊢ lev.norm nL 1 * ((∑ k ∈ range (kHi - kLo), |lev.B (kLo + k)|) * eP) + (lev.norm nL 1 * e1 + e1) = … -/ ring)
  --> ⊢ |… - LF true 4 nL fun u => LF false 4 nL fun v => f (u * v)| ≤ lev.norm nL 1 * ((∑ k ∈ Ico kLo kHi, |lev.B k|) * eP)
  have : ∑ i ∈ range (win nL 5 - win nL 4), ∑ k ∈ range nK, lev.F i k * φ (win nL 4 + i) (lv (k0 + k)) =
      ∑ p ∈ Win nL 4, T nL p * ∑ k ∈ Ico k0 (k0 + nK), lev.A (p.1 + p.2 - kLo) (k - k0) * φ p.1 (lv k) := by
    simp only [Win, sum_product, sum_Ico_eq_sum_range, mul_sum, Nat.add_sub_cancel_left]
    --> ⊢ … = ∑ k ∈ range (win nL (4 + 1) - win nL 4), ∑ k_1 ∈ range (win nL (4 + 3) - win nL (4 + 2)), ∑ x ∈ range nK, T nL (win nL 4 + k, win nL (4 + 2) + k_1) * (lev.A (win nL 4 + k + (win nL (4 + 2) + k_1) - kLo) x * φ (win nL 4 + k) (lv (k0 + x)))
    congr! 1
    --> a✝ : x✝ ∈ range (win nL (4 + 1) - win nL 4)
    --> ⊢ ∑ k ∈ range nK, lev.F x✝ k * φ (win nL 4 + x✝) (lv (k0 + k)) = ∑ k ∈ …, ∑ x ∈ range nK, T nL (win nL 4 + x✝, win nL (4 + 2) + k) * (lev.A (win nL 4 + x✝ + (win nL (4 + 2) + k) - kLo) x * φ (win nL 4 + x✝) (lv (k0 + x)))
    rw [sum_comm]; congr! 1
    --> a✝¹ : x✝¹ ∈ range (win nL (4 + 1) - win nL 4);  a✝ : x✝ ∈ range nK
    --> ⊢ lev.F x✝¹ x✝ * φ (win nL 4 + x✝¹) (lv (k0 + x✝)) = ∑ x ∈ …, T nL (win nL 4 + x✝¹, win nL (4 + 2) + x) * (lev.A (win nL 4 + x✝¹ + (win nL (4 + 2) + x) - kLo) x✝ * φ (win nL 4 + x✝¹) (lv (k0 + x✝)))
    rw [lev.F, if_pos one_pos, sum_mul]; congr! 1
    --> a✝² : x✝² ∈ range (win nL (4 + 1) - win nL 4);  a✝¹ : x✝¹ ∈ range nK
    --> a✝ : x✝ ∈ range (win nL (4 + 3) - win nL (4 + 2))
    --> ⊢ lev.S (enc nL (win nL 4 + x✝²) (win nL 6 + x✝)) * lev.A (x✝² + x✝) x✝¹ * φ (win nL 4 + x✝²) (lv (k0 + x✝¹)) = T nL (win nL 4 + x✝², win nL (4 + 2) + x✝) * (lev.A (win nL 4 + x✝² + (win nL (4 + 2) + x✝) - kLo) x✝¹ * φ (win nL 4 + x✝²) (lv (k0 + x✝¹)))
    simp [T, kLo, add_add_add_comm (win nL 4) _ (win nL 6), mul_assoc]
  rw [this, norm_one le_rfl, sum_mul]
  --> ⊢ |∑ p ∈ Win nL 4, T nL p * ∑ k ∈ Ico k0 (k0 + nK), lev.A (p.1 + p.2 - kLo) (k - k0) * φ p.1 (lv k) - …| ≤ ∑ i ∈ Win nL 4, |T nL i| * …
  refine near_sum fun ⟨i, r⟩ m => near_mul ?_ _
  --> x✝ : ℕ × ℕ;  i r : ℕ;  m : (i, r) ∈ Win nL 4
  --> ⊢ |∑ k ∈ Ico k0 (k0 + nK), lev.A ((i, r).1 + (i, r).2 - kLo) (k - k0) * φ (i, r).1 (lv k) - (fun u => LF false 4 nL fun v => f (u * v)) (lpt true (lv (i, r).1) (lv (i, r).2))| ≤ (∑ k ∈ Ico kLo kHi, |lev.B k|) * eP
  obtain ⟨-, l1, l2, l3⟩ := F_last
  --> l1 : PP ≤ kLo;  l2 : kHi ≤ DD
  --> l3 : ∀ a < kHi, ∀ d < kHi, a < kLo ∨ d < kLo ∨ k0 ≤ gb a d ∧ gb a d + PP ≤ k0 + nK
  have l4 := F_par.2.2.2.2.2.2.2.2.2.2
  --> l4 : k0 + nK ≤ DD
  have k : kLo ≤ i + r ∧ i + r < kHi := by simp [mem_Win] at m; simp [kLo, kHi]; /-> m : win nL 4 ≤ i ∧ i < win nL 5 ∧ win nL 6 ≤ r ∧ r < win nL 7  ⊢ win nL 4 + win nL 6 ≤ i + r ∧ i + r < win nL 5 + win nL 7 -/ omega
  convert pass (fun _ => 0) id (fun _ t => t) (fun _ => rfl) (Ico kLo kHi) (Ico k0 (k0 + nK)) lev.B (fun k => lev.A (i + r - kLo) (k - k0))
    (a := i + r) (by omega) (fun _ => a i) (fun d m => ?_) fun d m => ?_ using 3
  --> ⊢ … = ∑ q ∈ Ico k0 (k0 + nK), lev.A (i + r - kLo) (q - k0) * φ i (lv (id q))
  · rfl
  --> ⊢ … = ∑ p ∈ Ico kLo kHi, lev.B p * φ i (ladd (lv (id p)) (lv (i + r)))
  · rw [← sum_B]
    --> ⊢ … = ∑ p ∈ Win nL 4, T nL p * φ i (ladd (lv (id (p.1 + p.2))) (lv (i + r)))
    refine sum_congr rfl fun q _ => congrArg _ (e _ _ _ ?_ ?_ ?_) <;> simp [lpt, val_add, exp_add, exp_ladd]
    --> q : ℕ × ℕ;  x✝ : q ∈ Win nL 4
    --> ⊢ rexp org * rexp (lv (q.1 + q.2)) + rexp org * rexp (lv (i + r)) = (rexp (lv (q.1 + q.2)) + rexp (lv (i + r))) * rexp org
    ring
  --> d : ℕ;  m : d ∈ Ico kLo kHi
  --> ⊢ id d < DD ∧ ∀ t ∈ Ico (gb (i + r) (id d)) (gb (i + r) (id d) + PP), t ∈ Ico k0 (k0 + nK) ∧ 0 = 0 ∧ id t = t
  · simp at m ⊢; have := l3 _ k.2 d m.2; /-> m : kLo ≤ d ∧ d < kHi;  this : i + r < kLo ∨ d < kLo ∨ k0 ≤ gb (i + r) d ∧ gb (i + r) d + PP ≤ k0 + nK  ⊢ d < DD ∧ ∀ (t : ℕ), gb (i + r) d ≤ t → t < gb (i + r) d + PP → k0 ≤ t ∧ t < k0 + nK -/ exact ⟨by omega, by omega⟩
  --> d : ℕ;  m : d ∈ Ico k0 (k0 + nK)
  --> ⊢ id d < DD ∧ ∃ l u, lev.A (i + r - kLo) (d - k0) = ∑ d_1 ∈ range (u - l), gw (i + r) (l + d_1) (id d) (lev.B (l + d_1)) ∧ ∀ (d_1 : ℕ), d_1 ∈ Ico l u ↔ d_1 ∈ Ico (glo (i + r) (id d)) (ghi (i + r) (id d)) ∧ d_1 ∈ Ico kLo kHi ∧ 0 = 0 ∧ id d_1 = d_1
  · simp at m
    --> m : k0 ≤ d ∧ d < k0 + nK
    rw [lev.A]
    --> ⊢ id d < DD ∧ ∃ l u, (if 0 < 1 then ∑ d_1 ∈ range (min (ghi (kLo + (i + r - kLo)) (k0 + (d - k0))) kHi - max (glo (kLo + (i + r - kLo)) (k0 + (d - k0))) kLo), gw (kLo + (i + r - kLo)) (max (glo (kLo + (i + r - kLo)) (k0 + (d - k0))) kLo + d_1) (k0 + (d - k0)) (lev.B (max (glo (kLo + (i + r - kLo)) (k0 + (d - k0))) kLo + d_1)) else if i + r - kLo = 0 then 0 else lev.A (i + r - kLo - 1) (d - k0)) = … ∧ …
    simp only [zero_lt_one, if_true, Nat.add_sub_cancel' k.1, Nat.add_sub_cancel' m.1, id]
    --> ⊢ d < DD ∧ ∃ l u, ∑ x ∈ range (min (ghi (i + r) d) kHi - max (glo (i + r) d) kLo), gw (i + r) (max (glo (i + r) d) kLo + x) d (lev.B (max (glo (i + r) d) kLo + x)) = ∑ x ∈ range (u - l), gw (i + r) (l + x) d (lev.B (l + x)) ∧ ∀ (d_1 : ℕ), d_1 ∈ Ico l u ↔ d_1 ∈ Ico (glo (i + r) d) (ghi (i + r) d) ∧ d_1 ∈ Ico kLo kHi ∧ True ∧ True
    exact ⟨by omega, _, _, rfl, by simp; /-> ⊢ ∀ (d_1 : ℕ), (glo (i + r) d ≤ d_1 ∧ kLo ≤ d_1) ∧ d_1 < ghi (i + r) d ∧ d_1 < kHi ↔ (glo (i + r) d ≤ d_1 ∧ d_1 < ghi (i + r) d) ∧ kLo ≤ d_1 ∧ d_1 < kHi -/ omega⟩
end Lev

class FL : Prop extends FF where lev : lev = 1

open Lev in
lemma LatOK.lawZ [FL] {x H n g} (h : LatOK x H n) (a : AnaB RR MM g) (b : ∀ t, |g t| ≤ 1) :
    |(Side (lam x H n) true * Side (lam x H n) false) (fun v => g (log ((DM * v).d / (DM * v).z)))
      - ∑ k ∈ range nK, zd k * g (lv (k0 + k) + org)| ≤ tol := by
  have := final h (test_Z a F_par.2.2.1) (fun _ => b _) (fun _ => a.shift org) (by simp +contextual)
  --> this : |∑ i ∈ range (win nL 5 - win nL 4), ∑ k ∈ range nK, lev.F i k * g (lv (k0 + k) + org) - ↑(Side (lam x H n) true * Side (lam x H n) false) fun v => g (log ((DM * v).d / (DM * v).z))| ≤ e1 + lev.norm nL 1 * (e1 + eP * ∑ k ∈ range (kHi - kLo), |lev.B (kLo + k)|)
  rw [sum_comm] at this; simp only [← sum_mul] at this
  --> this : |∑ x ∈ range nK, (∑ i ∈ range (win nL 5 - win nL 4), lev.F i x) * g (lv (k0 + x) + org) - …| ≤ …
  exact (near_trans (near_symm this) (near_data _ _ _ fun _ => b _)).trans (ite_one.1 FL.lev).2

open Lev in
lemma LatOK.lawX [FL] {x H n g} (h : LatOK x H n) (a : AnaB RR MM g) (b : ∀ t, |g t| ≤ 1) :
    |(Side (lam x H n) true * Side (lam x H n) false) (fun v => g (log (X true (DM * v))))
      - ∑ m ∈ range nM, nu m * g (-lv (m0 + m))| ≤ tol := by
  have := final h (test_X a F_par.2.2.1 true) (fun _ => b _) (φ := fun i t => g (lv i - (t + org)))
    (fun i => by simpa [← exp_sub] using (a.moebius F_par.2.2.1 (exp_nonneg (lv i)) le_rfl le_rfl zero_le_one (by positivity) (by simp)).shift org)
    (by simp +contextual [X, ← exp_sub])
  --> this : |∑ i ∈ range (win nL 5 - win nL 4), ∑ k ∈ range nK, lev.F i k * g (lv (win nL 4 + i) - (lv (k0 + k) + org)) - ↑(Side (lam x H n) true * Side (lam x H n) false) fun v => g (log (X true (DM * v)))| ≤ e1 + lev.norm nL 1 * (e1 + eP * ∑ k ∈ range (kHi - kLo), |lev.B (kLo + k)|)
  refine (near_trans (near_symm ?_) (near_data _ _ _ fun _ => b _)).trans (ite_one.1 FL.lev).1
  convert this using 3
  any_goals rfl
  --> ⊢ ∑ i ∈ range nM, (∑ i_1 ∈ range (win nL 5 - win nL 4), (fun i k => if k0 ≤ k ∧ k < k0 + nK then lev.F i (k - k0) else 0) i_1 (win nL 4 + i_1 + (m0 + i))) * g (-lv (m0 + i)) = ∑ i ∈ range (win nL 5 - win nL 4), ∑ k ∈ range nK, lev.F i k * g (lv (win nL 4 + i) - (lv (k0 + k) + org))
  simp only [sum_mul]
  --> ⊢ ∑ x ∈ range nM, ∑ i ∈ range (win nL 5 - win nL 4), (if k0 ≤ win nL 4 + i + (m0 + x) ∧ win nL 4 + i + (m0 + x) < k0 + nK then lev.F i (win nL 4 + i + (m0 + x) - k0) else 0) * g (-lv (m0 + x)) = …
  rw [sum_comm]
  --> ⊢ ∑ y ∈ range (win nL 5 - win nL 4), ∑ x ∈ range nM, (if k0 ≤ win nL 4 + y + (m0 + x) ∧ win nL 4 + y + (m0 + x) < k0 + nK then lev.F y (win nL 4 + y + (m0 + x) - k0) else 0) * g (-lv (m0 + x)) = …
  refine sum_congr rfl fun i mi => ?_
  --> i : ℕ;  mi : i ∈ range (win nL 5 - win nL 4)
  --> ⊢ ∑ x ∈ range nM, (if k0 ≤ win nL 4 + i + (m0 + x) ∧ win nL 4 + i + (m0 + x) < k0 + nK then lev.F i (win nL 4 + i + (m0 + x) - k0) else 0) * g (-lv (m0 + x)) = …
  simp only [ite_mul, zero_mul, ← sum_filter]
  --> ⊢ ∑ a ∈ range nM with k0 ≤ win nL 4 + i + (m0 + a) ∧ win nL 4 + i + (m0 + a) < k0 + nK, lev.F i (win nL 4 + i + (m0 + a) - k0) * g (-lv (m0 + a)) = …
  have := F_lastM
  --> this : m0 + win nL 5 ≤ k0 ∧ k0 + nK ≤ m0 + nM + win nL 4
  simp only [mem_range] at mi
  --> mi : i < win nL 5 - win nL 4
  refine sum_nbij' (fun m => win nL 4 + i + (m0 + m) - k0) (fun k => k0 + k - (win nL 4 + i + m0)) ?_ ?_ ?_ ?_ fun m k => by
    --> m : ℕ;  k : m ∈ {a ∈ range nM | k0 ≤ win nL 4 + i + (m0 + a) ∧ win nL 4 + i + (m0 + a) < k0 + nK}
    --> ⊢ lev.F i (win nL 4 + i + (m0 + m) - k0) * g (-lv (m0 + m)) = lev.F i (win nL 4 + i + (m0 + m) - k0) * g (lv (win nL 4 + i) - (lv (k0 + (win nL 4 + i + (m0 + m) - k0)) + org))
    rw [Nat.add_sub_cancel' (mem_filter.1 k).2.1]; congr 2; /-> ⊢ -lv (m0 + m) = lv (win nL 4 + i) - (lv (win nL 4 + i + (m0 + m)) + org) -/ linarith [val_add (win nL 4 + i) (m0 + m)]
  --> ⊢ ∀ a ∈ {a ∈ range nM | …}, win nL 4 + i + (m0 + a) - k0 ∈ range nK
  all_goals simp only [mem_filter, mem_range]; omega

end
end

section -- C.Soft


/-! Functions that change little when their argument is jittered. -/
noncomputable section
open Finset Real

structure Conc (J : FM ℝ) (c γ : ℝ) : Prop where
  lo : 1 - γ ≤ J.mass
  hi : J.mass ≤ 1 + γ
  up : J (fun x => exp (x - c)) ≤ 1 + γ
  dn : J (fun x => exp (c - x)) ≤ 1 + γ
def Soft (f : ℝ → ℝ) : Prop :=
  ∀ c, ∃ a b, 0 ≤ a ∧ 0 ≤ b ∧ a + b ≤ f c ∧ ∀ x, f c - a * (exp (x - c) - 1) - b * (exp (c - x) - 1) ≤ f x
lemma Soft.rev {f} (h : Soft f) (t) : Soft fun x => f (t - x) := fun c => by
  --> ⊢ ∃ a b, 0 ≤ a ∧ 0 ≤ b ∧ a + b ≤ (fun x => f (t - x)) c ∧ ∀ (x : ℝ), (fun x => f (t - x)) c - a * (rexp (x - c) - 1) - b * (rexp (c - x) - 1) ≤ (fun x => f (t - x)) x
  obtain ⟨a, b, p, q, r, s⟩ := h (t - c)
  --> a b : ℝ;  p : 0 ≤ a;  q : 0 ≤ b;  r : a + b ≤ f (t - c)
  --> s : ∀ (x : ℝ), f (t - c) - a * (rexp (x - (t - c)) - 1) - b * (rexp (t - c - x) - 1) ≤ f x
  exact ⟨b, a, q, p, by linarith, fun x => by have := s (t - x); simp only [sub_sub_sub_cancel_left] at this; /-> x : ℝ;  this : f (t - c) - a * (rexp (c - x) - 1) - b * (rexp (x - c) - 1) ≤ f (t - x)  ⊢ (fun x => f (t - x)) c - b * (rexp (x - c) - 1) - a * (rexp (c - x) - 1) ≤ (fun x => f (t - x)) x -/ linarith⟩
lemma Conc.soft {J c γ f} (h : Conc J c γ) (k : Soft f) : (1 - 3 * γ) * f c ≤ J f := by
  obtain ⟨a, b, p, q, r, s⟩ := k c
  --> a b : ℝ;  p : 0 ≤ a;  q : 0 ≤ b;  r : a + b ≤ f c
  --> s : ∀ (x : ℝ), f c - a * (rexp (x - c) - 1) - b * (rexp (c - x) - 1) ≤ f x
  refine le_trans ?_ (J.mono fun x _ => s x)
  --> ⊢ (1 - 3 * γ) * f c ≤ ↑J fun x => f c - a * (rexp (x - c) - 1) - b * (rexp (c - x) - 1)
  simp only [FM.sub, FM.cmul, FM.const]
  --> ⊢ (1 - 3 * γ) * f c ≤ J.mass * f c - a * ((↑J fun a => rexp (a - c)) - J.mass * 1) - b * ((↑J fun a => rexp (c - a)) - J.mass * 1)
  have : 0 ≤ f c := by linarith
  grw [h.up, h.dn, ← h.lo]; /-> ⊢ (1 - 3 * γ) * f c ≤ J.mass * f c - a * (1 + γ - J.mass * 1) - b * (1 + γ - (1 - γ) * 1) -/ nlinarith [h.lo, h.hi]

def lgs (x : ℝ) : ℝ := exp x / (1 + exp x)
def spl (x : ℝ) : ℝ := log (1 + exp x)
lemma lgs_pos (x) : 0 < lgs x := by unfold lgs; /-> ⊢ 0 < rexp x / (1 + rexp x) -/ positivity
lemma lgs_neg (x) : lgs (-x) = 1 - lgs x := by simp only [lgs, exp_neg]; field_simp; /-> ⊢ 1 + rexp x = (rexp x + 1) * (1 + rexp x - rexp x) -/ ring
lemma lgs_lt (x) : lgs x < 1 := by linarith [lgs_neg x, lgs_pos (-x)]
lemma lgs_le_spl (x) : lgs x ≤ spl x := le_trans (le_of_eq (by unfold lgs; field_simp; ring)) (one_sub_inv_le_log_of_pos (by positivity))
lemma spl_pos (x) : 0 < spl x := (lgs_pos x).trans_le (lgs_le_spl x)
lemma spl_le (x) : spl x ≤ exp x := (log_le_sub_one_of_pos (by positivity)).trans (by simp)
lemma spl_mono : Monotone spl := fun _ _ _ => by unfold spl; /-> ⊢ log (1 + rexp x✝²) ≤ log (1 + rexp x✝¹) -/ gcongr
lemma spl_tangent (c x) : spl c + lgs c * (x - c) ≤ spl x := by
  have := convexOn_exp.2 (x := x - c) trivial (y := 0) trivial (lgs_pos c).le (sub_nonneg.2 (lgs_lt c).le) (by ring)
  --> this : rexp (lgs c • (x - c) + (1 - lgs c) • 0) ≤ lgs c • rexp (x - c) + (1 - lgs c) • rexp 0
  simp only [smul_eq_mul, mul_zero, add_zero] at this
  --> this : rexp (lgs c * (x - c)) ≤ lgs c * rexp (x - c) + (1 - lgs c) * rexp 0
  grw [spl, spl, le_log_iff_exp_le (by positivity), exp_add, this, exp_log (by positivity), exp_sub, lgs, exp_zero]
  --> ⊢ (1 + rexp c) * (rexp c / (1 + rexp c) * (rexp x / rexp c) + (1 - rexp c / (1 + rexp c)) * 1) ≤ 1 + rexp x
  field_simp; /-> ⊢ rexp x + (1 + rexp c - rexp c) ≤ 1 + rexp x -/ linarith
lemma spl_convex {a b t : ℝ} (h : 0 ≤ t) (k : t ≤ 1) : spl (a + t * (b - a)) ≤ (1 - t) * spl a + t * spl b := by
  nlinarith [spl_tangent (a + t * (b - a)) a, spl_tangent (a + t * (b - a)) b]
lemma soft_spl : Soft spl := fun c => ⟨0, lgs c, le_rfl, (lgs_pos c).le, by simp [lgs_le_spl], fun x => by
  --> ⊢ spl c - 0 * (rexp (x - c) - 1) - lgs c * (rexp (c - x) - 1) ≤ spl x
  nlinarith [spl_tangent c x, add_one_le_exp (c - x), lgs_pos c]⟩
lemma soft_lgs : Soft lgs := fun c => ⟨0, lgs c * (1 - lgs c), le_rfl, by nlinarith [lgs_pos c, lgs_lt c], by nlinarith [lgs_pos c], fun x => by
  --> ⊢ lgs c - 0 * (rexp (x - c) - 1) - lgs c * (1 - lgs c) * (rexp (c - x) - 1) ≤ lgs x
  simp only [lgs, exp_sub]; field_simp; /-> ⊢ ((1 + rexp c) * rexp x * (rexp c ^ 2 - (1 + rexp c) * 0 * (rexp x - rexp c)) - rexp c ^ 2 * (1 + rexp c - rexp c) * (rexp c - rexp x)) * (1 + rexp x) ≤ rexp c * (1 + rexp c) ^ 2 * rexp x ^ 2 -/ nlinarith [mul_nonneg (exp_nonneg c) (sq_nonneg (exp x - exp c))]⟩
lemma Conc.lgs {J c γ} (h : Conc J c γ) (t) : J (fun x => lgs (t - x)) ≤ (1 + γ) * lgs (t - c) := by
  have (c x : ℝ) : _root_.lgs x ≤ _root_.lgs c * (_root_.lgs c + (1 - _root_.lgs c) * exp (x - c)) := by
    simp only [_root_.lgs, exp_sub]; field_simp; /-> ⊢ rexp x * (1 + rexp c) ^ 2 ≤ (1 + rexp x) * (rexp c ^ 2 + rexp x * (1 + rexp c - rexp c)) -/ nlinarith [sq_nonneg (exp x - exp c)]
  refine (J.mono fun x _ => this (t - c) _).trans ?_
  --> ⊢ (↑J fun x => _root_.lgs (t - c) * (_root_.lgs (t - c) + (1 - _root_.lgs (t - c)) * rexp (t - x - (t - c)))) ≤ (1 + γ) * _root_.lgs (t - c)
  have := lgs_pos (t - c); have := sub_pos.2 (lgs_lt (t - c))
  --> this✝ : 0 < _root_.lgs (t - c);  this : 0 < 1 - _root_.lgs (t - c)
  simp only [FM.cmul, FM.add, FM.const, sub_sub_sub_cancel_left]
  --> ⊢ _root_.lgs (t - c) * (J.mass * _root_.lgs (t - c) + (1 - _root_.lgs (t - c)) * ↑J fun a => rexp (c - a)) ≤ (1 + γ) * _root_.lgs (t - c)
  grw [h.hi, h.dn]; /-> ⊢ _root_.lgs (t - c) * ((1 + γ) * _root_.lgs (t - c) + (1 - _root_.lgs (t - c)) * (1 + γ)) ≤ (1 + γ) * _root_.lgs (t - c) -/ linarith

/-- Linear interpolation. -/
lemma conc_hat {a H t : ℝ} (h : 0 ≤ t) (k : t ≤ 1) (H0 : 0 ≤ H) (H1 : H ≤ 1) :
    Conc ((1 - t) • .pure a + t • .pure (a + H)) (a + t * H) (H ^ 2 / 4) := by
  have e (x : ℝ) (l : -1 ≤ x) (u : x ≤ 1) : exp x ≤ 1 + x + x ^ 2 := by linarith [le_of_abs_le (abs_exp_sub_one_sub_id_le (abs_le.2 ⟨l, u⟩))]
  have l := sub_nonneg.2 k
  --> l : 0 ≤ 1 - t
  have := sq_nonneg (H * (2 * t - 1))
  --> this : 0 ≤ (H * (2 * t - 1)) ^ 2
  constructor <;> simp only [FM.mass, FM.add_apply, FM.smul_apply, h, l, FM.pure_apply]
  --> ⊢ 1 - H ^ 2 / 4 ≤ (1 - t) * 1 + t * 1
  · nlinarith
  --> ⊢ (1 - t) * 1 + t * 1 ≤ 1 + H ^ 2 / 4
  · nlinarith
  --> ⊢ (1 - t) * rexp (a - (a + t * H)) + t * rexp (a + H - (a + t * H)) ≤ 1 + H ^ 2 / 4
  all_goals grw [e, e] <;> nlinarith
lemma exists_cell {a H x : ℝ} {n : ℕ} (H0 : 0 < H) (l : a ≤ x) (u : x < a + n * H) : ∃ j < n, ∃ t, 0 ≤ t ∧ t ≤ 1 ∧ x = a + j * H + t * H := by
  have p : 0 ≤ (x - a) / H := div_nonneg (by linarith) H0.le
  exact ⟨⌊(x - a) / H⌋₊, (Nat.floor_lt p).2 (by field_simp; linarith), (x - a) / H - ⌊(x - a) / H⌋₊, sub_nonneg.2 (Nat.floor_le p),
    by linarith [Nat.lt_floor_add_one ((x - a) / H)], by field_simp; /-> ⊢ x = a + H * ↑⌊(x - a) / H⌋₊ + (x - a - H * ↑⌊(x - a) / H⌋₊) -/ ring⟩

lemma cos_half_pos {R} (h : 0 ≤ R) (k : R < π) : 0 < cos (R / 2) := cos_pos_of_mem_Ioo ⟨by linarith, by linarith⟩
lemma norm_lin {R} (hR : R < π) {z : ℂ} (m : |z.im| ≤ R) : (1 + exp z.re) * cos (R / 2) ≤ ‖1 + z.exp‖ := by
  have c : cos R ≤ cos z.im := by simpa using cos_le_cos_of_nonneg_of_le_pi (abs_nonneg _) hR.le m
  refine le_of_sq_le_sq ?_ (norm_nonneg _)
  --> ⊢ ((1 + rexp z.re) * cos (R / 2)) ^ 2 ≤ ‖1 + Complex.exp z‖ ^ 2
  grw [mul_pow, cos_sq, mul_div_cancel₀ _ two_ne_zero, c, Complex.sq_norm]
  --> ⊢ (1 + rexp z.re) ^ 2 * (1 / 2 + cos z.im / 2) ≤ Complex.normSq (1 + Complex.exp z)
  simp [Complex.normSq, Complex.exp_re, Complex.exp_im, ← sq, mul_pow, sin_sq]
  --> ⊢ (1 + rexp z.re) ^ 2 * (2⁻¹ + cos z.im / 2) ≤ (1 + rexp z.re * cos z.im) ^ 2 + rexp z.re ^ 2 * (1 - cos z.im ^ 2)
  nlinarith [mul_nonneg (sq_nonneg (1 - exp z.re)) (sub_nonneg.2 (cos_le_one z.im))]
lemma ana_lgs {R} (hR : R < π) : AnaB R (1 / cos (R / 2)) lgs := by
  refine ⟨fun z => z.exp / (1 + z.exp), by simp [lgs], fun z m => ?_⟩
  --> z : ℂ;  m : |z.im| ≤ R
  --> ⊢ DifferentiableAt ℂ (fun z => Complex.exp z / (1 + Complex.exp z)) z ∧ ‖(fun z => Complex.exp z / (1 + Complex.exp z)) z‖ ≤ (fun x => 1 / cos (R / 2)) z.re
  have c := cos_half_pos ((abs_nonneg _).trans m) hR
  --> c : 0 < cos (R / 2)
  refine ⟨.div (by fun_prop) (by fun_prop) (norm_pos_iff.1 (lt_of_lt_of_le (by positivity) (norm_lin hR m))), ?_⟩
  --> ⊢ ‖(fun z => Complex.exp z / (1 + Complex.exp z)) z‖ ≤ (fun x => 1 / cos (R / 2)) z.re
  grw [norm_div, ← norm_lin hR m, Complex.norm_exp]; field_simp; /-> ⊢ rexp z.re ≤ 1 + rexp z.re -/ linarith
lemma spl_sub {x A} (h : 0 ≤ A) : 0 ≤ spl x - spl (x - A) ∧ spl x - spl (x - A) ≤ A :=
  ⟨sub_nonneg.2 (spl_mono (by linarith)), by nlinarith [spl_tangent x (x - A), lgs_lt x]⟩
lemma ana_spl {R A} (hR : R < π) (h : 0 ≤ A) : AnaB R (A + 8 + 1 / cos (R / 2)) fun x => spl x - spl (x - A) := by
  refine ⟨fun z => (1 + z.exp).log - (1 + (z - A).exp).log, fun t => ?_, fun z m => ?_⟩
  --> t : ℝ
  --> ⊢ (fun z => Complex.log (1 + Complex.exp z) - Complex.log (1 + Complex.exp (z - ↑A))) ↑t = ↑((fun x => spl x - spl (x - A)) t)
  · simp (disch := positivity) [spl, Complex.ofReal_log]
  --> z : ℂ;  m : |z.im| ≤ R
  --> ⊢ DifferentiableAt ℂ (fun z => Complex.log (1 + Complex.exp z) - Complex.log (1 + Complex.exp (z - ↑A))) z ∧ ‖(fun z => Complex.log (1 + Complex.exp z) - Complex.log (1 + Complex.exp (z - ↑A))) z‖ ≤ (fun x => A + 8 + 1 / cos (R / 2)) z.re
  have c := cos_half_pos ((abs_nonneg _).trans m) hR
  --> c : 0 < cos (R / 2)
  have k (z : ℂ) (m : |z.im| ≤ R) : 1 + z.exp ∈ Complex.slitPlane ∧ spl z.re - 1 / cos (R / 2) ≤ (1 + z.exp).log.re ∧ (1 + z.exp).log.re ≤ spl z.re := by
    have s : 1 + z.exp ∈ _ := (Ana.sector zero_le_one zero_le_one (by simp) (m.trans_lt hR) (by simp)).1
    --> s : 1 + Complex.exp z ∈ Complex.slitPlane
    rw [Complex.log_re]
    --> ⊢ … ∧ spl z.re - 1 / cos (R / 2) ≤ log ‖1 + Complex.exp z‖ ∧ log ‖1 + Complex.exp z‖ ≤ spl z.re
    refine ⟨s, ?_, log_le_log (norm_pos_iff.2 (Complex.slitPlane_ne_zero s)) (by simpa [Complex.norm_exp] using norm_add_le 1 z.exp)⟩
    --> ⊢ spl z.re - 1 / cos (R / 2) ≤ log ‖1 + Complex.exp z‖
    grw [← norm_lin hR m, log_mul (by positivity) c.ne', ← one_sub_inv_le_log_of_pos c, spl, one_div]; /-> ⊢ log (1 + rexp z.re) - (cos (R / 2))⁻¹ ≤ log (1 + rexp z.re) + (1 - (cos (R / 2))⁻¹) -/ linarith
  obtain ⟨s, a, b⟩ := k z m
  --> s : 1 + Complex.exp z ∈ Complex.slitPlane
  --> a : spl z.re - 1 / cos (R / 2) ≤ (Complex.log (1 + Complex.exp z)).re
  --> b : (Complex.log (1 + Complex.exp z)).re ≤ spl z.re
  obtain ⟨t, d, e⟩ := k (z - A) (by simpa)
  --> t : 1 + Complex.exp (z - ↑A) ∈ Complex.slitPlane
  --> d : spl (z - ↑A).re - 1 / cos (R / 2) ≤ (Complex.log (1 + Complex.exp (z - ↑A))).re
  --> e : (Complex.log (1 + Complex.exp (z - ↑A))).re ≤ spl (z - ↑A).re
  refine ⟨.sub (.clog (by fun_prop) s) (.clog (by fun_prop) t), (Complex.norm_le_abs_re_add_abs_im _).trans ?_⟩
  --> ⊢ |(… z).re| + |(… z).im| ≤ …
  have := spl_sub (x := z.re) h
  --> this : 0 ≤ spl z.re - spl (z.re - A) ∧ spl z.re - spl (z.re - A) ≤ A
  simp only [Complex.sub_re, Complex.sub_im, Complex.log_im, Complex.ofReal_re] at d e ⊢
  --> d : spl (z.re - A) - 1 / cos (R / 2) ≤ (Complex.log (1 + Complex.exp (z - ↑A))).re
  --> e : (Complex.log (1 + Complex.exp (z - ↑A))).re ≤ spl (z.re - A)
  --> ⊢ |(Complex.log (1 + Complex.exp z)).re - (Complex.log (1 + Complex.exp (z - ↑A))).re| + |(1 + Complex.exp z).arg - (1 + Complex.exp (z - ↑A)).arg| ≤ A + 8 + 1 / cos (R / 2)
  rw [add_right_comm]
  --> ⊢ … ≤ A + 1 / cos (R / 2) + 8
  exact add_le_add (abs_le.2 ⟨by linarith, by linarith⟩) (by grw [abs_sub, Complex.abs_arg_le_pi, Complex.abs_arg_le_pi, pi_le_four]; /-> ⊢ 4 + 4 ≤ 8 -/ norm_num)

end
end

section -- L.Model



/-! The model on the lattice of spacing `1 / K`, and its fixed point. -/
noncomputable section
open Finset Real Numerics Rg Lev

def cmpK (K i : ℕ) : FM ℝ := dg vB (-270) (1 / K) (321 * K) (cA i)
def lamK (K : ℕ) : FM ℝ := lam (-270) (1 / K) (321 * K)
def jit (K j : ℕ) : FM ℝ := dg vJ (-10) (1 / K) (50 * K) (phi j)
/-- An edge's Gaussian component, its cell, and minus the logarithm of its weight. -/
structure Mark where
  k : ℕ
  j : ℕ
  φ : ℝ
def muOf (K k : ℕ) : FM Mark := (FM.on (range 43008) (muK k)).bind fun j => (jit K j).map (⟨k, j, ·⟩)
def mu (K : ℕ) : FM Mark := (FM.on (range nE) eW).bind (muOf K)
def rd (K : ℕ) (x : ℝ) : ℝ := ⌊x * K⌋ / K
def InR (x : ℝ) : Prop := -210 ≤ x ∧ x ≤ 24
def recv (K : ℕ) (ν : FM ℝ) : FM ℝ := (mu K).bind fun m => ν.map fun x => rd K x - m.φ

structure KOK (K : ℕ) : Prop where
  big : (1024 : ℝ) ≤ K
  lat : 1 / K ≤ sr * stp
  ex : exp (100 / (vK + v1) / K) ≤ 1 + eY
structure NuOK (ν : FM ℝ) : Prop where
  pr : ν.Pr
  mem : ∀ x ∈ ν, InR x
  law : ∀ g, AnaB RR MM g → (∀ t, |g t| ≤ 1) → |ν g - ∑ m ∈ range nM, nu m * g (-lv (m0 + m))| ≤ tol2

def dd : ℝ := exp (lv dI)
lemma dd_pos : 0 < dd := exp_pos _
/-- Bounds on a state with `n` inputs. -/
structure Rng (n : ℕ) (v : Rg) : Prop where
  z : v.z = 1
  s : ∀ c, dd ≤ v.s c ∧ dd * v.s c ≤ v.d ∧ v.s c ≤ (n + 2) * exp 51
  d : v.d ≤ ((n + 2) * exp 51) ^ 2
lemma Rng.sp {n v} (h : Rng n v) : SP v :=
  have s (c) := dd_pos.trans_le (h.s c).1
  ⟨by simp [h.z], s _, s _, (mul_pos dd_pos (s true)).trans_le (h.s _).2.1⟩
lemma Rg.mul_it_d (v : Rg) (c a b) : (v * it c a b).d = v.d * a + v.s c * b := by cases c <;> simp
lemma Rng.mul {n v y} (h : Rng n v) (a : 0 ≤ y) (b : y ≤ exp 51) (c) : Rng (n + 1) (v * it c 1 y) := by
  obtain ⟨p, q, r⟩ := h.s c
  --> p : dd ≤ v.s c;  q : dd * v.s c ≤ v.d;  r : v.s c ≤ (↑n + 2) * rexp 51
  have := dd_pos
  --> this : 0 < dd
  refine ⟨by simp [h.z], fun e => ?_, ?_⟩ <;> rw [mul_it_d]
  --> e : Bool
  --> ⊢ dd ≤ (v * it c 1 y).s e ∧ dd * (v * it c 1 y).s e ≤ v.d * 1 + v.s c * y ∧ (v * it c 1 y).s e ≤ (↑(n + 1) + 2) * rexp 51
  · have := h.s e
    --> this : dd ≤ v.s e ∧ dd * v.s e ≤ v.d ∧ v.s e ≤ (↑n + 2) * rexp 51
    simp [h.z]; /-> ⊢ dd ≤ (if e = c then y else 0) + v.s e ∧ dd * ((if e = c then y else 0) + v.s e) ≤ v.d + v.s c * y ∧ (if e = c then y else 0) + v.s e ≤ (↑n + 1 + 2) * rexp 51 -/ split_ifs <;> refine ⟨?_, ?_, ?_⟩ <;> nlinarith
  --> ⊢ v.d * 1 + v.s c * y ≤ ((↑(n + 1) + 2) * rexp 51) ^ 2
  · grw [h.d, r, b]; push_cast; /-> ⊢ ((↑n + 2) * rexp 51) ^ 2 * 1 + (↑n + 2) * rexp 51 * rexp 51 ≤ ((↑n + 1 + 2) * rexp 51) ^ 2 -/ nlinarith [show 0 ≤ (n + 3) * exp 51 ^ 2 by positivity]
lemma Rng.succ {n v} (h : Rng n v) : Rng (n + 1) v := by simpa using h.mul le_rfl (exp_nonneg _) true

variable [FF] {K : ℕ} {ν : FM ℝ}
lemma dd_le : dd ≤ 1 := exp_le_one_iff.2 F_dum.2
lemma rng_DM : Rng 0 DM := by
  have := dd_pos; have := dd_le; have : 1 ≤ exp 51 := one_le_exp (by simp)
  constructor <;> simp [DM, Dm, lpt, exp_add, ← dd.eq_1] <;> (try constructor) <;> nlinarith
lemma Rng.bounds {n v} (h : Rng n v) (l : n ≤ 2 * NS + 2) : exp (-23.5) ≤ dd ∧ v.d ≤ exp 186.5 := by
  have : (2 * NS + 2 : ℕ) + 2 ≤ exp ((42 : ℕ) + 1 / 4) := by grw [exp_add, ← exp_one_pow, ← exp_one_gt_d9, ← add_one_le_exp, F_NS]; /-> ⊢ ↑(2 * 10 ^ 18 + 2) + 2 ≤ 2.7182818283 ^ 42 * (1 / 4 + 1) -/ norm_num
  exact ⟨exp_le_exp.2 F_dum.1, by grw [h.d, l, this, ← exp_add, ← exp_nat_mul]; /-> ⊢ rexp (↑2 * (↑42 + 1 / 4 + 51)) ≤ rexp 186.5 -/ norm_num⟩
lemma Rng.log_d {n v} (h : Rng n v) (l : n ≤ 2 * NS + 2) : -47 ≤ log v.d ∧ log v.d ≤ 186.5 := by
  obtain ⟨a, b⟩ := h.bounds l
  --> a : rexp (-23.5) ≤ dd;  b : v.d ≤ rexp 186.5
  have := dd_pos
  --> this : 0 < dd
  rw [le_log_iff_exp_le h.sp.d, log_le_iff_le_exp h.sp.d]
  --> ⊢ rexp (-47) ≤ v.d ∧ v.d ≤ rexp 186.5
  exact ⟨by grw [← (h.s true).2.1, ← (h.s true).1, ← a, ← a, ← exp_add]; norm_num, b⟩
lemma side_flip (l c f) : Side l c f = Side l (!c) fun v => f (flip v) := by
  rw [Side, Side, ← FM.pow_hom, ← FM.trial_map]; congr 3; ext
  --> ⊢ ↑(slotQ l c) f✝ = ↑((slotQ l !c).map ⇑Rg.flip) f✝
  simp only [slotQ_apply, FM.map_apply]; congr! 4; /-> x✝ : ℝ  ⊢ inp c x✝ = Rg.flip (inp (!c) x✝) -/ ext <;> simp [inp]
lemma Rng.inR {n v} (h : Rng n v) (l : n ≤ 2 * NS + 2) (c) : InR (log (X c v)) := by
  obtain ⟨a, b⟩ := h.bounds l
  --> a : rexp (-23.5) ≤ dd;  b : v.d ≤ rexp 186.5
  have := h.sp.d; have := h.sp.s c; have := dd_pos
  --> this✝¹ : 0 < v.d;  this✝ : 0 < v.s c;  this : 0 < dd
  rw [InR, le_log_iff_exp_le (h.sp.X c), log_le_iff_le_exp (h.sp.X c), X]
  --> ⊢ rexp (-210) ≤ v.s c / v.d ∧ v.s c / v.d ≤ rexp 24
  constructor
  --> ⊢ rexp (-210) ≤ v.s c / v.d
  · grw [← (h.s c).1, b, ← a, ← exp_sub]; /-> ⊢ rexp (-210) ≤ rexp (-23.5 - 186.5) -/ norm_num
  --> ⊢ v.s c / v.d ≤ rexp 24
  · grw [← (h.s c).2.1, ← a, exp_neg]; field_simp; /-> ⊢ rexp 23.5 ≤ rexp 24 -/ norm_num

lemma eY_pos : 0 < eY := F_var.2.2.2.2.2.1
lemma eY_lt : 0 < 1 - eY := sub_pos.2 F_var.2.2.2.2.2.2.1
lemma cY_pos : 0 < cY := by have := eY_pos; have := eY_lt; unfold cY; /-> this✝ : 0 < eY;  this : 0 < 1 - eY  ⊢ 0 < (1 + eY) ^ 3 / (1 - eY) -/ positivity
lemma yH_pos : 0 < yH := (fine_of F_sites.1).H0
lemma em_nonneg {k} (m : k ∈ range nE) : 0 ≤ eW k := (F_em.1 k (mem_range.1 m)).1
lemma muK_nonneg (k j) : 0 ≤ muK k j := mul_nonneg (by simp) (Gs_nonneg ..)
lemma muJ_nonneg (j) : 0 ≤ muJ j := sum_nonneg fun _ m => mul_nonneg (em_nonneg m) (muK_nonneg ..)
lemma muOf_apply (k f) : muOf K k f = ∑ j ∈ range 43008, muK k j * jit K j fun φ => f ⟨k, j, φ⟩ := by
  rw [muOf, FM.bind_apply, FM.on_apply fun _ _ => muK_nonneg ..]; /-> ⊢ ∑ a ∈ range 43008, muK k a * ↑((jit K a).map fun x => { k := k, j := a, φ := x }) f = … -/ simp only [FM.map_apply]
lemma mu_apply (f) : mu K f = ∑ k ∈ range nE, eW k * muOf K k f := by rw [mu, FM.bind_apply, FM.on_apply fun _ => em_nonneg]
lemma mu_apply' (f : ℕ → ℝ → ℝ) : mu K (fun m => f m.j m.φ) = ∑ j ∈ range 43008, muJ j * jit K j (f j) := by
  simp only [mu_apply, muOf_apply, muJ, mul_sum, sum_mul, mul_assoc]; /-> ⊢ ∑ x ∈ range nE, ∑ i ∈ range 43008, eW x * (muK x i * ↑(jit K i) fun φ => f i φ) = ∑ j ∈ range 43008, ∑ x ∈ range nE, eW x * (muK x j * ↑(jit K j) (f j)) -/ exact sum_comm
open Filter in
lemma eventually_KOK : ∀ᶠ K in atTop, KOK K := by
  have t (c : ℝ) := tendsto_const_div_atTop_nhds_zero_nat c
  --> t : ∀ (c : ℝ), Tendsto (fun n => c / ↑n) atTop (nhds 0)
  filter_upwards [eventually_ge_atTop 1024, (t 1).eventually_le_const latA.1, (t (100 / (vK + v1))).rexp.eventually_le_const (u := 1 + eY) (by simp [eY_pos])]
    with K a b c using ⟨by exact_mod_cast a, b, c⟩

namespace KOK
variable (h : KOK K)
include h
lemma pos : (0 : ℝ) < K := by linarith [h.big]
lemma latOK : LatOK (-270) (1 / K) (321 * K) := ⟨one_div_pos.2 h.pos, h.lat, F_span.1, F_span.2.trans_eq (by have := h.pos; push_cast; field_simp; /-> this : 0 < ↑K  ⊢ 51 = -270 + 321 -/ norm_num)⟩
lemma mass : (lamK K).mass ≤ 40 := h.latOK.mass
lemma fineJ : Fine vJ (2048 * π * vJ) (1 / K) eY := (fine_of F_jit.2.1).finer h.latOK.1 (by grw [← h.big]) le_rfl
lemma mem_dg {v x c a} {n : ℕ} (m : a ∈ dg v x (1 / K) (n * K) c) : x ≤ a ∧ a ≤ x + n ∧ ∃ i : ℕ, a = x + i * (1 / K) := by
  obtain ⟨i, l, rfl⟩ := _root_.mem_dg m
  --> i : ℕ;  l : i < n * K;  m : x + ↑i * (1 / ↑K) ∈ dg v x (1 / ↑K) (n * K) c
  --> ⊢ x ≤ x + ↑i * (1 / ↑K) ∧ x + ↑i * (1 / ↑K) ≤ x + ↑n ∧ ∃ i_1, x + ↑i * (1 / ↑K) = x + ↑i_1 * (1 / ↑K)
  have := h.pos
  --> this : 0 < ↑K
  exact ⟨by simp; positivity, by grw [l]; push_cast; field_simp; rfl, i, rfl⟩
lemma mem_lam : ∀ a ∈ lamK K, a ≤ 51 := FM.all_bind fun _ _ _ m => (h.mem_dg m).2.1.trans (by norm_num)
lemma rng {n v} (r : Rng n v) (c j) : ∀ w ∈ (slotQ (lamK K) c).trial ^ j, Rng (n + j) (v * w) :=
  FM.all_pow (fun j w => Rng (n + j) (v * w)) (by simpa) (fun j w r b m => by
    --> ⊢ Rng (n + (j + 1)) (v * (w * b))
    obtain m | rfl := FM.mem_trial m
    --> m : b ∈ slotQ (lamK K) c
    · obtain ⟨a, i, rfl⟩ := FM.mem_map.1 (FM.mem_smul.1 m).2
      --> a : ℝ;  i : a ∈ lamK K;  m✝ : inp c a ∈ (slotQ (lamK K) c).trial;  m : inp c a ∈ slotQ (lamK K) c
      --> ⊢ Rng (n + (j + 1)) (v * (w * inp c a))
      exact mul_assoc v .. ▸ r.mul (exp_nonneg a) (exp_le_exp.2 (h.mem_lam a i)) c
    --> m : 1 ∈ (slotQ (lamK K) c).trial  ⊢ Rng (n + (j + 1)) (v * (w * 1))
    · rw [mul_one]; exact r.succ) j
lemma rng2 : ∀ v ∈ Side (lamK K) true * Side (lamK K) false, Rng (0 + NS + NS) (DM * v) :=
  FM.all_bind fun _ a => FM.all_map fun _ b => mul_assoc DM .. ▸ h.rng (h.rng rng_DM _ _ _ a) _ _ _ b
lemma mem_muOf {k} : ∀ m ∈ muOf K k, m.k = k ∧ m.j < 43008 ∧ -10 ≤ m.φ ∧ m.φ ≤ 40 ∧ ∃ i : ℕ, m.φ = -10 + i * (1 / K) :=
  FM.all_bind fun _ a => FM.all_map fun _ m => ⟨rfl, mem_range.1 (FM.mem_on.1 a).1, by convert h.mem_dg m; /-> ⊢ 40 = -10 + ↑50 -/ norm_num⟩
lemma mem_mu : ∀ m ∈ mu K, m.k < nE ∧ m.j < 43008 ∧ -10 ≤ m.φ ∧ m.φ ≤ 40 :=
  FM.all_bind fun _ a _ m => have ⟨e, b, c, d, _⟩ := h.mem_muOf _ m; ⟨e ▸ mem_range.1 (FM.mem_on.1 a).1, b, c, d⟩
lemma rd_le (x) : rd K x ≤ x ∧ x ≤ rd K x + 1 / K := by
  rw [rd, ← add_div, div_le_iff₀ h.pos, le_div_iff₀ h.pos]; /-> ⊢ ↑⌊x * ↑K⌋ ≤ x * ↑K ∧ x * ↑K ≤ ↑⌊x * ↑K⌋ + 1 -/ exact ⟨Int.floor_le _, (Int.lt_floor_add_one _).le⟩
lemma rd_inR {x} (m : InR x) : InR (rd K x) := ⟨(le_div_iff₀ h.pos).2 (by
  --> ⊢ -210 * ↑K ≤ ↑⌊x * ↑K⌋
  exact_mod_cast Int.le_floor (z := -210 * K).2 (by push_cast; grw [m.1])), (h.rd_le x).1.trans m.2⟩
lemma conc {j} (l : j < 43008) : 1 - eY ≤ (jit K j).mass ∧ (jit K j).mass ≤ 1 + eY ∧ Conc (jit K j) (phi j) gJ := by
  obtain ⟨-, -, v, g, e, -⟩ := F_jit
  --> v : vJ ≤ 1 / 64;  g : rexp (vJ / 2) * (1 + eY) ≤ 1 + gJ;  e : eY ≤ gJ
  have := h.pos; have := h.fineJ.v0
  --> this✝ : 0 < ↑K;  this : 0 < vJ
  rify at l
  --> l : ↑j < 43008
  have a : _ ≤ (jit K j).mass := h.fineJ.mass_ge (cover_of (1 / 8) (by linarith) (by simp) (by rw [phi]; /-> ⊢ -10 + 16 * (1 / 8) ≤ -4 + ↑j * (1 / 1024) -/ linarith [j.cast_nonneg (α := ℝ)])
    (by rw [phi]; push_cast; field_simp; /-> ⊢ (-(4 * 1024) + ↑j) * 8 + 1024 * 16 ≤ 1024 * 8 * (-10 + 50) -/ linarith))
  --> a : 1 - eY ≤ (jit K j).mass
  have b : (jit K j).mass ≤ _ := h.fineJ.mass_le ..
  --> b : (jit K j).mass ≤ 1 + eY
  have c (s : ℝ) (q : s ^ 2 = 1) : jit K j (fun x => exp (s * (x - phi j))) ≤ 1 + gJ := by
    grw [← g, ← h.fineJ.theta_le (-10) (phi j + s * vJ) (50 * K), jit, dg_apply h.latOK.1, mul_sum]
    --> ⊢ ∑ k ∈ range (50 * K), 1 / ↑K * Gs vJ (-10 + ↑k * (1 / ↑K) - phi j) * rexp (s * (-10 + ↑k * (1 / ↑K) - phi j)) ≤ ∑ i ∈ range (50 * K), rexp (vJ / 2) * (1 / ↑K * Gs vJ (-10 + ↑i * (1 / ↑K) - (phi j + s * vJ)))
    refine sum_le_sum fun i _ => le_of_eq ?_
    --> i : ℕ;  x✝ : i ∈ range (50 * K)
    --> ⊢ 1 / ↑K * Gs vJ (-10 + ↑i * (1 / ↑K) - phi j) * rexp (s * (-10 + ↑i * (1 / ↑K) - phi j)) = …
    rw [mul_left_comm, mul_assoc, ← sub_sub]; congr 1
    --> ⊢ Gs vJ (-10 + ↑i * (1 / ↑K) - phi j) * … = rexp (vJ / 2) * Gs vJ (-10 + ↑i * (1 / ↑K) - phi j - s * vJ)
    generalize _ - phi j = t
    --> t : ℝ  ⊢ Gs vJ t * rexp (s * t) = rexp (vJ / 2) * Gs vJ (t - s * vJ)
    rw [Gs, Gs, div_mul_eq_mul_div, ← mul_div_assoc, ← exp_add, ← exp_add]; congr 2; field_simp; /-> ⊢ t * (-t + 2 * vJ * s) = vJ ^ 2 + -(t - vJ * s) ^ 2 -/ linear_combination vJ ^ 2 * q
  exact ⟨a, b, by linarith, by linarith, by simpa using c 1 (by simp), by simpa using c (-1) (by simp)⟩
lemma pt_dg (v x c n) (i : ℕ) : (dg v x (1 / K) n c).pt (x + i * (1 / K)) = ind (i < n) * (1 / K * Gs v (x + i * (1 / K) - c)) := by
  rw [FM.pt, dg_apply h.latOK.1]; /-> ⊢ ∑ k ∈ range n, 1 / ↑K * Gs v (x + ↑k * (1 / ↑K) - c) * ind (x + ↑k * (1 / ↑K) = x + ↑i * (1 / ↑K)) = … -/ simp [ind_eq, (Nat.cast_pos.1 h.pos).ne']

lemma pt_mu {k x} (hk : k < nE) (m : InR x) (y) (r : ℕ → ℝ) (r0 : ∀ i < nC, 0 ≤ r i) :
    (muOf K k fun m => ind (rd K x - m.φ = y)) * (1 + eY) ≤ ind (∃ i < 321 * K, y = -270 + i * (1 / K)) *
      (1 / K * cY * ∑ j ∈ range nY, yH * Gs vK (ys (j + ek k) - x) * Gs v1 (y - ys j)) := by
  have := h.pos; have := cY_pos; have := yH_pos; have := eY_pos; have := eY_lt
  --> this✝³ : 0 < ↑K;  this✝² : 0 < cY;  this✝¹ : 0 < yH;  this✝ : 0 < eY;  this : 0 < 1 - eY
  obtain ⟨vK0, v10, vJ0, -, vd, -⟩ := F_var
  --> vK0 : 0 < vK;  v10 : 0 < v1;  vJ0 : 0 < vJ;  vd : 0 < vK + v1 - vJ
  refine (le_or_gt (muOf K k fun m => ind (rd K x - m.φ = y)) 0).elim (fun l => by grw [l, zero_mul]; positivity) fun l => ?_
  --> l : 0 < ↑(muOf K k) fun m => ind (rd K x - m.φ = y)
  obtain ⟨a, ma, e⟩ := (FM.pos_iff _ (by simp)).1 l
  --> a : Mark;  ma : a ∈ muOf K k;  e : 0 < ind (rd K x - a.φ = y)
  obtain ⟨-, -, lo, hi, i, p⟩ := h.mem_muOf a ma
  --> lo : -10 ≤ a.φ;  hi : a.φ ≤ 40;  i : ℕ;  p : a.φ = -10 + ↑i * (1 / ↑K)
  rw [ind_pos_iff] at e
  --> e : rd K x - a.φ = y
  obtain ⟨x1, x2⟩ := h.rd_inR m
  --> x1 : -210 ≤ rd K x;  x2 : rd K x ≤ 24
  obtain ⟨x3, x4⟩ := h.rd_le x
  --> x3 : rd K x ≤ x;  x4 : x ≤ rd K x + 1 / ↑K
  have k1 := (F_em.1 k hk).2.1
  --> k1 : ↑(ek k) * yH ≤ 40
  have k0 : 0 ≤ ek k * yH := mul_nonneg (by simp) yH_pos.le
  have ey : y = -270 + (⌊x * K⌋ + 280 * K - i : ℤ) * (1 / K) := by rw [← e, p, rd]; push_cast; field_simp; /-> ⊢ ↑⌊x * ↑K⌋ - (-(↑K * 10) + ↑i) = -(↑K * 270) + (↑⌊x * ↑K⌋ + ↑K * 280 - ↑i) -/ ring
  generalize ⌊x * K⌋ + 280 * K - i = n at ey
  --> n : ℤ;  ey : y = -270 + ↑n * (1 / ↑K)
  have en : n = (y + 270) * K := by rw [ey]; field_simp; /-> ⊢ ↑n = -(270 * ↑K) + ↑n + 270 * ↑K -/ ring
  lift n to ℕ using by rify; /-> ⊢ 0 ≤ ↑n -/ nlinarith
  --> n : ℕ;  ey : y = -270 + ↑↑n * (1 / ↑K);  en : ↑↑n = (y + 270) * ↑K
  rw [ind_pos ⟨n, by rify at en ⊢; nlinarith, ey⟩, one_mul, muOf_apply]
  --> ⊢ (∑ j ∈ range 43008, muK k j * ↑(jit K j) fun φ => ind (rd K x - { k := k, j := j, φ := φ }.φ = y)) * (1 + eY) ≤ 1 / ↑K * cY * …
  have A := (fine_of F_jit.1).conv_le vd vJ0 (-4) (ek k * yH) a.φ 43008
  --> A : ∑ k_1 ∈ range 43008, 1 / 1024 * Gs (vK + v1 - vJ) (-4 + ↑k_1 * (1 / 1024) - ↑(ek k) * yH) * Gs vJ (a.φ - (-4 + ↑k_1 * (1 / 1024))) ≤ Gs (vK + v1 - vJ + vJ) (a.φ - ↑(ek k) * yH) * (1 + eY)
  have cv {t} (l : -251 ≤ t) (u : t ≤ 34) : Cover _ y0 yH nY t := ⟨(cover_iff.1 F_sites.2.2.1).1.trans l, by linarith [(cover_iff.1 F_sites.2.2.2).2]⟩
  --> cv : ∀ {t : ℝ}, -251 ≤ t → t ≤ 34 → Cover (vK * v1 / (vK + v1)) y0 yH nY t
  have B := (fine_of F_sites.1).conv_ge vK0 v10 (a := x - ek k * yH) (b := y) (cv (by linarith) (by linarith [m.2])) (cv (by linarith) (by linarith))
  --> B : Gs (vK + v1) (y - (x - ↑(ek k) * yH)) * (1 - eY) ≤ ∑ k_1 ∈ range nY, yH * Gs vK (y0 + ↑k_1 * yH - (x - ↑(ek k) * yH)) * Gs v1 (y - (y0 + ↑k_1 * yH))
  have C : Gs (vK + v1) (a.φ - ek k * yH) ≤ (1 + eY) * Gs (vK + v1) (y - (x - ek k * yH)) := by
    grw [← h.ex, Gs, Gs, ← mul_div_assoc, ← exp_add, show 100 / (vK + v1) / K = 200 * (1 / K) / (2 * (vK + v1)) by field_simp; norm_num, ← add_div]
    --> ⊢ rexp (-(a.φ - ↑(ek k) * yH) ^ 2 / (2 * (vK + v1))) / √(2 * π * (vK + v1)) ≤ rexp ((200 * (1 / ↑K) + -(y - (x - ↑(ek k) * yH)) ^ 2) / (2 * (vK + v1))) / √(2 * π * (vK + v1))
    have : (1 : ℝ) / K ≤ 1 := by grw [← h.big]; /-> ⊢ 1 / 1024 ≤ 1 -/ norm_num
    gcongr; rw [← e]; /-> ⊢ -(a.φ - ↑(ek k) * yH) ^ 2 ≤ 200 * (1 / ↑K) + -(rd K x - a.φ - (x - ↑(ek k) * yH)) ^ 2 -/ nlinarith
  simp only [show ∀ j : ℕ, y0 + j * yH - (x - ek k * yH) = ys (j + ek k) - x from fun j => by simp [ys]; ring] at B
  --> B : … ≤ ∑ x_1 ∈ range nY, yH * Gs vK (ys (x_1 + ek k) - x) * Gs v1 (y - (y0 + ↑x_1 * yH))
  simp only [← ys.eq_1] at B
  --> B : … ≤ ∑ x_1 ∈ range nY, yH * Gs vK (ys (x_1 + ek k) - x) * Gs v1 (y - ys x_1)
  grw [sub_add_cancel, C] at A
  --> A : … ≤ (1 + eY) * Gs (vK + v1) (y - (x - ↑(ek k) * yH)) * (1 + eY)
  grw [← B, sum_le_sum (g := fun j : ℕ => 1 / K * (1 / 1024 * Gs (vK + v1 - vJ) (-4 + j * (1 / 1024) - ek k * yH) * Gs vJ (a.φ - (-4 + j * (1 / 1024))))) fun j _ => ?_,
    ← mul_sum, A, cY]
  --> ⊢ 1 / ↑K * ((1 + eY) * Gs (vK + v1) (y - (x - ↑(ek k) * yH)) * (1 + eY)) * (1 + eY) ≤ 1 / ↑K * ((1 + eY) ^ 3 / (1 - eY)) * (Gs (vK + v1) (y - (x - ↑(ek k) * yH)) * (1 - eY))
  · field_simp; /-> ⊢ Gs (vK + v1) (y - (x - ↑(ek k) * yH)) ≤ Gs (vK + v1) (y - (x - ↑(ek k) * yH)) -/ rfl
  --> j : ℕ;  x✝ : j ∈ range 43008
  --> ⊢ (muK k j * …) ≤ 1 / ↑K * (1 / 1024 * Gs (vK + v1 - vJ) (-4 + ↑j * (1 / 1024) - ↑(ek k) * yH) * Gs vJ (a.φ - (-4 + ↑j * (1 / 1024))))
  simp only [← e, sub_right_inj]
  --> ⊢ (muK k j * ↑(jit K j) fun φ => ind (φ = a.φ)) ≤ …
  have := muK_nonneg k j
  --> this : 0 ≤ muK k j
  grw [← FM.pt, p, jit, h.pt_dg, ind_le, one_mul, mul_left_comm]; /-> ⊢ 1 / ↑K * (muK k j * Gs vJ (-10 + ↑i * (1 / ↑K) - phi j)) ≤ 1 / ↑K * (… * Gs vJ (-10 + ↑i * (1 / ↑K) - (-4 + ↑j * (1 / 1024)))) -/ rfl

/-- An inequality at each site gives one at each point of the fine lattice. -/
lemma dom {Ω : Type} (O : FM Ω) (x : Ω → ℝ) (u : ℕ → Ω → ℝ) (r : ℕ → ℝ) (hO : ∀ o ∈ O, InR (x o) ∧ ∀ k < nE, 0 ≤ u k o) (r0 : ∀ i < nC, 0 ≤ r i)
    (l : ∀ j < nY, cY * ∑ k ∈ range nE, eW k * O (fun o => Gs vK (ys (j + ek k) - x o) * u k o) ≤ ∑ i ∈ range nC, r i * gY j i) (y) :
    mu K (fun m => O fun o => ind (rd K (x o) - m.φ = y) * u m.k o) ≤ ∑ i ∈ range nC, r i * (cmpK K i).pt y := by
  have := yH_pos; have := eY_pos
  --> this✝ : 0 < yH;  this : 0 < eY
  set c := ind (∃ i < 321 * K, y = -270 + i * (1 / K)) with hc
  refine le_of_mul_le_mul_right (a := 1 + eY) ?_ (by positivity)
  --> ⊢ … * (1 + eY) ≤ (∑ i ∈ range nC, r i * (cmpK K i).pt y) * (1 + eY)
  calc _ = ∑ k ∈ range nE, eW k * O fun o => (muOf K k fun m => ind (rd K (x o) - m.φ = y)) * (1 + eY) * u k o := by
        rw [mu_apply, sum_mul]; congr! 1 with k
        --> k : ℕ;  a✝ : k ∈ range nE  ⊢ (eW k * ↑(muOf K k) …) * (1 + eY) = …
        rw [FM.congr _ fun m a => by rw [(h.mem_muOf m a).1], FM.swap]
        --> ⊢ (eW k * ↑O fun b => ↑(muOf K k) fun a => ind (rd K (x b) - a.φ = y) * u k b) * (1 + eY) = …
        simp only [FM.mulc, mul_right_comm _ (1 + eY), mul_assoc (eW k)]
    _ ≤ ∑ k ∈ range nE, eW k * O fun o => c * (1 / K * cY * ∑ j ∈ range nY, yH * Gs vK (ys (j + ek k) - x o) * Gs v1 (y - ys j)) * u k o := by
        gcongr ∑ k ∈ _, _ * FM.ex _ fun o => ?_ * _ with k a o b
        --> k : ℕ;  a : k ∈ range nE  ⊢ 0 ≤ eW k
        exacts [em_nonneg a, (hO o b).2 k (mem_range.1 a), h.pt_mu (mem_range.1 a) (hO o b).1 y r r0]
    _ = ∑ j ∈ range nY, c / K * yH * Gs v1 (y - ys j) * (cY * ∑ k ∈ range nE, eW k * O fun o => Gs vK (ys (j + ek k) - x o) * u k o) := by
        simp only [mul_sum, sum_mul, FM.sum, ← FM.cmul]; rw [sum_comm]; congr! 4; /-> a✝¹ : x✝² ∈ range nY;  a✝ : x✝¹ ∈ range nE;  x✝ : Ω  ⊢ eW x✝¹ * (c * (1 / ↑K * cY * (yH * Gs vK (ys (x✝² + ek x✝¹) - x x✝) * Gs v1 (y - ys x✝²))) * u x✝¹ x✝) = c / ↑K * yH * Gs v1 (y - ys x✝²) * (cY * (eW x✝¹ * (Gs vK (ys (x✝² + ek x✝¹) - x x✝) * u x✝¹ x✝))) -/ ring
    _ ≤ ∑ j ∈ range nY, c / K * yH * Gs v1 (y - ys j) * ∑ i ∈ range nC, r i * gY j i :=
        sum_le_sum fun j m => by grw [l j (mem_range.1 m)]
    _ = ∑ i ∈ range nC, r i * (c / K * ∑ j ∈ range nY, yH * gY j i * Gs v1 (y - ys j)) := by
        simp only [mul_sum]; rw [sum_comm]; congr! 2; /-> a✝¹ : x✝¹ ∈ range nC;  a✝ : x✝ ∈ range nY  ⊢ c / ↑K * yH * Gs v1 (y - ys x✝) * (r x✝¹ * gY x✝ x✝¹) = r x✝¹ * (c / ↑K * (yH * gY x✝ x✝¹ * Gs v1 (y - ys x✝))) -/ ring
    _ ≤ _ := by
        rw [sum_mul]; refine sum_le_sum fun i m => ?_
        --> i : ℕ;  m : i ∈ range nC
        --> ⊢ r i * (c / ↑K * ∑ j ∈ range nY, yH * gY j i * Gs v1 (y - ys j)) ≤ r i * (cmpK K i).pt y * (1 + eY)
        rw [mul_assoc]; refine mul_le_mul_of_nonneg_left ?_ (r0 i (mem_range.1 m))
        --> ⊢ c / ↑K * ∑ j ∈ range nY, yH * gY j i * Gs v1 (y - ys j) ≤ (cmpK K i).pt y * (1 + eY)
        by_cases e : ∃ i < 321 * K, y = -270 + i * (1 / K)
        --> e : ∃ i < 321 * K, y = -270 + ↑i * (1 / ↑K)
        · rw [hc, ind_pos e]; obtain ⟨n, a, rfl⟩ := e
          --> n : ℕ;  a : n < 321 * K;  hc : c = ind (∃ i < 321 * K, -270 + ↑n * (1 / ↑K) = -270 + ↑i * (1 / ↑K))
          --> ⊢ 1 / ↑K * ∑ j ∈ range nY, yH * gY j i * Gs v1 (-270 + ↑n * (1 / ↑K) - ys j) ≤ (cmpK K i).pt (-270 + ↑n * (1 / ↑K)) * (1 + eY)
          rw [cmpK, h.pt_dg, ind_pos a, one_mul, mul_assoc]; gcongr
          --> ⊢ … ≤ Gs vB (-270 + ↑n * (1 / ↑K) - cA i) * (1 + eY)
          exact ((fine_of F_sites.2.1).conv_le F_var.2.2.2.1 F_var.2.1 ..).trans (by simp)
        --> e : ¬∃ i < 321 * K, y = -270 + ↑i * (1 / ↑K)
        · have := (cmpK K i).pt_nonneg y; rw [hc, ind_neg e]; simp; /-> this : 0 ≤ (cmpK K i).pt y  ⊢ 0 ≤ (cmpK K i).pt y * (1 + eY) -/ positivity
end KOK

lemma window_le (t : ℝ) : ∑ k ∈ range nE, eW k * Gs vK (t + ek k * yH) ≤ wS := by
  rcases (range nE).eq_empty_or_nonempty with e | e
  --> e : range nE = ∅
  · simp [e, F_em.2.le]
  --> e : (range nE).Nonempty
  obtain ⟨k, m, l⟩ := exists_min_image _ (fun k => (t + ek k * yH) ^ 2) e
  --> k : ℕ;  m : k ∈ range nE;  l : ∀ x' ∈ range nE, (t + ↑(ek k) * yH) ^ 2 ≤ (t + ↑(ek x') * yH) ^ 2
  refine le_trans (sum_le_sum fun j n => mul_le_mul_of_nonneg_left (Gs_anti F_var.1 ?_) (em_nonneg n)) (F_em.1 k (mem_range.1 m)).2.2.2
  --> j : ℕ;  n : j ∈ range nE  ⊢ ((↑(ek j) - ↑(ek k)) * yH / 2) ^ 2 ≤ (t + ↑(ek j) * yH) ^ 2
  nlinarith [l j n, sq_nonneg (2 * t + ek j * yH + ek k * yH)]

namespace NuOK
variable (h : NuOK ν) {g : ℝ → ℝ} {c : ℝ}
include h
lemma one (p : 0 < c) (a : AnaB RR (MM * c) g) (b : ∀ t, |g t| ≤ c) : |ν g - ∑ m ∈ range nM, nu m * g (-lv (m0 + m))| ≤ c * tol2 := by
  convert near_mul' (h.law (g · * c⁻¹) ((a.mul (.const' (by positivity))).le fun _ => by field_simp; /-> ⊢ MM ≤ MM -/ rfl)
    fun t => by grw [abs_mul, b]; simp [abs_of_pos p, p.ne']) p.le using 3
  --> ⊢ ↑ν g = c * ↑ν fun x => g x * c⁻¹
  · rw [FM.mulc]; /-> ⊢ ↑ν g = c * (↑ν g * c⁻¹) -/ field_simp
  --> ⊢ ∑ m ∈ range nM, nu m * g (-lv (m0 + m)) = c * ∑ m ∈ range nM, nu m * (g (-lv (m0 + m)) * c⁻¹)
  · rw [mul_sum]; congr! 1; /-> x✝ : ℕ;  a✝ : x✝ ∈ range nM  ⊢ nu x✝ * g (-lv (m0 + x✝)) = c * (nu x✝ * (g (-lv (m0 + x✝)) * c⁻¹)) -/ field_simp
lemma two (p : 0 < c) (a : AnaB RR (MM * c) g) (b : ∀ t, |g t| ≤ c) :
    |ν (fun x => ν fun y => g (y + x)) - ∑ m ∈ range (2 * nM), nu2 m * g (hv m)| ≤ c * tol3 := by
  have A := h.pr.sub fun x _ => h.one p (a.shift x) fun _ => b _
  --> A : |(↑ν fun x => ↑ν fun t => g (t + x)) - ↑ν fun x => ∑ m ∈ range nM, nu m * g (-lv (m0 + m) + x)| ≤ c * tol2
  have B := near_sum (s := range nM) fun m _ => near_mul (h.one p (a.shift (-lv (m0 + m))) fun _ => b _) (nu m)
  --> B : |(∑ i ∈ range nM, nu i * ↑ν fun t => g (t + -lv (m0 + i))) - ∑ i ∈ range nM, nu i * ∑ m ∈ range nM, nu m * g (-lv (m0 + m) + -lv (m0 + i))| ≤ ∑ i ∈ range nM, |nu i| * (c * tol2)
  simp only [FM.sum, FM.cmul, add_comm (-lv _)] at A
  --> A : |(↑ν fun x => ↑ν fun t => g (t + x)) - ∑ x ∈ range nM, nu x * ↑ν fun a => g (a + -lv (m0 + x))| ≤ c * tol2
  convert near_trans A B using 1
  --> ⊢ … = |(↑ν fun x => ↑ν fun t => g (t + x)) - ∑ i ∈ range nM, nu i * ∑ m ∈ range nM, nu m * g (-lv (m0 + m) + -lv (m0 + i))|
  · congr 2
    --> ⊢ ∑ m ∈ range (2 * nM), nu2 m * g (hv m) = ∑ i ∈ range nM, nu i * ∑ m ∈ range nM, nu m * g (-lv (m0 + m) + -lv (m0 + i))
    simp only [nu2, sum_mul, mul_sum, ite_mul, zero_mul]
    --> ⊢ (∑ m ∈ range (2 * nM), ∑ x ∈ range nM, if x ≤ m ∧ m < x + nM then nu x * nu (m - x) * g (hv m) else 0) = ∑ x ∈ range nM, ∑ i ∈ range nM, nu x * (nu i * g (-lv (m0 + i) + -lv (m0 + x)))
    rw [sum_comm]
    --> ⊢ (∑ y ∈ range nM, ∑ x ∈ range (2 * nM), if y ≤ x ∧ x < y + nM then nu y * nu (x - y) * g (hv x) else 0) = …
    refine sum_congr rfl fun a m => ?_
    --> a : ℕ;  m : a ∈ range nM
    --> ⊢ (∑ x ∈ range (2 * nM), if a ≤ x ∧ x < a + nM then nu a * nu (x - a) * g (hv x) else 0) = ∑ i ∈ range nM, nu a * (nu i * g (-lv (m0 + i) + -lv (m0 + a)))
    rw [← sum_filter, show {m ∈ range (2 * nM) | a ≤ m ∧ m < a + nM} = Ico a (a + nM) by ext; simp at m ⊢; omega, sum_Ico_eq_sum_range]
    --> ⊢ ∑ k ∈ range (a + nM - a), nu a * nu (a + k - a) * g (hv (a + k)) = …
    simp [mul_assoc, hv, lv]; congr! 4; /-> a✝ : x✝ ∈ range nM  ⊢ -(↑m0 * stp) + -org - (org + (↑m0 + (↑a + ↑x✝)) * stp) = -((↑m0 + ↑x✝) * stp) + -org + (-((↑m0 + ↑a) * stp) + -org) -/ ring
  --> ⊢ c * tol3 = c * tol2 + ∑ i ∈ range nM, |nu i| * (c * tol2)
  · rw [← sum_mul, tol3]; /-> ⊢ c * (tol2 * (1 + ∑ m ∈ range nM, |nu m|)) = c * tol2 + (∑ i ∈ range nM, |nu i|) * (c * tol2) -/ ring
lemma site {j} (l : j < nY) : (1 + eY) * cY * ∑ k ∈ range nE, eW k * ν (fun x => Gs vK (ys (j + ek k) - x)) ≤ lamY j := by
  have b (x) : ∑ k ∈ range nE, eW k * Gs vK (x - ys (j + ek k)) ≤ wS := by
    convert window_le (ys j - x) using 3; rw [Gs_comm]; simp [ys]; /-> a✝ : x✝ ∈ range nE  ⊢ Gs vK (y0 + (↑j + ↑(ek x✝)) * yH - x) = Gs vK (y0 + ↑j * yH - x + ↑(ek x✝) * yH) -/ ring_nf
  have p (x) : 0 ≤ ∑ k ∈ range nE, eW k * Gs vK (x - ys (j + ek k)) := sum_nonneg fun _ m => mul_nonneg (em_nonneg m) (Gs_nonneg ..)
  have := le_of_abs_le <| h.one F_em.2 ((Ana.sum (range nE) fun k m => (Ana.const' (em_nonneg m)).mul (.gauss F_var.1 (ys (j + ek k)))).le fun x => by
    --> x : ℝ  ⊢ ∑ i ∈ range nE, eW i * (rexp (RR ^ 2 / (2 * vK)) * Gs vK (x - ys (j + ek i))) ≤ MM * wS
    simp only [mul_left_comm (eW _)]; have := F_em.2; grw [← mul_sum, b, F_var.2.2.2.2.2.2.2.1]) fun x => (abs_of_nonneg (p x)).trans_le (b x)
  --> this : (↑ν fun t => ∑ i ∈ range nE, eW i * Gs vK (t - ys (j + ek i))) - ∑ m ∈ range nM, nu m * ∑ i ∈ range nE, eW i * Gs vK (-lv (m0 + m) - ys (j + ek i)) ≤ wS * tol2
  simp only [FM.sum, FM.cmul, Gs_comm vK _ (ys _), mul_sum, mul_left_comm (nu _)] at this
  --> this : (∑ x ∈ range nE, eW x * ↑ν fun a => Gs vK (ys (j + ek x) - a)) - ∑ x ∈ range nM, ∑ x_1 ∈ range nE, eW x_1 * (nu x * Gs vK (ys (j + ek x_1) - -lv (m0 + x))) ≤ wS * tol2
  rw [sum_comm, sub_le_iff_le_add'] at this
  --> this : … ≤ ∑ y ∈ range nE, ∑ x ∈ range nM, eW y * (nu x * Gs vK (ys (j + ek y) - -lv (m0 + x))) + wS * tol2
  simp only [← mul_sum] at this
  --> this : … ≤ ∑ x ∈ range nE, eW x * ∑ i ∈ range nM, nu i * Gs vK (ys (j + ek x) - -lv (m0 + i)) + wS * tol2
  exact le_trans (mul_le_mul_of_nonneg_left this (by have := eY_pos; have := cY_pos; positivity)) (F_sup j l)
lemma super (k : KOK K) (y) : (1 + eY) * (recv K ν).pt y ≤ (lamK K).pt y := by
  have := eY_pos
  --> this : 0 < eY
  have := k.dom ν id (fun _ _ => 1 + eY) cm (fun x m => ⟨h.mem x m, fun _ _ => by positivity⟩) (fun i m => (F_comp i m).1)
    (fun j l => le_trans (by simp only [FM.mulc, ← mul_assoc, ← sum_mul, id]; linarith) (h.site l)) y
  --> this : (↑(mu K) fun m => ↑ν fun o => ind (rd K (id o) - m.φ = y) * (1 + eY)) ≤ ∑ i ∈ range nC, cm i * (cmpK K i).pt y
  simp only [FM.mulc] at this
  --> this : (↑(mu K) fun a => ↑ν fun a_1 => ind (rd K (id a_1) - a.φ = y)) * (1 + eY) ≤ …
  rwa [mul_comm, lamK, FM.pt, FM.pt, lam_apply]
lemma super' (k : KOK K) (y) : (recv K ν).pt y ≤ (lamK K).pt y := by nlinarith [h.super k y, eY_pos, (recv K ν).pt_nonneg y]
lemma mass_recv : (recv K ν).mass = (mu K).mass := (mu K).congr' fun _ => h.pr.1
lemma mass_mu (k : KOK K) : (mu K).mass ≤ 40 := by
  grw [← h.mass_recv, ← k.mass]; /-> ⊢ (recv K ν).mass ≤ (lamK K).mass -/ exact FM.le_of_pt (by simp [h.super' k])
end NuOK

end
end

section -- C.Pool


/-! A configuration model. Independent vertices put slots in a pool, and then independent edges each draw two slots of given classes. -/
noncomputable section
open Finset Real Classical

namespace FM
variable {S α : Type} {K K' : S → FM S} {s : S} {f : S → ℝ} {m : ℕ}
def iter (K : S → FM S) : ℕ → S → FM S
  | 0, s => pure s
  | m + 1, s => (K s).bind (iter K m)
def Comm (K K' : S → FM S) : Prop := ∀ s f, K s (K' · f) = K' s (K · f)
lemma Comm.symm (h : Comm K K') : Comm K' K := fun s f => (h s f).symm
lemma Comm.iter (h : Comm K K') (m) : Comm (iter K m) K' := by
  induction m with
  --> ⊢ Comm (FM.iter K 0) K'
  | zero => exact fun _ _ => rfl
  --> ih : Comm (FM.iter K m) K'  ⊢ Comm (FM.iter K (m + 1)) K'
  | succ m ih => intro s f; /-> s : S;  f : S → ℝ  ⊢ (↑(FM.iter K (m + 1) s) fun x => ↑(K' x) f) = ↑(K' s) fun x => ↑(FM.iter K (m + 1) x) f -/ simp only [FM.iter, bind_apply, ih _ f, h s]
lemma sub_le {μ : FM S} {c} (h : μ.mass ≤ 1) (c0 : 0 ≤ c) (k : ∀ a ∈ μ, f a ≤ c) : μ f ≤ c := by grw [μ.le_mass k, h, one_mul]
lemma sub_abs {μ : FM S} {c} (h : μ.mass ≤ 1) (c0 : 0 ≤ c) (k : ∀ a ∈ μ, |f a| ≤ c) : |μ f| ≤ c := by grw [μ.abs_mass k, h, one_mul]
lemma sub_bind {μ : FM α} {k : α → FM S} (h : μ.mass ≤ 1) (l : ∀ a, (k a).mass ≤ 1) : (μ.bind k).mass ≤ 1 :=
  sub_le (μ := μ) h zero_le_one fun a _ => l a
lemma sub_iter (h : ∀ s, (K s).mass ≤ 1) (m s) : (iter K m s).mass ≤ 1 := by
  induction m generalizing s with
  --> ⊢ (iter K 0 s).mass ≤ 1
  | zero => exact le_rfl
  --> ih : ∀ (s : S), (iter K m s).mass ≤ 1  ⊢ (iter K (m + 1) s).mass ≤ 1
  | succ m ih => exact sub_bind (h s) ih
def mix (t : ℝ) (μ ν : FM S) : FM S := (1 - t) • μ + t • ν
variable {μ ν : FM S} {t : ℝ}
lemma mix_apply (h : t ∈ Set.Icc 0 1) : mix t μ ν f = (1 - t) * μ f + t * ν f := by simp [mix, smul_apply, h.1, h.2]
lemma mem_mix (h : s ∈ mix t μ ν) : s ∈ μ ∨ s ∈ ν := by simp [mix] at h; /-> h : t < 1 ∧ s ∈ μ ∨ 0 < t ∧ s ∈ ν -/ tauto
lemma mix_le (h : t ∈ Set.Icc 0 1) {c} (a : μ f ≤ c) (b : ν f ≤ c) : mix t μ ν f ≤ c := by rw [mix_apply h]; /-> ⊢ (1 - t) * ↑μ f + t * ↑ν f ≤ c -/ nlinarith [h.1, h.2]
lemma hasDerivWithin (μ : FM S) {F : ℝ → S → ℝ} {U} (h : ∀ a, HasDerivWithinAt (F · a) (f a) U t) :
    HasDerivWithinAt (fun t => μ (F t)) (μ f) U t := by
  simp only [eq_sum μ]; /-> ⊢ HasDerivWithinAt (fun t => ∑ a ∈ μ.supp, μ.pt a * F t a) (∑ a ∈ μ.supp, μ.pt a * f a) U t -/ exact HasDerivWithinAt.fun_sum fun a _ => (h a).const_mul _
lemma iter_deriv (K : ℝ → S → FM S) (h : ∀ t ∈ Set.Icc 0 1, ∀ s f, K t s f = K 0 s f + t * (K 1 s f - K 0 s f)) (ht : t ∈ Set.Icc 0 1)
    (c0 : Comm (K t) (K 0)) (c1 : Comm (K t) (K 1)) (m : ℕ) (s) :
    HasDerivWithinAt (fun t => iter (K t) m s f) (m * iter (K t) (m - 1) s fun s => K 1 s f - K 0 s f) (Set.Icc 0 1) t := by
  induction m generalizing s with
  --> ⊢ HasDerivWithinAt (fun t => ↑(iter (K t) 0 s) f) (↑0 * ↑(iter (K t) (0 - 1) s) fun s => ↑(K 1 s) f - ↑(K 0 s) f) (Set.Icc 0 1) t
  | zero => simpa [iter] using hasDerivWithinAt_const ..
  | succ m ih =>
    --> ih : ∀ (s : S), HasDerivWithinAt (fun t => ↑(iter (K t) m s) f) (↑m * ↑(iter (K t) (m - 1) s) fun s => ↑(K 1 s) f - ↑(K 0 s) f) (Set.Icc 0 1) t
    --> ⊢ HasDerivWithinAt (fun t => ↑(iter (K t) (m + 1) s) f) (↑(m + 1) * ↑(iter (K t) (m + 1 - 1) s) fun s => ↑(K 1 s) f - ↑(K 0 s) f) (Set.Icc 0 1) t
    have d (u) := (K u s).hasDerivWithin ih
    --> d : ∀ (u : ℝ), HasDerivWithinAt (fun t => ↑(K u s) fun a => ↑(iter (K t) m a) f) (↑(K u s) fun a => ↑m * ↑(iter (K t) (m - 1) a) fun s => ↑(K 1 s) f - ↑(K 0 s) f) (Set.Icc 0 1) t
    refine (((d 0).add ((hasDerivWithinAt_id ..).mul ((d 1).sub (d 0)))).congr_of_mem (fun u k => h u k ..) ht).congr_deriv ?_
    --> ⊢ (↑(K 0 s) fun a => ↑m * ↑(iter (K t) (m - 1) a) fun s => ↑(K 1 s) f - ↑(K 0 s) f) + (1 * ((fun t => ↑(K 1 s) fun a => ↑(iter (K t) m a) f) - fun t => ↑(K 0 s) fun a => ↑(iter (K t) m a) f) t + t * ((↑(K 1 s) fun a => ↑m * ↑(iter (K t) (m - 1) a) fun s => ↑(K 1 s) f - ↑(K 0 s) f) - ↑(K 0 s) fun a => ↑m * ↑(iter (K t) (m - 1) a) fun s => ↑(K 1 s) f - ↑(K 0 s) f)) = ↑(m + 1) * …
    rw [add_left_comm, ← h t ht, cmul]
    --> ⊢ (… + ↑m * ↑(K t s) fun a => …) = …
    simp only [Pi.sub_apply, ← c0.iter m s, ← c1.iter m s, ← sub]
    --> ⊢ ((1 * ↑(iter (K t) m s) fun a => ↑(K 1 a) f - ↑(K 0 a) f) + ↑m * ↑(K t s) fun a => ↑(iter (K t) (m - 1) a) fun a => ↑(K 1 a) f - ↑(K 0 a) f) = ↑(m + 1) * ↑(iter (K t) (m + 1 - 1) s) fun a => ↑(K 1 a) f - ↑(K 0 a) f
    cases m <;> simp [iter]; ring
lemma exp_le {μ : FM S} {l B : ℝ} (h : ∀ a ∈ μ, |f a| ≤ B) (k : |l| * B ≤ 1) :
    μ (fun a => exp (l * f a) - 1) ≤ l * μ f + μ.mass * (|l| * B) ^ 2 := by
  rw [← cmul, ← const, ← add]
  --> ⊢ (↑μ fun a => rexp (l * f a) - 1) ≤ ↑μ fun a => l * f a + (|l| * B) ^ 2
  refine μ.mono fun a m => ?_
  --> a : S;  m : a ∈ μ  ⊢ rexp (l * f a) - 1 ≤ l * f a + (|l| * B) ^ 2
  have : |l * f a| ≤ |l| * B := by grw [abs_mul, h a m]
  grw [← this, sq_abs]
  --> ⊢ rexp (l * f a) - 1 ≤ l * f a + (l * f a) ^ 2
  linarith [(_root_.abs_le.1 (abs_exp_sub_one_sub_id_le (this.trans k))).2]
lemma leibniz {M : Type} [CommMonoid M] [DecidableEq α] (P : α → FM M) {a : M → ℝ} (h : ∀ x y, a (x * y) = a x + a y) (U : Finset α) (f : M → ℝ) :
    (∏ v ∈ U, P v) (fun s => a s * f s) = ∑ v ∈ U, P v fun s => a s * (∏ u ∈ U.erase v, P u) fun t => f (s * t) := by
  induction U using Finset.induction generalizing f with
  --> ⊢ (↑(∏ v ∈ ∅, P v) fun s => a s * f s) = ∑ v ∈ ∅, ↑(P v) fun s => a s * ↑(∏ u ∈ ∅.erase v, P u) fun t => f (s * t)
  | empty => simp [show a 1 = 0 by simpa using h 1 1]
  | insert v U n ih =>
    --> v : α;  n : v ∉ U
    --> ih : ∀ (f : M → ℝ), (↑(∏ v ∈ U, P v) fun s => a s * f s) = ∑ v ∈ U, ↑(P v) fun s => a s * ↑(∏ u ∈ U.erase v, P u) fun t => f (s * t)
    --> ⊢ (↑(∏ v ∈ insert v U, P v) fun s => a s * f s) = ∑ v_1 ∈ insert v U, ↑(P v_1) fun s => a s * ↑(∏ u ∈ (insert v U).erase v_1, P u) fun t => f (s * t)
    simp only [prod_insert n, sum_insert n, erase_insert n, mul_apply, h, add_mul, add, cmul, ih, sum]
    --> ⊢ ((↑(P v) fun a_1 => a a_1 * ↑(∏ v ∈ U, P v) fun a => f (a_1 * a)) + ∑ i ∈ U, ↑(P v) fun a_1 => ↑(P i) fun s => a s * ↑(∏ v ∈ U.erase i, P v) fun t => f (a_1 * (s * t))) = (↑(P v) fun a_1 => a a_1 * ↑(∏ v ∈ U, P v) fun a => f (a_1 * a)) + ∑ v_1 ∈ U, ↑(P v_1) fun s => a s * ↑(∏ v ∈ (insert v U).erase v_1, P v) fun t => f (s * t)
    congr! 2 with u m
    --> u : α;  m : u ∈ U
    --> ⊢ (↑(P v) fun a_1 => ↑(P u) fun s => a s * ↑(∏ v ∈ U.erase u, P v) fun t => f (a_1 * (s * t))) = ↑(P u) fun s => a s * ↑(∏ v ∈ (insert v U).erase u, P v) fun t => f (s * t)
    rw [erase_insert_of_ne (by grind), prod_insert (by simp [n]), swap]
    --> ⊢ (↑(P u) fun b => ↑(P v) fun a_1 => a b * ↑(∏ v ∈ U.erase u, P v) fun t => f (a_1 * (b * t))) = ↑(P u) fun s => a s * ↑(P v * ∏ x ∈ U.erase u, P x) fun t => f (s * t)
    simp only [mul_apply, cmul, mul_left_comm]
end FM

@[ext] structure St (I C G : Type) where
  p : I → C → ℕ
  g : G
/-- An edge. An end of class `none` goes to a uniformly random place and takes no slot. -/
structure Node (I C G : Type) where
  c : Option C
  d : Option C
  obs : I → I → G

namespace St
variable {I C G : Type} [CommMonoid G]
@[simps] instance instMul : Mul (St I C G) := ⟨fun s t => ⟨s.p + t.p, s.g * t.g⟩⟩
@[simps] instance instOne : One (St I C G) := ⟨⟨0, 1⟩⟩
instance instCommMonoid : CommMonoid (St I C G) where
  mul_assoc _ _ _ := St.ext (add_assoc ..) (mul_assoc ..)
  mul_comm _ _ := St.ext (add_comm ..) (mul_comm ..)
  one_mul _ := St.ext (zero_add _) (one_mul _)
  mul_one _ := St.ext (add_zero _) (mul_one _)
@[simps] def slot (v : I) (c : Option C) : St I C G := ⟨fun u d => if c = some d ∧ u = v then 1 else 0, 1⟩
@[simps] def put (s : St I C G) (g : G) : St I C G := ⟨s.p, s.g * g⟩
@[simps] def rm (c : Option C) (v : I) (s : St I C G) : St I C G := ⟨s.p - (slot (G := G) v c).p, s.g⟩
def num (c : Option C) (s : St I C G) (v : I) : ℝ := (c.elim 1 (s.p v) : ℕ)
variable [Fintype I] {s t : St I C G} {c d : Option C} {x : C} {u v : I} {k : I → St I C G → ℝ} {f : St I C G → ℝ}
def cnt (c : Option C) (s : St I C G) : ℝ := ∑ v, num c s v
def pick (c : Option C) (s : St I C G) : FM I := .on univ fun v => num c s v / cnt c s
def D (c : Option C) (k : I → St I C G → ℝ) (s : St I C G) : ℝ := pick c s fun v => k v (rm c v s)

@[simp] lemma num_nonneg : 0 ≤ num c s v := Nat.cast_nonneg _
@[simp] lemma cnt_nonneg : 0 ≤ cnt c s := sum_nonneg (by simp)
lemma num_le : num c s v ≤ cnt c s := single_le_sum (by simp) (mem_univ v)
lemma pick_apply {f} : pick c s f = (∑ v, num c s v * f v) / cnt c s := by
  rw [pick, FM.on_apply fun _ _ => div_nonneg num_nonneg cnt_nonneg]; /-> ⊢ ∑ a, num c s a / cnt c s * f a = (∑ v, num c s v * f v) / cnt c s -/ simp [sum_div, div_mul_eq_mul_div]
lemma cnt_pick {f} : cnt c s * pick c s f = ∑ v, num c s v * f v := by
  rw [pick_apply]
  --> ⊢ cnt c s * ((∑ v, num c s v * f v) / cnt c s) = ∑ v, num c s v * f v
  exact mul_div_cancel_of_imp' fun h => sum_eq_zero fun v _ => by simp [(h ▸ num_le).antisymm (num_nonneg (c := c) (s := s) (v := v))]
lemma pick_mass : (pick c s).mass = cnt c s / cnt c s := by simp [FM.mass, pick_apply, cnt]
lemma pick_le : (pick c s).mass ≤ 1 := pick_mass.trans_le (div_self_le_one _)
lemma mem_pick (h : v ∈ pick c s) : num c s v ≠ 0 := fun e => by simp [pick, e] at h
@[simp] lemma rm_none : rm none v s = s := by ext <;> simp
@[simp] lemma pick_put {g} : pick c (put s g) = pick c s := rfl
@[simp] lemma cnt_put {g} : cnt c (put s g) = cnt c s := rfl
@[simp] lemma rm_put {g} : rm c v (put s g) = put (rm c v s) g := rfl
lemma num_mul : num (some x) (s * t) v = num x s v + num x t v := by simp [num]
lemma cnt_mul : cnt (some x) (s * t) = cnt x s + cnt x t := by simp [cnt, num_mul, sum_add_distrib]
@[simp] lemma cnt_one : cnt (some x) (1 : St I C G) = 0 := by simp [cnt, num]
lemma cnt_slot : cnt (some x) (slot v c : St I C G) = ind (c = x) := by by_cases h : c = x <;> simp [cnt, num, h]
lemma slot_rm (h : num c s v ≠ 0) : slot v c * rm c v s = s := by ext <;> simp; simp [num] at h; /-> x✝ : C;  h : ¬c.elim 1 (s.p v) = 0  ⊢ (if c = some x✝ ∧ x✝¹ = v then 1 else 0) + (s.p x✝¹ x✝ - if c = some x✝ ∧ x✝¹ = v then 1 else 0) = s.p x✝¹ x✝ -/ grind
lemma rm_slot : rm c v (slot v c * s) = s := by ext <;> simp
lemma rm_mul (h : num c s v ≠ 0) : rm c v (t * s) = t * rm c v s := by
  nth_rw 1 [← slot_rm h]; /-> ⊢ rm c v (t * (slot v c * rm c v s)) = t * rm c v s -/ rw [mul_left_comm, rm_slot]
lemma cnt_rm (h : num c s v ≠ 0) : cnt (some x) (rm c v s) = cnt x s - ind (c = x) := by
  nth_rw 2 [← slot_rm h]; rw [cnt_mul, cnt_slot]; /-> ⊢ cnt (some x) (rm c v s) = ind (c = some x) + cnt (some x) (rm c v s) - ind (c = some x) -/ ring

lemma D_comm (k : I → I → St I C G → ℝ) : D c (fun u => D d (k u)) s = D d (fun v => D c (k · v)) s := by
  have e (c d u v) (y : ℝ) : num c s u * (num d (rm c u s) v * y / cnt d (rm c u s)) / cnt c s =
      num c s u * num d (rm c u s) v * y / (cnt c s * (cnt d s - ind (c = d ∧ d ≠ none))) := by
    by_cases h : num c s u = 0
    --> h : num c s u = 0
    · simp [h]
    --> h : ¬num c s u = 0
    rw [show cnt d (rm c u s) = cnt d s - ind (c = d ∧ d ≠ none) by cases d; simp [cnt, num]; simp [cnt_rm h], ← div_div]; /-> ⊢ num c s u * (num d (rm c u s) v * y / (cnt d s - ind (c = d ∧ d ≠ none))) / cnt c s = num c s u * num d (rm c u s) v * y / cnt c s / (cnt d s - ind (c = d ∧ d ≠ none)) -/ ring
  simp only [D, pick_apply, sum_div, mul_sum, e]
  --> ⊢ ∑ x, ∑ x_1, num c s x * num d (rm c x s) x_1 * k x x_1 (rm d x_1 (rm c x s)) / (cnt c s * (cnt d s - ind (c = d ∧ d ≠ none))) = ∑ x, ∑ x_1, num d s x * num c (rm d x s) x_1 * k x_1 x (rm c x_1 (rm d x s)) / (cnt d s * (cnt c s - ind (d = c ∧ c ≠ none)))
  rw [sum_comm]
  --> ⊢ ∑ y, ∑ x, num c s x * num d (rm c x s) y * k x y (rm d y (rm c x s)) / … = …
  refine sum_congr rfl fun v _ => sum_congr rfl fun u _ => ?_
  --> v : I;  x✝¹ : v ∈ univ;  u : I;  x✝ : u ∈ univ
  --> ⊢ num c s u * num d (rm c u s) v * k u v (rm d v (rm c u s)) / … = num d s v * num c (rm d v s) u * k u v (rm c u (rm d v s)) / …
  congr 1
  --> ⊢ num c s u * num d (rm c u s) v * k u v (rm d v (rm c u s)) = num d s v * num c (rm d v s) u * k u v (rm c u (rm d v s))
  · congr 1
    --> ⊢ num c s u * num d (rm c u s) v = num d s v * num c (rm d v s) u
    · simp only [num]; norm_cast; cases c <;> cases d <;> simp; /-> val✝¹ val✝ : C  ⊢ s.p u val✝¹ * (s.p v val✝ - if val✝¹ = val✝ ∧ v = u then 1 else 0) = s.p v val✝ * (s.p u val✝¹ - if val✝ = val✝¹ ∧ u = v then 1 else 0) -/ grind
    --> ⊢ k u v (rm d v (rm c u s)) = k u v (rm c u (rm d v s))
    · congr 1; /-> ⊢ rm d v (rm c u s) = rm c u (rm d v s) -/ ext <;> simp [Nat.sub_right_comm]
  --> ⊢ cnt c s * (cnt d s - ind (c = d ∧ d ≠ none)) = cnt d s * (cnt c s - ind (d = c ∧ c ≠ none))
  · by_cases h : c = d <;> simp [h, eq_comm (a := d), mul_comm]
lemma D_slot : (cnt x s + 1) * D c k (slot v x * s) = D c (fun u t => (cnt x t + 1) * k u (slot v x * t)) s + ind (c = x) * k v s := by
  by_cases h : c = x
  --> h : c = some x
  · subst h
    --> ⊢ (cnt (some x) s + 1) * D (some x) k (slot v (some x) * s) = D (some x) … s + ind (some x = some x) * k v s
    rw [show cnt x s + 1 = cnt x (slot v x * s) by simp [cnt_mul, cnt_slot, add_comm], D, D, cnt_pick,
      FM.congr _ fun u m => by rw [cnt_rm (mem_pick m), ← rm_mul (mem_pick m), ind_pos rfl, sub_add_cancel], FM.cmul, cnt_pick]
    --> ⊢ ∑ v_1, num (some x) (slot v (some x) * s) v_1 * k v_1 (rm (some x) v_1 (slot v (some x) * s)) = ∑ v_1, num (some x) s v_1 * k v_1 (rm (some x) v_1 (slot v (some x) * s)) + ind (some x = some x) * k v s
    simp [num, add_mul, sum_add_distrib, rm_slot, add_comm]
  --> h : ¬c = some x
  · have : num c (slot v x * s) = num c s := by ext; cases c <;> simp [num]; /-> h : ¬some val✝ = some x  ⊢ x = val✝ → ¬x✝ = v -/ grind
    simp only [D, show pick c (slot v x * s) = pick c s by simp [pick, cnt, this], ind_neg h, zero_mul, add_zero, ← FM.cmul]
    --> ⊢ (↑(pick c s) fun a => (cnt (some x) s + 1) * k a (rm c a (slot v (some x) * s))) = ↑(pick c s) fun v_1 => (cnt (some x) (rm c v_1 s) + 1) * k v_1 (slot v (some x) * rm c v_1 s)
    exact FM.congr _ fun u m => by simp [cnt_rm (mem_pick m), rm_mul (mem_pick m), h]
lemma D_abs {B} (b : 0 ≤ B) (h : ∀ v s, |k v s| ≤ B) : |D c k s| ≤ B := FM.sub_abs pick_le b fun _ _ => h ..

/-- What a test that draws a few more slots satisfies. -/
structure Adm (r : ℝ) (f : St I C G → ℝ) : Prop where
  b : ∀ s, |f s| ≤ 1
  l : ∀ v (x : C) s, |(cnt x s + 1) * f (slot v x * s) - (cnt x s + 1) * f s| ≤ r
lemma Adm.mono {r r'} (h : Adm r f) (l : r ≤ r') : Adm r' f := ⟨h.b, fun _ _ _ => (h.l ..).trans l⟩
lemma Adm.put {r} (h : Adm r f) (g) : Adm r fun s => f (put s g) :=
  ⟨fun _ => h.b _, fun v x s => by convert h.l v x (St.put s g) using 5 <;> first | rfl | ext <;> simp⟩
lemma adm_obs {F : G → ℝ} (h : ∀ g, |F g| ≤ 1) : Adm 0 fun s : St I C G => F s.g := ⟨fun _ => h _, by simp⟩
lemma Adm.D {r} (h : ∀ v, Adm r (k v)) (c) : Adm (r + 2) (D c k) := by
  have b (s) : |St.D c k s| ≤ 1 := D_abs zero_le_one fun v => (h v).b
  refine ⟨b, fun v x s => ?_⟩
  --> v : I;  x : C;  s : St I C G
  --> ⊢ |(cnt (some x) s + 1) * St.D c k (slot v (some x) * s) - (cnt (some x) s + 1) * St.D c k s| ≤ r + 2
  have := FM.sub_abs (pick_le (c := c) (s := s)) ((abs_nonneg _).trans ((h v).l v x s)) fun u _ => (h u).l v x (rm c u s)
  --> this : |↑(pick c s) fun u => (cnt (some x) (rm c u s) + 1) * k u (slot v (some x) * rm c u s) - (cnt (some x) (rm c u s) + 1) * k u (rm c u s)| ≤ r
  rw [FM.sub, FM.congr _ (f := fun u => (cnt x (rm c u s) + 1) * k u (rm c u s)) fun u m => by rw [cnt_rm (mem_pick m)], FM.cmul] at this
  --> this : |(↑(pick c s) fun u => …) - (cnt (some x) s - ind (c = some x) + 1) * ↑(pick c s) fun u => k u (rm c u s)| ≤ r
  have := b s; have := (h v).b s
  --> this✝ : |St.D c k s| ≤ 1;  this : |k v s| ≤ 1
  rw [D_slot]
  --> ⊢ |St.D c (fun u t => (cnt (some x) t + 1) * k u (slot v (some x) * t)) s + ind (c = some x) * k v s - (cnt (some x) s + 1) * St.D c k s| ≤ r + 2
  simp only [St.D, abs_le] at *
  --> b : ∀ (s : St I C G), (-1 ≤ ↑(pick c s) fun v => k v (rm c v s)) ∧ (↑(pick c s) fun v => k v (rm c v s)) ≤ 1
  --> this✝¹ : (-r ≤ (↑(pick c s) fun u => (cnt (some x) (rm c u s) + 1) * k u (slot v (some x) * rm c u s)) - (cnt (some x) s - ind (c = some x) + 1) * ↑(pick c s) fun u => k u (rm c u s)) ∧ ((↑(pick c s) fun u => (cnt (some x) (rm c u s) + 1) * k u (slot v (some x) * rm c u s)) - (cnt (some x) s - ind (c = some x) + 1) * ↑(pick c s) fun u => k u (rm c u s)) ≤ r
  --> this✝ : (-1 ≤ ↑(pick c s) fun v => k v (rm c v s)) ∧ (↑(pick c s) fun v => k v (rm c v s)) ≤ 1
  --> this : -1 ≤ k v s ∧ k v s ≤ 1
  --> ⊢ (-(r + 2) ≤ (↑(pick c s) fun v_1 => (cnt (some x) (rm c v_1 s) + 1) * k v_1 (slot v (some x) * rm c v_1 s)) + ind (c = some x) * k v s - (cnt (some x) s + 1) * ↑(pick c s) fun v => k v (rm c v s)) ∧ ((↑(pick c s) fun v_1 => (cnt (some x) (rm c v_1 s) + 1) * k v_1 (slot v (some x) * rm c v_1 s)) + ind (c = some x) * k v s - (cnt (some x) s + 1) * ↑(pick c s) fun v => k v (rm c v s)) ≤ r + 2
  by_cases e : c = x <;> simp only [eq_true, eq_false, e, ind_true, ind_false] at * <;> constructor <;> linarith

variable {e e' : Node I C G} {q q' : FM (Node I C G)}
def run (e : Node I C G) (s : St I C G) : FM (St I C G) :=
  (pick e.c s).bind fun u => (pick e.d (rm e.c u s)).map fun v => put (rm e.d v (rm e.c u s)) (e.obs u v)
lemma run_apply : run e s f = D e.c (fun u => D e.d fun v s => f (put s (e.obs u v))) s := rfl
lemma run_le : (run e s).mass ≤ 1 := FM.sub_bind pick_le fun _ => pick_le
def uses (x : C) (e : Node I C G) : ℝ := ind (e.c = x) + ind (e.d = x)
lemma uses_le : |uses x e| ≤ 2 := by grw [uses, abs_add_le, abs_ind, abs_ind, ind_le, ind_le]; /-> ⊢ 1 + 1 ≤ 2 -/ norm_num
lemma cnt_run : ∀ t ∈ run e s, cnt x t = cnt x s - uses x e :=
  FM.all_bind fun _ a => FM.all_map fun _ b => by rw [cnt_put, cnt_rm (mem_pick b), cnt_rm (mem_pick a), uses, sub_sub]
def step (q : FM (Node I C G)) (s : St I C G) : FM (St I C G) := q.bind (run · s) + (1 - q.mass) • .pure s
lemma step_apply (h : q.mass ≤ 1) : step q s f = f s + q fun e => run e s f - f s := by
  simp [step, FM.smul_apply, h, FM.sub, FM.const]; /-> ⊢ (↑q fun a => ↑(run a s) f) + (1 - q.mass) * f s = f s + ((↑q fun a => ↑(run a s) f) - q.mass * f s) -/ ring
lemma step_le (h : q.mass ≤ 1) (s) : (step q s).mass ≤ 1 := by
  rw [FM.mass, step_apply h]; /-> ⊢ (1 + ↑q fun e => (↑(run e s) fun x => 1) - 1) ≤ 1 -/ exact add_le_of_nonpos_right (FM.sub_le h le_rfl fun e _ => sub_nonpos.2 run_le)

/-- Kernels that commute with everything. -/
structure Central (K : St I C G → FM (St I C G)) : Prop where
  D : ∀ c k s, K s (D c k) = D c (fun v s => K s (k v)) s
  put : ∀ g f s, K (put s g) f = K s fun s => f (put s g)
lemma central_run : Central (run e) := by
  refine ⟨fun c k s => ?_, fun g f s => ?_⟩
  --> c : Option C;  k : I → St I C G → ℝ;  s : St I C G
  --> ⊢ ↑(run e s) (D c k) = D c (fun v s => ↑(run e s) (k v)) s
  · show D e.c (fun u => D e.d fun v => D c fun w s => k w (put s (e.obs u v))) s = _
    --> ⊢ D e.c (fun u => D e.d fun v => D c fun w s => k w (s.put (e.obs u v))) s = D c (fun v s => ↑(run e s) (k v)) s
    simp only [run_apply]
    --> ⊢ … = D c (fun v s => D e.c (fun u => D e.d fun v_1 s => k v (s.put (e.obs u v_1))) s) s
    rw [D_comm (c := c)]; congr; ext; /-> x✝¹ : I  ⊢ D e.d (fun v => D c fun w s => k w (s.put (e.obs x✝¹ v))) x✝ = D c (fun x => D e.d fun v s => k x (s.put (e.obs x✝¹ v))) x✝ -/ exact D_comm _
  --> g : G;  f : St I C G → ℝ;  s : St I C G  ⊢ ↑(run e (s.put g)) f = ↑(run e s) fun s => f (s.put g)
  · simp only [run_apply, D, pick_put, rm_put]; /-> ⊢ (↑(pick e.c s) fun v => ↑(pick e.d (rm e.c v s)) fun v_1 => f (((rm e.d v_1 (rm e.c v s)).put g).put (e.obs v v_1))) = ↑(pick e.c s) fun v => ↑(pick e.d (rm e.c v s)) fun v_1 => f (((rm e.d v_1 (rm e.c v s)).put (e.obs v v_1)).put g) -/ simp only [put, mul_right_comm]
lemma central_step : Central (step q) := by
  constructor <;> intros <;> simp [step, FM.smul_apply', central_run.D, central_run.put]
  --> c✝ : Option C;  k✝ : I → St I C G → ℝ;  s✝ : St I C G
  --> ⊢ (↑q fun a => D c✝ (fun v s => ↑(run a s) (k✝ v)) s✝) + max (1 - q.mass) 0 * D c✝ k✝ s✝ = D c✝ (fun v s => (↑q fun a => ↑(run a s) (k✝ v)) + max (1 - q.mass) 0 * k✝ v s) s✝
  simp only [D, FM.add, FM.cmul, FM.swap q]
lemma Central.iter {K : St I C G → _} (h : Central K) (m) : Central (FM.iter K m) := by
  induction m with
  --> ⊢ Central (FM.iter K 0)
  | zero => constructor <;> intros <;> rfl
  --> ih : Central (FM.iter K m)  ⊢ Central (FM.iter K (m + 1))
  | succ m ih => constructor <;> intros <;> simp [FM.iter, ih.D, ih.put, h.D, h.put]
lemma Central.comm {K} (h : Central K) : FM.Comm K (step q) := fun s f => by
  --> ⊢ (↑(K s) fun x => ↑(step q x) f) = ↑(step q s) fun x => ↑(K x) f
  simp [step, FM.smul_apply', FM.add, FM.cmul, FM.swap _ q, run_apply, h.D, h.put]
def runs (q : FM (Node I C G)) := FM.iter (step q)
lemma central_runs {m} : Central (runs q m) := central_step.iter m

def sym (q : FM (Node I C G)) : FM (Node I C G) := q + q.map fun e => ⟨e.d, e.c, flip e.obs⟩
lemma sym_uses : sym q (fun e => ind (e.c = x)) = q (uses x) := (FM.add ..).symm
def half (v : I) (e : Node I C G) (f : St I C G → ℝ) := D e.d fun u s => f (put s (e.obs v u))
lemma runs_slot (m : ℕ) (s) : (cnt x s + 1) * runs q m (slot v x * s) f =
    runs q m s (fun s => (cnt x s + 1) * f (slot v x * s)) + m * runs q (m - 1) s fun s => sym q fun e => ind (e.c = x) * half v e f s := by
  induction m generalizing s with
  --> ⊢ (cnt (some x) s + 1) * ↑(runs q 0 (slot v (some x) * s)) f = (↑(runs q 0 s) …) + ↑0 * ↑(runs q (0 - 1) s) …
  | zero => simp [runs, FM.iter]
  | succ m ih =>
    --> ih : ∀ (s : St I C G), (cnt (some x) s + 1) * ↑(runs q m (slot v (some x) * s)) f = (↑(runs q m s) fun s => (cnt (some x) s + 1) * f (slot v (some x) * s)) + ↑m * ↑(runs q (m - 1) s) fun s => ↑(sym q) fun e => ind (e.c = some x) * half v e f s
    --> ⊢ (cnt (some x) s + 1) * ↑(runs q (m + 1) (slot v (some x) * s)) f = (↑(runs q (m + 1) s) …) + ↑(m + 1) * ↑(runs q (m + 1 - 1) s) …
    have : (cnt x s + 1) * step q (slot v x * s) (runs q m · f) = step q s (fun s => (cnt x s + 1) * runs q m (slot v x * s) f)
        + sym q fun e => ind (e.c = x) * half v e (runs q m · f) s := by
      simp only [step, FM.add_apply, FM.bind_apply, FM.smul_apply', FM.pure_apply, mul_add, ← q.cmul, run_apply, D_slot, sym, half, FM.map_apply, flip]
      simp only [D, FM.add, FM.cmul, cnt_put, show ∀ (s t : St I C G) g, put (s * t) g = s * put t g from fun _ _ _ => St.ext rfl (mul_assoc ..)]
      ring
    have e : (sym q fun e => ind (e.c = x) * half v e (runs q m · f) s) = runs q m s fun s => sym q fun e => ind (e.c = x) * half v e f s := by
      rw [FM.swap]; /-> ⊢ … = ↑(sym q) fun b => ↑(runs q m s) fun a => ind (b.c = some x) * half v b f a -/ simp only [FM.cmul, half, central_runs.D, central_runs.put]
    refine this.trans ?_
    --> ⊢ ((↑(step q s) fun s => (cnt (some x) s + 1) * ↑(runs q m (slot v (some x) * s)) f) + ↑(sym q) fun e => ind (e.c = some x) * half v e (fun x => ↑(runs q m x) f) s) = …
    simp only [ih, e, FM.add, FM.cmul]
    --> ⊢ (((↑(step q s) fun a => ↑(runs q m a) …) + ↑m * ↑(step q s) fun a => ↑(runs q (m - 1) a) …) + ↑(runs q m s) fun s => ↑(sym q) fun e => ind (e.c = some x) * half v e f s) = (↑(runs q (m + 1) s) fun s => (cnt (some x) s + 1) * f (slot v (some x) * s)) + ↑(m + 1) * ↑(runs q (m + 1 - 1) s) fun s => ↑(sym q) fun e => ind (e.c = some x) * half v e f s
    cases m <;> simp [runs, FM.iter]; ring

lemma runs_exp (h : q.mass ≤ 1) {l a} (k : q (fun e => exp (-l * uses x e) - 1) ≤ a) (m : ℕ) (s) :
    runs q m s (fun s => exp (l * cnt x s)) ≤ exp (l * cnt x s) * exp (m * a) := by
  induction m generalizing s with
  --> ⊢ (↑(runs q 0 s) fun s => rexp (l * cnt (some x) s)) ≤ rexp (l * cnt (some x) s) * rexp (↑0 * a)
  | zero => simp [runs, FM.iter]
  | succ m ih =>
    --> ih : ∀ (s : St I C G), (↑(runs q m s) fun s => rexp (l * cnt (some x) s)) ≤ rexp (l * cnt (some x) s) * rexp (↑m * a)
    --> ⊢ (↑(runs q (m + 1) s) fun s => rexp (l * cnt (some x) s)) ≤ rexp (l * cnt (some x) s) * rexp (↑(m + 1) * a)
    refine ((step q s).mono fun t _ => ih t).trans ?_
    --> ⊢ (↑(step q s) fun t => rexp (l * cnt (some x) t) * rexp (↑m * a)) ≤ …
    rw [FM.mulc, Nat.cast_succ, add_mul, exp_add, one_mul, mul_comm _ (exp a), ← mul_assoc]
    --> ⊢ (↑(step q s) fun t => rexp (l * cnt (some x) t)) * rexp (↑m * a) ≤ rexp (l * cnt (some x) s) * rexp a * rexp (↑m * a)
    gcongr
    --> ⊢ (↑(step q s) fun t => rexp (l * cnt (some x) t)) ≤ rexp (l * cnt (some x) s) * rexp a
    grw [step_apply h, ← add_one_le_exp a, ← k, mul_add, ← FM.cmul, mul_one, add_comm]
    --> ⊢ (↑q fun e => (↑(run e s) fun t => rexp (l * cnt (some x) t)) - rexp (l * cnt (some x) s)) + rexp (l * cnt (some x) s) ≤ (↑q fun a => rexp (l * cnt (some x) s) * (rexp (-l * uses x a) - 1)) + rexp (l * cnt (some x) s)
    gcongr with e
    --> e : Node I C G;  a✝ : e ∈ q  ⊢ … ≤ rexp (l * cnt (some x) s) * (rexp (-l * uses x e) - 1)
    grw [FM.sub_le run_le (exp_nonneg (l * (cnt x s - uses x e))) fun t m => by rw [cnt_run t m]]
    --> ⊢ rexp (l * (cnt (some x) s - uses x e)) - rexp (l * cnt (some x) s) ≤ …
    rw [mul_sub (exp _), ← exp_add]; /-> ⊢ … ≤ rexp (l * cnt (some x) s + -l * uses x e) - rexp (l * cnt (some x) s) * 1 -/ exact le_of_eq (by ring_nf)

def risk (Cs : Finset C) (l : ℝ) (a : C → ℝ) (s : St I C G) : ℝ := ∑ x ∈ Cs, exp (l * (a x - cnt x s))
variable {Cs : Finset C} {l : ℝ} {a : C → ℝ}
lemma D_risk (l0 : 0 ≤ l) (a0 : ∀ x, 0 ≤ a x) (m : ∀ x, c = some x → x ∈ Cs) (h : ∀ v s, 1 - risk Cs l a s ≤ k v s) (s) :
    1 - risk Cs l (fun x => ind (c = x) + a x) s ≤ D c k s ∨ IsEmpty I := by
  rcases isEmpty_or_nonempty I with i | i
  --> i : IsEmpty I
  · exact .inr i
  --> i : Nonempty I
  left
  --> ⊢ 1 - risk Cs l (fun x => ind (c = some x) + a x) s ≤ D c k s
  by_cases z : cnt c s = 0
  --> z : cnt c s = 0
  · obtain _ | x := c
    --> m : ∀ (x : C), none = some x → x ∈ Cs;  z : cnt none s = 0
    --> ⊢ 1 - risk Cs l (fun x => ind (none = some x) + a x) s ≤ D none k s
    · simp [cnt, num] at z
    --> x : C;  m : ∀ (x_1 : C), some x = some x_1 → x_1 ∈ Cs;  z : cnt (some x) s = 0
    --> ⊢ 1 - risk Cs l (fun x_1 => ind (some x = some x_1) + a x_1) s ≤ D (some x) k s
    rw [D, pick_apply, z, div_zero, sub_nonpos]
    --> ⊢ 1 ≤ risk Cs l (fun x_1 => ind (some x = some x_1) + a x_1) s
    exact le_trans (one_le_exp (by have := a0 x; rw [z, sub_zero]; positivity)) (single_le_sum (fun _ _ => exp_nonneg _) (m x rfl))
  --> z : ¬cnt c s = 0
  refine FM.Pr.ge ⟨pick_mass.trans (div_self z)⟩ fun v m => le_trans (le_of_eq ?_) (h ..)
  --> v : I;  m : v ∈ pick c s
  --> ⊢ 1 - risk Cs l (fun x => ind (c = some x) + a x) s = 1 - risk Cs l a (rm c v s)
  simp only [risk, cnt_rm (mem_pick m)]; congr! 4; /-> x✝ : C;  a✝ : x✝ ∈ Cs  ⊢ ind (c = some x✝) + a x✝ - cnt (some x✝) s = a x✝ - (cnt (some x✝) s - ind (c = some x✝)) -/ ring
def Within (Cs : Finset C) (e : Node I C G) : Prop := ∀ x, e.c = some x ∨ e.d = some x → x ∈ Cs
lemma run_risk [Nonempty I] (l0 : 0 ≤ l) (a0 : ∀ x, 0 ≤ a x) (m : Within Cs e) (h : ∀ s, 1 - risk Cs l a s ≤ f s) :
    1 - risk Cs l (fun x => uses x e + a x) s ≤ run e s f := by
  simp only [uses, add_assoc, run_apply]
  --> ⊢ 1 - risk Cs l (fun x => ind (e.c = some x) + (ind (e.d = some x) + a x)) s ≤ D e.c (fun u => D e.d fun v s => f (s.put (e.obs u v))) s
  exact (D_risk l0 (fun x => add_nonneg (ind_nonneg _) (a0 x)) (fun x k => m x (.inl k))
    (fun _ s => (D_risk l0 a0 (fun x k => m x (.inr k)) (fun _ s => h (put s _)) s).resolve_right (by simp)) s).resolve_right (by simp)
lemma runs_risk [Nonempty I] (h : q.mass ≤ 1) (l0 : 0 ≤ l) (a0 : ∀ x, 0 ≤ a x) (w : ∀ e ∈ q, Within Cs e)
    (k : ∀ x, q (fun e => exp (l * uses x e) - 1) ≤ l * a x) (hf : ∀ s, 1 - risk Cs l (fun _ => 2) s ≤ f s) (m : ℕ) (s) :
    1 - risk Cs l (m * a · + 2) s ≤ runs q m s f := by
  induction m generalizing s with
  --> ⊢ 1 - risk Cs l (fun x => ↑0 * a x + 2) s ≤ ↑(runs q 0 s) f
  | zero => simpa [runs, FM.iter] using hf s
  | succ m ih =>
    --> ih : ∀ (s : St I C G), 1 - risk Cs l (fun x => ↑m * a x + 2) s ≤ ↑(runs q m s) f
    --> ⊢ 1 - risk Cs l (fun x => ↑(m + 1) * a x + 2) s ≤ ↑(runs q (m + 1) s) f
    refine le_trans ?_ ((step q s).mono fun t _ => ih t)
    --> ⊢ 1 - risk Cs l (fun x => ↑(m + 1) * a x + 2) s ≤ ↑(step q s) fun t => 1 - risk Cs l (fun x => ↑m * a x + 2) t
    grw [step_apply h, ← q.mono fun e n => sub_le_sub_right (run_risk l0 (fun x => add_nonneg (mul_nonneg m.cast_nonneg (a0 x)) two_pos.le) (w e n) fun _ => le_rfl) _]
    --> ⊢ … ≤ 1 - risk Cs l (fun x => ↑m * a x + 2) s + ↑q fun e => 1 - risk Cs l (fun x => uses x e + (↑m * a x + 2)) s - (1 - risk Cs l (fun x => ↑m * a x + 2) s)
    have : ∑ x ∈ Cs, (q (fun e => exp (l * uses x e) - 1) + 1) * exp (l * (m * a x + 2 - cnt x s)) ≤ risk Cs l (↑(m + 1) * a · + 2) s :=
      sum_le_sum fun x _ => by grw [k, add_one_le_exp, ← exp_add]; gcongr; push_cast; /-> x : C;  x✝ : x ∈ Cs  ⊢ l * a x + l * (↑m * a x + 2 - cnt (some x) s) ≤ l * ((↑m + 1) * a x + 2 - cnt (some x) s) -/ linarith
    simp only [risk, FM.sub, FM.sum, FM.const, add_sub_assoc, mul_add l, exp_add, FM.mulc, add_mul, sub_mul, sum_add_distrib, sum_sub_distrib,
      ← mul_sum] at this ⊢
    --> this : ∑ x ∈ Cs, (↑q fun a => rexp (l * uses x a)) * (rexp (l * (↑m * a x)) * rexp (l * (2 - cnt (some x) s))) - q.mass * 1 * ∑ i ∈ Cs, rexp (l * (↑m * a i)) * rexp (l * (2 - cnt (some i) s)) + 1 * ∑ i ∈ Cs, rexp (l * (↑m * a i)) * rexp (l * (2 - cnt (some i) s)) ≤ ∑ x ∈ Cs, rexp (l * (↑(m + 1) * a x)) * rexp (l * (2 - cnt (some x) s))
    --> ⊢ 1 - ∑ x ∈ Cs, rexp (l * (↑(m + 1) * a x)) * rexp (l * (2 - cnt (some x) s)) ≤ 1 - ∑ x ∈ Cs, rexp (l * (↑m * a x)) * rexp (l * (2 - cnt (some x) s)) + (q.mass * 1 - ∑ x ∈ Cs, (↑q fun a => rexp (l * uses x a)) * (rexp (l * (↑m * a x)) * rexp (l * (2 - cnt (some x) s))) - (q.mass * 1 - q.mass * ∑ x ∈ Cs, rexp (l * (↑m * a x)) * rexp (l * (2 - cnt (some x) s))))
    linarith

variable {V : Type} [Fintype V] [DecidableEq V]
def law (P : V → FM (St I C G)) (q : FM (Node I C G)) (U : Finset V) (m : ℕ) (s : St I C G) : FM (St I C G) :=
  (∏ v ∈ U, P v).bind fun t => runs q m (s * t)

/-- There are `z ^ 2` vertices, with `Λ x` slots of class `x` on average, and `M` trials, which leave `ρ` of them free. -/
structure Sys (P : V → FM (St I C G)) (q : FM (Node I C G)) (Cs : Finset C) (Λ : C → ℝ) (N ρ z : ℝ) (M : ℕ) : Prop where
  ne : Nonempty I
  N2 : 2 ≤ N
  zN : N ≤ z
  card : Fintype.card V = z ^ 2
  hM : z ^ 2 * N ≤ M
  big : #Cs * exp (8 - ρ * z / N) ≤ 1 / (z * M)
  pr : ∀ v, (P v).Pr
  size : ∀ v, ∀ s ∈ P v, ∀ x : C, cnt x s ≤ N
  mean : ∀ v (x : C), P v (cnt x) = Λ x
  mass : M * q.mass ≤ z ^ 2 * N
  within : ∀ e ∈ q, Within Cs e
  gap : ∀ x ∈ Cs, M * q (uses x) ≤ z ^ 2 * (Λ x - ρ)

/-- At most `r` things have been explored. -/
structure Near (z : ℝ) (M : ℕ) (r : ℝ) (U : Finset V) (m : ℕ) (s : St I C G) : Prop where
  hU : z ^ 2 ≤ #U + r
  le : m ≤ M
  hm : M ≤ m + r
  hs : ∀ x : C, cnt x s ≤ r

namespace Sys
variable {P : V → FM (St I C G)} {Λ : C → ℝ} {N ρ z r : ℝ} {M m : ℕ} {U : Finset V} (h : Sys P q Cs Λ N ρ z M)
include h
lemma pos : 0 < N ∧ 0 < z ∧ (0 : ℝ) < M := by
  have a : 0 < N := by linarith [h.N2]
  have b := a.trans_le h.zN
  --> b : 0 < z
  exact ⟨a, b, lt_of_lt_of_le (by positivity) h.hM⟩
lemma q1 : q.mass ≤ 1 := (mul_le_iff_le_one_right h.pos.2.2).1 (h.mass.trans h.hM)
lemma runs_le (m s) : (runs q m s).mass ≤ 1 := FM.sub_iter (step_le h.q1) ..
lemma prs (U) : (∏ v ∈ U, P v).Pr := FM.pr_prod fun v _ => h.pr v
lemma law_le : (law P q U m s).mass ≤ 1 := FM.sub_bind (h.prs U).1.le fun _ => h.runs_le ..
lemma card_le (U : Finset V) : #U ≤ z ^ 2 := by grw [← h.card, card_le_univ]
lemma lam (x) : 0 ≤ Λ x ∧ Λ x ≤ N := by
  obtain ⟨v⟩ : Nonempty V := Fintype.card_pos_iff.1 (by rify; rw [h.card]; /-> ⊢ 0 < z ^ 2 -/ exact pow_pos h.pos.2.1 2)
  rw [← h.mean v]; /-> ⊢ 0 ≤ ↑(P v) (cnt (some x)) ∧ ↑(P v) (cnt (some x)) ≤ N -/ exact ⟨FM.nonneg _ (by simp), (h.pr v).le fun s m => h.size v s m x⟩
lemma use (x) : 0 ≤ q (uses x) ∧ q (uses x) ≤ 2 :=
  ⟨q.nonneg fun _ _ => by unfold uses; positivity, FM.sub_le h.q1 two_pos.le fun _ _ => le_of_abs_le uses_le⟩
lemma qexp (e : |l| = 1 / (N * z)) (x) : q (fun e => exp (l * uses x e) - 1) ≤ l * q (uses x) + 2 / M := by
  obtain ⟨_, _, _⟩ := h.pos
  --> left✝¹ : 0 < N;  left✝ : 0 < z;  right✝ : 0 < ↑M
  grw [q.exp_le (fun _ _ => uses_le) (by rw [e]; field_simp; nlinarith [h.N2, h.zN]), e]
  --> ⊢ (l * ↑q fun x_1 => uses x x_1) + q.mass * (1 / (N * z) * 2) ^ 2 ≤ l * ↑q (uses x) + 2 / ↑M
  gcongr; field_simp; /-> ⊢ q.mass * 2 * ↑M ≤ N ^ 2 * z ^ 2 -/ nlinarith [h.mass, h.N2, show 0 < z ^ 2 * N by positivity]
lemma pexp (e : |l| = 1 / (N * z)) (x : C) (U) : (∏ v ∈ U, P v) (fun s => exp (l * cnt x s)) ≤ exp (l * (#U * Λ x) + 1) := by
  obtain ⟨_, _, _⟩ := h.pos
  --> left✝¹ : 0 < N;  left✝ : 0 < z;  right✝ : 0 < ↑M
  have e : |l| * N = 1 / z := by rw [e]; /-> ⊢ 1 / (N * z) * N = 1 / z -/ field_simp
  rw [FM.prod_char (by simp) (by simp [cnt_mul, mul_add, exp_add])]
  --> ⊢ (∏ i ∈ U, ↑(P i) fun s => rexp (l * cnt (some x) s)) ≤ rexp (l * (↑(#U) * Λ x) + 1)
  refine (prod_le_prod (g := fun _ => exp (l * Λ x + (1 / z) ^ 2)) (fun _ _ => FM.nonneg' _ fun _ => exp_nonneg _) fun v _ => ?_).trans ?_
  --> v : V;  x✝ : v ∈ U  ⊢ (↑(P v) fun x_1 => rexp (l * cnt (some x) x_1)) ≤ rexp (l * Λ x + (1 / z) ^ 2)
  · have := (P v).exp_le (f := cnt x) (l := l) (B := N) (fun s m => by simpa [abs_of_nonneg] using h.size v s m x) (by rw [e]; field_simp; /-> ⊢ 1 ≤ z -/ linarith [h.N2, h.zN])
    --> this : (↑(P v) fun a => rexp (l * cnt (some x) a) - 1) ≤ l * ↑(P v) (cnt (some x)) + (P v).mass * (|l| * N) ^ 2
    rw [FM.sub, (h.pr v).const, (h.pr v).1, e, h.mean] at this
    --> this : (↑(P v) fun a => rexp (l * cnt (some x) a)) - 1 ≤ l * Λ x + 1 * (1 / z) ^ 2
    grw [← add_one_le_exp (_ + _)]; /-> ⊢ (↑(P v) fun x_1 => rexp (l * cnt (some x) x_1)) ≤ l * Λ x + (1 / z) ^ 2 + 1 -/ linarith
  --> ⊢ ∏ i ∈ U, rexp (l * Λ x + (1 / z) ^ 2) ≤ rexp (l * (↑(#U) * Λ x) + 1)
  · rw [prod_const, ← exp_nat_mul, mul_add, mul_left_comm]; gcongr; field_simp; /-> ⊢ ↑(#U) ≤ z ^ 2 -/ exact h.card_le U
lemma lexp (e : |l| = 1 / (N * z)) (x : C) (U s) (hm : m ≤ M) :
    law P q U m s (fun t => exp (l * (cnt x t - (cnt x s + #U * Λ x - m * q (uses x))))) ≤ exp 3 := by
  simp only [mul_sub l (cnt _ _), exp_sub, FM.divc, law, FM.bind_apply]
  --> ⊢ (↑(∏ v ∈ U, P v) fun a => ↑(runs q m (s * a)) fun a => rexp (l * cnt (some x) a)) / rexp (l * …) ≤ rexp 3
  grw [FM.mono _ fun t _ => runs_exp h.q1 (h.qexp (l := -l) (by simpa using e) x) m _]
  --> ⊢ (↑(∏ v ∈ U, P v) fun t => rexp (l * cnt (some x) (s * t)) * rexp (↑m * (-l * ↑q (uses x) + 2 / ↑M))) / … ≤ rexp 3
  simp only [cnt_mul, mul_add l (cnt _ _), exp_add (l * _), FM.mulc, FM.cmul]
  --> ⊢ (rexp (l * cnt (some x) s) * ↑(∏ v ∈ U, P v) fun a => rexp (l * cnt (some x) a)) * … / … ≤ rexp 3
  grw [h.pexp e, ← exp_add, ← exp_add, ← exp_sub]
  --> ⊢ rexp (l * cnt (some x) s + (l * (↑(#U) * Λ x) + 1) + ↑m * (-l * ↑q (uses x) + 2 / ↑M) - l * …) ≤ rexp 3
  gcongr
  --> ⊢ l * cnt (some x) s + (l * (↑(#U) * Λ x) + 1) + ↑m * (-l * ↑q (uses x) + 2 / ↑M) - l * (cnt (some x) s + ↑(#U) * Λ x - ↑m * ↑q (uses x)) ≤ 3
  have : m * (2 / M : ℝ) ≤ 2 := by grw [hm, mul_div_cancel₀ _ h.pos.2.2.ne']
  linarith
lemma conc (x : C) (hm : m ≤ M) {a b} (k : |cnt x s + #U * Λ x - m * q (uses x) - a| ≤ b) (hf : ∀ s, |f s| ≤ 1) :
    |law P q U m s (fun t => cnt x t * f t) - a * law P q U m s f| ≤ 54 * (N * z) + b := by
  obtain ⟨_, _, _⟩ := h.pos
  --> left✝¹ : 0 < N;  left✝ : 0 < z;  right✝ : 0 < ↑M
  have p : 0 < N * z := by positivity
  have e : |1 / (N * z)| = 1 / (N * z) := abs_of_pos (by positivity)
  have A := h.lexp e x U s hm
  --> A : (↑(law P q U m s) fun t => rexp (1 / (N * z) * (cnt (some x) t - (cnt (some x) s + ↑(#U) * Λ x - ↑m * ↑q (uses x))))) ≤ rexp 3
  have B := h.lexp ((abs_neg _).trans e) x U s hm
  --> B : (↑(law P q U m s) fun t => rexp (-(1 / (N * z)) * (cnt (some x) t - (cnt (some x) s + ↑(#U) * Λ x - ↑m * ↑q (uses x))))) ≤ rexp 3
  generalize cnt x s + #U * Λ x - m * q (uses x) = c, N * z = w at *
  --> c w : ℝ;  k : |c - a| ≤ b;  p : 0 < w;  e : |1 / w| = 1 / w
  --> A : (↑(law P q U m s) fun t => rexp (1 / w * (cnt (some x) t - c))) ≤ rexp 3
  --> B : (↑(law P q U m s) fun t => rexp (-(1 / w) * (cnt (some x) t - c))) ≤ rexp 3
  --> ⊢ |(↑(law P q U m s) fun t => cnt (some x) t * f t) - a * ↑(law P q U m s) f| ≤ 54 * w + b
  grw [← FM.cmul, FM.abs_sub _ (e := fun t => (exp (1 / w * (cnt x t - c)) + exp (-(1 / w) * (cnt x t - c))) * w + b) fun t _ => by
    --> t : St I C G;  x✝ : t ∈ law P q U m s
    --> ⊢ |cnt (some x) t * f t - a * f t| ≤ (rexp (1 / w * (cnt (some x) t - c)) + rexp (-(1 / w) * (cnt (some x) t - c))) * w + b
    grw [← sub_mul, abs_mul, hf, mul_one, abs_sub_le _ c, k, add_le_add_iff_right, ← div_le_iff₀ p,
      show |cnt x t - c| / w = |1 / w * (cnt x t - c)| by rw [abs_mul, e]; ring, neg_mul, ← exp_abs_le, ← add_one_le_exp]
    --> ⊢ |1 / w * (cnt (some x) t - c)| ≤ |1 / w * (cnt (some x) t - c)| + 1
    simp]
  --> ⊢ (↑(law P q U m s) fun t => (rexp (1 / w * (cnt (some x) t - c)) + rexp (-(1 / w) * (cnt (some x) t - c))) * w + b) ≤ 54 * w + b
  have := (abs_nonneg _).trans k
  --> this : 0 ≤ b
  grw [FM.add, FM.mulc, FM.add, A, B, FM.const, h.law_le, ← Nat.cast_ofNat (n := 3), ← exp_one_pow, exp_one_lt_three]
  --> ⊢ (3 ^ OfNat.ofNat 3 + 3 ^ OfNat.ofNat 3) * w + 1 * b ≤ 54 * w + b
  norm_num


lemma stepA (n : Near z M z U m s) (b : ∀ v s, |k v s| ≤ 1) (x : C) : |z ^ 2 * Λ x * law P q U m s (D x k) -
    ∑ v ∈ U, P v fun t => ∑ u, num x t u * law P q (U.erase v) m (s * rm x u t) (k u)| ≤ 60 * (N * z) := by
  obtain ⟨_, _, _⟩ := h.pos
  --> left✝¹ : 0 < N;  left✝ : 0 < z;  right✝ : 0 < ↑M
  have b' (u t) : |runs q m t (k u)| ≤ 1 := FM.sub_abs (h.runs_le ..) zero_le_one fun _ _ => b ..
  have A := h.conc (s := s) (U := U) x M.zero_le (a := z ^ 2 * Λ x) (b := N * z)
    (by have := h.lam x; rw [abs_le]; push_cast; /-> this : 0 ≤ Λ x ∧ Λ x ≤ N  ⊢ -(N * z) ≤ cnt (some x) s + ↑(#U) * Λ x - 0 * ↑q (uses x) - z ^ 2 * Λ x ∧ cnt (some x) s + ↑(#U) * Λ x - 0 * ↑q (uses x) - z ^ 2 * Λ x ≤ N * z -/ constructor <;> nlinarith [n.hU, n.hs x, h.card_le U, h.N2, cnt_nonneg (c := x) (s := s)])
    fun t => D_abs (c := x) (s := t) zero_le_one b'
  --> A : |(↑(law P q U 0 s) fun t => cnt (some x) t * D (some x) (fun v s => ↑(runs q m s) (k v)) t) - z ^ 2 * Λ x * ↑(law P q U 0 s) fun t => D (some x) (fun v s => ↑(runs q m s) (k v)) t| ≤ 54 * (N * z) + N * z
  simp only [law, FM.bind_apply, central_runs.D]
  --> ⊢ |(z ^ 2 * Λ x * ↑(∏ v ∈ U, P v) fun a => D (some x) (fun v s => ↑(runs q m s) (k v)) (s * a)) - ∑ v ∈ U, ↑(P v) fun t => ∑ u, num (some x) t u * ↑(∏ v ∈ U.erase v, P v) fun a => ↑(runs q m (s * rm (some x) u t * a)) (k u)| ≤ 60 * (N * z)
  refine (near_trans (e := cnt x s) (near_symm A) ?_).trans (by nlinarith [n.hs x, h.N2])
  --> ⊢ |(↑(law P q U 0 s) fun t => cnt (some x) t * D (some x) (fun v s => ↑(runs q m s) (k v)) t) - …| ≤ cnt (some x) s
  have e (u t) (μ : FM (St I C G)) : num x t u * μ (fun a => runs q m (s * rm x u t * a) (k u)) = num x t u * μ fun a => runs q m (rm x u (s * (t * a))) (k u) := by
    by_cases z : num x t u = 0
    --> h : Sys P q Cs Λ N ρ z✝ M;  n : Near z✝ M z✝ U m s;  left✝ : 0 < z✝
    --> A : |… - z✝ ^ 2 * Λ x * …| ≤ 54 * (N * z✝) + N * z✝;  z : num (some x) t u = 0
    · simp [z]
    --> h : Sys P q Cs Λ N ρ z✝ M;  n : Near z✝ M z✝ U m s;  left✝ : 0 < z✝
    --> A : |… - z✝ ^ 2 * Λ x * …| ≤ 54 * (N * z✝) + N * z✝;  z : ¬num (some x) t u = 0
    · congr! 4 with a; /-> a : St I C G  ⊢ runs q m (s * rm (some x) u t * a) = runs q m (rm (some x) u (s * (t * a))) -/ rw [mul_comm t, ← mul_assoc, rm_mul z, mul_right_comm]
  simp only [e, FM.sum]
  --> ⊢ |… - ∑ x_1 ∈ U, ∑ i, ↑(P x_1) fun a => num (some x) a i * ↑(∏ v ∈ U.erase x_1, P v) fun a_1 => ↑(runs q m (rm (some x) i (s * (a * a_1)))) (k i)| ≤ cnt (some x) s
  rw [sum_comm]
  --> ⊢ |… - ∑ y, ∑ x_1 ∈ U, ↑(P x_1) fun a => num (some x) a y * ↑(∏ v ∈ U.erase x_1, P v) fun a_1 => ↑(runs q m (rm (some x) y (s * (a * a_1)))) (k y)| ≤ cnt (some x) s
  simp only [← fun u => FM.leibniz P (a := (num x · u)) (fun _ _ => num_mul (x := x) (v := u)) U fun t => runs q m (rm x u (s * t)) (k u), ← FM.sum]
  --> ⊢ |… - ↑(∏ v ∈ U, P v) fun a => ∑ i, num (some x) a i * ↑(runs q m (rm (some x) i (s * a))) (k i)| ≤ cnt (some x) s
  refine (h.prs U).sub fun t _ => ?_
  --> t : St I C G;  x✝ : t ∈ ∏ v ∈ U, P v
  --> ⊢ |(↑((fun t => runs q 0 (s * t)) t) …) - ∑ i, num (some x) t i * ↑(runs q m (rm (some x) i (s * t))) (k i)| ≤ cnt (some x) s
  show |cnt _ _ * pick _ _ _ - _| ≤ _
  --> ⊢ |(cnt (some x) (s * t) * ↑(pick (some x) (s * t)) fun v => (fun v s => ↑(runs q m s) (k v)) v (rm (some x) v (s * t))) - …| ≤ cnt (some x) s
  rw [cnt_pick]
  --> ⊢ |∑ v, num (some x) (s * t) v * … - …| ≤ cnt (some x) s
  exact near_sum fun u _ => by grw [← sub_mul, abs_mul, b', num_mul]; /-> u : I;  x✝ : u ∈ univ  ⊢ |num (some x) s u + num (some x) t u - num (some x) t u| * 1 ≤ num (some x) s u -/ simp [abs_of_nonneg]

lemma stepB (n : Near z M z U m s) (b : Adm z f) (v) (x : C) : |z ^ 2 * Λ x * law P q U m (slot v x * s) f -
    ((z ^ 2 * Λ x - M * q (uses x)) * law P q U m s f + M * sym q fun e => ind (e.c = x) * law P q U (m - 1) s (half v e f))| ≤ 120 * (N * z) := by
  obtain ⟨_, _, _⟩ := h.pos
  --> left✝¹ : 0 < N;  left✝ : 0 < z;  right✝ : 0 < ↑M
  have := h.lam x; have := h.use x; have := h.N2; have := h.zN
  --> this✝² : 0 ≤ Λ x ∧ Λ x ≤ N;  this✝¹ : 0 ≤ ↑q (uses x) ∧ ↑q (uses x) ≤ 2;  this✝ : 2 ≤ N;  this : N ≤ z
  have a1 : |cnt x s + #U * Λ x - (z ^ 2 * Λ x - 1)| ≤ N * z := by
    rw [abs_le]; /-> ⊢ -(N * z) ≤ … ∧ cnt (some x) s + ↑(#U) * Λ x - (z ^ 2 * Λ x - 1) ≤ N * z -/ constructor <;> nlinarith [n.hU, n.hs x, h.card_le U, cnt_nonneg (c := x) (s := s)]
  have a2 : |(M : ℝ) - m| ≤ z := by rw [abs_of_nonneg (by simp [n.le])]; /-> ⊢ ↑M - ↑m ≤ z -/ linarith [n.hm]
  have A := h.conc (s := s) (U := U) x M.zero_le (a := z ^ 2 * Λ x - 1) (b := N * z) (by rw [Nat.cast_zero, zero_mul, sub_zero]; /-> ⊢ |cnt (some x) s + ↑(#U) * Λ x - (z ^ 2 * Λ x - 1)| ≤ N * z -/ exact a1)
    fun t => FM.sub_abs (h.runs_le m (slot v x * t)) zero_le_one fun s _ => b.b s
  --> A : |(↑(law P q U 0 s) fun t => cnt (some x) t * ↑(runs q m (slot v (some x) * t)) f) - (z ^ 2 * Λ x - 1) * ↑(law P q U 0 s) fun t => ↑(runs q m (slot v (some x) * t)) f| ≤ 54 * (N * z) + N * z
  have B := h.conc (s := s) (U := U) x n.le (a := z ^ 2 * Λ x - 1 - M * q (uses x)) (b := N * z + z * 2) (by
    --> ⊢ |cnt (some x) s + ↑(#U) * Λ x - ↑m * ↑q (uses x) - (z ^ 2 * Λ x - 1 - ↑M * ↑q (uses x))| ≤ N * z + z * 2
    rw [abs_le] at a1 a2 ⊢; constructor <;> nlinarith) b.b
  --> B : |(↑(law P q U m s) fun t => cnt (some x) t * f t) - (z ^ 2 * Λ x - 1 - ↑M * ↑q (uses x)) * ↑(law P q U m s) f| ≤ 54 * (N * z) + (N * z + z * 2)
  have C := FM.sub_abs (h.law_le (U := U) (m := m) (s := s)) ‹0 < z›.le fun t _ => b.l v x t
  --> s : St I C✝ G;  f : St I C✝ G → ℝ;  q : FM (Node I C✝ G);  Cs : Finset C✝;  P : V → FM (St I C✝ G)
  --> Λ : C✝ → ℝ;  x : C✝
  --> C : |↑(law P q U m s) fun t => (cnt (some x) t + 1) * f (slot v (some x) * t) - (cnt (some x) t + 1) * f t| ≤ z
  have E := (∏ v ∈ U, P v).congr' fun t => runs_slot (x := x) (q := q) (v := v) (f := f) m (s * t)
  --> E : (↑(∏ v ∈ U, P v) fun t => (cnt (some x) (s * t) + 1) * ↑(runs q m (slot v (some x) * (s * t))) f) = ↑(∏ v ∈ U, P v) fun t => (↑(runs q m (s * t)) fun s => (cnt (some x) s + 1) * f (slot v (some x) * s)) + ↑m * ↑(runs q (m - 1) (s * t)) fun s => ↑(sym q) fun e => ind (e.c = some x) * half v e f s
  have F : |(M - m) * sym q fun e => ind (e.c = x) * law P q U (m - 1) s (half v e f)| ≤ z * 2 := by
    grw [abs_mul, a2, (sym q).abs_le (f := fun e => ind (e.c = some x) * law P q U (m - 1) s (half v e f)) (g := fun e => ind (e.c = some x)) fun e _ => by
      --> e : Node I C✝ G;  x✝ : e ∈ sym q
      --> ⊢ |ind (e.c = some x) * ↑(law P q U (m - 1) s) (half v e f)| ≤ ind (e.c = some x)
      grw [abs_mul, FM.sub_abs (f := half v e f) h.law_le zero_le_one fun _ _ => D_abs zero_le_one fun _ _ => b.b _]; simp, sym_uses, (h.use x).2]
  simp only [law, FM.bind_apply, show ∀ s, runs q 0 s = .pure s from fun _ => rfl, FM.pure_apply, add_mul, one_mul, FM.add, FM.sub, FM.cmul,
    FM.swap _ (sym q), abs_le, mul_assoc (slot ..)] at A B C E F ⊢
  --> A : (-(54 * (N * z) + N * z) ≤ (↑(∏ v ∈ U, P v) fun a => cnt (some x) (s * a) * ↑(runs q m (slot v (some x) * (s * a))) f) - (z ^ 2 * Λ x - 1) * ↑(∏ v ∈ U, P v) fun a => ↑(runs q m (slot v (some x) * (s * a))) f) ∧ ((↑(∏ v ∈ U, P v) fun a => cnt (some x) (s * a) * ↑(runs q m (slot v (some x) * (s * a))) f) - (z ^ 2 * Λ x - 1) * ↑(∏ v ∈ U, P v) fun a => ↑(runs q m (slot v (some x) * (s * a))) f) ≤ 54 * (N * z) + N * z
  --> B : (-(54 * (N * z) + (N * z + z * 2)) ≤ (↑(∏ v ∈ U, P v) fun a => ↑(runs q m (s * a)) fun t => cnt (some x) t * f t) - … * ↑(∏ v ∈ U, P v) fun a => ↑(runs q m (s * a)) f) ∧ ((↑(∏ v ∈ U, P v) fun a => ↑(runs q m (s * a)) fun t => cnt (some x) t * f t) - (z ^ 2 * Λ x - 1 - ↑M * ↑q (uses x)) * ↑(∏ v ∈ U, P v) fun a => ↑(runs q m (s * a)) f) ≤ 54 * (N * z) + (N * z + z * 2)
  --> F : (-(z * 2) ≤ (↑M - ↑m) * ↑(sym q) fun e => ind (e.c = some x) * ↑(∏ v ∈ U, P v) fun a => ↑(runs q (m - 1) (s * a)) (half v e f)) ∧ ((↑M - ↑m) * ↑(sym q) fun e => ind (e.c = some x) * ↑(∏ v ∈ U, P v) fun a => ↑(runs q (m - 1) (s * a)) (half v e f)) ≤ z * 2
  --> ⊢ (long)
  have : 2 * z ≤ N * z := by gcongr
  constructor <;> linarith
end Sys
end St

end
end

section -- C.Path


/-! How an expectation changes with the law of the edges. -/
noncomputable section
open Finset Real Classical

namespace St
variable {I C G V : Type} [CommMonoid G] [Fintype I] [Fintype V] [DecidableEq V] {P : V → FM (St I C G)} {q q' : FM (Node I C G)}
  {Cs : Finset C} {Λ : C → ℝ} {N ρ z B t : ℝ} {M m : ℕ} {F : G → ℝ} {f : St I C G → ℝ} {e : Node I C G} {s : St I C G}

def Lip (F : G → ℝ) (B : ℝ) (o : I → I → G) : Prop := ∀ u v g, |F (g * o u v) - F g| ≤ B
def inc (P : V → FM (St I C G)) (q : FM (Node I C G)) (m : ℕ) (F : G → ℝ) (e : Node I C G) : ℝ :=
  law P q univ m 1 (D e.c fun u => D e.d fun v s => F (s.g * e.obs u v) - F s.g)
def avg (P : V → FM (St I C G)) (q : FM (Node I C G)) (m : ℕ) (F : G → ℝ) : ℝ := law P q univ m 1 fun s => F s.g

lemma mem_run : ∀ t ∈ run e s, ∃ u v, t.g = s.g * e.obs u v := FM.all_bind fun u _ => FM.all_map fun v _ => ⟨u, v, rfl⟩
lemma law_inv (R : ℕ → G → Prop) (h0 : ∀ s ∈ ∏ v, P v, R 0 s.g)
    (h : ∀ n g, R n g → R (n + 1) g ∧ ∀ e ∈ q, ∀ u v, R (n + 1) (g * e.obs u v)) : ∀ s ∈ law P q univ m 1, R m s.g := by
  have : ∀ n s, R n s.g → ∀ t ∈ runs q m s, R (m + n) t.g := by
    induction m with
    --> ⊢ ∀ (n : ℕ) (s : St I C G), R n s.g → ∀ t ∈ runs q 0 s, R (0 + n) t.g
    | zero => simp [runs, FM.iter]
    | succ m ih =>
      --> ih : ∀ (n : ℕ) (s : St I C G), R n s.g → ∀ t ∈ runs q m s, R (m + n) t.g
      --> ⊢ ∀ (n : ℕ) (s : St I C G), R n s.g → ∀ t ∈ runs q (m + 1) s, R (m + 1 + n) t.g
      refine fun n s r => FM.all_bind fun t k => Nat.succ_add_eq_add_succ m n ▸ ih _ t ?_
      --> n : ℕ;  s : St I C G;  r : R n s.g;  t : St I C G;  k : t ∈ step q s  ⊢ R n.succ t.g
      simp only [step, FM.mem_add, FM.mem_bind, FM.mem_smul, FM.mem_pure] at k
      --> k : (∃ a ∈ q, t ∈ run a s) ∨ 0 < 1 - q.mass ∧ t = s
      obtain ⟨e, a, b⟩ | ⟨-, rfl⟩ := k
      --> e : Node I C G;  a : e ∈ q;  b : t ∈ run e s
      · obtain ⟨u, v, l⟩ := mem_run t b; /-> u v : I;  l : t.g = s.g * e.obs u v -/ exact l ▸ (h n _ r).2 e a u v
      --> r : R n t.g
      · exact (h n _ r).1
  exact FM.all_bind fun s k => this 0 _ (by simpa using h0 s k)

namespace Sys
variable (h : Sys P q Cs Λ N ρ z M)
include h
lemma mix (k : Sys P q' Cs Λ N ρ z M) (ht : t ∈ Set.Icc 0 1) : Sys P (.mix t q q') Cs Λ N ρ z M :=
  have l {f c} (a : M * q f ≤ c) (b : M * q' f ≤ c) : M * FM.mix t q q' f ≤ c := by rw [← FM.cmul] at *; /-> a : (↑q fun a => ↑M * f a) ≤ c;  b : (↑q' fun a => ↑M * f a) ≤ c  ⊢ (↑(FM.mix t q q') fun a => ↑M * f a) ≤ c -/ exact FM.mix_le ht a b
  { h with mass := l h.mass k.mass, within := fun e m => (FM.mem_mix m).elim (h.within e) (k.within e), gap := fun x m => l (h.gap x m) (k.gap x m) }
lemma loss' (hm : m ≤ M) (k : ∀ s, 1 - risk Cs (1 / (N * z)) (fun _ => 2) s ≤ f s) : 1 - 1 / (z * M) ≤ law P q univ m 1 f := by
  obtain ⟨_, _, _⟩ := h.pos
  --> left✝¹ : 0 < N;  left✝ : 0 < z;  right✝ : 0 < ↑M
  have := h.ne
  --> this : Nonempty I
  have e : |1 / (N * z)| = 1 / (N * z) := abs_of_pos (by positivity)
  have a0 (x) : 0 ≤ q (uses x) + 2 * N * z / M := by have := (h.use x).1; /-> this : 0 ≤ ↑q (uses x) -/ positivity
  refine le_trans ?_ (FM.mono (∏ v, P v) fun s _ => runs_risk h.q1 (by positivity) a0 h.within (fun x => (h.qexp e x).trans_eq (by field_simp)) k m _)
  --> ⊢ 1 - 1 / (z * ↑M) ≤ ↑(∏ v, P v) fun s => 1 - risk Cs (1 / (N * z)) (fun x => ↑m * (↑q (uses x) + 2 * N * z / ↑M) + 2) (1 * s)
  grw [FM.sub, (h.prs _).const, ← h.big, ← nsmul_eq_mul, ← sum_const]
  --> ⊢ 1 - ∑ _x ∈ Cs, rexp (8 - ρ * z / N) ≤ 1 - ↑(∏ v, P v) fun s => …
  simp only [risk, FM.sum, one_mul]
  --> ⊢ 1 - ∑ _x ∈ Cs, rexp (8 - ρ * z / N) ≤ 1 - ∑ i ∈ Cs, ↑(∏ v, P v) fun a => rexp (1 / (N * z) * (↑m * (↑q (uses i) + 2 * N * z / ↑M) + 2 - cnt (some i) a))
  gcongr with x mx
  --> x : C;  mx : x ∈ Cs
  --> ⊢ (↑(∏ v, P v) fun a => rexp (1 / (N * z) * (↑m * (↑q (uses x) + 2 * N * z / ↑M) + 2 - cnt (some x) a))) ≤ rexp (8 - ρ * z / N)
  simp only [sub_eq_add_neg _ (cnt _ _), mul_add _ _ (-cnt _ _), exp_add, ← neg_mul_comm, FM.cmul]
  --> ⊢ (rexp (1 / (N * z) * (↑m * (↑q (uses x) + 2 * N * z / ↑M) + 2)) * ↑(∏ v, P v) fun a => rexp (-(1 / (N * z)) * cnt (some x) a)) ≤ rexp (8 - ρ * z / N)
  grw [h.pexp ((abs_neg _).trans e), ← exp_add, card_univ, h.card, mul_le_mul_of_nonneg_right (Nat.cast_le.2 hm) (a0 x)]
  --> ⊢ rexp (1 / (N * z) * (↑M * (↑q (uses x) + 2 * N * z / ↑M) + 2) + (-(1 / (N * z)) * (z ^ 2 * Λ x) + 1)) ≤ rexp (8 - ρ * z / N)
  gcongr; field_simp; /-> ⊢ ↑M * ↑q (uses x) + N * z * 2 + 2 + z * (-(z * Λ x) + N) ≤ z * (N * 8 - z * ρ) -/ nlinarith [h.gap x mx, h.N2, h.zN]
lemma loss (hm : m ≤ M) (w : Within Cs e) : 1 - 1 / (z * M) ≤ law P q univ m 1 fun s => (run e s).mass := by
  obtain ⟨_, _, _⟩ := h.pos
  --> left✝¹ : 0 < N;  left✝ : 0 < z;  right✝ : 0 < ↑M
  have := h.ne
  --> this : Nonempty I
  refine h.loss' hm fun s => le_trans ?_ (run_risk (l := 1 / (N * z)) (by positivity) (fun _ => le_rfl) w fun _ => sub_le_self _ (by unfold risk; /-> s x✝ : St I C G  ⊢ 0 ≤ ∑ x ∈ Cs, rexp (1 / (N * z) * ((fun x => 0) x - cnt (some x) x✝)) -/ positivity))
  --> s : St I C G
  --> ⊢ 1 - risk Cs (1 / (N * z)) (fun x => 2) s ≤ 1 - risk Cs (1 / (N * z)) (fun x => uses x e + 0) s
  unfold risk; gcongr; /-> x : C;  a✝ : x ∈ Cs  ⊢ (fun x => uses x e + 0) x ≤ (fun x => 2) x -/ simpa using le_of_abs_le uses_le
lemma inc_close (hm : m ≤ M) (w : Within Cs e) (b : 0 ≤ B) (L : ∀ e ∈ q, Lip F B e.obs) (h0 : ∀ s ∈ ∏ v, P v, |F s.g| ≤ B * M) :
    |law P q univ m 1 (fun s => run e s (F ·.g) - F s.g) - inc P q m F e| ≤ 2 * B / z := by
  obtain ⟨_, _, _⟩ := h.pos
  --> left✝¹ : 0 < N;  left✝ : 0 < z;  right✝ : 0 < ↑M
  have := law_inv (q := q) (m := m) (P := P) (fun n g => |F g| ≤ B * (M + n)) (by simpa) fun n g r => by
    --> n : ℕ;  g : G;  r : |F g| ≤ B * (↑M + ↑n)
    --> ⊢ |F g| ≤ B * (↑M + ↑(n + 1)) ∧ ∀ e ∈ q, ∀ (u v : I), |F (g * e.obs u v)| ≤ B * (↑M + ↑(n + 1))
    push_cast; /-> ⊢ |F g| ≤ B * (↑M + (↑n + 1)) ∧ ∀ e ∈ q, ∀ (u v : I), |F (g * e.obs u v)| ≤ B * (↑M + (↑n + 1)) -/ exact ⟨by linarith, fun e k u v => by linarith [(abs_sub_abs_le_abs_sub ..).trans (L e k u v g)]⟩
  --> this : ∀ s ∈ law P q univ m 1, |F s.g| ≤ B * (↑M + ↑m)
  refine (FM.abs_sub _ (e := fun s => (1 - (run e s).mass) * (B * (M + M))) fun s k => ?_).trans ?_
  --> s : St I C G;  k : s ∈ law P q univ m 1
  --> ⊢ |(↑(run e s) fun x => F x.g) - F s.g - D e.c (fun u => D e.d fun v s => F (s.g * e.obs u v) - F s.g) s| ≤ (1 - (run e s).mass) * (B * (↑M + ↑M))
  · have p := sub_nonneg.2 (run_le (e := e) (s := s))
    --> p : 0 ≤ 1 - (run e s).mass
    grw [← (this s k).trans (by gcongr : _ ≤ B * (M + M)), ← abs_of_nonneg p, ← abs_mul, abs_sub_comm]
    --> ⊢ |… - ((↑(run e s) fun x => F x.g) - F s.g)| ≤ |(1 - (run e s).mass) * F s.g|
    simp only [sub_mul, ← FM.const, run_apply, D, FM.sub, rm_g, put_g]; /-> ⊢ |((↑(pick e.c s) fun a => ↑(pick e.d (rm e.c a s)) fun a_1 => F (s.g * e.obs a a_1)) - ↑(pick e.c s) fun a => ↑(pick e.d (rm e.c a s)) fun a => F s.g) - ((↑(pick e.c s) fun a => ↑(pick e.d (rm e.c a s)) fun a_1 => F (s.g * e.obs a a_1)) - F s.g)| ≤ |1 * F s.g - ↑(pick e.c s) fun a => ↑(pick e.d (rm e.c a s)) fun a => F s.g| -/ exact le_of_eq (by ring_nf)
  --> ⊢ (↑(law P q univ m 1) fun s => (1 - (run e s).mass) * (B * (↑M + ↑M))) ≤ 2 * B / z
  · grw [FM.mulc, FM.sub, ← h.loss hm w, FM.const, h.law_le]; field_simp; /-> ⊢ (z * ↑M - (z * ↑M - 1)) * B * (1 + 1) ≤ B * 2 -/ linarith
lemma path (k : Sys P q' Cs Λ N ρ z M) (b : 0 ≤ B) (L : ∀ e ∈ q, Lip F B e.obs) (L' : ∀ e ∈ q', Lip F B e.obs)
    (h0 : ∀ s ∈ ∏ v, P v, |F s.g| ≤ B * M) : ∃ t ∈ Set.Icc 0 1,
    |avg P q' M F - avg P q M F - M * (q' (inc P (.mix t q q') (M - 1) F) - q (inc P (.mix t q q') (M - 1) F))| ≤ 4 * N * B * z := by
  have e0 : FM.mix 0 q q' = q := by ext; /-> f✝ : Node I C G → ℝ  ⊢ ↑(FM.mix 0 q q') f✝ = ↑q f✝ -/ simp [FM.mix_apply]
  have e1 : FM.mix 1 q q' = q' := by ext; /-> f✝ : Node I C G → ℝ  ⊢ ↑(FM.mix 1 q q') f✝ = ↑q' f✝ -/ simp [FM.mix_apply]
  have d (t) (ht : t ∈ Set.Icc 0 1) := (∏ v, P v).hasDerivWithin fun s => FM.iter_deriv (f := (F ·.g)) (fun t => step (.mix t q q'))
    (fun t ht s f => by simp only [e0, e1, step_apply h.q1, step_apply k.q1, step_apply (h.mix k ht).q1, FM.mix_apply ht]; /-> ht✝ : t✝ ∈ Set.Icc 0 1;  s✝ : St I C G;  t : ℝ;  ht : t ∈ Set.Icc 0 1;  s : St I C G;  f : St I C G → ℝ  ⊢ f s + (((1 - t) * ↑q fun e => ↑(run e s) f - f s) + t * ↑q' fun e => ↑(run e s) f - f s) = (f s + ↑q fun e => ↑(run e s) f - f s) + t * ((f s + ↑q' fun e => ↑(run e s) f - f s) - (f s + ↑q fun e => ↑(run e s) f - f s)) -/ ring)
    ht central_step.comm central_step.comm M (1 * s)
  --> d : ∀ t ∈ Set.Icc 0 1, HasDerivWithinAt (fun t => ↑(∏ v, P v) fun s => ↑(FM.iter (step (FM.mix t q q')) M (1 * s)) fun x => F x.g) (↑(∏ v, P v) fun s => ↑M * ↑(FM.iter (step (FM.mix t q q')) (M - 1) (1 * s)) fun s => (↑(step (FM.mix 1 q q') s) fun x => F x.g) - ↑(step (FM.mix 0 q q') s) fun x => F x.g) (Set.Icc 0 1) t
  obtain ⟨t, ht, e⟩ := exists_hasDerivAt_eq_slope _ _ one_pos (fun t ht => (d t ht).continuousWithinAt)
    fun t ht => (d t (Set.mem_Icc_of_Ioo ht)).hasDerivAt (Icc_mem_nhds ht.1 ht.2)
  --> t : ℝ;  ht : t ∈ Set.Ioo 0 1
  --> e : (↑(∏ v, P v) fun s => ↑M * ↑(FM.iter (step (FM.mix t q q')) (M - 1) (1 * s)) fun s => (↑(step (FM.mix 1 q q') s) fun x => F x.g) - ↑(step (FM.mix 0 q q') s) fun x => F x.g) = ((↑(∏ v, P v) fun s => ↑(FM.iter (step (FM.mix 1 q q')) M (1 * s)) fun x => F x.g) - ↑(∏ v, P v) fun s => ↑(FM.iter (step (FM.mix 0 q q')) M (1 * s)) fun x => F x.g) / (1 - 0)
  replace ht := Set.mem_Icc_of_Ioo ht
  --> ht : t ∈ Set.Icc 0 1
  obtain ⟨_, _, _⟩ := h.pos
  --> left✝¹ : 0 < N;  left✝ : 0 < z;  right✝ : 0 < ↑M
  have c {r} (j : Sys P r Cs Λ N ρ z M) := (near_mul' (r.sub_mass fun e m => (h.mix k ht).inc_close (M.sub_le 1) (j.within e m) b
    (fun e m => (FM.mem_mix m).elim (L e) (L' e)) h0) M.cast_nonneg).trans (by grw [← mul_assoc, j.mass]; field_simp; rfl : _ ≤ 2 * N * B * z)
  --> c : ∀ {r : FM (Node I C G)}, Sys P r Cs Λ N ρ z M → |(↑M * ↑r fun e => ↑(law P (FM.mix t q q') univ (M - 1) 1) fun s => (↑(run e s) fun x => F x.g) - F s.g) - ↑M * ↑r fun e => inc P (FM.mix t q q') (M - 1) F e| ≤ 2 * N * B * z
  refine ⟨t, ht, ?_⟩
  --> ⊢ |avg P q' M F - avg P q M F - ↑M * (↑q' (inc P (FM.mix t q q') (M - 1) F) - ↑q (inc P (FM.mix t q q') (M - 1) F))| ≤ 4 * N * B * z
  have a := c h; have a' := c k
  --> a : |(↑M * ↑q fun e => ↑(law P (FM.mix t q q') univ (M - 1) 1) fun s => (↑(run e s) fun x => F x.g) - F s.g) - ↑M * ↑q fun e => inc P (FM.mix t q q') (M - 1) F e| ≤ 2 * N * B * z
  --> a' : |(↑M * ↑q' fun e => ↑(law P (FM.mix t q q') univ (M - 1) 1) fun s => (↑(run e s) fun x => F x.g) - F s.g) - ↑M * ↑q' fun e => inc P (FM.mix t q q') (M - 1) F e| ≤ 2 * N * B * z
  rw [FM.swap, abs_le] at a a'
  --> a : (-(2 * N * B * z) ≤ (↑M * … fun b => ↑q fun a => (↑(run a b) fun x => F x.g) - F b.g) - …) ∧ ((↑M * ↑(law P (FM.mix t q q') univ (M - 1) 1) fun b => ↑q fun a => (↑(run a b) fun x => F x.g) - F b.g) - ↑M * ↑q fun e => inc P (FM.mix t q q') (M - 1) F e) ≤ 2 * N * B * z
  --> a' : (-(2 * N * B * z) ≤ (↑M * … fun b => ↑q' fun a => (↑(run a b) fun x => F x.g) - F b.g) - …) ∧ ((↑M * ↑(law P (FM.mix t q q') univ (M - 1) 1) fun b => ↑q' fun a => (↑(run a b) fun x => F x.g) - F b.g) - ↑M * ↑q' fun e => inc P (FM.mix t q q') (M - 1) F e) ≤ 2 * N * B * z
  simp only [e0, e1, step_apply h.q1, step_apply k.q1, add_sub_add_left_eq_sub] at e
  --> e : (↑(∏ v, P v) fun s => ↑M * … fun s => (↑q' fun e => (↑(run e s) fun x => F x.g) - F s.g) - ↑q fun e => (↑(run e s) fun x => F x.g) - F s.g) = ((↑(∏ v, P v) fun s => ↑(FM.iter (step q') M (1 * s)) fun x => F x.g) - ↑(∏ v, P v) fun s => ↑(FM.iter (step q) M (1 * s)) fun x => F x.g) / (1 - 0)
  simp only [avg, law, runs, FM.bind_apply, FM.sub, FM.cmul, abs_le] at a a' e ⊢
  --> ⊢ -(4 * N * B * z) ≤ ((↑(∏ v, P v) fun a => ↑(FM.iter (step q') M (1 * a)) fun s => F s.g) - ↑(∏ v, P v) fun a => ↑(FM.iter (step q) M (1 * a)) fun s => F s.g) - … ∧ ((↑(∏ v, P v) fun a => ↑(FM.iter (step q') M (1 * a)) fun s => F s.g) - ↑(∏ v, P v) fun a => ↑(FM.iter (step q) M (1 * a)) fun s => F s.g) - ↑M * (↑q' (inc P (FM.mix t q q') (M - 1) F) - ↑q (inc P (FM.mix t q q') (M - 1) F)) ≤ 4 * N * B * z
  constructor <;> linarith
end Sys

/-- How far drawing a slot of a random class is from choosing a uniform place. -/
def dev (w : FM C) (K : ℝ) (s : St I C G) : ℝ :=
  ∑ x ∈ w.supp, |cnt x s / K - w.pt x| + ∑ v, |(∑ x ∈ w.supp, num x s v) / K - 1 / Fintype.card I|
variable {w : FM C} {K : ℝ} {c : Option C} {v : I}
lemma dev_nonneg : 0 ≤ dev w K s := by unfold dev; /-> ⊢ 0 ≤ ∑ x ∈ w.supp, |cnt (some x) s / K - w.pt x| + ∑ v, |(∑ x ∈ w.supp, num (some x) s v) / K - 1 / ↑(Fintype.card I)| -/ positivity
lemma dev_rm (k : 0 ≤ K) (m : v ∈ pick c s) : dev w K (rm c v s) ≤ dev w K s + 2 / K := by
  have l (a b p : ℝ) (h : 0 ≤ a) : |b / K - p| ≤ |(a + b) / K - p| + a / K := by have := div_nonneg h k; rw [add_div]; /-> this : 0 ≤ a / K  ⊢ |b / K - p| ≤ |a / K + b / K - p| + a / K -/ grind
  have : ∑ x ∈ w.supp, cnt x (slot v c : St I C G) ≤ 1 := by cases c <;> simp [cnt_slot, ind_eq, ite_le_one]
  nth_rw 2 [← slot_rm (mem_pick m)]
  --> ⊢ dev w K (rm c v s) ≤ dev w K (slot v c * rm c v s) + 2 / K
  simp only [dev, cnt_mul, num_mul, sum_add_distrib]
  --> ⊢ ∑ x ∈ w.supp, |cnt (some x) (rm c v s) / K - w.pt x| + ∑ v_1, |(∑ x ∈ w.supp, num (some x) (rm c v s) v_1) / K - 1 / ↑(Fintype.card I)| ≤ ∑ x ∈ w.supp, |(cnt (some x) (slot v c) + cnt (some x) (rm c v s)) / K - w.pt x| + ∑ x, |(∑ x_1 ∈ w.supp, num (some x_1) (slot v c) x + ∑ x_1 ∈ w.supp, num (some x_1) (rm c v s) x) / K - 1 / ↑(Fintype.card I)| + 2 / K
  refine (add_le_add (sum_le_sum fun (x : C) _ => l (cnt x (slot v c : St I C G)) _ _ cnt_nonneg)
    (sum_le_sum fun u _ => l (∑ x ∈ w.supp, num x (slot v c : St I C G) u) _ _ (sum_nonneg (by simp)))).trans ?_
  --> ⊢ ∑ i ∈ w.supp, (|(cnt (some i) (slot v c) + cnt (some i) (rm c v s)) / K - w.pt i| + cnt (some i) (slot v c) / K) + ∑ i, (|(∑ x ∈ w.supp, num (some x) (slot v c) i + ∑ x ∈ w.supp, num (some x) (rm c v s) i) / K - 1 / ↑(Fintype.card I)| + (∑ x ∈ w.supp, num (some x) (slot v c) i) / K) ≤ …
  simp only [sum_add_distrib, ← sum_div]
  --> ⊢ … + (∑ i ∈ w.supp, cnt (some i) (slot v c)) / K + (… + (∑ i, ∑ x ∈ w.supp, num (some x) (slot v c) i) / K) ≤ ∑ x ∈ w.supp, |(cnt (some x) (slot v c) + cnt (some x) (rm c v s)) / K - w.pt x| + ∑ x, |(∑ x_1 ∈ w.supp, num (some x_1) (slot v c) x + ∑ x_1 ∈ w.supp, num (some x_1) (rm c v s) x) / K - 1 / ↑(Fintype.card I)| + 2 / K
  rw [sum_comm]; unfold cnt at *
  --> this : ∑ x ∈ w.supp, ∑ v_1, num (some x) (slot v c) v_1 ≤ 1
  --> ⊢ ∑ x ∈ w.supp, |(∑ v_1, num (some x) (slot v c) v_1 + ∑ v_1, num (some x) (rm c v s) v_1) / K - w.pt x| + (∑ i ∈ w.supp, ∑ v_1, num (some i) (slot v c) v_1) / K + (… + (∑ y ∈ w.supp, ∑ x, num (some y) (slot v c) x) / K) ≤ ∑ x ∈ w.supp, |(∑ v_1, num (some x) (slot v c) v_1 + ∑ v_1, num (some x) (rm c v s) v_1) / K - w.pt x| + … + 2 / K
  linear_combination (2 / K) * this
lemma dev_pick {f : I → ℝ} (b : 0 ≤ B) (h : ∀ v, |f v| ≤ B) : |w (fun x => pick x s f) - pick none s f| ≤ dev w K s * B := by
  rw [dev, add_mul, sum_mul, sum_mul, FM.eq_sum w]
  --> ⊢ |∑ a ∈ w.supp, w.pt a * ↑(pick (some a) s) f - ↑(pick none s) f| ≤ ∑ i ∈ w.supp, |cnt (some i) s / K - w.pt i| * B + ∑ i, |(∑ x ∈ w.supp, num (some x) s i) / K - 1 / ↑(Fintype.card I)| * B
  refine near_trans (near_sum (g := fun x : C => cnt x s / K * pick x s f) fun x _ => by
    --> x : C;  x✝ : x ∈ w.supp
    --> ⊢ |w.pt x * ↑(pick (some x) s) f - cnt (some x) s / K * ↑(pick (some x) s) f| ≤ |cnt (some x) s / K - w.pt x| * B
    grw [← sub_mul, abs_mul, abs_sub_comm, FM.sub_abs pick_le b fun v _ => h v]) ?_
  --> ⊢ |∑ i ∈ w.supp, cnt (some i) s / K * ↑(pick (some i) s) f - ↑(pick none s) f| ≤ …
  simp only [div_mul_eq_mul_div, cnt_pick]
  --> ⊢ |∑ x ∈ w.supp, (∑ v, num (some x) s v * f v) / K - ↑(pick none s) f| ≤ …
  rw [← sum_div, sum_comm, sum_div, pick_apply, sum_div]
  --> ⊢ |∑ i, (∑ x ∈ w.supp, num (some x) s i * f i) / K - ∑ i, num none s i * f i / cnt none s| ≤ …
  refine near_sum fun v _ => ?_
  --> v : I;  x✝ : v ∈ univ
  --> ⊢ |(∑ x ∈ w.supp, num (some x) s v * f v) / K - num none s v * f v / cnt none s| ≤ |(∑ x ∈ w.supp, num (some x) s v) / K - 1 / ↑(Fintype.card I)| * B
  grw [← h v, ← abs_mul, ← sum_mul]
  --> ⊢ |(∑ i ∈ w.supp, num (some i) s v) * f v / K - num none s v * f v / cnt none s| ≤ |(… - 1 / ↑(Fintype.card I)) * f v|
  simp [cnt, num]; rw [← abs_mul]; /-> ⊢ |(∑ i ∈ w.supp, ↑(s.p v i)) * f v / K - f v / ↑(Fintype.card I)| ≤ |((∑ i ∈ w.supp, ↑(s.p v i)) / K - (↑(Fintype.card I))⁻¹) * f v| -/ exact le_of_eq (by ring_nf)
lemma dev_two {f : I → I → G → ℝ} (k : 0 ≤ K) (b : 0 ≤ B) (p : w.Pr) (h : ∀ u v g, |f u v g| ≤ B) :
    |w (fun x => w fun y => D x (fun u => D y fun v s => f u v s.g) s) - D none (fun u => D none fun v s => f u v s.g) s|
      ≤ (dev w K s + 2 / K) * B + dev w K s * B := by
  refine near_trans (p.sub fun x _ => ?_) (dev_pick b fun _ => D_abs b fun _ _ => h ..)
  --> x : C;  x✝ : x ∈ w
  --> ⊢ |(↑w …) - ↑(pick (some x) s) fun v => … v (rm none v s)| ≤ (dev w K s + 2 / K) * B
  have := dev_nonneg (w := w) (K := K) (s := s)
  --> this : 0 ≤ dev w K s
  simp only [D]
  --> ⊢ |(↑w fun y => ↑(pick (some x) s) fun v => ↑(pick (some y) (rm (some x) v s)) fun v_1 => f v v_1 (rm (some y) v_1 (rm (some x) v s)).g) - ↑(pick (some x) s) fun v => ↑(pick none (rm none v s)) fun v_1 => f v v_1 (rm none v_1 (rm none v s)).g| ≤ (dev w K s + 2 / K) * B
  rw [FM.swap, ← FM.sub]
  --> ⊢ |↑(pick (some x) s) fun a => (↑w fun a_1 => ↑(pick (some a_1) (rm (some x) a s)) fun v => f a v (rm (some a_1) v (rm (some x) a s)).g) - ↑(pick none (rm none a s)) fun v => f a v (rm none v (rm none a s)).g| ≤ (dev w K s + 2 / K) * B
  exact FM.sub_abs pick_le (by positivity) fun u m => (dev_pick (K := K) b fun _ => h ..).trans (by grw [dev_rm k m])
lemma dev_runs (k : 0 ≤ K) (h : q.mass ≤ 1) : runs q m s (dev w K) ≤ dev w K s + m * (q.mass * (4 / K)) := by
  have := q.mass_nonneg
  --> this : 0 ≤ q.mass
  induction m generalizing s with
  --> ⊢ ↑(runs q 0 s) (dev w K) ≤ dev w K s + ↑0 * (q.mass * (4 / K))
  | zero => simp [runs, FM.iter]
  | succ m ih =>
    --> ih : ∀ {s : St I C G}, ↑(runs q m s) (dev w K) ≤ dev w K s + ↑m * (q.mass * (4 / K))
    --> ⊢ ↑(runs q (m + 1) s) (dev w K) ≤ dev w K s + ↑(m + 1) * (q.mass * (4 / K))
    refine ((step q s).mono fun t _ => ih).trans ?_
    --> ⊢ (↑(step q s) fun t => dev w K t + ↑m * (q.mass * (4 / K))) ≤ dev w K s + ↑(m + 1) * (q.mass * (4 / K))
    have (e) (_ : e ∈ q) : run e s (dev w K) - dev w K s ≤ 4 / K := sub_le_iff_le_add.2 <| FM.sub_le run_le (add_nonneg (by positivity) dev_nonneg) <|
      FM.all_bind fun _ a => FM.all_map fun _ b => (dev_rm k b).trans (by linear_combination dev_rm (w := w) k a)
    grw [FM.add, FM.const, step_le h, step_apply h, q.le_mass this]; push_cast; /-> ⊢ dev w K s + q.mass * (4 / K) + 1 * (↑m * (q.mass * (4 / K))) ≤ dev w K s + (↑m + 1) * (q.mass * (4 / K)) -/ linarith

def anywhere (μ : FM (I → I → G)) : FM (Node I C G) := μ.map (⟨none, none, ·⟩)
def bySlots (w : FM C) (μ : FM (I → I → G)) : FM (Node I C G) := μ.bind fun o => (w.prod w).map fun x => ⟨x.1, x.2, o⟩
def direct (μ : FM (I → I → G)) : FM G := μ.bind fun o => (FM.unif univ).map fun x : I × I => o x.1 x.2
variable {μ : FM (I → I → G)}
lemma mass_direct [Nonempty I] : (direct μ).mass = μ.mass := μ.congr' fun _ => (FM.pr_unif univ_nonempty).1
lemma avg_anywhere [Nonempty I] (h : μ.mass ≤ 1) :
    avg P (anywhere μ) m F = (∏ v, P v) fun s => ((direct μ).trial ^ m) fun g => F (s.g * g) := by
  refine (∏ v, P v).congr' fun s => ?_
  --> s : St I C G
  --> ⊢ (↑((fun t => runs (anywhere μ) m (1 * t)) s) fun s => F s.g) = ↑((direct μ).trial ^ m) fun g => F (s.g * g)
  simp only [one_mul, runs]
  --> ⊢ (↑(FM.iter (step (anywhere μ)) m s) fun s => F s.g) = ↑((direct μ).trial ^ m) fun g => F (s.g * g)
  induction m generalizing s with
  --> ⊢ (↑(FM.iter (step (anywhere μ)) 0 s) fun s => F s.g) = ↑((direct μ).trial ^ 0) fun g => F (s.g * g)
  | zero => simp [FM.iter]
  | succ m ih =>
    --> ih : ∀ (s : St I C G), (↑(FM.iter (step (anywhere μ)) m s) fun s => F s.g) = ↑((direct μ).trial ^ m) fun g => F (s.g * g)
    --> ⊢ (↑(FM.iter (step (anywhere μ)) (m + 1) s) fun s => F s.g) = ↑((direct μ).trial ^ (m + 1)) fun g => F (s.g * g)
    simp only [FM.iter, FM.bind_apply, ih, pow_succ', FM.mul_apply]
    --> ⊢ (↑(step (anywhere μ) s) fun a => ↑((direct μ).trial ^ m) fun g => F (a.g * g)) = ↑(direct μ).trial fun a => ↑((direct μ).trial ^ m) fun b => F (s.g * (a * b))
    rw [step_apply h, FM.trial_apply (mass_direct.trans_le h), FM.sub, FM.sub, FM.const, FM.const, mass_direct]
    --> ⊢ (↑((direct μ).trial ^ m) fun g => F (s.g * g)) + ((↑(anywhere μ) fun e => ↑(run e s) …) - (anywhere μ).mass * ↑((direct μ).trial ^ m) fun g => F (s.g * g)) = (↑((direct μ).trial ^ m) fun b => F (s.g * (1 * b))) + ((↑(direct μ) …) - μ.mass * ↑((direct μ).trial ^ m) fun b => F (s.g * (1 * b)))
    simp [anywhere, direct, run_apply, D, pick_apply, cnt, num, FM.unif_apply, Fintype.sum_prod_type, ← sum_div, div_div, mul_assoc]

lemma Sys.spread (h : Sys P (anywhere μ) Cs Λ N ρ z M) (k : Sys P (bySlots w μ) Cs Λ N ρ z M) (p : w.Pr) (b : 0 ≤ B)
    (L : ∀ o ∈ μ, Lip F B o) (h0 : ∀ s ∈ ∏ v, P v, |F s.g| ≤ B * M) {A d : ℝ} (hA : M * μ.mass ≤ z ^ 2 * A)
    (hd : ∑ x ∈ w.supp, |Λ x / N - w.pt x| + #w.supp * (54 / z) +
      ∑ u, (∏ v, P v) (fun s => |(∑ x ∈ w.supp, num x s u) / (N * z ^ 2) - 1 / Fintype.card I|) ≤ d) :
    |avg P (bySlots w μ) M F - avg P (anywhere μ) M F| ≤ 4 * N * B * z + z ^ 2 * A * ((2 * (d + 4 * A / N) + 2 / N) * B) := by
  obtain ⟨t, ht, e⟩ := h.path (F := F) k b (FM.all_map L) (FM.all_bind fun o m => FM.all_map fun _ _ => L o m) h0
  --> t : ℝ;  ht : t ∈ Set.Icc 0 1
  --> e : |avg P (bySlots w μ) M F - avg P (anywhere μ) M F - ↑M * (↑(bySlots w μ) (inc P (FM.mix t (anywhere μ) (bySlots w μ)) (M - 1) F) - ↑(anywhere μ) (inc P (FM.mix t (anywhere μ) (bySlots w μ)) (M - 1) F))| ≤ 4 * N * B * z
  obtain ⟨_, _, _⟩ := h.pos
  --> left✝¹ : 0 < N;  left✝ : 0 < z;  right✝ : 0 < ↑M
  have j := h.mix k ht
  --> j : Sys P (FM.mix t (anywhere μ) (bySlots w μ)) Cs Λ N ρ z M
  have K0 : 0 < N * z ^ 2 := by positivity
  have mm : (FM.mix t (anywhere μ) (bySlots w μ)).mass = μ.mass := by simp [FM.mass, FM.mix_apply ht, anywhere, bySlots, p.const]; /-> ⊢ (((1 - t) * ↑μ fun a => 1) + t * ↑μ fun a => 1) = ↑μ fun a => 1 -/ ring
  generalize FM.mix t (anywhere μ) (bySlots w μ) = q at *
  --> q : FM (Node I C G)
  --> e : |… - ↑M * (↑(bySlots w μ) (inc P q (M - 1) F) - ↑(anywhere μ) (inc P q (M - 1) F))| ≤ 4 * N * B * z
  --> j : Sys P q Cs Λ N ρ z M;  mm : q.mass = μ.mass
  have := μ.mass_nonneg
  --> this : 0 ≤ μ.mass
  have d0 : (∏ v, P v) (dev w (N * z ^ 2)) ≤ d := by
    unfold dev
    --> ⊢ (↑(∏ v, P v) fun s => ∑ x ∈ w.supp, |cnt (some x) s / (N * z ^ 2) - w.pt x| + ∑ v, |(∑ x ∈ w.supp, num (some x) s v) / (N * z ^ 2) - 1 / ↑(Fintype.card I)|) ≤ d
    grw [← hd, FM.add, FM.sum, FM.sum, ← nsmul_eq_mul, ← sum_const, ← sum_add_distrib]
    --> ⊢ ((∑ i ∈ w.supp, ↑(∏ v, P v) fun s => |cnt (some i) s / (N * z ^ 2) - w.pt i|) + ∑ i, ↑(∏ v, P v) fun s => |(∑ x ∈ w.supp, num (some x) s i) / (N * z ^ 2) - 1 / ↑(Fintype.card I)|) ≤ ∑ x ∈ w.supp, (|Λ x / N - w.pt x| + 54 / z) + ∑ u, ↑(∏ v, P v) fun s => |(∑ x ∈ w.supp, num (some x) s u) / (N * z ^ 2) - 1 / ↑(Fintype.card I)|
    gcongr with x
    --> x : C;  a✝ : x ∈ w.supp
    --> ⊢ (↑(∏ v, P v) fun s => |cnt (some x) s / (N * z ^ 2) - w.pt x|) ≤ |Λ x / N - w.pt x| + 54 / z
    have := le_of_abs_le <| h.conc (s := 1) (U := univ) x M.zero_le (a := z ^ 2 * Λ x) (b := 0) (by simp [h.card])
      (f := fun s => SignType.sign (cnt x s - z ^ 2 * Λ x)) fun s => by cases SignType.sign (_ : ℝ) <;> simp
    --> this : ((↑(law P (anywhere μ) univ 0 1) fun t => cnt (some x) t * ↑(SignType.sign (cnt (some x) t - z ^ 2 * Λ x))) - z ^ 2 * Λ x * ↑(law P (anywhere μ) univ 0 1) fun s => ↑(SignType.sign (cnt (some x) s - z ^ 2 * Λ x))) ≤ 54 * (N * z) + 0
    simp only [← FM.cmul, ← FM.sub, ← sub_mul, self_mul_sign, law, runs, FM.iter, FM.bind_apply, FM.pure_apply, one_mul] at this
    --> this : (↑(∏ v, P v) fun a => |cnt (some x) a - z ^ 2 * Λ x|) ≤ 54 * (N * z) + 0
    grw [(h.prs univ).le_add (g := fun s => |cnt x s - z ^ 2 * Λ x| / (N * z ^ 2)) (c := |Λ x / N - w.pt x|) fun s _ =>
      (abs_sub_le (cnt x s / (N * z ^ 2)) (Λ x / N) (w.pt x)).trans_eq (by nth_rw 2 [← abs_of_pos K0]; rw [← abs_div]; congr 2; field_simp), FM.divc, this]
    --> ⊢ (54 * (N * z) + 0) / (N * z ^ 2) + |Λ x / N - w.pt x| ≤ |Λ x / N - w.pt x| + 54 / z
    exact le_of_eq (by field_simp; /-> ⊢ 54 * N * z + 0 + N * z ^ 2 * |(Λ x - N * w.pt x) / N| = N * z * (z * |(Λ x - N * w.pt x) / N| + 54) -/ ring)
  have d1 : law P q univ (M - 1) 1 (dev w (N * z ^ 2)) ≤ d + 4 * A / N := by
    refine ((h.prs univ).le_add fun _ _ => dev_runs K0.le j.q1).trans (add_le_add (by simpa) ?_)
    --> ⊢ ↑(M - 1) * (q.mass * (4 / (N * z ^ 2))) ≤ 4 * A / N
    grw [mm, M.sub_le, ← mul_assoc, hA]; field_simp; /-> ⊢ A ≤ A -/ rfl
  have := (FM.nonneg' _ fun _ => dev_nonneg).trans d1
  --> this : 0 ≤ d + 4 * A / N
  grw [← hA, ← e, ← sub_le_iff_le_add', mul_assoc (M : ℝ)]
  --> ⊢ … - |avg P (bySlots w μ) M F - avg P (anywhere μ) M F - ↑M * (↑(bySlots w μ) (inc P q (M - 1) F) - ↑(anywhere μ) (inc P q (M - 1) F))| ≤ ↑M * (μ.mass * ((2 * (d + 4 * A / N) + 2 / N) * B))
  refine (abs_sub_abs_le_abs_sub ..).trans ?_
  --> ⊢ |avg P (bySlots w μ) M F - avg P (anywhere μ) M F - (avg P (bySlots w μ) M F - avg P (anywhere μ) M F - ↑M * (↑(bySlots w μ) (inc P q (M - 1) F) - ↑(anywhere μ) (inc P q (M - 1) F)))| ≤ ↑M * (μ.mass * ((2 * (d + 4 * A / N) + 2 / N) * B))
  rw [sub_sub_cancel, mul_sub]
  --> ⊢ |↑M * ↑(bySlots w μ) (inc P q (M - 1) F) - ↑M * ↑(anywhere μ) (inc P q (M - 1) F)| ≤ …
  refine near_mul' (μ.sub_mass fun o m => ?_) M.cast_nonneg
  --> o : I → I → G;  m : o ∈ μ
  --> ⊢ |↑((fun o => (w.prod w).map fun x => { c := some x.1, d := some x.2, obs := o }) o) (inc P q (M - 1) F) - ↑((fun a => FM.pure ((fun x => { c := none, d := none, obs := x }) a)) o) (inc P q (M - 1) F)| ≤ (2 * (d + 4 * A / N) + 2 / N) * B
  simp only [FM.map_apply, FM.prod_apply, FM.pure_apply, inc, FM.swap w (law ..)]
  --> ⊢ |(↑(law P q univ (M - 1) 1) fun b => ↑w fun a => ↑w fun a_1 => D (some a) (fun u => D (some a_1) fun v s => F (s.g * o u v) - F s.g) b) - ↑(law P q univ (M - 1) 1) (D none fun u => D none fun v s => F (s.g * o u v) - F s.g)| ≤ (2 * (d + 4 * A / N) + 2 / N) * B
  grw [FM.abs_sub _ fun s _ => dev_two K0.le b p (L o m)]
  --> ⊢ (↑(law P q univ (M - 1) 1) fun s => (dev w (N * z ^ 2) s + 2 / (N * z ^ 2)) * B + dev w (N * z ^ 2) s * B) ≤ (2 * (d + 4 * A / N) + 2 / N) * B
  simp only [FM.add, FM.mulc, FM.const]
  --> ⊢ (↑(law P q univ (M - 1) 1) (dev w (N * z ^ 2)) + (law P q univ (M - 1) 1).mass * (2 / (N * z ^ 2))) * B + ↑(law P q univ (M - 1) 1) (dev w (N * z ^ 2)) * B ≤ (2 * (d + 4 * A / N) + 2 / N) * B
  grw [d1, j.law_le, ← one_le_pow₀ (by linarith [h.N2, h.zN] : 1 ≤ z), mul_one]; /-> ⊢ (d + 4 * A / N + 1 * (2 / N)) * B + (d + 4 * A / N) * B ≤ (2 * (d + 4 * A / N) + 2 / N) * B -/ linarith
end St

end
end

section -- L.Poly



/-! A graph is the polynomial that counts its subgraphs by their degrees. Degree `k` is written `2 ^ k`. -/
noncomputable section
open Finset Real Numerics Rg St

abbrev Gr (I : Type) := FM (I → ℕ)
abbrev Sx (I : Type) := St I Unit (Gr I)
variable {I : Type} [Fintype I] [DecidableEq I] {g g' : Gr I} {a d d' : I → ℕ} {u i : I} {v v' : Rg} {θ θ' B B' x x' y y' p : ℝ} {n : ℕ}
  {S S' : Finset I} {t t' : Sx I} {ψ : (I → ℕ) → ℝ}
def xv (u : I) : I → ℕ := Pi.mulSingle u 2
def bi (y : ℝ) (d : I → ℕ) : Gr I := 1 + y • .pure d
def co (v : Rg) (k : ℕ) : ℝ := if k = 1 then v.d else if k = 2 then v.s true else if k = 4 then 1 else 0
def psi (w : I → Rg) (d : I → ℕ) := ∏ u, co (w u) (d u)
def ze (g : Gr I) (b : I → ℕ) := g fun d => psi (fun _ => Dm true) (d * b)
def vf (u : I) (w : Rg) : Gr I := bi (Dm false * w).d (Pi.mulSingle u 4)
lemma bi_apply (h : 0 ≤ y) (f) : bi y d f = f 1 + y * f d := by simp [bi, FM.smul_apply h]
lemma ze_mul : ze (g * g') a = g' fun c => ze g (a * c) := by rw [ze, FM.mul_apply, FM.swap]; /-> ⊢ (↑g' fun b => ↑g fun a_1 => psi (fun x => Dm true) (a_1 * b * a)) = ↑g' fun c => ze g (a * c) -/ simp only [ze, mul_assoc, mul_comm a]
lemma ze_bi (h : 0 ≤ y) : ze (g * bi y d) a = ze g a + y * ze g (a * d) := by simp [ze_mul, bi_apply h]
lemma co_it (z : v.z = 1) (k) : co (v * it true 1 y) k = co v k + y * co v (k * 2) := by simp [co, z]; /-> ⊢ (if k = 1 then v.d + v.s true * y else if k = 2 then y + v.s true else if k = 4 then 1 else 0) = (if k = 1 then v.d else if k = 2 then v.s true else if k = 4 then 1 else 0) + if k = 1 then y * v.s true else if k * 2 = 4 then y else 0 -/ grind
lemma psi_single (w k) : psi w (a * Pi.mulSingle u k) = (∏ i ∈ {u}ᶜ, co (w i) (a i)) * co (w u) (a u * k) := by
  rw [psi, Fintype.prod_eq_prod_compl_mul u]; /-> ⊢ (∏ i ∈ {u}ᶜ, co (w i) ((a * Pi.mulSingle u k) i)) * co (w u) ((a * Pi.mulSingle u k) u) = … -/ congr! 2 <;> simp_all
lemma psi_mul {w c} (h : ze g = psi w) (y0 : 0 ≤ y) (e : ∀ k, co v k = co (w u) k + y * co (w u) (k * c)) :
    ze (g * bi y (Pi.mulSingle u c)) = psi (Function.update w u v) := by
  ext a
  --> a : I → ℕ  ⊢ ze (g * bi y (Pi.mulSingle u c)) a = psi (Function.update w u v) a
  rw [ze_bi y0, h, psi_single]; simp only [psi, Fintype.prod_eq_prod_compl_mul u]
  --> ⊢ (∏ u ∈ {u}ᶜ, co (w u) (a u)) * co (w u) (a u) + y * ((∏ u ∈ {u}ᶜ, co (w u) (a u)) * co (w u) (a u * c)) = (∏ u_1 ∈ {u}ᶜ, co (Function.update w u v u_1) (a u_1)) * co (Function.update w u v u) (a u)
  rw [mul_left_comm, ← mul_add, ← e, Function.update_self]; congr! 3; /-> a✝ : x✝ ∈ {u}ᶜ  ⊢ w x✝ = Function.update w u v x✝ -/ simp_all
lemma co_side {l} (m : v ∈ Side l false) : 0 < (Dm false * v).d ∧ (DM * v).s true = dd ∧ (DM * v).d = dd ^ 2 + (Dm false * v).d ∧
    ∀ k, co (DM * v) k = co (Dm true) k + (Dm false * v).d * co (Dm true) (k * 4) := by
  obtain ⟨s, r, e⟩ := side_lp v m
  --> s r : ℝ;  e : Dm false * v = lpt false s r
  rw [DM, mul_assoc, e]; simp [co, Dm, lpt, dd, exp_add, exp_pos]; /-> ⊢ rexp s * rexp r + rexp (lv dI) * rexp (lv dI) = rexp (lv dI) ^ 2 + rexp s * rexp r ∧ ∀ (k : ℕ), (if k = 1 then rexp s * rexp r + rexp (lv dI) * rexp (lv dI) else if k = 2 then rexp (lv dI) else if k = 4 then 1 else 0) = (if k = 1 then rexp (lv dI) * rexp (lv dI) else if k = 2 then rexp (lv dI) else if k = 4 then 1 else 0) + if k * 4 = 2 then rexp s * rexp r * rexp (lv dI) else if k = 1 then rexp s * rexp r else 0 -/ grind
lemma psi_vf {l} {w : I → Rg} (m : ∀ u, w u ∈ Side l false) (S) : ze (∏ u ∈ S, vf u (w u)) = psi fun u => if u ∈ S then DM * w u else Dm true := by
  induction S using Finset.induction with
  --> ⊢ ze (∏ u ∈ ∅, vf u (w u)) = psi fun u => if u ∈ ∅ then DM * w u else Dm true
  | empty => ext; /-> x✝ : I → ℕ  ⊢ ze (∏ u ∈ ∅, vf u (w u)) x✝ = psi (fun u => if u ∈ ∅ then DM * w u else Dm true) x✝ -/ simp [ze]
  | insert u S n ih =>
    --> u : I;  n : u ∉ S;  ih : ze (∏ u ∈ S, vf u (w u)) = psi fun u => if u ∈ S then DM * w u else Dm true
    --> ⊢ ze (∏ u ∈ insert u S, vf u (w u)) = psi fun u_1 => if u_1 ∈ insert u S then DM * w u_1 else Dm true
    obtain ⟨p, -, -, e⟩ := co_side (m u)
    --> p : 0 < (Dm false * w u).d
    --> e : ∀ (k : ℕ), co (DM * w u) k = co (Dm true) k + (Dm false * w u).d * co (Dm true) (k * 4)
    rw [prod_insert n, mul_comm, vf, psi_mul ih p.le (by simpa [n] using e)]; congr; ext : 1; /-> ⊢ Function.update (fun u => if u ∈ S then DM * w u else Dm true) u (DM * w u) x✝ = if x✝ ∈ insert u S then DM * w x✝ else Dm true -/ grind

def Tame (ψ : (I → ℕ) → ℝ) := ∀ d, 0 ≤ ψ d ∧ ∀ u, ψ (d * xv u) ≤ dd⁻¹ * ψ d
lemma tame_prod {f : I → ℕ → ℝ} (h : ∀ u k, 0 ≤ f u k ∧ f u (k * 2) ≤ dd⁻¹ * f u k) : Tame fun d => ∏ u, f u (d u) := fun d =>
  ⟨prod_nonneg fun _ _ => (h ..).1, fun u => (prod_le_prod (g := fun i => (if i = u then dd⁻¹ else 1) * f i (d i)) (fun _ _ => (h ..).1)
    fun i _ => by split_ifs <;> simp [xv, *]).trans_eq (by rw [prod_mul_distrib]; /-> ⊢ (∏ x, if x = u then dd⁻¹ else 1) * ∏ x, f x (d x) = dd⁻¹ * (fun d => ∏ u, f u (d u)) d -/ simp)⟩
lemma co_le (a : dd ≤ v.s true) (b : dd * v.s true ≤ v.d) (k) : 0 ≤ co v k ∧ co v (k * 2) ≤ dd⁻¹ * co v k := by
  have := dd_pos; have := mul_pos this (this.trans_le a)
  --> this✝ : 0 < dd;  this : 0 < dd * v.s true
  rw [le_inv_mul_iff₀ dd_pos]; unfold co; /-> ⊢ (0 ≤ if k = 1 then v.d else if k = 2 then v.s true else if k = 4 then 1 else 0) ∧ (dd * if k * 2 = 1 then v.d else if k * 2 = 2 then v.s true else if k * 2 = 4 then 1 else 0) ≤ if k = 1 then v.d else if k = 2 then v.s true else if k = 4 then 1 else 0 -/ split_ifs <;> first | omega | constructor <;> linarith
lemma co_Dm : ∀ k, 0 ≤ co (Dm true) k ∧ co (Dm true) (k * 2) ≤ dd⁻¹ * co (Dm true) k := co_le le_rfl (exp_add ..).ge
lemma Tame.two (h : Tame ψ) (u i a) : ψ (a * (xv u * xv i)) ≤ dd⁻¹ * dd⁻¹ * ψ a := by
  have := dd_pos; /-> this : 0 < dd -/ grw [← mul_assoc, (h _).2, (h _).2, mul_assoc]
lemma exists_ratio (a : 0 ≤ x) (b : 0 ≤ y) (c : 0 ≤ B) (h : x ≤ B * y) : ∃ R, 0 ≤ R ∧ R ≤ B ∧ x = R * y ∧ ∀ w, 0 ≤ w → log (y + w * x) = log y + log (1 + w * R) := by
  obtain rfl | b := b.eq_or_lt
  --> b : 0 ≤ 0;  h : x ≤ B * 0
  --> ⊢ ∃ R, 0 ≤ R ∧ R ≤ B ∧ x = R * 0 ∧ ∀ (w : ℝ), 0 ≤ w → log (0 + w * x) = log 0 + log (1 + w * R)
  · exact ⟨0, by simp [c, show x = 0 by linarith]⟩
  --> b : 0 < y
  exact ⟨x / y, by positivity, (div_le_iff₀ b).2 h, by field_simp, fun w _ => by rw [← log_mul b.ne' (by positivity)]; /-> w : ℝ;  x✝ : 0 ≤ w  ⊢ log (y + w * x) = log (y * (1 + w * (x / y))) -/ field_simp⟩
lemma Tame.log (h : Tame ψ) (c : 0 ≤ B) (l : ∀ a, ψ (a * d) ≤ B * ψ a) (g : Gr I) :
    ∃ R, 0 ≤ R ∧ R ≤ B ∧ ∀ w, 0 ≤ w → log ((g * bi w d) ψ) = log (g ψ) + log (1 + w * R) := by
  obtain ⟨R, a, b, -, e⟩ := exists_ratio (g.nonneg' fun _ => (h _).1) (g.nonneg' fun _ => (h _).1) c ((g.mono fun a _ => l a).trans_eq (g.cmul ..))
  --> R : ℝ;  a : 0 ≤ R;  b : R ≤ B
  --> e : ∀ (w : ℝ), 0 ≤ w → Real.log ((↑g fun x => ψ x) + w * ↑g fun x => ψ (x * d)) = Real.log (↑g fun x => ψ x) + Real.log (1 + w * R)
  exact ⟨R, a, b, fun w p => by simp [← e w p, FM.mul_apply, bi_apply p, FM.add, FM.cmul]⟩
def Up {M : Type} [Mul M] (F : M → ℝ) (B : ℝ) (a : M) := ∀ g, F g ≤ F (g * a) ∧ F (g * a) ≤ F g + B
lemma Tame.up (h : Tame ψ) (l : ∀ a, ψ (a * d) ≤ exp 48 * ψ a) (a : 0 ≤ y) (b : y ≤ exp 51) : Up (fun g : Gr I => Real.log (g ψ)) 100 (bi y d) := fun g => by
  --> ⊢ (fun g => Real.log (↑g ψ)) g ≤ (fun g => Real.log (↑g ψ)) (g * bi y d) ∧ (fun g => Real.log (↑g ψ)) (g * bi y d) ≤ (fun g => Real.log (↑g ψ)) g + 100
  obtain ⟨R, c, d, e⟩ := h.log (exp_nonneg _) l g
  --> l : ∀ (a : I → ℕ), ψ (a * d✝) ≤ rexp 48 * ψ a;  R : ℝ;  c : 0 ≤ R;  d : R ≤ rexp 48
  --> e : ∀ (w : ℝ), 0 ≤ w → Real.log (↑(g * bi w d✝) ψ) = Real.log (↑g ψ) + Real.log (1 + w * R)
  --> ⊢ (fun g => Real.log (↑g ψ)) g ≤ (fun g => Real.log (↑g ψ)) (g * bi y d✝) ∧ (fun g => Real.log (↑g ψ)) (g * bi y d✝) ≤ (fun g => Real.log (↑g ψ)) g + 100
  simp only [e y a, le_add_iff_nonneg_right, add_le_add_iff_left]
  --> ⊢ 0 ≤ Real.log (1 + y * R) ∧ Real.log (1 + y * R) ≤ 100
  refine ⟨log_nonneg (by nlinarith), ?_⟩
  --> ⊢ Real.log (1 + y * R) ≤ 100
  grw [b, d, log_le_iff_le_exp (by positivity), ← exp_add, show (100 : ℝ) = 1 + (51 + 48) by norm_num, exp_add 1]
  --> ⊢ 1 + rexp (51 + 48) ≤ rexp 1 * rexp (51 + 48)
  nlinarith [exp_one_gt_two, add_one_le_exp (51 + 48)]
lemma dd_inv [FF] : dd⁻¹ ≤ exp 24 := by rw [dd, ← exp_neg, exp_le_exp]; /-> ⊢ -lv dI ≤ 24 -/ linarith [F_dum.1]
lemma Tame.up2 [FF] (h : Tame ψ) : 0 ≤ y → y ≤ exp 51 → Up (fun g : Gr I => Real.log (g ψ)) 100 (bi y (xv u * xv i)) :=
  h.up fun a => by have := (h a).1; have := dd_pos; grw [h.two, dd_inv, dd_inv, ← exp_add]; /-> this✝ : 0 ≤ ψ a;  this : 0 < dd  ⊢ rexp (24 + 24) * ψ a ≤ rexp 48 * ψ a -/ norm_num

structure Good (θ B x y : ℝ) : Prop where
  t0 : 0 ≤ θ
  y0 : 0 ≤ y
  hx : x ≤ B
  hy : y ≤ exp B
  up : θ * y ≤ exp x
  dn : θ * exp x ≤ y
lemma Good.mul : Good θ B x y → Good θ' B' x' y' → Good (θ * θ') (B + B') (x + x') (y * y') := fun ⟨_, _, _, _, _, _⟩ ⟨_, _, _, _, _, _⟩ => by
  --> ⊢ Good (θ * θ') (B + B') (x + x') (y * y')
  refine ⟨by positivity, by positivity, by gcongr, ?_, ?_, ?_⟩ <;> simp only [exp_add, mul_mul_mul_comm θ θ'] <;> gcongr ?_ * ?_
lemma good_exp (a : 0 ≤ θ) (b : θ ≤ exp (x - y)) (c : x ≤ y) (d : y ≤ B) : Good θ B x (exp y) :=
  ⟨a, exp_nonneg _, c.trans d, by simpa, by grw [b, ← exp_add]; simp, by grw [b, ← exp_add, c]; /-> ⊢ rexp (y - y + y) ≤ rexp y -/ simp⟩

/-- Half of: the states `v` and `v'` of a city with field `p` are close. -/
structure Cl (θ : ℝ) (n : ℕ) (p : ℝ) (v v' : Rg) : Prop where
  r : Rng n v
  lo : dd ^ 2 ≤ p ∧ p ≤ v.d
  hi : v.d - p ≤ v.s true ^ 2
  d : θ * (v.d - p) * v'.s true ≤ (v'.d - p) * v.s true
  s : θ * v.s true + (1 - θ) * dd ≤ v'.s true
lemma Cl.s' (h : Cl θ n p v v') (t : θ ≤ 1) : θ * v.s true ≤ v'.s true := by nlinarith [h.s, dd_pos]
lemma Cl.mul (h : Cl θ n p v v') (z : v'.z = 1) (t0 : 0 ≤ θ) (t1 : θ ≤ 1) (a : 0 ≤ y) (b : y ≤ exp 51) (c : θ * y ≤ y') :
    Cl θ (n + 1) p (v * it true 1 y) (v' * it true 1 y') := by
  have s0 := h.r.sp.a; have s1 := h.s' t1
  --> s0 : 0 < v.s true;  s1 : θ * v.s true ≤ v'.s true
  have s2 : 0 ≤ v'.s true := by nlinarith
  refine ⟨h.r.mul a b _, ⟨h.lo.1, ?_⟩, ?_, ?_, ?_⟩ <;> simp [h.r.z, z]
  --> ⊢ p ≤ v.d + v.s true * y
  · nlinarith [h.lo.2]
  --> ⊢ v.d + v.s true * y ≤ (y + v.s true) ^ 2 + p
  · nlinarith [h.hi]
  --> ⊢ θ * (v.d + v.s true * y - p) * (y' + v'.s true) ≤ (v'.d + v'.s true * y' - p) * (y + v.s true)
  · have A := mul_le_mul_of_nonneg_right h.d (add_nonneg s0.le a)
    --> A : θ * (v.d - p) * v'.s true * (v.s true + y) ≤ (v'.d - p) * v.s true * (v.s true + y)
    have B := sub_nonneg.2 h.hi
    --> B : 0 ≤ v.s true ^ 2 - (v.d - p)
    rw [← sub_nonneg] at s1 c
    --> c : 0 ≤ y' - θ * y;  s1 : 0 ≤ v'.s true - θ * v.s true
    have : 0 ≤ (y' - θ * y) * v.s true * ((v'.s true - θ * v.s true) * (v.s true + y) + θ * (v.s true ^ 2 - (v.d - p))) +
      θ * y * (v'.s true - θ * v.s true) * ((v.d - p) + y * v.s true) := by have := sub_nonneg.2 h.lo.2; /-> this : 0 ≤ v.d - p -/ positivity
    exact le_of_mul_le_mul_right (by linarith) s0
  --> ⊢ θ * (y + v.s true) + (1 - θ) * dd ≤ y' + v'.s true
  · linarith [h.s]
def cc : ℝ := dd ^ 4 / exp 186.5 ^ 2
lemma Cl.final [FF] (h : Cl θ n p v v') (k : Cl θ n p v' v) (l : n ≤ 2 * NS + 2) (t1 : θ ≤ 1) (t : θ' ≤ θ + (1 - θ) * cc) : θ' * X true v ≤ X true v' := by
  have := h.r.sp.a; have := h.r.sp.d; have := k.r.sp.d; have := dd_pos
  --> this✝² : 0 < v.s true;  this✝¹ : 0 < v.d;  this✝ : 0 < v'.d;  this : 0 < dd
  have A : cc * v.s true * v'.d ≤ dd * p := by
    grw [cc, (le_div_iff₀' dd_pos).2 (h.r.s true).2.1, (h.r.bounds l).2, (k.r.bounds l).2, ← h.lo.1]; field_simp; /-> ⊢ 1 ≤ 1 -/ rfl
  grw [X, X, t]; field_simp
  --> ⊢ (θ + (1 - θ) * cc) * v.s true * v'.d ≤ v.d * v'.s true
  nlinarith [k.d, mul_le_mul_of_nonneg_right h.s ((sq_nonneg _).trans h.lo.1)]
lemma Cl.d_le (h : Cl θ n p v v') (k : Cl θ n p v' v) (t0 : 0 ≤ θ) (t1 : θ ≤ 1) : θ ^ 2 * v.d ≤ v'.d := by
  have : θ ^ 2 * (v.d - p) ≤ v'.d - p := le_of_mul_le_mul_right (by have := sub_nonneg.2 h.lo.2; grw [← h.d, ← h.s' t1]; linarith) h.r.sp.a
  nlinarith [pow_le_one₀ (n := 2) t0 t1, (sq_nonneg _).trans h.lo.1]

def Off (S : Finset I) (d : I → ℕ) := ∀ i ∈ S, d i = 1
lemma Off.mul (h : Off S d) (k : Off S d') : Off S (d * d') := fun i m => by simp [h i m, k i m]
lemma Off.sub (h : Off S d) (k : S' ⊆ S) : Off S' d := fun i m => h i (k m)
lemma off_single (h : u ∉ S) (k) : Off S (Pi.mulSingle u k) := fun i m => by simp [ne_of_mem_of_not_mem m h]
def Free (S : Finset I) (g : Gr I) := 1 ∈ g ∧ ∀ d ∈ g, Off S d
lemma Free.mul (h : Free S g) (k : Free S g') : Free S (g * g') :=
  ⟨FM.mem_mul.2 ⟨1, h.1, 1, k.1, rfl⟩, FM.all_bind fun _ a => FM.all_map fun _ b => (h.2 _ a).mul (k.2 _ b)⟩
lemma Free.sub (h : Free S g) (k : S' ⊆ S) : Free S' g := ⟨h.1, fun d m => (h.2 d m).sub k⟩
lemma free_one : Free S 1 := by simp [Free, Off]
lemma Off.bi (h : Off S d) : Free S (bi y d) := by simp +contextual [Free, _root_.bi, or_imp, h]; /-> ⊢ Off S 1 -/ simp [Off]
def Only (S : Finset I) (t : Sx I) := Free Sᶜ t.g ∧ ∀ i ∉ S, t.p i () = 0
lemma Only.mul (h : Only S t) (k : Only S' t') : Only (S ∪ S') (t * t') :=
  ⟨(h.1.sub (by simp)).mul (k.1.sub (by simp)), by simp +contextual [h.2, k.2]⟩
def Fits (S : Finset I) (t : Sx I) (a : I → ℕ) := ∀ i ∈ S, t.p i () = 0 → a i = 1
lemma Fits.left (h : Fits (S ∪ S') (t * t') a) (k : Only S' t') (j : Disjoint S S') : Fits S t a :=
  fun i m e => h i (by simp [m]) (by simp [e, k.2 i (disjoint_left.1 j m)])
def Lin (g : Gr I) (S : Finset I) (a d : I → ℕ) (y : ℝ) := ∀ b, Off S b → ze g (a * b * d) = y * ze g (a * b)
lemma Lin.mul (h : Lin g S a d y) (k : Free S g') : Lin (g * g') S a d y := fun b o => by
  --> ⊢ ze (g * g') (a * b * d) = y * ze (g * g') (a * b)
  simp only [ze_mul, ← FM.cmul]; /-> ⊢ (↑g' fun c => ze g (a * b * d * c)) = ↑g' fun a_1 => y * ze g (a * b * a_1) -/ exact g'.congr fun c m => by simp only [mul_right_comm _ d, mul_assoc a b c, h _ (o.mul (k.2 c m))]
structure Msg (θ B x : ℝ) (d : I → ℕ) (S : Finset I) (t : Sx I) : Prop where
  off : Off Sᶜ d
  only : Only S t
  lin : ∀ a, Fits S t a → ∃ y, Good θ B x y ∧ Lin t.g S a d y
lemma Msg.right (k : Msg θ B x d S' t') (o : Only S t) (j : Disjoint S S') (f : Fits (S ∪ S') (t * t') a) : ∃ y, Good θ B x y ∧ Lin (t.g * t'.g) S' a d y := by
  rw [union_comm, mul_comm] at f; rw [mul_comm]
  --> f : Fits (S' ∪ S) (t' * t) a  ⊢ ∃ y, Good θ B x y ∧ Lin (t'.g * t.g) S' a d y
  exact (k.lin a (f.left o j.symm)).imp fun _ p => ⟨p.1, p.2.mul (o.1.sub j.le_compl_left)⟩
lemma Msg.mul (h : Msg θ B x d S t) (k : Msg θ' B' x' d' S' t') (j : Disjoint S S') : Msg (θ * θ') (B + B') (x + x') (d * d') (S ∪ S') (t * t') := by
  refine ⟨(h.1.sub (by simp)).mul (k.1.sub (by simp)), h.2.mul k.2, fun a f => ?_⟩
  --> a : I → ℕ;  f : Fits (S ∪ S') (t * t') a
  --> ⊢ ∃ y, Good (θ * θ') (B + B') (x + x') y ∧ Lin (t * t').g (S ∪ S') a (d * d') y
  obtain ⟨y, p, l⟩ := h.lin a (f.left k.2 j)
  --> y : ℝ;  p : Good θ B x y;  l : Lin t.g S a d y
  obtain ⟨z, q, m⟩ := k.right h.2 j f
  --> z : ℝ;  q : Good θ' B' x' z;  m : Lin (t.g * t'.g) S' a d' z
  refine ⟨_, p.mul q, fun b o => ?_⟩
  --> b : I → ℕ;  o : Off (S ∪ S') b  ⊢ ze (t * t').g (a * b * (d * d')) = y * z * ze (t * t').g (a * b)
  have := l.mul (k.2.1.sub j.le_compl_right) (b * d') ((o.sub (by simp)).mul (k.1.sub j.le_compl_right))
  --> this : ze (t.g * t'.g) (a * (b * d') * d) = y * ze (t.g * t'.g) (a * (b * d'))
  rw [← mul_assoc, m b (o.sub (by simp))] at this
  --> this : ze (t.g * t'.g) (a * b * d' * d) = y * (z * ze (t.g * t'.g) (a * b))
  dsimp; rw [mul_assoc y, ← this]; /-> ⊢ ze (t.g * t'.g) (a * b * (d * d')) = ze (t.g * t'.g) (a * b * d' * d) -/ ring_nf
structure Loc (θ : ℝ) (n : ℕ) (v : Rg) (u : I) (S : Finset I) (t : Sx I) : Prop where
  mem : u ∈ S
  only : Only S t
  rel : ∀ a, Fits S t a → ∃ p v', Cl θ n p v v' ∧ Cl θ n p v' v ∧ ∀ k, ∀ b, Off S b →
    ze t.g (a * b * Pi.mulSingle u k) = co v' k * ze t.g (a * b * Pi.mulSingle u 4)
lemma Loc.step (h : Loc θ n v u S t) (k : Msg θ' B x d S' t') (j : Disjoint S S') (t1 : θ ≤ 1) (w) (G : ∀ y, Good θ' B x y → Good θ 51 x' (y * exp w)) :
    Loc θ (n + 1) (v * inp true x') u (S ∪ S') (put (t * t') (bi (exp w) (xv u * d))) := by
  have o := h.2.mul k.2
  --> o : Only (S ∪ S') (t * t')
  refine ⟨by simp [h.1], ⟨o.1.mul ((off_single (by simp [h.1]) _).mul (k.1.sub (by simp))).bi, o.2⟩, fun a (f : Fits _ (t * t') a) => ?_⟩
  --> a : I → ℕ;  f : Fits (S ∪ S') (t * t') a
  --> ⊢ ∃ p v', Cl θ (n + 1) p (v * inp true x') v' ∧ Cl θ (n + 1) p v' (v * inp true x') ∧ ∀ (k : ℕ) (b : I → ℕ), Off (S ∪ S') b → ze ….g (a * b * Pi.mulSingle u k) = co v' k * ze (put (t * t') (bi (rexp w) (xv u * d))).g (a * b * Pi.mulSingle u 4)
  obtain ⟨p, v', c, c', l⟩ := h.rel a (f.left k.2 j)
  --> p : ℝ;  v' : Rg;  c : Cl θ n p v v';  c' : Cl θ n p v' v
  --> l : ∀ (k : ℕ) (b : I → ℕ), Off S b → ze t.g (a * b * Pi.mulSingle u k) = co v' k * ze t.g (a * b * Pi.mulSingle u 4)
  obtain ⟨y, q, m⟩ := k.right h.2 j f
  --> y : ℝ;  q : Good θ' B x y;  m : Lin (t.g * t'.g) S' a d y
  replace q := G y q
  --> q : Good θ 51 x' (y * rexp w)
  refine ⟨p, _, c.mul c'.r.z q.t0 t1 (exp_nonneg _) (exp_le_exp.2 q.hx) q.dn, c'.mul c.r.z q.t0 t1 q.y0 q.hy q.up, fun i b o => ?_⟩
  --> i : ℕ;  b : I → ℕ;  o : Off (S ∪ S') b
  --> ⊢ ze … (a * b * Pi.mulSingle u i) = co (v' * it true 1 (y * rexp w)) i * …
  have A (i) : ze (t.g * t'.g) (a * b * Pi.mulSingle u i) = co v' i * t'.g fun c => ze t.g (a * (b * c) * Pi.mulSingle u 4) := by
    rw [ze_mul, ← FM.cmul]; /-> ⊢ (↑t'.g fun c => ze t.g (a * b * Pi.mulSingle u i * c)) = ↑t'.g fun a_1 => co v' i * ze t.g (a * (b * a_1) * Pi.mulSingle u 4) -/ exact FM.congr _ fun c m => by rw [← l i _ ((o.sub (by simp)).mul ((k.2.1.2 c m).sub j.le_compl_right))]; /-> c : I → ℕ;  m : c ∈ t'.g  ⊢ ze t.g (a * b * Pi.mulSingle u i * c) = ze t.g (a * (b * c) * Pi.mulSingle u i) -/ ring_nf
  have B (i) := m _ ((o.sub (by simp)).mul (off_single (disjoint_left.1 j h.1) i))
  --> k : Msg θ' B✝ x d S' t';  G : ∀ (y : ℝ), Good θ' B✝ x y → Good θ 51 x' (y * rexp w)
  --> B : ∀ (i : ℕ), ze (t.g * t'.g) (a * (b * Pi.mulSingle u i) * d) = y * ze (t.g * t'.g) (a * (b * Pi.mulSingle u i))
  simp only [← mul_assoc] at B
  --> B : ∀ (i : ℕ), ze (t.g * t'.g) (a * b * Pi.mulSingle u i * d) = y * ze (t.g * t'.g) (a * b * Pi.mulSingle u i)
  simp only [put_g, mul_g, ze_bi (exp_nonneg _), ← mul_assoc _ _ d, mul_assoc (a * b) _ (xv u), co_it c'.r.z]
  --> ⊢ ze (t.g * t'.g) (a * b * Pi.mulSingle u i) + rexp w * ze (t.g * t'.g) (a * b * (Pi.mulSingle u i * xv u) * d) = (co v' i + y * rexp w * co v' (i * 2)) * (ze (t.g * t'.g) (a * b * Pi.mulSingle u 4) + rexp w * ze (t.g * t'.g) (a * b * (Pi.mulSingle u 4 * xv u) * d))
  simp only [xv, ← Pi.mulSingle_mul, B, A, show co v' 4 = 1 from rfl, show co v' (4 * 2) = 0 from rfl]; /-> ⊢ (co v' i * ↑t'.g fun c => ze t.g (a * (b * c) * Pi.mulSingle u 4)) + rexp w * (y * (co v' (i * 2) * ↑t'.g fun c => ze t.g (a * (b * c) * Pi.mulSingle u 4))) = … * ((1 * ↑t'.g fun c => ze t.g (a * (b * c) * Pi.mulSingle u 4)) + rexp w * (y * (0 * ↑t'.g fun c => ze t.g (a * (b * c) * Pi.mulSingle u 4)))) -/ ring
lemma Loc.succ (h : Loc θ n v u S t) : Loc θ (n + 1) v u S t :=
  ⟨h.1, h.2, fun a f => have ⟨p, v, c, d, e⟩ := h.3 a f; ⟨p, v, { c with r := c.r.succ }, { d with r := d.r.succ }, e⟩⟩
variable [FF]
lemma Loc.msg (h : Loc θ n v u S t) (l : n ≤ 2 * NS + 2) (t1 : θ ≤ 1) (t0 : 0 ≤ θ') (t2 : θ' ≤ θ + (1 - θ) * cc) : Msg θ' 24 (log (X true v)) (xv u) S t := by
  refine ⟨off_single (by simp [h.1]) _, h.2, fun a f => ?_⟩
  --> a : I → ℕ;  f : Fits S t a  ⊢ ∃ y, Good θ' 24 (log (X true v)) y ∧ Lin t.g S a (xv u) y
  obtain ⟨p, v', c, d, e⟩ := h.3 a f
  --> p : ℝ;  v' : Rg;  c : Cl θ n p v v';  d : Cl θ n p v' v
  --> e : ∀ (k : ℕ) (b : I → ℕ), Off S b → ze t.g (a * b * Pi.mulSingle u k) = co v' k * ze t.g (a * b * Pi.mulSingle u 4)
  have x := exp_log (c.r.sp.X true)
  --> x : rexp (log (X true v)) = X true v
  refine ⟨_, ⟨t0, (d.r.sp.X true).le, (c.r.inR l _).2, le_exp_of_log_le (d.r.inR l _).2, x.symm ▸ d.final c l t1 t2, x.symm ▸ c.final d l t1 t2⟩, fun b o => ?_⟩
  --> b : I → ℕ;  o : Off S b  ⊢ ze t.g (a * b * xv u) = X true v' * ze t.g (a * b)
  have := e 1 b o
  --> this : ze t.g (a * b * Pi.mulSingle u 1) = co v' 1 * ze t.g (a * b * Pi.mulSingle u 4)
  rw [Pi.mulSingle_one, mul_one] at this
  --> this : ze t.g (a * b) = co v' 1 * ze t.g (a * b * Pi.mulSingle u 4)
  rw [xv, e 2 b o, this]; /-> ⊢ co v' 2 * ze t.g (a * b * Pi.mulSingle u 4) = X true v' * (co v' 1 * ze t.g (a * b * Pi.mulSingle u 4)) -/ simp [co, X, ← mul_assoc, d.r.sp.d.ne']
lemma only_vf : Only {u} (put 1 (vf u v)) := ⟨free_one.mul (off_single (by simp) _).bi, by simp⟩
lemma ze_vf {l} (m : v ∈ Side l false) (a : I → ℕ) : ∃ C, ∀ k, ze (1 * vf u v) (a * Pi.mulSingle u k) = C * co (DM * v) (a u * k) := by
  have := psi_vf (fun _ => m) {u}
  --> this : ze (∏ u ∈ {u}, vf u v) = psi fun u_1 => if u_1 ∈ {u} then DM * v else Dm true
  rw [prod_singleton] at this
  --> this : ze (vf u v) = psi fun u_1 => if u_1 ∈ {u} then DM * v else Dm true
  exact ⟨_, fun k => by rw [one_mul, this, psi_single, if_pos (by simp)]⟩
lemma KOK.loc {K} (h : KOK K) (m : v ∈ Side (lamK K) false) (t1 : θ ≤ 1) : Loc θ (0 + NS) (DM * v) u {u} (put 1 (vf u v)) := by
  obtain ⟨-, s, d, -⟩ := co_side m
  --> s : (DM * v).s true = dd;  d : (DM * v).d = dd ^ 2 + (Dm false * v).d
  have := FM.pow_inv (fun v => N1 v ∧ dd ^ 2 ≤ v.d) (slot_inv _ fun g a k => ⟨k.1.mul (n1_inp ..), by
    --> g : Rg;  a : ℝ;  k : g.N1 ∧ dd ^ 2 ≤ g.d  ⊢ dd ^ 2 ≤ (g * inp false a).d
    rw [inp, mul_it_d]; nlinarith [k.2, k.1.1.b, exp_pos a]⟩) (g := Dm false) ⟨n1_lp .., by simp [Dm, lpt, exp_add, dd, sq]⟩ _ v m
  --> this : (Dm false * v).N1 ∧ dd ^ 2 ≤ (Dm false * v).d
  have c : Cl θ _ (Dm false * v).d (DM * v) (DM * v) := ⟨h.rng rng_DM _ _ v m, ⟨this.2, by nlinarith⟩, by rw [s]; /-> ⊢ (DM * v).d - (Dm false * v).d ≤ dd ^ 2 -/ linarith,
    by rw [s, d]; nlinarith [pow_pos dd_pos 3], by rw [s]; /-> ⊢ θ * dd + (1 - θ) * dd ≤ dd -/ linarith⟩
  --> c : Cl θ (0 + NS) (Dm false * v).d (DM * v) (DM * v)
  refine ⟨by simp, only_vf, fun a f => ⟨_, _, c, c, fun k b o => ?_⟩⟩
  --> a : I → ℕ;  f : Fits {u} (put 1 (vf u v)) a;  k : ℕ;  b : I → ℕ;  o : Off {u} b
  --> ⊢ ze (put 1 (vf u v)).g (a * b * Pi.mulSingle u k) = co (DM * v) k * ze (put 1 (vf u v)).g (a * b * Pi.mulSingle u 4)
  obtain ⟨C, e⟩ := ze_vf (u := u) m (a * b)
  --> C : ℝ;  e : ∀ (k : ℕ), ze (1 * vf u v) (a * b * Pi.mulSingle u k) = C * co (DM * v) ((a * b) u * k)
  simp only [put_g, one_g, e]; /-> ⊢ C * co (DM * v) ((a * b) u * k) = co (DM * v) k * (C * co (DM * v) ((a * b) u * 4)) -/ simp [f u (by simp) rfl, o u, co.eq_1 _ 4, mul_comm]

end
end

section -- L.Decay


/-! Without the pairing, a message hardly depends on what is far away. -/
noncomputable section
open Finset Real Numerics Rg St

variable {I : Type} [Fintype I] [DecidableEq I] {u : I} {v w : Rg} {θ θ' τ z r r' R R' : ℝ} {j j' m M K : ℕ}
  {S S' U : Finset I} {s t t' : Sx I} {q : FM (Node I Unit (Gr I))} {ρ : FM ℝ}
def PV (K : ℕ) (u : I) : FM (Sx I) := (Side (lamK K) false).map fun w => slot u () ^ (NS + 1) * put 1 (vf u w)
def eO (m : Mark) (u v : I) : Gr I := bi (exp (-m.φ)) (xv u * xv v)
def eN (m : Mark) : Node I Unit (Gr I) := ⟨(), (), eO m⟩
def pN (a : ℝ) : Node I Unit (Gr I) := ⟨(), none, fun u _ => bi (exp a) (xv u)⟩
def Both (K : ℕ) := Side (lamK K) true * Side (lamK K) false
def nuL (K : ℕ) : FM ℝ := (Both K).map fun v => log (X true (DM * v))
lemma KOK.both [FF] (h : KOK K) : (Both K).Pr := (pr_side h.mass _).mul (pr_side h.mass _)
lemma KOK.nuL [FL] (h : KOK K) : NuOK (nuL K) := ⟨h.both.map _, FM.all_map fun v m => (h.rng2 v m).inR (by omega) _,
  fun _ a b => (h.latOK.lawX a b).trans (by norm_num [tol2])⟩
/-- A share `τ` of the edges is there, and pendant edges of intensity `ρ` stand in for the rest. -/
structure Env (K : ℕ) (z : ℝ) (M : ℕ) (q : FM (Node I Unit (Gr I))) (τ : ℝ) (ρ : FM ℝ) : Prop where
  k : KOK K
  sys : Sys (PV K) q univ (fun _ => NS + 1) (NS + 1) 1 z M
  t : τ ∈ Set.Icc 0 1
  lam : ∀ f, lamK K f = τ * recv K (nuL K) f + ρ f
  eq : ∀ f, M * q f = z ^ 2 * (NS + 1) / NS * (τ / 2 * mu K (fun m => f (eN m)) + ρ fun a => f (pN a))
@[simp] lemma slot_pow_p (i) : (slot u () ^ j : Sx I).p i () = if i = u then j else 0 := by induction j <;> simp [pow_succ, *]; /-> a✝ : (slot u (some ()) ^ n✝).p i () = if i = u then n✝ else 0  ⊢ ((if i = u then n✝ else 0) + if i = u then 1 else 0) = if i = u then n✝ + 1 else 0 -/ grind
@[simp] lemma slot_pow_g : (slot u () ^ j : Sx I).g = 1 := by induction j <;> simp [pow_succ, *]
lemma mul_put (g) : s * put t g = put (s * t) g := St.ext rfl (mul_assoc ..).symm
lemma St.Near.mono (h : Near z M r U m (t * s)) (l : r + 1 ≤ r') {m'} (a : m' ≤ m) (b : m ≤ m' + 1) : Near z M r' U m' s :=
  ⟨by linarith [h.1], a.trans h.2, by rify at b; linarith [h.3], fun x => by linarith [cnt_mul (s := t) (t := s) ▸ h.4 x, cnt_nonneg (c := x) (s := t)]⟩
lemma St.Near.vert (h : Near z M r U m s) (l : r + j + 1 ≤ r') (g) : Near z M r' (U \ {u}) m (slot u () ^ j * (s * put 1 g)) := by
  have := le_card_sdiff {u} U; have := j.cast_nonneg (α := ℝ)
  --> this✝ : #U - #{u} ≤ #(U \ {u});  this : 0 ≤ ↑j
  refine ⟨by simp at *; rify at ‹#U ≤ _›; linarith [h.1], h.2, by linarith [h.3], fun () => ?_⟩
  --> x✝ : Unit  ⊢ cnt (some ()) (slot u (some ()) ^ j * (s * put 1 g)) ≤ r'
  rw [cnt_mul, cnt_mul, cnt_put, cnt_one, cnt]; simp [num]; /-> ⊢ ↑j + cnt (some ()) s ≤ r' -/ linarith [h.4 ()]

def UB (K : ℕ) (z : ℝ) (M : ℕ) (q : FM (Node I Unit (Gr I))) (r : ℝ) (U : Finset I) (s : Sx I) (f : Sx I → ℝ) (Q : Finset I → Sx I → Prop) (c : ℝ) :=
  ∀ S ⊆ U, ∀ m t, Near z M r (U \ S) m (s * t) → Q S t → law (PV K) q (U \ S) m (s * t) f ≤ c
def Claim (K : ℕ) (z : ℝ) (M : ℕ) (q : FM (Node I Unit (Gr I))) (θ R : ℝ) := ∀ U m s r (k : I → Sx I → ℝ) (φ : ℝ → ℝ), Near z M r U m s → r + R ≤ z →
  (∀ u, Adm 2 (k u)) → (∀ x u, UB K z M q (r + R) U s (k u) (Msg θ 24 x (xv u)) (φ x)) → law (PV K) q U m s (D () k) ≤ nuL K φ + R / z
def Tr (θ : ℝ) (j : ℕ) (y : Rg) (u : I) (S : Finset I) (t : Sx I) :=
  ∀ n v S0 t0, Loc θ n v u S0 t0 → Disjoint S0 S → Loc θ (n + j) (v * y) u (S0 ∪ S) (t0 * t)
def Expl (K : ℕ) (z : ℝ) (M : ℕ) (q : FM (Node I Unit (Gr I))) (θ R : ℝ) (j : ℕ) := ∀ u U m s r f (φ : Rg → ℝ), Near z M r U m (slot u () ^ j * s) →
  r + j * R ≤ z → Adm 2 f → (∀ y, UB K z M q (r + j * R) U s f (Tr θ j y u) (φ y)) →
  law (PV K) q U m (slot u () ^ j * s) f ≤ ((slotQ (lamK K) true).trial ^ j) φ + j * R / z
lemma UB.comp {f Q Q' c} (h : UB K z M q r U s f Q c) (l : S ⊆ U) (e : r' = r) (k : ∀ S' t', Q' S' t' → Disjoint S S' → Q (S ∪ S') (t * t')) :
    UB K z M q r' (U \ S) (s * t) f Q' c := fun S' l' m t' n p => by
  --> ⊢ ↑(law (PV K) q ((U \ S) \ S') m (s * t * t')) f ≤ c
  rw [subset_sdiff] at l'; rw [sdiff_sdiff_left, mul_assoc] at n ⊢
  --> l' : S' ⊆ U ∧ Disjoint S' S;  n : Near z M r' (U \ (S ⊔ S')) m (s * (t * t'))
  --> ⊢ ↑(law (PV K) q (U \ (S ⊔ S')) m (s * (t * t'))) f ≤ c
  exact h _ (union_subset l l'.1) _ _ (e ▸ n) (k _ _ p l'.2.symm)
lemma UB.stop {f Q c} (h : UB K z M q r U s f Q c) (p : Q ∅ t) (e : s * t = t') (n : Near z M r U m t') : law (PV K) q U m t' f ≤ c := by
  simpa [e] using h ∅ (by simp) m t (by simpa [e]) p
lemma Expl.pow [FF] (h : Expl K z M q θ R 1) (o : KOK K) (p : 0 ≤ R) (j) : Expl K z M q θ R j := by
  induction j with
  --> ⊢ Expl K z M q θ R 0
  | zero => exact fun u U m s r f φ n _ _ k => by simpa using (k 1).stop (t := 1) (by simp [Tr]) (mul_one _) (by simpa using n)
  | succ j ih =>
    --> ih : Expl K z M q θ R j  ⊢ Expl K z M q θ R (j + 1)
    intro u U m s r f φ n l a k
    --> u : I;  U : Finset I;  m : ℕ;  s : Sx I;  r : ℝ;  f : St I Unit (Gr I) → ℝ;  φ : Rg → ℝ
    --> n : Near z M r U m (slot u (some ()) ^ (j + 1) * s);  l : r + ↑(j + 1) * R ≤ z;  a : Adm 2 f
    --> k : ∀ (y : Rg), UB K z M q (r + ↑(j + 1) * R) U s f (Tr θ (j + 1) y u) (φ y)
    --> ⊢ ↑(law (PV K) q U m (slot u (some ()) ^ (j + 1) * s)) f ≤ ↑((slotQ (lamK K) true).trial ^ (j + 1)) φ + ↑(j + 1) * R / z
    rw [show slot u () ^ (j + 1) * s = slot u () ^ 1 * (slot u () ^ j * s) by simp [pow_succ', mul_assoc]] at n ⊢
    --> n : Near z M r U m (slot u (some ()) ^ 1 * (slot u (some ()) ^ j * s))
    --> ⊢ ↑(law (PV K) q U m (slot u (some ()) ^ 1 * (slot u (some ()) ^ j * s))) f ≤ …
    have : 0 ≤ j * R := by positivity
    push_cast at l
    --> l : r + (↑j + 1) * R ≤ z
    refine (h _ _ _ _ _ _ (fun y => ((slotQ (lamK K) true).trial ^ j) (fun x => φ (y * x)) + j * R / z) n (by simp; linarith) a fun y S i m t n p => ?_).trans ?_
    --> n✝ : Near z M r U m✝ (slot u (some ()) ^ 1 * (slot u (some ()) ^ j * s));  y : Rg;  S : Finset I
    --> i : S ⊆ U;  t : Sx I;  n : Near z M (r + ↑1 * R) (U \ S) m (slot u (some ()) ^ j * s * t)
    --> p : Tr θ 1 y u S t
    --> ⊢ ↑(law (PV K) q (U \ S) m (slot u (some ()) ^ j * s * t)) f ≤ (↑((slotQ (lamK K) true).trial ^ j) fun x => φ (y * x)) + ↑j * R / z
    · rw [mul_assoc] at n ⊢
      --> n : Near z M (r + ↑1 * R) (U \ S) m (slot u (some ()) ^ j * (s * t))
      --> ⊢ ↑(law (PV K) q (U \ S) m (slot u (some ()) ^ j * (s * t))) f ≤ …
      refine ih _ _ _ _ _ _ _ n (by simp; linarith) a fun x => (k _).comp i (by push_cast; ring) fun S' t' p' d n v S0 t0 l e => ?_
      --> x : Rg;  S' : Finset I;  t' : Sx I;  p' : Tr θ j x u S' t';  d : Disjoint S S';  n : ℕ;  v : Rg
      --> S0 : Finset I;  t0 : Sx I;  l : Loc θ n v u S0 t0;  e : Disjoint S0 (S ∪ S')
      --> ⊢ Loc θ (n + (j + 1)) (v * (y * x)) u (S0 ∪ (S ∪ S')) (t0 * (t * t'))
      rw [disjoint_union_right] at e
      --> e : Disjoint S0 S ∧ Disjoint S0 S'
      simpa [mul_assoc, add_assoc, add_comm 1] using p' _ _ _ _ (p _ _ _ _ l e.1) (by simp [e, d])
    --> ⊢ (↑((slotQ (lamK K) true).trial ^ 1) fun y => (↑((slotQ (lamK K) true).trial ^ j) fun x => φ (y * x)) + ↑j * R / z) + ↑1 * R / z ≤ …
    · rw [FM.add, ((FM.pr_trial (slotQ_le o.mass _)).pow _).const, pow_one, pow_succ', FM.mul_apply]; push_cast; /-> ⊢ (↑(slotQ (lamK K) true).trial fun y => ↑((slotQ (lamK K) true).trial ^ j) fun x => φ (y * x)) + ↑j * R / z + 1 * R / z ≤ (↑(slotQ (lamK K) true).trial fun a => ↑((slotQ (lamK K) true).trial ^ j) fun b => φ (a * b)) + (↑j + 1) * R / z -/ exact le_of_eq (by ring)

variable [FL]
namespace Env
variable (h : Env K z M q τ ρ)
include h
lemma le51 {a} (m : a ∈ ρ) : a ≤ 51 := h.k.mem_lam a <| (add_pos_of_nonneg_of_pos (mul_nonneg h.t.1 (FM.pt_nonneg ..)) m).trans_eq (h.lam _).symm
lemma vertex {k : I → Sx I → ℝ} (φ : Rg → ℝ) (c) (n : Near z M r U m s) (l : r + 1 ≤ z) (a : ∀ u, Adm 2 (k u))
    (p : ∀ u ∈ U, ∀ w ∈ Side (lamK K) false, law (PV K) q (U \ {u}) m (slot u () ^ NS * (s * put 1 (vf u w))) (k u) ≤ φ w + c) :
    law (PV K) q U m s (D () k) ≤ Side (lamK K) false φ + c + 61 / z := by
  have A := le_of_abs_le (h.sys.stepA (.mono ((one_mul s).symm ▸ n) l le_rfl (by simp)) (fun u => (a u).b) ())
  --> A : (z ^ 2 * (↑NS + 1) * ↑(law (PV K) q U m s) (D (some ()) k) - ∑ v ∈ U, ↑(PV K v) fun t => ∑ u, num (some ()) t u * ↑(law (PV K) q (U.erase v) m (s * rm (some ()) u t)) (k u)) ≤ 60 * ((↑NS + 1) * z)
  have pr := pr_side h.k.mass false
  --> pr : (Side (lamK K) false).Pr
  obtain ⟨_, z0, _⟩ := h.sys.pos
  --> left✝ : 0 < ↑NS + 1;  z0 : 0 < z;  right✝ : 0 < ↑M
  obtain ⟨u, m⟩ : U.Nonempty := card_pos.1 (by rify; /-> ⊢ 0 < ↑(#U) -/ nlinarith only [n.1, l, h.sys.N2, h.sys.zN])
  --> ⊢ ↑(law (PV K) q U m✝ s) (D (some ()) k) ≤ ↑(Side (lamK K) false) φ + c + 61 / z
  have B := (pr.ge fun w _ => neg_le_of_abs_le (FM.sub_abs h.sys.law_le zero_le_one fun _ _ => (a u).b _)).trans (pr.le_add (p u m))
  --> B : -1 ≤ ↑(Side (lamK K) false) φ + c
  grw [sum_le_card_nsmul _ _ ((NS + 1) * (Side (lamK K) false φ + c)) fun u m => ?_] at A
  --> A : … - #U • ((↑NS + 1) * (↑(Side (lamK K) false) φ + c)) ≤ 60 * ((↑NS + 1) * z)
  · rw [nsmul_eq_mul] at A
    --> A : … - ↑(#U) * … ≤ 60 * ((↑NS + 1) * z)
    refine le_of_mul_le_mul_left (a := z ^ 2 * (NS + 1)) ((sub_le_iff_le_add.1 A).trans ?_) (by positivity)
    --> ⊢ 60 * ((↑NS + 1) * z) + ↑(#U) * ((↑NS + 1) * (↑(Side (lamK K) false) φ + c)) ≤ z ^ 2 * (↑NS + 1) * (↑(Side (lamK K) false) φ + c + 61 / z)
    field_simp; /-> ⊢ 60 * z + ↑(#U) * (↑(Side (lamK K) false) φ + c) ≤ z * (z * (↑(Side (lamK K) false) φ + c) + 61) -/ nlinarith only [B, n.1, l, h.sys.card_le U]
  --> n : Near z M r U m✝¹ s
  --> p : ∀ u ∈ U, ∀ w ∈ Side (lamK K) false, ↑(law (PV K) q (U \ {u}) m✝¹ …) (k u) ≤ φ w + c
  --> A : (z ^ 2 * (↑NS + 1) * ↑(law (PV K) q U m✝¹ s) (D (some ()) k) - ∑ v ∈ U, ↑(PV K v) fun t => ∑ u, num (some ()) t u * ↑(law (PV K) q (U.erase v) m✝¹ (s * rm (some ()) u t)) (k u)) ≤ 60 * ((↑NS + 1) * z)
  --> m✝ : u✝ ∈ U
  --> ⊢ (↑(PV K u) fun t => ∑ u_1, num (some ()) t u_1 * ↑(law (PV K) q (U.erase u) m✝¹ (s * rm (some ()) u_1 t)) (k u_1)) ≤ (↑NS + 1) * (↑(Side (lamK K) false) φ + c)
  grw [← pr.le_add (p u m), ← FM.cmul]
  --> ⊢ … ≤ ↑(Side (lamK K) false) fun a => (↑NS + 1) * ↑(law (PV K) q (U \ {u}) m✝¹ (slot u (some ()) ^ NS * (s * put 1 (vf u a)))) (k u)
  refine (Side _ _).mono fun w _ => ?_
  --> w : Rg;  x✝ : w ∈ Side (lamK K) false
  --> ⊢ (↑((fun a => FM.pure ((fun w => slot u (some ()) ^ (NS + 1) * put 1 (vf u w)) a)) w) …) ≤ (↑NS + 1) * ↑(law (PV K) q (U \ {u}) m✝¹ (slot u (some ()) ^ NS * (s * put 1 (vf u w)))) (k u)
  simp [num, -slot_p, ite_mul]; /-> ⊢ (↑NS + 1) * ↑(law (PV K) q (U.erase u) m✝¹ (s * rm (some ()) u (slot u (some ()) ^ (NS + 1) * put 1 (vf u w)))) (k u) ≤ … -/ rw [pow_succ', mul_assoc, rm_slot, mul_left_comm, erase_eq]
lemma base : Claim K z M q 0 (NS + 61) := fun U m s r k φ n l a p => by
  --> ⊢ ↑(law (PV K) q U m s) (D (some ()) k) ≤ ↑(nuL K) φ + (↑NS + 61) / z
  have := NS_pos; have := h.sys.pos.2.1
  --> this✝ : 0 < ↑NS;  this : 0 < z
  refine (h.vertex (fun _ => 0) (nuL K φ) n (by linarith) a fun u i w j => ?_).trans (by simp; gcongr; /-> ⊢ 61 ≤ ↑NS + 61 -/ simp)
  --> u : I;  i : u ∈ U;  w : Rg;  j : w ∈ Side (lamK K) false
  --> ⊢ ↑(law (PV K) q (U \ {u}) m (slot u (some ()) ^ NS * (s * put 1 (vf u w)))) (k u) ≤ 0 + ↑(nuL K) φ
  have := n.vert (j := NS) (u := u) (r' := r + (NS + 61)) (by linarith) (vf u w)
  --> this : Near z M (r + (↑NS + 61)) (U \ {u}) m (slot u (some ()) ^ NS * (s * put 1 (vf u w)))
  rw [mul_left_comm] at this ⊢; rw [zero_add]
  --> this : Near z M (r + (↑NS + 61)) (U \ {u}) m (s * (slot u (some ()) ^ NS * put 1 (vf u w)))
  --> ⊢ ↑(law (PV K) q (U \ {u}) m (s * (slot u (some ()) ^ NS * put 1 (vf u w)))) (k u) ≤ ↑(nuL K) φ
  refine h.k.nuL.pr.ge fun x m => p x u _ (by simpa) _ _ this ⟨off_single (by simp) _, ⟨by simpa using (only_vf (u := u) (v := w)).1, by simp +contextual⟩, fun a _ => ?_⟩
  --> n : Near z M r U m✝ s
  --> this : Near z M (r + (↑NS + 61)) (U \ {u}) m✝ (s * (slot u (some ()) ^ NS * put 1 (vf u w)));  x : ℝ
  --> m : x ∈ nuL K;  a : I → ℕ;  x✝ : Fits {u} (slot u (some ()) ^ NS * put 1 (vf u w)) a
  --> ⊢ ∃ y, Good 0 24 x y ∧ Lin (slot u (some ()) ^ NS * put 1 (vf u w)).g {u} a (xv u) y
  have r := (h.k.rng rng_DM _ _ w j).s true
  --> n : Near z M r✝ U m✝ s;  l : r✝ + (↑NS + 61) ≤ z
  --> p : ∀ (x : ℝ) (u : I), UB K z M q (r✝ + (↑NS + 61)) U s (k u) (Msg 0 24 x (xv u)) (φ x)
  --> this : Near z M (r✝ + (↑NS + 61)) (U \ {u}) m✝ (s * (slot u (some ()) ^ NS * put 1 (vf u w)))
  --> r : dd ≤ (DM * w).s true ∧ dd * (DM * w).s true ≤ (DM * w).d ∧ (DM * w).s true ≤ (↑(0 + NS) + 2) * rexp 51
  have c := co_le r.1 r.2.1
  --> c : ∀ (k : ℕ), 0 ≤ co (DM * w) k ∧ co (DM * w) (k * 2) ≤ dd⁻¹ * co (DM * w) k
  obtain ⟨y, y0, y1, e, -⟩ := exists_ratio (c _).1 (c _).1 (inv_pos.2 dd_pos).le (c (a u)).2
  --> y : ℝ;  y0 : 0 ≤ y;  y1 : y ≤ dd⁻¹;  e : co (DM * w) (a u * 2) = y * co (DM * w) (a u)
  refine ⟨y, ⟨le_rfl, y0, (h.k.nuL.mem x m).2, y1.trans dd_inv, by simp [exp_nonneg], by simpa⟩, fun b o => ?_⟩
  --> b : I → ℕ;  o : Off {u} b
  --> ⊢ ze … (a * b * xv u) = y * ze (slot u (some ()) ^ NS * put 1 (vf u w)).g (a * b)
  obtain ⟨C, f⟩ := ze_vf (u := u) j (a * b)
  --> C : ℝ;  f : ∀ (k : ℕ), ze (1 * vf u w) (a * b * Pi.mulSingle u k) = C * co (DM * w) ((a * b) u * k)
  have := f 1
  --> this : ze (1 * vf u w) (a * b * Pi.mulSingle u 1) = C * co (DM * w) ((a * b) u * 1)
  simp [o u] at f this; /-> f : ∀ (k : ℕ), ze (vf u w) (a * b * Pi.mulSingle u k) = C * co (DM * w) (a u * k);  this : ze (vf u w) (a * b) = C * co (DM * w) (a u) -/ simp [xv, f, this, e, mul_left_comm]
lemma slot (c : Claim K z M q θ R) (R0 : 0 ≤ R) (t0 : 0 ≤ θ) (t1 : θ * exp (-(1 / K)) ≤ 1) : Expl K z M q (θ * exp (-(1 / K))) (R + 120) 1 := by
  intro u U m s r f φ n l a p
  --> u : I;  U : Finset I;  m : ℕ;  s : Sx I;  r : ℝ;  f : St I Unit (Gr I) → ℝ;  φ : Rg → ℝ
  --> n : Near z M r U m (St.slot u (some ()) ^ 1 * s);  l : r + ↑1 * (R + 120) ≤ z;  a : Adm 2 f
  --> p : ∀ (y : Rg), UB K z M q (r + ↑1 * (R + 120)) U s f (Tr (θ * rexp (-(1 / ↑K))) 1 y u) (φ y)
  --> ⊢ ↑(law (PV K) q U m (St.slot u (some ()) ^ 1 * s)) f ≤ ↑((slotQ (lamK K) true).trial ^ 1) φ + ↑1 * (R + 120) / z
  simp only [pow_one, Nat.cast_one, one_mul] at n l p ⊢
  --> n : Near z M r U m (St.slot u (some ()) * s);  l : r + (R + 120) ≤ z
  --> p : ∀ (y : Rg), UB K z M q (r + (R + 120)) U s f (Tr (θ * rexp (-(1 / ↑K))) 1 y u) (φ y)
  --> ⊢ ↑(law (PV K) q U m (St.slot u (some ()) * s)) f ≤ ↑(slotQ (lamK K) true).trial φ + (R + 120) / z
  obtain ⟨_, z0, _⟩ := h.sys.pos
  --> left✝ : 0 < ↑NS + 1;  z0 : 0 < z;  right✝ : 0 < ↑M
  have := NS_pos; have := h.t.1
  --> this✝ : 0 < ↑NS;  this : 0 ≤ τ
  have A := le_of_abs_le (h.sys.stepB (n.mono (by linarith) le_rfl (by simp)) (a.mono (h.sys.N2.trans h.sys.zN)) u ())
  --> A : z ^ 2 * (↑NS + 1) * ↑(law (PV K) q U m (St.slot u (some ()) * s)) f - ((z ^ 2 * (↑NS + 1) - ↑M * ↑q (uses ())) * ↑(law (PV K) q U m s) f + ↑M * ↑(sym q) fun e => ind (e.c = some ()) * ↑(law (PV K) q U (m - 1) s) (half u e f)) ≤ 120 * ((↑NS + 1) * z)
  let H (e) := law (PV K) q U (m - 1) s (half u e f)
  have B := (p 1).stop (t := 1) (fun _ _ _ _ l _ => by simpa using l.succ) (mul_one _) (n.mono (by linarith) le_rfl (by simp))
  --> B : ↑(law (PV K) q U m s) f ≤ φ 1
  have n' {r'} (l : r + 1 ≤ r') := n.mono l (m.sub_le 1) (by omega)
  --> n' : ∀ {r' : ℝ}, r + 1 ≤ r' → Near z M r' U (m - 1) s
  have C : ρ (fun y => H (pN y)) ≤ ρ fun y => φ (inp true y) := ρ.mono fun y i => by
    --> y : ℝ;  i : y ∈ ρ  ⊢ H (pN y) ≤ φ (inp true y)
    have n := n' (r' := r + (R + 120)) (by linarith)
    --> n : Near z M (r + (R + 120)) U (m - 1) s
    refine le_trans (le_of_eq ?_) ((p _).stop (t := put 1 (bi (exp y) (xv u))) (t' := put s _) (fun _ _ _ _ l d => ?_) (by rw [mul_put, mul_one]) ⟨n.1, n.2, n.3, n.4⟩)
    --> ⊢ H (pN y) = ↑(law (PV K) q U (m - 1) (put s (bi (rexp y) (xv u)))) f
    · have := h.sys.ne
      --> this : Nonempty I
      have (f : Sx I → ℝ) : D none (fun _ => f) = f := by ext; /-> x✝ : St I Unit (Gr I)  ⊢ D none (fun x => f) x✝ = f x✝ -/ simp [D, pick_apply, cnt, num]
      --> this : ∀ (f : Sx I → ℝ), (D none fun x => f) = f
      simp [H, law, central_runs.put, half, pN, this, mul_comm (put ..), mul_put, mul_comm s]
    --> x✝² : Rg;  l : Loc (θ * rexp (-(1 / ↑K))) x✝³ x✝² u x✝¹ x✝;  d : Disjoint x✝¹ ∅
    --> ⊢ Loc (θ * rexp (-(1 / ↑K))) (x✝³ + 1) (x✝² * inp true y) u (x✝¹ ∪ ∅) (x✝ * put 1 (bi (rexp y) (xv u)))
    · simpa [mul_put] using l.step (θ' := 1) (B := 0) (x := 0) (x' := y) (d := 1) (t' := 1) ⟨by simp [Off], ⟨free_one, by simp⟩, fun _ _ => ⟨1, by constructor <;> simp, by simp [Lin]⟩⟩
        d t1 y fun x g => by
          --> x : ℝ;  g : Good 1 0 0 x  ⊢ Good (θ * rexp (-(1 / ↑K))) 51 y (x * rexp y)
          rw [show x = 1 from le_antisymm (by simpa using g.up) (by simpa using g.dn), one_mul]; /-> ⊢ Good (θ * rexp (-(1 / ↑K))) 51 y (rexp y) -/ exact good_exp (by positivity) (by simpa using t1) le_rfl (h.le51 i)
  have E := (mu K).mono (f := fun e => H (eN e)) fun e i => c U _ s _ _ (fun x => φ (inp true (rd K x - e.φ))) (n' (r' := r + 120) (by simp)) (by linarith)
    (fun _ => a.put _) fun x v S l m t n k => by
      --> n✝ : Near z M r U m✝ (St.slot u (some ()) * s)
      --> A : z ^ 2 * (↑NS + 1) * ↑(law (PV K) q U m✝ (St.slot u (some ()) * s)) f - (… * ↑(law (PV K) q U m✝ s) f + ↑M * ↑(sym q) fun e => ind (e.c = some ()) * ↑(law (PV K) q U (m✝ - 1) s) (half u e f)) ≤ 120 * ((↑NS + 1) * z)
      --> B : ↑(law (PV K) q U m✝ s) f ≤ φ 1;  n' : ∀ {r' : ℝ}, r + 1 ≤ r' → Near z M r' U (m✝ - 1) s;  e : Mark
      --> i : e ∈ mu K;  x : ℝ;  v : I;  S : Finset I;  l : S ⊆ U;  t : Sx I
      --> n : Near z M (r + 120 + R) (U \ S) m (s * t);  k : Msg θ 24 x (xv v) S t
      --> ⊢ (↑(law (PV K) q (U \ S) m (s * t)) fun s => f (s.put ((eN e).obs u v))) ≤ φ (inp true (rd K x - e.φ))
      refine le_trans (by simp [law, mul_put, mul_comm (put ..), central_runs.put, eN, mul_comm (s * t)]) (p _ S l m (put t (eO e u v)) (by
        --> ⊢ Near z M (r + (R + 120)) (U \ S) m (s * put t (eO e u v))
        rw [add_comm R, ← add_assoc]; exact ⟨n.1, n.2, n.3, n.4⟩) fun _ _ _ _ l d => (mul_put (t := t) _).symm ▸ l.step k d t1 _ fun y g => ?_)
      --> x✝² : Rg;  l : Loc (θ * rexp (-(1 / ↑K))) x✝³ x✝² u x✝¹ x✝;  d : Disjoint x✝¹ S;  y : ℝ
      --> g : Good θ 24 x y  ⊢ Good (θ * rexp (-(1 / ↑K))) 51 (rd K x - e.φ) (y * rexp (-e.φ))
      have := h.k.rd_le x
      --> this : rd K x ≤ x ∧ x ≤ rd K x + 1 / ↑K
      convert g.mul (good_exp (x := rd K x - e.φ - x) (y := -e.φ) (B := 27) (exp_nonneg (-(1 / K))) (exp_le_exp.2 _) _ _) using 1 <;> linarith [h.k.mem_mu e i]
  --> E : (↑(mu K) fun e => H (eN e)) ≤ ↑(mu K) fun e => (↑(nuL K) fun x => φ (inp true (rd K x - e.φ))) + R / z
  rw [show sym q _ = q _ from (FM.add ..).symm, h.eq, h.eq, sub_le_iff_le_add] at A
  have e (e : Mark) : _root_.flip (eO (I := I) e) = eO e := by ext : 2; /-> ⊢ _root_.flip (eO e) x✝¹ x✝ = eO e x✝¹ x✝ -/ simp [_root_.flip, eO, mul_comm]
  simp [uses, eN, pN, e, FM.add, FM.const] at A
  simp only [H, eN, pN, FM.add, FM.const] at C E
  --> C : (↑ρ fun y => ↑(law (PV K) q U (m - 1) s) (half u { c := some (), d := none, obs := fun u x => bi (rexp y) (xv u) } f)) ≤ ↑ρ fun y => φ (inp true y)
  --> E : (↑(mu K) fun e => ↑(law (PV K) q U (m - 1) s) (half u { c := some (), d := some (), obs := eO e } f)) ≤ (↑(mu K) fun a => ↑(nuL K) fun x => φ (inp true (rd K x - a.φ))) + (mu K).mass * (R / z)
  have m : (lamK K).mass = τ * (mu K).mass + ρ.mass := h.k.nuL.mass_recv ▸ h.lam _
  --> ⊢ ↑(law (PV K) q U m✝ (St.slot u (some ()) * s)) f ≤ ↑(slotQ (lamK K) true).trial φ + (R + 120) / z
  have m1 : τ * (mu K).mass + ρ.mass ≤ NS := by linarith [h.k.mass, NS_eq]
  grw [C, E, B] at A
  --> A : … ≤ 120 * ((↑NS + 1) * z) + (… * φ 1 + z ^ 2 * (↑NS + 1) / ↑NS * (τ / 2 * ((↑(mu K) fun a => ↑(nuL K) fun x => φ (inp true (rd K x - a.φ))) + (mu K).mass * (R / z) + ((↑(mu K) fun a => ↑(nuL K) fun x => φ (inp true (rd K x - a.φ))) + (mu K).mass * (R / z))) + ↑ρ fun y => φ (inp true y)))
  · refine le_of_mul_le_mul_left (A.trans ?_) (by positivity)
    rw [FM.trial_apply (slotQ_le h.k.mass _), slotQ_apply, FM.sub, FM.const, h.lam, m]
    simp only [recv, FM.bind_apply, FM.map_apply]; field_simp; /-> ⊢ 120 * ↑NS * 2 + (z * (↑NS * 2 - (τ * (mu K).mass * (1 + 1) + 2 * ρ.mass)) * φ 1 + (τ * (1 + 1) * ((z * ↑(mu K) fun a => ↑(nuL K) fun x => φ (inp true (rd K x - a.φ))) + (mu K).mass * R) + z * 2 * ↑ρ fun y => φ (inp true y))) ≤ 2 * (z * (↑NS * φ 1 + (((τ * ↑(mu K) fun a => ↑(nuL K) fun x => φ (inp true (rd K x - a.φ))) + ↑ρ fun y => φ (inp true y)) - φ 1 * (τ * (mu K).mass + ρ.mass))) + ↑NS * (R + 120)) -/ nlinarith only [m1, R0, ρ.mass_nonneg]
  --> A : … ≤ 120 * ((↑NS + 1) * z) + (… + z ^ 2 * (↑NS + 1) / ↑NS * (τ / 2 * ((↑(mu K) fun a => ↑(nuL K) fun x => φ (inp true (rd K x - a.φ))) + (mu K).mass * (R / z) + ((↑(mu K) fun a => ↑(nuL K) fun x => φ (inp true (rd K x - a.φ))) + (mu K).mass * (R / z))) + ↑ρ fun y => φ (inp true y)))
  --> ⊢ 0 ≤ z ^ 2 * (↑NS + 1) - z ^ 2 * (↑NS + 1) / ↑NS * (τ / 2 * ((mu K).mass + (mu K).mass) + ρ.mass)
  · rw [sub_nonneg]; field_simp; /-> ⊢ τ * (mu K).mass * (1 + 1) + 2 * ρ.mass ≤ ↑NS * 2 -/ linarith
lemma succ (c : Expl K z M q θ R NS) (R0 : 0 ≤ R) (t1 : θ ≤ 1) (t0 : 0 ≤ θ') (t2 : θ' ≤ θ + (1 - θ) * cc) : Claim K z M q θ' (NS + 61 + NS * R) := by
  intro U m s r k φ n l a p
  --> U : Finset I;  m : ℕ;  s : St I Unit (Gr I);  r : ℝ;  k : I → Sx I → ℝ;  φ : ℝ → ℝ
  --> n : Near z M r U m s;  l : r + (↑NS + 61 + ↑NS * R) ≤ z;  a : ∀ (u : I), Adm 2 (k u)
  --> p : ∀ (x : ℝ) (u : I), UB K z M q (r + (↑NS + 61 + ↑NS * R)) U s (k u) (Msg θ' 24 x (xv u)) (φ x)
  --> ⊢ ↑(law (PV K) q U m s) (D (some ()) k) ≤ ↑(nuL K) φ + (↑NS + 61 + ↑NS * R) / z
  have := NS_pos
  --> this : 0 < ↑NS
  refine (h.vertex (fun w => Side (lamK K) true fun y => φ (log (X true (DM * (y * w))))) (NS * R / z) n (by nlinarith) a fun u i w j =>
    c _ _ _ _ (r + (NS + 61)) _ _ (n.vert (by linarith) _) (by linarith) (a u) fun y => (p _ u).comp (by simpa) (by ring) fun S t k d => ?_).trans ?_
  --> a : ∀ (u : I), Adm 2 (k✝ u)
  --> p : ∀ (x : ℝ) (u : I), UB K z M q (r + (↑NS + 61 + ↑NS * R)) U s (k✝ u) (Msg θ' 24 x (xv u)) (φ x)
  --> u : I;  i : u ∈ U;  w : Rg;  j : w ∈ Side (lamK K) false;  y : Rg;  S : Finset I;  t : Sx I
  --> k : Tr θ NS y u S t;  d : Disjoint {u} S
  --> ⊢ Msg θ' 24 (log (X true (DM * (y * w)))) (xv u) ({u} ∪ S) (put 1 (vf u w) * t)
  · rw [mul_comm y, ← mul_assoc]; /-> ⊢ Msg θ' 24 (log (X true (DM * w * y))) (xv u) ({u} ∪ S) (put 1 (vf u w) * t) -/ exact (k _ _ _ _ (h.k.loc j t1) d).msg (by omega) t1 t0 t2
  --> ⊢ (↑(Side (lamK K) false) fun w => ↑(Side (lamK K) true) fun y => φ (log (X true (DM * (y * w))))) + ↑NS * R / z + 61 / z ≤ …
  · rw [FM.swap, add_assoc]; /-> ⊢ (↑(Side (lamK K) true) fun b => ↑(Side (lamK K) false) fun a => φ (log (X true (DM * (b * a))))) + (↑NS * R / z + 61 / z) ≤ … -/ exact add_le_add le_rfl (by have := h.sys.pos.2.1; field_simp; /-> this : 0 < z  ⊢ ↑NS * R + 61 ≤ ↑NS + 61 + ↑NS * R -/ linarith)
end Env

lemma decay (k : KOK K) (T : ℕ) (l : T + 2 / cc ≤ K) : ∃ R, 0 ≤ R ∧ ∀ (I : Type) [Fintype I] [DecidableEq I] z M (q : FM (Node I _ _)) τ ρ, Env K z M q τ ρ →
    Claim K z M q (T / K) R := by
  induction T with
  --> l : ↑0 + 2 / cc ≤ ↑K
  --> ⊢ ∃ R, 0 ≤ R ∧ ∀ (I : Type) [inst : Fintype I] [inst_1 : DecidableEq I] (z : ℝ) (M : ℕ) (q : FM (Node I Unit (Gr I))) (τ : ℝ) (ρ : FM ℝ), Env K z M q τ ρ → Claim K z M q (↑0 / ↑K) R
  | zero => exact ⟨NS + 61, by positivity, fun _ _ _ _ _ _ _ _ h => by simpa using h.base⟩
  | succ T ih =>
    --> ih : ↑T + 2 / cc ≤ ↑K → ∃ R, 0 ≤ R ∧ ∀ (I : Type) [inst : Fintype I] [inst_1 : DecidableEq I] (z : ℝ) (M : ℕ) (q : FM (Node I Unit (Gr I))) (τ : ℝ) (ρ : FM ℝ), Env K z M q τ ρ → Claim K z M q (↑T / ↑K) R
    --> l : ↑(T + 1) + 2 / cc ≤ ↑K
    --> ⊢ ∃ R, 0 ≤ R ∧ ∀ (I : Type) [inst : Fintype I] [inst_1 : DecidableEq I] (z : ℝ) (M : ℕ) (q : FM (Node I Unit (Gr I))) (τ : ℝ) (ρ : FM ℝ), Env K z M q τ ρ → Claim K z M q (↑(T + 1) / ↑K) R
    push_cast at l ⊢
    --> l : ↑T + 1 + 2 / cc ≤ ↑K
    --> ⊢ ∃ R, 0 ≤ R ∧ ∀ (I : Type) [inst : Fintype I] [inst_1 : DecidableEq I] (z : ℝ) (M : ℕ) (q : FM (Node I Unit (Gr I))) (τ : ℝ) (ρ : FM ℝ), Env K z M q τ ρ → Claim K z M q ((↑T + 1) / ↑K) R
    obtain ⟨R, p, c⟩ := ih (by linarith)
    --> R : ℝ;  p : 0 ≤ R
    --> c : ∀ (I : Type) [inst : Fintype I] [inst_1 : DecidableEq I] (z : ℝ) (M : ℕ) (q : FM (Node I Unit (Gr I))) (τ : ℝ) (ρ : FM ℝ), Env K z M q τ ρ → Claim K z M q (↑T / ↑K) R
    have := k.pos; have := dd_pos
    --> this✝ : 0 < ↑K;  this : 0 < dd
    have c0 : 0 < cc := by unfold cc; /-> ⊢ 0 < dd ^ 4 / rexp 186.5 ^ 2 -/ positivity
    have a : T / K * exp (-(1 / K)) ≤ T / K := mul_le_of_le_one_right (by positivity) (by simp)
    have b : (T : ℝ) / K ≤ 1 := by field_simp; /-> ⊢ ↑T ≤ ↑K -/ linarith [div_pos two_pos c0]
    refine ⟨NS + 61 + NS * (R + 120), by positivity, fun I _ _ z M q τ ρ h => h.succ ((h.slot (c I _ _ _ _ _ h) p (by positivity) (a.trans b)).pow k (by positivity) _)
      (by positivity) (a.trans b) (by positivity) ?_⟩
    --> I : Type;  x✝¹ : Fintype I;  x✝ : DecidableEq I;  z : ℝ;  M : ℕ;  q : FM (Node I Unit (Gr I));  τ : ℝ
    --> ρ : FM ℝ;  h : Env K z M q τ ρ
    --> ⊢ (↑T + 1) / ↑K ≤ ↑T / ↑K * rexp (-(1 / ↑K)) + (1 - ↑T / ↑K * rexp (-(1 / ↑K))) * cc
    nth_grw 2 [a]; grw [← add_one_le_exp]; field_simp at l b ⊢; /-> l : (↑T + 1) * cc + 2 ≤ cc * ↑K;  b : ↑T ≤ ↑K  ⊢ (↑T + 1) * ↑K ≤ ↑T * (-1 + ↑K) + cc * ↑K * (↑K - ↑T) -/ nlinarith

end
end

section -- L.Sub


/-! The free energy without the pairing is at most Bethe's. -/
noncomputable section
open Finset Real Numerics Rg St

variable {I : Type} [Fintype I] [DecidableEq I] {u : I} {θ τ z R B x : ℝ} {m M K : ℕ} {d : I → ℕ}
  {S U : Finset I} {s t : Sx I} {q : FM (Node I Unit (Gr I))} {ρ : FM ℝ} {g : Gr I}
def LG (g : Gr I) := log (g (psi fun _ => Dm true))
lemma LG_eq : LG g = log (ze g 1) := by simp [LG, ze]
lemma tame_Dm : Tame (psi fun _ : I => Dm true) := tame_prod fun _ => co_Dm
lemma ze_pos (h : 1 ∈ g) : 0 < ze g 1 := (g.pos_iff fun _ => (tame_Dm _).1).2 ⟨1, h, prod_pos fun _ _ => exp_pos _⟩
lemma Up.abs {F : Gr I → ℝ} (h : Up F B g) (a) : |F (a * g) - F a| ≤ B := by have := h a; /-> this : F a ≤ F (a * g) ∧ F (a * g) ≤ F a + B -/ grind
lemma law_all {P : I → _} (R : Sx I → Prop) (h0 : ∀ s ∈ ∏ v ∈ U, P v, R (t * s))
    (h : ∀ e ∈ q, ∀ u v s, R (slot u e.c * (slot v e.d * s)) → R (put s (e.obs u v))) : ∀ s ∈ law P q U m t, R s := by
  refine FM.all_bind fun s k => ?_
  --> s : St I Unit (Gr I);  k : s ∈ ∏ v ∈ U, P v  ⊢ ∀ b ∈ runs q m (t * s), R b
  have r := h0 s k
  --> r : R (t * s)
  generalize t * s = s at r
  --> k : s✝ ∈ ∏ v ∈ U, P v;  s : Sx I;  r : R s  ⊢ ∀ b ∈ runs q m s, R b
  induction m generalizing s with
  --> ⊢ ∀ b ∈ runs q 0 s, R b
  | zero => simpa [runs, FM.iter]
  | succ m ih =>
    --> ih : ∀ (s : Sx I), R s → ∀ b ∈ runs q m s, R b  ⊢ ∀ b ∈ runs q (m + 1) s, R b
    refine FM.all_bind fun t k => ih t ((FM.mem_add.1 k).elim ?_ (by simp +contextual [r]))
    --> h0 : ∀ s ∈ ∏ v ∈ U, P v, R (t✝ * s);  t : St I Unit (Gr I);  k : t ∈ step q s
    --> ⊢ (t ∈ q.bind fun x => run x s) → R t
    exact FM.all_bind (fun e m => FM.all_bind fun u a => FM.all_map fun v b => h e m _ _ _ (by rwa [slot_rm (mem_pick b), slot_rm (mem_pick a)])) t
def Vx (K : ℕ) := Both K fun v => log (DM * v).d
def Ed (K : ℕ) (φ : ℝ) := nuL K fun x => nuL K fun y => spl (y + x - φ)
lemma Ed_nonneg : 0 ≤ Ed K x := FM.nonneg' _ fun _ => FM.nonneg' _ fun _ => (spl_pos _).le

variable [FL]
lemma KOK.prod (h : KOK K) : ∏ v ∈ U, PV K v =
    (FM.pi fun _ => Side (lamK K) false).map fun w => ⟨fun i _ => if i ∈ U then NS + 1 else 0, ∏ u ∈ U, vf u (w u)⟩ := by
  refine FM.ext fun f => (FM.pi_monoid (fun _ => pr_side h.mass _) ..).symm.trans (FM.congr' _ fun w => congrArg f ?_)
  --> f : Sx I → ℝ;  w : I → Rg
  --> ⊢ ∏ i ∈ U, slot i (some ()) ^ (NS + 1) * put 1 (vf i (w i)) = (fun w => …) w
  induction U using Finset.induction with
  --> ⊢ ∏ i ∈ ∅, … = (fun w => { p := fun i x => if i ∈ ∅ then NS + 1 else 0, g := ∏ u ∈ ∅, vf u (w u) }) w
  | empty => rfl
  --> u : I;  n : u ∉ U
  --> ih : ∏ i ∈ U, slot i (some ()) ^ (NS + 1) * put 1 (vf i (w i)) = (fun w => { p := fun i x => if i ∈ U then NS + 1 else 0, g := ∏ u ∈ U, vf u (w u) }) w
  --> ⊢ ∏ i ∈ insert u U, … = (fun w => { p := fun i x => if i ∈ insert u U then NS + 1 else 0, g := ∏ u ∈ insert u U, vf u (w u) }) w
  | insert u U n ih => rw [prod_insert n, ih]; /-> ⊢ slot u (some ()) ^ (NS + 1) * put 1 (vf u (w u)) * (fun w => { p := fun i x => if i ∈ U then NS + 1 else 0, g := ∏ u ∈ U, vf u (w u) }) w = … -/ refine St.ext (by ext i ⟨⟩; simp; grind) (by simp [n])
lemma KOK.upE (h : KOK K) {e} (m : e ∈ mu K) (u v : I) : Up LG 100 (eO e u v) := tame_Dm.up2 (exp_nonneg _) (exp_le_exp.2 (by linarith [h.mem_mu e m]))
lemma upP (l : x ≤ 51) (u : I) : Up LG 100 (bi (exp x) (xv u)) :=
  tame_Dm.up (fun a => by have := (tame_Dm a).1; grw [(tame_Dm a).2, dd_inv]; gcongr; norm_num) (exp_nonneg _) (exp_le_exp.2 l)
namespace Env
variable (h : Env K z M q τ ρ)
include h
lemma mem {e} (m : e ∈ q) : (τ ≠ 0 ∧ ∃ m ∈ mu K, eN m = e) ∨ ∃ a ≤ 51, pN a = e := by
  have := (mul_pos h.sys.pos.2.2 m).trans_eq (h.eq _)
  --> this : 0 < z ^ 2 * (↑NS + 1) / ↑NS * ((τ / 2 * ↑(mu K) fun m => ind (eN m = e)) + ↑ρ fun a => ind (pN a = e))
  contrapose! this
  --> this : (τ ≠ 0 → ∀ m ∈ mu K, eN m ≠ e) ∧ ∀ a ≤ 51, pN a ≠ e
  --> ⊢ z ^ 2 * (↑NS + 1) / ↑NS * ((τ / 2 * ↑(mu K) fun m => ind (eN m = e)) + ↑ρ fun a => ind (pN a = e)) ≤ 0
  rw [ρ.congr fun a m => ind_neg (this.2 a (h.le51 m))]
  --> ⊢ z ^ 2 * (↑NS + 1) / ↑NS * ((τ / 2 * ↑(mu K) fun m => ind (eN m = e)) + ↑ρ fun a => 0) ≤ 0
  by_cases t : τ = 0
  --> t : τ = 0
  · simp [t]
  --> t : ¬τ = 0
  · simp [(mu K).congr fun a m => ind_neg (this.1 t a m)]
lemma rest (o : Only S t) (k : s ∈ law (PV K) q (univ \ S) m (1 * t)) : 0 < ze s.g 1 ∧ ∃ g : Gr I, (∀ a ∈ g, Fits S t a) ∧ ∀ d, ze s.g d = g fun a => ze t.g (a * 1 * d) := by
  let C := {i ∈ S | t.p i () = 0}
  refine have ⟨_, g, a, b⟩ := law_all (fun s => (∀ i ∈ C, s.p i () = 0) ∧ ∃ g, Free C g ∧ s.g = t.g * g) ?_ ?_ s k
    ⟨ze_pos (b ▸ FM.mem_mul.2 ⟨1, o.1.1, 1, a.1, rfl⟩), g, fun d m i p q => a.2 d m i (mem_filter.2 ⟨p, q⟩), fun d => by simp [b, ze_mul, mul_comm d]⟩
  --> ⊢ ∀ s ∈ ∏ v ∈ univ \ S, PV K v, (∀ i ∈ C, (1 * t * s).p i () = 0) ∧ ∃ g, Free C g ∧ (1 * t * s).g = t.g * g
  · rw [h.k.prod]
    --> ⊢ ∀ s ∈ (FM.pi fun x => Side (lamK K) false).map fun w => { p := fun i x => if i ∈ univ \ S then NS + 1 else 0, g := ∏ u ∈ univ \ S, vf u (w u) }, …
    exact FM.all_map fun w _ => ⟨by simp +contextual [C], _, prod_induction _ _ (fun _ _ => Free.mul) free_one
      fun u (m : u ∈ univ \ S) => (off_single (by simp_all [C]) _).bi (d := Pi.mulSingle u 4), by rw [one_mul]; /-> w : I → Rg;  x✝ : w ∈ FM.pi fun x => Side (lamK K) false  ⊢ (t * …).g = t.g * ∏ x ∈ univ \ S, bi (?m.293 w x✝ x) (Pi.mulSingle x 4) -/ rfl⟩
  --> ⊢ ∀ e ∈ q, ∀ (u v : I) (s : St I Unit (Gr I)), ((∀ i ∈ C, (St.slot u e.c * (St.slot v e.d * s)).p i () = 0) ∧ ∃ g, Free C g ∧ (St.slot u e.c * (St.slot v e.d * s)).g = t.g * g) → (∀ i ∈ C, (s.put (e.obs u v)).p i () = 0) ∧ ∃ g, Free C g ∧ (s.put (e.obs u v)).g = t.g * g
  rintro e m u v s ⟨p, g, f, r⟩
  --> k : s✝ ∈ law (PV K) q (univ \ S) m✝ (1 * t);  e : Node I Unit (Gr I);  m : e ∈ q;  u v : I
  --> s : St I Unit (Gr I);  p : ∀ i ∈ C, (St.slot u e.c * (St.slot v e.d * s)).p i () = 0;  g : Gr I
  --> f : Free C g;  r : (St.slot u e.c * (St.slot v e.d * s)).g = t.g * g
  simp at p r
  --> p : ∀ i ∈ C, (e.c = some () → ¬i = u) ∧ (e.d = some () → ¬i = v) ∧ s.p i () = 0;  r : s.g = t.g * g
  refine ⟨fun i m => (p i m).2.2, g * e.obs u v, f.mul ?_, by simp [r, mul_assoc]⟩
  --> ⊢ Free C (e.obs u v)
  obtain ⟨-, _, -, rfl⟩ | ⟨_, -, rfl⟩ := h.mem m
  --> w✝ : Mark;  m : eN w✝ ∈ q
  --> p : ∀ i ∈ C, ((eN w✝).c = some () → ¬i = u) ∧ ((eN w✝).d = some () → ¬i = v) ∧ s.p i () = 0
  --> ⊢ Free C ((eN w✝).obs u v)
  · exact ((off_single (fun m => (p u m).1 rfl rfl) _).mul (off_single (fun m => (p v m).2.1 rfl rfl) _)).bi
  --> m : pN w✝ ∈ q
  --> p : ∀ i ∈ C, ((pN w✝).c = some () → ¬i = u) ∧ ((pN w✝).d = some () → ¬i = v) ∧ s.p i () = 0
  --> ⊢ Free C ((pN w✝).obs u v)
  · exact (off_single (fun m => (p u m).1 rfl rfl) _).bi
lemma final (k : Msg θ B x d S t) {η} (t0 : exp (-η) ≤ θ) (e0 : 0 ≤ η) (i : s ∈ law (PV K) q (univ \ S) m (1 * t)) (a) :
    LG (s.g * bi (exp a) d) - LG s.g ≤ spl (x + a) + η ∧ spl (x + a) + -η ≤ LG (s.g * bi (exp a) d) - LG s.g := by
  obtain ⟨p, g, f, e⟩ := h.rest k.2 i
  --> p : 0 < ze s.g 1;  g : Gr I;  f : ∀ a ∈ g, Fits S t a
  --> e : ∀ (d : I → ℕ), ze s.g d = ↑g fun a => ze t.g (a * 1 * d)
  have : exp (-η) * ze s.g d ≤ exp x * ze s.g 1 ∧ exp (-η) * exp x * ze s.g 1 ≤ ze s.g d := by
    simp only [e, ← FM.cmul]
    --> ⊢ ((↑g fun a => rexp (-η) * ze t.g (a * 1 * d)) ≤ ↑g fun a => rexp x * ze t.g (a * 1 * 1)) ∧ (↑g fun a => rexp (-η) * rexp x * ze t.g (a * 1 * 1)) ≤ ↑g fun a => ze t.g (a * 1 * d)
    constructor <;> gcongr g fun a => ?_ with a m <;> obtain ⟨y, c, l⟩ := k.3 a (f a m) <;> rw [l 1 fun _ _ => rfl, mul_one, mul_one] <;>
      have : 0 ≤ ze t.g a := FM.nonneg' _ fun _ => (tame_Dm _).1
    --> i : s ∈ law (PV K) q (univ \ S) m✝ (1 * t);  a : I → ℕ;  m : a ∈ g;  y : ℝ;  c : Good θ B x y
    --> l : Lin t.g S a d y;  this : 0 ≤ ze t.g a  ⊢ rexp (-η) * (y * ze t.g a) ≤ rexp x * ze t.g a
    exacts [by have := c.y0; grw [t0, ← c.up, mul_assoc], by grw [t0, c.dn]]
  have := le_trans (a := 0) (by positivity) this.2
  --> this : 0 ≤ ze s.g d
  have l := one_le_exp e0
  --> l : 1 ≤ rexp η
  rw [LG_eq, LG_eq, ze_bi (exp_nonneg _), one_mul, ← exp_le_exp, and_comm, ← exp_le_exp]
  --> ⊢ rexp (spl (x + a) + -η) ≤ rexp (log (ze s.g 1 + rexp a * ze s.g d) - log (ze s.g 1)) ∧ rexp (log (ze s.g 1 + rexp a * ze s.g d) - log (ze s.g 1)) ≤ rexp (spl (x + a) + η)
  simp (disch := positivity) only [spl, exp_add, exp_sub, exp_log, exp_neg] at *
  --> t0 : (rexp η)⁻¹ ≤ θ
  --> this : (rexp η)⁻¹ * ze s.g d ≤ rexp x * ze s.g 1 ∧ (rexp η)⁻¹ * rexp x * ze s.g 1 ≤ ze s.g d
  --> ⊢ (1 + rexp x * rexp a) * (rexp η)⁻¹ ≤ (ze s.g 1 + rexp a * ze s.g d) / ze s.g 1 ∧ (ze s.g 1 + rexp a * ze s.g d) / ze s.g 1 ≤ (1 + rexp x * rexp a) * rexp η
  obtain ⟨b, c⟩ := ‹_ ≤ _ ∧ _›
  --> b : (rexp η)⁻¹ * ze s.g d ≤ rexp x * ze s.g 1;  c : (rexp η)⁻¹ * rexp x * ze s.g 1 ≤ ze s.g d
  constructor <;> field_simp at b c ⊢ <;> nlinarith only [b, c, l, p, exp_pos a]
lemma edge (c : Claim K z M q θ R) (t0 : exp (-1e-12) ≤ θ) (R0 : 0 ≤ R) (l : 2 * R + 1 ≤ z) :
    (∀ e ∈ mu K, inc (PV K) q (M - 1) LG (eN e) ≤ Ed K e.φ + (2e-12 + 200 * (R / z))) ∧
    ∀ a ≤ 51, nuL K (fun y => spl (y + a)) ≤ inc (PV K) q (M - 1) LG (pN a) + (1e-12 + 100 * (R / z) + 100 / z) := by
  obtain ⟨-, z0, M0⟩ := h.sys.pos
  --> z0 : 0 < z;  M0 : 0 < ↑M
  have n : Near z M 1 (univ : Finset I) (M - 1) (1 : Sx I) := ⟨by simp [h.sys.card], M.sub_le 1, by norm_cast; omega, by simp⟩
  constructor
  --> ⊢ ∀ e ∈ mu K, inc (PV K) q (M - 1) LG (eN e) ≤ Ed K e.φ + (2e-12 + 200 * (R / z))
  · intro e i
    --> e : Mark;  i : e ∈ mu K
    have a (u v) := adm_obs (I := I) (C := Unit) (F := fun g : Gr I => (LG (g * eO e u v) - LG g) / 100) fun g => by
      --> u v : I;  g : Gr I  ⊢ |(LG (g * eO e u v) - LG g) / 100| ≤ 1
      grw [abs_div, (h.k.upE i u v).abs]; /-> ⊢ 100 / |100| ≤ 1 -/ simp
    --> a : ∀ (u v : I), Adm 0 fun s => (LG (s.g * eO e u v) - LG s.g) / 100
    have := c _ _ _ _ _ (fun x => nuL K (fun y => (spl (y + x - e.φ) + 2e-12) / 100) + R / z) n (by linarith) (fun u => (Adm.D (a u) ()).mono (by simp))
      fun x u S _ m t n k => c _ _ _ _ _ _ n (by linarith) (fun v => (a u v).mono two_pos.le) fun y v S' j m t' _ k' =>
        FM.sub_le h.sys.law_le (by linarith [spl_pos (y + x - e.φ)]) fun s i => by
          --> x : ℝ;  u : I;  S : Finset I;  x✝¹ : S ⊆ univ;  t : Sx I;  n : Near z M (1 + R) (univ \ S) m✝ (1 * t)
          --> k : Msg θ 24 x (xv u) S t;  y : ℝ;  v : I;  S' : Finset I;  j : S' ⊆ univ \ S;  m : ℕ;  t' : Sx I
          --> x✝ : Near z M (1 + R + R) ((univ \ S) \ S') m (1 * t * t');  k' : Msg θ 24 y (xv v) S' t'
          --> s : St I Unit (Gr I);  i : s ∈ law (PV K) q ((univ \ S) \ S') m (1 * t * t')
          --> ⊢ (LG (s.g * eO e u v) - LG s.g) / 100 ≤ (spl (y + x - e.φ) + 2e-12) / 100
          rw [sdiff_sdiff_left, mul_assoc] at i
          --> i : s ∈ law (PV K) q (univ \ (S ⊔ S')) m (1 * (t * t'))
          grw [eO, (h.final (η := 2e-12) (k.mul k' (subset_sdiff.1 j).2.symm) (by have := (exp_nonneg _).trans t0; grw [← t0, ← t0, ← exp_add]; /-> this : 0 ≤ θ  ⊢ rexp (-2e-12) ≤ rexp (-1e-12 + -1e-12) -/ norm_num)
            (by norm_num) i _).1, add_comm x]; /-> ⊢ (spl (y + x + -e.φ) + 2e-12) / 100 ≤ (spl (y + x - e.φ) + 2e-12) / 100 -/ rfl
    --> this : ↑(law (PV K) q univ (M - 1) 1) (D (some ()) fun u => D (some ()) fun v s => (LG (s.g * eO e u v) - LG s.g) / 100) ≤ (↑(nuL K) fun x => (↑(nuL K) fun y => (spl (y + x - e.φ) + 2e-12) / 100) + R / z) + R / z
    unfold inc Ed eN; unfold D at this ⊢
    --> this : (↑(law (PV K) q univ (M - 1) 1) fun s => ↑(pick (some ()) s) fun v => (fun u s => ↑(pick (some ()) s) fun v => (fun v s => …) v (rm (some ()) v s)) v (rm (some ()) v s)) ≤ …
    --> ⊢ (long)
    simp only [FM.divc, FM.add, h.k.nuL.pr.const] at this ⊢; linarith
  --> ⊢ ∀ a ≤ 51, (↑(nuL K) fun y => spl (y + a)) ≤ inc (PV K) q (M - 1) LG (pN a) + (1e-12 + 100 * (R / z) + 100 / z)
  · intro a i
    --> a : ℝ;  i : a ≤ 51
    have := h.sys.ne
    --> this : Nonempty I
    have e (f : Sx I → ℝ) : D none (fun _ => f) = f := by ext; simp [D, pick_apply, cnt, num]
    --> e : ∀ (f : Sx I → ℝ), (D none fun x => f) = f
    have A := c _ _ _ _ (fun u s => 1 - (LG (s.g * bi (exp a) (xv u)) - LG s.g) / 100) (fun x => 1 - (min (spl (x + a)) 100 - 1e-12) / 100) n (by linarith)
      (fun u => (adm_obs (F := fun g => 1 - (LG (g * _) - LG g) / 100) fun g => by rw [abs_le]; constructor <;> linarith [upP i u g]).mono two_pos.le)
      fun x u S _ m t n k => FM.sub_le h.sys.law_le (by linarith [min_le_right (spl (x + a)) 100]) fun s i => by
        --> x : ℝ;  u : I;  S : Finset I;  x✝ : S ⊆ univ;  m : ℕ;  t : Sx I
        --> n : Near z M (1 + R) (univ \ S) m (1 * t);  k : Msg θ 24 x (xv u) S t;  s : St I Unit (Gr I)
        --> i : s ∈ law (PV K) q (univ \ S) m (1 * t)
        --> ⊢ 1 - (LG (s.g * bi (rexp a) (xv u)) - LG s.g) / 100 ≤ 1 - (min (spl (x + a)) 100 - 1e-12) / 100
        linarith [h.final k t0 (by norm_num) i a, min_le_left (spl (x + a)) 100]
    --> A : ↑(law (PV K) q univ (M - 1) 1) (D (some ()) fun u s => 1 - (LG (s.g * bi (rexp a) (xv u)) - LG s.g) / 100) ≤ (↑(nuL K) fun x => 1 - (min (spl (x + a)) 100 - 1e-12) / 100) + R / z
    have B := h.sys.loss (e := pN a) (M.sub_le 1) fun _ _ => mem_univ _
    --> B : 1 - 1 / (z * ↑M) ≤ ↑(law (PV K) q univ (M - 1) 1) fun s => (run (pN a) s).mass
    grw [← Nat.one_le_cast (α := ℝ).2 (Nat.cast_pos.1 M0), mul_one] at B
    --> B : 1 - 1 / z ≤ ↑(law (PV K) q univ (M - 1) 1) fun s => (run (pN a) s).mass
    rw [(nuL K).congr fun x m => by
      --> x : ℝ;  m : x ∈ nuL K  ⊢ 1 - (min (spl (x + a)) 100 - 1e-12) / 100 = ?m.1272 x
      rw [min_eq_left]; linarith [spl_sub (x := x + a) (A := 75) (by simp), spl_le (x + a - 75), exp_le_one_iff (x := x + a - 75).2 (by linarith [(h.k.nuL.mem x m).2])]] at A
    --> A : … ≤ (↑(nuL K) fun x => 1 - (spl (x + a) - 1e-12) / 100) + R / z
    simp only [inc, pN, e, FM.mass, run_apply] at B ⊢; unfold D at A B ⊢
    --> A : (↑(law (PV K) q univ (M - 1) 1) fun s => ↑(pick (some ()) s) fun v => (fun u s => …) v (rm (some ()) v s)) ≤ …
    --> B : 1 - 1 / z ≤ ↑(law (PV K) q univ (M - 1) 1) fun s => ↑(pick (some ()) s) fun v => (fun v s => 1) v (rm (some ()) v s)
    --> ⊢ (↑(nuL K) fun y => spl (y + a)) ≤ (↑(law (PV K) q univ (M - 1) 1) fun s => ↑(pick (some ()) s) fun v => (fun u s => LG (s.g * bi (rexp a) (xv u)) - LG s.g) v (rm (some ()) v s)) + (1e-12 + 100 * (R / z) + 100 / z)
    simp only [FM.divc, FM.sub, h.k.nuL.pr.const] at A ⊢
    --> A : (↑(law (PV K) q univ (M - 1) 1) fun a => ↑(pick (some ()) a) fun a => 1) - ((↑(law (PV K) q univ (M - 1) 1) fun a_1 => ↑(pick (some ()) a_1) fun a_2 => LG ((rm (some ()) a_2 a_1).g * bi (rexp a) (xv a_2))) - ↑(law (PV K) q univ (M - 1) 1) fun a => ↑(pick (some ()) a) fun a_1 => LG (rm (some ()) a_1 a).g) / 100 ≤ 1 - ((↑(nuL K) fun a_1 => spl (a_1 + a)) - 1e-12) / 100 + R / z
    --> ⊢ (↑(nuL K) fun y => spl (y + a)) ≤ ((↑(law (PV K) q univ (M - 1) 1) fun a_1 => ↑(pick (some ()) a_1) fun a_2 => LG ((rm (some ()) a_2 a_1).g * bi (rexp a) (xv a_2))) - ↑(law (PV K) q univ (M - 1) 1) fun a => ↑(pick (some ()) a) fun a_1 => LG (rm (some ()) a_1 a).g) + (1e-12 + 100 * (R / z) + 100 / z)
    linear_combination 100 * (A + B)
lemma start (c : Expl K z M q θ R (NS + 1)) (t : τ = 0) (t0 : exp (-1e-12) ≤ θ) (t1 : θ ≤ 1) (R0 : 0 ≤ R) (l : NS + 2 + (NS + 1 : ℕ) * R ≤ z) :
    avg (PV K) q M LG ≤ z ^ 2 * (Vx K + 1e-10 + 250 * ((NS + 1 : ℕ) * R / z) + 50 / z) := by
  let cl (x : ℝ) := max (-1) (min 1 ((x + 50) / 250))
  have b (x) : |cl x| ≤ 1 := by grind
  have e {n v} (r : Rng n v) (l : n ≤ 2 * NS + 2) : cl (log v.d) = (log v.d + 50) / 250 := by have := r.log_d l; clear * - this; /-> this : -47 ≤ log v.d ∧ log v.d ≤ 186.5 -/ grind
  let f (u) (g : Gr I) := cl (log (ze g 1 / ze g (Pi.mulSingle u 4)))
  have A := law_all (P := PV K) (q := q) (U := univ) (m := M) (t := 1) (fun s => ∃ w, ze s.g = psi w ∧ ∀ u, ∃ n, Rng n (w u) ∧ n + s.p u () ≤ 2 * NS + 2)
    (by rw [h.k.prod]; exact FM.all_map fun w m => ⟨(DM * w ·), by simpa using psi_vf (FM.mem_pi.1 m) univ,
      fun u => ⟨_, h.k.rng rng_DM _ _ _ (FM.mem_pi.1 m u), by simp; omega⟩⟩) fun e m u v s ⟨w, a, b⟩ => by
      --> e : Node I Unit (Gr I);  m : e ∈ q;  u v : I;  s : St I Unit (Gr I)
      --> x✝ : ∃ w, ze (St.slot u e.c * (St.slot v e.d * s)).g = psi w ∧ ∀ (u_1 : I), ∃ n, Rng n (w u_1) ∧ n + (St.slot u e.c * (St.slot v e.d * s)).p u_1 () ≤ 2 * NS + 2
      --> w : I → Rg;  a : ze (St.slot u e.c * (St.slot v e.d * s)).g = psi w
      --> b : ∀ (u_1 : I), ∃ n, Rng n (w u_1) ∧ n + (St.slot u e.c * (St.slot v e.d * s)).p u_1 () ≤ 2 * NS + 2
      --> ⊢ ∃ w, ze (s.put (e.obs u v)).g = psi w ∧ ∀ (u_1 : I), ∃ n, Rng n (w u_1) ∧ n + (s.put (e.obs u v)).p u_1 () ≤ 2 * NS + 2
      obtain ⟨y, l, rfl⟩ := (h.mem m).resolve_left (by simp [t])
      --> e : ∀ {n : ℕ} {v : Rg}, Rng n v → n ≤ 2 * NS + 2 → cl (log v.d) = (log v.d + 50) / 250;  y : ℝ
      --> l : y ≤ 51;  m : pN y ∈ q
      --> x✝ : ∃ w, ze (St.slot u (pN y).c * (St.slot v (pN y).d * s)).g = psi w ∧ ∀ (u_1 : I), ∃ n, Rng n (w u_1) ∧ n + (St.slot u (pN y).c * (St.slot v (pN y).d * s)).p u_1 () ≤ 2 * NS + 2
      --> a : ze (St.slot u (pN y).c * (St.slot v (pN y).d * s)).g = psi w
      --> b : ∀ (u_1 : I), ∃ n, Rng n (w u_1) ∧ n + (St.slot u (pN y).c * (St.slot v (pN y).d * s)).p u_1 () ≤ 2 * NS + 2
      --> ⊢ ∃ w, ze (s.put ((pN y).obs u v)).g = psi w ∧ ∀ (u_1 : I), ∃ n, Rng n (w u_1) ∧ n + (s.put ((pN y).obs u v)).p u_1 () ≤ 2 * NS + 2
      obtain ⟨n, r, k⟩ := b u
      --> n : ℕ;  r : Rng n (w u);  k : n + (St.slot u (pN y).c * (St.slot v (pN y).d * s)).p u () ≤ 2 * NS + 2
      refine ⟨_, psi_mul (by simpa using a) (exp_nonneg _) (co_it r.z), fun i => ?_⟩
      --> i : I
      --> ⊢ ∃ n, Rng n (Function.update w u (w u * it true 1 (rexp y)) i) ∧ n + (s.put ((pN y).obs u v)).p i () ≤ 2 * NS + 2
      by_cases e : i = u
      --> e : i = u
      · exact ⟨n + 1, by simpa [e] using r.mul (exp_nonneg _) (exp_le_exp.2 l) _, by simp [pN, e] at k ⊢; /-> k : n + (1 + s.p u ()) ≤ 2 * NS + 2  ⊢ n + 1 + s.p u () ≤ 2 * NS + 2 -/ omega⟩
      --> e : ¬i = u
      · simpa [pN, e] using b i
  --> A : ∀ s ∈ law (PV K) q univ M 1, ∃ w, ze s.g = psi w ∧ ∀ (u : I), ∃ n, Rng n (w u) ∧ n + s.p u () ≤ 2 * NS + 2
  have A := FM.congr (law (PV K) q univ M 1) (f := fun s => LG s.g + z ^ 2 * 50) (g := fun s => ∑ u, 250 * f u s.g) fun s m => by
    --> s : St I Unit (Gr I);  m : s ∈ law (PV K) q univ M 1  ⊢ LG s.g + z ^ 2 * 50 = ∑ u, 250 * f u s.g
    obtain ⟨w, a, b⟩ := A s m
    --> w : I → Rg;  a : ze s.g = psi w;  b : ∀ (u : I), ∃ n, Rng n (w u) ∧ n + s.p u () ≤ 2 * NS + 2
    choose n r l using b
    --> b : ∀ (x : ℝ), |cl x| ≤ 1;  n : I → ℕ;  r : ∀ (u : I), Rng (n u) (w u)
    --> l : ∀ (u : I), n u + s.p u () ≤ 2 * NS + 2
    have p (u) : co (w u) ((1 : I → ℕ) u) ≠ 0 := (r u).sp.d.ne'
    rw [LG_eq, a, psi, log_prod fun _ _ => p _, ← h.sys.card, ← nsmul_eq_mul, ← card_univ, sum_add_card_nsmul]
    --> ⊢ ∑ a, (log (co (w a) (1 a)) + 50) = ∑ u, 250 * f u s.g
    refine sum_congr rfl fun u _ => ?_
    --> u : I;  x✝ : u ∈ univ  ⊢ log (co (w u) (1 u)) + 50 = 250 * f u s.g
    have := congrArg₂ (· / ·) (psi_single (a := 1) (u := u) w 1) (psi_single (a := 1) (u := u) w 4)
    --> this : psi w (1 * Pi.mulSingle u 1) / psi w (1 * Pi.mulSingle u 4) = (∏ i ∈ {u}ᶜ, co (w i) (1 i)) * co (w u) (1 u * 1) / ((∏ i ∈ {u}ᶜ, co (w i) (1 i)) * co (w u) (1 u * 4))
    rw [mul_div_mul_left _ _ (prod_ne_zero_iff.2 fun _ _ => p _)] at this
    --> this : psi w (1 * Pi.mulSingle u 1) / psi w (1 * Pi.mulSingle u 4) = co (w u) (1 u * 1) / co (w u) (1 u * 4)
    simp [co] at this
    --> this : psi w 1 / psi w (Pi.mulSingle u 4) = (w u).d
    simp only [f, a, this, e (r u) (le_of_add_le_left (l u))]; simp [co]; /-> ⊢ log (w u).d + 50 = 250 * ((log (w u).d + 50) / 250) -/ ring
  --> A : (↑(law (PV K) q univ M 1) fun s => LG s.g + z ^ 2 * 50) = ↑(law (PV K) q univ M 1) fun s => ∑ u, 250 * f u s.g
  have pr := FM.pr_trial (slotQ_le h.k.mass true)
  --> pr : (slotQ (lamK K) true).trial.Pr
  have B (u) : law (PV K) q univ M 1 (f u ·.g) ≤ (Vx K + 50) / 250 + 1e-13 + (NS + 1 : ℕ) * R / z := by
    have n : Near z M 0 (univ : Finset I) M (1 : Sx I) := ⟨by simp [h.sys.card], le_rfl, by simp, by simp⟩
    have := (pr_side h.k.mass false).le_add fun w i => c u _ _ _ _ _ (fun y => max 0 (cl (log (DM * w * y).d)) + 1e-14) (n.vert (by push_cast; linarith) (vf u w)) l
      ((adm_obs (F := f u) fun _ => b _).mono two_pos.le) fun y S j m t _ k => FM.sub_le h.sys.law_le (by positivity) fun s m => by
        --> w : Rg;  i : w ∈ Side (lamK K) false;  y : Rg;  S : Finset I;  j : S ⊆ univ \ {u};  t : Sx I
        --> x✝ : Near z M (↑NS + 2 + ↑(NS + 1) * R) ((univ \ {u}) \ S) m✝ (1 * put 1 (vf u w) * t)
        --> k : Tr θ (NS + 1) y u S t;  s : St I Unit (Gr I)
        --> m : s ∈ law (PV K) q ((univ \ {u}) \ S) m✝ (1 * put 1 (vf u w) * t)
        --> ⊢ f u s.g ≤ max 0 (cl (log (DM * w * y).d)) + 1e-14
        replace k := k _ _ _ _ (h.k.loc i t1) (subset_sdiff.1 j).2.symm
        --> k : Loc θ (0 + NS + (NS + 1)) (DM * w * y) u ({u} ∪ S) (put 1 (vf u w) * t)
        rw [sdiff_sdiff_left, mul_assoc] at m
        --> m : s ∈ law (PV K) q (univ \ ({u} ⊔ S)) m✝ (1 * (put 1 (vf u w) * t))
        obtain ⟨p, g, a, e⟩ := h.rest k.2 m
        --> p : 0 < ze s.g 1;  g : Gr I;  a : ∀ a ∈ g, Fits ({u} ∪ S) (put 1 (vf u w) * t) a
        --> e : ∀ (d : I → ℕ), ze s.g d = ↑g fun a => ze (put 1 (vf u w) * t).g (a * 1 * d)
        generalize DM * w * y = v at *
        --> v : Rg;  k : Loc θ (0 + NS + (NS + 1)) v u ({u} ∪ S) (put 1 (vf u w) * t)
        --> ⊢ f u s.g ≤ max 0 (cl (log v.d)) + 1e-14
        have : exp (-1e-12) ^ 2 * ze s.g (Pi.mulSingle u 1) ≤ v.d * ze s.g (Pi.mulSingle u 4) := by
          simp only [e, ← FM.cmul]; gcongr g fun _ => ?_ with d m
          --> x✝ : Near z M (↑NS + 2 + ↑(NS + 1) * R) ((univ \ {u}) \ S) m✝¹ (1 * put 1 (vf u w) * t)
          --> m✝ : s ∈ law (PV K) q (univ \ ({u} ⊔ S)) m✝¹ (1 * (put 1 (vf u w) * t));  d : I → ℕ;  m : d ∈ g
          --> ⊢ rexp (-1e-12) ^ 2 * ze (put 1 (vf u w) * t).g (d * 1 * Pi.mulSingle u 1) ≤ v.d * ze (put 1 (vf u w) * t).g (d * 1 * Pi.mulSingle u 4)
          obtain ⟨_, _, c, d, e⟩ := k.3 d (a d m)
          --> m : d✝ ∈ g;  c : Cl θ (0 + NS + (NS + 1)) w✝¹ v w✝;  d : Cl θ (0 + NS + (NS + 1)) w✝¹ w✝ v
          --> e : ∀ (k : ℕ) (b : I → ℕ), Off ({u} ∪ S) b → ze (put 1 (vf u w) * t).g (d✝ * b * Pi.mulSingle u k) = co w✝ k * ze (put 1 (vf u w) * t).g (d✝ * b * Pi.mulSingle u 4)
          --> ⊢ rexp (-1e-12) ^ 2 * ze (put 1 (vf u w) * t).g (d✝ * 1 * Pi.mulSingle u 1) ≤ v.d * ze (put 1 (vf u w) * t).g (d✝ * 1 * Pi.mulSingle u 4)
          rw [e 1 1 fun _ _ => rfl, ← mul_assoc]
          --> ⊢ rexp (-1e-12) ^ 2 * co w✝ 1 * … ≤ v.d * ze (put 1 (vf u w) * t).g (d✝ * 1 * Pi.mulSingle u 4)
          exact mul_le_mul_of_nonneg_right (le_trans (mul_le_mul_of_nonneg_right (by gcongr) d.r.sp.d.le) (d.d_le c ((exp_nonneg _).trans t0) t1)) (FM.nonneg' _ fun _ => (tame_Dm _).1)
        obtain ⟨_, _, c, -⟩ := k.3 1 fun _ _ _ => rfl
        --> c : Cl θ (0 + NS + (NS + 1)) w✝¹ v w✝
        rw [Pi.mulSingle_one] at this
        --> this : rexp (-1e-12) ^ 2 * ze s.g 1 ≤ v.d * ze s.g (Pi.mulSingle u 4)
        have q := pos_of_mul_pos_right (lt_of_lt_of_le (by positivity) this) c.r.sp.d.le
        --> h : Env K z M q✝ τ ρ;  c✝ : Expl K z M q✝ θ R (NS + 1)
        --> A✝ : ∀ s ∈ law (PV K) q✝ univ M 1, ∃ w, ze s.g = psi w ∧ ∀ (u : I), ∃ n, Rng n (w u) ∧ n + s.p u () ≤ 2 * NS + 2
        --> A : (↑(law (PV K) q✝ univ M 1) fun s => LG s.g + z ^ 2 * 50) = ↑(law (PV K) q✝ univ M 1) fun s => ∑ u, 250 * f u s.g
        --> m : s ∈ law (PV K) q✝ (univ \ ({u} ⊔ S)) m✝ (1 * (put 1 (vf u w) * t))
        --> q : 0 < ze s.g (Pi.mulSingle u 4)
        have := log_le_log (by positivity) this
        --> this : log (rexp (-1e-12) ^ 2 * ze s.g 1) ≤ log (v.d * ze s.g (Pi.mulSingle u 4))
        rw [log_mul (by positivity) p.ne', log_mul c.r.sp.d.ne' q.ne', log_pow, log_exp] at this
        --> this : ↑2 * -1e-12 + log (ze s.g 1) ≤ log v.d + log (ze s.g (Pi.mulSingle u 4))
        simp only [f, log_div p.ne' q.ne']; clear * - this; /-> q : FM (Node I Unit (Gr I))  ⊢ cl (log (ze s.g 1) - log (ze s.g (Pi.mulSingle u 4))) ≤ max 0 (cl (log v.d)) + 1e-14 -/ grind
    --> this : (↑(Side (lamK K) false) fun w => ↑(law (PV K) q (univ \ {u}) M (St.slot u (some ()) ^ (NS + 1) * (1 * put 1 (vf u w)))) fun s => f u s.g) ≤ (↑(Side (lamK K) false) fun w => ↑((slotQ (lamK K) true).trial ^ (NS + 1)) fun y => max 0 (cl (log (DM * w * y).d)) + 1e-14) + ↑(NS + 1) * R / z
    refine le_trans (le_of_eq ?_) (this.trans (add_le_add_left ?_ _))
    --> ⊢ … = ↑(Side (lamK K) false) fun w => ↑(law (PV K) q (univ \ {u}) M (St.slot u (some ()) ^ (NS + 1) * (1 * put 1 (vf u w)))) fun s => f u s.g
    · rw [law, ← mul_prod_erase _ _ (mem_univ u), erase_eq]; /-> ⊢ (↑((PV K u * ∏ x ∈ univ \ {u}, PV K x).bind fun t => runs q M (1 * t)) fun x => f u x.g) = … -/ simp [law, FM.mul_apply, PV.eq_1 _ u]
    --> ⊢ (↑(Side (lamK K) false) fun w => ↑((slotQ (lamK K) true).trial ^ (NS + 1)) fun y => max 0 (cl (log (DM * w * y).d)) + 1e-14) ≤ (Vx K + 50) / 250 + 1e-13
    have A := le_of_abs_le <| ((FM.tv_trial (slotQ_le h.k.mass true)).left h.k.both) (fun v => max 0 (cl (log (DM * v).d))) fun _ => by clear * -; /-> x✝ : Rg  ⊢ |max 0 (cl (log (DM * x✝).d))| ≤ 1 -/ grind
    --> A : ((↑(Both K * (slotQ (lamK K) true).trial) fun v => max 0 (cl (log (DM * v).d))) - ↑(Both K * 1) fun v => max 0 (cl (log (DM * v).d))) ≤ (slotQ (lamK K) true).mass * 2
    rw [mul_one, (Both K).congr fun v m => by rw [e (h.k.rng2 v m) (by omega), max_eq_right (by linarith [(h.k.rng2 v m).log_d (by omega)])],
      FM.divc, FM.add, h.k.both.const, ← Vx, Both, mul_right_comm, mul_comm _ (Side _ false), FM.mul_apply, slotQ_mass, NS_eq, Side.eq_1 _ true, ← pow_succ] at A
    --> A : (↑(Side (lamK K) false) fun a => ↑((slotQ (lamK K) true).trial ^ (NS + 1)) fun b => max 0 (cl (log (DM * (a * b)).d))) - (Vx K + 50) / 250 ≤ (lamK K).mass / 10 ^ 18 * 2
    simp only [FM.add, (pr.pow _).const, (pr_side h.k.mass _).const, mul_assoc]; /-> ⊢ (↑(Side (lamK K) false) fun a => … fun a_1 => max 0 (cl (log (DM * (a * a_1)).d))) + 1e-14 ≤ (Vx K + 50) / 250 + 1e-13 -/ linarith [h.k.mass]
  obtain ⟨-, z0, M0⟩ := h.sys.pos
  --> z0 : 0 < z;  M0 : 0 < ↑M
  have C : _ ≤ FM.mass _ := h.sys.loss' le_rfl fun _ => sub_le_self _ (by unfold risk; /-> x✝ : St I Unit (Gr I)  ⊢ 0 ≤ ∑ x, rexp (1 / ((↑NS + 1) * z) * ((fun x => 2) x - cnt (some x) x✝)) -/ positivity)
  --> C : 1 - 1 / (z * ↑M) ≤ (law (PV K) q univ M 1).mass
  grw [← Nat.one_le_cast (α := ℝ).2 (Nat.cast_pos.1 M0), mul_one] at C
  --> C : 1 - 1 / z ≤ (law (PV K) q univ M 1).mass
  simp only [FM.add, FM.const, FM.sum, FM.cmul] at A
  --> A : (↑(law (PV K) q univ M 1) fun a => LG a.g) + (law (PV K) q univ M 1).mass * (z ^ 2 * 50) = ∑ x, 250 * ↑(law (PV K) q univ M 1) fun a => f x a.g
  grw [avg, eq_sub_of_add_eq A, ← C, sum_le_card_nsmul _ _ _ fun u _ => mul_le_mul_of_nonneg_left (B u) (by simp), nsmul_eq_mul, card_univ, h.sys.card]
  --> ⊢ z ^ 2 * (250 * ((Vx K + 50) / 250 + 1e-13 + ↑(NS + 1) * R / z)) - (1 - 1 / z) * (z ^ 2 * 50) ≤ …
  linear_combination 75e-12 * sq_nonneg z
end Env

structure Big (I : Type) [Fintype I] (z : ℝ) (M : ℕ) : Prop where
  zN : NS + 1 ≤ z
  card : Fintype.card I = z ^ 2
  hM : z ^ 2 * (NS + 1) ≤ M
  big : exp (8 - z / (NS + 1)) ≤ 1 / (z * M)
lemma Big.sys [Nonempty I] (b : Big I z M) (k : KOK K) (l : M * q.mass ≤ z ^ 2 * 200) : Sys (PV K) q univ (fun _ => NS + 1) (NS + 1) 1 z M := by
  have e (u : I) : ∀ s ∈ PV K u, cnt () s = NS + 1 := FM.all_map fun _ _ => by simp [cnt, num]
  have p (u : I) : (PV K u).Pr := (pr_side k.mass _).map _
  refine ⟨‹_›, ?_, b.1, b.2, b.3, by simpa using b.4, p, fun u s m _ => (e u s m).le, fun u _ => (p u).eq (e u), ?_, fun _ _ _ _ => mem_univ _, fun _ _ => ?_⟩
  on_goal 3 => grw [q.le_mass fun _ _ => le_of_abs_le uses_le]
  --> ⊢ 2 ≤ ↑NS + 1
  all_goals rw [NS_eq]; linarith [sq_nonneg z]
def edges (I : Type) [DecidableEq I] (K : ℕ) (z : ℝ) (M : ℕ) : FM (I → I → Gr I) := (z ^ 2 * (NS + 1) / NS / M / 2) • (mu K).map eO

open Filter in
theorem substrate : ∃ K, KOK K ∧ ∀ᶠ z in atTop, ∀ (I : Type) [Fintype I] [DecidableEq I] [Nonempty I] M, Big I z M →
    (∏ v, PV K v) (fun s => ((direct (edges I K z M)).trial ^ M) fun g => LG (s.g * g)) ≤ z ^ 2 * (Vx K - mu K (Ed K ·.φ) / 2 + 1e-8) := by
  obtain ⟨K, k, l⟩ := (eventually_KOK.and (eventually_ge_atTop (10 ^ 13 * (⌈2 / cc⌉₊ + 1)))).exists
  --> K : ℕ;  k : KOK K;  l : 10 ^ 13 * (⌈2 / cc⌉₊ + 1) ≤ K
  obtain ⟨T, e⟩ : ∃ T, T + ⌈2 / cc⌉₊ = K := ⟨K - ⌈2 / cc⌉₊, by omega⟩
  rify at e l
  --> e : ↑T + ↑⌈2 / cc⌉₊ = ↑K;  l : 10 ^ 13 * (↑⌈2 / cc⌉₊ + 1) ≤ ↑K
  obtain ⟨R, R0, c⟩ := decay k T (by linarith [Nat.le_ceil (2 / cc)])
  --> R : ℝ;  R0 : 0 ≤ R
  --> c : ∀ (I : Type) [inst : Fintype I] [inst_1 : DecidableEq I] (z : ℝ) (M : ℕ) (q : FM (Node I Unit (Gr I))) (τ : ℝ) (ρ : FM ℝ), Env K z M q τ ρ → Claim K z M q (↑T / ↑K) R
  have := k.pos; have := ⌈2 / cc⌉₊.cast_nonneg (α := ℝ)
  --> this✝ : 0 < ↑K;  this : 0 ≤ ↑⌈2 / cc⌉₊
  have K1 : (1 : ℝ) / K ≤ 1e-13 := by field_simp; /-> ⊢ 1 ≤ ↑K * 1e-13 -/ linarith
  have t0 : exp (-1e-12) ≤ T / K * exp (-(1 / K)) := by
    grw [K1, ← (by field_simp; linarith : 1 - 1e-13 ≤ (T : ℝ) / K), exp_neg, ← add_one_le_exp 1e-12, ← add_one_le_exp]; /-> ⊢ (1e-12 + 1)⁻¹ ≤ (1 - 1e-13) * (-1e-13 + 1) -/ norm_num
  have t1 : T / K * exp (-(1 / K)) ≤ T / K := mul_le_of_le_one_right (by positivity) (by simp)
  have t2 := t1.trans (c := 1) (by field_simp; linarith)
  --> t2 : ↑T / ↑K * rexp (-(1 / ↑K)) ≤ 1
  refine ⟨K, k, (eventually_ge_atTop (1e40 * (R + 1))).mono fun z l I _ _ _ M b => ?_⟩
  --> z : ℝ;  l : 1e40 * (R + 1) ≤ z;  I : Type;  x✝² : Fintype I;  x✝¹ : DecidableEq I;  x✝ : Nonempty I
  --> M : ℕ;  b : Big I z M
  obtain ⟨-, z0, M0⟩ := (b.sys (q := 0) k (by simp [sq_nonneg])).pos
  --> z0 : 0 < z;  M0 : 0 < ↑M
  have z1 : R / z + 1 / z ≤ 1e-40 := by field_simp; /-> ⊢ R + 1 ≤ z * 1e-40 -/ linarith
  have z2 : R / z ≤ 1e-40 := by linarith [one_div_pos.2 z0]
  have z3 : 1 / z ≤ 1e-40 := by linarith [div_nonneg R0 z0.le]
  obtain ⟨ρ, r⟩ : ∃ ρ, recv K (nuL K) + ρ = lamK K := ⟨_, FM.add_diff (k.nuL.super' k)⟩
  have m1 := k.nuL.mass_mu k
  --> m1 : (mu K).mass ≤ 40
  have m2 : ρ.mass ≤ 40 := by grw [← k.mass, ← r]; /-> ⊢ ρ.mass ≤ (recv K (nuL K) + ρ).mass -/ simp [FM.mass_nonneg]
  set a := z ^ 2 * (NS + 1) / NS with ha
  have a1 : z ^ 2 ≤ a ∧ a ≤ 2 * z ^ 2 := by rw [ha, NS_eq]; /-> ⊢ z ^ 2 ≤ z ^ 2 * (10 ^ 18 + 1) / 10 ^ 18 ∧ z ^ 2 * (10 ^ 18 + 1) / 10 ^ 18 ≤ 2 * z ^ 2 -/ constructor <;> linarith [sq_nonneg z]
  have a0 : 0 < a := (pow_pos z0 2).trans_le a1.1
  let ph (ρ : FM ℝ) := (a / M) • ρ.map (pN (I := I))
  have e1 (ρ f) : M * ph ρ f = a * ρ fun x => f (pN x) := by rw [FM.smul_apply (by positivity)]; field_simp; /-> ⊢ ↑(ρ.map pN) f = ↑ρ fun x => f (pN x) -/ rfl
  have e2 (f) : M * edges I K z M f = a / 2 * mu K fun x => f (eO x) := by rw [edges, ← ha, FM.smul_apply (by positivity)]; field_simp; /-> ⊢ ↑((mu K).map eO) f = ↑(mu K) fun x => f (eO x) -/ rfl
  set q := bySlots (.pure ()) (edges I K z M)
  have e3 (f) : M * q f = a / 2 * mu K fun x => f (eN x) := e2 _
  have m3 : M * (edges I K z M).mass ≤ z ^ 2 * 100 := by grw [FM.mass, e2, ← FM.mass, m1]; /-> ⊢ a / 2 * 40 ≤ z ^ 2 * 100 -/ linarith
  have m4 {ρ : FM ℝ} (l : ρ.mass ≤ 40) : M * (ph ρ).mass ≤ z ^ 2 * 100 := by grw [FM.mass, e1, ← FM.mass, l]; /-> ⊢ a * 40 ≤ z ^ 2 * 100 -/ linarith
  have m5 : z ^ 2 * 100 ≤ z ^ 2 * 200 := by linarith
  have sA := b.sys (q := anywhere (edges I K z M)) k (m3.trans m5)
  --> sA : Sys (PV K) (anywhere (edges I K z M)) univ (fun x => ↑NS + 1) (↑NS + 1) 1 z M
  have sB := b.sys (q := q) k (m3.trans m5)
  --> sB : Sys (PV K) q univ (fun x => ↑NS + 1) (↑NS + 1) 1 z M
  have s1 := b.sys (q := q + ph ρ) k (by linear_combination (norm := (rw [FM.mass_add]; linarith)) (id m3 : M * q.mass ≤ _) + m4 m2)
  --> s1 : Sys (PV K) (q + ph ρ) univ (fun x => ↑NS + 1) (↑NS + 1) 1 z M
  have s0 := b.sys k ((m4 k.mass).trans m5)
  --> s0 : Sys (PV K) (ph (lamK K)) univ (fun x => ↑NS + 1) (↑NS + 1) 1 z M
  have env {τ} (t : τ ∈ Set.Icc 0 1) : Env K z M (.mix τ (ph (lamK K)) (q + ph ρ)) τ (.mix τ (lamK K) ρ) :=
    ⟨k, s0.mix s1 t, t, fun f => by rw [FM.mix_apply t, ← r, FM.add_apply]; ring, fun f => by
      --> τ : ℝ;  t : τ ∈ Set.Icc 0 1;  f : Node I Unit (Gr I) → ℝ
      --> ⊢ ↑M * ↑(FM.mix τ (ph (lamK K)) (q + ph ρ)) f = z ^ 2 * (↑NS + 1) / ↑NS * ((τ / 2 * ↑(mu K) fun m => f (eN m)) + ↑(FM.mix τ (lamK K) ρ) fun a => f (pN a))
      simp only [FM.mix_apply t, FM.add_apply, ← ha]; /-> ⊢ ↑M * ((1 - τ) * ↑(ph (lamK K)) f + τ * (↑q f + ↑(ph ρ) f)) = a * ((τ / 2 * ↑(mu K) fun m => f (eN m)) + (((1 - τ) * ↑(lamK K) fun a => f (pN a)) + τ * ↑ρ fun a => f (pN a))) -/ linear_combination (1 - τ) * e1 (lamK K) f + τ * (e1 ρ f + e3 f)⟩
  have LE : ∀ o ∈ edges I K z M, Lip LG 100 o := fun o m => FM.all_map (P := Lip LG 100) (fun _ m u v => (k.upE m u v).abs) o (FM.mem_smul.1 m).2
  have UB : ∀ e ∈ q, Lip LG 100 e.obs := FM.all_bind fun o m => FM.all_map fun _ _ => LE o m
  have UP {ρ : FM ℝ} (l : ∀ a ∈ ρ, a ≤ 51) (e) (m : e ∈ ph ρ) (u v) : Up LG 100 (e.obs u v) := by
    obtain ⟨a, i, rfl⟩ := FM.mem_map.1 (FM.mem_smul.1 m).2; exact upP (l a i) u
  have U1 := UP fun a m => k.mem_lam a (r ▸ FM.mem_add.2 (.inr m))
  --> U1 : ∀ e ∈ ph ρ, ∀ (u v : I), Up LG 100 (e.obs u v)
  have L1 (e) (m : e ∈ q + ph ρ) : Lip LG 100 e.obs := (FM.mem_add.1 m).elim (UB e) fun m u v => (U1 e m u v).abs
  have h0 : ∀ s ∈ ∏ v : I, PV K v, |LG s.g| ≤ 100 * M := by
    rw [k.prod]; refine FM.all_map fun w m => ?_
    --> w : I → Rg;  m : w ∈ FM.pi fun x => Side (lamK K) false
    --> ⊢ |LG { p := fun i x => if i ∈ univ then NS + 1 else 0, g := ∏ u, vf u (w u) }.g| ≤ 100 * ↑M
    have r (u) := k.rng rng_DM _ _ _ (FM.mem_pi.1 m u)
    --> r : ∀ (u : I), Rng (0 + NS) (DM * w u)
    simp only [LG_eq, psi_vf (FM.mem_pi.1 m), psi, co, mem_univ, Pi.one_apply, if_true]
    --> ⊢ |log (∏ u, (DM * w u).d)| ≤ 100 * ↑M
    grw [log_prod fun u _ => (r u).sp.d.ne', abs_sum_le_sum_abs, sum_le_card_nsmul _ _ 200 fun u _ => by
      --> u : I;  x✝ : u ∈ univ  ⊢ |log (DM * w u).d| ≤ 200
      rw [abs_le]; constructor <;> linarith only [(r u).log_d (by omega)], ← b.hM, ← s0.N2]
    --> ⊢ #univ • 200 ≤ 100 * (z ^ 2 * 2)
    simp [b.card]; /-> ⊢ z ^ 2 * 200 ≤ 100 * (z ^ 2 * 2) -/ linarith
  have A := neg_le_of_abs_le <| sA.spread sB (FM.pr_pure _) (by simp) LE h0 m3 (d := 54 / z) (by
    --> ⊢ (∑ x ∈ (FM.pure ()).supp, |(↑NS + 1) / (↑NS + 1) - (FM.pure ()).pt x| + ↑(#(FM.pure ()).supp) * (54 / z) + ∑ u, ↑(∏ v, PV K v) fun s => |(∑ x ∈ (FM.pure ()).supp, num (some x) s u) / ((↑NS + 1) * z ^ 2) - 1 / ↑(Fintype.card I)|) ≤ 54 / z
    have : (NS + 1 : ℝ) ≠ 0 := by positivity
    simp [show (FM.pure ()).supp = {()} by ext; simp, k.prod, FM.pt, num, this, b.card, ← div_div])
  --> A : -(4 * (↑NS + 1) * 100 * z + z ^ 2 * 100 * ((2 * (54 / z + 4 * 100 / (↑NS + 1)) + 2 / (↑NS + 1)) * 100)) ≤ avg (PV K) (bySlots (FM.pure ()) (edges I K z M)) M LG - avg (PV K) (anywhere (edges I K z M)) M LG
  obtain ⟨τ, -, B⟩ := sB.path s1 (by simp) UB L1 h0
  --> τ : ℝ
  --> B : |avg (PV K) (q + ph ρ) M LG - avg (PV K) q M LG - ↑M * (↑(q + ph ρ) (inc (PV K) (FM.mix τ q (q + ph ρ)) (M - 1) LG) - ↑q (inc (PV K) (FM.mix τ q (q + ph ρ)) (M - 1) LG))| ≤ 4 * (↑NS + 1) * 100 * z
  have B' : 0 ≤ M * ph ρ (inc (PV K) (.mix τ q (q + ph ρ)) (M - 1) LG) := mul_nonneg M0.le <| FM.nonneg _ fun e m =>
    FM.nonneg' _ fun _ => FM.nonneg' _ fun u => FM.nonneg' _ fun v => sub_nonneg.2 (U1 e m u v _).1
  obtain ⟨τ, t, C⟩ := s0.path s1 (by simp) (fun e m u v => (UP k.mem_lam e m u v).abs) L1 h0
  --> B : |… - ↑M * (↑(q + ph ρ) (inc (PV K) (FM.mix τ✝ q (q + ph ρ)) (M - 1) LG) - ↑q (inc (PV K) (FM.mix τ✝ q (q + ph ρ)) (M - 1) LG))| ≤ 4 * (↑NS + 1) * 100 * z
  --> B' : 0 ≤ ↑M * ↑(ph ρ) (inc (PV K) (FM.mix τ✝ q (q + ph ρ)) (M - 1) LG);  t : τ ∈ Set.Icc 0 1
  --> C : |avg (PV K) (q + ph ρ) M LG - avg (PV K) (ph (lamK K)) M LG - ↑M * (↑(q + ph ρ) (inc (PV K) (FM.mix τ (ph (lamK K)) (q + ph ρ)) (M - 1) LG) - ↑(ph (lamK K)) (inc (PV K) (FM.mix τ (ph (lamK K)) (q + ph ρ)) (M - 1) LG))| ≤ 4 * (↑NS + 1) * 100 * z
  obtain ⟨E, P⟩ := (env t).edge (c I _ _ _ _ _ (env t)) (t0.trans t1) R0 (by linarith)
  --> E : ∀ e ∈ mu K, inc (PV K) (FM.mix τ (ph (lamK K)) (q + ph ρ)) (M - 1) LG (eN e) ≤ Ed K e.φ + (2e-12 + 200 * (R / z))
  --> P : ∀ a ≤ 51, (↑(nuL K) fun y => spl (y + a)) ≤ inc (PV K) (FM.mix τ (ph (lamK K)) (q + ph ρ)) (M - 1) LG (pN a) + (1e-12 + 100 * (R / z) + 100 / z)
  generalize inc (PV K) (.mix τ (ph (lamK K)) (q + ph ρ)) (M - 1) LG = f at C E P
  --> f : Node I Unit (Gr I) → ℝ
  --> C : |… - ↑M * (↑(q + ph ρ) f - ↑(ph (lamK K)) f)| ≤ 4 * (↑NS + 1) * 100 * z
  --> E : ∀ e ∈ mu K, f (eN e) ≤ Ed K e.φ + (2e-12 + 200 * (R / z))
  --> P : ∀ a ≤ 51, (↑(nuL K) fun y => spl (y + a)) ≤ f (pN a) + (1e-12 + 100 * (R / z) + 100 / z)
  have P : mu K (fun e => Ed K e.φ - 2e-12) ≤ recv K (nuL K) fun a => f (pN a) := (mu K).mono fun e m => sub_le_iff_le_add.2 <| k.nuL.pr.le_add fun x i => by
    --> e : Mark;  m : e ∈ mu K;  x : ℝ;  i : x ∈ nuL K
    --> ⊢ (↑(nuL K) fun y => spl (y + x - e.φ)) ≤ (↑((fun a => FM.pure ((fun x => rd K x - e.φ) a)) x) fun a => f (pN a)) + 2e-12
    have := k.rd_le x
    --> this : rd K x ≤ x ∧ x ≤ rd K x + 1 / ↑K
    grw [k.nuL.pr.le_add (g := fun y => spl (y + (rd K x - e.φ))) (c := 1e-13) fun y _ => by
      --> y : ℝ;  x✝ : y ∈ nuL K  ⊢ spl (y + x - e.φ) ≤ spl (y + (rd K x - e.φ)) + 1e-13
      linarith [spl_sub (x := y + x - e.φ) (A := 1e-13) (by norm_num), spl_mono (by linarith : y + x - e.φ - 1e-13 ≤ y + (rd K x - e.φ))],
      P _ (by linarith [k.mem_mu e m, (k.nuL.mem x i).2]), FM.pure_apply]
    --> ⊢ f (pN (rd K x - e.φ)) + (1e-12 + 100 * (R / z) + 100 / z) + 1e-13 ≤ f (pN ((fun x => rd K x - e.φ) x)) + 2e-12
    linear_combination 100 * (z2 + z3)
  have v : Env K z M (ph (lamK K)) 0 (lamK K) := ⟨k, s0, by simp, by simp, by simp [e1, ha]⟩
  have V := v.start ((v.slot (c I _ _ _ _ _ v) R0 (by positivity) t2).pow k (by positivity) _) rfl t0 t2 (by positivity) (by push_cast; rw [NS_eq]; /-> ⊢ 10 ^ 18 + 2 + (10 ^ 18 + 1) * (R + 120) ≤ z -/ linarith)
  --> V : avg (PV K) (ph (lamK K)) M LG ≤ z ^ 2 * (Vx K + 1e-10 + 250 * (↑(NS + 1) * (R + 120) / z) + 50 / z)
  replace E := (mu K).mono E
  --> E : (↑(mu K) fun a => f (eN a)) ≤ ↑(mu K) fun a => Ed K a.φ + (2e-12 + 200 * (R / z))
  replace B := neg_le_of_abs_le B
  --> B : -(4 * (↑NS + 1) * 100 * z) ≤ …
  replace C := le_of_abs_le C
  --> C : … ≤ 4 * (↑NS + 1) * 100 * z
  rw [← avg_anywhere sA.q1]
  --> ⊢ avg (PV K) (anywhere (edges I K z M)) M LG ≤ z ^ 2 * (Vx K - (↑(mu K) fun x => Ed K x.φ) / 2 + 1e-8)
  simp only [mul_sub, FM.add_apply, mul_add (M : ℝ), e1, e3, FM.add, FM.sub, FM.const, Nat.cast_succ, NS_eq] at A B B' C E P V
  --> A : -(4 * (10 ^ 18 + 1) * 100 * z + z ^ 2 * 100 * ((2 * (54 / z + 4 * 100 / (10 ^ 18 + 1)) + 2 / (10 ^ 18 + 1)) * 100)) ≤ …
  --> B : -(4 * (10 ^ 18 + 1) * 100 * z) ≤ … - (((a / 2 * ↑(mu K) fun x => inc (PV K) (FM.mix τ✝ q (q + ph ρ)) (M - 1) LG (eN x)) + a * ↑ρ fun x => inc (PV K) (FM.mix τ✝ q (q + ph ρ)) (M - 1) LG (pN x)) - a / 2 * ↑(mu K) fun x => inc (PV K) (FM.mix τ✝ q (q + ph ρ)) (M - 1) LG (eN x))
  --> B' : 0 ≤ a * ↑ρ fun x => inc (PV K) (FM.mix τ✝ q (q + ph ρ)) (M - 1) LG (pN x)
  --> C : … - (((a / 2 * ↑(mu K) fun x => f (eN x)) + a * ↑ρ fun x => f (pN x)) - a * ↑(lamK K) fun x => f (pN x)) ≤ 4 * (10 ^ 18 + 1) * 100 * z
  --> E : (↑(mu K) fun a => f (eN a)) ≤ (↑(mu K) fun a => Ed K a.φ) + ((mu K).mass * 2e-12 + (mu K).mass * (200 * (R / z)))
  --> P : (↑(mu K) fun a => Ed K a.φ) - (mu K).mass * 2e-12 ≤ ↑(recv K (nuL K)) fun a => f (pN a)
  --> V : avg (PV K) (ph (lamK K)) M LG ≤ z ^ 2 * (Vx K + 1e-10 + 250 * ((10 ^ 18 + 1) * (R + 120) / z) + 50 / z)
  have := (mu K).mass_nonneg
  --> this : 0 ≤ (mu K).mass
  grw [z2, m1] at E; grw [m1] at P
  --> E : (↑(mu K) fun a => f (eN a)) ≤ (↑(mu K) fun a => Ed K a.φ) + (40 * 2e-12 + 40 * (200 * 1e-40))
  --> P : (↑(mu K) fun a => Ed K a.φ) - 40 * 2e-12 ≤ ↑(recv K (nuL K)) fun a => f (pN a)
  have e := congrArg (· fun a => f (pN a)) r
  --> e : (↑(recv K (nuL K) + ρ) fun a => f (pN a)) = ↑(lamK K) fun a => f (pN a)
  have p := mul_le_mul_of_nonneg_right a1.1 ((mu K).nonneg' fun e => Ed_nonneg (K := K) (x := e.φ))
  --> p : (z ^ 2 * ↑(mu K) fun e => Ed K e.φ) ≤ a * ↑(mu K) fun e => Ed K e.φ
  have y : z ≤ z ^ 2 * 1e-40 := by grw [← z3]; field_simp; rfl
  simp only [FM.add_apply] at e
  --> e : ((↑(recv K (nuL K)) fun a => f (pN a)) + ↑ρ fun a => f (pN a)) = ↑(lamK K) fun a => f (pN a)
  grw [div_eq_mul_one_div 54, z3] at A
  --> A : -(4 * (10 ^ 18 + 1) * 100 * z + z ^ 2 * 100 * ((2 * (54 * 1e-40 + 4 * 100 / (10 ^ 18 + 1)) + 2 / (10 ^ 18 + 1)) * 100)) ≤ …
  grw [mul_div_assoc, add_div, z2, div_eq_mul_one_div 120, z3, div_eq_mul_one_div 50, z3] at V
  --> V : avg (PV K) (ph (lamK K)) M LG ≤ z ^ 2 * (Vx K + 1e-10 + 250 * ((10 ^ 18 + 1) * (1e-40 + 120 * 1e-40)) + 50 * 1e-40)
  grw [← e, ← P, E] at C
  --> C : … - ((a / 2 * ((↑(mu K) fun a => Ed K a.φ) + (40 * 2e-12 + 40 * (200 * 1e-40))) + a * ↑ρ fun x => f (pN x)) - a * ((↑(mu K) fun a => Ed K a.φ) - 40 * 2e-12 + ↑ρ fun a => f (pN a))) ≤ 4 * (10 ^ 18 + 1) * 100 * z
  linarith only [A, B, B', C, V, p, y, a1, z0]

end
end

section -- L.Pair


/-! Replacing the constraints that pair the cities by independent fields. -/
noncomputable section
open Finset Filter Topology
open Real hiding pi

namespace FM
variable {α ι : Type}
lemma hasSum (μ : FM α) {F : ι → α → ℝ} {f} (h : ∀ a ∈ μ, HasSum (F · a) (f a)) : HasSum (fun i => μ (F i)) (μ f) := by
  simp only [eq_sum μ]; /-> ⊢ HasSum (fun i => ∑ a ∈ μ.supp, μ.pt a * F i a) (∑ a ∈ μ.supp, μ.pt a * f a) -/ exact hasSum_sum fun a m => (h a (by simpa using m)).mul_left _
lemma tendsto (μ : FM α) {F : ι → α → ℝ} {f l} (h : ∀ a ∈ μ, Tendsto (F · a) l (𝓝 (f a))) : Tendsto (fun i => μ (F i)) l (𝓝 (μ f)) := by
  simp only [eq_sum μ]; /-> ⊢ Tendsto (fun i => ∑ a ∈ μ.supp, μ.pt a * F i a) l (𝓝 (∑ a ∈ μ.supp, μ.pt a * f a)) -/ exact tendsto_finset_sum _ fun a m => (h a (by simpa using m)).const_mul _
lemma neg_type {ρ : FM α} (p : ρ.Pr) (μ ν : FM (α → ℝ)) {θ} (t0 : 0 ≤ θ) (t1 : θ < 1) (hμ : ∀ s ∈ μ, ∀ a, |s a| ≤ 1) (hν : ∀ s ∈ ν, ∀ a, |s a| ≤ 1) :
    let K (μ ν : FM (α → ℝ)) := μ fun s => ν fun t => log (1 - θ * ρ fun a => s a * t a)
    K μ μ + K ν ν ≤ 2 * K μ ν := by
  intro K
  --> K : FM (α → ℝ) → FM (α → ℝ) → ℝ  ⊢ K μ μ + K ν ν ≤ 2 * K μ ν
  let Q (r : ℕ) (f : (α → ℝ) → ℝ) (μ ν : FM (α → ℝ)) := μ fun s => ν fun t => f s * f t * (ρ fun a => s a * t a) ^ r
  have A (r f) : 2 * Q r f μ ν ≤ Q r f μ μ + Q r f ν ν := by
    induction r generalizing f with
    --> ⊢ 2 * Q 0 f μ ν ≤ Q 0 f μ μ + Q 0 f ν ν
    | zero => simp only [Q, pow_zero, mul_one, cmul, mulc]; /-> ⊢ 2 * (↑μ f * ↑ν f) ≤ ↑μ f * ↑μ f + ↑ν f * ↑ν f -/ nlinarith [sq_nonneg (μ f - ν f)]
    | succ r ih =>
      --> ih : ∀ (f : (α → ℝ) → ℝ), 2 * Q r f μ ν ≤ Q r f μ μ + Q r f ν ν
      --> ⊢ 2 * Q (r + 1) f μ ν ≤ Q (r + 1) f μ μ + Q (r + 1) f ν ν
      have (μ ν : FM _) : Q (r + 1) f μ ν = ρ fun a => Q r (fun s => f s * s a) μ ν := by
        simp only [Q, swap ρ]; congr! 4; rw [pow_succ, ← cmul, ← cmul]; congr! 2; /-> x✝² x✝¹ : α → ℝ;  x✝ : α  ⊢ f x✝² * f x✝¹ * ((↑ρ fun a => x✝² a * x✝¹ a) ^ r * (x✝² x✝ * x✝¹ x✝)) = f x✝² * x✝² x✝ * (f x✝¹ * x✝¹ x✝) * (↑ρ fun a => x✝² a * x✝¹ a) ^ r -/ ring
      simpa only [this, cmul, add] using ρ.mono fun a _ => ih fun s => f s * s a
  have B {μ ν : FM (α → ℝ)} (hμ : ∀ s ∈ μ, ∀ a, |s a| ≤ 1) (hν : ∀ s ∈ ν, ∀ a, |s a| ≤ 1) :
      HasSum (fun r : ℕ => θ ^ (r + 1) / (r + 1) * Q (r + 1) 1 μ ν) (-K μ ν) := by
    simpa [Q, K, neg, divc, mul_pow, cmul, div_mul_eq_mul_div] using μ.hasSum fun s m => ν.hasSum fun t n =>
      hasSum_pow_div_log_of_abs_lt_one (x := θ * ρ fun a => s a * t a) (by
        --> s : α → ℝ;  m : s ∈ μ;  t : α → ℝ;  n : t ∈ ν  ⊢ |θ * ↑ρ fun a => s a * t a| < 1
        grw [abs_mul, p.abs (c := 1) fun a _ => by grw [abs_mul, hμ s m, hν t n, mul_one], abs_of_nonneg t0]; /-> ⊢ θ * 1 < 1 -/ simpa)
  linarith [hasSum_le (fun r => by grw [mul_left_comm, A, mul_add]) ((B hμ hν).mul_left 2) ((B hμ hμ).add (B hν hν))]
end FM

namespace Pair
abbrev Wt (I : Type) := (I → Bool) → ℝ
variable {I : Type} [Fintype I] [DecidableEq I] {ω : FM ℝ} {θ : ℝ} {S : Finset I} {E E' : FM (Wt I)} {W : Wt I} {u v w : I}
def LZ (W : Wt I) := log (∑ σ, W σ)
def spin (u : I) : Wt I := fun σ => if σ u then 1 else -1
def link (θ : ℝ) (u v : I) : Wt I := fun σ => if σ u = σ v then (1 - θ) / (1 + θ) else 1
def fld (u : I) (p : ℝ) : Wt I := fun σ => if σ u then 1 else p
def mg (p : ℝ) := (p - 1) / (p + 1)
def gain (ω : FM ℝ) (θ : ℝ) := ω fun p => ω fun q => log (1 - θ * (mg p / θ * (mg q / θ))) + log (1 + θ) - log (2 / (p + 1)) - log (2 / (q + 1))
structure Par (ω : FM ℝ) (θ : ℝ) : Prop where
  pr : ω.Pr
  t0 : 0 < θ
  t1 : θ < 1
  mem : ∀ p ∈ ω, 0 < p ∧ |mg p| ≤ θ ∧ (1 - θ) / (1 + θ) ≤ p
lemma exists_par (pr : ω.Pr) (h : ∀ p ∈ ω, 0 < p) {c} (l : c < ω fun p => ω fun q => log (p + q)) : ∃ θ, Par ω θ ∧ c < gain ω θ := by
  have A : Tendsto (gain ω) (𝓝 1) (𝓝 (ω fun p => ω fun q => log (p + q))) := ω.tendsto fun p a => ω.tendsto fun q b => by
    --> p : ℝ;  a : p ∈ ω;  q : ℝ;  b : q ∈ ω
    --> ⊢ Tendsto (fun x => log (1 - x * (mg p / x * (mg q / x))) + log (1 + x) - log (2 / (p + 1)) - log (2 / (q + 1))) (𝓝 1) (𝓝 (log (p + q)))
    have := h p a; have := h q b
    --> this✝ : 0 < p;  this : 0 < q
    have e : 1 - 1 * (mg p / 1 * (mg q / 1)) = (p + q) * (2 / (p + 1)) * (2 / (q + 1)) / (1 + 1) := by unfold mg; field_simp; /-> ⊢ ((p + 1) * (q + 1) - (p - 1) * (q - 1)) * (1 + 1) = (p + q) * 2 ^ 2 -/ ring
    refine (ContinuousAt.tendsto (by fun_prop (disch := (try rw [e]); positivity))).trans_eq (congrArg _ ?_)
    --> ⊢ log (1 - 1 * (mg p / 1 * (mg q / 1))) + log (1 + 1) - log (2 / (p + 1)) - log (2 / (q + 1)) = log (p + q)
    rw [e, log_div, log_mul, log_mul]; /-> ⊢ log (p + q) + log (2 / (p + 1)) + log (2 / (q + 1)) - log (1 + 1) + log (1 + 1) - log (2 / (p + 1)) - log (2 / (q + 1)) = log (p + q) -/ ring
    --> ⊢ p + q ≠ 0
    all_goals positivity
  have B : ∀ᶠ θ in 𝓝 1, ∀ p ∈ ω.supp, |mg p| ≤ θ ∧ (1 - θ) / (1 + θ) ≤ p := (eventually_all_finset _).2 fun p m =>
    have := h p (by simpa using m)
    (eventually_ge_nhds (by rw [abs_lt, mg]; constructor <;> field_simp <;> linarith)).and
      (Tendsto.eventually_le_const (by simpa) (ContinuousAt.tendsto (by fun_prop (disch := simp))))
  obtain ⟨θ, a, b, c, d⟩ := ((A.eventually_const_lt l).and (B.and (eventually_gt_nhds one_pos))).exists_lt
  --> l : c✝ < ↑ω fun p => ↑ω fun q => log (p + q);  θ : ℝ;  a : θ < 1;  b : c✝ < gain ω θ
  --> c : ∀ p ∈ ω.supp, |mg p| ≤ θ ∧ (1 - θ) / (1 + θ) ≤ p;  d : 0 < θ  ⊢ ∃ θ, Par ω θ ∧ c✝ < gain ω θ
  exact ⟨θ, ⟨pr, d, a, fun p m => ⟨h p m, c p (by simpa)⟩⟩, b⟩
lemma LZ_le {V : Wt I} {c} (p : ∀ σ, 0 < W σ) (c0 : 0 < c) (h : ∀ σ, W σ * c ≤ V σ) : LZ W ≤ LZ V + -log c := by
  have := sum_pos (fun σ _ => p σ) univ_nonempty
  --> this : 0 < ∑ i, W i
  rw [le_add_neg_iff_add_le, LZ, ← log_mul this.ne' c0.ne']
  --> ⊢ log ((∑ i, W i) * c) ≤ LZ V
  exact log_le_log (by positivity) (by rw [sum_mul]; /-> ⊢ ∑ i, W i * c ≤ ∑ σ, V σ -/ exact sum_le_sum fun σ _ => h σ)
def act (τ : Equiv.Perm I) : Wt I →* Wt I := ⟨⟨fun W σ => W (σ ∘ τ), rfl⟩, fun _ _ => rfl⟩
structure Ex (S : Finset I) (E : FM (Wt I)) : Prop where
  pr : E.Pr
  pos : ∀ W ∈ E, ∀ σ, 0 < W σ
  inv : ∀ τ : Equiv.Perm I, (∀ u ∉ S, τ u = u) → FM.mapHom (act τ) E = E
lemma Ex.mul (h : Ex S E) (k : Ex S E') : Ex S (E * E') :=
  ⟨h.1.mul k.1, FM.all_bind fun _ a => FM.all_map fun _ b σ => mul_pos (h.2 _ a σ) (k.2 _ b σ), fun τ m => by rw [map_mul, h.3 τ m, k.3 τ m]⟩
lemma ex_prod {s : Finset ℕ} {E : ℕ → FM (Wt I)} (h : ∀ i ∈ s, Ex S (E i)) : Ex S (∏ i ∈ s, E i) :=
  prod_induction _ _ (fun _ _ => Ex.mul) ⟨FM.pr_one, by simp, by simp⟩ h
lemma Ex.swap (h : Ex S E) (a : u ∈ S) (b : v ∈ S) (V) : E (fun W => LZ (W * act (.swap u v) V)) = E fun W => LZ (W * V) := by
  nth_rw 1 [← h.inv (.swap u v) (by grind)]
  --> ⊢ (↑((FM.mapHom (act (Equiv.swap u v))) E) fun W => LZ (W * (act (Equiv.swap u v)) V)) = ↑E fun W => LZ (W * V)
  exact E.congr' fun W => congrArg log (((Equiv.swap u v).arrowCongr (.refl Bool)).symm.sum_comp (W * V))

namespace Par
variable (h : Par ω θ)
include h
lemma eps : 0 < (1 - θ) / (1 + θ) ∧ (1 - θ) / (1 + θ) ≤ 1 := by have := h.t0; have := h.t1; /-> this✝ : 0 < θ;  this : θ < 1 -/ constructor <;> field_simp <;> linarith
lemma link_le (u v : I) (σ) : 0 < link θ u v σ ∧ (1 - θ) / (1 + θ) ≤ link θ u v σ ∧ link θ u v σ ≤ 1 := by
  unfold link; /-> ⊢ (0 < if σ u = σ v then (1 - θ) / (1 + θ) else 1) ∧ ((1 - θ) / (1 + θ) ≤ if σ u = σ v then (1 - θ) / (1 + θ) else 1) ∧ (if σ u = σ v then (1 - θ) / (1 + θ) else 1) ≤ 1 -/ split_ifs <;> simp [h.eps]
lemma fld_le {p} (m : p ∈ ω) (u : I) (σ) : 0 < fld u p σ ∧ (1 - θ) / (1 + θ) ≤ fld u p σ := by unfold fld; /-> ⊢ (0 < if σ u = true then 1 else p) ∧ (1 - θ) / (1 + θ) ≤ if σ u = true then 1 else p -/ split_ifs <;> simp [h.eps, h.mem p m]
lemma point {α : FM I} (pr : α.Pr) (p : ∀ σ, 0 < W σ) :
    (α fun u => α fun v => LZ (W * link θ u v)) + LZ W + gain ω θ ≤ 2 * α fun u => ω fun p => LZ (W * fld u p) := by
  have Z := sum_pos (fun σ _ => p σ) univ_nonempty
  --> Z : 0 < ∑ i, W i
  have t0 := h.t0
  --> t0 : 0 < θ
  obtain ⟨ρ, e⟩ : ∃ ρ : FM (I → Bool), ∀ f, ρ f = (∑ σ, (W * f) σ) / ∑ σ, W σ := ⟨.on univ (W · / ∑ σ, W σ), fun f => by
    --> f : (I → Bool) → ℝ  ⊢ ↑(FM.on univ fun x => W x / ∑ σ, W σ) f = (∑ σ, (W * f) σ) / ∑ σ, W σ
    rw [FM.on_apply fun σ _ => (div_pos (p σ) Z).le]; /-> ⊢ ∑ a, (W a / ∑ i, W i) * f a = (∑ σ, (W * f) σ) / ∑ σ, W σ -/ simp [sum_div, div_mul_eq_mul_div]⟩
  have r : ρ.Pr := ⟨by simp [FM.mass, e, Z.ne']⟩
  have k {f V : Wt I} {c} (c0 : 0 < c) (v : ∀ σ, 0 < V σ) (k : ∀ σ, 1 - θ * f σ = V σ * c) : log (1 - θ * ρ f) = LZ (W * V) - LZ W + log c := by
    have : 0 < ∑ σ, (W * V) σ := sum_pos (fun σ _ => mul_pos (p σ) (v σ)) univ_nonempty
    rw [← r.const 1, ← FM.cmul, ← FM.sub, ρ.congr' k, FM.mulc, e, log_mul, log_div, LZ, LZ] <;> positivity
  have A := FM.neg_type r (α.map spin) (ω.map fun p _ => mg p / θ) t0.le h.t1 (FM.all_map fun _ _ _ => by unfold spin; /-> x✝² : I;  x✝¹ : x✝² ∈ α;  x✝ : I → Bool  ⊢ |if x✝ x✝² = true then 1 else -1| ≤ 1 -/ split_ifs <;> simp)
    (FM.all_map fun p m _ => by grw [abs_div, (h.mem p m).2.1, abs_of_pos t0, div_self_le_one])
  --> A : have K := fun μ ν => ↑μ fun s => ↑ν fun t => log (1 - θ * ↑ρ fun a => s a * t a); K (α.map spin) (α.map spin) + K (ω.map fun p x => mg p / θ) (ω.map fun p x => mg p / θ) ≤ 2 * K (α.map spin) (ω.map fun p x => mg p / θ)
  have B (u v) := k (f := fun σ => spin u σ * spin v σ) (c := 1 + θ) (by positivity) (fun σ => (h.link_le u v σ).1) fun σ => by
    --> u v : I;  σ : I → Bool  ⊢ 1 - θ * (spin u σ * spin v σ) = link θ u v σ * (1 + θ)
    unfold spin link; /-> ⊢ 1 - θ * ((if σ u = true then 1 else -1) * if σ v = true then 1 else -1) = (if σ u = σ v then (1 - θ) / (1 + θ) else 1) * (1 + θ) -/ cases σ u <;> cases σ v <;> simp <;> field_simp
  --> B : ∀ (u v : I), log (1 - θ * ↑ρ fun σ => spin u σ * spin v σ) = LZ (W * link θ u v) - LZ W + log (1 + θ)
  have C (u) := ω.congr fun p m => have := (h.mem p m).1; k (f := fun σ => spin u σ * (mg p / θ)) (c := 2 / (p + 1)) (by positivity)
    (fun σ => (h.fld_le m u σ).1) fun σ => by unfold spin fld mg; /-> u : I;  p : ℝ;  m : p ∈ ω;  this : 0 < p;  σ : I → Bool  ⊢ 1 - θ * ((if σ u = true then 1 else -1) * ((p - 1) / (p + 1) / θ)) = (if σ u = true then 1 else p) * (2 / (p + 1)) -/ split_ifs <;> field_simp <;> ring
  --> C : ∀ (u : I), (↑ω fun p => log (1 - θ * ↑ρ fun σ => spin u σ * (mg p / θ))) = ↑ω fun p => LZ (W * fld u p) - LZ W + log (2 / (p + 1))
  simp only [FM.map_apply, B, C, r.const, gain, FM.add, FM.sub, pr.const, h.pr.const] at A ⊢
  --> A : ((↑α fun a => ↑α fun a_1 => LZ (W * link θ a a_1)) - LZ W + log (1 + θ) + ↑ω fun a => ↑ω fun a_1 => log (1 - θ * (mg a / θ * (mg a_1 / θ)))) ≤ 2 * ((↑α fun a => ↑ω fun a_1 => LZ (W * fld a a_1)) - LZ W + ↑ω fun a => log (2 / (a + 1)))
  --> ⊢ … + (((↑ω fun a => ↑ω fun a_1 => log (1 - θ * (mg a / θ * (mg a_1 / θ)))) + log (1 + θ) - ↑ω fun a => log (2 / (a + 1))) - ↑ω fun a => log (2 / (a + 1))) ≤ …
  linarith
lemma step (x : Ex S E) (a : u ∈ S) (b : v ∈ S) (c : w ∈ S) (n : u ≠ v) :
    (E * .pure (link θ u v)) LZ + E LZ + gain ω θ + log ((1 - θ) / (1 + θ)) / #S ≤ 2 * (E * ω.map (fld w)) LZ := by
  have pr := FM.pr_unif ⟨u, a⟩
  --> pr : (FM.unif S).Pr
  have A := E.mono fun W m => h.point pr (x.pos W m)
  --> A : (↑E fun W => (↑(FM.unif S) fun u => ↑(FM.unif S) fun v => LZ (W * link θ u v)) + LZ W + gain ω θ) ≤ ↑E fun W => 2 * ↑(FM.unif S) fun u => ↑ω fun p => LZ (W * fld u p)
  let G (u v) := E fun W => LZ (W * link θ u v)
  have s {i j} (a : i ∈ S) (b : j ∈ S) (u v) : G (Equiv.swap i j u) (Equiv.swap i j v) = G u v := x.swap a b (link θ u v)
  have B := pr.ge (f := fun i => FM.unif S (G i)) (c := G u v + log ((1 - θ) / (1 + θ)) / #S) fun i mi => by
    --> i : I;  mi : i ∈ FM.unif S  ⊢ G u v + log ((1 - θ) / (1 + θ)) / ↑(#S) ≤ ↑(FM.unif S) (G i)
    rw [FM.mem_unif] at mi
    --> mi : i ∈ S
    refine le_trans (by rw [FM.add, pr.const]; simp [FM.unif_apply, ind_eq, mi]) (FM.mono _ (f := fun j => G u v + ind (j = i) * log ((1 - θ) / (1 + θ))) fun j mj => ?_)
    --> j : I;  mj : j ∈ FM.unif S  ⊢ G u v + ind (j = i) * log ((1 - θ) / (1 + θ)) ≤ G i j
    rw [FM.mem_unif] at mj
    --> mj : j ∈ S
    by_cases e : j = i
    --> e : j = i
    · rw [ind_pos e, one_mul, ← le_add_neg_iff_add_le]
      --> ⊢ G u v ≤ G i j + -log ((1 - θ) / (1 + θ))
      refine x.pr.le_add fun W m => LZ_le (fun σ => mul_pos (x.pos W m σ) (h.link_le ..).1) h.eps.1 fun σ => ?_
      --> W : Wt I;  m : W ∈ E;  σ : I → Bool  ⊢ (W * link θ u v) σ * ((1 - θ) / (1 + θ)) ≤ (W * link θ i j) σ
      have := x.pos W m σ; have := h.eps.1
      --> this✝ : 0 < W σ;  this : 0 < (1 - θ) / (1 + θ)
      dsimp; /-> ⊢ W σ * link θ u v σ * ((1 - θ) / (1 + θ)) ≤ W σ * link θ i j σ -/ grw [(h.link_le u v σ).2.2, ← (h.link_le i j σ).2.1, mul_one]
    --> e : ¬j = i
    · rw [ind_neg e, zero_mul, add_zero, ← s a mi, ← s (i := Equiv.swap u i v) (by clear A s; grind) mj]
      --> ⊢ G ((Equiv.swap ((Equiv.swap u i) v) j) ((Equiv.swap u i) u)) ((Equiv.swap ((Equiv.swap u i) v) j) ((Equiv.swap u i) v)) ≤ G i j
      exact le_of_eq (by clear A s; /-> ⊢ G ((Equiv.swap ((Equiv.swap u i) v) j) ((Equiv.swap u i) u)) ((Equiv.swap ((Equiv.swap u i) v) j) ((Equiv.swap u i) v)) = G i j -/ congr 1 <;> grind)
  --> B : G u v + log ((1 - θ) / (1 + θ)) / ↑(#S) ≤ ↑(FM.unif S) fun i => ↑(FM.unif S) (G i)
  have C := pr.eq (f := fun i => ω fun p => E fun W => LZ (W * fld i p)) fun i mi => ω.congr' fun p => (x.swap (FM.mem_unif.1 mi) c (fld i p)).symm.trans
    (by congr! 4; ext; simp [act, fld] : _ = E fun W => LZ (W * fld w p))
  --> C : (↑(FM.unif S) fun i => ↑ω fun p => ↑E fun W => LZ (W * fld i p)) = ↑ω fun p => ↑E fun W => LZ (W * fld w p)
  simp only [FM.add, FM.cmul, x.pr.const, FM.mul_apply, FM.map_apply, FM.pure_apply, FM.swap E, G] at A B ⊢
  --> B : (↑E fun W => LZ (W * link θ u v)) + log ((1 - θ) / (1 + θ)) / ↑(#S) ≤ ↑(FM.unif S) fun i => ↑(FM.unif S) fun v => ↑E fun W => LZ (W * link θ i v)
  --> A : (↑(FM.unif S) fun b => ↑(FM.unif S) fun b_1 => ↑E fun a => LZ (a * link θ b b_1)) + ↑E LZ + gain ω θ ≤ 2 * ↑(FM.unif S) fun b => ↑ω fun b_1 => ↑E fun a => LZ (a * fld b b_1)
  --> ⊢ (↑E fun a => LZ (a * link θ u v)) + ↑E LZ + gain ω θ + log ((1 - θ) / (1 + θ)) / ↑(#S) ≤ 2 * ↑ω fun b => ↑E fun a => LZ (a * fld w b)
  linarith
end Par

lemma walk {b} (b0 : 0 < b) (B c : ℝ) (M : ℕ) : ∃ C, ∀ (N : ℕ) (F : ℕ → ℕ → ℝ) F0, (∀ k, 2 * k ≤ N → F0 ≤ F k N) →
    (∀ k, ∀ j < N, 2 * k ≤ j → F k (j + 1) ≤ F k j + B ∧ (2 * k + M < j → F (k + 1) (j + 1) + F k (j + 1) + c + 2 * b ≤ 2 * F k j)) →
    F0 + N * c / 2 ≤ F 0 0 + C := by
  obtain ⟨x, e⟩ : ∃ x, b * x = (B + c / 2) / 2 + b * (M + 1) := ⟨_, mul_div_cancel₀ _ b0.ne'⟩
  refine ⟨b * x ^ 2, fun N F F0 z s => ?_⟩
  --> N : ℕ;  F : ℕ → ℕ → ℝ;  F0 : ℝ;  z : ∀ (k : ℕ), 2 * k ≤ N → F0 ≤ F k N
  --> s : ∀ (k j : ℕ), j < N → 2 * k ≤ j → F k (j + 1) ≤ F k j + B ∧ (2 * k + M < j → F (k + 1) (j + 1) + F k (j + 1) + c + 2 * b ≤ 2 * F k j)
  --> ⊢ F0 + ↑N * c / 2 ≤ F 0 0 + b * x ^ 2
  suffices ∀ i k j : ℕ, j + i = N → 2 * k ≤ j → F0 + i * c / 2 ≤ F k j + b * (j - 2 * k - x) ^ 2 by simpa using this N 0 0
  intro i; induction i with
  --> ⊢ ∀ (k j : ℕ), j + 0 = N → 2 * k ≤ j → F0 + ↑0 * c / 2 ≤ F k j + b * (↑j - 2 * ↑k - x) ^ 2
  | zero => rintro k j rfl l; grw [z k l]; simp; /-> k j : ℕ;  z : ∀ (k : ℕ), 2 * k ≤ j + 0 → F0 ≤ F k (j + 0);  s : ∀ (k j_1 : ℕ), j_1 < j + 0 → 2 * k ≤ j_1 → F k (j_1 + 1) ≤ F k j_1 + B ∧ (2 * k + M < j_1 → F (k + 1) (j_1 + 1) + F k (j_1 + 1) + c + 2 * b ≤ 2 * F k j_1);  l : 2 * k ≤ j  ⊢ 0 ≤ b * (↑j - 2 * ↑k - x) ^ 2 -/ positivity
  | succ i ih =>
    --> i : ℕ;  ih : ∀ (k j : ℕ), j + i = N → 2 * k ≤ j → F0 + ↑i * c / 2 ≤ F k j + b * (↑j - 2 * ↑k - x) ^ 2
    --> ⊢ ∀ (k j : ℕ), j + (i + 1) = N → 2 * k ≤ j → F0 + ↑(i + 1) * c / 2 ≤ F k j + b * (↑j - 2 * ↑k - x) ^ 2
    intro k j n l
    --> k j : ℕ;  n : j + (i + 1) = N;  l : 2 * k ≤ j
    obtain ⟨p, q⟩ := s k j (by omega) l
    --> p : F k (j + 1) ≤ F k j + B
    --> q : 2 * k + M < j → F (k + 1) (j + 1) + F k (j + 1) + c + 2 * b ≤ 2 * F k j
    have A := ih k (j + 1) (by omega) (by omega)
    --> A : F0 + ↑i * c / 2 ≤ F k (j + 1) + b * (↑(j + 1) - 2 * ↑k - x) ^ 2
    rcases lt_or_ge (2 * k + M) j with m | m
    --> m : 2 * k + M < j
    · have B := ih (k + 1) (j + 1) (by omega) (by omega)
      --> e : b * x = (B✝ + c / 2) / 2 + b * (↑M + 1)
      --> s : ∀ (k j : ℕ), j < N → 2 * k ≤ j → F k (j + 1) ≤ F k j + B✝ ∧ …;  p : F k (j + 1) ≤ F k j + B✝
      --> B : F0 + ↑i * c / 2 ≤ F (k + 1) (j + 1) + b * (↑(j + 1) - 2 * ↑(k + 1) - x) ^ 2
      push_cast at A B ⊢; /-> A : F0 + ↑i * c / 2 ≤ F k (j + 1) + b * (↑j + 1 - 2 * ↑k - x) ^ 2;  B : F0 + ↑i * c / 2 ≤ F (k + 1) (j + 1) + b * (↑j + 1 - 2 * (↑k + 1) - x) ^ 2  ⊢ F0 + (↑i + 1) * c / 2 ≤ F k j + b * (↑j - 2 * ↑k - x) ^ 2 -/ linarith [q m]
    --> m : j ≤ 2 * k + M
    · rify at m A ⊢; /-> m : ↑j ≤ 2 * ↑k + ↑M;  A : F0 + ↑i * c / 2 ≤ F k (j + 1) + b * (↑j + 1 - 2 * ↑k - x) ^ 2  ⊢ F0 + (↑i + 1) * c / 2 ≤ F k j + b * (↑j - 2 * ↑k - x) ^ 2 -/ nlinarith only [A, p, e, m, b0]

def hard (n : ℕ) : Wt (Fin n × Bool) := fun σ => ind (∀ i, σ (i, false) ≠ σ (i, true))
def ix (n : ℕ) [NeZero n] (k : ℕ) : Fin n × Bool := (.ofNat n (k / 2), k % 2 = 1)
lemma ix_inj {n i j} [NeZero n] (a : i < 2 * n) (b : j < 2 * n) (e : ix n i = ix n j) : i = j := by
  simp only [ix, Prod.ext_iff, Fin.ext_iff, Fin.val_ofNat, decide_eq_decide] at e
  --> e : i / 2 % n = j / 2 % n ∧ (i % 2 = 1 ↔ j % 2 = 1)
  rw [Nat.mod_eq_of_lt (by omega), Nat.mod_eq_of_lt (by omega)] at e; /-> e : i / 2 = j / 2 ∧ (i % 2 = 1 ↔ j % 2 = 1) -/ omega
theorem unpair (pr : ω.Pr) (h : ∀ p ∈ ω, 0 < p) {c} (l : c < ω fun p => ω fun q => log (p + q)) : ∃ C, ∀ n [NeZero n] (E : FM (Wt (Fin n × Bool))), Ex univ E →
    E (fun W => LZ (W * hard n)) + n * c ≤ (E * ∏ u : Fin n × Bool, ω.map (fld u)) LZ + C := by
  obtain ⟨θ, h, l⟩ := exists_par pr h l
  --> θ : ℝ;  h : Par ω θ;  l : c < gain ω θ
  have b0 : 0 < (gain ω θ - c) / 3 := by linarith
  obtain ⟨M, hM⟩ := eventually_atTop.1 ((tendsto_const_div_atTop_nhds_zero_nat (log ((1 - θ) / (1 + θ)))).eventually_const_le (neg_neg_of_pos b0))
  --> M : ℕ;  hM : ∀ (b : ℕ), M ≤ b → -((gain ω θ - c) / 3) ≤ log ((1 - θ) / (1 + θ)) / ↑b
  obtain ⟨C, w⟩ := walk b0 (-log ((1 - θ) / (1 + θ))) c M
  --> C : ℝ
  --> w : ∀ (N : ℕ) (F : ℕ → ℕ → ℝ) (F0 : ℝ), (∀ (k : ℕ), 2 * k ≤ N → F0 ≤ F k N) → (∀ (k j : ℕ), j < N → 2 * k ≤ j → F k (j + 1) ≤ F k j + -log ((1 - θ) / (1 + θ)) ∧ (2 * k + M < j → F (k + 1) (j + 1) + F k (j + 1) + c + 2 * ((gain ω θ - c) / 3) ≤ 2 * F k j)) → F0 + ↑N * c / 2 ≤ F 0 0 + C
  refine ⟨C, fun n _ E x => ?_⟩
  --> n : ℕ;  x✝ : NeZero n;  E : FM (Wt (Fin n × Bool));  x : Ex univ E
  let G (k j) := E * (∏ i ∈ range k, .pure (link θ (ix n (2 * i)) (ix n (2 * i + 1)))) * ∏ i ∈ Ico j (2 * n), ω.map (fld (ix n i))
  have X {k j} (a : 2 * k ≤ j) (b : j ≤ 2 * n) : Ex ((Ico (2 * k) j).image (ix n)) (G k j) := by
    have o (i) (l : i < 2 * k ∨ j ≤ i ∧ i < 2 * n) : ix n i ∉ (Ico (2 * k) j).image (ix n) := by
      simp; /-> ⊢ ∀ (x : ℕ), 2 * k ≤ x → x < j → ¬ix n x = ix n i -/ exact fun i' _ _ e => absurd (ix_inj (by omega) (by omega) e) (by omega)
    refine .mul (.mul ⟨x.1, x.2, fun τ _ => x.3 τ (by simp)⟩ (ex_prod fun i m => ⟨FM.pr_pure _, by simp [h.link_le], fun τ e => ?_⟩))
      (ex_prod fun i m => ⟨pr.map _, FM.all_map fun _ m _ => (h.fld_le m ..).1, fun τ e => congrArg (ω.map <| fld ·) (e _ (o _ (.inr (mem_Ico.1 m))))⟩)
    --> i : ℕ;  m : i ∈ range k;  τ : Equiv.Perm (Fin n × Bool)
    --> e : ∀ u ∉ image (ix n) (Ico (2 * k) j), τ u = u
    --> ⊢ (FM.mapHom (act τ)) (FM.pure (link θ (ix n (2 * i)) (ix n (2 * i + 1)))) = FM.pure (link θ (ix n (2 * i)) (ix n (2 * i + 1)))
    rw [mem_range] at m
    --> m : i < k
    exact congrArg₂ (FM.pure <| link θ · ·) (e _ (o _ (by omega))) (e _ (o _ (by omega)))
  have inj {i j} (b : j ≤ 2 * n) : Set.InjOn (ix n) (Ico i j) := fun _ p _ q => ix_inj ((mem_Ico.1 p).2.trans_le b) ((mem_Ico.1 q).2.trans_le b)
  have := w (2 * n) (G · · LZ) (E fun W => LZ (W * hard n)) (fun k _ => ?_) fun k j a b => ?_
  --> this : (↑E fun W => LZ (W * hard n)) + ↑(2 * n) * c / 2 ≤ ↑(G 0 0) LZ + C
  · rw [← eq_univ_of_card ((Ico 0 (2 * n)).image (ix n)) (by rw [card_image_of_injOn (inj le_rfl)]; simp [mul_comm]), prod_image (inj le_rfl)]
    --> ⊢ (↑E fun W => LZ (W * hard n)) + ↑n * c ≤ ↑(E * ∏ x ∈ Ico 0 (2 * n), ω.map (fld (ix n x))) LZ + C
    simp only [G, prod_range_zero, mul_one] at this; push_cast at this; /-> this : (↑E fun W => LZ (W * hard n)) + 2 * ↑n * c / 2 ≤ ↑(E * ∏ i ∈ Ico 0 (2 * n), ω.map (fld (ix n i))) LZ + C -/ linarith
  --> k : ℕ;  x✝ : 2 * k ≤ 2 * n  ⊢ (↑E fun W => LZ (W * hard n)) ≤ ↑(G k (2 * n)) LZ
  · have (f : ℕ → Wt (Fin n × Bool)) : FM.pure (∏ i ∈ range k, f i) = ∏ i ∈ range k, .pure (f i) := map_prod (⟨⟨FM.pure, rfl⟩, fun _ _ => rfl⟩ : Wt _ →* _) ..
    simp only [G, Ico_self, prod_empty, mul_one, ← this]
    --> ⊢ (↑E fun W => LZ (W * hard n)) ≤ ↑(E * FM.pure (∏ i ∈ range k, link θ (ix n (2 * i)) (ix n (2 * i + 1)))) LZ
    refine E.mono fun W m => log_le_log (sum_pos' (fun σ _ => mul_nonneg (x.2 W m σ).le (ind_nonneg _)) ⟨(·.2), by simp [hard, x.2 W m]⟩)
      (sum_le_sum fun σ _ => mul_le_mul_of_nonneg_left ?_ (x.2 W m σ).le)
    --> W : Wt (Fin n × Bool);  m : W ∈ E;  σ : Fin n × Bool → Bool;  x✝ : σ ∈ univ
    --> ⊢ hard n σ ≤ (∏ i ∈ range k, link θ (ix n (2 * i)) (ix n (2 * i + 1))) σ
    rw [hard, ind, prod_apply]; split_ifs with e
    --> e : ∀ (i : Fin n), σ (i, false) ≠ σ (i, true)
    --> ⊢ 1 ≤ ∏ c ∈ range k, link θ (ix n (2 * c)) (ix n (2 * c + 1)) σ
    · exact (prod_eq_one fun i _ => if_neg (by simpa [ix, Nat.mul_add_div] using e _)).ge
    --> e : ¬∀ (i : Fin n), σ (i, false) ≠ σ (i, true)
    --> ⊢ 0 ≤ ∏ c ∈ range k, link θ (ix n (2 * c)) (ix n (2 * c + 1)) σ
    · exact prod_nonneg fun _ _ => (h.link_le ..).1.le
  --> k j : ℕ;  a : j < 2 * n;  b : 2 * k ≤ j
  --> ⊢ ↑(G k (j + 1)) LZ ≤ ↑(G k j) LZ + -log ((1 - θ) / (1 + θ)) ∧ (2 * k + M < j → ↑(G (k + 1) (j + 1)) LZ + ↑(G k (j + 1)) LZ + c + 2 * ((gain ω θ - c) / 3) ≤ 2 * ↑(G k j) LZ)
  have y := X (k := k) (by omega) a
  --> y : Ex (image (ix n) (Ico (2 * k) j.succ)) (G k j.succ)
  rw [show G k j = G k (j + 1) * ω.map (fld (ix n j)) by simp only [G, prod_eq_prod_Ico_succ_bot a]; /-> ⊢ (E * ∏ i ∈ range k, FM.pure (link θ (ix n (2 * i)) (ix n (2 * i + 1)))) * (ω.map (fld (ix n j)) * ∏ i ∈ Ico (j + 1) (2 * n), ω.map (fld (ix n i))) = ((E * ∏ i ∈ range k, FM.pure (link θ (ix n (2 * i)) (ix n (2 * i + 1)))) * ∏ i ∈ Ico (j + 1) (2 * n), ω.map (fld (ix n i))) * ω.map (fld (ix n j)) -/ ring,
    show G (k + 1) (j + 1) = G k (j + 1) * .pure (link θ (ix n (2 * k)) (ix n (2 * k + 1))) by simp only [G, prod_range_succ]; /-> ⊢ E * ((∏ i ∈ range k, FM.pure (link θ (ix n (2 * i)) (ix n (2 * i + 1)))) * …) * ∏ i ∈ Ico (j + 1) (2 * n), ω.map (fld (ix n i)) = ((E * ∏ i ∈ range k, FM.pure (link θ (ix n (2 * i)) (ix n (2 * i + 1)))) * ∏ i ∈ Ico (j + 1) (2 * n), ω.map (fld (ix n i))) * FM.pure (link θ (ix n (2 * k)) (ix n (2 * k + 1))) -/ ring]
  --> ⊢ ↑(G k (j + 1)) LZ ≤ ↑(G k (j + 1) * ω.map (fld (ix n j))) LZ + -log ((1 - θ) / (1 + θ)) ∧ (2 * k + M < j → ↑(G k (j + 1) * FM.pure (link θ (ix n (2 * k)) (ix n (2 * k + 1)))) LZ + ↑(G k (j + 1)) LZ + c + 2 * ((gain ω θ - c) / 3) ≤ 2 * ↑(G k (j + 1) * ω.map (fld (ix n j))) LZ)
  refine ⟨y.pr.le_add fun W m => (pr.const _).ge.trans (pr.le_add fun p q => LZ_le (y.2 W m) h.eps.1 fun σ =>
    mul_le_mul_of_nonneg_left (h.fld_le q ..).2 (y.2 W m σ).le), fun _ => le_trans ?_ (h.step y ?_ ?_ ?_ (mt (ix_inj (i := 2 * k) (j := 2 * k + 1) (by omega) (by omega)) (by simp)))⟩
  --> x✝ : 2 * k + M < j
  --> ⊢ … ≤ ↑(G k (j + 1) * FM.pure (link θ (ix n (2 * k)) (ix n (2 * k + 1)))) LZ + ↑(G k (j + 1)) LZ + gain ω θ + log ((1 - θ) / (1 + θ)) / ↑(#(image (ix n) (Ico (2 * k) j.succ)))
  · rw [card_image_of_injOn (inj a)]; /-> ⊢ … ≤ … + log ((1 - θ) / (1 + θ)) / ↑(#(Ico (2 * k) j.succ)) -/ linarith [hM #(Ico (2 * k) (j + 1)) (by simp; /-> ⊢ M ≤ j + 1 - 2 * k -/ omega)]
  --> x✝ : 2 * k + M < j  ⊢ ix n (2 * k) ∈ image (ix n) (Ico (2 * k) j.succ)
  all_goals exact mem_image_of_mem _ (mem_Ico.2 (by omega))
end Pair

end
end

section -- C.Grid



/-! Rounding uniform numbers to a grid. -/
noncomputable section
open Finset Real MeasureTheory Problem

def cell (G : ℕ) (x : unitInterval) : ℕ := ⌊(G : ℝ) * x⌋₊ % G
lemma cell_le (G x) : cell G x ≤ (G : ℝ) * x := by grw [cell, Nat.mod_le, Nat.floor_le (mul_nonneg (by simp) x.2.1)]
lemma measurable_cell (G) : Measurable (cell G) := … (left out)
lemma integral_grid {ι : Type} [Fintype ι] [DecidableEq ι] {G} (h : 0 < G) (f : (ι → ℕ) → ℝ) :
    Integrable (fun w : ι → unitInterval => f fun i => cell G (w i)) ∧ (∫ w : ι → unitInterval, f fun i => cell G (w i)) = FM.pi (fun _ => .unif (range G)) f := by
  let S (x : ι → ℕ) := Set.univ.pi fun i => cell G ⁻¹' {x i}
  have m (x) : MeasurableSet (S x) := .univ_pi fun _ => measurable_cell G trivial
  have e (w : ι → _) : (f fun i => cell G (w i)) = ∑ x ∈ Fintype.piFinset fun _ => range G, (S x).indicator (fun _ => f x) w := by
    classical
    simp [Set.indicator, S, ← funext_iff (f := fun i => cell G (w i))]; /-> ⊢ ∀ (x : ι), G ≤ cell G (w x) → (f fun i => cell G (w i)) = 0 -/ simp [cell, (Nat.mod_lt _ h).not_ge]
  --> e : ∀ (w : ι → ↑unitInterval), (f fun i => cell G (w i)) = ∑ x ∈ Fintype.piFinset fun x => range G, (S x).indicator (fun x_1 => f x) w
  have i (x) := (integrable_const (μ := volume) (f x)).indicator (m x)
  --> i : ∀ (x : ι → ℕ), Integrable ((S x).indicator fun x_1 => f x) volume
  simp only [e]
  --> ⊢ Integrable (fun w => ∑ x ∈ Fintype.piFinset fun x => range G, (S x).indicator (fun x_1 => f x) w) volume ∧ ∫ (w : ι → ↑unitInterval), ∑ x ∈ Fintype.piFinset fun x => range G, (S x).indicator (fun x_1 => f x) w = …
  refine ⟨integrable_finset_sum _ fun _ _ => i _, ?_⟩
  --> ⊢ ∫ (w : ι → ↑unitInterval), ∑ x ∈ Fintype.piFinset fun x => range G, (S x).indicator (fun x_1 => f x) w = ↑(FM.pi fun x => FM.unif (range G)) f
  rw [integral_finset_sum _ fun _ _ => i _, FM.eq_sum_of (s := Fintype.piFinset fun _ => range G) _ _ (by simp)]
  --> ⊢ ∑ i ∈ Fintype.piFinset fun x => range G, ∫ (a : ι → ↑unitInterval), (S i).indicator (fun x => f i) a = ∑ a ∈ Fintype.piFinset fun x => range G, (FM.pi fun x => FM.unif (range G)).pt a * f a
  refine sum_congr rfl fun x k => ?_
  --> x : ι → ℕ;  k : x ∈ Fintype.piFinset fun x => range G
  --> ⊢ ∫ (a : ι → ↑unitInterval), (S x).indicator (fun x_1 => f x) a = (FM.pi fun x => FM.unif (range G)).pt x * f x
  rw [integral_indicator_const _ (m x), Measure.real, volume_pi_pi, ENNReal.toReal_prod]
  --> ⊢ (∏ i, (volume (cell G ⁻¹' {x i})).toReal) • f x = (FM.pi fun x => FM.unif (range G)).pt x * f x
  refine congrArg (· * _) (.trans (prod_congr rfl fun i _ => ?_) ((FM.pi_prod fun i a => ind (a = x i)).symm.trans
    (FM.congr' _ (by simp [ind_eq, prod_boole, funext_iff]))))
  --> i : ι;  x✝ : i ∈ univ
  --> ⊢ (volume (cell G ⁻¹' {x i})).toReal = ↑(FM.unif (range G)) fun a => ind (a = x i)
  simp at k
  --> k : ∀ (a : ι), x a < G
  … (left out)
    ((Chance.law_randint 0 (k i)).trans (by simp [FM.unif_apply, ind_eq, k]))
def least {n} (w : Costs n) := ⨅ order, ⨅ pick, cost w order pick
lemma least_le {n} (w : Costs n) (o p) : least w ≤ cost w o p := (Finite.ciInf_le _ o).trans (Finite.ciInf_le _ p)
lemma le_least {n c} {w : Costs n} (h : ∀ o p, c ≤ cost w o p) : c ≤ least w := le_ciInf fun o => le_ciInf (h o)
lemma least_nonneg {n} (w : Costs n) : 0 ≤ least w := le_least fun _ _ => sum_nonneg fun _ _ => (w _).2.1
lemma integrable_least (n) : Integrable (@least n) :=
  (Continuous.integrable_of_hasCompactSupport (f := (cost · 1 fun _ => true)) (by unfold cost; fun_prop) (.of_compactSpace _)).mono'
    (Measurable.iInf fun _ => .iInf fun _ => by unfold cost; fun_prop).aestronglyMeasurable
    (.of_forall fun w => (abs_of_nonneg (least_nonneg w)).trans_le (least_le ..))

end
end

section -- L.Bridge




/-! From the complete graph to the sparse model. -/
noncomputable section
open Finset Real Numerics Rg St Problem Pair

section
variable {M ι : Type} [CommMonoid M] [Fintype ι] [Nonempty ι] {F : M → ℝ}
lemma trial_pow_ge {q : FM M} (l : q.mass ≤ 1) (h : ∀ a ∈ q, Up F 100 a) (n : ℕ) (g) :
    F g + n * (1 - n * q.mass) * q (fun a => F (g * a) - F g) ≤ (q.trial ^ n) fun a => F (g * a) := by
  induction n with
  --> ⊢ (F g + ↑0 * (1 - ↑0 * q.mass) * ↑q fun a => F (g * a) - F g) ≤ ↑(q.trial ^ 0) fun a => F (g * a)
  | zero => simp
  | succ n ih =>
    --> ih : (F g + ↑n * (1 - ↑n * q.mass) * ↑q fun a => F (g * a) - F g) ≤ ↑(q.trial ^ n) fun a => F (g * a)
    --> ⊢ (F g + ↑(n + 1) * (1 - ↑(n + 1) * q.mass) * ↑q fun a => F (g * a) - F g) ≤ ↑(q.trial ^ (n + 1)) fun a => F (g * a)
    have A := q.mono fun a _ => ((FM.pr_trial l).pow n).ge (FM.pow_inv (F (g * a) ≤ F ·) (FM.trial_inv _ fun g p a m => p.trans (h a m g).1) le_rfl n)
    --> A : (↑q fun a => F (g * a)) ≤ ↑q fun a => ↑(q.trial ^ n) fun a_1 => F (g * a * a_1)
    have B := q.nonneg fun a m => sub_nonneg.2 (h a m g).1
    --> B : 0 ≤ ↑q fun a => F (g * a) - F g
    have := q.mass_nonneg
    --> this : 0 ≤ q.mass
    have C := mul_nonneg B (by positivity : 0 ≤ (n + 1) * q.mass + (n * q.mass) ^ 2)
    --> C : 0 ≤ (↑q fun a => F (g * a) - F g) * ((↑n + 1) * q.mass + (↑n * q.mass) ^ 2)
    simp only [pow_succ', FM.mul_apply, FM.trial_apply l, mul_one, Nat.cast_succ, ← mul_assoc, FM.sub, FM.const] at ih C ⊢
    --> ih : F g + ↑n * (1 - ↑n * q.mass) * ((↑q fun a => F (g * a)) - q.mass * F g) ≤ ↑(q.trial ^ n) fun a => F (g * a)
    --> C : 0 ≤ ((↑q fun a => F (g * a)) - q.mass * F g) * ((↑n + 1) * q.mass + ↑n * q.mass * ↑n * q.mass * (↑n * q.mass) ^ 0)
    --> ⊢ F g + (↑n + 1) * (1 - (↑n + 1) * q.mass) * ((↑q fun a => F (g * a)) - q.mass * F g) ≤ (↑(q.trial ^ n) fun b => F (g * b)) + ((↑q fun a => ↑(q.trial ^ n) fun b => F (g * a * b)) - q.mass * ↑(q.trial ^ n) fun b => F (g * b))
    linarith [mul_le_mul_of_nonneg_left ih (sub_nonneg.2 l)]
lemma poissonize (q τ : ι → FM M) (pr : ∀ e, (τ e).Pr) (u : ∀ e, ∀ a ∈ q e, Up F 100 a) {n : ℕ} {c ε N : ℝ} (hN : Fintype.card ι ≤ N)
    (m : ∀ e, n * (q e).mass ≤ c) (big : N * c ≤ n) (c0 : 0 < c) (e0 : 0 ≤ ε) (h : ∀ e g, τ e (fun a => F (g * a)) ≤ F g + n * q e (fun a => F (g * a) - F g) + ε) :
    (∏ e, τ e) F ≤ ((∑ e, q e).trial ^ n) F + N * (ε + 100 * c ^ 2) + 200 * N ^ 3 * c ^ 2 / n := by
  have N1 : 1 ≤ N := (Nat.one_le_cast.2 Fintype.card_pos).trans hN
  have n0 := big.trans_lt' (c := 0) (by positivity)
  --> n0 : 0 < ↑n
  have m0 := (∑ e, q e).mass_nonneg
  --> m0 : 0 ≤ (∑ e, q e).mass
  have m1 : (∑ e, q e).mass ≤ N * c / n := by grw [le_div_iff₀' n0, FM.mass_sum, mul_sum, sum_le_card_nsmul _ _ _ fun e _ => m e, ← hN]; /-> ⊢ #univ • c ≤ ↑(Fintype.card ι) * c -/ simp
  have m2 := m1.trans ((div_le_one n0).2 big)
  --> m2 : (∑ e, q e).mass ≤ 1
  have m3 (e) := (FM.mass_le_sum q (mem_univ e)).trans m2
  --> m3 : ∀ (e : ι), (q e).mass ≤ 1
  have A := FM.lindeberg (f := F) (s := univ) (μ := τ) (ν := fun e => (q e).trial ^ n) (e := fun _ => ε + 100 * c ^ 2) (fun _ => True) trivial (by simp)
    (by simp [pr, (FM.pr_trial (m3 _)).pow]) (fun e _ g _ => by
      --> e : ι;  x✝¹ : e ∈ univ;  g : M;  x✝ : True
      --> ⊢ (↑(τ e) fun a => F (g * a)) ≤ (↑((q e).trial ^ n) fun a => F (g * a)) + (ε + 100 * c ^ 2)
      have := (q e).mass_nonneg
      --> this : 0 ≤ (q e).mass
      grw [h, ← trial_pow_ge (m3 e) (u e), ← m e]
      --> ⊢ (F g + ↑n * ↑(q e) fun a => F (g * a) - F g) + ε ≤ (F g + ↑n * (1 - ↑n * (q e).mass) * ↑(q e) fun a => F (g * a) - F g) + (ε + 100 * (↑n * (q e).mass) ^ 2)
      linear_combination n ^ 2 * (q e).mass * (q e).le_mass fun a m => sub_le_iff_le_add'.2 (u e a m g).2) 1 trivial
  --> A : (↑(∏ i, τ i) fun a => F (1 * a)) ≤ (↑(∏ i, (q i).trial ^ n) fun a => F (1 * a)) + ∑ i, (ε + 100 * c ^ 2)
  have U (s : Finset ι) (g) : ∀ a ∈ ∏ e ∈ s, (q e).trial, |F (g * a) - F g| ≤ #s * 100 := by
    induction s using Finset.cons_induction generalizing g with
    --> ⊢ ∀ a ∈ ∏ e ∈ ∅, (q e).trial, |F (g * a) - F g| ≤ ↑(#∅) * 100
    | empty => simp
    | cons e s k ih =>
      --> e : ι;  k : e ∉ s;  ih : ∀ (g a : M), a ∈ ∏ e ∈ s, (q e).trial → |F (g * a) - F g| ≤ ↑(#s) * 100
      --> ⊢ ∀ a ∈ ∏ e ∈ cons e s k, (q e).trial, |F (g * a) - F g| ≤ ↑(#(cons e s k)) * 100
      rw [prod_cons, card_cons, Nat.cast_succ, add_mul]
      --> ⊢ ∀ a ∈ (q e).trial * ∏ x ∈ s, (q x).trial, |F (g * a) - F g| ≤ ↑(#s) * 100 + 1 * 100
      refine FM.all_bind fun a m => FM.all_map fun b n => mul_assoc g a b ▸ near_trans (ih _ b n) ?_
      --> m✝ : ∀ (e : ι), ↑n✝ * (q e).mass ≤ c;  big : N * c ≤ ↑n✝
      --> h : ∀ (e : ι) (g : M), (↑(τ e) fun a => F (g * a)) ≤ (F g + ↑n✝ * ↑(q e) fun a => F (g * a) - F g) + ε
      --> n0 : 0 < ↑n✝;  m1 : (∑ e, q e).mass ≤ N * c / ↑n✝
      --> A : (↑(∏ i, τ i) fun a => F (1 * a)) ≤ (↑(∏ i, (q i).trial ^ n✝) fun a => F (1 * a)) + ∑ i, (ε + 100 * c ^ 2)
      --> a : M;  m : a ∈ (q e).trial;  b : M;  n : b ∈ ∏ x ∈ s, (q x).trial  ⊢ |F (g * a) - F g| ≤ 1 * 100
      obtain m | rfl := FM.mem_trial m
      --> m : a ∈ q e
      exacts [by rw [abs_le]; constructor <;> linarith [u e a m g], by simp]
  have p := FM.pr_prod (s := univ) fun e _ => FM.pr_trial (m3 e)
  --> p : (∏ i, (q i).trial).Pr
  have B := FM.lindeberg (f := F) (s := range n) (e := fun _ => 2 * (∑ e, q e).mass ^ 2 * (N * 100)) (fun _ => True) trivial (by simp)
    (fun _ _ => ⟨p, FM.pr_trial m2, by simp⟩) (fun _ _ g _ => by
      --> x✝¹ : x✝² ∈ range n;  g : M;  x✝ : True
      --> ⊢ (↑(∏ i, (q i).trial) fun a => F (g * a)) ≤ (↑(∑ e, q e).trial fun a => F (g * a)) + 2 * (∑ e, q e).mass ^ 2 * (N * 100)
      have := neg_le_of_abs_le <| (FM.tv_trial_sum univ q m2).bound (f := fun a => F (g * a) - F g) (c := N * 100) (by positivity) fun a m => by
        --> a : M;  m : a ∈ (∑ i, q i).trial ∨ a ∈ ∏ i, (q i).trial  ⊢ |F (g * a) - F g| ≤ N * 100
        obtain (m | rfl) | m := m.imp_left FM.mem_trial
        --> m : a ∈ ∑ i, q i
        · obtain ⟨e, -, m⟩ := (sum_pos_iff_of_nonneg fun _ _ => FM.pt_nonneg ..).1 (lt_of_lt_of_eq m FM.sum_apply)
          --> e : ι;  m : 0 < (q e).pt a
          rw [abs_le]; /-> ⊢ -(N * 100) ≤ F (g * a) - F g ∧ F (g * a) - F g ≤ N * 100 -/ constructor <;> linarith [u e a m g]
        --> m : 1 ∈ (∑ i, q i).trial ∨ 1 ∈ ∏ i, (q i).trial  ⊢ |F (g * 1) - F g| ≤ N * 100
        · simp; /-> ⊢ 0 ≤ N -/ positivity
        --> m : a ∈ ∏ i, (q i).trial
        · grw [U _ g a m, card_univ, hN]
      --> this : -(2 * (∑ i, q i).mass ^ 2 * (N * 100)) ≤ (↑(∑ i, q i).trial fun a => F (g * a) - F g) - ↑(∏ i, (q i).trial) fun a => F (g * a) - F g
      rw [FM.sub, FM.sub, p.const, (FM.pr_trial m2).const] at this; linarith) 1 trivial
  --> B : (↑(∏ i ∈ range n, ∏ i, (q i).trial) fun a => F (1 * a)) ≤ (↑(∏ i ∈ range n, (∑ e, q e).trial) fun a => F (1 * a)) + ∑ i ∈ range n, 2 * (∑ e, q e).mass ^ 2 * (N * 100)
  simp only [one_mul, prod_const, sum_const, card_range, card_univ, nsmul_eq_mul] at A B
  --> A : (↑(∏ i, τ i) fun a => F a) ≤ (↑(∏ i, (q i).trial ^ n) fun a => F a) + ↑(Fintype.card ι) * (ε + 100 * c ^ 2)
  --> B : (↑((∏ i, (q i).trial) ^ n) fun a => F a) ≤ (↑((∑ e, q e).trial ^ n) fun a => F a) + ↑n * (2 * (∑ e, q e).mass ^ 2 * (N * 100))
  grw [A, prod_pow, B, hN, m1]; /-> ⊢ (↑((∑ e, q e).trial ^ n) fun a => F a) + ↑n * (2 * (N * c / ↑n) ^ 2 * (N * 100)) + N * (ε + 100 * c ^ 2) ≤ … -/ exact le_of_eq (by field_simp; /-> ⊢ … * ↑n + 2 * N ^ 3 * c ^ 2 * 100 + ↑n * N * (ε + c ^ 2 * 100) = ↑n * ((↑((∑ e, q e).trial ^ n) fun a => F a) + N * (ε + c ^ 2 * 100)) + N ^ 3 * c ^ 2 * 200 -/ ring)
end

variable {I : Type} [Fintype I] [DecidableEq I] {K M : ℕ} {z : ℝ}
def xe : Sym2 I → I → ℕ := Sym2.lift ⟨fun u v => xv u * xv v, fun _ _ => mul_comm ..⟩
def cs (b : Bool) (k : ℕ) : ℝ := co (Dm true) (if b then k else k * 4)
def Wof (g : Gr I) : Wt I := fun σ => g fun d => ∏ u, cs (σ u) (d u)
def psiW (W : Wt I) (d : I → ℕ) := ∑ σ : I → Bool, (∏ u, cs (σ u) (d u)) * W σ
lemma LZ_Wof (g : Gr I) (W) : LZ (Wof g * W) = log (g (psiW W)) := by unfold psiW; /-> ⊢ LZ (Wof g * W) = log (↑g fun d => ∑ σ, (∏ u, cs (σ u) (d u)) * W σ) -/ simp [LZ, Wof, FM.sum, FM.mulc]
lemma tame_cs (σ : I → Bool) : Tame fun d => ∏ u, cs (σ u) (d u) := tame_prod fun u k => by simpa [cs, mul_right_comm] using co_Dm (if σ u then k else k * 4)
lemma tame_hard {n} : Tame (psiW (hard n)) := fun d => ⟨sum_nonneg fun σ _ => mul_nonneg (tame_cs σ d).1 (ind_nonneg _), fun u => by
  --> ⊢ psiW (hard n) (d * xv u) ≤ dd⁻¹ * psiW (hard n) d
  simp only [psiW, mul_sum, ← mul_assoc]; /-> ⊢ ∑ σ, (∏ u_1, cs (σ u_1) ((d * xv u) u_1)) * hard n σ ≤ ∑ x, (dd⁻¹ * ∏ u, cs (x u) (d u)) * hard n x -/ exact sum_le_sum fun σ _ => mul_le_mul_of_nonneg_right ((tame_cs σ d).2 u) (ind_nonneg _)⟩
lemma subset_le {ι : Type} [DecidableEq ι] {w : ι → ℝ} (h : ∀ e, 0 ≤ w e) (d : ι → I → ℕ) (s t : Finset ι) {ψ : _ → ℝ} (p : ∀ d, 0 ≤ ψ d) (l : t ⊆ s) :
    (∏ e ∈ t, w e) * ψ (∏ e ∈ t, d e) ≤ (∏ e ∈ s, bi (w e) (d e)) ψ := by
  simp only [bi, prod_one_add, FM.sum_apply]
  --> ⊢ (∏ e ∈ t, w e) * ψ (∏ e ∈ t, d e) ≤ ∑ i ∈ s.powerset, ↑(∏ i ∈ i, w i • FM.pure (d i)) ψ
  refine le_trans (le_of_eq ?_) (single_le_sum (fun _ _ => FM.nonneg' _ p) (mem_powerset.2 l))
  --> ⊢ (∏ e ∈ t, w e) * ψ (∏ e ∈ t, d e) = ↑(∏ i ∈ t, w i • FM.pure (d i)) ψ
  clear p l
  induction t using Finset.induction generalizing ψ with
  --> ⊢ (∏ e ∈ ∅, w e) * ψ (∏ e ∈ ∅, d e) = ↑(∏ i ∈ ∅, w i • FM.pure (d i)) ψ
  | empty => simp
  --> e : ι;  n : e ∉ t
  --> ih : ∀ {ψ : (I → ℕ) → ℝ}, (∏ e ∈ t, w e) * ψ (∏ e ∈ t, d e) = ↑(∏ i ∈ t, w i • FM.pure (d i)) ψ
  --> ⊢ (∏ e ∈ insert e t, w e) * ψ (∏ e ∈ insert e t, d e) = ↑(∏ i ∈ insert e t, w i • FM.pure (d i)) ψ
  | insert e t n ih => simp [prod_insert n, FM.mul_apply, FM.smul_apply (h e), ← ih, mul_assoc]
lemma tour_le {n} {w : Sym2 (City (n + 3)) → ℝ} (o : Equiv.Perm (Fin (n + 3))) (p : Fin (n + 3) → Bool) :
    ∑ t, w s((o t, p t), (o (t + 1), p (t + 1))) ≤ log ((∏ e, bi (ind (¬e.IsDiag) * exp (w e)) (xe e)) (psiW (hard _))) := by
  rw [← log_exp (∑ _, _)]
  --> ⊢ log (rexp (∑ x, w s((o x, p x), (o (x + 1), p (x + 1))))) ≤ …
  refine log_le_log (exp_pos _) (le_trans ?_ (subset_le (fun _ => by positivity) _ _ (univ.image fun t => s((o t, p t), (o (t + 1), p (t + 1))))
    (fun _ => (tame_hard _).1) (subset_univ _)))
  --> ⊢ rexp … ≤ (∏ e ∈ image (fun t => s((o t, p t), (o (t + 1), p (t + 1)))) univ, (ind ¬e.IsDiag) * rexp (w e)) * psiW (hard (n + 3)) (∏ e ∈ image (fun t => s((o t, p t), (o (t + 1), p (t + 1)))) univ, xe e)
  have inj : Function.Injective fun t => s((o t, p t), (o (t + 1), p (t + 1))) := fun a b e => by
    --> a b : Fin (n + 3)
    --> e : (fun t => s((o t, p t), (o (t + 1), p (t + 1)))) a = (fun t => s((o t, p t), (o (t + 1), p (t + 1)))) b
    --> ⊢ a = b
    simp at e
    --> e : (a = b ∧ p a = p b) ∧ a = b ∧ p (a + 1) = p (b + 1) ∨ (a = b + 1 ∧ p a = p (b + 1)) ∧ a + 1 = b ∧ p (a + 1) = p b
    obtain ⟨⟨e, -⟩, -⟩ | ⟨⟨rfl, -⟩, e, -⟩ := e
    --> e : a = b
    · exact e
    --> e : b + 1 + 1 = b  ⊢ b + 1 = b
    · rw [add_assoc, add_eq_left] at e; /-> e : 1 + 1 = 0 -/ simp [Fin.ext_iff, Fin.val_add, Nat.mod_eq_of_lt] at e
  have e (u : City _) : ∏ t, xv (o t, p t) u = if u.2 = p (o.symm u.1) then 2 else 1 := by
    rw [← o.symm.prod_comp]; /-> ⊢ ∏ i, xv (o ((Equiv.symm o) i), p ((Equiv.symm o) i)) u = if u.2 = p ((Equiv.symm o) u.1) then 2 else 1 -/ simp [xv, Pi.mulSingle_apply, Prod.ext_iff, ite_and]
  rw [prod_image inj.injOn, prod_image inj.injOn, prod_mul_distrib, ← exp_sum, prod_eq_one (by simp), one_mul]
  --> ⊢ … ≤ rexp (∑ x, w s((o x, p x), (o (x + 1), p (x + 1)))) * psiW (hard (n + 3)) (∏ x, xe s((o x, p x), (o (x + 1), p (x + 1))))
  refine le_mul_of_one_le_right (exp_nonneg _) (le_trans ?_ (single_le_sum (fun σ _ => mul_nonneg (tame_cs σ _).1 (ind_nonneg _))
    (mem_univ fun u : City _ => decide (u.2 = p (o.symm u.1)))))
  --> ⊢ 1 ≤ (fun d => ∏ u, cs (decide (u.2 = p ((Equiv.symm o) u.1))) (d u)) … * ind (∀ (i : Fin (n + 3)), decide ((i, false).2 = p ((Equiv.symm o) (i, false).1)) ≠ decide ((i, true).2 = p ((Equiv.symm o) (i, true).1)))
  rw [ind_pos (by simp), mul_one]
  --> ⊢ 1 ≤ (fun d => ∏ u, cs (decide (u.2 = p ((Equiv.symm o) u.1))) (d u)) (∏ x, xe s((o x, p x), (o (x + 1), p (x + 1))))
  refine (prod_eq_one fun u _ => ?_).ge
  --> u : City (n + 3);  x✝ : u ∈ univ
  --> ⊢ cs (decide (u.2 = p ((Equiv.symm o) u.1))) ((∏ x, xe s((o x, p x), (o (x + 1), p (x + 1)))) u) = 1
  simp only [xe, Sym2.lift_mk, prod_mul_distrib]
  --> ⊢ cs (decide (u.2 = p ((Equiv.symm o) u.1))) (((∏ x, xv (o x, p x)) * ∏ x, xv (o (x + 1), p (x + 1))) u) = 1
  erw [Equiv.prod_comp (.addRight 1) fun t => xv (o t, p t)]
  --> ⊢ cs (decide (u.2 = p ((Equiv.symm o) u.1))) (((∏ x, xv (o x, p x)) * ∏ i, xv (o i, p i)) u) = 1
  simp only [Pi.mul_apply, prod_apply, e]; /-> ⊢ cs … ((if u.2 = p ((Equiv.symm o) u.1) then 2 else 1) * if u.2 = p ((Equiv.symm o) u.1) then 2 else 1) = 1 -/ split_ifs with k <;> simp [cs, co, k]

variable [FL]
lemma edges_apply (f) : edges I K z M f = z ^ 2 * (NS + 1) / NS / M / 2 * mu K fun x => f (eO x) := FM.smul_apply (by positivity)
lemma ex_edges [Nonempty I] (l : (edges I K z M).mass ≤ 1) : Ex univ (((direct (edges I K z M)).trial ^ M).map Wof) := by
  refine ⟨((FM.pr_trial (mass_direct.trans_le l)).pow _).map _, FM.all_map fun g m σ => (g.pos_iff fun _ => (tame_cs σ _).1).2 ⟨1, ?_,
    prod_pos fun u _ => by cases σ u; exacts [one_pos, exp_pos _]⟩, fun τ _ => FM.ext fun f => ?_⟩
  --> g : Gr I;  m : g ∈ (direct (edges I K z M)).trial ^ M;  σ : I → Bool  ⊢ 1 ∈ g
  · refine one_mul g ▸ (FM.pow_inv (Free ∅) (FM.trial_inv _ fun g f => FM.all_bind fun o m => FM.all_map fun _ _ => f.mul ?_) free_one _ g m).1
    --> m✝ : g✝ ∈ (direct (edges I K z M)).trial ^ M;  f : Free ∅ g;  o : I → I → Gr I;  m : o ∈ edges I K z M
    --> x✝¹ : I × I;  x✝ : x✝¹ ∈ FM.unif univ  ⊢ Free ∅ (o x✝¹.1 x✝¹.2)
    obtain ⟨_, -, rfl⟩ := FM.mem_map.1 (FM.mem_smul.1 m).2
    --> w✝ : Mark;  m : eO w✝ ∈ edges I K z M  ⊢ Free ∅ (eO w✝ x✝¹.1 x✝¹.2)
    exact Off.bi (by simp [Off])
  --> τ : Equiv.Perm I;  x✝ : ∀ u ∉ univ, τ u = u;  f : Wt I → ℝ
  --> ⊢ ↑((FM.mapHom (act τ)) …) f = ↑(((direct (edges I K z M)).trial ^ M).map Wof) f
  let h : Gr I →* Gr I := FM.mapHom ⟨⟨(· ∘ τ.symm), rfl⟩, fun _ _ => rfl⟩
  have e (g : Gr I) (f) : h g f = g fun d => f (d ∘ τ.symm) := rfl
  have : (direct (edges I K z M)).map h = direct (edges I K z M) := FM.ext fun f => by
    --> f : Gr I → ℝ  ⊢ ↑((direct (edges I K z M)).map ⇑h) f = ↑(direct (edges I K z M)) f
    simp only [direct, FM.map_apply, FM.bind_apply, edges_apply, FM.unif_apply]; congr! 4
    --> x✝ : Mark  ⊢ ∑ a, f (h (eO x✝ a.1 a.2)) = ∑ a, f (eO x✝ a.1 a.2)
    refine Fintype.sum_equiv (τ.prodCongr τ) _ _ fun _ => congrArg f (FM.ext fun _ => ?_)
    --> x✝¹ : I × I;  x✝ : (I → ℕ) → ℝ
    --> ⊢ ↑(h (eO x✝² x✝¹.1 x✝¹.2)) x✝ = ↑(eO x✝² ((Equiv.prodCongr τ τ) x✝¹).1 ((Equiv.prodCongr τ τ) x✝¹).2) x✝
    simp [e, eO, bi_apply (exp_nonneg _), Pi.mul_comp, xv, Pi.mulSingle_comp_equiv]
  nth_rw 2 [← this]; rw [FM.trial_map, FM.map_apply, FM.pow_hom]
  --> ⊢ … = ↑… fun a => f (Wof (h a))
  refine FM.congr' (_ ^ M) fun g => congrArg f (funext fun σ => g.congr' fun d => Fintype.prod_equiv τ _ _ (by simp))
def omg (K : ℕ) : FM ℝ := (Side (lamK K) false).map fun w => (Dm false * w).d
lemma KOK.fields (k : KOK K) (E : FM (Gr I)) : (E.map Wof * ∏ u : I, (omg K).map (fld u)) LZ = (∏ v, PV K v) fun s => E fun g => LG (s.g * g) := by
  rw [FM.swap, k.prod]
  --> ⊢ … = ↑E fun b => ↑((FM.pi fun x => Side (lamK K) false).map fun w => { p := fun i x => if i ∈ univ then NS + 1 else 0, g := ∏ u, vf u (w u) }) fun a => LG (a.g * b)
  refine E.congr' fun g => (FM.pi_monoid (fun _ => pr_side k.mass false) (fun u w => fld u (Dm false * w).d) ..).symm.trans (FM.congr _ fun w m => ?_)
  --> g : Gr I;  w : I → Rg;  m : w ∈ FM.pi fun x => Side (lamK K) false
  --> ⊢ ↑((fun a => FM.pure ((fun x => Wof g * x) a)) (∏ i, fld i (Dm false * w i).d)) LZ = ↑((fun a => FM.pure ((fun w => …) a)) w) fun a => LG (a.g * g)
  rw [FM.mem_pi] at m
  --> m : ∀ (i : I), w i ∈ Side (lamK K) false
  simp only [FM.pure_apply, LZ_Wof, LG_eq, ze_mul, psi_vf m, one_mul]
  --> ⊢ log (↑g (psiW (∏ i, fld i (Dm false * w i).d))) = log (↑g fun c => psi (fun u => if u ∈ univ then DM * w u else Dm true) c)
  congr 2; ext d
  --> d : I → ℕ
  --> ⊢ psiW (∏ i, fld i (Dm false * w i).d) d = psi (fun u => if u ∈ univ then DM * w u else Dm true) d
  simp only [psiW, prod_apply, ← prod_mul_distrib]
  --> ⊢ ∑ x, ∏ x_1, cs (x x_1) (d x_1) * fld x_1 (Dm false * w x_1).d x = …
  refine (Fintype.prod_sum fun u b => cs b (d u) * if b then 1 else _).symm.trans (prod_congr rfl fun u _ => ?_)
  --> u : I;  x✝ : u ∈ univ
  --> ⊢ (∑ j, cs j (d u) * if j = true then 1 else (Dm false * w u).d) = co (… u) (d u)
  simp [-mul_d, (co_side (m u)).2.2.2, cs]; /-> ⊢ co (Dm true) (d u * 4) * (Dm false * w u).d = (Dm false * w u).d * co (Dm true) (d u * 4) -/ ring
lemma omg_Vx : (omg K fun p => omg K fun q => log (p + q)) = Vx K := by
  rw [Vx, Both, FM.mul_apply, side_flip]
  --> ⊢ … = ↑(Side (lamK K) !true) fun v => ↑(Side (lamK K) false) fun b => log (DM * (Rg.flip v * b)).d
  refine (Side _ _).congr fun v a => (Side _ _).congr fun w b => ?_
  --> v : Rg;  a : v ∈ Side (lamK K) false;  w : Rg;  b : w ∈ Side (lamK K) false
  --> ⊢ (↑((fun a => FM.pure ((fun w => (Dm false * w).d) a)) w) fun q => log ((fun w => (Dm false * w).d) v + q)) = log (DM * (Rg.flip v * w)).d
  obtain ⟨_, _, a⟩ := side_lp v a; obtain ⟨_, _, b⟩ := side_lp w b
  --> w✝³ w✝² : ℝ;  a : Dm false * v = lpt false w✝³ w✝²;  w✝¹ w✝ : ℝ;  b : Dm false * w = lpt false w✝¹ w✝
  dsimp only [FM.pure_apply]
  --> ⊢ log ((Dm false * v).d + (Dm false * w).d) = log (DM * (Rg.flip v * w)).d
  rw [DM, mul_mul_mul_comm, show Dm true = Rg.flip (Dm false) by ext <;> simp [Dm, lpt], ← map_mul, a, b]; /-> ⊢ log ((lpt false w✝³ w✝²).d + (lpt false w✝¹ w✝).d) = log (Rg.flip (lpt false w✝³ w✝²) * lpt false w✝¹ w✝).d -/ simp [lpt, add_comm]

theorem bridge (k : KOK K) {G n : ℕ} {h ε : ℝ} (G0 : 0 < G) (h0 : 0 < h) (e0 : 0 ≤ ε) (n3 : 6 ≤ n) (hz : z ^ 2 = 2 * n)
    (st : ∀ N R, 0 ≤ R → R ≤ dd⁻¹ * dd⁻¹ → ∑ i ∈ range N, log (1 + exp (-(i * h)) * R) ≤ G * (mu K (fun m => log (1 + exp (-m.φ) * R)) / 2 + ε)) :
    -meanLeast n * (G * h * n) ≤ ((direct (edges (City n) K z (n ^ 4))).trial ^ n ^ 4) (fun g => log (g (psiW (hard n)))) + 4 * n * ε + 1e8 := by
  have : NeZero n := ⟨by omega⟩
  have : Nonempty (Sym2 (City n)) := ⟨s(default, default)⟩
  have n0 : (6 : ℝ) ≤ n := by simpa
  have nG : 0 < n * G := by positivity
  have pr := FM.pr_unif (nonempty_range_iff.2 nG.ne')
  --> pr : (FM.unif (range (n * G))).Pr
  let c (e : Sym2 (City n)) := #{x : _ × _ | s(x.1, x.2) = e}
  have hc (u v) : c s(u, v) = #{(u, v), (v, u)} := congrArg card (by ext; /-> u v : City n;  a✝ : City n × City n  ⊢ a✝ ∈ {x | s(x.1, x.2) = s(u, v)} ↔ a✝ ∈ {(u, v), (v, u)} -/ simp [Prod.ext_iff])
  let q (e) := (c e * (1 + 1e-18) / (4 * n ^ 5) : ℝ) • (mu K).map fun m => bi (exp (-m.φ)) (xe e)
  have hq (e f) : q e f = _ * mu K fun m => f (bi (exp (-m.φ)) (xe e)) := FM.smul_apply (by positivity)
  --> hq : ∀ (e : Sym2 (City n)) (f : Gr (City n) → ℝ), ↑(q e) f = ↑(c e) * (1 + 1e-18) / (4 * ↑n ^ 5) * ↑(mu K) fun m => f (bi (rexp (-m.φ)) (xe e))
  have : direct (edges _ K z (n ^ 4)) = ∑ e, q e := FM.ext fun f => by
    --> f : Gr (City n) → ℝ  ⊢ ↑(direct (edges (City n) K z (n ^ 4))) f = ↑(∑ e, q e) f
    simp only [direct, FM.bind_apply, edges_apply, FM.sum_apply, hq, ← FM.cmul, ← FM.sum]; congr! 2 with m
    --> m : Mark
    --> ⊢ (↑((FM.unif univ).map fun x => eO m x.1 x.2) fun a => z ^ 2 * (↑NS + 1) / ↑NS / ↑(n ^ 4) / 2 * f a) = ∑ i, ↑(c i) * (1 + 1e-18) / (4 * ↑n ^ 5) * f (bi (rexp (-m.φ)) (xe i))
    erw [FM.cmul, FM.map_apply, FM.unif_apply, ← sum_fiberwise' univ (fun x : City n × _ => s(x.1, x.2)) fun e => f (bi (exp (-m.φ)) (xe e)), sum_div, mul_sum]
    --> ⊢ ∑ i, … * ((∑ i_1 with s(i_1.1, i_1.2) = i, f (bi (rexp (-m.φ)) (xe i))) / ↑(#univ)) = …
    congr! 1; simp [c, hz, NS_eq]; field_simp; /-> x✝ : Sym2 (City n);  a✝ : x✝ ∈ univ  ⊢ (10 ^ 18 + 1) * ↑(#{i | s(i.1, i.2) = x✝}) * f (bi (rexp (-m.φ)) (xe x✝)) * 4 = 2 ^ 2 * 10 ^ 18 * ↑(#{i | s(i.1, i.2) = x✝}) * f (bi (rexp (-m.φ)) (xe x✝)) * (1 + 1e-18) -/ ring
  --> this : direct (edges (City n) K z (n ^ 4)) = ∑ e, q e
  have A := poissonize (F := fun g : Gr _ => log (g (psiW (hard n)))) (n := n ^ 4) (c := 40 / n) (ε := ε / n) (N := 4 * n ^ 2) q
    (fun e => (FM.unif (range (n * G))).map fun i => bi (ind (¬e.IsDiag) * exp (-(i * h))) (xe e)) (fun _ => pr.map _) ?_ ?_ ?_
    (by push_cast; field_simp; grw [← n0]; norm_num) (by positivity) (by positivity) ?_
  --> A : (↑(∏ e, (FM.unif (range (n * G))).map fun i => bi ((ind ¬e.IsDiag) * rexp (-(↑i * h))) (xe e)) fun g => log (↑g (psiW (hard n)))) ≤ (↑((∑ e, q e).trial ^ n ^ 4) fun g => log (↑g (psiW (hard n)))) + 4 * ↑n ^ 2 * (ε / ↑n + 100 * (40 / ↑n) ^ 2) + 200 * (4 * ↑n ^ 2) ^ 3 * (40 / ↑n) ^ 2 / ↑(n ^ 4)
  · rw [← this, ← FM.pi_monoid (fun _ => pr), ← (integral_grid nG _).2] at A
    --> A : ∫ (w : Sym2 (City n) → ↑unitInterval), log (↑(∏ i, bi ((ind ¬i.IsDiag) * rexp (-(↑((fun i => cell (n * G) (w i)) i) * h))) (xe i)) (psiW (hard n))) ≤ (↑((direct (edges (City n) K z (n ^ 4))).trial ^ n ^ 4) fun g => log (↑g (psiW (hard n)))) + … + …
    refine le_trans ?_ (A.trans (by push_cast; field_simp; /-> ⊢ … + 4 * (↑n * ε + 100 * 40 ^ 2) + 4 ^ 3 * 40 ^ 2 * 200 ≤ (↑((direct (edges (City n) K z (n ^ 4))).trial ^ n ^ 4) fun g => log (↑g (psiW (hard n)))) + 4 * ↑n * ε + 1e8 -/ linarith))
    --> ⊢ -meanLeast n * (↑G * h * ↑n) ≤ ∫ (w : Sym2 (City n) → ↑unitInterval), log (↑(∏ i, bi ((ind ¬i.IsDiag) * rexp (-(↑((fun i => cell (n * G) (w i)) i) * h))) (xe i)) (psiW (hard n)))
    rw [meanLeast, ← MeasureTheory.integral_neg, ← MeasureTheory.integral_mul_const]
    --> ⊢ ∫ (a : Costs n), (-⨅ order, ⨅ pick, cost a order pick) * (↑G * h * ↑n) ≤ …
    refine MeasureTheory.integral_mono ((integrable_least n).neg.mul_const _)
      (integral_grid nG fun x => log ((∏ e, bi (ind (¬e.IsDiag) * exp (-(x e * h))) (xe e)) (psiW (hard n)))).1 fun w => ?_
    --> w : Costs n  ⊢ (-⨅ order, ⨅ pick, cost w order pick) * (↑G * h * ↑n) ≤ …
    clear * - h0 G0 n3
    --> this : Nonempty (Sym2 (City n))
    obtain ⟨n, rfl⟩ : ∃ k, n = k + 3 := ⟨n - 3, by omega⟩
    --> ⊢ … * (↑G * h * ↑(n + 3)) ≤ log (↑(∏ i, bi ((ind ¬i.IsDiag) * rexp (-(↑((fun i => cell ((n + 3) * G) (w i)) i) * h))) (xe i)) (psiW (hard (n + 3))))
    dsimp only; rw [← le_div_iff₀ (by positivity), neg_le]
    --> ⊢ -(log (↑(∏ i, bi ((ind ¬i.IsDiag) * rexp (-(↑(cell ((n + 3) * G) (w i)) * h))) (xe i)) (psiW (hard (n + 3)))) / (↑G * h * ↑(n + 3))) ≤ ⨅ order, ⨅ pick, cost w order pick
    refine le_least fun o p => ?_
    --> o : Equiv.Perm (Fin (n + 3));  p : Fin (n + 3) → Bool  ⊢ … ≤ cost w o p
    grw [neg_le, le_div_iff₀ (by positivity), ← tour_le o p, cost, ← sum_neg_distrib, sum_mul]
    --> ⊢ ∑ i, -↑(w s((o i, p i), (o ((finRotate (n + 3)) i), p ((finRotate (n + 3)) i)))) * (↑G * h * ↑(n + 3)) ≤ ∑ t, -(↑(cell ((n + 3) * G) (w s((o t, p t), (o (t + 1), p (t + 1))))) * h)
    gcongr; grw [cell_le, finRotate_succ_apply]; push_cast; /-> i : Fin (n + 3);  a✝ : i ∈ univ  ⊢ -↑(w s((o i, p i), (o (i + 1), p (i + 1)))) * (↑G * h * (↑n + 3)) ≤ -((↑n + 3) * ↑G * ↑(w s((o i, p i), (o (i + 1), p (i + 1)))) * h) -/ linarith
  --> ⊢ ∀ (e : Sym2 (City n)), ∀ a ∈ q e, Up (fun g => log (↑g (psiW (hard n)))) 100 a
  · rintro ⟨u, v⟩ a m
    --> e✝ : Sym2 (City n);  u v : City n;  a : Gr (Fin n × Bool)
    --> m : a ∈ q (Quot.mk (Sym2.Rel (City n)) (u, v))
    obtain ⟨e, i, rfl⟩ := FM.mem_map.1 (FM.mem_smul.1 m).2
    --> e : Mark;  i : e ∈ mu K
    --> m : bi (rexp (-e.φ)) (xe (Quot.mk (Sym2.Rel (City n)) (u, v))) ∈ q (Quot.mk (Sym2.Rel (City n)) (u, v))
    --> ⊢ Up (fun g => log (↑g (psiW (hard n)))) 100 (bi (rexp (-e.φ)) (xe (Quot.mk (Sym2.Rel (City n)) (u, v))))
    exact tame_hard.up2 (exp_nonneg _) (exp_le_exp.2 (by linarith [k.mem_mu e i]))
  --> ⊢ ↑(Fintype.card (Sym2 (City n))) ≤ 4 * ↑n ^ 2
  · grw [Fintype.card_le_of_surjective _ Sym2.mk_surjective]; simp; /-> ⊢ ↑n * 2 * (↑n * 2) ≤ 4 * ↑n ^ 2 -/ linarith
  --> ⊢ ∀ (e : Sym2 (City n)), ↑(n ^ 4) * (q e).mass ≤ 40 / ↑n
  · refine Sym2.ind fun u v => ?_
    --> u v : City n  ⊢ ↑(n ^ 4) * (q s(u, v)).mass ≤ 40 / ↑n
    grw [FM.mass, hq, ← FM.mass, k.nuL.mass_mu k, hc, card_le_two]; push_cast; field_simp; /-> ⊢ 2 * (1 + 1e-18) ≤ 4 -/ norm_num
  --> ⊢ ∀ (e : Sym2 (City n)) (g : Gr (Fin n × Bool)), (↑((FM.unif (range (n * G))).map fun i => bi ((ind ¬e.IsDiag) * rexp (-(↑i * h))) (xe e)) fun a => log (↑(g * a) (psiW (hard n)))) ≤ (log (↑g (psiW (hard n))) + ↑(n ^ 4) * ↑(q e) fun a => log (↑(g * a) (psiW (hard n))) - log (↑g (psiW (hard n)))) + ε / ↑n
  refine Sym2.ind fun u v g => ?_
  --> u v : City n;  g : Gr (Fin n × Bool)
  --> ⊢ (↑((FM.unif (range (n * G))).map fun i => bi ((ind ¬s(u, v).IsDiag) * rexp (-(↑i * h))) (xe s(u, v))) …) ≤ (log (↑g (psiW (hard n))) + ↑(n ^ 4) * ↑(q s(u, v)) …) + ε / ↑n
  obtain ⟨R, a, b, e⟩ := tame_hard.log (d := xe s(u, v)) (mul_self_nonneg _) (tame_hard.two u v) g
  --> R : ℝ;  a : 0 ≤ R;  b : R ≤ dd⁻¹ * dd⁻¹
  --> e : ∀ (w : ℝ), 0 ≤ w → log (↑(g * bi w (xe s(u, v))) (psiW (hard n))) = log (↑g (psiW (hard n))) + log (1 + w * R)
  simp (disch := positivity) only [FM.map_apply, hq, e, add_sub_cancel_left, FM.add, pr.const, add_assoc, add_le_add_iff_left]
  --> ⊢ (↑(FM.unif (range (n * G))) fun a => log (1 + (ind ¬s(u, v).IsDiag) * rexp (-(↑a * h)) * R)) ≤ ↑(n ^ 4) * (↑(c s(u, v)) * (1 + 1e-18) / (4 * ↑n ^ 5) * ↑(mu K) fun m => log (1 + rexp (-m.φ) * R)) + ε / ↑n
  have : 0 ≤ mu K fun m => log (1 + exp (-m.φ) * R) := FM.nonneg' _ fun _ => log_nonneg (by simp; /-> x✝ : Mark  ⊢ 0 ≤ rexp (-x✝.φ) * R -/ positivity)
  by_cases d : u = v
  --> d : u = v
  · simp [d]; /-> ⊢ 0 ≤ ↑n ^ 4 * (↑(c s(v, v)) * (1 + 1e-18) / (4 * ↑n ^ 5) * ↑(mu K) fun m => log (1 + rexp (-m.φ) * R)) + ε / ↑n -/ positivity
  --> d : ¬u = v
  simp [d, FM.unif_apply, hc]; grw [st _ R a b]; generalize FM.ex (mu K) _ = y at this ⊢; field_simp; /-> y : ℝ;  this : 0 ≤ y  ⊢ (y + 2 * ε) * 4 ≤ 2 * (y * 2 * (1 + 1e-18) + ε * 4) -/ linarith

end
end

section -- L.Main


noncomputable section
open Finset Real Numerics Rg St Problem Pair Filter

section
variable [FL] {K : ℕ}
lemma riemann (k N) : ∑ i ∈ range N, spl (hx k - i * (1 / 1024 / nB)) ≤ nB * TT k := by
  have b : (1 : ℝ) ≤ nB := Nat.one_le_cast.2 F_small.1
  induction k generalizing N with
  | zero =>
    --> ⊢ ∑ i ∈ range N, spl (hx 0 - ↑i * (1 / 1024 / ↑nB)) ≤ ↑nB * TT 0
    rw [TT, if_pos rfl]; generalize hx 0 = x
    --> x : ℝ  ⊢ ∑ i ∈ range N, spl (x - ↑i * (1 / 1024 / ↑nB)) ≤ ↑nB * (1025 * rexp x)
    induction N generalizing x with
    --> ⊢ ∑ i ∈ range 0, spl (x - ↑i * (1 / 1024 / ↑nB)) ≤ ↑nB * (1025 * rexp x)
    | zero => simp; /-> ⊢ 0 ≤ ↑nB * (1025 * rexp x) -/ positivity
    | succ N ih =>
      --> ih : ∀ (x : ℝ), ∑ i ∈ range N, spl (x - ↑i * (1 / 1024 / ↑nB)) ≤ ↑nB * (1025 * rexp x)
      --> ⊢ ∑ i ∈ range (N + 1), spl (x - ↑i * (1 / 1024 / ↑nB)) ≤ ↑nB * (1025 * rexp x)
      simp only [sum_range_succ', Nat.cast_succ, add_mul, sub_add_eq_sub_sub_swap, Nat.cast_zero, zero_mul, sub_zero]
      --> ⊢ ∑ x_1 ∈ range N, spl (x - 1 * (1 / 1024 / ↑nB) - ↑x_1 * (1 / 1024 / ↑nB)) + spl x ≤ ↑nB * (1025 * rexp x)
      grw [ih, spl_le, exp_sub, ← add_one_le_exp (1 * _)]; field_simp; /-> ⊢ ↑nB ^ 2 * 1025 * 1024 + (1 + ↑nB * 1024) ≤ ↑nB * 1025 * (1 + ↑nB * 1024) -/ linarith
  | succ k ih =>
    --> ih : ∀ (N : ℕ), ∑ i ∈ range N, spl (hx k - ↑i * (1 / 1024 / ↑nB)) ≤ ↑nB * TT k
    --> ⊢ ∑ i ∈ range N, spl (hx (k + 1) - ↑i * (1 / 1024 / ↑nB)) ≤ ↑nB * TT (k + 1)
    have e (n : ℕ) : ∑ i ∈ range n, (i : ℝ) = n * (n - 1) / 2 := by induction n <;> simp [sum_range_succ, *]; /-> a✝ : ∑ i ∈ range n✝, ↑i = ↑n✝ * (↑n✝ - 1) / 2  ⊢ ↑n✝ * (↑n✝ - 1) / 2 + ↑n✝ = (↑n✝ + 1) * ↑n✝ / 2 -/ ring
    have (i : ℕ) : hx (k + 1) - (nB + i : ℕ) * (1 / 1024 / nB) = hx k - i * (1 / 1024 / nB) := by simp [hx]; field_simp; /-> ⊢ (-(18 * 1024) + (↑k + 1)) * ↑nB - (↑nB + ↑i) = ↑nB * (-(18 * 1024) + ↑k) - ↑i -/ ring
    grw [sum_le_sum_of_subset_of_nonneg (range_mono (N.le_add_left nB)) fun _ _ _ => (spl_pos _).le, sum_range_add]
    --> ⊢ ∑ x ∈ range nB, spl (hx (k + 1) - ↑x * (1 / 1024 / ↑nB)) + ∑ x ∈ range N, spl (hx (k + 1) - ↑(nB + x) * (1 / 1024 / ↑nB)) ≤ ↑nB * TT (k + 1)
    simp only [this]
    --> ⊢ … + ∑ x ∈ range N, spl (hx k - ↑x * (1 / 1024 / ↑nB)) ≤ ↑nB * TT (k + 1)
    grw [ih, sum_le_sum (g := fun i : ℕ => (1 - i / nB) * spl (hx (k + 1)) + i / nB * spl (hx k)) fun i m =>
      le_trans (spl_mono (by simp [hx]; field_simp; linarith)) (spl_convex (by positivity) (by grw [mem_range.1 m, div_self_le_one]))]
    --> ⊢ ∑ i ∈ range nB, ((1 - ↑i / ↑nB) * spl (hx (k + 1)) + ↑i / ↑nB * spl (hx k)) + ↑nB * TT k ≤ ↑nB * TT (k + 1)
    rw [TT.eq_1 (k + 1)]; simp [sum_add_distrib, ← sum_mul, ← sum_div, e, show sp = spl from rfl]; field_simp; /-> ⊢ (↑nB * 2 - (↑nB - 1)) * spl (hx (k + 1)) + (↑nB - 1) * spl (hx k) + ↑nB * 2 * TT k ≤ ↑nB * 2 * TT k + (↑nB + 1) * (spl (hx (k + 1)) + spl (hx k)) -/ linarith [spl_pos (hx k)]
lemma KOK.soft (k : KOK K) (x) : (1 - 3 * gJ) * ∑ j ∈ range 43008, muJ j * spl (x - phi j) ≤ mu K fun m => spl (x - m.φ) := by
  rw [mu_apply' fun _ φ => spl (x - φ), mul_sum]
  --> ⊢ ∑ i ∈ range 43008, (1 - 3 * gJ) * (muJ i * spl (x - phi i)) ≤ ∑ j ∈ range 43008, muJ j * ↑(jit K j) fun φ => spl (x - φ)
  exact sum_le_sum fun j m => by have := muJ_nonneg j; /-> j : ℕ;  m : j ∈ range 43008;  this : 0 ≤ muJ j  ⊢ (1 - 3 * gJ) * (muJ j * spl (x - phi j)) ≤ muJ j * ↑(jit K j) fun φ => spl (x - φ) -/ grw [← (k.conc (mem_range.1 m)).2.2.soft (soft_spl.rev x), mul_left_comm]
lemma Conc.spl {J c γ} (h : Conc J c γ) : J spl ≤ (1 + γ) * spl c := by
  have := lgs_pos c; have := sub_nonneg.2 (lgs_le_spl c)
  --> this✝ : 0 < _root_.lgs c;  this : 0 ≤ _root_.spl c - _root_.lgs c
  grw [J.mono (f := _root_.spl) (g := fun x => _root_.spl c - _root_.lgs c + _root_.lgs c * exp (x - c)) fun x _ => ?_, FM.add, FM.const, FM.cmul, h.hi, h.up]
  --> ⊢ (1 + γ) * (_root_.spl c - _root_.lgs c) + _root_.lgs c * (1 + γ) ≤ (1 + γ) * _root_.spl c
  · linarith
  --> x : ℝ;  x✝ : x ∈ J  ⊢ _root_.spl x ≤ _root_.spl c - _root_.lgs c + _root_.lgs c * rexp (x - c)
  have := log_le_sub_one_of_pos (x := (1 + exp x) / (1 + exp c)) (by positivity)
  --> this : log ((1 + rexp x) / (1 + rexp c)) ≤ (1 + rexp x) / (1 + rexp c) - 1
  rw [log_div (by positivity) (by positivity), sub_le_iff_le_add] at this
  --> this : log (1 + rexp x) ≤ (1 + rexp x) / (1 + rexp c) - 1 + log (1 + rexp c)
  exact this.trans_eq (by rw [_root_.spl, _root_.lgs, exp_sub]; field_simp; /-> ⊢ 1 + rexp x - (1 + rexp c) + (1 + rexp c) * log (1 + rexp c) = (1 + rexp c) * log (1 + rexp c) - rexp c + rexp x -/ ring)
lemma KOK.stieltjes (k : KOK K) (N R) (a : 0 ≤ R) (b : R ≤ dd⁻¹ * dd⁻¹) :
    ∑ i ∈ range N, log (1 + exp (-(i * (1 / 1024 / nB))) * R) ≤ nG * (mu K (fun m => log (1 + exp (-m.φ) * R)) / 2 + 1 / 10 ^ 8) := by
  obtain rfl | a := a.eq_or_lt
  --> a : 0 ≤ 0;  b : 0 ≤ dd⁻¹ * dd⁻¹
  --> ⊢ ∑ i ∈ range N, log (1 + rexp (-(↑i * (1 / 1024 / ↑nB))) * 0) ≤ ↑nG * ((↑(mu K) fun m => log (1 + rexp (-m.φ) * 0)) / 2 + 1 / 10 ^ 8)
  · simp
  --> a : 0 < R
  obtain ⟨x, rfl⟩ : ∃ x, exp x = R := ⟨_, exp_log a⟩
  --> ⊢ ∑ i ∈ range N, log (1 + rexp (-(↑i * (1 / 1024 / ↑nB))) * rexp x) ≤ ↑nG * ((↑(mu K) fun m => log (1 + rexp (-m.φ) * rexp x)) / 2 + 1 / 10 ^ 8)
  simp only [dd, ← exp_neg, ← exp_add, exp_le_exp, neg_add_eq_sub, ← spl.eq_1] at b ⊢
  --> b : x ≤ -lv dI - lv dI
  --> ⊢ ∑ x_1 ∈ range N, spl (x - ↑x_1 * (1 / 1024 / ↑nB)) ≤ ↑nG * ((↑(mu K) fun m => spl (x - m.φ)) / 2 + 1 / 10 ^ 8)
  rcases le_total x (hx 0) with l | l
  --> l : x ≤ hx 0
  · grw [← (mu K).nonneg' fun _ => (spl_pos _).le, zero_div, zero_add, ← F_small.2.2.1, ← riemann 0 N]
    --> ⊢ ∑ x_1 ∈ range N, spl (x - ↑x_1 * (1 / 1024 / ↑nB)) ≤ ∑ i ∈ range N, spl (hx 0 - ↑i * (1 / 1024 / ↑nB))
    exact sum_le_sum fun _ _ => spl_mono (by linarith)
  --> l : hx 0 ≤ x
  obtain ⟨j, i, t, t0, t1, e⟩ := exists_cell (H := 1 / 1024) (n := 66560) (by simp) l (by rw [hx]; push_cast; /-> ⊢ x < -18 + 0 * (1 / 1024) + 66560 * (1 / 1024) -/ linarith [F_small.2.2.2])
  --> j : ℕ;  i : j < 66560;  t : ℝ;  t0 : 0 ≤ t;  t1 : t ≤ 1
  --> e : x = hx 0 + ↑j * (1 / 1024) + t * (1 / 1024)
  have s (k) : stj k = ∑ j ∈ range 43008, muJ j * spl (hx k - phi j) := sum_congr rfl fun j m =>
    congrArg (_ * spl ·) (by rw [hx, Nat.cast_sub (by have := mem_range.1 m; omega), hx, phi]; push_cast; /-> i : j✝ < 66560;  e : x = hx 0 + ↑j✝ * (1 / 1024) + t * (1 / 1024);  k : ℕ;  m : j ∈ range 43008  ⊢ -18 + (↑k + 43008 - ↑j) * (1 / 1024) - 38 = -18 + ↑k * (1 / 1024) - (-4 + ↑j * (1 / 1024)) -/ ring)
  have A : (1 - t) * stj j + t * stj (j + 1) ≤ (1 + (1 / 1024) ^ 2 / 4) * ∑ j ∈ range 43008, muJ j * spl (x - phi j) := by
    simp only [s, mul_sum, ← sum_add_distrib, mul_left_comm _ (muJ _), ← mul_add]
    --> ⊢ ∑ x ∈ range 43008, muJ x * ((1 - t) * spl (hx j - phi x) + t * spl (hx (j + 1) - phi x)) ≤ ∑ x_1 ∈ range 43008, muJ x_1 * ((1 + (1 / 1024) ^ 2 / 4) * spl (x - phi x_1))
    refine sum_le_sum fun i _ => mul_le_mul_of_nonneg_left ?_ (muJ_nonneg i)
    --> i : ℕ;  x✝ : i ∈ range 43008
    --> ⊢ (1 - t) * spl (hx j - phi i) + t * spl (hx (j + 1) - phi i) ≤ (1 + (1 / 1024) ^ 2 / 4) * spl (x - phi i)
    convert (conc_hat (a := hx j - phi i) (H := 1 / 1024) t0 t1 (by simp) (by norm_num)).spl using 1 <;> first | (simp [FM.smul_apply, t0, t1, e, hx]; ring_nf; try simp) | rfl
  have B : ∑ i ∈ range N, spl (x - i * (1 / 1024 / nB)) ≤ (1 - t) * (nB * TT j) + t * (nB * TT (j + 1)) := by
    have := sub_nonneg.2 t1
    --> this : 0 ≤ 1 - t
    grw [← riemann j N, ← riemann _ N, mul_sum, mul_sum, ← sum_add_distrib]
    --> ⊢ … ≤ ∑ x ∈ range N, ((1 - t) * spl (hx j - ↑x * (1 / 1024 / ↑nB)) + t * spl (hx (j + 1) - ↑x * (1 / 1024 / ↑nB)))
    exact sum_le_sum fun i _ => le_trans (spl_mono (by simp [e, hx]; linarith)) (spl_convex t0 t1)
  have : 0 ≤ 1 - 3 * gJ := by linarith [F_jit.2.2.2.2.2]
  have := sub_nonneg.2 t1
  --> this : 0 ≤ 1 - t
  have C := F_lev j (by omega); have D := F_lev (j + 1) (by omega)
  --> C : (0 < j ∨ lev = 1) ∧ ↑nB * TT j * (1 + (1 / 1024) ^ 2 / 4) ≤ ↑nG * (1 - 3 * gJ) / 2 * stj j
  --> D : (0 < j + 1 ∨ lev = 1) ∧ ↑nB * TT (j + 1) * (1 + (1 / 1024) ^ 2 / 4) ≤ ↑nG * (1 - 3 * gJ) / 2 * stj (j + 1)
  grw [B, ← k.soft]; clear s i
  --> ⊢ (1 - t) * (↑nB * TT j) + t * (↑nB * TT (j + 1)) ≤ ↑nG * (((1 - 3 * gJ) * ∑ j ∈ range 43008, muJ j * spl (x - phi j)) / 2 + 1 / 10 ^ 8)
  generalize ∑ j ∈ range 43008, muJ j * spl (x - phi j) = y at A ⊢
  --> y : ℝ;  A : (1 - t) * stj j + t * stj (j + 1) ≤ (1 + (1 / 1024) ^ 2 / 4) * y
  --> ⊢ (1 - t) * (↑nB * TT j) + t * (↑nB * TT (j + 1)) ≤ ↑nG * ((1 - 3 * gJ) * y / 2 + 1 / 10 ^ 8)
  linear_combination (((1 - t) * C.2 + t * D.2) + nG * (1 - 3 * gJ) / 2 * A) / (1 + (1 / 1024) ^ 2 / 4) + nG.cast_nonneg (α := ℝ) / 10 ^ 8
lemma ana_clip {A} (a : 1 ≤ A) : AnaB RR (MM * A) fun x => spl x - spl (x - A) := (ana_spl F_par.2.2.1 (by linarith)).le fun _ => by
  --> ⊢ A + 8 + 1 / cos (RR / 2) ≤ MM * A
  have := cos_half_pos F_par.2.1.le F_par.2.2.1
  --> this : 0 < cos (RR / 2)
  grw [← F_var.2.2.2.2.2.2.2.2]; field_simp; /-> ⊢ (A + 8) * cos (RR / 2) + 1 ≤ A * 1000 -/ nlinarith [cos_le_one (RR / 2)]
lemma abs_clip {A} (a : 0 ≤ A) (x) : |spl x - spl (x - A)| ≤ A := (abs_of_nonneg (spl_sub a).1).trans_le (spl_sub a).2
lemma KOK.ed (k : KOK K) : edS ≤ mu K (Ed K ·.φ) := by
  have : 0 ≤ 1 - 3 * gJ := by linarith [F_jit.2.2.2.2.2]
  simp only [Ed, FM.swap (mu K)]
  --> ⊢ edS ≤ ↑(_root_.nuL K) fun b => ↑(_root_.nuL K) fun b_1 => ↑(mu K) fun a => spl (b_1 + b - a.φ)
  refine le_trans ?_ (FM.mono _ fun x _ => FM.mono _ fun y _ => k.soft _)
  --> ⊢ edS ≤ ↑(_root_.nuL K) fun x => ↑(_root_.nuL K) fun y => (1 - 3 * gJ) * ∑ j ∈ range 43008, muJ j * spl (y + x - phi j)
  simp only [FM.cmul, FM.sum, edS]
  --> ⊢ (1 - 3 * gJ) * (∑ m ∈ range (2 * nM), edg m - muM * (100 * tol3)) ≤ (1 - 3 * gJ) * ∑ x ∈ range 43008, muJ x * ↑(_root_.nuL K) fun a => ↑(_root_.nuL K) fun a_1 => spl (a_1 + a - phi x)
  refine mul_le_mul_of_nonneg_left (le_trans ?_ (sum_le_sum fun j _ => mul_le_mul_of_nonneg_left ((sub_le_of_abs_sub_le_left <|
    k.nuL.two (c := 100) (by simp) ((ana_clip (by simp)).shift (-phi j)) fun _ => abs_clip (by simp) _).trans <|
    FM.mono _ fun x _ => FM.mono _ fun y _ => sub_le_self _ (spl_pos _).le) (muJ_nonneg j))) this
  --> ⊢ ∑ m ∈ range (2 * nM), edg m - muM * (100 * tol3) ≤ ∑ i ∈ range 43008, muJ i * (∑ m ∈ range (2 * nM), nu2 m * (spl (hv m + -phi i) - spl (hv m + -phi i - 100)) - 100 * tol3)
  simp only [mul_sub (muJ _) (∑ _ ∈ _, _), sum_sub_distrib, mul_sum, mul_left_comm _ (nu2 _), ← sub_eq_add_neg]
  --> ⊢ … ≤ ∑ x ∈ range 43008, ∑ x_1 ∈ range (2 * nM), nu2 x_1 * (muJ x * (spl (hv x_1 - phi x) - spl (hv x_1 - phi x - 100))) - ∑ x ∈ range 43008, muJ x * (100 * tol3)
  rw [sum_comm, muM, sum_mul]
  --> ⊢ ∑ m ∈ range (2 * nM), edg m - ∑ i ∈ range 43008, muJ i * (100 * tol3) ≤ ∑ y ∈ range (2 * nM), ∑ x ∈ range 43008, nu2 y * (muJ x * (spl (hv y - phi x) - spl (hv y - phi x - 100))) - …
  refine sub_le_sub_right (sum_le_sum fun m _ => ?_) _
  --> m : ℕ;  x✝ : m ∈ range (2 * nM)
  --> ⊢ edg m ≤ ∑ x ∈ range 43008, nu2 m * (muJ x * (spl (hv m - phi x) - spl (hv m - phi x - 100)))
  rw [edg, ← mul_sum, muM, sum_mul, sum_mul]
  --> ⊢ (if -120 < hv m ∧ hv m < 60 then nu2 m * ∑ j ∈ range 43008, muJ j * sp (hv m - phi j) - |nu2 m| * ∑ i ∈ range 43008, muJ i * rexp (-36) else -(|nu2 m| * ∑ i ∈ range 43008, muJ i * 100)) ≤ nu2 m * ∑ i ∈ range 43008, muJ i * (spl (hv m - phi i) - spl (hv m - phi i - 100))
  split_ifs with l
  --> l : -120 < hv m ∧ hv m < 60
  --> ⊢ nu2 m * ∑ j ∈ range 43008, muJ j * sp (hv m - phi j) - |nu2 m| * ∑ i ∈ range 43008, muJ i * rexp (-36) ≤ nu2 m * ∑ i ∈ range 43008, muJ i * (spl (hv m - phi i) - spl (hv m - phi i - 100))
  · refine sub_le_of_abs_sub_le_right (near_mul (near_sum fun j _ => near_mul' ?_ (muJ_nonneg j)) _)
    --> j : ℕ;  x✝ : j ∈ range 43008
    --> ⊢ |sp (hv m - phi j) - (spl (hv m - phi j) - spl (hv m - phi j - 100))| ≤ rexp (-36)
    grw [sp, ← spl, sub_sub_cancel, abs_of_pos (spl_pos _), spl_le, l.2, phi, ← j.zero_le]; /-> ⊢ rexp (60 - (-4 + ↑0 * (1 / 1024)) - 100) ≤ rexp (-36) -/ norm_num
  --> l : ¬(-120 < hv m ∧ hv m < 60)
  --> ⊢ -(|nu2 m| * ∑ i ∈ range 43008, muJ i * 100) ≤ nu2 m * ∑ i ∈ range 43008, muJ i * (spl (hv m - phi i) - spl (hv m - phi i - 100))
  · simpa only [MulZeroClass.mul_zero, sum_const_zero, zero_sub] using sub_le_of_abs_sub_le_left (near_mul (near_sum (s := range 43008) (g := fun j => muJ j * 0) fun j _ =>
      near_mul' ((sub_zero (spl _ - spl _)).symm ▸ abs_clip (A := 100) (by simp) (hv m - phi j)) (muJ_nonneg j)) (nu2 m))
lemma KOK.vx (k : KOK K) : Vx K ≤ vxS := by
  have A := le_of_abs_le <| k.latOK.lawZ (g := vtx) ((((ana_clip (A := 290) (by simp)).shift 60).mul (.const' (c := 290⁻¹) (by simp))).le (by simp))
    fun x => (abs_div ..).trans_le (div_le_one_of_le₀ ((abs_clip (by simp) _).trans (le_abs_self _)) (by simp))
  --> A : (↑(Side (lam (-270) (1 / ↑K) (321 * K)) true * Side (lam (-270) (1 / ↑K) (321 * K)) false) fun v => vtx (log ((DM * v).d / (DM * v).z))) - ∑ k ∈ range nK, zd k * vtx (lv (k0 + k) + org) ≤ tol
  have B := k.both.le_add (f := fun v => log (DM * v).d) (g := fun v => 290 * vtx (log ((DM * v).d / (DM * v).z))) (c := exp (-43) - 60) fun v m => by
    --> v : Rg;  m : v ∈ Both K
    --> ⊢ log (DM * v).d ≤ 290 * vtx (log ((DM * v).d / (DM * v).z)) + (rexp (-43) - 60)
    have := ((k.rng2 v m).log_d (by omega)).2
    --> this : log (DM * v).d ≤ 186.5
    rw [(k.rng2 v m).z, div_one, vtx, show sp = spl from rfl]
    --> ⊢ log (DM * v).d ≤ 290 * ((spl (log (DM * v).d + 60) - spl (log (DM * v).d + 60 - 290)) / 290) + (rexp (-43) - 60)
    generalize log _ = x at *
    --> x : ℝ;  this : x ≤ 186.5  ⊢ x ≤ 290 * ((spl (x + 60) - spl (x + 60 - 290)) / 290) + (rexp (-43) - 60)
    have a : x + 60 ≤ spl (x + 60) := (le_log_iff_exp_le (by positivity)).2 (by simp)
    linarith [spl_le (-43), spl_mono (by linarith : x + 60 - 290 ≤ -43)]
  --> B : (↑(Both K) fun v => log (DM * v).d) ≤ (↑(Both K) fun v => 290 * vtx (log ((DM * v).d / (DM * v).z))) + (rexp (-43) - 60)
  rw [FM.cmul, ← Vx, Both, lamK] at B; rw [vxS]; /-> B : Vx K ≤ (290 * ↑(Side (lam (-270) (1 / ↑K) (321 * K)) true * Side (lam (-270) (1 / ↑K) (321 * K)) false) fun v => vtx (log ((DM * v).d / (DM * v).z))) + (rexp (-43) - 60)  ⊢ Vx K ≤ 290 * (∑ k ∈ range nK, zd k * vtx (lv (k0 + k) + org) + tol) - 60 + rexp (-43) -/ linarith

theorem lower : Lower 0.7550615 := by
  obtain ⟨K, k, s⟩ := substrate
  --> K : ℕ;  k : KOK K
  --> s : ∀ᶠ (z : ℝ) in atTop, ∀ (I : Type) [inst : Fintype I] [inst_1 : DecidableEq I] [Nonempty I] (M : ℕ), Big I z M → (↑(∏ v, PV K v) fun s => ↑((direct (edges I K z M)).trial ^ M) fun g => LG (s.g * g)) ≤ z ^ 2 * (Vx K - (↑(mu K) fun x => Ed K x.φ) / 2 + 1e-8)
  obtain ⟨C, u⟩ := unpair (ω := omg K) (c := Vx K - 1e-8) ((pr_side k.mass _).map _) (FM.all_map fun _ m => (co_side m).1) (by rw [omg_Vx]; /-> ⊢ Vx K - 1e-8 < Vx K -/ linarith)
  --> C : ℝ
  --> u : ∀ (n : ℕ) [NeZero n] (E : FM (Wt (Fin n × Bool))), Ex univ E → (↑E fun W => LZ (W * hard n)) + ↑n * (Vx K - 1e-8) ≤ ↑(E * ∏ u, (omg K).map (fld u)) LZ + C
  have t : Tendsto (fun n : ℕ => √(2 * n)) atTop atTop := tendsto_sqrt_atTop.comp (tendsto_natCast_atTop_atTop.const_mul_atTop two_pos)
  refine le_limsup_of_frequently_le (Eventually.frequently ?_) (isBoundedUnder_of ⟨3, fun _ => min_le_left ..⟩)
  --> ⊢ ∀ᶠ (x : ℕ) in atTop, 0.7550615 ≤ min 3 (meanLeast x)
  filter_upwards [t.eventually s, t.eventually_ge_atTop (NS + 1), eventually_ge_atTop 6, tendsto_natCast_atTop_atTop.eventually_ge_atTop (1e8 * (C + 1e8)),
    t.eventually ((isLittleO_pow_exp_pos_mul_atTop 9 (b := (NS + 1)⁻¹) (by positivity)).bound (exp_pos (-8)))] with n s a b c d
  --> n : ℕ
  --> s : ∀ (I : Type) [inst : Fintype I] [inst_1 : DecidableEq I] [Nonempty I] (M : ℕ), Big I (√(2 * ↑n)) M → (↑(∏ v, PV K v) fun s => ↑((direct (edges I K (√(2 * ↑n)) M)).trial ^ M) fun g => LG (s.g * g)) ≤ √(2 * ↑n) ^ 2 * …
  --> a : ↑NS + 1 ≤ √(2 * ↑n);  b : 6 ≤ n;  c : 1e8 * (C + 1e8) ≤ ↑n
  --> d : ‖√(2 * ↑n) ^ 9‖ ≤ rexp (-8) * ‖rexp ((↑NS + 1)⁻¹ * √(2 * ↑n))‖  ⊢ 0.7550615 ≤ min 3 (meanLeast n)
  have z2 := sq_sqrt (x := 2 * n) (by positivity)
  --> z2 : √(2 * ↑n) ^ 2 = 2 * ↑n
  generalize √(2 * n) = z at *
  --> z : ℝ
  --> s : ∀ (I : Type) [inst : Fintype I] [inst_1 : DecidableEq I] [Nonempty I] (M : ℕ), Big I z M → (↑(∏ v, PV K v) fun s => ↑((direct (edges I K z M)).trial ^ M) fun g => LG (s.g * g)) ≤ z ^ 2 * …
  --> a : ↑NS + 1 ≤ z;  d : ‖z ^ 9‖ ≤ rexp (-8) * ‖rexp ((↑NS + 1)⁻¹ * z)‖;  z2 : z ^ 2 = 2 * ↑n
  have z0 := a.trans_lt' (c := 0) (by positivity)
  --> z0 : 0 < z
  have : NeZero n := ⟨by omega⟩
  obtain ⟨B0, G0, -⟩ := F_small
  --> B0 : 0 < nB;  G0 : 0 < nG
  have big : Big (City n) z (n ^ 4) := ⟨a, by simp [z2, mul_comm], by
    --> ⊢ z ^ 2 * (↑NS + 1) ≤ ↑(n ^ 4)
    push_cast; grw [a, show (n : ℝ) = z ^ 2 / 2 by linarith]; field_simp; grw [← a, NS_eq]; norm_num, by
    --> ⊢ rexp (8 - z / (↑NS + 1)) ≤ 1 / (z * ↑(n ^ 4))
    simp [abs_of_pos z0, inv_mul_eq_div, exp_neg] at d
    --> d : z ^ 9 ≤ rexp (z / (↑NS + 1)) / rexp 8
    push_cast; rw [exp_sub, show (n : ℝ) = z ^ 2 / 2 by linarith]; field_simp at d ⊢; /-> d : z ^ 9 * rexp 8 ≤ rexp (z / (↑NS + 1))  ⊢ z ^ 9 * rexp 8 ≤ rexp (z / (↑NS + 1)) * 2 ^ 4 -/ linarith [exp_pos (z / (NS + 1))]⟩
  have A := bridge k G0 (by positivity) (by simp) b z2 k.stieltjes
  --> A : -meanLeast n * (↑nG * (1 / 1024 / ↑nB) * ↑n) ≤ (↑((direct (edges (City n) K z (n ^ 4))).trial ^ n ^ 4) fun g => log (↑g (psiW (hard n)))) + 4 * ↑n * (1 / 10 ^ 8) + 1e8
  have B := u n _ (ex_edges (K := K) (z := z) (M := n ^ 4) (by
    --> ⊢ (edges (Fin n × Bool) K z (n ^ 4)).mass ≤ 1
    have := (mu K).mass_nonneg; grw [FM.mass, edges_apply, ← FM.mass, big.hM, k.nuL.mass_mu k, NS_eq]; field_simp; /-> this : 0 ≤ (mu K).mass  ⊢ 40 ≤ 10 ^ 18 * 2 -/ norm_num))
  --> B : (↑(((direct (edges (Fin n × Bool) K z (n ^ 4))).trial ^ n ^ 4).map Wof) fun W => LZ (W * hard n)) + ↑n * (Vx K - 1e-8) ≤ ↑(((direct (edges (Fin n × Bool) K z (n ^ 4))).trial ^ n ^ 4).map Wof * ∏ u, (omg K).map (fld u)) LZ + C
  simp only [k.fields, FM.map_apply, LZ_Wof] at B
  --> B : (↑… fun a => log (↑a (psiW (hard n)))) + ↑n * (Vx K - 1e-8) ≤ (↑(∏ v, PV K v) fun s => ↑… fun g => LG (s.g * g)) + C
  refine le_min (by norm_num) (le_of_mul_le_mul_right (a := nG * (1 / 1024 / nB) * (n : ℝ)) ?_ (by positivity))
  --> ⊢ 0.7550615 * (↑nG * (1 / 1024 / ↑nB) * ↑n) ≤ meanLeast n * (↑nG * (1 / 1024 / ↑nB) * ↑n)
  linear_combination A + B + s _ _ big + (Vx K - mu K (Ed K ·.φ) / 2 + 1e-8) * z2 + (n : ℝ) * ((le_div_iff₀ (by positivity)).1 F_ans + k.ed + k.vx) + 1e-8 * (c + 2 * n.cast_nonneg (α := ℝ))
end

theorem main : Facts → Lower (0.7550615) :=
  fun h => have : FF := ⟨h⟩; @lower ⟨(F_lev 0 (by simp)).1.resolve_left (by simp)⟩

end
end
```

## Numerical facts for the upper bound

The proof assumes some finite numerical facts, as the proposition `Facts`, with their definitions in the namespace `Numerics`. They were checked in ball arithmetic by a generated program, which isn't shown.

Some assertions are random. `Passes d` says that those hold for a draw `d` of independent uniform numbers, whose law is `Chance.law`. Of them, `Facts` says only that they hold with probability above 10⁻⁹.

## Proof for the upper bound

What is the same as in the lower bound's proof, or nearly so, is left out.

```lean
-- Left out here: 44 repetitive declarations (FF, F_par, F_NS, …, F_row).
section
lemma F_len [FF] : (((Numerics.«cum» (43008 : ℕ)) ≤ (7.5 : ℝ)) ∧ (((Numerics.«vJ») ≤ (0.000002 : ℝ)) ∧ ((Numerics.«eY») ≤ ((1 : ℝ) / (((10 : ℝ)) ^ (9 : ℕ)))))) := FF.out.2.2.2.2.2.2.2.2.2.2.2.2.2.2.2.2.2.2.2.2.2.2.2.2.2.2.2.2.2.2.2.2.2.2.2.2.2.2.2.2.2.2.2.1
lemma F_risk [FF] : ((∀ «h» : ℕ, «h» < (1121 : ℕ) → ((Numerics.«okR» (((Numerics.«hn» (0 : ℕ)) - (4 : ℝ)) + ((Nat.cast «h» : ℝ) * ((1 : ℝ) / (20 : ℝ)))) (Real.exp (((Numerics.«hn» (0 : ℕ)) - (4 : ℝ)) + ((Nat.cast «h» : ℝ) * ((1 : ℝ) / (20 : ℝ)))))) = (1 : ℕ))) ∧ (∀ «n» : ℕ, «n» < (127 : ℕ) → (∀ «e» : ℕ, «e» < (41 : ℕ) → (((0 : ℝ) ≤ (Numerics.«gc» «n» «e»)) ∧ ((Numerics.«gc» «n» «e») ≤ (50 : ℝ)))))) := …  -- left out, as it's much like another proof
lemma F_gfine [FF] : (((Numerics.«fine» (((Numerics.«vK») * (Numerics.«vK»)) / ((Numerics.«vK») + (Numerics.«vK»))) ((((8 : ℝ) * Real.pi) * (Numerics.«vK»)) / (3 : ℝ)) ((3 : ℝ) / (8 : ℝ)) (0.0004 : ℝ)) = (1 : ℕ)) ∧ (((Numerics.«gs» ((Numerics.«vK») + (Numerics.«vK»)) (4 : ℝ)) ≤ ((1 : ℝ) / (((10 : ℝ)) ^ (12 : ℕ)))) ∧ (((Real.exp ((((1 : ℝ) / (20 : ℝ)) ^ (2 : ℕ)) / ((8 : ℝ) * ((Numerics.«vK») + (Numerics.«vK»))))) ≤ (1.0012 : ℝ)) ∧ ((Numerics.«gJ») ≤ (0.000001 : ℝ))))) := …  -- left out, as it's much like another proof
lemma F_sched [FF] : (((Numerics.«xs» (0 : ℕ)) = (0 : ℝ)) ∧ (∀ «t» : ℕ, «t» < (16384 : ℕ) → (((Numerics.«xs» «t») ≤ (Numerics.«xs» («t» + (1 : ℕ)))) ∧ (((0 : ℝ) < (Numerics.«ts» «t»)) ∧ (((Numerics.«ts» «t») ≤ (((10 : ℝ)) ^ (60 : ℕ))) ∧ ((∀ «u» : ℕ, «u» < ((Numerics.«deg» (1 : ℕ)) + (1 : ℕ)) → ((Numerics.«xs» («t» + (1 : ℕ))) ≤ (Numerics.«xc» (1 : ℕ) «u»))) ∧ (∀ «k» : ℕ, «k» < ((Numerics.«deg» (0 : ℕ)) + (1 : ℕ)) → ((0 : ℝ) ≤ (∑ «u» ∈ Finset.range (((Numerics.«deg» (0 : ℕ)) + (1 : ℕ)) - «k»), (((Numerics.«wu» (0 : ℕ) («k» + «u»)) * ((Numerics.«ts» «t») ^ («k» + «u»))) * ((Numerics.«xc» (0 : ℕ) («k» + «u»)) - (Numerics.«xs» («t» + (1 : ℕ)))))))))))))) := …  -- left out, as it's much like another proof
lemma F_ans [FF] : (((((Numerics.«planted») - (∑ «t» ∈ Finset.range (16384 : ℕ), (((Numerics.«xs» («t» + (1 : ℕ))) - (Numerics.«xs» «t»)) * (Numerics.«gain» (Numerics.«ts» «t»))))) + (0.0000035 : ℝ))) ≤ (0.7594522 : ℝ)) := …  -- left out, as it's much like another proof
lemma F_chance [FF] : (1 : ℝ) / 10 ^ 9 < Chance.law.real {d | Passes d} := FF.out.2.2.2.2.2.2.2.2.2.2.2.2.2.2.2.2.2.2.2.2.2.2.2.2.2.2.2.2.2.2.2.2.2.2.2.2.2.2.2.2.2.2.2.2.2.2.2.2.1

-- Left out here: 373 repetitive declarations (FM, ind, ind_true, …, ana_spl).
noncomputable section
open Finset Real Numerics Rg Lev

def cmpK (K i : ℕ) : FM ℝ := dg vB (-332) (1 / K) (392 * K) (cA i)
def lamK (K : ℕ) : FM ℝ := lam (-332) (1 / K) (392 * K)
def jit (K j : ℕ) : FM ℝ := dg vJ (-10) (1 / K) (50 * K) (phi j)
/-- An edge's Gaussian component, its cell, and minus the logarithm of its weight. -/
structure Mark where
  k : ℕ
  j : ℕ
  φ : ℝ
def muOf (K k : ℕ) : FM Mark := (FM.on (range 43008) (muK k)).bind fun j => (jit K j).map (⟨k, j, ·⟩)
def mu (K : ℕ) : FM Mark := (FM.on (range nE) eW).bind (muOf K)
def rd (K : ℕ) (x : ℝ) : ℝ := ⌊x * K⌋ / K
def InR (x : ℝ) : Prop := -272 ≤ x ∧ x ≤ 32
/-- `x'` is a lattice point very near `x`. -/
structure Sent (K : ℕ) (x x' : ℝ) : Prop where
  inR : InR x
  lat : ∃ i : ℤ, x' = i / K
  le : |x' - x| ≤ 1
  ex : exp (100 / (vK + v1) * |x' - x|) ≤ 1 + eY

structure KOK (K : ℕ) : Prop where
  big : (1024 : ℝ) ≤ K
  lat : 1 / K ≤ sr * stp
structure NuOK (ν : FM ℝ) : Prop where
  pr : ν.Pr
  mem : ∀ x ∈ ν, InR x
  law : ∀ g, AnaB RR MM g → (∀ t, |g t| ≤ 1) → |ν g - ∑ m ∈ range nM, nu m * g (-lv (m0 + m))| ≤ tol2

def dd : ℝ := exp (lv dI)
lemma dd_pos : 0 < dd := exp_pos _
/-- Bounds on a state with `n` inputs. -/
structure Rng (n : ℕ) (v : Rg) : Prop where
  z : v.z = 1
  s : ∀ c, dd ≤ v.s c ∧ dd * v.s c ≤ v.d ∧ v.s c ≤ (n + 2) * exp 60
  d : v.d ≤ ((n + 2) * exp 60) ^ 2
lemma Rng.sp {n v} (h : Rng n v) : SP v := …  -- left out, as it's much like another proof
lemma Rg.mul_it_d (v : Rg) (c a b) : (v * it c a b).d = v.d * a + v.s c * b := by cases c <;> simp
lemma Rng.mul {n v y} (h : Rng n v) (a : 0 ≤ y) (b : y ≤ exp 60) (c) : Rng (n + 1) (v * it c 1 y) := …  -- left out, as it's much like another proof
lemma Rng.succ {n v} (h : Rng n v) : Rng (n + 1) v := by simpa using h.mul le_rfl (exp_nonneg _) true

variable [FF] {K : ℕ} {ν : FM ℝ}
lemma dd_le : dd ≤ 1 := exp_le_one_iff.2 F_dum.2
lemma rng_DM : Rng 0 DM := …  -- left out, as it's much like another proof
lemma Rng.bounds {n v} (h : Rng n v) (l : n ≤ 10 ^ 8 * NS) : exp (-32) ≤ dd ∧ v.d ≤ exp 240 := by
  have : (10 ^ 8 * NS : ℕ) + 2 ≤ exp (60 : ℕ) := by grw [← exp_one_pow, ← exp_one_gt_d9, F_NS]; /-> ⊢ ↑(10 ^ 8 * 10 ^ 18) + 2 ≤ 2.7182818283 ^ 60 -/ norm_num
  exact ⟨exp_le_exp.2 F_dum.1, by grw [h.d, l, this, ← exp_add, ← exp_nat_mul]; /-> ⊢ rexp (↑2 * (↑60 + 60)) ≤ rexp 240 -/ norm_num⟩
lemma side_flip (l c f) : Side l c f = Side l (!c) fun v => f (flip v) := …  -- left out, as it's much like another proof
lemma Rng.inR {n v} (h : Rng n v) (l : n ≤ 10 ^ 8 * NS) (c) : InR (log (X c v)) := …  -- left out, as it's much like another proof

lemma eY_pos : 0 < eY := F_var.2.2.2.2.2.1
lemma eY_lt : 0 < 1 - eY := sub_pos.2 F_var.2.2.2.2.2.2.1
lemma cY_pos : 0 < cY := by have := eY_pos; have := eY_lt; unfold cY; positivity
lemma yH_pos : 0 < yH := (fine_of F_sites.1).H0
lemma em_nonneg {k} (m : k ∈ range nE) : 0 ≤ eW k := (F_em.1 k (mem_range.1 m)).1
lemma muK_nonneg (k j) : 0 ≤ muK k j := mul_nonneg (by simp) (Gs_nonneg ..)
lemma muJ_nonneg (j) : 0 ≤ muJ j := sum_nonneg fun _ m => mul_nonneg (em_nonneg m) (muK_nonneg ..)
lemma muOf_apply (k f) : muOf K k f = ∑ j ∈ range 43008, muK k j * jit K j fun φ => f ⟨k, j, φ⟩ := by
  rw [muOf, FM.bind_apply, FM.on_apply fun _ _ => muK_nonneg ..]; simp only [FM.map_apply]
lemma mu_apply (f) : mu K f = ∑ k ∈ range nE, eW k * muOf K k f := by rw [mu, FM.bind_apply, FM.on_apply fun _ => em_nonneg]
lemma mu_apply' (f : ℕ → ℝ → ℝ) : mu K (fun m => f m.j m.φ) = ∑ j ∈ range 43008, muJ j * jit K j (f j) := by
  simp only [mu_apply, muOf_apply, muJ, mul_sum, sum_mul, mul_assoc]; exact sum_comm
namespace KOK
variable (h : KOK K)
include h
lemma pos : (0 : ℝ) < K := by linarith [h.big]
lemma latOK : LatOK (-332) (1 / K) (392 * K) := …  -- left out, as it's much like another proof
lemma mass : (lamK K).mass ≤ 40 := h.latOK.mass
lemma fineJ : Fine vJ (2048 * π * vJ) (1 / K) eY := (fine_of F_jit.2.1).finer h.latOK.1 (by grw [← h.big]) le_rfl
lemma mem_dg {v x c a} {n : ℕ} (m : a ∈ dg v x (1 / K) (n * K) c) : x ≤ a ∧ a ≤ x + n ∧ ∃ i : ℕ, a = x + i * (1 / K) := …  -- left out, as it's much like another proof
lemma mem_lam : ∀ a ∈ lamK K, a ≤ 60 := FM.all_bind fun _ _ _ m => (h.mem_dg m).2.1.trans (by norm_num)
lemma mem_muOf {k} : ∀ m ∈ muOf K k, m.k = k ∧ m.j < 43008 ∧ -10 ≤ m.φ ∧ m.φ ≤ 40 ∧ ∃ i : ℕ, m.φ = -10 + i * (1 / K) := …  -- left out, as it's much like another proof
lemma mem_mu : ∀ m ∈ mu K, m.k < nE ∧ m.j < 43008 ∧ -10 ≤ m.φ ∧ m.φ ≤ 40 := …  -- left out, as it's much like another proof
lemma rd_le (x) : rd K x ≤ x ∧ x ≤ rd K x + 1 / K := …  -- left out, as it's much like another proof
lemma conc {j} (l : j < 43008) : 1 - eY ≤ (jit K j).mass ∧ (jit K j).mass ≤ 1 + eY ∧ Conc (jit K j) (phi j) gJ := …  -- left out, as it's much like another proof
lemma pt_dg (v x c n) (i : ℕ) : (dg v x (1 / K) n c).pt (x + i * (1 / K)) = ind (i < n) * (1 / K * Gs v (x + i * (1 / K) - c)) := by
  rw [FM.pt, dg_apply h.latOK.1]; simp [ind_eq, (Nat.cast_pos.1 h.pos).ne']

lemma pt_mu {k x x'} (hk : k < nE) (m : Sent K x x') (y) (r : ℕ → ℝ) (r0 : ∀ i < nC, 0 ≤ r i) :
    (muOf K k fun m => ind (x' - m.φ = y)) * (1 + eY) ≤ ind (∃ i < 392 * K, y = -332 + i * (1 / K)) *
      (1 / K * cY * ∑ j ∈ range nY, yH * Gs vK (ys (j + ek k) - x) * Gs v1 (y - ys j)) := by
  have := h.pos; have := cY_pos; have := yH_pos; have := eY_pos; have := eY_lt
  --> this✝³ : 0 < ↑K;  this✝² : 0 < cY;  this✝¹ : 0 < yH;  this✝ : 0 < eY;  this : 0 < 1 - eY
  obtain ⟨vK0, v10, vJ0, -, vd, -⟩ := F_var
  --> vK0 : 0 < vK;  v10 : 0 < v1;  vJ0 : 0 < vJ;  vd : 0 < vK + v1 - vJ
  refine (le_or_gt (muOf K k fun m => ind (x' - m.φ = y)) 0).elim (fun l => by grw [l, zero_mul]; positivity) fun l => ?_
  --> l : 0 < ↑(muOf K k) fun m => ind (x' - m.φ = y)
  obtain ⟨a, ma, e⟩ := (FM.pos_iff _ (by simp)).1 l
  --> a : Mark;  ma : a ∈ muOf K k;  e : 0 < ind (x' - a.φ = y)
  obtain ⟨-, -, lo, hi, i, p⟩ := h.mem_muOf a ma
  --> lo : -10 ≤ a.φ;  hi : a.φ ≤ 40;  i : ℕ;  p : a.φ = -10 + ↑i * (1 / ↑K)
  rw [ind_pos_iff] at e
  --> e : x' - a.φ = y
  obtain ⟨⟨x1, x2⟩, ⟨I, hI⟩, le, ex⟩ := m
  --> le : |x' - x| ≤ 1;  ex : rexp (100 / (vK + v1) * |x' - x|) ≤ 1 + eY;  x1 : -272 ≤ x;  x2 : x ≤ 32
  --> I : ℤ;  hI : x' = ↑I / ↑K
  obtain ⟨x3, x4⟩ := abs_le.1 le
  --> x3 : -1 ≤ x' - x;  x4 : x' - x ≤ 1
  have k1 := (F_em.1 k hk).2.1
  --> k1 : ↑(ek k) * yH ≤ 40
  have k0 : 0 ≤ ek k * yH := mul_nonneg (by simp) yH_pos.le
  have ey : y = -332 + (I + 342 * K - i : ℤ) * (1 / K) := by rw [← e, p, hI]; push_cast; field_simp; /-> ⊢ ↑I - (-(↑K * 10) + ↑i) = -(↑K * 332) + (↑I + ↑K * 342 - ↑i) -/ ring
  generalize I + 342 * K - i = n at ey
  --> n : ℤ;  ey : y = -332 + ↑n * (1 / ↑K)
  have en : n = (y + 332) * K := by rw [ey]; field_simp; /-> ⊢ ↑n = -(332 * ↑K) + ↑n + 332 * ↑K -/ ring
  lift n to ℕ using by rify; /-> ⊢ 0 ≤ ↑n -/ nlinarith
  --> n : ℕ;  ey : y = -332 + ↑↑n * (1 / ↑K);  en : ↑↑n = (y + 332) * ↑K
  rw [ind_pos ⟨n, by rify at en ⊢; nlinarith, ey⟩, one_mul, muOf_apply]
  --> ⊢ (∑ j ∈ range 43008, muK k j * ↑(jit K j) fun φ => ind (x' - { k := k, j := j, φ := φ }.φ = y)) * (1 + eY) ≤ 1 / ↑K * cY * …
  have A := (fine_of F_jit.1).conv_le vd vJ0 (-4) (ek k * yH) a.φ 43008
  --> A : ∑ k_1 ∈ range 43008, 1 / 1024 * Gs (vK + v1 - vJ) (-4 + ↑k_1 * (1 / 1024) - ↑(ek k) * yH) * Gs vJ (a.φ - (-4 + ↑k_1 * (1 / 1024))) ≤ Gs (vK + v1 - vJ + vJ) (a.φ - ↑(ek k) * yH) * (1 + eY)
  have cv {t} (l : -313 ≤ t) (u : t ≤ 43) : Cover _ y0 yH nY t := ⟨(cover_iff.1 F_sites.2.2.1).1.trans l, by linarith [(cover_iff.1 F_sites.2.2.2).2]⟩
  --> cv : ∀ {t : ℝ}, -313 ≤ t → t ≤ 43 → Cover (vK * v1 / (vK + v1)) y0 yH nY t
  have B := (fine_of F_sites.1).conv_ge vK0 v10 (a := x - ek k * yH) (b := y) (cv (by linarith) (by linarith)) (cv (by linarith) (by linarith))
  --> B : Gs (vK + v1) (y - (x - ↑(ek k) * yH)) * (1 - eY) ≤ ∑ k_1 ∈ range nY, yH * Gs vK (y0 + ↑k_1 * yH - (x - ↑(ek k) * yH)) * Gs v1 (y - (y0 + ↑k_1 * yH))
  have C : Gs (vK + v1) (a.φ - ek k * yH) ≤ (1 + eY) * Gs (vK + v1) (y - (x - ek k * yH)) := by
    grw [← ex, Gs, Gs, ← mul_div_assoc, ← exp_add, show 100 / (vK + v1) * |x' - x| = 200 * |x' - x| / (2 * (vK + v1)) by field_simp; ring, ← add_div]
    --> ⊢ rexp (-(a.φ - ↑(ek k) * yH) ^ 2 / (2 * (vK + v1))) / √(2 * π * (vK + v1)) ≤ rexp ((200 * |x' - x| + -(y - (x - ↑(ek k) * yH)) ^ 2) / (2 * (vK + v1))) / √(2 * π * (vK + v1))
    gcongr; rw [← e]; /-> ⊢ -(a.φ - ↑(ek k) * yH) ^ 2 ≤ 200 * |x' - x| + -(x' - a.φ - (x - ↑(ek k) * yH)) ^ 2 -/ cases abs_cases (x' - x) <;> nlinarith
  simp only [show ∀ j : ℕ, y0 + j * yH - (x - ek k * yH) = ys (j + ek k) - x from fun j => by simp [ys]; ring] at B
  --> B : … ≤ ∑ x_1 ∈ range nY, yH * Gs vK (ys (x_1 + ek k) - x) * Gs v1 (y - (y0 + ↑x_1 * yH))
  simp only [← ys.eq_1] at B
  --> B : … ≤ ∑ x_1 ∈ range nY, yH * Gs vK (ys (x_1 + ek k) - x) * Gs v1 (y - ys x_1)
  grw [sub_add_cancel, C] at A
  --> A : … ≤ (1 + eY) * Gs (vK + v1) (y - (x - ↑(ek k) * yH)) * (1 + eY)
  grw [← B, sum_le_sum (g := fun j : ℕ => 1 / K * (1 / 1024 * Gs (vK + v1 - vJ) (-4 + j * (1 / 1024) - ek k * yH) * Gs vJ (a.φ - (-4 + j * (1 / 1024))))) fun j _ => ?_,
    ← mul_sum, A, cY]
  --> ⊢ 1 / ↑K * ((1 + eY) * Gs (vK + v1) (y - (x - ↑(ek k) * yH)) * (1 + eY)) * (1 + eY) ≤ 1 / ↑K * ((1 + eY) ^ 3 / (1 - eY)) * (Gs (vK + v1) (y - (x - ↑(ek k) * yH)) * (1 - eY))
  · field_simp; /-> ⊢ Gs (vK + v1) (y - (x - ↑(ek k) * yH)) ≤ Gs (vK + v1) (y - (x - ↑(ek k) * yH)) -/ rfl
  --> j : ℕ;  x✝ : j ∈ range 43008
  --> ⊢ (muK k j * …) ≤ 1 / ↑K * (1 / 1024 * Gs (vK + v1 - vJ) (-4 + ↑j * (1 / 1024) - ↑(ek k) * yH) * Gs vJ (a.φ - (-4 + ↑j * (1 / 1024))))
  simp only [← e, sub_right_inj]
  --> ⊢ (muK k j * ↑(jit K j) fun φ => ind (φ = a.φ)) ≤ …
  have := muK_nonneg k j
  --> this : 0 ≤ muK k j
  grw [← FM.pt, p, jit, h.pt_dg, ind_le, one_mul, mul_left_comm]; /-> ⊢ 1 / ↑K * (muK k j * Gs vJ (-10 + ↑i * (1 / ↑K) - phi j)) ≤ 1 / ↑K * (… * Gs vJ (-10 + ↑i * (1 / ↑K) - (-4 + ↑j * (1 / 1024)))) -/ rfl

/-- An inequality at each site gives one at each point of the fine lattice. -/
lemma dom {Ω : Type} (O : FM Ω) (x x' : Ω → ℝ) (u : ℕ → Ω → ℝ) (r : ℕ → ℝ) (hO : ∀ o ∈ O, Sent K (x o) (x' o) ∧ ∀ k < nE, 0 ≤ u k o) (r0 : ∀ i < nC, 0 ≤ r i)
    (l : ∀ j < nY, cY * ∑ k ∈ range nE, eW k * O (fun o => Gs vK (ys (j + ek k) - x o) * u k o) ≤ ∑ i ∈ range nC, r i * gY j i) (y) :
    mu K (fun m => O fun o => ind (x' o - m.φ = y) * u m.k o) ≤ ∑ i ∈ range nC, r i * (cmpK K i).pt y := …  -- left out, as it's much like another proof
end KOK

lemma window_le (t : ℝ) : ∑ k ∈ range nE, eW k * Gs vK (t + ek k * yH) ≤ wS := by
  rcases (range nE).eq_empty_or_nonempty with e | e
  --> e : range nE = ∅
  · simp [e, F_em.2.le]
  --> e : (range nE).Nonempty
  set u := max 0 (min (-t) 40) with hu
  have a := Nat.floor_le (a := 256 * u) (by positivity); have b := Nat.lt_floor_add_one (256 * u)
  --> a : ↑⌊256 * u⌋₊ ≤ 256 * u;  b : 256 * u < ↑⌊256 * u⌋₊ + 1
  refine le_trans (sum_le_sum fun j n => mul_le_mul_of_nonneg_left (Gs_anti F_var.1 (sq_le_sq.2 ?_)) (em_nonneg n))
    ((F_em.1 0 (by simp at e; omega)).2.2.2 ⌊256 * u⌋₊ (by norm_num; rify; /-> ⊢ ↑⌊256 * u⌋₊ < 10241 -/ linarith [show u ≤ 40 by simp [u]]))
  --> j : ℕ;  n : j ∈ range nE
  --> ⊢ |max (|↑(ek j) * yH - ↑⌊256 * u⌋₊ / 256| - 1 / 256) 0| ≤ |t + ↑(ek j) * yH|
  have := (F_em.1 j (mem_range.1 n)).2.1; have := mul_nonneg (ek j).cast_nonneg yH_pos.le
  --> this✝ : ↑(ek j) * yH ≤ 40;  this : 0 ≤ ↑(ek j) * yH
  generalize (⌊256 * u⌋₊ : ℝ) = i, ek j * yH = c at *; clear_value u; /-> i c : ℝ;  a : i ≤ 256 * u;  b : 256 * u < i + 1;  this✝ : c ≤ 40;  this : 0 ≤ c  ⊢ |max (|c - i / 256| - 1 / 256) 0| ≤ |t + c| -/ grind

def kern (c : ℕ → ℝ) (j : ℕ) (x : ℝ) := ∑ k ∈ range nE, eW k * c k * Gs vK (ys (j + ek k) - x)
lemma kern_le {c : ℕ → ℝ} (l : ∀ k < nE, 0 ≤ c k ∧ c k ≤ 1) (j x) : 0 ≤ kern c j x ∧ kern c j x ≤ wS := by
  refine ⟨sum_nonneg ?_, (sum_le_sum ?_).trans (window_le (ys j - x))⟩ <;> intro k m <;> have := em_nonneg m <;> obtain ⟨a, b⟩ := l k (mem_range.1 m)
  --> k : ℕ;  m : k ∈ range nE;  this : 0 ≤ eW k;  a : 0 ≤ c k;  b : c k ≤ 1
  --> ⊢ 0 ≤ eW k * c k * Gs vK (ys (j + ek k) - x)
  exacts [by positivity, by grw [b]; simp [ys]; ring_nf; /-> ⊢ eW k * Gs vK (y0 + ↑j * yH + ↑(ek k) * yH - x) ≤ eW k * Gs vK (y0 + ↑j * yH + ↑(ek k) * yH - x) -/ rfl]
lemma ana_kern {c : ℕ → ℝ} {R} (l : ∀ k < nE, 0 ≤ c k ∧ c k ≤ 1) (j) : AnaB R (exp (R ^ 2 / (2 * vK)) * wS) (kern c j) :=
  (Ana.sum (range nE) fun k m => (Ana.const' (mul_nonneg (em_nonneg m) (l k (mem_range.1 m)).1)).mul (.gauss F_var.1 (ys (j + ek k)))).mono
    (by simp [kern, Gs_comm vK _ (ys _)]) fun x => by grw [← (kern_le l j x).2]; /-> ⊢ ∑ i ∈ range nE, eW i * c i * (rexp (R ^ 2 / (2 * vK)) * Gs vK (x - ys (j + ek i))) ≤ rexp (R ^ 2 / (2 * vK)) * kern c j x -/ simp [kern, Gs_comm vK _ (ys _), mul_sum, mul_left_comm]

namespace NuOK
variable (h : NuOK ν) {g : ℝ → ℝ} {c : ℝ}
include h
lemma one (p : 0 < c) (a : AnaB RR (MM * c) g) (b : ∀ t, |g t| ≤ c) : |ν g - ∑ m ∈ range nM, nu m * g (-lv (m0 + m))| ≤ c * tol2 := …  -- left out, as it's much like another proof
lemma two (p : 0 < c) (a : AnaB RR (MM * c) g) (b : ∀ t, |g t| ≤ c) :
    |ν (fun x => ν fun y => g (y + x)) - ∑ m ∈ range (2 * nM), nu2 m * g (hv m)| ≤ c * tol3 := …  -- left out, as it's much like another proof
lemma row (j) {c : ℕ → ℝ} (l : ∀ k < nE, 0 ≤ c k ∧ c k ≤ 1) : |ν (kern c j) - ∑ k ∈ range nE, eW k * c k * nuK (j + ek k)| ≤ wS * tol2 := by
  convert h.one F_em.2 ((ana_kern l j).le fun _ => mul_le_mul_of_nonneg_right F_var.2.2.2.2.2.2.2.1 F_em.2.le)
    fun x => (abs_of_nonneg (kern_le l j x).1).trans_le (kern_le l j x).2 using 3
  --> ⊢ ∑ k ∈ range nE, eW k * c k * nuK (j + ek k) = ∑ m ∈ range nM, nu m * kern c j (-lv (m0 + m))
  simp only [nuK, kern, mul_sum]; rw [sum_comm]; congr! 2; /-> a✝¹ : x✝¹ ∈ range nM;  a✝ : x✝ ∈ range nE  ⊢ eW x✝ * c x✝ * (nu x✝¹ * gs vK (ys (j + ek x✝) - -lv (m0 + x✝¹))) = nu x✝¹ * (eW x✝ * c x✝ * Gs vK (ys (j + ek x✝) - -lv (m0 + x✝¹))) -/ exact mul_left_comm ..
lemma site {j} (l : j < nY) : (1 + eY) * cY * ν (kern 1 j) ≤ lamY j := by
  have := eY_pos; have := cY_pos
  --> this✝ : 0 < eY;  this : 0 < cY
  grw [← F_sup j l, sub_le_iff_le_add'.1 (le_of_abs_le (h.row j (c := 1) (by simp)))]; /-> ⊢ (1 + eY) * cY * (∑ k ∈ range nE, eW k * 1 k * nuK (j + ek k) + wS * tol2) ≤ (1 + eY) * cY * (∑ k ∈ range nE, eW k * nuK (j + ek k) + wS * tol2) -/ simp

-- Left out here: 121 repetitive declarations (iter, Comm, symm, …, spread).
end NuOK
end
noncomputable section
open Finset Real Classical
namespace St
/-- What has been explored: slots and edges, used vertices, the number of used trials, and edges that still need their other end. -/
@[ext] structure Om (I C G V : Type) where
  st : St I C G
  used : Multiset V
  spent : ℕ
  req : Multiset (C × (I → G))
variable {I C G V ι : Type} [CommMonoid G] [Fintype I] [Fintype V] [DecidableEq V] [Fintype ι]
@[simps] instance omMul : Mul (Om I C G V) := ⟨fun a b => ⟨a.1 * b.1, a.2 + b.2, a.3 + b.3, a.4 + b.4⟩⟩
@[simps] instance omOne : One (Om I C G V) := ⟨⟨1, 0, 0, 0⟩⟩
instance omMon : CommMonoid (Om I C G V) where
  mul_assoc _ _ _ := by ext1 <;> simp [mul_assoc, add_assoc]
  mul_comm _ _ := by ext1 <;> simp [mul_comm, add_comm]
  one_mul _ := by ext1 <;> simp
  mul_one _ := by ext1 <;> simp
def ask (f : St I C G → ℝ) (r : C × (I → G)) := D r.1 fun u s => f (put s (r.2 u))
lemma ask_put (f : St I C G → ℝ) (r g) : ask (fun s => f (put s g)) r = fun s => ask f r (put s g) := by
  ext; simp only [ask, D, pick_put, rm_put]; /-> x✝ : St I C G  ⊢ (↑(pick (some r.1) x✝) fun v => f (((rm (some r.1) v x✝).put (r.2 v)).put g)) = ↑(pick (some r.1) x✝) fun v => f (((rm (some r.1) v x✝).put g).put (r.2 v)) -/ simp only [put, mul_right_comm]
lemma ask_D (k : I → St I C G → ℝ) (r c) : ask (D c k) r = D c fun u => ask (k u) r := funext fun _ => D_comm fun v u s => k u (put s (r.2 v))
instance askComm : RightCommutative (ask (I := I) (C := C) (G := G)) := ⟨fun f a b => by rw [ask.eq_1 f, ask_D]; simp only [ask_put]; /-> ⊢ (D (some a.1) fun u s => ask f b (s.put (a.2 u))) = ask (ask f b) a -/ rfl⟩

section
variable (A : V → C → FM (I × (ι → I × C))) (B : C → FM (C × (I → I → G))) (T : C → (I → G) → FM (Om I C G V))
def edgeT (x : I × C) : FM (Om I C G V) := ((B x.2).bind fun e => (T e.1 (e.2 x.1)).map (⟨1, 0, 1, 0⟩ * ·)).trial
def vertT (c : C) : FM (I × Om I C G V) :=
  (FM.unif univ).bind fun v => (A v c).bind fun x => (∏ i, edgeT B T (x.2 i)).map (x.1, ⟨1, {v}, 0, 0⟩ * ·)
def tree : ℕ → C → (I → G) → FM (Om I C G V)
  | 0, c, o => .pure ⟨1, 0, 0, {(c, o)}⟩
  | d + 1, c, o => (vertT A B (tree d) c).map fun x => x.2 * ⟨put 1 (o x.1), 0, 0, 0⟩
end

structure Sz (r : ℝ) (a : Om I C G V) : Prop where
  used : a.used.card ≤ r
  spent : a.spent ≤ r
  req : 2 * a.req.card ≤ r
  st : ∀ x : C, cnt x a.st ≤ r
variable {a b w : Om I C G V} {r r' R R' N ρ z : ℝ} {M : ℕ} {μ ν : FM (Om I C G V)} {φ : Om I C G V → ℝ}
lemma Sz.le (h : Sz r a) (l : r ≤ r') : Sz r' a := ⟨h.1.trans l, h.2.trans l, h.3.trans l, fun x => (h.4 x).trans l⟩
lemma Sz.nn (h : Sz r a) : 0 ≤ r := le_trans (by simp) h.2
lemma Sz.mul (h : Sz r a) (k : Sz r' b) : Sz (r + r') (a * b) :=
  ⟨by simpa using add_le_add h.1 k.1, by simpa using add_le_add h.2 k.2, by simpa [mul_add] using add_le_add h.3 k.3,
    fun x => cnt_mul.trans_le (add_le_add (h.4 x) (k.4 x))⟩
lemma Sz.near (h : Sz z a) (c : Fintype.card V = z ^ 2) : Near z M z a.used.toFinsetᶜ (M - a.spent) a.st :=
  ⟨by grw [← c, ← h.1, ← Multiset.toFinset_card_le, ← Nat.cast_add, card_compl_add_card], M.sub_le _, by grw [← h.2]; norm_cast; omega, h.4⟩
lemma sz_one : Sz 0 (1 : Om I C G V) := by constructor <;> simp
lemma sz_slot (u c) : Sz 1 (⟨slot u c, 0, 0, 0⟩ : Om I C G V) := by constructor <;> simp [cnt_slot]

structure Ap (φ : Om I C G V → ℝ) (z R : ℝ) (a : Om I C G V) (μ : FM (Om I C G V)) : Prop where
  pr : μ.Pr
  sz : Sz R a
  mem : ∀ b ∈ μ, Sz R b
  near : ∀ w, Sz (z - 2 - R) w → |φ (w * a) - μ fun b => φ (w * b)| ≤ R / z
lemma Sz.ap (h : Sz R a) (p : 0 < z) : Ap φ z R a (.pure a) := ⟨FM.pr_pure _, h, by simpa, by simp [div_nonneg h.nn p.le]⟩
lemma Ap.mul (h : Ap φ z R a μ) (k : Ap φ z R' b ν) : Ap φ z (R + R') (a * b) (μ * ν) :=
  ⟨h.1.mul k.1, h.2.mul k.2, FM.all_bind fun _ m => FM.all_map fun _ n => (h.3 _ m).mul (k.3 _ n), fun w s => by
    --> ⊢ |φ (w * (a * b)) - ↑(μ * ν) fun b => φ (w * b)| ≤ (R + R') / z
    have := h.4 _ ((s.mul k.2).le (by linarith))
    --> this : |φ (w * b * a) - ↑μ fun b_1 => φ (w * b * b_1)| ≤ R / z
    simp only [FM.mul_apply, ← mul_assoc, mul_right_comm w b, add_div] at this ⊢
    --> this : |φ (w * a * b) - ↑μ fun b_1 => φ (w * b_1 * b)| ≤ R / z
    --> ⊢ |φ (w * a * b) - ↑μ fun a => ↑ν fun b => φ (w * a * b)| ≤ R / z + R' / z
    exact near_trans this (h.1.sub fun _ m => k.4 _ ((s.mul (h.3 _ m)).le (by linarith)))⟩
lemma Ap.prod {a : ι → Om I C G V} {μ : ι → _} (p : 0 < z) (h : ∀ i, Ap φ z R (a i) (μ i)) (s : Finset ι) : Ap φ z (∑ _ ∈ s, R) (∏ i ∈ s, a i) (∏ i ∈ s, μ i) := by
  induction s using Finset.cons_induction with
  --> ⊢ Ap φ z (∑ x ∈ ∅, R) (∏ i ∈ ∅, a i) (∏ i ∈ ∅, μ i)
  | empty => exact sz_one.ap p
  --> i : ι;  h✝ : i ∉ s;  k : Ap φ z (∑ x ∈ s, R) (∏ i ∈ s, a i) (∏ i ∈ s, μ i)
  --> ⊢ Ap φ z (∑ x ∈ cons i s h✝, R) (∏ i ∈ cons i s h✝, a i) (∏ i ∈ cons i s h✝, μ i)
  | cons i s _ k => simpa only [sum_cons, prod_cons] using (h i).mul k

variable {P : V → FM (St I C G)} {q : FM (Node I C G)} {Cs : Finset C} {Λ : C → ℝ} {f : St I C G → ℝ} {k : I → St I C G → ℝ}
  {A : V → C → FM (I × (ι → I × C))} {B : C → FM (C × (I → I → G))} {T : C → (I → G) → FM (Om I C G V)} {c : C}
def val (P : V → FM (St I C G)) (q M) (f : St I C G → ℝ) (w : Om I C G V) := law P q w.used.toFinsetᶜ (M - w.spent) w.st (w.req.foldl ask f)
lemma Adm.ask (h : Adm 2 f) (s : Sz (z - 2) w) : Adm z (w.req.foldl St.ask f) := by
  refine .mono (r := 2 + 2 * w.req.card) ?_ (by linarith [s.3])
  --> ⊢ Adm (2 + 2 * ↑w.req.card) (Multiset.foldl St.ask f w.req)
  induction w.req using Multiset.induction with
  --> ⊢ Adm (2 + 2 * ↑(Multiset.card 0)) (Multiset.foldl St.ask f 0)
  | empty => simpa
  --> r : C × (I → G);  s : Multiset (C × (I → G));  i : Adm (2 + 2 * ↑s.card) (Multiset.foldl St.ask f s)
  --> ⊢ Adm (2 + 2 * ↑(r ::ₘ s).card) (Multiset.foldl St.ask f (r ::ₘ s))
  | cons r s i => rw [← Multiset.singleton_add, add_comm _ s, Multiset.foldl_add]; /-> ⊢ Adm (2 + 2 * ↑(s + {r}).card) (Multiset.foldl St.ask (Multiset.foldl St.ask f s) {r}) -/ exact (Adm.D (fun _ => i.put _) _).mono (by simp; /-> ⊢ 2 + 2 * ↑s.card + 2 ≤ 2 + 2 * (↑s.card + 1) -/ linarith)
lemma val_abs (h : Adm 2 f) (s : Sz (z - 2) w) (U m t) : |law P q U m t (w.req.foldl ask f)| ≤ (law P q U m t).mass := FM.abs_le _ fun _ _ => (h.ask s).b _
lemma fold_D (s : Multiset _) : s.foldl ask (D c k) = D c fun u => s.foldl ask (k u) := by
  induction s using Multiset.induction generalizing k <;> simp [ask_D, *]
lemma val_put (g) : val P q M f (w * ⟨put 1 g, 0, 0, 0⟩) = val P q M (fun s => f (put s g)) w := by
  have (s : Multiset _) : s.foldl ask (fun s => f (put s g)) = fun t => s.foldl ask f (put t g) := by
    induction s using Multiset.induction generalizing f <;> simp [ask_put, *]
  simp [val, law, this, ← central_runs.put]; congr! 4; /-> x✝ : St I C G  ⊢ w.st * put 1 g * x✝ = (w.st * x✝).put g -/ ext <;> simp [mul_right_comm]

/-- `A v c` is the rest of vertex `v` given a slot of class `c`, and `B c` the edge that takes such a slot. -/
structure Palm (P : V → FM (St I C G)) (q Cs Λ N ρ z M) (A : V → C → FM (I × (ι → I × C))) (B : C → FM (C × (I → I → G))) : Prop
    extends Sys P q Cs Λ N ρ z M where
  r0 : 0 < ρ
  vert : ∀ c ∈ Cs, ∀ v (F : I → _ → ℝ), P v (fun t => ∑ u, num c t u * F u (rm c u t)) = Λ c * A v c fun x => F x.1 (∏ i, slot (x.2 i).1 (x.2 i).2)
  edge : ∀ c ∈ Cs, ∀ F : _ → ℝ, M * sym q (fun e => ind (e.c = c) * F e) = z ^ 2 * Λ c * B c fun e => F ⟨c, e.1, e.2⟩
  okA : ∀ c ∈ Cs, ∀ v, (A v c).Pr ∧ ∀ x ∈ A v c, ∀ i, (x.2 i).2 ∈ Cs
  okB : ∀ c ∈ Cs, (B c).mass ≤ 1 ∧ ∀ e ∈ B c, e.1 ∈ Cs
def rad (n e R : ℝ) := e + (1 + n * (e + (1 + R)))
namespace Palm
variable (h : Palm P q Cs Λ N ρ z M A B)
include h
lemma cancel (m : c ∈ Cs) {x y : ℝ} (l : |z ^ 2 * Λ c * x - z ^ 2 * Λ c * y| ≤ 120 * (N * z)) : |x - y| ≤ 120 * N / ρ / z := by
  obtain ⟨_, _, _⟩ := h.pos
  --> left✝¹ : 0 < N;  left✝ : 0 < z;  right✝ : 0 < ↑M
  have := h.r0
  --> this : 0 < ρ
  have e : ρ ≤ Λ c := sub_nonneg.1 <| nonneg_of_mul_nonneg_right ((mul_nonneg M.cast_nonneg (h.use c).1).trans (h.gap c m)) (by positivity)
  grw [← mul_sub, abs_mul, ← le_abs_self (_ * _), ← e] at l
  --> l : z ^ 2 * ρ * |x - y| ≤ 120 * (N * z)
  field_simp at l ⊢; /-> l : z * ρ * |x - y| ≤ 120 * N  ⊢ z * ρ * |x - y| ≤ 120 * N -/ linarith
lemma ap_edge (hf : Adm 2 f) (R0 : 0 ≤ R) (t : ∀ c ∈ Cs, ∀ o, Ap (val P q M f) z R ⟨1, 0, 0, {(c, o)}⟩ (T c o)) (m : c ∈ Cs) (u) :
    Ap (val P q M f) z (120 * N / ρ + (1 + R)) ⟨slot u c, 0, 0, 0⟩ (edgeT B T (u, c)) := by
  obtain ⟨_, z0, _⟩ := h.pos
  --> left✝ : 0 < N;  z0 : 0 < z;  right✝ : 0 < ↑M
  have e0 : 0 ≤ 120 * N / ρ := by have := h.r0; /-> this : 0 < ρ -/ positivity
  have t (e) (n : e ∈ B c) := (Sz.ap (R := 1) (a := ⟨1, 0, 1, 0⟩) (by constructor <;> simp) z0).mul (t _ ((h.okB c m).2 e n) (e.2 u))
  --> t : ∀ e ∈ B c, Ap (val P q M f) z (1 + R) ({ st := 1, used := 0, spent := 1, req := 0 } * { st := 1, used := 0, spent := 0, req := {(e.1, e.2 u)} }) (FM.pure { st := 1, used := 0, spent := 1, req := 0 } * T e.1 (e.2 u))
  have l : ((B c).bind fun e => (T e.1 (e.2 u)).map (⟨1, 0, 1, 0⟩ * ·)).mass ≤ 1 := FM.sub_le (μ := B c) (h.okB c m).1 zero_le_one fun e n => (t e n).1.1.le
  refine ⟨FM.pr_trial l, (sz_slot ..).le (by linarith), fun b n => (FM.mem_trial n).elim
    (FM.all_bind (fun e n b i => ((t e n).3 b i).le (by linarith)) b) fun e => e ▸ sz_one.le (by linarith), fun w s => ?_⟩
  --> w : Om I C G V;  s : Sz (z - 2 - (120 * N / ρ + (1 + R))) w
  --> ⊢ |val P q M f (w * …) - ↑(edgeT B T (u, c)) fun b => val P q M f (w * b)| ≤ (120 * N / ρ + (1 + R)) / z
  have := h.stepB ((s.le (by linarith)).near h.card) (hf.ask (s.le (by linarith))) u c
  --> this : |z ^ 2 * Λ c * ↑(law P q w.used.toFinsetᶜ (M - w.spent) (slot u (some c) * w.st)) (Multiset.foldl ask f w.req) - ((z ^ 2 * Λ c - ↑M * ↑q (uses c)) * ↑(law P q w.used.toFinsetᶜ (M - w.spent) w.st) (Multiset.foldl ask f w.req) + ↑M * ↑(sym q) fun e => ind (e.c = some c) * ↑(law P q w.used.toFinsetᶜ (M - w.spent - 1) w.st) (half u e (Multiset.foldl ask f w.req)))| ≤ 120 * (N * z)
  have e := h.edge c m fun _ => 1
  --> e : (↑M * ↑(sym q) fun e => ind (e.c = some c) * 1) = z ^ 2 * Λ c * ↑(B c) fun e => 1
  simp only [mul_one, sym_uses] at e
  --> e : ↑M * ↑q (uses c) = z ^ 2 * Λ c * ↑(B c) fun e => 1
  rw [edgeT, FM.trial_apply l, add_div]
  --> ⊢ |… - (val P q M f (w * 1) + ↑((B c).bind fun e => (T e.1 (e.2 u)).map fun x => { st := 1, used := 0, spent := 1, req := 0 } * x) fun a => val P q M f (w * a) - val P q M f (w * 1))| ≤ 120 * N / ρ / z + (1 + R) / z
  refine near_trans (b := val P q M f w + B c fun e => val P q M f (w * (⟨1, 0, 1, 0⟩ * ⟨1, 0, 0, {(e.1, e.2 u)}⟩)) - val P q M f w) (h.cancel m ?_) ?_
  --> ⊢ |z ^ 2 * Λ c * … - z ^ 2 * Λ c * (val P q M f w + ↑(B c) fun e => val P q M f (w * (… * { st := 1, used := 0, spent := 0, req := {(e.1, e.2 u)} })) - val P q M f w)| ≤ 120 * (N * z)
  · rw [e, h.edge c m] at this
    --> this : |… - ((z ^ 2 * Λ c - z ^ 2 * Λ c * ↑(B c) fun e => 1) * … + z ^ 2 * Λ c * ↑(B c) fun e => … (half u { c := some c, d := some e.1, obs := e.2 } (Multiset.foldl ask f w.req)))| ≤ 120 * (N * z)
    convert this using 3 <;> simp [val, mul_comm w.st, FM.sub, FM.const, Nat.sub_sub, half, ← Multiset.cons_zero, -Multiset.add_cons, ask]; ring
  --> ⊢ |(val P q M f w + ↑(B c) fun e => val P q M f (w * (… * { st := 1, used := 0, spent := 0, req := {(e.1, e.2 u)} })) - val P q M f w) - (val P q M f (w * 1) + ↑((B c).bind fun e => (T e.1 (e.2 u)).map fun x => { st := 1, used := 0, spent := 1, req := 0 } * x) …)| ≤ (1 + R) / z
  · rw [mul_one, add_sub_add_left_eq_sub, FM.bind_apply, ← FM.sub]
    --> ⊢ |↑(B c) fun a => val P q M f (w * (… * { st := 1, used := 0, spent := 0, req := {(a.1, a.2 u)} })) - val P q M f w - ↑((T a.1 (a.2 u)).map …) fun a => val P q M f (w * a) - val P q M f w| ≤ (1 + R) / z
    exact FM.sub_abs (h.okB c m).1 (by positivity) fun e n => by erw [FM.sub, (t e n).1.const, sub_sub_sub_cancel_right]; /-> e : C × (I → I → G);  n : e ∈ B c  ⊢ |val P q M f (w * (… * { st := 1, used := 0, spent := 0, req := {(e.1, e.2 u)} })) - ↑((T e.1 (e.2 u)).map …) fun a => val P q M f (w * a)| ≤ (1 + R) / z -/ exact (t e n).4 _ (s.le (by linarith))
lemma ap_vert (hk : ∀ u, Adm 2 (k u)) (R0 : 0 ≤ R) (t : ∀ f, Adm 2 f → ∀ c ∈ Cs, ∀ o, Ap (val P q M f) z R ⟨1, 0, 0, {(c, o)}⟩ (T c o)) (m : c ∈ Cs)
    (e : R' = rad (Fintype.card ι) (120 * N / ρ) R) : (vertT A B T c).Pr ∧ (∀ x ∈ vertT A B T c, Sz R' x.2) ∧ ∀ w, Sz (z - 2 - R') w →
      |val P q M (D c k) w - vertT A B T c fun x => val P q M (k x.1) (w * x.2)| ≤ R' / z := by
  obtain ⟨_, z0, _⟩ := h.pos
  --> left✝ : 0 < N;  z0 : 0 < z;  right✝ : 0 < ↑M
  have e0 : 0 ≤ 120 * N / ρ := by have := h.r0; positivity
  rw [rad] at e
  --> e : R' = 120 * N / ρ + (1 + ↑(Fintype.card ι) * (120 * N / ρ + (1 + R)))
  have e1 : 0 ≤ R' := by rw [e]; /-> ⊢ 0 ≤ 120 * N / ρ + (1 + ↑(Fintype.card ι) * (120 * N / ρ + (1 + R))) -/ positivity
  have t (v x) (n : x ∈ A v c) := Ap.prod z0 (fun i => h.ap_edge (hk x.1) R0 (t _ (hk _)) ((h.okA c m v).2 x n i) (x.2 i).1) univ
  --> t : ∀ (v : V), ∀ x ∈ A v c, Ap (val P q M (k x.1)) z (∑ x, (120 * N / ρ + (1 + R))) (∏ i, { st := slot (x.2 i).1 (some (x.2 i).2), used := 0, spent := 0, req := 0 }) (∏ i, edgeT B T ((x.2 i).1, (x.2 i).2))
  simp only [sum_const, card_univ, nsmul_eq_mul] at t
  --> t : ∀ (v : V), ∀ x ∈ A v c, Ap (val P q M (k x.1)) z (↑(Fintype.card ι) * (120 * N / ρ + (1 + R))) … …
  have : Nonempty V := Fintype.card_pos_iff.1 (by rify; rw [h.card]; positivity)
  have p := FM.pr_unif (univ_nonempty (α := V))
  --> p : (FM.unif univ).Pr
  have o (v) : Sz 1 (⟨1, {v}, 0, 0⟩ : Om I C G V) := by constructor <;> simp
  refine ⟨p.bind fun v _ => (h.okA c m v).1.bind fun x n => (t v x n).1.map _, FM.all_bind fun v _ => FM.all_bind fun x n => FM.all_map fun b i =>
    ((o v).mul ((t v x n).3 b i)).le (by linarith), fun w s => ?_⟩
  --> w : Om I C G V;  s : Sz (z - 2 - R') w
  simp only [vertT, FM.bind_apply, FM.map_apply, ← mul_assoc]
  --> ⊢ |val P q M (D (some c) k) w - ↑(FM.unif univ) fun a => ↑(A a c) fun a_1 => ↑(∏ i, edgeT B T (a_1.2 i)) fun a_2 => val P q M (k a_1.1) (w * { st := 1, used := {a}, spent := 0, req := 0 } * a_2)| ≤ R' / z
  rw [e, add_div]
  --> ⊢ … ≤ 120 * N / ρ / z + (1 + ↑(Fintype.card ι) * (120 * N / ρ + (1 + R))) / z
  refine near_trans (h.cancel m ?_) (p.sub fun v _ => (h.okA c m v).1.sub fun x n => ((t v x n).4 _ ((s.mul (o v)).le (by linarith))).trans (by gcongr ?_ / _; /-> v : V;  x✝ : v ∈ FM.unif univ;  x : I × (ι → I × C);  n : x ∈ A v c  ⊢ ↑(Fintype.card ι) * (120 * N / ρ + (1 + R)) ≤ 1 + ↑(Fintype.card ι) * (120 * N / ρ + (1 + R)) -/ simp))
  --> ⊢ |z ^ 2 * Λ c * val P q M (D (some c) k) w - z ^ 2 * Λ c * ↑(FM.unif univ) fun v => ↑(A v c) fun x => val P q M (k x.1) (w * { st := 1, used := {v}, spent := 0, req := 0 } * ∏ i, { st := slot (x.2 i).1 (some (x.2 i).2), used := 0, spent := 0, req := 0 })| ≤ 120 * (N * z)
  have s2 : Sz (z - 2) w := s.le (by linarith)
  have n : Near z M .. := (s.le (by linarith)).near h.card
  have := h.stepA n (fun u => ((hk u).ask s2).b) c
  --> this : |z ^ 2 * Λ c * ↑(law P q w.used.toFinsetᶜ (M - w.spent) w.st) (D (some c) fun u => Multiset.foldl ask (k u) w.req) - ∑ v ∈ w.used.toFinsetᶜ, ↑(P v) fun t => ∑ u, num (some c) t u * ↑(law P q (w.used.toFinsetᶜ.erase v) (M - w.spent) (w.st * rm (some c) u t)) (Multiset.foldl ask (k u) w.req)| ≤ 60 * (N * z)
  have i (a : ι → St I C G) (s) : ∏ i ∈ s, (⟨a i, 0, 0, 0⟩ : Om I C G V) = ⟨∏ i ∈ s, a i, 0, 0, 0⟩ := by
    clear * -; /-> this : Nonempty V -/ induction s using Finset.induction <;> ext1 <;> simp [*]
  rw [sum_congr rfl fun v _ => h.vert c m v fun u t => law P q (w.used.toFinsetᶜ.erase v) _ (w.st * t) (w.req.foldl ask (k u))] at this
  --> this : |… - ∑ v ∈ w.used.toFinsetᶜ, Λ c * ↑(A v c) fun x => ↑(law P q (w.used.toFinsetᶜ.erase v) (M - w.spent) (w.st * ∏ i, slot (x.2 i).1 (some (x.2 i).2))) (Multiset.foldl ask (k x.1) w.req)| ≤ 60 * (N * z)
  rw [FM.unif_apply, card_univ, h.card, mul_right_comm _ _ (_ / _), mul_div_cancel₀ _ (by positivity), mul_comm (∑ _, _), mul_sum]
  --> ⊢ |… - ∑ i, Λ c * ↑(A i c) fun x => val P q M (k x.1) (w * { st := 1, used := {i}, spent := 0, req := 0 } * …)| ≤ 120 * (N * z)
  simp [val, i, fold_D]
  --> ⊢ |z ^ 2 * Λ c * ↑(law P q w.used.toFinsetᶜ (M - w.spent) w.st) (D (some c) fun u => Multiset.foldl ask (k u) w.req) - ∑ x, Λ c * ↑(A x c) fun x_1 => ↑(law P q (w.used.toFinsetᶜ.erase x) (M - w.spent) (w.st * ∏ i, slot (x_1.2 i).1 (some (x_1.2 i).2))) (Multiset.foldl ask (k x_1.1) w.req)| ≤ 120 * (N * z)
  refine (near_trans this (near_subset (subset_univ _) _ fun v => (h.okA c m v).1.abs fun _ _ => (val_abs (hk _) s2 ..).trans h.law_le)).trans ?_
  --> ⊢ 60 * (N * z) + ∑ i ∈ univ \ w.used.toFinsetᶜ, |Λ c| ≤ 120 * (N * z)
  grw [← compl_eq_univ_sdiff, compl_compl, sum_const, nsmul_eq_mul, Multiset.toFinset_card_le, abs_of_nonneg (h.lam c).1, (h.lam c).2, s2.1]; /-> ⊢ 60 * (N * z) + (z - 2) * N ≤ 120 * (N * z) -/ nlinarith
omit h in
lemma rad_le [Nonempty ι] (e : 0 ≤ r) (d) : 2 ≤ (rad (Fintype.card ι) r)^[d] 2 :=
  Function.Iterate.rec (2 ≤ ·) le_rfl (fun R l => by grw [rad, ← Fintype.card_pos.nat_succ_le]; simp; all_goals linarith) d
variable [Nonempty ι]
lemma ap_tree (d) : ∀ f, Adm 2 f → ∀ c ∈ Cs, ∀ o, Ap (val P q M f) z ((rad (Fintype.card ι) (120 * N / ρ))^[d] 2) ⟨1, 0, 0, {(c, o)}⟩ (tree A B d c o) := by
  have s (r) : Sz 2 (⟨1, 0, 0, {r}⟩ : Om I C G V) := by constructor <;> simp
  have l := rad_le (ι := ι) (r := 120 * N / ρ) (by have := h.r0; have := h.pos.1; /-> this✝ : 0 < ρ;  this : 0 < N  ⊢ 0 ≤ 120 * N / ρ -/ positivity)
  --> l : ∀ (d : ℕ), 2 ≤ (rad (↑(Fintype.card ι)) (120 * N / ρ))^[d] 2
  induction d with
  --> ⊢ ∀ (f : St I C G → ℝ), Adm 2 f → ∀ c ∈ Cs, ∀ (o : I → G), Ap (val P q M f) z (…^[0] 2) … (tree A B 0 c o)
  | zero => exact fun _ _ _ _ _ => (s _).ap h.pos.2.1
  | succ d i =>
    --> i : ∀ (f : St I C G → ℝ), Adm 2 f → ∀ c ∈ Cs, ∀ (o : I → G), Ap (val P q M f) z ((rad (↑(Fintype.card ι)) (120 * N / ρ))^[d] 2) { st := 1, used := 0, spent := 0, req := {(c, o)} } (tree A B d c o)
    --> ⊢ ∀ (f : St I C G → ℝ), Adm 2 f → ∀ c ∈ Cs, ∀ (o : I → G), Ap (val P q M f) z (…^[d + 1] 2) … (tree A B (d + 1) c o)
    intro f a c m o
    --> f : St I C G → ℝ;  a : Adm 2 f;  c : C;  m : c ∈ Cs;  o : I → G
    obtain ⟨p, t, n⟩ := h.ap_vert (fun u => a.put (o u)) (two_pos.le.trans (l d)) i m (Function.iterate_succ_apply' ..)
    --> p : (vertT A B (tree A B d) c).Pr
    --> t : ∀ x ∈ vertT A B (tree A B d) c, Sz ((rad (↑(Fintype.card ι)) (120 * N / ρ))^[d.succ] 2) x.2
    --> n : ∀ (w : Om I C G V), Sz (z - 2 - (rad (↑(Fintype.card ι)) (120 * N / ρ))^[d.succ] 2) w → |val P q M (D (some c) fun u s => f (s.put (o u))) w - ↑(vertT A B (tree A B d) c) fun x => val P q M (fun s => f (s.put (o x.1))) (w * x.2)| ≤ (rad (↑(Fintype.card ι)) (120 * N / ρ))^[d.succ] 2 / z
    refine ⟨p.map _, (s _).le (l _), FM.all_map fun x m => ((t x m).mul (r' := 0) (by constructor <;> simp)).le (add_zero _).le, fun w s => ?_⟩
    --> w : Om I C G V;  s : Sz (z - 2 - (rad (↑(Fintype.card ι)) (120 * N / ρ))^[d + 1] 2) w
    --> ⊢ |val P q M f (w * …) - ↑(tree A B (d + 1) c o) fun b => val P q M f (w * b)| ≤ (rad (↑(Fintype.card ι)) (120 * N / ρ))^[d + 1] 2 / z
    simp only [tree, FM.map_apply, ← mul_assoc, val_put]
    --> ⊢ |… - ↑(vertT A B (tree A B d) c) fun a => val P q M (fun s => f (s.put (o a.1))) (w * a.2)| ≤ …
    convert n w s using 3; /-> ⊢ … = val P q M (D (some c) fun u s => f (s.put (o u))) w -/ simp [val, ← Multiset.cons_zero, ask]
theorem two {d : ℕ} {c' : C} (m : c ∈ Cs) (m' : c' ∈ Cs) (e : R = (rad (Fintype.card ι) (120 * N / ρ))^[d + 1] 2) (l : 2 * R + 3 ≤ z)
    {F : I → I → G → ℝ} (b : ∀ u v g, |F u v g| ≤ 1) : |law P q univ (M - 1) 1 (D c fun u => D (some c') fun v s => F u v s.g) -
      vertT A B (tree A B d) c fun x => vertT A B (tree A B d) c' fun y => val P q M (F x.1 y.1 ·.g) (⟨1, 0, 1, 0⟩ * x.2 * y.2)| ≤ R / z + R / z := by
  have r := rad_le (ι := ι) (r := 120 * N / ρ) (by have := h.r0; have := h.pos.1; positivity)
  --> r : ∀ (d : ℕ), 2 ≤ (rad (↑(Fintype.card ι)) (120 * N / ρ))^[d] 2
  have v {k : I → St I C G → ℝ} {c} (a : ∀ u, Adm 2 (k u)) (m : c ∈ Cs) := h.ap_vert (k := k) (T := tree A B d) a (two_pos.le.trans (r d)) (h.ap_tree d) m (e.trans (Function.iterate_succ_apply' ..))
  --> v : ∀ {k : I → St I C G → ℝ} {c : C}, (∀ (u : I), Adm 2 (k u)) → c ∈ Cs → (vertT A B (tree A B d) c).Pr ∧ (∀ x ∈ vertT A B (tree A B d) c, Sz R x.2) ∧ ∀ (w : Om I C G V), Sz (z - 2 - R) w → |val P q M (D (some c) k) w - ↑(vertT A B (tree A B d) c) fun x => val P q M (k x.1) (w * x.2)| ≤ R / z
  have a (u v) : Adm 0 fun s : St I C G => F u v s.g := adm_obs (b u v)
  have a' (u) := (Adm.D (a u) (some c')).mono (zero_add 2).le
  --> a' : ∀ (u : I), Adm 2 (D (some c') fun v s => F u v s.g)
  have n := (v a' m).2.2
  --> n : ∀ (w : Om I C G V), Sz (z - 2 - R) w → |val P q M (D (some c) fun u => D (some c') fun v s => F u v s.g) w - ↑(vertT A B (tree A B d) c) fun x => val P q M (D (some c') fun v s => F x.1 v s.g) (w * x.2)| ≤ R / z
  have s : Sz 1 (⟨1, 0, 1, 0⟩ : Om I C G V) := by constructor <;> simp
  have a2 (u v) := (a u v).mono (zero_le_two (α := ℝ))
  --> a2 : ∀ (u v : I), Adm 2 fun s => F u v s.g
  have r2 : 2 ≤ R := (r _).trans e.ge
  clear e r
  specialize n _ (s.le (by linarith only [l, r2]))
  --> n : |val P q M … { st := 1, used := 0, spent := 1, req := 0 } - ↑(vertT A B (tree A B d) c) fun x => val P q M … ({ st := 1, used := 0, spent := 1, req := 0 } * x.2)| ≤ R / z
  rw [val.eq_1 P q M (D _ _), Multiset.toFinset_zero, compl_empty, Multiset.foldl_zero] at n
  --> n : |↑(law P q univ (M - ….spent) ….st) (D (some c) fun u => D (some c') fun v s => F u v s.g) - ↑(vertT A B (tree A B d) c) fun x => val P q M (D (some c') fun v s => F x.1 v s.g) ({ st := 1, used := 0, spent := 1, req := 0 } * x.2)| ≤ R / z
  refine near_trans n (FM.Pr.sub (v a' m).1 fun x i => ?_)
  --> x : I × Om I C G V;  i : x ∈ vertT A B (tree A B d) c
  --> ⊢ |val P q M (D (some c') fun v s => F x.1 v s.g) (… * x.2) - ↑(vertT A B (tree A B d) c') fun y => val P q M (fun x_1 => F x.1 y.1 x_1.g) ({ st := 1, used := 0, spent := 1, req := 0 } * x.2 * y.2)| ≤ R / z
  exact (v (a2 x.1) m').2.2 _ ((s.mul ((v a' m).2.1 x i)).le (by linarith only [l]))
end Palm
lemma Sys.val_eq (h : Sys P q Cs Λ N ρ z M) (w) : ∃ μ : FM G, μ.mass ≤ 1 ∧ ∀ F, val P q M (F ·.g) w = μ F := by
  have (s : Multiset _) : ∃ K : St I C G → FM (St I C G), ∀ t, (K t).mass ≤ 1 ∧ ∀ f, s.foldl ask f t = K t f := by
    induction s using Multiset.induction with
    --> ⊢ ∃ K, ∀ (t : St I C G), (K t).mass ≤ 1 ∧ ∀ (f : St I C G → ℝ), Multiset.foldl ask f 0 t = ↑(K t) f
    | empty => exact ⟨.pure, by simp⟩
    | cons r s i =>
      --> r : C × (I → G)
      --> i : ∃ K, ∀ (t : St I C G), (K t).mass ≤ 1 ∧ ∀ (f : St I C G → ℝ), Multiset.foldl ask f s t = ↑(K t) f
      --> ⊢ ∃ K, ∀ (t : St I C G), (K t).mass ≤ 1 ∧ ∀ (f : St I C G → ℝ), Multiset.foldl ask f (r ::ₘ s) t = ↑(K t) f
      obtain ⟨K, i⟩ := i
      --> K : St I C G → FM (St I C G)
      --> i : ∀ (t : St I C G), (K t).mass ≤ 1 ∧ ∀ (f : St I C G → ℝ), Multiset.foldl ask f s t = ↑(K t) f
      exact ⟨fun t => (K t).bind fun t => (pick r.1 t).map fun u => put (rm r.1 u t) (r.2 u),
        fun t => ⟨FM.sub_bind (i t).1 fun _ => pick_le, fun f => by rw [Multiset.foldl_cons, (i t).2]; /-> t : St I C G;  f : St I C G → ℝ  ⊢ ↑(K t) (ask f r) = ↑((fun t => (K t).bind fun t => (pick (some r.1) t).map fun u => (rm (some r.1) u t).put (r.2 u)) t) f -/ rfl⟩⟩
  obtain ⟨K, i⟩ := this w.req
  --> K : St I C G → FM (St I C G)
  --> i : ∀ (t : St I C G), (K t).mass ≤ 1 ∧ ∀ (f : St I C G → ℝ), Multiset.foldl ask f w.req t = ↑(K t) f
  exact ⟨((law P q w.used.toFinsetᶜ (M - w.spent) w.st).bind K).map (·.g), FM.mass_map.trans_le (FM.sub_bind h.law_le fun t => (i t).1), fun F => FM.congr' (law ..) fun t => (i t).2 _⟩
end St

end
end

section -- U.Plant



/-! The laws of inputs and messages, when messages are sent with a little noise. -/
noncomputable section
open Finset Real Numerics Rg St

class Par extends FL where
  KK : ℕ
  nw : ℕ
  kok : KOK KK
  nw1 : (4 : ℝ) ≤ nw
  small : (nw / KK : ℝ) ≤ 1e-20
  smooth : exp (100 / (vK + v1) * (2 * (nw / KK))) ≤ 1 + eY
export Par (KK nw kok nw1)
irreducible_def NV : ℕ := 10 ^ 8 * NS
lemma NV_eq [FF] : (NV : ℝ) = 10 ^ 26 := by rw [NV_def, F_NS]; /-> ⊢ ↑(10 ^ 8 * 10 ^ 18) = 10 ^ 26 -/ norm_num
lemma NV_pos [FF] : (0 : ℝ) < NV := by norm_num [NV_eq]

abbrev Sl := Bool × ℝ
abbrev Cx := Bool × (Fin NV → Sl)
def itS (s : Sl) : Rg := it s.1 1 s.2
def stS {m} (y : Fin m → Sl) : Rg := DM * ∏ i, itS (y i)
def XX {m} (c : Bool × (Fin m → Sl)) : ℝ := X c.1 (stS c.2)
/-- What slot `i` sees when the root's input is `Y`. -/
def turn (c : Cx) (Y : ℝ) (i : Fin NV) : Cx := ((c.2 i).1, Function.update c.2 i (c.1, Y))
def coin : FM Bool := .unif univ
lemma pr_coin : coin.Pr := FM.pr_unif univ_nonempty
lemma coin_apply (f) : coin f = (f true + f false) / 2 := by simp [coin, FM.unif_apply]
@[simp] lemma mem_coin (b) : b ∈ coin := FM.mem_unif.2 (mem_univ _)

variable [Par] {x Y : ℝ} {c : Cx}
def eta : ℝ := nw / KK
lemma eta_pos : 0 < eta := div_pos (by linarith [nw1]) kok.pos
lemma eta_le : eta ≤ 1e-20 := Par.small
lemma K_eta : 1 / KK ≤ eta / 4 := by grw [eta, ← nw1]; ring_nf; /-> ⊢ (↑KK)⁻¹ ≤ (↑KK)⁻¹ -/ rfl
def tent (i : ℤ) : ℝ := max (nw - |(i : ℝ)|) 0
def tentZ : ℝ := ∑ i ∈ Icc (-nw : ℤ) nw, tent i ^ 2
lemma tentZ_ge : nw ^ 3 / 3 ≤ tentZ := by
  have (n : ℕ) : (n : ℝ) ^ 3 / 3 ≤ ∑ i ∈ range n, (n - i : ℝ) ^ 2 := by
    induction n with | zero => simp | succ n i => simp [sum_range_succ']; /-> i : ↑n ^ 3 / 3 ≤ ∑ i ∈ range n, (↑n - ↑i) ^ 2  ⊢ (↑n + 1) ^ 3 / 3 ≤ ∑ x ∈ range n, (↑n - ↑x) ^ 2 + (↑n + 1) ^ 2 -/ nlinarith [n.cast_nonneg (α := ℝ)]
  refine (this _).trans (le_trans ?_ (sum_le_sum_of_subset_of_nonneg (s := (range nw).map Nat.castEmbedding) (fun _ => by simp; omega) fun _ _ _ => sq_nonneg _))
  --> ⊢ ∑ i ∈ range nw, (↑nw - ↑i) ^ 2 ≤ ∑ i ∈ map Nat.castEmbedding (range nw), tent i ^ 2
  rw [sum_map]; /-> ⊢ ∑ i ∈ range nw, (↑nw - ↑i) ^ 2 ≤ ∑ x ∈ range nw, tent (Nat.castEmbedding x) ^ 2 -/ exact sum_le_sum fun i m => by simp [tent, (mem_range.1 m).le]
lemma tentZ_pos : 0 < tentZ := by grw [← tentZ_ge, ← nw1]; /-> ⊢ 0 < 4 ^ 3 / 3 -/ norm_num
def nz : FM ℤ := .on (Icc (-nw) nw) fun i => tent i ^ 2 / tentZ
lemma nz_apply (f) : nz f = ∑ i ∈ Icc (-nw : ℤ) nw, tent i ^ 2 / tentZ * f i := FM.on_apply fun _ _ => div_nonneg (sq_nonneg _) tentZ_pos.le
lemma pr_nz : nz.Pr := ⟨by simp [FM.mass, nz_apply, ← sum_div, ← tentZ.eq_1, tentZ_pos.ne']⟩
def nl (x : ℝ) (i : ℤ) : ℝ := rd KK (log x) + i / KK
lemma nl_near {i} (m : i ∈ nz) (x) : |nl x i - log x| ≤ 2 * eta := by
  have : |(i / KK : ℝ)| ≤ eta := by rw [abs_div, Nat.abs_cast, eta]; gcongr; /-> ⊢ |↑i| ≤ ↑nw -/ exact_mod_cast abs_le.2 (mem_Icc.1 (FM.mem_on.1 m).1)
  rw [abs_le] at *; rw [nl]; /-> this : -eta ≤ ↑i / ↑KK ∧ ↑i / ↑KK ≤ eta  ⊢ -(2 * eta) ≤ rd KK (log x) + ↑i / ↑KK - log x ∧ rd KK (log x) + ↑i / ↑KK - log x ≤ 2 * eta -/ constructor <;> linarith [kok.rd_le (log x), K_eta, eta_pos]

def lamb : FM ℝ := (2 / NV : ℝ) • (lamK KK).map exp + (1 - 2 / NV * (lamK KK).mass) • .pure 0
lemma lamb_apply (f) : lamb f = 2 / NV * lamK KK (f <| exp ·) + (1 - 2 / NV * (lamK KK).mass) * f 0 := by
  rw [lamb, FM.add_apply, FM.smul_apply (by positivity), FM.smul_apply (by rw [NV_eq]; linarith [kok.mass]), FM.map_apply, FM.pure_apply]
lemma pr_lamb : lamb.Pr := ⟨by simp [FM.mass, lamb_apply]⟩
lemma mem_lamb (m : Y ∈ lamb) : 0 ≤ Y ∧ Y ≤ exp 60 := by
  obtain ⟨-, y, k, rfl⟩ | ⟨-, rfl⟩ := by simpa only [lamb, FM.mem_add, FM.mem_smul, FM.mem_map, FM.mem_pure] using m
  --> y : ℝ;  k : y ∈ lamK KK;  m : rexp y ∈ lamb  ⊢ 0 ≤ rexp y ∧ rexp y ≤ rexp 60
  exacts [⟨exp_nonneg _, exp_le_exp.2 (kok.mem_lam y k)⟩, ⟨le_rfl, exp_nonneg _⟩]
lemma zero_lamb : (0 : ℝ) ∈ lamb := FM.mem_add.2 (.inr (by simp [NV_eq]; /-> ⊢ 2 / 10 ^ 26 * (lamK KK).mass < 1 -/ linarith [kok.mass]))
attribute [irreducible] lamb nz
def sls : FM Sl := coin.prod lamb
lemma pr_sls : sls.Pr := pr_coin.prod pr_lamb
def cxs : FM Cx := coin.prod (.pi fun _ => sls)
lemma pr_cxs : cxs.Pr := pr_coin.prod (FM.pr_pi fun _ => pr_sls)
lemma mem_cxs : c ∈ cxs ↔ ∀ i, (c.2 i).2 ∈ lamb := by simp [cxs, sls]
lemma mem_turn (m : c ∈ cxs) (k : Y ∈ lamb) (i) : turn c Y i ∈ cxs := by rw [mem_cxs] at *; dsimp [turn]; /-> m : ∀ (i : Fin NV), (c.2 i).2 ∈ lamb  ⊢ ∀ (i_1 : Fin NV), (Function.update c.2 i (c.1, Y) i_1).2 ∈ lamb -/ grind
lemma cxs_st (f : Bool → Rg → ℝ) : cxs (fun c => f c.1 (stS c.2)) = coin fun b => (sls.map itS ^ NV) fun v => f b (DM * v) :=
  coin.congr' fun b => (FM.pi_monoid (fun _ => pr_sls) (fun _ => itS) univ fun v => f b (DM * v)).trans (by simp)
lemma cxs_turn (i) (f : ℝ → Cx → ℝ) : (lamb fun Y => cxs fun c => f (c.2 i).2 (turn c Y i)) = lamb fun Y => cxs (f Y) := by
  have (f : ℝ → Cx → ℝ) : (lamb fun Y => cxs (f Y)) = FM.pi (fun _ => sls) fun y => sls fun r => sls fun s => f s.2 (s.1, Function.update y i r) := by
    rw [← FM.resample i pr_sls fun y => sls fun s => f s.2 (s.1, y), FM.swap (FM.pi _), cxs]; generalize FM.pi (fun _ : Fin NV => sls) = p; /-> p : FM (Fin NV → Sl)  ⊢ (↑lamb fun Y => ↑(coin.prod p) (f Y)) = ↑sls fun b => ↑p fun a => f b.2 (b.1, a) -/ simp only [sls, FM.prod_apply, FM.swap lamb coin]
  --> this : ∀ (f : ℝ → Cx → ℝ), (↑lamb fun Y => ↑cxs (f Y)) = ↑(FM.pi fun x => sls) fun y => ↑sls fun r => ↑sls fun s => f s.2 (s.1, Function.update y i r)
  rw [this, this]; /-> ⊢ (↑(FM.pi fun x => sls) fun y => ↑sls fun r => ↑sls fun s => f ((s.1, Function.update y i r).2 i).2 (turn (s.1, Function.update y i r) s.2 i)) = ↑(FM.pi fun x => sls) fun y => ↑sls fun r => ↑sls fun s => f s.2 (s.1, Function.update y i r) -/ exact FM.congr' _ fun y => by rw [FM.swap]; /-> y : Fin NV → Sl  ⊢ (↑sls fun b => ↑sls fun a => f ((b.1, Function.update y i a).2 i).2 (turn (b.1, Function.update y i a) b.2 i)) = … -/ simp [turn]
lemma rng_st {m} {y : Fin m → Sl} (h : ∀ i, (y i).2 ∈ lamb) : Rng m (stS y) := by
  induction m with
  --> y : Fin 0 → Sl;  h : ∀ (i : Fin 0), (y i).2 ∈ lamb  ⊢ Rng 0 (stS y)
  | zero => simpa [stS] using rng_DM
  --> i : ∀ {y : Fin m → Sl}, (∀ (i : Fin m), (y i).2 ∈ lamb) → Rng m (stS y);  y : Fin (m + 1) → Sl
  --> h : ∀ (i : Fin (m + 1)), (y i).2 ∈ lamb  ⊢ Rng (m + 1) (stS y)
  | succ m i => rw [stS, Fin.prod_univ_castSucc, ← mul_assoc]; /-> ⊢ Rng (m + 1) ((DM * ∏ i, itS (y i.castSucc)) * itS (y (Fin.last m))) -/ exact (i fun _ => h _).mul (mem_lamb (h _)).1 (mem_lamb (h _)).2 _
def nuX : FM ℝ := cxs.map XX
lemma pr_nuX : nuX.Pr := pr_cxs.map _
lemma XX_mem (m : c ∈ cxs) : XX c ∈ nuX := FM.mem_map.2 ⟨c, m, rfl⟩
lemma mem_nuX : ∀ x ∈ nuX, 0 < x ∧ InR (log x) := FM.all_map fun _ m => have r := rng_st (mem_cxs.1 m); ⟨r.sp.X _, r.inR NV_def.le _⟩
lemma tv_sls : FM.TV (sls.map itS ^ NV) (Side (lamK KK) true * Side (lamK KK) false) (2 / 10 ^ 14) := by
  obtain ⟨q, e⟩ : ∃ q : Bool → FM Rg, ∀ b f, q b f = (NV : ℝ)⁻¹ * lamK KK fun y => f (inp b y) :=
    ⟨fun b => (NV : ℝ)⁻¹ • (lamK KK).map (inp b), fun _ _ => by simp [FM.smul_apply]⟩
  have m (b) : (q b).mass = (NV : ℝ)⁻¹ * (lamK KK).mass := e ..
  have l := kok.mass; have p := (lamK KK).mass_nonneg
  --> l : (lamK KK).mass ≤ 40;  p : 0 ≤ (lamK KK).mass
  have o : (∑ b, q b).mass ≤ 1 := by simp [m, NV_eq]; /-> ⊢ (10 ^ 26)⁻¹ * (lamK KK).mass + (10 ^ 26)⁻¹ * (lamK KK).mass ≤ 1 -/ linarith
  have A := FM.tv_split univ q o NV
  --> A : ((∑ i, q i).trial ^ NV).TV (∏ i, (q i).trial ^ NV) (↑NV * (2 * (∑ i, q i).mass ^ 2))
  have B (b) : FM.TV ((q b).trial ^ NV) (Side (lamK KK) b) 4e-15 := by
    obtain ⟨n, u, v⟩ : ∃ n : ℕ, NV = n * NS ∧ (n : ℝ) = 10 ^ 8 := ⟨_, NV_def, by norm_num⟩
    have := (FM.tv_split (range n) (fun _ => q b) (by rw [FM.mass_sum]; simp [m, v, NV_eq]; linarith) NS).symm
    --> this : (∏ i ∈ range n, (q b).trial ^ NS).TV ((∑ i ∈ range n, q b).trial ^ NS) (↑NS * (2 * (∑ i ∈ range n, q b).mass ^ 2))
    rw [FM.mass_sum, prod_const, card_range, ← pow_mul', ← u, show ∑ _ ∈ range n, q b = slotQ (lamK KK) b by
      ext; rw [FM.sum_apply, slotQ_apply]; simp [e, NV_eq, NS_eq, v]; ring] at this
    --> this : ((q b).trial ^ NV).TV ((slotQ (lamK KK) b).trial ^ NS) (↑NS * (2 * (∑ i ∈ range n, (q b).mass) ^ 2))
    exact this.le (by simp [m, NV_eq, NS_eq, v]; /-> ⊢ 10 ^ 18 * (2 * (10 ^ 8 * ((10 ^ 26)⁻¹ * (lamK KK).mass)) ^ 2) ≤ 4e-15 -/ nlinarith)
  rw [Fintype.prod_bool, show (∑ b, q b).trial = sls.map itS by
    ext; rw [FM.trial_apply o]; simp [sls, coin_apply, lamb_apply, e, itS, inp, FM.sub, FM.const]; ring] at A
  --> A : (sls.map itS ^ NV).TV ((q true).trial ^ NV * (q false).trial ^ NV) (↑NV * (2 * (∑ i, q i).mass ^ 2))
  exact (A.trans ((B _).mul (B _) ((FM.pr_trial (by rw [m, NV_eq]; linarith)).pow _) (pr_side l _))).le (by simp [m, NV_eq]; /-> ⊢ 10 ^ 26 * (2 * ((10 ^ 26)⁻¹ * (lamK KK).mass + (10 ^ 26)⁻¹ * (lamK KK).mass) ^ 2) + (4e-15 + 4e-15) ≤ 2 / 10 ^ 14 -/ nlinarith)
lemma nuOK : NuOK (nuX.map log) := by
  refine ⟨pr_nuX.map _, FM.all_map fun x m => (mem_nuX x m).2, fun g a b => ?_⟩
  --> g : ℝ → ℝ;  a : AnaB RR MM g;  b : ∀ (t : ℝ), |g t| ≤ 1
  --> ⊢ |↑(nuX.map log) g - ∑ m ∈ range nM, nu m * g (-lv (m0 + m))| ≤ tol2
  erw [FM.map_apply, nuX, FM.map_apply, cxs_st fun b v => g (log (X b v)), ← pr_coin.const (∑ _ ∈ _, _), tol2, add_comm, Nat.cast_pow]
  --> ⊢ |(↑coin fun b => ↑(sls.map itS ^ NV) fun v => g (log (X b (DM * v)))) - ↑coin fun x => ∑ x ∈ range nM, nu x * g (-lv (m0 + x))| ≤ 2 / ↑10 ^ 14 + tol
  refine pr_coin.sub fun c _ => near_trans (tv_sls _ fun _ => b _) (le_trans (le_of_eq ?_) (kok.latOK.lawX a b))
  --> c : Bool;  x✝ : c ∈ coin
  --> ⊢ |(↑(Side (lamK KK) true * Side (lamK KK) false) fun v => g (log (X c (DM * v)))) - …| = |(↑(Side (lam (-332) (1 / ↑KK) (392 * KK)) true * Side (lam (-332) (1 / ↑KK) (392 * KK)) false) fun v => g (log (X true (DM * v)))) - ∑ m ∈ range nM, nu m * g (-lv (m0 + m))|
  rw [← lamK]
  --> ⊢ … = |(↑(Side (lamK KK) true * Side (lamK KK) false) fun v => g (log (X true (DM * v)))) - …|
  cases c <;> congr 2
  --> x✝ : false ∈ coin  ⊢ (… fun v => g (log (X false (DM * v)))) = … fun v => g (log (X true (DM * v)))
  rw [FM.mul_apply, FM.mul_apply, FM.swap, side_flip]; congr! 2
  --> x✝ : Rg
  --> ⊢ (↑(Side (lamK KK) true) fun a => g (log (X false (DM * (a * Rg.flip x✝))))) = ↑(Side (lamK KK) false) fun b => g (log (X true (DM * (x✝ * b))))
  rw [side_flip]; congr! 4; simp [X, DM, Dm, lpt]; ring

/-- An edge's mark, the message that comes along it, and the noise. -/
def inc3 : FM (Mark × ℝ × ℤ) := (mu KK).prod (nuX.prod nz)
def inY (e : Mark × ℝ × ℤ) : ℝ := exp (nl e.2.1 e.2.2 - e.1.φ)
lemma dom_pt (u : ℕ → ℝ → ℝ) (r : ℕ → ℝ) (h : ∀ x ∈ nuX, ∀ k < nE, 0 ≤ u k x) (r0 : ∀ i < nC, 0 ≤ r i)
    (l : ∀ j < nY, cY * nuX (fun x => kern (u · x) j (log x)) ≤ ∑ i ∈ range nC, r i * gY j i) (Y) :
    inc3 (fun e => ind (inY e = Y) * u e.1.k e.2.1) ≤ ∑ i ∈ range nC, r i * ((cmpK KK i).map exp).pt Y := by
  obtain p | p := le_or_gt Y 0
  --> p : Y ≤ 0
  · simp [inY, FM.pt, (p.trans_lt (exp_pos _)).ne']
  --> p : 0 < Y
  rw [← exp_log p]
  --> ⊢ (↑inc3 fun e => ind (inY e = rexp (log Y)) * u e.1.k e.2.1) ≤ ∑ i ∈ range nC, r i * ((cmpK KK i).map rexp).pt (rexp (log Y))
  simpa only [inc3, FM.prod_apply, inY, FM.pt, FM.map_apply, exp_eq_exp] using kok.dom (nuX.prod nz) (log ·.1) (fun e => nl e.1 e.2) (u · ·.1) r (fun e m => by
    --> e : ℝ × ℤ;  m : e ∈ nuX.prod nz  ⊢ Sent KK (log e.1) (nl e.1 e.2) ∧ ∀ k < nE, 0 ≤ u k e.1
    obtain ⟨a, b⟩ := FM.mem_prod.1 m
    --> a : e.1 ∈ nuX;  b : e.2 ∈ nz
    have := F_var.1; have := F_var.2.1
    --> this✝ : 0 < vK;  this : 0 < v1
    exact ⟨⟨(mem_nuX _ a).2, ⟨⌊log e.1 * KK⌋ + e.2, by simp [nl, rd, add_div]⟩, by linarith [nl_near b e.1, eta_le], by grw [nl_near b]; exact Par.smooth⟩, h _ a⟩)
    r0 (fun j m => by simpa [kern, pr_nz.const, FM.sum, mul_assoc, FM.cmul, mul_comm (u _ _)] using l j m) (log Y)
lemma inc3_le {f : ℝ → ℝ} (h : ∀ Y, 0 ≤ f Y) : inc3 (f <| inY ·) ≤ lamK KK (f <| exp ·) := by
  rw [← FM.map_apply, ← FM.map_apply (k := exp)]
  --> ⊢ ↑(inc3.map inY) f ≤ ↑((lamK KK).map rexp) f
  refine FM.le_of_pt fun Y => mul_le_mul_of_nonneg_right ?_ (h Y)
  --> Y : ℝ  ⊢ (inc3.map inY).pt Y ≤ ((lamK KK).map rexp).pt Y
  simpa only [FM.pt, FM.map_apply, mul_one, lamK, Lev.lam_apply, cmpK] using dom_pt (fun _ _ => 1) cm (by simp) (fun i m => (F_comp i m).1) (fun j m => le_trans
    (mul_le_mul_of_nonneg_right (by nlinarith [eY_pos, cY_pos]) (nuX.nonneg' fun _ => (kern_le (by simp) ..).1)) (nuOK.site m)) Y
lemma inc3_lamb {f : ℝ → ℝ} (h : ∀ Y, 0 ≤ f Y) : inc3 (f <| inY ·) ≤ NV / 2 * lamb f := by
  grw [inc3_le h, lamb_apply, NV_eq]; /-> ⊢ (↑(lamK KK) fun x => f (rexp x)) ≤ 10 ^ 26 / 2 * ((2 / 10 ^ 26 * ↑(lamK KK) fun x => f (rexp x)) + (1 - 2 / 10 ^ 26 * (lamK KK).mass) * f 0) -/ nlinarith [h 0, kok.mass]
lemma inc3_mu (f : Mark → ℝ) : inc3 (f ·.1) = mu KK f := by simp [inc3, pr_nz.const, pr_nuX.const]
lemma inc3_mass : inc3.mass ≤ 40 := (inc3_le (f := fun _ => 1) (by simp)).trans kok.mass
lemma mu_mass : (mu KK).mass ≤ 40 := (inc3_mu _).ge.trans inc3_mass
lemma mem_inc3 {e} : e ∈ inc3 ↔ e.1 ∈ mu KK ∧ e.2.1 ∈ nuX ∧ e.2.2 ∈ nz := by simp [inc3]
lemma inY_mem {e} (m : e ∈ inc3) : inY e ∈ lamb :=
  pos_of_mul_pos_right (lt_of_lt_of_le (FM.mem_map.2 ⟨e, m, rfl⟩) (inc3_lamb (f := (ind <| · = inY e)) (by simp))) (by positivity)

end
end

section -- U.Vert


/-! The planted model: what a country puts in the pool, and what an edge takes. -/
noncomputable section
open Finset Real Numerics Rg St Problem

def cl01 (t : ℝ) := max 0 (min t 1)
lemma cl01_mem (t) : cl01 t ∈ Set.Icc 0 1 := by simp [cl01]
lemma cl01_eq {t} (a : 0 ≤ t) (b : t ≤ 1) : cl01 t = t := by simp [cl01, *]
namespace FM
variable {α : Type} {μ ν : FM α} {t : ℝ} {f : α → ℝ}
def mx (t : ℝ) (μ ν : FM α) := mix (cl01 t) μ ν
lemma mx_apply : mx t μ ν f = (1 - cl01 t) * μ f + cl01 t * ν f := mix_apply (cl01_mem t)
lemma Pr.mx (a : μ.Pr) (b : ν.Pr) : (mx t μ ν).Pr := ⟨by simp [FM.mass, mx_apply, a.const, b.const]⟩
lemma mx_le {c} (a : μ f ≤ c) (b : ν f ≤ c) : mx t μ ν f ≤ c := mix_le (cl01_mem t) a b
lemma pi_insert {m} (i : Fin (m + 1)) (f) : pi (fun _ => μ) f = μ fun a => pi (fun _ => μ) fun y => f (i.insertNth a y) := by
  show _ = μ.bind (fun a => (pi fun _ => μ).map (i.insertNth (α := fun _ => α) a)) f
  --> ⊢ ↑(pi fun x => μ) f = ↑(μ.bind fun a => (pi fun x => μ).map (i.insertNth a)) f
  congr 1; /-> ⊢ (pi fun x => μ) = μ.bind fun a => (pi fun x => μ).map (i.insertNth a) -/ exact ext_pi fun g => by rw [pi_prod]; /-> g : Fin (m + 1) → α → ℝ  ⊢ ∏ i, ↑μ (g i) = ↑(μ.bind fun a => (pi fun x => μ).map (i.insertNth a)) fun x => ∏ i, g i (x i) -/ simp [Fin.prod_univ_succAbove _ i, cmul, mulc, pi_prod fun k => g (i.succAbove k)]
lemma pt_mul {β : Type} (μ : FM α) (k : α → β) (b) (f : α → β → ℝ) : μ (fun a => ind (k a = b) * f a (k a)) = μ fun a => ind (k a = b) * f a b :=
  μ.congr' fun a => by by_cases e : k a = b <;> simp [e]
end FM
def bw (a : ℝ) (b : Bool) : ℝ := (if b then |a| else 1) / (1 + |a|)
lemma bw_nonneg (a b) : 0 ≤ bw a b := by unfold bw; /-> ⊢ 0 ≤ (if b = true then |a| else 1) / (1 + |a|) -/ positivity
lemma bw_sum (a) : bw a true + bw a false = 1 := by simp [bw]; field_simp; /-> ⊢ |a| + 1 = 1 + |a| -/ ring
def ber (a : ℝ) : FM Bool := .on univ (bw a)
lemma ber_apply (a f) : ber a f = ∑ b, bw a b * f b := FM.on_apply fun _ _ => bw_nonneg ..
lemma pr_ber (a) : (ber a).Pr := ⟨by simp [FM.mass, ber_apply, bw_sum]⟩

def bit (s : Sl) (b : Bool) : Rg := if b then it s.1 0 s.2 else 1
def zz (c b : Bool) : Rg →+ ℝ := ⟨⟨fun v => if b then v.s c else v.d, by simp⟩, by cases b <;> simp⟩
lemma Rg.NN.zz {v} (h : NN v) (c b) : 0 ≤ zz c b v := by cases b; /-> ⊢ 0 ≤ (_root_.zz c false) v -/ exacts [h.d, h.s c]
lemma Rg.SP.zz {v} (h : SP v) (c b) : 0 < zz c b v := by cases b; /-> ⊢ 0 < (_root_.zz c false) v -/ exacts [h.d, h.s c]
variable {m n : ℕ}
def cfg (c : Bool × (Fin m → Sl)) (b : Bool) : FM (Fin m → Bool) := .on univ fun σ => zz c.1 b (DM * ∏ i, bit (c.2 i) (σ i)) / zz c.1 b (stS c.2)
abbrev Cl := ℝ × ℝ × Bool
abbrev Gw (n : ℕ) := Multiplicative (Multiset (Sym2 (City n) × ℝ))
abbrev Sy (n : ℕ) := St (City n) Cl (Gw n)
def ob (l : ℝ) (u v : City n) : Gw n := .ofAdd {(s(u, v), l)}
def slots (x : Fin m → City n × Cl) : Sy n := ∏ i, slot (x i).1 (x i).2
lemma slots_eq (x : Fin m → City n × Cl) : (slots x).g = 1 ∧ ∀ (c : Cl) u, num c (slots x) u = ∑ i, ind ((x i).2 = c) * ind ((x i).1 = u) := by
  induction m with
  --> x : Fin 0 → City n × Cl
  | zero => simp [slots, num]
  --> i : ∀ (x : Fin m → City n × Cl), (slots x).g = 1 ∧ ∀ (c : Cl) (u : City n), num (some c) (slots x) u = ∑ i, ind ((x i).2 = c) * ind ((x i).1 = u)
  --> x : Fin (m + 1) → City n × Cl
  | succ m i => simp only [slots] at *; simp [Fin.prod_univ_succ, Fin.sum_univ_succ, num_mul, i, ← ind_and]; /-> i : ∀ (x : Fin m → City n × Cl), (∏ i, slot (x i).1 (some (x i).2)).g = 1 ∧ ∀ (c : Cl) (u : City n), num (some c) (∏ i, slot (x i).1 (some (x i).2)) u = …  ⊢ (long) -/ simp [num, ind_eq, eq_comm]
def lab (v : Fin n) (y : Fin (NV + 1) → Sl) (σ : Fin (NV + 1) → Bool) (i : Fin (NV + 1)) : City n × Cl :=
  ((v, (y i).1), (y i).2, XX ((y i).1, i.removeNth y), σ i)
def kid (v : Fin n) (Y : ℝ) (x : Cx) (i : Fin NV) (b : Bool) : City n × Cl := ((v, (x.2 i).1), (x.2 i).2, XX (turn x Y i), b)
lemma lab_insert (v : Fin n) (i : Fin (NV + 1)) (r y b σ k) : lab v (i.insertNth r y) (i.insertNth b σ) (i.succAbove k) = kid v r.2 (r.1, y) k (σ k) := by
  have (y : _ → Sl) (j : Fin (NV + 1)) : ∏ l, itS (j.removeNth y l) = ∏ l, if l = j then 1 else itS (y l) := by
    simp [Fin.prod_univ_succAbove _ j, Fin.removeNth]
  simp only [lab, kid, XX, turn, stS, this, Fin.prod_univ_succAbove _ i, Function.apply_update fun _ => itS, prod_update_of_mem (mem_univ k)]
  --> ⊢ ((v, (i.insertNth r y (i.succAbove k)).1), (i.insertNth r y (i.succAbove k)).2, X (i.insertNth r y (i.succAbove k)).1 (DM * ((if i = i.succAbove k then 1 else itS (i.insertNth r y i)) * ∏ i_1, if i.succAbove i_1 = i.succAbove k then 1 else itS (i.insertNth r y (i.succAbove i_1)))), i.insertNth b σ (i.succAbove k)) = ((v, (y k).1), (y k).2, X (y k).1 (DM * (itS (r.1, r.2) * ∏ k ∈ univ \ {k}, itS (y k))), σ k)
  simp [prod_ite, filter_ne', erase_eq]

variable [Par] {v : Fin n} {c : Cl} {t x : ℝ} {r : ℕ → Bool → ℝ} {b : Bool}
section
variable {c : Bool × (Fin m → Sl)} (h : ∀ i, (c.2 i).2 ∈ lamb)
include h
lemma cfg_apply (f) : cfg c b f = (∑ σ, f σ * zz c.1 b (DM * ∏ i, bit (c.2 i) (σ i))) / zz c.1 b (stS c.2) := by
  rw [cfg, FM.on_apply fun σ _ => div_nonneg ((n1_DM.1.mul (prod_induction _ _ (fun _ _ => NN.mul) n1_one.1 fun i _ => ?_)).zz ..) ((rng_st h).sp.zz ..).le, sum_div]
  --> ⊢ ∑ a, (zz c.1 b) (DM * ∏ x, bit (c.2 x) (a x)) / (zz c.1 b) (stS c.2) * f a = ∑ i, f i * (zz c.1 b) (DM * ∏ i_1, bit (c.2 i_1) (i i_1)) / (zz c.1 b) (stS c.2)
  · congr! 1; /-> x✝ : Fin m → Bool;  a✝ : x✝ ∈ univ  ⊢ (zz c.1 b) (DM * ∏ x, bit (c.2 x) (x✝ x)) / (zz c.1 b) (stS c.2) * f x✝ = f x✝ * (zz c.1 b) (DM * ∏ i, bit (c.2 i) (x✝ i)) / (zz c.1 b) (stS c.2) -/ ring
  --> σ : Fin m → Bool;  x✝¹ : σ ∈ univ;  i : Fin m;  x✝ : i ∈ univ  ⊢ (bit (c.2 i) (σ i)).NN
  · cases σ i; /-> ⊢ (bit (c.2 i) false).NN -/ exacts [n1_one.1, nn_it _ le_rfl (mem_lamb (h i)).1]
lemma cfg_prod (l : Fin m → Bool → ℝ) : cfg c b (fun σ => ∏ i, l i (σ i)) =
    zz c.1 b (DM * ∏ i, it (c.2 i).1 (l i false) ((c.2 i).2 * l i true)) / zz c.1 b (stS c.2) := by
  have (s : Sl) (l : Bool → ℝ) : it s.1 (l false) (s.2 * l true) = ∑ b, sc (l b) * bit s b := by ext <;> simp [bit, mul_comm]
  simp only [cfg_apply h, this, Fintype.prod_sum, mul_sum, map_sum, prod_mul_distrib, ← map_prod, mul_left_comm DM]
  --> ⊢ (∑ σ, (∏ i, l i (σ i)) * (zz c.1 b) (DM * ∏ i, bit (c.2 i) (σ i))) / (zz c.1 b) (stS c.2) = (∑ x, (zz c.1 b) (sc (∏ x_1, l x_1 (x x_1)) * (DM * ∏ x_1, bit (c.2 x_1) (x x_1)))) / (zz c.1 b) (stS c.2)
  congr! 2; generalize DM * _ = w; /-> x✝ : Fin m → Bool;  a✝ : x✝ ∈ univ;  w : Rg  ⊢ (∏ i, l i (x✝ i)) * (zz c.1 b) w = (zz c.1 b) (sc (∏ x, l x (x✝ x)) * w) -/ simp [zz, -map_prod]
lemma pr_cfg (b) : (cfg c b).Pr := ⟨by simpa [← itS.eq_1, ← stS.eq_1, ((rng_st h).sp.zz ..).ne', FM.mass] using cfg_prod (b := b) h fun _ _ => 1⟩
end
def cls : FM Cl := lamb.bind fun Y => nuX.bind fun x => (ber (Y * x)).map (Y, x, ·)
lemma pr_cls : cls.Pr := pr_lamb.bind fun _ _ => pr_nuX.bind fun _ _ => (pr_ber _).map _
lemma cls_pt : cls.pt c = lamb.pt c.1 * (nuX.pt c.2.1 * bw (c.1 * c.2.1) c.2.2) := by
  rw [FM.pt, cls]; simp only [FM.bind_apply, FM.map_apply, Prod.ext_iff, ind_and, FM.cmul, FM.ind_mul]; /-> ⊢ lamb.pt c.1 * (nuX.pt c.2.1 * ↑(ber (c.1 * c.2.1)) fun a => ind (a = c.2.2)) = … -/ simp [ber_apply, ind_eq, -Fintype.univ_bool]
lemma mem_cls : c ∈ cls ↔ c.1 ∈ lamb ∧ c.2.1 ∈ nuX ∧ 0 < bw (c.1 * c.2.1) c.2.2 := by
  obtain ⟨_, _, _⟩ := c; /-> fst✝¹ fst✝ : ℝ;  snd✝ : Bool  ⊢ (fst✝¹, fst✝, snd✝) ∈ cls ↔ (fst✝¹, fst✝, snd✝).1 ∈ lamb ∧ (fst✝¹, fst✝, snd✝).2.1 ∈ nuX ∧ 0 < bw ((fst✝¹, fst✝, snd✝).1 * (fst✝¹, fst✝, snd✝).2.1) (fst✝¹, fst✝, snd✝).2.2 -/ simp [cls, ber, -Bool.exists_bool, -Fintype.univ_bool]
def PVx (v : Fin n) : FM (Sy n) := (FM.pi fun _ => sls).bind fun y => (cfg (true, y) false).map fun σ => slots (lab v y σ)
def KA (v : Fin n) (c : Cl) : FM (City n × (Fin NV → City n × Cl)) :=
  (cxs.cond XX c.2.1).bind fun x => (cfg x c.2.2).map fun σ => ((v, x.1), fun i => kid v c.1 x i (σ i))
lemma mem_ys {y : Fin m → Sl} (h : y ∈ FM.pi fun _ => sls) (i) : (y i).2 ∈ lamb := (FM.mem_prod.1 (FM.mem_pi.1 h i)).2
lemma pr_full {y : Fin m → Sl} (h : y ∈ FM.pi fun _ => sls) : (cfg (true, y) false).Pr := pr_cfg (mem_ys h) _
lemma pr_PVx (v : Fin n) : (PVx v).Pr := (FM.pr_pi fun _ => pr_sls).bind fun _ m => (pr_full m).map _
lemma pr_KA (h : c.2.1 ∈ nuX) : (KA v c).Pr := (FM.pr_cond h).bind fun _ m => (pr_cfg (mem_cxs.1 (FM.mem_cond m).1) _).map _
lemma palm (i) (F : City n × Cl → (Fin NV → City n × Cl) → ℝ) :
    (FM.pi fun _ => sls) (fun y => cfg (true, y) false fun σ => F (lab v y σ i) fun k => lab v y σ (i.succAbove k)) = cls fun c => KA v c fun x => F (x.1, c) x.2 := by
  simp only [cls, KA, FM.bind_apply, FM.map_apply, FM.swap (ber _) (cxs.cond ..)]
  --> ⊢ … = ↑lamb fun a => ↑nuX fun a_1 => ↑(cxs.cond XX a_1) fun b => ↑(ber (a * a_1)) fun a_2 => ↑(cfg b a_2) fun a_3 => F ((v, b.1), a, a_1, a_2) fun i => kid v a b i (a_3 i)
  simp only [nuX, FM.bind_cond]
  --> ⊢ … = ↑lamb fun a => ↑cxs fun a_1 => ↑(ber (a * XX a_1)) fun a_2 => ↑(cfg a_1 a_2) fun a_3 => F ((v, a_1.1), a, XX a_1, a_2) fun i => kid v a a_1 i (a_3 i)
  simp only [cxs, FM.prod_apply]; rw [FM.pi_insert i]; nth_rw 1 [sls]; rw [FM.prod_apply, FM.swap]
  --> ⊢ (↑lamb fun b => ↑coin fun a => ↑(FM.pi fun x => sls) fun y => ↑(cfg (true, i.insertNth (a, b) y) false) fun σ => F (lab v (i.insertNth (a, b) y) σ i) fun k => lab v (i.insertNth (a, b) y) σ (i.succAbove k)) = ↑lamb fun a => ↑coin fun a_1 => ↑(FM.pi fun x => sls) fun b => ↑(ber (a * XX (a_1, b))) fun a_2 => ↑(cfg (a_1, b) a_2) fun a_3 => F ((v, a_1), a, XX (a_1, b), a_2) fun i => kid v a (a_1, b) i (a_3 i)
  refine lamb.congr fun Y a => coin.congr' fun c => (FM.pi _).congr fun y m => ?_
  --> Y : ℝ;  a : Y ∈ lamb;  c : Bool;  y : Fin NV → Sl;  m : y ∈ FM.pi fun x => sls
  --> ⊢ (↑(cfg (true, i.insertNth (c, Y) y) false) fun σ => F (lab v (i.insertNth (c, Y) y) σ i) fun k => lab v (i.insertNth (c, Y) y) σ (i.succAbove k)) = ↑(ber (Y * XX (c, y))) fun a => ↑(cfg (c, y) a) fun a_1 => F ((v, c), Y, XX (c, y), a) fun i => kid v Y (c, y) i (a_1 i)
  have h := mem_ys m; have p := (rng_st h).sp; have := p.d; have := p.s c; have := (mem_lamb a).1
  --> h : ∀ (i : Fin NV), (y i).2 ∈ lamb;  p : (stS y).SP;  this✝¹ : 0 < (stS y).d;  this✝ : 0 < (stS y).s c
  --> this : 0 ≤ Y
  rw [cfg_apply ((Fin.forall_iff_succAbove i).2 (by simp [*])), ← (Fin.insertNthEquiv _ i).sum_comp, Fintype.sum_prod_type, sum_div, ber_apply]
  congr! 1 with b
  --> b : Bool;  a✝ : b ∈ univ  ⊢ (long)
  rw [cfg_apply h, sum_div, sum_div, mul_sum]; congr! 1 with σ
  --> σ : Fin NV → Bool;  a✝ : σ ∈ univ  ⊢ (long)
  simp only [Fin.insertNthEquiv, Equiv.coe_fn_mk, lab_insert, mul_div_assoc, mul_left_comm (bw ..)]
  --> ⊢ (F (lab v (i.insertNth (c, Y) y) (i.insertNth b σ) i) fun k => kid v Y (c, y) k (σ k)) * ((zz true false) (DM * ∏ i_1, bit (i.insertNth (c, Y) y i_1) (i.insertNth b σ i_1)) / (zz true false) (stS (i.insertNth (c, Y) y))) = (F ((v, c), Y, XX (c, y), b) fun k => kid v Y (c, y) k (σ k)) * (bw (Y * XX (c, y)) b * ((zz c b) (DM * ∏ x, bit (y x) (σ x)) / (zz c b) (stS y)))
  congr 1
  --> ⊢ … = F ((v, c), Y, XX (c, y), b) fun k => kid v Y (c, y) k (σ k)
  · simp [lab]
  --> ⊢ … / … = bw (Y * XX (c, y)) b * …
  rw [stS, bw, XX, X, abs_of_nonneg (by positivity)]
  --> ⊢ … / (zz true false) (DM * ∏ i_1, itS (i.insertNth (c, Y) y i_1)) = (if b = true then Y * ((stS (c, y).2).s (c, y).1 / (stS (c, y).2).d) else 1) / (1 + Y * ((stS (c, y).2).s (c, y).1 / (stS (c, y).2).d)) * …
  simp only [Fin.prod_univ_succAbove _ i, Fin.insertNth_apply_same, Fin.insertNth_apply_succAbove, mul_left_comm DM, ← stS.eq_1]
  --> ⊢ (zz true false) (bit (c, Y) b * (DM * ∏ x, bit (y x) (σ x))) / (zz true false) (itS (c, Y) * stS y) = (if b = true then Y * ((stS y).s c / (stS y).d) else 1) / (1 + Y * ((stS y).s c / (stS y).d)) * …
  generalize DM * _ = w
  --> w : Rg  ⊢ (zz true false) (bit (c, Y) b * w) / … = … * ((zz c b) w / (zz c b) (stS y))
  cases b <;> cases c <;> simp [zz, bit, itS] <;> field_simp
lemma lab_mem {y σ} (a : y ∈ FM.pi fun _ => sls) (b : σ ∈ cfg (true, y) false) (i) : (lab v y σ i).2 ∈ cls := by
  have := palm (v := v) i fun x _ => ind (x.2 = (lab v y σ i).2)
  --> this : (↑(FM.pi fun x => sls) fun y_1 => ↑(cfg (true, y_1) false) fun σ_1 => ind ((lab v y_1 σ_1 i).2 = (lab v y σ i).2)) = ↑cls fun c => ↑(KA v c) fun x => ind ((x.1, c).2 = (lab v y σ i).2)
  rw [cls.congr fun c m => (pr_KA (mem_cls.1 m).2.1).const (ind (c = _))] at this
  --> this : … = ↑cls fun c => ind (c = (lab v y σ i).2)
  rw [FM.mem_def, ← this]
  --> ⊢ 0 < ↑(FM.pi fun x => sls) fun y_1 => ↑(cfg (true, y_1) false) fun σ_1 => ind ((lab v y_1 σ_1 i).2 = (lab v y σ i).2)
  exact (FM.pos_iff _ fun _ => FM.nonneg' _ (by simp)).2 ⟨y, a, (FM.pos_iff _ (by simp)).2 ⟨σ, b, by simp⟩⟩
lemma KA_mem (m : c ∈ cls) (x) (k : x ∈ KA v c) (i) : (x.2 i).2 ∈ cls := by
  by_contra e
  --> e : (x.2 i).2 ∉ cls  ⊢ False
  refine (palm (v := v) 0 fun _ x => ind ((x i).2 ∉ cls)).not_lt ?_
  --> ⊢ (↑(FM.pi fun x => sls) fun y => ↑(cfg (true, y) false) fun σ => ind (((fun k => lab v y σ (Fin.succAbove 0 k)) i).2 ∉ cls)) < ↑cls fun c => ↑(KA v c) fun x => ind ((x.2 i).2 ∉ cls)
  rw [(FM.pr_pi fun _ => pr_sls).eq fun y a => (pr_full a).eq fun σ b => ind_neg (not_not.2 (lab_mem a b _))]
  --> ⊢ 0 < ↑cls fun c => ↑(KA v c) fun x => ind ((x.2 i).2 ∉ cls)
  exact (FM.pos_iff _ fun _ => FM.nonneg' _ (by simp)).2 ⟨c, m, (FM.pos_iff _ (by simp)).2 ⟨x, k, by simpa⟩⟩
lemma PVx_palm (c : Cl) (F : City n → _ → ℝ) : PVx v (fun t => ∑ u, num c t u * F u (rm c u t)) = (NV + 1) * cls.pt c * KA v c fun x => F x.1 (slots x.2) := by
  have (x : Fin (NV + 1) → City n × Cl) : ∑ u, num c (slots x) u * F u (rm c u (slots x)) = ∑ i, ind ((x i).2 = c) * F (x i).1 (slots fun k => x (i.succAbove k)) := by
    simp only [slots_eq, sum_mul]; rw [sum_comm]; congr! 1 with i
    --> i : Fin (NV + 1);  a✝ : i ∈ univ
    --> ⊢ ∑ x_1, ind ((x i).2 = c) * ind ((x i).1 = x_1) * F x_1 (rm (some c) x_1 (slots x)) = …
    by_cases e : (x i).2 = c <;> simp [e, ind_eq, slots, Fin.prod_univ_succAbove _ i, rm_slot]
  simp [PVx, this, FM.sum, palm _ fun x y => ind (x.2 = c) * F x.1 (slots y), FM.cmul, FM.ind_mul, mul_assoc]

/-- The chance that a bit crosses an edge without being drawn again. -/
def kp (x : ℝ × ℤ) : ℝ := exp (log x.1 - nl x.1 x.2 - 3 * eta)
lemma kp_mem {x : ℝ × ℤ} (m : x.2 ∈ nz) : cl01 (kp x) = kp x ∧ 1 - 5 * eta ≤ kp x ∧ kp x ≤ 1 - eta / 2 := by
  have := abs_le.1 (nl_near m x.1); have p := eta_pos
  --> this : -(2 * eta) ≤ nl x.1 x.2 - log x.1 ∧ nl x.1 x.2 - log x.1 ≤ 2 * eta;  p : 0 < eta
  have l : kp x ≤ 1 - eta / 2 := by
    grw [kp, exp_le_exp.2 (by linarith : _ - 3 * eta ≤ -eta), exp_neg, ← add_one_le_exp]; field_simp; /-> ⊢ 2 ≤ (eta + 1) * (2 - eta) -/ nlinarith [eta_le]
  exact ⟨cl01_eq (exp_nonneg _) (by linarith), by grw [kp, ← add_one_le_exp]; linarith, l⟩
def chan (m : Mark) (x x' : ℝ × ℤ) (b : Bool) : FM Bool := .mx (kp (if b then x' else x)) (ber (inY (m, x) * x'.1)) (.pure b)
/-- An edge is revealed with chance `r`, and then gets length 0 if it is planted and 8 if not. -/
def rev (r : ℕ → Bool → ℝ) (m : Mark) (b b' : Bool) : FM ℝ := .mx (ind (b = b') * r m.k b) (.pure (xh m.j)) (.pure (if b then 0 else 8))
lemma pr_chan {m x x'} : (chan m x x' b).Pr := (pr_ber _).mx (FM.pr_pure _)
lemma pr_rev {m b'} : (rev r m b b').Pr := (FM.pr_pure _).mx (FM.pr_pure _)
def cross (r : ℕ → Bool → ℝ) (e : Mark × ℝ × ℤ) (x : ℝ × ℤ) (b : Bool) : FM (ℝ × Cl) :=
  (chan e.1 x e.2 b).bind fun b' => (rev r e.1 b b').map (·, inY (e.1, x), e.2.1, b')
lemma pr_cross {e x} : (cross r e x b).Pr := pr_chan.bind fun _ _ => pr_rev.map _
def loose : FM (ℝ × Cl) := ((mu KK).map (xh ·.j)).prod cls
/-- A share `t` of the edges have consistent ends. This is the intensity of the input, the length and the other end. -/
def EK (t : ℝ) (r : ℕ → Bool → ℝ) (x : ℝ) (b : Bool) : FM (ℝ × ℝ × Cl) :=
  .mx t (lamb.prod loose) (inc3.bind fun e => nz.bind fun i => (cross r e (x, i) b).map (inY e, ·))
def margY (t : ℝ) : FM ℝ := .mx t ((mu KK).mass • lamb) (inc3.map inY)
lemma EK_marg (f) : EK t r x b (f ·.1) = margY t f := by
  simp [EK, margY, FM.mx_apply, loose, pr_cls.const, pr_cross.const, pr_nz.const, FM.smul_apply (FM.mass_nonneg _), (mu KK).const, FM.cmul]
lemma margY_le (Y) : (margY t).pt Y ≤ NV / 2 * lamb.pt Y := FM.mx_le
  (by rw [FM.smul_apply (FM.mass_nonneg _), NV_eq]; /-> ⊢ ((mu KK).mass * ↑lamb fun x => ind (x = Y)) ≤ 10 ^ 26 / 2 * lamb.pt Y -/ exact mul_le_mul_of_nonneg_right (by linarith [mu_mass]) (lamb.pt_nonneg Y))
  (inc3_lamb (f := (ind <| · = Y)) (by simp))
lemma EK_mem (h : x ∈ nuX) (e) (m : e ∈ EK t r x b) : e.2.2 ∈ cls := by
  obtain m | m := FM.mem_mix m <;> simp only [loose, cross, FM.mem_prod, FM.mem_bind, FM.mem_map] at m
  --> m : e.1 ∈ lamb ∧ (∃ a ∈ mu KK, xh a.j = e.2.1) ∧ e.2.2 ∈ cls
  · exact m.2.2
  --> m : ∃ a ∈ inc3, ∃ a_1 ∈ nz, ∃ a_2, (∃ a_3 ∈ chan a.1 (x, a_1) a.2 b, ∃ a_4 ∈ rev r a.1 b a_3, (a_4, inY (a.1, x, a_1), a.2.1, a_3) = a_2) ∧ (inY a, a_2) = e
  obtain ⟨e, a, i, k, _, ⟨_, -, _, -, rfl⟩, rfl⟩ := m
  --> e : Mark × ℝ × ℤ;  a : e ∈ inc3;  i : ℤ;  k : i ∈ nz
  --> m : (inY e, w✝, inY (e.1, x, i), e.2.1, w✝¹) ∈ EK t r x b
  --> ⊢ (inY e, w✝, inY (e.1, x, i), e.2.1, w✝¹).2.2 ∈ cls
  obtain ⟨a, b, -⟩ := mem_inc3.1 a
  --> m : (inY e, w✝, inY (e.1, x, i), e.2.1, w✝¹) ∈ EK t r x b✝;  a : e.1 ∈ mu KK;  b : e.2.1 ∈ nuX
  exact mem_cls.2 ⟨inY_mem (mem_inc3.2 ⟨a, h, k⟩), b, by have := (mem_nuX _ b).1; dsimp [bw, inY]; /-> this : 0 < e.2.1  ⊢ 0 < (if w✝¹ = true then |rexp (nl x i - e.1.φ) * e.2.1| else 1) / (1 + |rexp (nl x i - e.1.φ) * e.2.1|) -/ positivity⟩
def joint (t : ℝ) (r : ℕ → Bool → ℝ) : FM (Cl × ℝ × Cl) := nuX.bind fun x => ∑ b, (EK t r x b).bind fun e => bw (e.1 * x) b • .pure ((e.1, x, b), e.2)
lemma joint_apply (f) : joint t r f = nuX fun x => ∑ b, EK t r x b fun e => bw (e.1 * x) b * f ((e.1, x, b), e.2) := by
  simp [joint, FM.smul_apply (bw_nonneg ..)]
def nuN := nuX.prod nz
lemma pr_nuN : nuN.Pr := pr_nuX.prod pr_nz
def hf (m : Mark) (x x' : ℝ × ℤ) := log x.1 + log x'.1 - m.φ
def jw (m : Mark) (x x' : ℝ × ℤ) (b b' : Bool) : ℝ := bw (inY (m, x') * x.1) b * (chan m x x' b).pt b'
lemma jw_symm {m b'} {x x' : ℝ × ℤ} (h : x ∈ nuN) (k : x' ∈ nuN) : jw m x x' b b' = jw m x' x b' b := by
  rw [nuN, FM.mem_prod] at h k; have p := (mem_nuX x.1 h.1).1; have q := (mem_nuX x'.1 k.1).1
  --> h : x.1 ∈ nuX ∧ x.2 ∈ nz;  k : x'.1 ∈ nuX ∧ x'.2 ∈ nz;  p : 0 < x.1;  q : 0 < x'.1
  cases b <;> cases b' <;> simp [jw, chan, FM.pt, FM.mx_apply, kp_mem h.2, kp_mem k.2, ber_apply] <;>
    simp [bw, inY, kp, exp_sub, exp_log, abs_of_pos, p, q, abs_div] <;> field_simp <;> ring
def pairs (F : Mark → ℝ × ℤ → ℝ × ℤ → Bool → Bool → ℝ) := mu KK fun m => nuN fun x => nuN fun x' => ∑ b, ∑ b', jw m x x' b b' * F m x x' b b'
lemma joint_eq (f) : joint t r f = (1 - cl01 t) * mu KK (fun m => cls fun c => cls fun c' => f (c, xh m.j, c')) +
    cl01 t * pairs fun m x x' b b' => rev r m b b' fun l => f ((inY (m, x'), x.1, b), l, inY (m, x), x'.1, b') := by
  simp only [joint_apply, EK, FM.mx_apply, sum_add_distrib, ← mul_sum, FM.add, FM.cmul]
  --> ⊢ (((1 - cl01 t) * ↑nuX fun a => ∑ i, ↑(lamb.prod loose) fun e => bw (e.1 * a) i * f ((e.1, a, i), e.2)) + cl01 t * ↑nuX fun a => ∑ i, ↑(inc3.bind fun e => nz.bind fun i_1 => (cross r e (a, i_1) i).map fun x => (inY e, x)) fun e => bw (e.1 * a) i * f ((e.1, a, i), e.2)) = …
  congr 2
  --> ⊢ (↑nuX fun a => ∑ i, ↑(lamb.prod loose) fun e => bw (e.1 * a) i * f ((e.1, a, i), e.2)) = ↑(mu KK) fun m => ↑cls fun c => ↑cls fun c' => f (c, xh m.j, c')
  · simp only [FM.swap (mu KK) cls]; nth_rw 1 [cls]
    --> ⊢ … = ↑(lamb.bind fun Y => nuX.bind fun x => (ber (Y * x)).map fun x_1 => (Y, x, x_1)) fun b => ↑cls fun b_1 => ↑(mu KK) fun a => f (b, xh a.j, b_1)
    simp only [FM.prod_apply, loose, FM.map_apply, FM.bind_apply, ber_apply, FM.cmul, ← FM.sum, FM.swap (mu KK) cls, FM.swap nuX lamb]
  --> ⊢ (↑nuX fun a => ∑ i, ↑(inc3.bind fun e => nz.bind fun i_1 => (cross r e (a, i_1) i).map fun x => (inY e, x)) fun e => bw (e.1 * a) i * f ((e.1, a, i), e.2)) = pairs fun m x x' b b' => ↑(rev r m b b') fun l => f ((inY (m, x'), x.1, b), l, inY (m, x), x'.1, b')
  · simp only [pairs, nuN, inc3, cross, jw, FM.bind_apply, FM.map_apply, FM.prod_apply, ← FM.sum, FM.swap nuX (mu KK), FM.swap nz nuX,
      (chan ..).eq_sum_of _ fun _ _ => mem_univ _]
    congr! 6; rw [FM.swap]; congr! 6; rw [FM.cmul]; ring
lemma joint_symm (f : Cl × ℝ × Cl → ℝ) : joint t r (fun x => f (x.2.2, x.2.1, x.1)) = joint t r f := by
  rw [joint_eq, joint_eq]; refine congrArg₂ ((1 - cl01 t) * · + cl01 t * ·) ?_ ?_
  --> ⊢ (↑(mu KK) fun m => ↑cls fun c => ↑cls fun c' => f ((c, xh m.j, c').2.2, (c, xh m.j, c').2.1, (c, xh m.j, c').1)) = ↑(mu KK) fun m => ↑cls fun c => ↑cls fun c' => f (c, xh m.j, c')
  · exact FM.congr' _ fun _ => FM.swap ..
  --> ⊢ (pairs fun m x x' b b' => ↑(rev r m b b') fun l => f (((inY (m, x'), x.1, b), l, inY (m, x), x'.1, b').2.2, ((inY (m, x'), x.1, b), l, inY (m, x), x'.1, b').2.1, ((inY (m, x'), x.1, b), l, inY (m, x), x'.1, b').1)) = pairs fun m x x' b b' => ↑(rev r m b b') fun l => f ((inY (m, x'), x.1, b), l, inY (m, x), x'.1, b')
  refine FM.congr' _ fun m => (FM.swap ..).trans (nuN.congr fun x h => nuN.congr fun x' k => sum_comm.trans ?_)
  --> m : Mark;  x : ℝ × ℤ;  h : x ∈ nuN;  x' : ℝ × ℤ;  k : x' ∈ nuN
  --> ⊢ ∑ y, ∑ x_1, jw m x' x x_1 y * (fun m x x' b b' => …) m x' x x_1 y = ∑ b, ∑ b', jw m x x' b b' * (fun m x x' b b' => …) m x x' b b'
  simp [jw_symm h k, rev, FM.mx_apply, cl01]
lemma joint_at (f : _ → ℝ) : joint t r (fun x => ind (x.1 = c) * f x) = nuX.pt c.2.1 * bw (c.1 * c.2.1) c.2.2 * EK t r c.2.1 c.2.2 fun e => ind (e.1 = c.1) * f (c, e.2) := by
  obtain ⟨Y, x, b⟩ := c
  --> Y x : ℝ;  b : Bool
  --> ⊢ (↑(joint t r) fun x_1 => ind (x_1.1 = (Y, x, b)) * f x_1) = nuX.pt (Y, x, b).2.1 * bw ((Y, x, b).1 * (Y, x, b).2.1) (Y, x, b).2.2 * ↑(EK t r (Y, x, b).2.1 (Y, x, b).2.2) fun e => ind (e.1 = (Y, x, b).1) * f ((Y, x, b), e.2)
  rw [joint_apply, mul_assoc, FM.pt, ← FM.mulc, ← FM.cmul]; congr! 2 with y
  --> y : ℝ
  --> ⊢ (∑ b_1, ↑(EK t r y b_1) fun e => bw (e.1 * y) b_1 * (ind (((e.1, y, b_1), e.2).1 = (Y, x, b)) * f ((e.1, y, b_1), e.2))) = ind (y = (Y, x, b).2.1) * … fun a => bw ((Y, x, b).1 * (Y, x, b).2.1) (Y, x, b).2.2 * (ind (a.1 = (Y, x, b).1) * f ((Y, x, b), a.2))
  by_cases e : y = x <;> cases b <;> simp [e] <;> congr! 2 with a <;> by_cases e : a.1 = Y <;> simp [e]
def qOf (n : ℕ) (t : ℝ) (r : ℕ → Bool → ℝ) : FM (Node (City n) Cl (Gw n)) := (n / (n ^ 6 : ℕ) : ℝ) • (joint t r).map fun x => ⟨x.1, x.2.2, ob x.2.1⟩
lemma qOf_apply (f) : (n ^ 6 : ℕ) * qOf n t r f = n * joint t r fun x => f ⟨x.1, x.2.2, ob x.2.1⟩ := by
  rw [qOf, FM.smul_apply (by positivity), ← mul_assoc, mul_div_cancel_of_imp' (by simp), FM.map_apply]
def rate (Y : ℝ) : ℝ := 2 / ((NV + 1) * lamb.pt Y)
lemma rate_nonneg (Y) : 0 ≤ rate Y := by have := lamb.pt_nonneg Y; unfold rate; /-> this : 0 ≤ lamb.pt Y  ⊢ 0 ≤ 2 / ((↑NV + 1) * lamb.pt Y) -/ positivity
lemma rate_le (Y) : rate Y * (margY t).pt Y ≤ 1 := by
  have := lamb.pt_nonneg Y
  --> this : 0 ≤ lamb.pt Y
  rw [rate, div_mul_eq_mul_div]; /-> ⊢ 2 * (margY t).pt Y / ((↑NV + 1) * lamb.pt Y) ≤ 1 -/ exact div_le_one_of_le₀ (by linarith [margY_le (t := t) Y]) (by positivity)
def KB (n : ℕ) (t : ℝ) (r : ℕ → Bool → ℝ) (c : Cl) : FM (Cl × (City n → City n → Gw n)) :=
  rate c.1 • (EK t r c.2.1 c.2.2).bind fun e => ind (e.1 = c.1) • .pure (e.2.2, ob e.2.1)
lemma KB_apply (f) : KB n t r c f = rate c.1 * EK t r c.2.1 c.2.2 fun e => ind (e.1 = c.1) * f (e.2.2, ob e.2.1) := by
  simp [KB, FM.smul_apply, rate_nonneg]
lemma KB_mass : (KB n t r c).mass = rate c.1 * (margY t).pt c.1 := by simp [FM.mass, KB_apply, EK_marg (ind <| · = c.1), FM.pt]
lemma KB_mem (h : c.2.1 ∈ nuX) (e) (m : e ∈ KB n t r c) : e.1 ∈ cls := by
  obtain ⟨a, m, k⟩ := FM.mem_bind.1 (FM.mem_smul.1 m).2
  --> a : ℝ × ℝ × Cl;  m : a ∈ EK t r c.2.1 c.2.2;  k : e ∈ ind (a.1 = c.1) • FM.pure (a.2.2, ob a.2.1)
  exact FM.mem_pure.1 (FM.mem_smul.1 k).2 ▸ EK_mem h a m
lemma qOf_palm (m : c ∈ cls) (F : _ → ℝ) :
    (n ^ 6 : ℕ) * sym (qOf n t r) (fun e => ind (e.c = c) * F e) = n * ((NV + 1) * cls.pt c) * KB n t r c fun e => F ⟨c, e.1, e.2⟩ := by
  have : 0 < lamb.pt c.1 := (mem_cls.1 m).1
  simp only [St.sym, FM.add_apply, FM.map_apply, mul_add, qOf_apply, Option.some_inj, show ∀ l, _root_.flip (ob (n := n) l) = ob l by simp [_root_.flip, ob, funext_iff],
    joint_symm fun x => ind (x.1 = c) * F ⟨x.1, x.2.2, ob x.2.1⟩, joint_at, KB_apply, cls_pt, rate]
  field_simp; /-> ⊢ (↑n * nuX.pt c.2.1 * bw (c.1 * c.2.1) c.2.2 * ↑(EK t r c.2.1 c.2.2) fun e => ind (e.1 = c.1) * F { c := some c, d := some e.2.2, obs := ob e.2.1 }) * (1 + 1) = (↑n * nuX.pt c.2.1 * bw (c.1 * c.2.1) c.2.2 * ↑(EK t r c.2.1 c.2.2) fun e => ind (e.1 = c.1) * F { c := some c, d := some e.2.2, obs := ob e.2.1 }) * 2 -/ ring
lemma joint_mass : (joint t r).mass = (mu KK).mass := by
  simp only [FM.mass, joint_apply, mul_one, fun x b => EK_marg (t := t) (r := r) (x := x) (b := b) (fun Y => bw (Y * x) b), ← FM.sum]
  --> ⊢ (↑nuX fun x => ↑(margY t) fun a => ∑ i, bw (a * x) i) = ↑(mu KK) fun x => 1
  simp [bw_sum, pr_nuX.const, margY, FM.mx_apply, FM.smul_apply (FM.mass_nonneg _), pr_lamb.const, inc3_mu fun _ => 1]; rw [FM.mass]; /-> ⊢ (((1 - cl01 t) * ↑(mu KK) fun x => 1) + cl01 t * ↑(mu KK) fun x => 1) = ↑(mu KK) fun x => 1 -/ ring

abbrev Good (ρ : ℝ) (n : ℕ) := ∀ t r, Palm PVx (qOf n t r) cls.supp ((NV + 1) * cls.pt ·) (NV + 1) ρ √n (n ^ 6) KA (KB n t r)
open Filter in
theorem good : ∃ ρ, ∀ᶠ n in atTop, Good ρ n := by
  obtain ⟨c, m, l⟩ := exists_min_image cls.supp cls.pt (pr_cls.nonempty.imp (by simp))
  --> c : Cl;  m : c ∈ cls.supp;  l : ∀ x' ∈ cls.supp, cls.pt c ≤ cls.pt x'
  have p : 0 < cls.pt c := cls.mem_supp.1 m
  have t : Tendsto (fun n : ℕ => √n) atTop atTop := tendsto_sqrt_atTop.comp tendsto_natCast_atTop_atTop
  use cls.pt c
  --> ⊢ ∀ᶠ (n : ℕ) in atTop, Good (cls.pt c) n
  filter_upwards [t.eventually_ge_atTop (NV + 1), t.eventually ((isLittleO_pow_exp_pos_mul_atTop 13 (b := cls.pt c / (NV + 1))
    (by positivity)).const_mul_left (#cls.supp * exp 8)).eventuallyLE] with n a d t r
  --> n : ℕ;  a : ↑NV + 1 ≤ √↑n
  --> d : ‖↑(#cls.supp) * rexp 8 * √↑n ^ 13‖ ≤ ‖rexp (cls.pt c / (↑NV + 1) * √↑n)‖;  t : ℝ
  --> r : ℕ → Bool → ℝ
  --> ⊢ Palm PVx (qOf n t r) cls.supp (fun x => (↑NV + 1) * cls.pt x) (↑NV + 1) (cls.pt c) (√↑n) (n ^ 6) KA (KB n t r)
  have z2 := sq_sqrt n.cast_nonneg
  --> z2 : √↑n ^ 2 = ↑n
  generalize √n = z at *
  --> z : ℝ;  a : ↑NV + 1 ≤ z;  d : ‖↑(#cls.supp) * rexp 8 * z ^ 13‖ ≤ ‖rexp (cls.pt c / (↑NV + 1) * z)‖
  --> z2 : z ^ 2 = ↑n
  --> ⊢ Palm PVx (qOf n t r) cls.supp (fun x => (↑NV + 1) * cls.pt x) (↑NV + 1) (cls.pt c) z (n ^ 6) KA (KB n t r)
  have z1 : 1 ≤ z := by linarith [NV_pos]
  have n0 : 0 < n := by rify; /-> ⊢ 0 < ↑n -/ nlinarith
  refine ⟨⟨⟨⟨0, n0⟩, true⟩, by norm_num [NV_eq], a, by simp [z2], by grw [a, Nat.cast_pow, ← z2, ← pow_mul, ← pow_succ]; gcongr <;> simp [z1], ?_, pr_PVx,
    fun v => FM.all_bind fun y _ => FM.all_map fun σ _ c => ?_, fun v c => ?_, ?_, fun e m => ?_, fun c m => ?_⟩, p, fun c _ _ => PVx_palm c, ?_, ?_, ?_⟩
  --> ⊢ ↑(#cls.supp) * rexp (8 - cls.pt c * z / (↑NV + 1)) ≤ 1 / (z * ↑(n ^ 6))
  · simp [abs_of_nonneg (zero_le_one.trans z1)] at d
    --> d : ↑(#cls.supp) * rexp 8 * z ^ 13 ≤ rexp (cls.pt c / (↑NV + 1) * z)
    push_cast; rw [exp_sub, ← z2]; field_simp at d ⊢; /-> d : ↑(#cls.supp) * rexp 8 * z ^ 13 ≤ rexp (z * cls.pt c / (↑NV + 1))  ⊢ ↑(#cls.supp) * rexp 8 * z ^ 13 ≤ rexp (z * cls.pt c / (↑NV + 1)) -/ linarith
  --> m : c✝ ∈ cls.supp;  l : ∀ x' ∈ cls.supp, cls.pt c✝ ≤ cls.pt x';  p : 0 < cls.pt c✝
  --> d : ‖↑(#cls.supp) * rexp 8 * z ^ 13‖ ≤ ‖rexp (cls.pt c✝ / (↑NV + 1) * z)‖;  v : Fin n
  --> y : Fin (NV + 1) → Sl;  x✝¹ : y ∈ FM.pi fun x => sls;  σ : Fin (NV + 1) → Bool
  --> x✝ : σ ∈ cfg (true, y) false  ⊢ cnt (some c) (slots (lab v y σ)) ≤ ↑NV + 1
  · simp only [cnt, slots_eq]; grw [sum_comm, sum_le_card_nsmul _ _ 1 (by simp [ind_eq, ite_le_one])]; /-> ⊢ #univ • 1 ≤ ↑NV + 1 -/ simp
  --> m : c✝ ∈ cls.supp;  l : ∀ x' ∈ cls.supp, cls.pt c✝ ≤ cls.pt x';  p : 0 < cls.pt c✝
  --> d : ‖↑(#cls.supp) * rexp 8 * z ^ 13‖ ≤ ‖rexp (cls.pt c✝ / (↑NV + 1) * z)‖;  v : Fin n
  --> ⊢ ↑(PVx v) (cnt (some c)) = (↑NV + 1) * cls.pt c
  · have := PVx_palm (v := v) c fun _ _ => 1
    --> this : (↑(PVx v) fun t => ∑ u, num (some c) t u * 1) = (↑NV + 1) * cls.pt c * ↑(KA v c) fun x => 1
    simp only [mul_one] at this
    --> this : (↑(PVx v) fun t => ∑ x, num (some c) t x) = (↑NV + 1) * cls.pt c * ↑(KA v c) fun x => 1
    refine this.trans ?_
    --> ⊢ ((↑NV + 1) * cls.pt c * ↑(KA v c) fun x => 1) = (↑NV + 1) * cls.pt c
    by_cases m : c ∈ cls
    --> m : c ∈ cls
    exacts [by simp [(pr_KA (mem_cls.1 m).2.1).const], by simp [FM.pt_zero m]]
  --> ⊢ ↑(n ^ 6) * (qOf n t r).mass ≤ z ^ 2 * (↑NV + 1)
  · grw [FM.mass, qOf_apply, ← FM.mass, joint_mass, mu_mass, z2, NV_eq]; gcongr; /-> ⊢ 40 ≤ 10 ^ 26 + 1 -/ norm_num
  --> e : Node (City n) Cl (Gw n);  m : e ∈ qOf n t r  ⊢ Within cls.supp e
  · have j (x) (m : x ∈ joint t r) : x.2.2 ∈ cls := by
      simp only [joint, Fintype.sum_bool, FM.mem_bind, FM.mem_add, FM.mem_smul, FM.mem_pure] at m
      --> m : ∃ a ∈ nuX, (∃ a_1 ∈ EK t r a true, 0 < bw (a_1.1 * a) true ∧ x = ((a_1.1, a, true), a_1.2)) ∨ ∃ a_1 ∈ EK t r a false, 0 < bw (a_1.1 * a) false ∧ x = ((a_1.1, a, false), a_1.2)
      obtain ⟨x, h, ⟨e, m, -, rfl⟩ | ⟨e, m, -, rfl⟩⟩ := m <;> exact EK_mem h e m
    obtain ⟨x, k, rfl⟩ := FM.mem_map.1 (FM.mem_smul.1 m).2
    --> x : Cl × ℝ × Cl;  k : x ∈ joint t r
    --> m : { c := some x.1, d := some x.2.2, obs := ob x.2.1 } ∈ qOf n t r
    --> ⊢ Within cls.supp { c := some x.1, d := some x.2.2, obs := ob x.2.1 }
    rintro _ (e | e) <;> cases e <;> rw [FM.mem_supp]
    swap; /-> ⊢ x.2.2 ∈ cls -/ exact j x k
    --> ⊢ x.1 ∈ cls
    have := (FM.mem_map (k := fun x : Cl × ℝ × Cl => (x.2.2, x.2.1, x.1))).2 ⟨x, k, rfl⟩
    --> this : (x.2.2, x.2.1, x.1) ∈ (joint t r).map fun x => (x.2.2, x.2.1, x.1)
    rw [FM.ext (ν := joint t r) fun f => FM.map_apply.trans (joint_symm f)] at this
    --> this : (x.2.2, x.2.1, x.1) ∈ joint t r
    exact j (x.2.2, x.2.1, x.1) this
  --> m✝ : c✝ ∈ cls.supp;  l : ∀ x' ∈ cls.supp, cls.pt c✝ ≤ cls.pt x';  p : 0 < cls.pt c✝
  --> d : ‖↑(#cls.supp) * rexp 8 * z ^ 13‖ ≤ ‖rexp (cls.pt c✝ / (↑NV + 1) * z)‖
  --> ⊢ ↑(n ^ 6) * ↑(qOf n t r) (uses c) ≤ z ^ 2 * ((↑NV + 1) * cls.pt c - cls.pt c✝)
  · have e := qOf_palm (n := n) (t := t) (r := r) (cls.mem_supp.1 m) fun _ => 1
    --> e : (↑(n ^ 6) * ↑(sym (qOf n t r)) fun e => ind (e.c = some c) * 1) = ↑n * ((↑NV + 1) * cls.pt c) * ↑(KB n t r c) fun e => 1
    simp only [mul_one, sym_uses] at e
    --> e : ↑(n ^ 6) * ↑(qOf n t r) (uses c) = ↑n * ((↑NV + 1) * cls.pt c) * ↑(KB n t r c) fun e => 1
    have : 0 < lamb.pt c.1 := (mem_cls.1 (cls.mem_supp.1 m)).1
    have := cls.pt_nonneg c
    --> this : 0 ≤ cls.pt c
    grw [e, ← FM.mass, KB_mass, rate, margY_le, l c m, z2]; field_simp; /-> ⊢ ↑NV * cls.pt c ≤ cls.pt c * (↑NV + 1 - 1) -/ linarith
  --> ⊢ ∀ c ∈ cls.supp, ∀ (F : Node (City n) Cl (Gw n) → ℝ), (↑(n ^ 6) * ↑(sym (qOf n t r)) fun e => ind (e.c = some c) * F e) = z ^ 2 * ((↑NV + 1) * cls.pt c) * ↑(KB n t r c) fun e => F { c := some c, d := some e.1, obs := e.2 }
  all_goals simp only [FM.mem_supp, z2]; intro c m; have h := (mem_cls.1 m).2.1
  --> m✝ : c✝ ∈ cls.supp;  l : ∀ x' ∈ cls.supp, cls.pt c✝ ≤ cls.pt x';  p : 0 < cls.pt c✝
  --> d : ‖↑(#cls.supp) * rexp 8 * z ^ 13‖ ≤ ‖rexp (cls.pt c✝ / (↑NV + 1) * z)‖;  m : c ∈ cls
  --> h : c.2.1 ∈ nuX  ⊢ ∀ (F : Node (City n) Cl (Gw n) → ℝ), … = ↑n * ((↑NV + 1) * cls.pt c) * …
  exacts [qOf_palm m, fun v => ⟨pr_KA h, KA_mem m⟩, ⟨KB_mass.trans_le (rate_le _), KB_mem h⟩]

end
end

section -- C.Ord


/-! Domination of measures. -/
noncomputable section
open Finset Classical
namespace FM
variable {α β ι M : Type} [CommMonoid M] {μ ν : FM α} {f : α → ℝ}
instance instPre : Preorder (FM α) where
  le μ ν := ∀ f : α → ℝ, (∀ a, 0 ≤ f a) → μ f ≤ ν f
  le_refl _ _ _ := le_rfl
  le_trans _ _ _ a b f h := (a f h).trans (b f h)
lemma mem_of_le (h : μ ≤ ν) {a} (m : a ∈ μ) : a ∈ ν := lt_of_lt_of_le m (h _ (by simp))
lemma le_apply (h : μ ≤ ν) (k : ∀ a ∈ ν, 0 ≤ f a) : μ f ≤ ν f :=
  (μ.mono fun _ _ => le_abs_self _).trans ((h _ (by simp)).trans (ν.mono fun a m => (abs_of_nonneg (k a m)).le))
lemma bind_le {k l : α → FM β} (h : μ ≤ ν) (g : ∀ a ∈ μ, k a ≤ l a) : μ.bind k ≤ ν.bind l :=
  fun f p => (μ.mono fun a m => g a m f p).trans (h _ fun _ => nonneg' _ p)
lemma map_le (h : μ ≤ ν) (k : α → β) : μ.map k ≤ ν.map k := bind_le h fun _ _ => le_rfl
instance instMLM : MulLeftMono (FM M) := ⟨fun _ _ _ h => bind_le le_rfl fun _ _ => map_le h _⟩
lemma mem_sum {s : Finset ι} {μ : ι → FM α} {a} : a ∈ ∑ i ∈ s, μ i ↔ ∃ i ∈ s, a ∈ μ i := by
  rw [mem_def, sum_apply]; /-> ⊢ (0 < ∑ i ∈ s, ↑(μ i) fun x => ind (x = a)) ↔ ∃ i ∈ s, a ∈ μ i -/ exact sum_pos_iff_of_nonneg fun _ _ => pt_nonneg ..
def Sub (S : Submonoid M) : Submonoid (FM M) :=
  ⟨⟨{μ | ∀ a ∈ μ, a ∈ S}, fun h k => all_bind fun a m => all_map fun b n => mul_mem (h a m) (k b n)⟩, by simp⟩
lemma smul_pow_apply {μ : FM M} {c : ℝ} (h : 0 ≤ c) (n : ℕ) (f) : ((c • μ) ^ n) f = c ^ n * (μ ^ n) f := by
  induction n generalizing f <;> simp [pow_succ, mul_apply, smul_apply h, cmul, *]; /-> a✝ : ∀ (f : M → ℝ), ↑((c • μ) ^ n✝) f = c ^ n✝ * ↑(μ ^ n✝) f  ⊢ c ^ n✝ * (c * ↑(μ ^ n✝) fun a => ↑μ fun b => f (a * b)) = c ^ n✝ * c * ↑(μ ^ n✝) fun a => ↑μ fun b => f (a * b) -/ ring
lemma pi_cons {m} (μ : Fin (m + 1) → FM α) (f) : pi μ f = μ 0 fun a => pi (fun i => μ (.succ i)) fun y => f (Fin.cons a y) := by
  show _ = (μ 0).bind (fun a => (pi _).map (Fin.cons (α := fun _ => α) a)) f
  --> ⊢ ↑(pi μ) f = ↑((μ 0).bind fun a => (pi fun i => μ i.succ).map (Fin.cons a)) f
  congr 1; /-> ⊢ pi μ = (μ 0).bind fun a => (pi fun i => μ i.succ).map (Fin.cons a) -/ exact ext_pi fun g => by rw [pi_prod]; /-> g : Fin (m + 1) → α → ℝ  ⊢ ∏ i, ↑(μ i) (g i) = ↑((μ 0).bind fun a => (pi fun i => μ i.succ).map (Fin.cons a)) fun x => ∏ i, g i (x i) -/ simp [Fin.prod_univ_succ, cmul, mulc, pi_prod fun k => g (.succ k)]
lemma pi_nil (μ : Fin 0 → FM α) (c) : pi μ (fun _ => c) = c := (pr_pi (by simp)).const c
lemma pi_all {m} (μ : Fin m → FM α) (k : Fin m → α → M) (f : M → ℝ) : pi μ (fun x => f (∏ i, k i (x i))) = (∏ i, (μ i).map (k i)) f := by
  induction m generalizing f with
  --> μ : Fin 0 → FM α;  k : Fin 0 → α → M
  | zero => simp [pi_nil]
  --> i : ∀ (μ : Fin m → FM α) (k : Fin m → α → M) (f : M → ℝ), (↑(pi μ) fun x => f (∏ i, k i (x i))) = ↑(∏ i, (μ i).map (k i)) f
  --> μ : Fin (m + 1) → FM α;  k : Fin (m + 1) → α → M
  | succ m i => simp [pi_cons, Fin.prod_univ_succ, mul_apply, ← i]
lemma pi_dens {m} {μ : Fin m → FM α} {P : Fin m → FM M} (l : Fin m → α → ℝ) (k : Fin m → α → FM M)
    (h : ∀ i f, P i f = μ i fun a => l i a * k i a f) (f) : (∏ i, P i) f = pi μ fun x => (∏ i, l i (x i)) * (∏ i, k i (x i)) f := by
  induction m generalizing f with
  --> μ : Fin 0 → FM α;  P : Fin 0 → FM M;  l : Fin 0 → α → ℝ;  k : Fin 0 → α → FM M
  --> h : ∀ (i : Fin 0) (f : M → ℝ), ↑(P i) f = ↑(μ i) fun a => l i a * ↑(k i a) f
  | zero => simp [pi_nil]
  --> i : ∀ {μ : Fin m → FM α} {P : Fin m → FM M} (l : Fin m → α → ℝ) (k : Fin m → α → FM M), (∀ (i : Fin m) (f : M → ℝ), ↑(P i) f = ↑(μ i) fun a => l i a * ↑(k i a) f) → ∀ (f : M → ℝ), ↑(∏ i, P i) f = ↑(pi μ) fun x => (∏ i, l i (x i)) * ↑(∏ i, k i (x i)) f
  --> μ : Fin (m + 1) → FM α;  P : Fin (m + 1) → FM M;  l : Fin (m + 1) → α → ℝ;  k : Fin (m + 1) → α → FM M
  --> h : ∀ (i : Fin (m + 1)) (f : M → ℝ), ↑(P i) f = ↑(μ i) fun a => l i a * ↑(k i a) f
  | succ m i => simp [pi_cons, Fin.prod_univ_succ, mul_apply, h, i _ _ fun j => h j.succ, swap (k ..) (pi _), mul_assoc, cmul]
lemma replace (S : Submonoid M) {s : Finset ι} {μ ν : ι → FM M} {f : M → ℝ} (a : ∀ i, μ i ∈ Sub S) (b : ∀ i, ν i ∈ Sub S)
    (h : ∀ i, ∀ g ∈ S, μ i (f <| g * ·) ≤ ν i (f <| g * ·)) : (∏ i ∈ s, μ i) f ≤ (∏ i ∈ s, ν i) f := by
  induction s using Finset.cons_induction generalizing f with
  --> ⊢ ↑(∏ i ∈ ∅, μ i) f ≤ ↑(∏ i ∈ ∅, ν i) f
  | empty => rfl
  | cons i s _ k =>
    --> i : ι;  h✝ : i ∉ s
    --> k : ∀ {f : M → ℝ}, (∀ (i : ι), ∀ g ∈ S, (↑(μ i) fun x => f (g * x)) ≤ ↑(ν i) fun x => f (g * x)) → ↑(∏ i ∈ s, μ i) f ≤ ↑(∏ i ∈ s, ν i) f
    --> ⊢ ↑(∏ i ∈ cons i s h✝, μ i) f ≤ ↑(∏ i ∈ cons i s h✝, ν i) f
    simp only [prod_cons, mul_comm _ (∏ _ ∈ _, _), mul_apply]
    --> ⊢ (↑(∏ i ∈ s, μ i) fun a => ↑(μ i) fun b => f (a * b)) ≤ ↑(∏ i ∈ s, ν i) fun a => ↑(ν i) fun b => f (a * b)
    refine (mono _ fun g m => h i g ((Sub S).prod_mem (fun i _ => a i) g m)).trans (k fun j g m => ?_)
    --> j : ι;  g : M;  m : g ∈ S
    --> ⊢ (↑(μ j) fun x => ↑(ν i) fun x_1 => f (g * x * x_1)) ≤ ↑(ν j) fun x => ↑(ν i) fun x_1 => f (g * x * x_1)
    rw [swap, swap (ν j)]; simp only [mul_right_comm g]
    --> ⊢ (↑(ν i) fun b => ↑(μ j) fun a => f (g * b * a)) ≤ ↑(ν i) fun b => ↑(ν j) fun a => f (g * b * a)
    exact mono _ fun x n => by simpa only [mul_right_comm g] using h j _ (mul_mem m (b i x n))
end FM

end
end

section -- C.Tour


/-! Paths, tours and Pósa's rotations. -/
noncomputable section
open Finset Classical
section
variable {α : Type}
inductive Pth (a : α) : α → Multiset α → Multiset (Sym2 α) → Prop
  | one : Pth a a {a} 0
  | snoc {b V E} (c) : Pth a b V E → Pth a c (V + {c}) (E + {s(b, c)})
def Split (a b : α) (V E) (y v : α) := ∃ V1 V2 E1 E2, Pth a y V1 E1 ∧ Pth v b V2 E2 ∧ V = V1 + V2 ∧ E = E1 + {s(y, v)} + E2
def Tour (V : Multiset α) (C) := ∃ a b E, Pth a b V E ∧ C = E + {s(b, a)}
def sm (w : Sym2 α → ℝ) : Multiset (Sym2 α) →+ ℝ := Multiset.sumAddMonoidHom.comp (Multiset.mapAddMonoidHom w)
variable {a b c d y v : α} {V V' T : Multiset α} {E E' C : Multiset (Sym2 α)} {w w' : Sym2 α → ℝ} {θ x z L : ℝ} {k : ℕ}
@[simp] lemma sm_one (e) : sm w {e} = w e := by simp [sm]
lemma sm_mono (h : ∀ e ∈ E, w e ≤ w' e) : sm w E ≤ sm w' E := Multiset.sum_map_le_sum_map _ _ h
lemma sm_const : sm (fun _ => x) E = E.card * x := by simp [sm]
lemma sm_nonneg (h : 0 ≤ w) : 0 ≤ sm w E := le_trans (by simp [sm]) (sm_mono fun e _ => h e)
namespace Pth
variable (h : Pth a b V E)
include h
lemma app (k : Pth c d V' E') : Pth a d (V + V') (E + {s(b, c)} + E') := by
  induction k with | one => simpa using h.snoc c | snoc c _ i => simpa only [add_assoc] using i.snoc c
lemma rev : Pth b a V E := by
  induction h with | one => exact one | snoc c _ i => simpa only [add_comm, zero_add, Sym2.eq_swap] using (one (a := c)).app i
lemma deg (y) : E.countP (y ∈ ·) + ({a} + {b} : Multiset α).count y ≤ 2 * V.count y := by
  induction h <;> simp only [Multiset.count_add, Multiset.countP_add, ← Multiset.cons_zero, Multiset.countP_cons, Multiset.count_cons, Multiset.countP_zero] at * <;> grind
lemma mem : a ∈ V ∧ b ∈ V ∧ V.card = E.card + 1 ∧ ∀ e ∈ E, ∀ v ∈ e, v ∈ V := by induction h <;> simp; /-> a✝ : Pth a b✝ V✝ E✝;  a_ih✝ : a ∈ V✝ ∧ b✝ ∈ V✝ ∧ V✝.card = E✝.card + 1 ∧ ∀ e ∈ E✝, ∀ v ∈ e, v ∈ V✝  ⊢ (a ∈ V✝ ∨ a = c✝) ∧ V✝.card = E✝.card + 1 ∧ ∀ (e : Sym2 α), e ∈ E✝ ∨ e = s(b✝, c✝) → ∀ v ∈ e, v ∈ V✝ ∨ v = c✝ -/ grind
lemma split : (∀ e ∈ E, ∃ y v, e = s(y, v) ∧ Split a b V E y v) ∧ ∀ v ∈ V, v = a ∨ ∃ y, Split a b V E y v := by
  induction h with
  --> ⊢ (∀ e ∈ 0, ∃ y v, e = s(y, v) ∧ Split a a {a} 0 y v) ∧ ∀ v ∈ {a}, v = a ∨ ∃ y, Split a a {a} 0 y v
  | one => simp
  | @snoc b V E c h i =>
    --> c : α
    --> i : (∀ e ∈ E, ∃ y v, e = s(y, v) ∧ Split a b V E y v) ∧ ∀ v ∈ V, v = a ∨ ∃ y, Split a b V E y v
    --> ⊢ (∀ e ∈ E + {s(b, c)}, ∃ y v, e = s(y, v) ∧ Split a c (V + {c}) (E + {s(b, c)}) y v) ∧ ∀ v ∈ V + {c}, v = a ∨ ∃ y, Split a c (V + {c}) (E + {s(b, c)}) y v
    have A : Split a c (V + {c}) (E + {s(b, c)}) b c := ⟨_, _, _, _, h, one, rfl, by simp⟩
    have B {y v} : Split a b V E y v → Split a c (V + {c}) (E + {s(b, c)}) y v := fun ⟨_, _, _, _, p, q, e, f⟩ => ⟨_, _, _, _, p, q.snoc c, by simp [e, f, add_assoc]⟩
    simp only [Multiset.mem_add, Multiset.mem_singleton, or_imp, forall_and, forall_eq]
    --> ⊢ ((∀ x ∈ E, ∃ y v, x = s(y, v) ∧ …) ∧ ∃ y v, s(b, c) = s(y, v) ∧ …) ∧ (∀ x ∈ V, x = a ∨ ∃ y, Split a c (V + {c}) (E + {s(b, c)}) y x) ∧ (c = a ∨ ∃ y, Split a c (V + {c}) (E + {s(b, c)}) y c)
    exact ⟨⟨fun e m => have ⟨y, v, e, s⟩ := i.1 e m; ⟨y, v, e, B s⟩, _, _, rfl, A⟩, fun v m => (i.2 v m).imp_right (.imp fun _ => B), .inr ⟨_, A⟩⟩
lemma func : ∃ m, ∃ f : Fin (m + 1) → α, f 0 = a ∧ f (.last m) = b ∧ V = ∑ i, {f i} ∧ E = ∑ i : Fin m, {s(f i.castSucc, f i.succ)} := by
  induction h with
  --> ⊢ ∃ m f, f 0 = a ∧ f (Fin.last m) = a ∧ {a} = ∑ i, {f i} ∧ 0 = ∑ i, {s(f i.castSucc, f i.succ)}
  | one => exact ⟨0, fun _ => a, by simp⟩
  | snoc c _ i =>
    --> c : α;  a✝ : Pth a b✝ V✝ E✝
    --> i : ∃ m f, f 0 = a ∧ f (Fin.last m) = b✝ ∧ V✝ = ∑ i, {f i} ∧ E✝ = ∑ i, {s(f i.castSucc, f i.succ)}
    --> ⊢ ∃ m f, f 0 = a ∧ f (Fin.last m) = c ∧ V✝ + {c} = ∑ i, {f i} ∧ E✝ + {s(b✝, c)} = ∑ i, {s(f i.castSucc, f i.succ)}
    obtain ⟨m, f, rfl, rfl, rfl, rfl⟩ := i
    --> m : ℕ;  f : Fin (m + 1) → α
    --> a✝ : Pth (f 0) (f (Fin.last m)) (∑ i, {f i}) (∑ i, {s(f i.castSucc, f i.succ)})
    --> ⊢ ∃ m_1 f_1, f_1 0 = f 0 ∧ f_1 (Fin.last m_1) = c ∧ ∑ i, {f i} + {c} = ∑ i, {f_1 i} ∧ ∑ i, {s(f i.castSucc, f i.succ)} + {s(f (Fin.last m), c)} = ∑ i, {s(f_1 i.castSucc, f_1 i.succ)}
    exact ⟨m + 1, Fin.snoc f c, by simp [Fin.sum_univ_castSucc, ← Fin.castSucc_succ]⟩
end Pth
lemma Tour.cut (h : Tour V C) {e} (m : e ∈ C) : ∃ a b E, Pth a b V E ∧ e = s(b, a) ∧ C = E + {e} := by
  obtain ⟨a, b, E, h, rfl⟩ := h
  --> a b : α;  E : Multiset (Sym2 α);  h : Pth a b V E;  m : e ∈ E + {s(b, a)}
  --> ⊢ ∃ a_1 b_1 E_1, Pth a_1 b_1 V E_1 ∧ e = s(b_1, a_1) ∧ E + {s(b, a)} = E_1 + {e}
  obtain m | rfl := by simpa using m
  --> m : e ∈ E
  · obtain ⟨y, v, rfl, _, _, _, _, p, q, rfl, rfl⟩ := h.split.1 e m
    --> y v : α;  p : Pth a y w✝³ w✝¹;  q : Pth v b w✝² w✝;  m✝ : s(y, v) ∈ w✝¹ + {s(y, v)} + w✝ + {s(b, a)}
    --> m : s(y, v) ∈ w✝¹ + {s(y, v)} + w✝;  h : Pth a b (w✝³ + w✝²) (w✝¹ + {s(y, v)} + w✝)
    --> ⊢ ∃ a_1 b_1 E, Pth a_1 b_1 (w✝³ + w✝²) E ∧ s(y, v) = s(b_1, a_1) ∧ w✝¹ + {s(y, v)} + w✝ + {s(b, a)} = E + {s(y, v)}
    exact ⟨v, y, _, by rw [add_comm]; exact q.app p, rfl, by abel⟩
  --> m : s(b, a) ∈ E + {s(b, a)}
  --> ⊢ ∃ a_1 b_1 E_1, Pth a_1 b_1 V E_1 ∧ s(b, a) = s(b_1, a_1) ∧ E + {s(b, a)} = E_1 + {s(b, a)}
  · exact ⟨_, _, _, h, rfl, rfl⟩
lemma Tour.nodup (h : Tour V C) (n : V.Nodup) (l : 3 ≤ V.card) : C.Nodup := Multiset.nodup_iff_count_eq_one.2 fun e m => by
  --> ⊢ Multiset.count e C = 1
  obtain ⟨a, b, E, p, rfl, rfl⟩ := h.cut m
  --> a b : α;  E : Multiset (Sym2 α);  p : Pth a b V E;  h : Tour V (E + {s(b, a)})
  --> m : s(b, a) ∈ E + {s(b, a)}  ⊢ Multiset.count s(b, a) (E + {s(b, a)}) = 1
  clear h m
  obtain _ | ⟨_, _ | ⟨_, p⟩⟩ := p <;> simp [Multiset.nodup_add] at l n ⊢
  --> p : Pth a b✝ V✝ E✝;  l : 1 ≤ V✝.card;  n : (V✝.Nodup ∧ b✝¹ ∉ V✝) ∧ b ∉ V✝ ∧ ¬b = b✝¹
  --> ⊢ (s(b, a) ∉ E✝ ∧ (b = b✝ → ¬a = b✝¹) ∧ (b = b✝¹ → ¬a = b✝)) ∧ (b = b✝¹ → ¬a = b) ∧ ¬a = b✝¹
  obtain ⟨_, _, -, k⟩ := p.mem
  --> left✝¹ : a ∈ V✝;  left✝ : b✝ ∈ V✝;  k : ∀ e ∈ E✝, ∀ v ∈ e, v ∈ V✝
  exact ⟨⟨fun m => n.2.1 (k _ m _ (by simp)), by grind⟩, by grind⟩

/-- Paths that cover `V`, with ends `T`, whose cost with `θ` for each is at most `x`. -/
inductive PS (w : Sym2 α → ℝ) (θ : ℝ) : Multiset α → Multiset α → ℝ → Prop
  | nil {x : ℝ} : 0 ≤ x → PS w θ 0 0 x
  | cons {a b V E V' T x y : _} : Pth a b V E → PS w θ V' T y → sm w E + θ + y ≤ x → PS w θ (V + V') ({a} + {b} + T) x
lemma ps_init (V : Multiset α) : PS w θ V (V + V) (V.card * θ) := by
  induction V using Multiset.induction with
  --> ⊢ PS w θ 0 (0 + 0) (↑(Multiset.card 0) * θ)
  | empty => exact .nil (by simp)
  --> a : α;  i : PS w θ V (V + V) (↑V.card * θ)
  --> ⊢ PS w θ (a ::ₘ V) (a ::ₘ V + a ::ₘ V) (↑(a ::ₘ V).card * θ)
  | cons a V i => convert PS.cons (a := a) .one i le_rfl using 1 <;> simp; /-> ⊢ (↑V.card + 1) * θ = θ + ↑V.card * θ -/ ring
namespace PS
variable (h : PS w θ V T x)
include h
lemma mono (k : w' ≤ w) (l : x ≤ z) : PS w' θ V T z := by
  induction h generalizing z with | nil p => exact nil (p.trans l) | cons p _ e i => exact cons p (i le_rfl) (by grw [← l, ← e, sm_mono fun e _ => k e])
lemma nn (k : 0 ≤ w) (l : 0 ≤ θ) : 0 ≤ x := by induction h with | nil p => exact p | cons _ _ e i => grw [← e, ← sm_nonneg k]; /-> a✝² b✝ : α;  E✝ : Multiset (Sym2 α);  a✝¹ : Pth a✝² b✝ V✝ E✝;  a✝ : PS w θ V'✝ T✝ y✝;  e : (sm w) E✝ + θ + y✝ ≤ x✝;  i : 0 ≤ y✝  ⊢ 0 ≤ 0 + θ + y✝ -/ positivity
lemma take (m : v ∈ T) : ∃ b V1 E V2 T2 y, Pth v b V1 E ∧ PS w θ V2 T2 y ∧ sm w E + θ + y ≤ x ∧ V = V1 + V2 ∧ T = {v} + {b} + T2 := by
  induction h with
  --> a✝ : 0 ≤ x✝;  m : v ∈ 0
  --> ⊢ ∃ b V1 E V2 T2 y, Pth v b V1 E ∧ PS w θ V2 T2 y ∧ (sm w) E + θ + y ≤ x✝ ∧ 0 = V1 + V2 ∧ 0 = {v} + {b} + T2
  | nil => simp at m
  | cons p h l i =>
    --> E✝ : Multiset (Sym2 α);  p : Pth a✝ b✝ V✝ E✝;  h : PS w θ V'✝ T✝ y✝;  l : (sm w) E✝ + θ + y✝ ≤ x✝
    --> i : v ∈ T✝ → ∃ b V1 E V2 T2 y, Pth v b V1 E ∧ PS w θ V2 T2 y ∧ (sm w) E + θ + y ≤ y✝ ∧ V'✝ = V1 + V2 ∧ T✝ = {v} + {b} + T2
    --> m : v ∈ {a✝} + {b✝} + T✝
    --> ⊢ ∃ b V1 E V2 T2 y, Pth v b V1 E ∧ PS w θ V2 T2 y ∧ (sm w) E + θ + y ≤ x✝ ∧ V✝ + V'✝ = V1 + V2 ∧ {a✝} + {b✝} + T✝ = {v} + {b} + T2
    obtain rfl | rfl | m := by simpa using m
    --> p : Pth v b✝ V✝ E✝;  m : v ∈ {v} + {b✝} + T✝
    --> ⊢ ∃ b V1 E V2 T2 y, Pth v b V1 E ∧ PS w θ V2 T2 y ∧ (sm w) E + θ + y ≤ x✝ ∧ V✝ + V'✝ = V1 + V2 ∧ {v} + {b✝} + T✝ = {v} + {b} + T2
    · exact ⟨_, _, _, _, _, _, p, h, l, rfl, rfl⟩
    --> p : Pth a✝ v V✝ E✝;  m : v ∈ {a✝} + {v} + T✝
    --> ⊢ ∃ b V1 E V2 T2 y, Pth v b V1 E ∧ PS w θ V2 T2 y ∧ (sm w) E + θ + y ≤ x✝ ∧ V✝ + V'✝ = V1 + V2 ∧ {a✝} + {v} + T✝ = {v} + {b} + T2
    · exact ⟨_, _, _, _, _, _, p.rev, h, l, rfl, by abel⟩
    --> m : v ∈ T✝
    obtain ⟨_, _, _, _, _, _, q, r, k, rfl, rfl⟩ := i m
    --> q : Pth v w✝⁵ w✝⁴ w✝³;  r : PS w θ w✝² w✝¹ w✝;  k : (sm w) w✝³ + θ + w✝ ≤ y✝
    --> m✝ : v ∈ {a✝} + {b✝} + ({v} + {w✝⁵} + w✝¹);  m : v ∈ {v} + {w✝⁵} + w✝¹
    --> h : PS w θ (w✝⁴ + w✝²) ({v} + {w✝⁵} + w✝¹) y✝
    --> i : v ∈ {v} + {w✝⁵} + w✝¹ → ∃ b V1 E V2 T2 y, Pth v b V1 E ∧ PS w θ V2 T2 y ∧ (sm w) E + θ + y ≤ y✝ ∧ w✝⁴ + w✝² = V1 + V2 ∧ {v} + {w✝⁵} + w✝¹ = {v} + {b} + T2
    --> ⊢ ∃ b V1 E V2 T2 y, Pth v b V1 E ∧ PS w θ V2 T2 y ∧ (sm w) E + θ + y ≤ x✝ ∧ V✝ + (w✝⁴ + w✝²) = V1 + V2 ∧ {a✝} + {b✝} + ({v} + {w✝⁵} + w✝¹) = {v} + {b} + T2
    exact ⟨_, _, _, _, _, _, q, cons p r le_rfl, by linarith, by abel, by abel⟩
lemma join (m : a ∈ T) : ∃ b, ∀ v ≠ b, ∀ T', T = {a} + ({v} + T') → ∀ w' ≤ w, PS w' θ V T' (x - θ + w' s(a, v)) := by
  obtain ⟨b, _, _, _, T, _, p, k, l, rfl, rfl⟩ := h.take m
  --> b : α;  w✝² : Multiset (Sym2 α);  p : Pth a b w✝³ w✝²;  k : PS w θ w✝¹ T w✝
  --> l : (sm w) w✝² + θ + w✝ ≤ x;  m : a ∈ {a} + {b} + T;  h : PS w θ (w✝³ + w✝¹) ({a} + {b} + T) x
  --> ⊢ ∃ b_1, ∀ (v : α), v ≠ b_1 → ∀ (T' : Multiset α), {a} + {b} + T = {a} + ({v} + T') → ∀ w' ≤ w, PS w' θ (w✝³ + w✝¹) T' (x - θ + w' s(a, v))
  refine ⟨b, fun v n T' e w' o => ?_⟩
  --> v : α;  n : v ≠ b;  T' : Multiset α;  e : {a} + {b} + T = {a} + ({v} + T');  w' : Sym2 α → ℝ
  --> o : w' ≤ w
  rw [add_assoc, add_right_inj] at e
  --> e : {b} + T = {v} + T'
  obtain ⟨_, _, _, _, _, _, q, r, _, rfl, rfl⟩ := k.take (v := v) (by simpa [n] using congrArg (v ∈ ·) e)
  --> p : Pth a b w✝⁸ w✝⁷;  l : (sm w) w✝⁷ + θ + w✝⁶ ≤ x;  q : Pth v w✝⁵ w✝⁴ w✝³;  r : PS w θ w✝² w✝¹ w✝
  --> left✝ : (sm w) w✝³ + θ + w✝ ≤ w✝⁶;  m : a ∈ {a} + {b} + ({v} + {w✝⁵} + w✝¹)
  --> e : {b} + ({v} + {w✝⁵} + w✝¹) = {v} + T';  k : PS w θ (w✝⁴ + w✝²) ({v} + {w✝⁵} + w✝¹) w✝⁶
  --> h : PS w θ (w✝⁸ + (w✝⁴ + w✝²)) ({a} + {b} + ({v} + {w✝⁵} + w✝¹)) x
  --> ⊢ PS w' θ (w✝⁸ + (w✝⁴ + w✝²)) T' (x - θ + w' s(a, v))
  rw [add_assoc, add_left_comm, add_right_inj] at e
  --> e : {b} + ({w✝⁵} + w✝¹) = T'
  rw [← e, ← add_assoc, ← add_assoc]; /-> ⊢ PS w' θ (w✝⁸ + w✝⁴ + w✝²) ({b} + {w✝⁵} + w✝¹) (x - θ + w' s(a, v)) -/ exact cons (p.rev.app q) (r.mono o le_rfl) (by simp; grw [sm_mono fun e _ => o e, sm_mono fun e _ => o e]; /-> ⊢ (sm w) w✝⁷ + w' s(a, v) + (sm w) w✝³ + θ + w✝ ≤ x - θ + w' s(a, v) -/ linarith)
lemma path (k : ∀ e, w e ≤ θ) : V = 0 ∧ 0 ≤ x ∨ ∃ a b E, Pth a b V E ∧ sm w E + θ ≤ x := by
  induction h with
  --> p : 0 ≤ x✝  ⊢ 0 = 0 ∧ 0 ≤ x✝ ∨ ∃ a b E, Pth a b 0 E ∧ (sm w) E + θ ≤ x✝
  | nil p => simp [p]
  | cons p _ l i =>
    --> a✝¹ b✝ : α;  E✝ : Multiset (Sym2 α);  p : Pth a✝¹ b✝ V✝ E✝;  a✝ : PS w θ V'✝ T✝ y✝
    --> l : (sm w) E✝ + θ + y✝ ≤ x✝;  i : V'✝ = 0 ∧ 0 ≤ y✝ ∨ ∃ a b E, Pth a b V'✝ E ∧ (sm w) E + θ ≤ y✝
    --> ⊢ V✝ + V'✝ = 0 ∧ 0 ≤ x✝ ∨ ∃ a b E, Pth a b (V✝ + V'✝) E ∧ (sm w) E + θ ≤ x✝
    obtain ⟨rfl, _⟩ | ⟨_, _, _, q, _⟩ := i
    --> right✝ : 0 ≤ y✝;  a✝ : PS w θ 0 T✝ y✝
    --> ⊢ V✝ + 0 = 0 ∧ 0 ≤ x✝ ∨ ∃ a b E, Pth a b (V✝ + 0) E ∧ (sm w) E + θ ≤ x✝
    exacts [.inr ⟨_, _, _, by simpa using p, by linarith⟩, .inr ⟨_, _, _, p.app q, by simp; grw [k]; /-> q : Pth w✝² w✝¹ V'✝ w✝;  right✝ : (sm w) w✝ + θ ≤ y✝  ⊢ (sm w) E✝ + θ + (sm w) w✝ + θ ≤ x✝ -/ linarith⟩]
lemma tour (k : ∀ e, w e ≤ θ) (l : 3 ≤ V.card) : ∃ C, Tour V C ∧ sm w C ≤ x := by
  obtain ⟨rfl, -⟩ | ⟨a, b, E, p, e⟩ := h.path k
  --> h : PS w θ 0 T x;  l : 3 ≤ Multiset.card 0  ⊢ ∃ C, Tour 0 C ∧ (sm w) C ≤ x
  exacts [by simp at l, ⟨_, ⟨a, b, E, p, rfl⟩, by simp; /-> h : PS w θ V T x;  l : 3 ≤ V.card;  a b : α;  E : Multiset (Sym2 α);  p : Pth a b V E;  e : (sm w) E + θ ≤ x  ⊢ (sm w) E + w s(b, a) ≤ x -/ grw [k, e]⟩]
end PS

/-- All but `k` of the edges cost at most `x` in all. -/
def Cheap (w : Sym2 α → ℝ) (k : ℕ) (x : ℝ) (E) := ∃ A B, E = A + B ∧ B.card = k ∧ sm w A ≤ x
lemma Cheap.mono : Cheap w k x E → x ≤ z → Cheap w k z E := fun ⟨A, B, a, b, c⟩ l => ⟨A, B, a, b, c.trans l⟩
lemma Split.rot {A B} (h : Split a b V (A + B) y v) (p : 0 ≤ w) (L0 : 0 ≤ L) (l : s(y, v) ∈ B ∨ w s(a, v) ≤ L) :
    s(y, v) ∈ A + B ∧ ∃ E, Pth y b V E ∧ Cheap w B.card (sm w A + L) E ∧ ∀ e ∈ E, e ∈ A + B ∨ e = s(a, v) := by
  obtain ⟨_, _, E, F, q, r, rfl, e⟩ := h
  --> E F : Multiset (Sym2 α);  q : Pth a y w✝¹ E;  r : Pth v b w✝ F;  e : A + B = E + {s(y, v)} + F
  --> ⊢ s(y, v) ∈ A + B ∧ ∃ E, Pth y b (w✝¹ + w✝) E ∧ …
  have m : s(y, v) ∈ A + B := by simp [e]
  refine ⟨m, _, q.rev.app r, ?_, by simp [e]; /-> ⊢ ∀ (e : Sym2 α), (e ∈ E ∨ e = s(a, v)) ∨ e ∈ F → ((e ∈ E ∨ e = s(y, v)) ∨ e ∈ F) ∨ e = s(a, v) -/ tauto⟩
  --> ⊢ Cheap w B.card ((sm w) A + L) (E + {s(a, v)} + F)
  by_cases k : s(y, v) ∈ B
  --> k : s(y, v) ∈ B
  · obtain ⟨B, rfl⟩ := Multiset.exists_cons_of_mem k
    --> l : s(y, v) ∈ s(y, v) ::ₘ B ∨ w s(a, v) ≤ L;  e : A + s(y, v) ::ₘ B = E + {s(y, v)} + F
    --> m : s(y, v) ∈ A + s(y, v) ::ₘ B;  k : s(y, v) ∈ s(y, v) ::ₘ B
    --> ⊢ Cheap w (s(y, v) ::ₘ B).card ((sm w) A + L) (E + {s(a, v)} + F)
    exact ⟨A, {s(a, v)} + B, by rw [← Multiset.singleton_add] at e; linear_combination (norm := abel) e.symm, by simpa⟩
  --> k : s(y, v) ∉ B
  obtain ⟨A, rfl⟩ := Multiset.exists_cons_of_mem ((Multiset.mem_add.1 m).resolve_right k)
  --> e : s(y, v) ::ₘ A + B = E + {s(y, v)} + F;  m : s(y, v) ∈ s(y, v) ::ₘ A + B
  --> ⊢ Cheap w B.card ((sm w) (s(y, v) ::ₘ A) + L) (E + {s(a, v)} + F)
  exact ⟨{s(a, v)} + A, B, by rw [← Multiset.singleton_add] at e; linear_combination (norm := abel) e.symm, by simp [sm]; /-> ⊢ w s(a, v) + (Multiset.map w A).sum ≤ w s(y, v) + (Multiset.map w A).sum + L -/ linarith [l.resolve_left k, show 0 ≤ w s(y, v) from p _]⟩
variable {V S : Finset α}
def nbr (V : Finset α) (P : Sym2 α → Prop) (S : Finset α) := {v ∈ V | ∃ y ∈ S, v = y ∨ P s(y, v)}
lemma nbr_mono {P Q : _ → Prop} {T} (h : ∀ e, P e → Q e) (l : S ⊆ T) : nbr V P S ⊆ nbr V Q T := by grind [nbr]
lemma Pth.meet (h : Pth a b V.1 E) (S : Finset α) : E.countP (∃ y ∈ S, y ∈ ·) + (if a ∈ S then 1 else 0) ≤ 2 * #S := by
  have : E.countP (∃ y ∈ S, y ∈ ·) ≤ ∑ y ∈ S, E.countP (y ∈ ·) := by
    clear h; induction E using Multiset.induction <;> simp [Multiset.countP_cons, sum_add_distrib]
    --> a✝¹ : Sym2 α
    --> a✝ : Multiset.countP (fun x => ∃ y ∈ S, y ∈ x) s✝ ≤ ∑ y ∈ S, Multiset.countP (fun x => y ∈ x) s✝
    --> ⊢ (Multiset.countP (fun x => ∃ y ∈ S, y ∈ x) s✝ + if ∃ y ∈ S, y ∈ a✝¹ then 1 else 0) ≤ ∑ x ∈ S, Multiset.countP (fun x_1 => x ∈ x_1) s✝ + #({x ∈ S | x ∈ a✝¹})
    gcongr; /-> ⊢ (if ∃ y ∈ S, y ∈ a✝¹ then 1 else 0) ≤ #({x ∈ S | x ∈ a✝¹}) -/ split_ifs <;> simp [filter_nonempty_iff, *]
  grw [this, mul_comm, ← smul_eq_mul, ← sum_le_card_nsmul S _ 2 fun y _ => (h.deg y).trans (by simp [Multiset.nodup_iff_count_le_one.1 V.2])]
  --> ⊢ (∑ y ∈ S, Multiset.countP (fun x => y ∈ x) E + if a ∈ S then 1 else 0) ≤ ∑ y ∈ S, (Multiset.countP (fun x => y ∈ x) E + Multiset.count y ({a} + {b}))
  simp only [Multiset.count_add, sum_add_distrib, Multiset.count_singleton]; /-> ⊢ … ≤ ∑ y ∈ S, Multiset.countP (fun x => y ∈ x) E + ((∑ x ∈ S, if x = a then 1 else 0) + ∑ x ∈ S, if x = b then 1 else 0) -/ simp
lemma Pth.nbr (h : Pth a b V.1 E) (S) : #(nbr V (· ∈ E) S) ≤ #S * 3 := by
  refine (card_le_card (by grind [_root_.nbr])).trans (card_biUnion_le_card_mul S (fun y => insert y {v ∈ V | s(y, v) ∈ E}) 3 fun y _ => ?_)
  --> y : α;  x✝ : y ∈ S  ⊢ #(insert y ({v ∈ V | s(y, v) ∈ E})) ≤ 3
  grw [card_insert_le, card_le_card_of_injOn (s(y, ·)) (t := (E.filter (y ∈ ·)).toFinset) (by simp [Set.MapsTo]) fun _ _ _ _ => Sym2.congr_right.1,
    Multiset.toFinset_card_le, ← Multiset.countP_eq_card_filter]
  --> ⊢ Multiset.countP (fun x => y ∈ x) E + 1 ≤ 3
  have := h.deg y; have := Multiset.nodup_iff_count_le_one.1 V.2 y; /-> this✝ : Multiset.countP (fun x => y ∈ x) E + Multiset.count y ({a} + {b}) ≤ 2 * Multiset.count y V.val;  this : Multiset.count y V.val ≤ 1 -/ omega
def Ends (V : Finset α) (w k x b) := {y ∈ V | ∃ E, Pth y b V.1 E ∧ Cheap w k x E}
def Expands (V : Finset α) (w : Sym2 α → ℝ) (L s t : ℝ) := ∀ S ⊆ V, s ≤ #S → 3 * t ≤ #(nbr V (w · ≤ L) S)
lemma Pth.posa (h : Pth a b V.1 E) (c : Cheap w k x E) (p : 0 ≤ w) {L s : ℕ → ℝ} (L0 : ∀ i, 0 ≤ L i) {i} (e : ∀ j < i, Expands V w (L j) (s (j + 1)) (s j))
    (l : s i ≤ (k + 1) / 2) : max ((k + 1 : ℝ) / 2) (s 0) ≤ #(Ends V w k (x + ∑ j ∈ range i, L j) b) := by
  let G (x S y) := ∃ F, Pth y b V.1 F ∧ Cheap w k x F ∧ ∀ e ∈ F, e ∈ E ∨ ∀ v ∈ e, ∃ u ∈ (S : Finset α), v = u ∨ s(u, v) ∈ E
  have M {x z S T y} (l : x ≤ z) (s : S ⊆ T) : G x S y → G z T y := fun ⟨F, p, c, e⟩ => ⟨F, p, c.mono l, by clear * - e s; /-> S T : Finset α;  s : S ⊆ T;  F : Multiset (Sym2 α);  e : ∀ e ∈ F, e ∈ E ∨ ∀ v ∈ e, ∃ u ∈ S, v = u ∨ s(u, v) ∈ E  ⊢ ∀ e ∈ F, e ∈ E ∨ ∀ v ∈ e, ∃ u ∈ T, v = u ∨ s(u, v) ∈ E -/ grind⟩
  have N {x L S} (L0 : 0 ≤ L) (g : ∀ y ∈ S, G x S y) : ∃ T, S ⊆ T ∧ (∀ y ∈ T, G (x + L) T y) ∧ ∀ a ∈ S, ∀ A B y v, Split a b V.1 (A + B) y v → B.card = k → sm w A ≤ x →
      (∀ e ∈ A + B, e ∈ E ∨ ∀ v ∈ e, ∃ u ∈ S, v = u ∨ s(u, v) ∈ E) → s(y, v) ∈ B ∨ w s(a, v) ≤ L → y ∈ T ∧ ∃ u ∈ T, v = u ∨ s(u, v) ∈ E := by
    obtain ⟨T, t⟩ : ∃ T : Finset α, ∀ y, y ∈ T ↔ G (x + L) (insert y S) y := ⟨V.filter _, fun y => mem_filter.trans (and_iff_right_of_imp fun ⟨_, p, _⟩ => p.mem.1)⟩
    have s : S ⊆ T := fun y m => (t y).2 (M (by simpa) (by simp) (g y m))
    refine ⟨T, s, fun y m => M le_rfl (insert_subset m s) ((t y).1 m), fun a m A B y v h e l i o => ?_⟩
    --> h✝ : Pth a✝ b V.val E;  e✝ : ∀ j < i✝, Expands V w (L✝ j) (s✝ (j + 1)) (s✝ j)
    --> l✝ : s✝ i✝ ≤ (↑k + 1) / 2;  m : a ∈ S;  A B : Multiset (Sym2 α);  y v : α
    --> h : Split a b V.val (A + B) y v;  e : B.card = k;  l : (sm w) A ≤ x
    --> i : ∀ e ∈ A + B, e ∈ E ∨ ∀ v ∈ e, ∃ u ∈ S, v = u ∨ s(u, v) ∈ E;  o : s(y, v) ∈ B ∨ w s(a, v) ≤ L
    obtain ⟨n, F, q, c, j⟩ := h.rot p L0 o
    --> n : s(y, v) ∈ A + B;  F : Multiset (Sym2 α);  q : Pth y b V.val F
    --> c : Cheap w B.card ((sm w) A + L) F;  j : ∀ e ∈ F, e ∈ A + B ∨ e = s(a, v)
    have u : ∃ u ∈ insert y S, v = u ∨ s(u, v) ∈ E := by have := i _ n; clear * - this; /-> this : s(y, v) ∈ E ∨ ∀ v_1 ∈ s(y, v), ∃ u ∈ S, v_1 = u ∨ s(u, v_1) ∈ E -/ aesop
    have := (t y).2 ⟨F, q, e ▸ c.mono (by simpa), fun e n => by
      --> e : Sym2 α;  n : e ∈ F  ⊢ e ∈ E ∨ ∀ v ∈ e, ∃ u ∈ insert y S, v = u ∨ s(u, v) ∈ E
      obtain n | rfl := j e n
      --> n : e ∈ A + B
      exacts [(i e n).imp_right fun h v m => (h v m).imp (by simp +contextual), .inr (Sym2.ball.2 ⟨⟨a, by simp [m]⟩, u⟩)]⟩
    --> this : y ∈ T
    exact ⟨this, u.imp fun _ => .imp_left (insert_subset this s ·)⟩
  obtain ⟨S, g, n⟩ : ∃ S, (∀ y ∈ S, G x S y) ∧ (k + 1 : ℝ) / 2 ≤ #S := by
    obtain ⟨S, m, g, r⟩ := N (x := x) (S := {a}) le_rfl fun y m => ⟨E, by rwa [mem_singleton.1 m], c, fun _ => .inl⟩
    --> S : Finset α;  m : {a} ⊆ S;  g : ∀ y ∈ S, G (x + 0) S y
    --> r : ∀ a_1 ∈ {a}, ∀ (A B : Multiset (Sym2 α)) (y v : α), Split a_1 b V.val (A + B) y v → B.card = k → (sm w) A ≤ x → (∀ e ∈ A + B, e ∈ E ∨ ∀ v ∈ e, ∃ u ∈ {a}, v = u ∨ s(u, v) ∈ E) → s(y, v) ∈ B ∨ w s(a_1, v) ≤ 0 → y ∈ S ∧ ∃ u ∈ S, v = u ∨ s(u, v) ∈ E
    obtain ⟨A, B, rfl, rfl, c⟩ := c
    --> A B : Multiset (Sym2 α);  h : Pth a b V.val (A + B);  c : (sm w) A ≤ x;  l : s i ≤ (↑B.card + 1) / 2
    --> N : ∀ {x L : ℝ} {S : Finset α}, 0 ≤ L → (∀ y ∈ S, G x S y) → ∃ T, S ⊆ T ∧ (∀ y ∈ T, G (x + L) T y) ∧ ∀ a ∈ S, ∀ (A_1 B_1 : Multiset (Sym2 α)) (y v : α), Split a b V.val (A_1 + B_1) y v → B_1.card = B.card → (sm w) A_1 ≤ x → (∀ e ∈ A_1 + B_1, e ∈ A + B ∨ ∀ v ∈ e, ∃ u ∈ S, v = u ∨ s(u, v) ∈ A + B) → s(y, v) ∈ B_1 ∨ w s(a, v) ≤ L → y ∈ T ∧ ∃ u ∈ T, v = u ∨ s(u, v) ∈ A + B
    --> r : ∀ a_1 ∈ {a}, ∀ (A_1 B_1 : Multiset (Sym2 α)) (y v : α), Split a_1 b V.val (A_1 + B_1) y v → B_1.card = B.card → (sm w) A_1 ≤ x → (∀ e ∈ A_1 + B_1, e ∈ A + B ∨ ∀ v ∈ e, ∃ u ∈ {a}, v = u ∨ s(u, v) ∈ A + B) → s(y, v) ∈ B_1 ∨ w s(a_1, v) ≤ 0 → y ∈ S ∧ ∃ u ∈ S, v = u ∨ s(u, v) ∈ A + B
    --> ⊢ ∃ S, (∀ y ∈ S, G x S y) ∧ (↑B.card + 1) / 2 ≤ ↑(#S)
    have := h.meet S
    --> this : (Multiset.countP (fun x => ∃ y ∈ S, y ∈ x) (A + B) + if a ∈ S then 1 else 0) ≤ 2 * #S
    rw [Multiset.countP_add, (Multiset.countP_eq_card (s := B)).2 fun e m => ?_, if_pos (m (by simp))] at this
    --> this : Multiset.countP (fun x => ∃ y ∈ S, y ∈ x) A + B.card + 1 ≤ 2 * #S
    · exact ⟨S, by simpa using g, by field_simp; norm_cast; /-> ⊢ B.card + 1 ≤ 2 * #S -/ omega⟩
    --> this : (Multiset.countP (fun x => ∃ y ∈ S, y ∈ x) A + Multiset.countP (fun x => ∃ y ∈ S, y ∈ x) B + if a ∈ S then 1 else 0) ≤ 2 * #S
    --> e : Sym2 α;  m : e ∈ B  ⊢ ∃ y ∈ S, y ∈ e
    obtain ⟨y, v, rfl, s⟩ := h.split.1 e (by simp [m])
    --> e : ∀ j < i, Expands V w (L j) (s✝ (j + 1)) (s✝ j);  l : s✝ i ≤ (↑B.card + 1) / 2;  y v : α
    --> s : Split a b V.val (A + B) y v;  m : s(y, v) ∈ B  ⊢ ∃ y_1 ∈ S, y_1 ∈ s(y, v)
    exact ⟨y, (r a (by simp) _ _ _ _ s rfl c (fun _ => .inl) (.inl m)).1, by simp⟩
  replace l := l.trans n
  --> l : s i ≤ ↑(#S)
  have Z {x S} (g : ∀ y ∈ S, G x S y) : S ⊆ Ends V w k x b := fun y m => have ⟨F, p, c, _⟩ := g y m; mem_filter.2 ⟨p.mem.1, F, p, c⟩
  clear c
  induction i generalizing x S with
  --> e : ∀ j < 0, Expands V w (L j) (s (j + 1)) (s j);  l : s 0 ≤ ↑(#S)
  --> ⊢ max ((↑k + 1) / 2) (s 0) ≤ ↑(#(Ends V w k (x + ∑ j ∈ range 0, L j) b))
  | zero => grw [max_le n l, Z g]; /-> ⊢ ↑(#(Ends V w k x b)) ≤ ↑(#(Ends V w k (x + ∑ j ∈ range 0, L j) b)) -/ simp
  | succ i ih =>
    --> ih : ∀ {x : ℝ}, (∀ j < i, Expands V w (L j) (s (j + 1)) (s j)) → ∀ (S : Finset α), (∀ y ∈ S, G x S y) → (↑k + 1) / 2 ≤ ↑(#S) → s i ≤ ↑(#S) → max ((↑k + 1) / 2) (s 0) ≤ ↑(#(Ends V w k (x + ∑ j ∈ range i, L j) b))
    --> e : ∀ j < i + 1, Expands V w (L j) (s (j + 1)) (s j);  l : s (i + 1) ≤ ↑(#S)
    --> ⊢ max ((↑k + 1) / 2) (s 0) ≤ ↑(#(Ends V w k (x + ∑ j ∈ range (i + 1), L j) b))
    obtain ⟨T, m, t, r⟩ := N (L0 i) g
    --> T : Finset α;  m : S ⊆ T;  t : ∀ y ∈ T, G (x + L i) T y
    --> r : ∀ a ∈ S, ∀ (A B : Multiset (Sym2 α)) (y v : α), Split a b V.val (A + B) y v → B.card = k → (sm w) A ≤ x → (∀ e ∈ A + B, e ∈ E ∨ ∀ v ∈ e, ∃ u ∈ S, v = u ∨ s(u, v) ∈ E) → s(y, v) ∈ B ∨ w s(a, v) ≤ L i → y ∈ T ∧ ∃ u ∈ T, v = u ∨ s(u, v) ∈ E
    rw [sum_range_succ_comm, ← add_assoc]
    --> ⊢ max ((↑k + 1) / 2) (s 0) ≤ ↑(#(Ends V w k (x + L i + ∑ x ∈ range i, L x) b))
    refine ih (fun j l => e j (by omega)) T t (by grw [n, m]) ?_
    --> ⊢ s i ≤ ↑(#T)
    have := e i (by simp) S ((Z g).trans (filter_subset ..)) l
    --> this : 3 * s i ≤ ↑(#(_root_.nbr V (fun x => w x ≤ L i) S))
    grw [card_le_card (t := _root_.nbr V (· ∈ E) T) fun v j => ?_, h.nbr] at this
    --> this : 3 * s i ≤ ↑(#T * 3)
    · push_cast at this; /-> this : 3 * s i ≤ ↑(#T) * 3 -/ linarith
    --> v : α;  j : v ∈ _root_.nbr V (fun x => w x ≤ L i) S  ⊢ v ∈ _root_.nbr V (fun x => x ∈ E) T
    simp only [_root_.nbr, mem_filter] at j ⊢
    --> j : v ∈ V ∧ ∃ y ∈ S, v = y ∨ w s(y, v) ≤ L i  ⊢ v ∈ V ∧ ∃ y ∈ T, v = y ∨ s(y, v) ∈ E
    obtain ⟨j, a, i, o⟩ := j
    --> h : Pth a✝ b V.val E
    --> ih : ∀ {x : ℝ}, (∀ j < i✝, Expands V w (L j) (s (j + 1)) (s j)) → ∀ (S : Finset α), (∀ y ∈ S, G x S y) → (↑k + 1) / 2 ≤ ↑(#S) → s i✝ ≤ ↑(#S) → max ((↑k + 1) / 2) (s 0) ≤ ↑(#(Ends V w k (x + ∑ j ∈ range i✝, L j) b))
    --> e : ∀ j < i✝ + 1, Expands V w (L j) (s (j + 1)) (s j);  l : s (i✝ + 1) ≤ ↑(#S)
    --> t : ∀ y ∈ T, G (x + L i✝) T y
    --> r : ∀ a ∈ S, ∀ (A B : Multiset (Sym2 α)) (y v : α), Split a b V.val (A + B) y v → B.card = k → (sm w) A ≤ x → … → s(y, v) ∈ B ∨ w s(a, v) ≤ L i✝ → …
    --> this : 3 * s i✝ ≤ ↑(#(_root_.nbr V (fun x => w x ≤ L i✝) S));  j : v ∈ V;  i : a ∈ S
    --> o : v = a ∨ w s(a, v) ≤ L i✝
    obtain ⟨_, q, ⟨A, B, rfl, e, c⟩, z⟩ := g a i
    --> A B : Multiset (Sym2 α);  q : Pth a b V.val (A + B)
    --> z : ∀ e ∈ A + B, e ∈ E ∨ ∀ v ∈ e, ∃ u ∈ S, v = u ∨ s(u, v) ∈ E;  e : B.card = k;  c : (sm w) A ≤ x
    by_cases f : v = a
    --> f : v = a
    · exact ⟨j, a, m i, .inl f⟩
    --> f : ¬v = a
    obtain ⟨y, s⟩ := (q.split.2 v j).resolve_left f
    --> ih : ∀ {x : ℝ}, (∀ j < i✝, Expands V w (L j) (s✝ (j + 1)) (s✝ j)) → ∀ (S : Finset α), (∀ y ∈ S, G x S y) → (↑k + 1) / 2 ≤ ↑(#S) → s✝ i✝ ≤ ↑(#S) → max ((↑k + 1) / 2) (s✝ 0) ≤ …
    --> e✝ : ∀ j < i✝ + 1, Expands V w (L j) (s✝ (j + 1)) (s✝ j);  l : s✝ (i✝ + 1) ≤ ↑(#S)
    --> this : 3 * s✝ i✝ ≤ ↑(#(_root_.nbr V (fun x => w x ≤ L i✝) S));  y : α
    --> s : Split a b V.val (A + B) y v
    exact ⟨j, (r a i _ _ _ _ s e c z (.inr (o.resolve_left f))).2⟩

variable [Fintype α] {P : Multiset (Sym2 α) → Prop}
def opt (P : Multiset (Sym2 α) → Prop) (w : Sym2 α → ℝ) := ⨅ C : {C // P C}, sm w C
structure Fam (P : Multiset (Sym2 α) → Prop) : Prop where
  ne : ∃ C, P C
  nd : ∀ C, P C → C.Nodup
lemma fam_tour (l : 3 ≤ #V) : Fam (Tour V.1) := ⟨((ps_init (w := 0) (θ := 0) V.1).tour (by simp) l).imp fun _ => And.left, fun _ h => h.nodup V.2 l⟩
namespace Fam
variable (h : Fam P)
include h
lemma fin : Finite {C // P C} := .of_injective (fun C => Finset.mk C.1 (h.2 _ C.2)) fun _ _ e => Subtype.ext (congrArg val e)
lemma le (m : P C) (w) : opt P w ≤ sm w C := have := h.fin; Finite.ciInf_le (fun C : {C // P C} => sm w C) ⟨C, m⟩
lemma ex (w) : ∃ C, P C ∧ sm w C = opt P w := by
  have := h.fin; have := nonempty_subtype.2 h.1; /-> this✝ : Finite { C // P C };  this : Nonempty (Subtype P) -/ simpa [opt] using exists_eq_ciInf_of_finite (f := fun C : {C // P C} => sm w C)
lemma mono (l : w ≤ w') : opt P w ≤ opt P w' := have ⟨_, m, e⟩ := h.ex w'; e ▸ (h.le m w).trans (sm_mono fun _ _ => l _)
lemma nn (l : 0 ≤ w) : 0 ≤ opt P w := Real.iInf_nonneg fun _ => sm_nonneg l
lemma hinge (p : 0 ≤ w) (e) (l : 0 ≤ x) : opt P (fun f => if f = e then min (w f) x else w f) = min (opt P w) (opt P (fun f => if f = e then min (w f) 0 else w f) + x) := by
  have := h.fin; have := nonempty_subtype.2 h.1
  --> this✝ : Finite { C // P C };  this : Nonempty (Subtype P)
  simp only [opt]; rw [ciInf_add (Finite.bddBelow_range _), ← ciInf_inf_eq (Finite.bddBelow_range _) (Finite.bddBelow_range _)]; refine iInf_congr fun ⟨C, m⟩ => ?_
  --> x✝ : { C // P C };  C : Multiset (Sym2 α);  m : P C
  --> ⊢ (sm …) ↑⟨C, m⟩ = min ((sm w) ↑⟨C, m⟩) ((sm …) ↑⟨C, m⟩ + x)
  dsimp only
  --> ⊢ … C = min ((sm w) C) (… C + x)
  lift C to Finset (Sym2 α) using h.2 C m
  --> C : Finset (Sym2 α);  m : P C.val  ⊢ … C.val = min ((sm w) C.val) (… C.val + x)
  simp only [show ∀ w, sm w C.1 = ∑ e ∈ C, w e from fun _ => rfl]
  --> ⊢ (∑ f ∈ C, if f = e then min (w f) x else w f) = min (∑ e ∈ C, w e) ((∑ f ∈ C, if f = e then min (w f) 0 else w f) + x)
  by_cases m : e ∈ C <;> simp [sum_ite, filter_eq', filter_ne', m, l]
  --> m : e ∈ C
  --> ⊢ min (w e) x + (∑ x ∈ C, w x - w e) = min (∑ x ∈ C, w x) (min (w e) 0 + (∑ x ∈ C, w x - w e) + x)
  have : 0 ≤ w e := p e; grind
end Fam
lemma Cheap.le (c : Cheap w k x E) (l : w' ≤ w) (t : ∀ e, w' e ≤ θ) : sm w' E ≤ x + k * θ := by
  obtain ⟨A, B, rfl, rfl, c⟩ := c; grw [map_add, ← c, ← sm_const]; gcongr <;> apply sm_mono; /-> A B : Multiset (Sym2 α);  c : (sm w) A ≤ x  ⊢ ∀ e ∈ A, w' e ≤ w e -/ exacts [fun _ _ => l _, fun _ _ => t _]
/-- If the best tour has `k` missing links, then many new edges would remove one. -/
theorem boosters (n : 3 ≤ #V) (p : 0 ≤ w) (θ) : ∃ k : ℕ, (∀ t, opt (Tour V.1) (min t <| w ·) ≤ opt (Tour V.1) (min θ <| w ·) + k * (t - θ)) ∧ (k = 0 ∨ (∃ e, θ < w e) ∧
    ∀ (L s : ℕ → ℝ) i, (∀ i, 0 ≤ L i) → (∀ j < i, Expands V w (L j) (s (j + 1)) (s j)) → s i ≤ k / 2 → ∃ S : Finset α, (k : ℝ) / 2 ≤ #S ∧ ∀ u ∈ S, ∃ T : Finset α, s 0 ≤ #T ∧
    ∀ v ∈ T, ∀ t ≥ θ, ∀ w' ≤ (min t <| w ·), opt (Tour V.1) w' + θ ≤ opt (Tour V.1) (min θ <| w ·) + k * (t - θ) + 2 * ∑ j ∈ range i, L j + w' s(u, v)) := by
  obtain ⟨C, h, e⟩ := (fam_tour n).ex (min θ <| w ·)
  --> C : Multiset (Sym2 α);  h : Tour V.val C
  --> e : (sm fun x => min θ (w x)) C = opt (Tour V.val) fun x => min θ (w x)
  obtain ⟨A, B, rfl, a, b⟩ : ∃ A B, A + B = C ∧ (∀ e ∈ A, w e ≤ θ) ∧ ∀ e ∈ B, θ < w e := ⟨_, _, C.filter_add_not (w · ≤ θ), by simp⟩
  have l : sm w A + B.card * θ ≤ opt (Tour V.1) (min θ <| w ·) := by rw [← e, map_add, ← sm_const]; /-> ⊢ (sm w) A + (sm fun x => θ) B ≤ (sm fun x => min θ (w x)) A + (sm fun x => min θ (w x)) B -/ gcongr <;> apply sm_mono <;> clear * - a b <;> grind
  refine ⟨B.card, fun t => by grw [(fam_tour n).le h, Cheap.le (w := w) (θ := t) ⟨A, B, rfl, rfl, le_rfl⟩ (fun _ => by simp) (by simp)]; linarith, ?_⟩
  --> ⊢ B.card = 0 ∨ (∃ e, θ < w e) ∧ ∀ (L s : ℕ → ℝ) (i : ℕ), (∀ (i : ℕ), 0 ≤ L i) → … → s i ≤ ↑B.card / 2 → ∃ S, ↑B.card / 2 ≤ ↑(#S) ∧ ∀ u ∈ S, ∃ T, s 0 ≤ ↑(#T) ∧ ∀ v ∈ T, ∀ t ≥ θ, ∀ w' ≤ fun x => min t (w x), opt (Tour V.val) w' + θ ≤ … + ↑B.card * (t - θ) + 2 * ∑ j ∈ range i, L j + w' s(u, v)
  induction B using Multiset.induction with | empty => exact .inl rfl | cons f B _ =>
  --> f : Sym2 α;  h : Tour V.val (A + f ::ₘ B)
  --> e : (sm fun x => min θ (w x)) (A + f ::ₘ B) = opt (Tour V.val) fun x => min θ (w x)
  --> b : ∀ e ∈ f ::ₘ B, θ < w e
  --> l : (sm w) A + ↑(f ::ₘ B).card * θ ≤ opt (Tour V.val) fun x => min θ (w x)
  --> ⊢ (f ::ₘ B).card = 0 ∨ (∃ e, θ < w e) ∧ ∀ (L s : ℕ → ℝ) (i : ℕ), (∀ (i : ℕ), 0 ≤ L i) → … → s i ≤ ↑(f ::ₘ B).card / 2 → ∃ S, ↑(f ::ₘ B).card / 2 ≤ ↑(#S) ∧ ∀ u ∈ S, ∃ T, s 0 ≤ ↑(#T) ∧ ∀ v ∈ T, ∀ t ≥ θ, ∀ w' ≤ fun x => min t (w x), opt (Tour V.val) w' + θ ≤ … + ↑(f ::ₘ B).card * (t - θ) + 2 * ∑ j ∈ range i, L j + w' s(u, v)
  refine .inr ⟨⟨f, b f (by simp)⟩, fun L s i L0 x o => ?_⟩
  --> L s : ℕ → ℝ;  i : ℕ;  L0 : ∀ (i : ℕ), 0 ≤ L i;  x : ∀ j < i, Expands V w (L j) (s (j + 1)) (s j)
  --> o : s i ≤ ↑(f ::ₘ B).card / 2
  obtain ⟨a, b, E, q, -, e⟩ := h.cut (e := f) (by simp)
  --> a b : α;  E : Multiset (Sym2 α);  q : Pth a b V.val E;  e : A + f ::ₘ B = E + {f}
  simp [add_comm E] at e o l
  --> e : A + B = E;  o : s i ≤ (↑B.card + 1) / 2
  --> l : (sm w) A + (↑B.card + 1) * θ ≤ opt (Tour V.val) fun x => min θ (w x)
  refine ⟨_, by simpa using le_of_max_le_left (q.posa ⟨A, B, e.symm, rfl, le_rfl⟩ p L0 x o), fun u m => ?_⟩
  --> u : α;  m : u ∈ Ends V w B.card ((sm w) A + ∑ j ∈ range i, L j) b
  obtain ⟨-, _, q, c⟩ := mem_filter.1 m
  --> q : Pth u b V.val w✝;  c : Cheap w B.card ((sm w) A + ∑ j ∈ range i, L j) w✝
  refine ⟨_, le_of_max_le_right (q.rev.posa c p L0 x o), fun v m t _ w' k => ?_⟩
  --> v : α;  m : v ∈ Ends V w B.card ((sm w) A + ∑ j ∈ range i, L j + ∑ j ∈ range i, L j) u;  t : ℝ
  --> x✝ : t ≥ θ;  w' : Sym2 α → ℝ;  k : w' ≤ fun x => min t (w x)
  obtain ⟨-, _, q, c⟩ := mem_filter.1 m
  --> q✝ : Pth u b V.val w✝¹;  c✝ : Cheap w B.card ((sm w) A + ∑ j ∈ range i, L j) w✝¹
  --> q : Pth v u V.val w✝;  c : Cheap w B.card ((sm w) A + ∑ j ∈ range i, L j + ∑ j ∈ range i, L j) w✝
  grw [(fam_tour n).le ⟨_, _, _, q, rfl⟩, map_add, sm_one, c.le (fun e => (le_min_iff.1 (k e)).2) fun e => (le_min_iff.1 (k e)).1, Multiset.card_cons, Nat.cast_succ]; /-> ⊢ (sm w) A + ∑ j ∈ range i, L j + ∑ j ∈ range i, L j + ↑B.card * t + w' s(u, v) + θ ≤ … + (↑B.card + 1) * (t - θ) + 2 * ∑ j ∈ range i, L j + w' s(u, v) -/ linarith
end

end
end

section -- C.Grid



/-! Rounding uniform numbers to a grid. -/
noncomputable section
open Finset Real MeasureTheory Problem

def cell (G : ℕ) (x : unitInterval) : ℕ := ⌊(G : ℝ) * x⌋₊ % G
lemma cell_le (G x) : cell G x ≤ (G : ℝ) * x := by grw [cell, Nat.mod_le, Nat.floor_le (mul_nonneg (by simp) x.2.1)]
lemma measurable_cell (G) : Measurable (cell G) := … (left out)
lemma integral_grid {ι : Type} [Fintype ι] [DecidableEq ι] {G} (h : 0 < G) (f : (ι → ℕ) → ℝ) :
    Integrable (fun w : ι → unitInterval => f fun i => cell G (w i)) ∧ (∫ w : ι → unitInterval, f fun i => cell G (w i)) = FM.pi (fun _ => .unif (range G)) f := …  -- left out, as it's much like another proof
def least {n} (w : Costs n) := ⨅ order, ⨅ pick, cost w order pick
lemma least_le {n} (w : Costs n) (o p) : least w ≤ cost w o p := (Finite.ciInf_le _ o).trans (Finite.ciInf_le _ p)
lemma le_least {n c} {w : Costs n} (h : ∀ o p, c ≤ cost w o p) : c ≤ least w := le_ciInf fun o => le_ciInf (h o)
lemma least_nonneg {n} (w : Costs n) : 0 ≤ least w := le_least fun _ _ => sum_nonneg fun _ _ => (w _).2.1
lemma integrable_least (n) : Integrable (@least n) := …  -- left out, as it's much like another proof

end
end

section -- U.Patch




/-! A missing link can be bought for 3300: long edges pay for the rest. -/
noncomputable section
open Finset Real Numerics St Problem Filter
attribute [local irreducible] FM.pt FM.pi FM.on
lemma FM.pow_le {M : Type} [CommMonoid M] {μ : FM M} (P : M → Prop) (f : ℕ → M → ℝ) (p : ∀ g, P g → ∀ a ∈ μ, P (g * a))
    (m) (h : ∀ j < m, ∀ g, P g → μ (f j <| g * ·) ≤ f (j + 1) g) (g) (k : P g) : (μ ^ m) (f 0 <| g * ·) ≤ f m g := by
  induction m generalizing g with
  --> h : ∀ j < 0, ∀ (g : M), P g → (↑μ fun x => f j (g * x)) ≤ f (j + 1) g
  --> ⊢ (↑(μ ^ 0) fun x => f 0 (g * x)) ≤ f 0 g
  | zero => simp
  --> i : (∀ j < m, ∀ (g : M), P g → (↑μ fun x => f j (g * x)) ≤ f (j + 1) g) → ∀ (g : M), P g → (↑(μ ^ m) fun x => f 0 (g * x)) ≤ f m g
  --> h : ∀ j < m + 1, ∀ (g : M), P g → (↑μ fun x => f j (g * x)) ≤ f (j + 1) g
  --> ⊢ (↑(μ ^ (m + 1)) fun x => f 0 (g * x)) ≤ f (m + 1) g
  | succ m i => simp only [pow_succ', mul_apply, ← mul_assoc]; /-> ⊢ (↑μ fun a => ↑(μ ^ m) fun b => f 0 (g * a * b)) ≤ f (m + 1) g -/ exact (μ.mono fun a m => i (fun j l => h j (by omega)) _ (p g k a m)).trans (h m (by simp) g k)
def pp (x : ℝ) : ℝ := max x 0
lemma pp_mid {a b : ℝ} (h : a ≤ b) (t) : (b - a) * pp (t - (a + b) / 2) ≤ pp (t - a) ^ 2 / 2 - pp (t - b) ^ 2 / 2 ∧ pp (t - a) ^ 2 / 2 - pp (t - b) ^ 2 / 2 ≤ (b - a) * pp (t - a) := by
  simp only [pp, max_def]; /-> ⊢ ((b - a) * if t - (a + b) / 2 ≤ 0 then 0 else t - (a + b) / 2) ≤ (if t - a ≤ 0 then 0 else t - a) ^ 2 / 2 - (if t - b ≤ 0 then 0 else t - b) ^ 2 / 2 ∧ (if t - a ≤ 0 then 0 else t - a) ^ 2 / 2 - (if t - b ≤ 0 then 0 else t - b) ^ 2 / 2 ≤ (b - a) * if t - a ≤ 0 then 0 else t - a -/ split_ifs <;> constructor <;> nlinarith
variable {n : ℕ} {θ c l : ℝ} {G H : Gw n} {e : Sym2 (City n)} {L : FM ℝ} {V S : Finset (City n)}
def len (θ : ℝ) (G : Gw n) (e) := (G.toAdd.map fun x => if e = x.1 then |x.2| else θ).fold min θ
def ob' (e : Sym2 (City n)) (l : ℝ) : Gw n := .ofAdd {(e, l)}
lemma ob_eq (u v : City n) : ob l u v = ob' s(u, v) l := rfl
lemma le_len : c ≤ len θ G e ↔ c ≤ θ ∧ ∀ x ∈ G.toAdd, e = x.1 → c ≤ |x.2| := by
  rw [len]; induction G.toAdd using Multiset.induction <;> simp [-Prod.forall]; /-> a✝¹ : Sym2 (City n) × ℝ;  s✝ : Multiset (Sym2 (City n) × ℝ);  a✝ : c ≤ Multiset.fold min θ (Multiset.map (fun x => if e = x.1 then |x.2| else θ) s✝) ↔ c ≤ θ ∧ ∀ x ∈ s✝, e = x.1 → c ≤ |x.2|  ⊢ (c ≤ if e = a✝¹.1 then |a✝¹.2| else θ) ∧ c ≤ Multiset.fold min θ (Multiset.map (fun x => if e = x.1 then |x.2| else θ) s✝) ↔ c ≤ θ ∧ (e = a✝¹.1 → c ≤ |a✝¹.2|) ∧ ∀ a ∈ s✝, e = a.1 → c ≤ |a.2| -/ grind
lemma len_ob : len θ (G * ob' e l) = fun f => if f = e then min (len θ G f) |l| else len θ G f :=
  funext fun f => eq_of_forall_le_iff fun c => by split_ifs <;> simp [le_len, ob', -Prod.forall, or_imp, forall_and, and_assoc, *]
lemma len_le : len θ G e ≤ θ := (le_len.1 le_rfl).1
lemma len_mul : len θ (G * H) ≤ len θ G := fun _ => le_of_forall_le (by simp +contextual [le_len, -Prod.forall])
lemma len_new : len θ (G * ob' e l) e ≤ |l| := by simp [len_ob]
lemma len_nonneg (h : 0 ≤ θ) : 0 ≤ len θ G := fun _ => by simp [le_len, h]
def obsL (n : ℕ) (L : FM ℝ) := (n / (n ^ 6 : ℕ) : ℝ) • L.map (@ob n)
def spr (n L) := (direct (obsL n L)).trial
def longs (n : ℕ) : FM ℝ := (FM.count (range n)).map (9 + ·)
lemma direct_obs (f) : direct (obsL n L) f = (∑ x : City n × City n, L (f <| ob' s(x.1, x.2) ·)) / (4 * n ^ 7) := by
  rw [direct, FM.bind_apply, obsL, FM.smul_apply (by positivity)]; simp [FM.unif_apply, FM.divc, FM.sum, ob_eq]; field_simp; /-> ⊢ (∑ i, ↑L fun a => f (ob' s(i.1, i.2) a)) * 4 / ↑n ^ 7 = (∑ i, ↑L fun a => f (ob' s(i.1, i.2) a)) * 2 ^ 2 / ↑n ^ 7 -/ ring
lemma direct_mass (h : L.mass ≤ n) : (direct (obsL n L)).mass ≤ ((n ^ 4 : ℕ) : ℝ)⁻¹ := by
  rw [FM.mass, direct_obs]; simp; grw [← FM.mass, h]; /-> ⊢ ↑n * 2 * (↑n * 2) * ↑n / (4 * ↑n ^ 7) ≤ (↑n ^ 4)⁻¹ -/ exact le_of_eq (by field_simp; /-> ⊢ 2 ^ 2 / ↑n ^ 4 = 4 / ↑n ^ 4 -/ ring)
lemma direct_le (h : L.mass ≤ n) : (direct (obsL n L)).mass ≤ 1 := (direct_mass h).trans (Nat.cast_inv_le_one _)
lemma longs_mass : (longs n).mass ≤ n := by simp [longs, FM.mass]
lemma pr_longs : (spr n (longs n)).Pr := FM.pr_trial (direct_le longs_mass)
lemma spr_le {f : Gw n → ℝ} {B} (h : ∀ a, f a ≤ B) (P : Finset (City n × City n)) (k : ∀ x ∈ P, c ≤ ∑ i ∈ range n, (B - f (ob' s(x.1, x.2) (9 + i)))) :
    spr n (longs n) f ≤ B - #P * c / (4 * n ^ 7) := by
  rw [le_sub_comm, ← (@pr_longs n).const B, ← FM.sub, spr, FM.trial, FM.add_apply, direct_obs]
  --> ⊢ ↑(#P) * c / (4 * ↑n ^ 7) ≤ (∑ x, ↑(longs n) fun x_1 => B - f (ob' s(x.1, x.2) x_1)) / (4 * ↑n ^ 7) + ↑((1 - (direct (obsL n (longs n))).mass) • 1) fun a => B - f a
  refine le_add_of_le_of_nonneg ?_ (FM.nonneg' _ (by simp [h]))
  --> ⊢ ↑(#P) * c / (4 * ↑n ^ 7) ≤ (∑ x, ↑(longs n) fun x_1 => B - f (ob' s(x.1, x.2) x_1)) / (4 * ↑n ^ 7)
  grw [← nsmul_eq_mul, card_nsmul_le_sum _ _ _ k, ← sum_le_univ_sum_of_nonneg (s := P) fun _ => FM.nonneg' _ (by simp [h])]; /-> ⊢ (∑ x ∈ P, ∑ i ∈ range n, (B - f (ob' s(x.1, x.2) (9 + ↑i)))) / (4 * ↑n ^ 7) ≤ (∑ x ∈ P, …) / (4 * ↑n ^ 7) -/ simp [longs]
lemma expand_one (v : #V = n) (s : S ⊆ V) (l9 : 0 ≤ l - 9) (ln : l ≤ n) : (spr n (longs n) ^ n ^ 6) (fun H => ind (#(nbr V (len n (G * H) · ≤ l) S) < c)) ≤
    exp (c / 2 - 5 / 26 * #S * (l - 9) * (n - c) / n) := by
  let N (G) := nbr V (len n G · ≤ l) S
  let ψ (G) := ind (#(N G) < c) * exp ((c - #(N G)) / 2)
  have m (G H) : N G ⊆ N (G * H) := nbr_mono (fun e => (len_mul e).trans) le_rfl
  have A {G H} (k : ℕ) (h : #(N G) + k ≤ #(N H)) : ψ H ≤ ψ G / exp (k / 2) := by
    rify at h; simp only [ψ, mul_div_assoc, ← exp_sub]; gcongr ?_ * exp ?_; /-> h : ↑(#(N G)) + ↑k ≤ ↑(#(N H))  ⊢ ind (↑(#(N H)) < c) ≤ ind (↑(#(N G)) < c) -/ exacts [ind_mono fun _ => by linarith [k.cast_nonneg (α := ℝ)], by linarith]
  refine le_trans (FM.mono _ fun H _ => ?_) ((FM.pow_le (fun _ => True) (fun j G => ψ G * exp (-(5 / 26 * #S * (l - 9) * (n - c) / n ^ 7)) ^ j) (by simp) _ (fun j _ G _ => ?_) G trivial).trans ?_)
  --> H : Gw n;  x✝ : H ∈ spr n (longs n) ^ n ^ 6
  --> ⊢ … ≤ ψ (G * H) * rexp (-(5 / 26 * ↑(#S) * (l - 9) * (↑n - c) / ↑n ^ 7)) ^ 0
  · by_cases h : #(nbr V (len n (G * H) · ≤ l) S) < c <;> simp [ψ, N, h]; /-> h : ↑(#(nbr V (fun x => len (↑n) (G * H) x ≤ l) S)) < c  ⊢ 0 ≤ (c - ↑(#(nbr V (fun x => len (↑n) (G * H) x ≤ l) S))) / 2 -/ linarith
  swap
  --> ⊢ ψ G * rexp (-(5 / 26 * ↑(#S) * (l - 9) * (↑n - c) / ↑n ^ 7)) ^ n ^ 6 ≤ …
  · grw [← exp_nat_mul, sub_eq_add_neg (c / 2), exp_add]; unfold ψ; grw [ind_le, one_mul]; gcongr exp (?_ / 2) * exp ?_
    --> ⊢ c - ↑(#(N G)) ≤ c
    exacts [by simp, le_of_eq (by push_cast; /-> ⊢ ↑n ^ 6 * -(5 / 26 * ↑(#S) * (l - 9) * (↑n - c) / ↑n ^ 7) = -(5 / 26 * ↑(#S) * (l - 9) * (↑n - c) / ↑n) -/ field_simp)]
  --> j : ℕ;  x✝¹ : j < n ^ 6;  x✝ : True
  --> ⊢ (↑(spr n (longs n)) fun x => ψ (G * x) * rexp (-(5 / 26 * ↑(#S) * (l - 9) * (↑n - c) / ↑n ^ 7)) ^ j) ≤ ψ G * rexp (-(5 / 26 * ↑(#S) * (l - 9) * (↑n - c) / ↑n ^ 7)) ^ (j + 1)
  grw [FM.mulc, pow_succ' _ j, ← mul_assoc]; gcongr; grw [← add_one_le_exp]
  --> ⊢ (↑(spr n (longs n)) fun x => ψ (G * x)) ≤ ψ G * (-(5 / 26 * ↑(#S) * (l - 9) * (↑n - c) / ↑n ^ 7) + 1)
  have z (G) : S ⊆ N G := fun v m => by simpa [N, nbr, s m, -Prod.exists] using ⟨v, m, .inl rfl⟩
  have p : 0 ≤ ψ G := by positivity
  have B (u v) (a : u ∈ S) (b : v ∈ V \ N G) : 5 / 13 * ψ G * (l - 9) ≤ ∑ i ∈ range n, (ψ G - ψ (G * ob' s(u, v) (9 + i))) := by
    have (n : ℕ) : min (l - 9) n ≤ ∑ i ∈ range n, ind (|9 + (i : ℝ)| ≤ l) := by
      clear * -; induction n with | zero => simp | succ n i => have := n.cast_nonneg (α := ℝ); grw [sum_range_succ, ← i, ind_eq, Nat.cast_succ]; /-> i : min (l - 9) ↑n ≤ ∑ i ∈ range n, ind (|9 + ↑i| ≤ l);  this : 0 ≤ ↑n  ⊢ min (l - 9) (↑n + 1) ≤ min (l - 9) ↑n + if |9 + ↑n| ≤ l then 1 else 0 -/ grind
    grw [← min_eq_left (by linarith : l - 9 ≤ n), this, mul_sum]; gcongr with i
    --> i : ℕ;  a✝ : i ∈ range n  ⊢ 5 / 13 * ψ G * ind (|9 + ↑i| ≤ l) ≤ ψ G - ψ (G * ob' s(u, v) (9 + ↑i))
    by_cases h : |9 + (i : ℝ)| ≤ l; swap
    --> h : ¬|9 + ↑i| ≤ l
    · simpa [h] using A 0 (card_mono (m ..))
    --> h : |9 + ↑i| ≤ l
    rw [Finset.mem_sdiff] at b
    --> b : v ∈ V ∧ v ∉ N G
    grw [A 1 (card_lt_card ((m G _).ssubset_of_mem_notMem (by simpa [N, nbr, b.1, -Prod.exists] using ⟨u, a, .inr (len_new.trans h)⟩) b.2)),
      ← quadratic_le_exp_of_nonneg (by simp), ind_le]; /-> ⊢ 5 / 13 * ψ G * 1 ≤ ψ G - ψ G / (1 + ↑1 / 2 + (↑1 / 2) ^ 2 / 2) -/ linear_combination (norm := (norm_num; linarith)) 0 * p
  have : (n - c) * ψ G ≤ #(V \ N G) * ψ G := by
    by_cases h : #(N G) < c
    --> h : ↑(#(N G)) < c
    exacts [by gcongr; rw [cast_card_sdiff (by simp [N, nbr]), v]; linarith, by simp [ψ, h]]
  grw [spr_le (B := ψ G) (c := 5 / 13 * ψ G * (l - 9)) (fun _ => by simpa using A 0 (card_mono (m ..))) (S ×ˢ (V \ N G) ∪ (V \ N G) ×ˢ S) fun x i => by
    --> x : City n × City n;  i : x ∈ S ×ˢ (V \ N G) ∪ (V \ N G) ×ˢ S
    --> ⊢ 5 / 13 * ψ G * (l - 9) ≤ ∑ i ∈ range n, (ψ G - ψ (G * ob' s(x.1, x.2) (9 + ↑i)))
    obtain i | i := mem_union.1 i <;> rw [mem_product] at i; /-> i : x.1 ∈ S ∧ x.2 ∈ V \ N G -/ exacts [B _ _ i.1 i.2, Sym2.eq_swap ▸ B _ _ i.2 i.1],
    card_union_of_disjoint (disjoint_product.2 (.inl (disjoint_sdiff.mono_left (z G)))), card_product, card_product]
  --> ⊢ ψ G - ↑(#S * #(V \ N G) + #(V \ N G) * #S) * (5 / 13 * ψ G * (l - 9)) / (4 * ↑n ^ 7) ≤ …
  push_cast; /-> ⊢ ψ G - (↑(#S) * ↑(#(V \ N G)) + ↑(#(V \ N G)) * ↑(#S)) * (5 / 13 * ψ G * (l - 9)) / (4 * ↑n ^ 7) ≤ … -/ linear_combination 5 / 26 * #S * (l - 9) / n ^ 7 * this
def plen (j : ℕ) : ℝ := 112 + 12 * j + 3 ^ j / 1e5 + 45 * 0 ^ j
lemma plen_ge (j : ℕ) : j + 9 ≤ plen j := by rw [plen, ← sub_nonneg]; ring_nf; /-> ⊢ 0 ≤ 103 + ↑j * 11 + 0 ^ j * 45 + 3 ^ j * (1 / 100000) -/ positivity
lemma plen_nonneg (j) : 0 ≤ plen j := le_trans (by positivity) (plen_ge j)
lemma plen_sum (i) : 2 * ∑ j ∈ range i, plen j ≤ 2830 + 3 ^ i / 100 := by
  induction i with | zero => norm_num | succ i h =>
  --> h : 2 * ∑ j ∈ range i, plen j ≤ 2830 + 3 ^ i / 100
  --> ⊢ 2 * ∑ j ∈ range (i + 1), plen j ≤ 2830 + 3 ^ (i + 1) / 100
  obtain l | l := lt_or_ge i 10
  --> l : i < 10
  · interval_cases i <;> norm_num [sum_range_succ, plen]
  --> l : 10 ≤ i
  have : (30 + 3 * i : ℝ) ≤ 3 ^ i / 900 := by
    clear h; induction i, l using Nat.le_induction with | base => norm_num | succ i _ h => push_cast; /-> h : 30 + 3 * ↑i ≤ 3 ^ i / 900  ⊢ 30 + 3 * (↑i + 1) ≤ 3 ^ (i + 1) / 900 -/ linarith [pow_succ (3 : ℝ) i, i.cast_nonneg (α := ℝ)]
  rw [sum_range_succ, plen.eq_1 i, zero_pow (by omega), pow_succ]; /-> ⊢ 2 * (∑ x ∈ range i, plen x + (112 + 12 * ↑i + 3 ^ i / 1e5 + 45 * 0)) ≤ 2830 + 3 ^ i * 3 / 100 -/ linarith [i.cast_nonneg (α := ℝ)]
def Xp (V : Finset (City n)) (j) (G : Gw n) := plen j ≤ n → Expands V (len n G) (plen j) (n / 9 / 9 ^ (j + 1)) (n / 9 / 9 ^ j)
lemma expand_all (v : #V = n) (n0 : 0 < n) (j) : (spr n (longs n) ^ n ^ 6) (fun H => ind ¬Xp V j (G * H)) ≤ exp (-1e-7 * √n) := by
  by_cases l : plen j ≤ n; swap
  --> l : ¬plen j ≤ ↑n
  · simp [Xp, l, exp_nonneg]
  --> l : plen j ≤ ↑n
  have a := Nat.le_ceil (n / 9 / 9 ^ (j + 1) : ℝ)
  --> a : ↑n / 9 / 9 ^ (j + 1) ≤ ↑⌈↑n / 9 / 9 ^ (j + 1)⌉₊
  refine (FM.mono _ (g := fun H => ∑ S ∈ V.powersetCard ⌈(n / 9 / 9 ^ (j + 1) : ℝ)⌉₊, ind (#(nbr V (len n (G * H) · ≤ plen j) S) < (3 * (n / 9 / 9 ^ j) : ℝ))) fun H _ => ?_).trans ?_
  --> H : Gw n;  x✝ : H ∈ spr n (longs n) ^ n ^ 6
  --> ⊢ (ind ¬Xp V j (G * H)) ≤ ∑ S ∈ powersetCard ⌈↑n / 9 / 9 ^ (j + 1)⌉₊ V, ind (↑(#(nbr V (fun x => len (↑n) (G * H) x ≤ plen j) S)) < 3 * (↑n / 9 / 9 ^ j))
  · by_cases h : Xp V j (G * H)
    --> h : Xp V j (G * H)
    · simp [h]; /-> ⊢ 0 ≤ ∑ S ∈ powersetCard ⌈↑n / 9 / 9 ^ (j + 1)⌉₊ V, ind (↑(#(nbr V (fun x => len (↑n) (G * H) x ≤ plen j) S)) < 3 * (↑n / 9 / 9 ^ j)) -/ positivity
    --> h : ¬Xp V j (G * H)
    simp [Xp, Expands] at h
    --> h : plen j ≤ ↑n ∧ ∃ x ⊆ V, ↑n / 9 / 9 ^ (j + 1) ≤ ↑(#x) ∧ ↑(#(nbr V (fun x => len (↑n) (G * H) x ≤ plen j) x)) < 3 * (↑n / 9 / 9 ^ j)
    obtain ⟨-, S, a, b, c⟩ := h
    --> S : Finset (City n);  a : S ⊆ V;  b : ↑n / 9 / 9 ^ (j + 1) ≤ ↑(#S)
    --> c : ↑(#(nbr V (fun x => len (↑n) (G * H) x ≤ plen j) S)) < 3 * (↑n / 9 / 9 ^ j)
    obtain ⟨T, d, e⟩ := exists_subset_card_eq (Nat.ceil_le.2 b)
    --> T : Finset (City n);  d : T ⊆ S;  e : #T = ⌈↑n / 9 / 9 ^ (j + 1)⌉₊
    exact le_trans (ind_mono fun _ => by grw [nbr_mono (fun _ => id) d]; exact c) (single_le_sum (fun _ _ => ind_nonneg _) (mem_powersetCard.2 ⟨d.trans a, e⟩))
  --> ⊢ (↑(spr n (longs n) ^ n ^ 6) fun H => ∑ S ∈ powersetCard ⌈↑n / 9 / 9 ^ (j + 1)⌉₊ V, ind (↑(#(nbr V (fun x => len (↑n) (G * H) x ≤ plen j) S)) < 3 * (↑n / 9 / 9 ^ j))) ≤ rexp (-1e-7 * √↑n)
  generalize ⌈(n / 9 / 9 ^ (j + 1) : ℝ)⌉₊ = s at a
  --> s : ℕ;  a : ↑n / 9 / 9 ^ (j + 1) ≤ ↑s
  --> ⊢ (↑(spr n (longs n) ^ n ^ 6) fun H => ∑ S ∈ powersetCard s V, …) ≤ rexp (-1e-7 * √↑n)
  have b : (n : ℝ) ≤ 9 ^ (j + 2) * s := by grw [← a]; field_simp; ring_nf; /-> ⊢ 9 ^ j * 81 ≤ 9 ^ j * 81 -/ rfl
  have c : √n ≤ 9 * 3 ^ j * s := by
    grw [sqrt_le_left (by positivity), b, mul_pow, ← Nat.cast_pow, ← Nat.le_self_pow two_ne_zero, mul_pow, pow_right_comm]; /-> ⊢ 9 ^ (j + 2) * ↑s ≤ 9 ^ 2 * (3 ^ 2) ^ j * ↑s -/ norm_num [pow_add, mul_comm]
  have d : 9 ≤ exp 2.2 := le_of_pow_le_pow_left₀ (n := 5) (by simp) (exp_nonneg _) (le_trans (by grw [← exp_one_gt_d9]; norm_num : _ ≤ exp 1 ^ 11) (by norm_num [← exp_nat_mul]))
  have j0 := j.cast_nonneg (α := ℝ); have p : 0 ≤ plen j - 9 := by linarith [plen_ge j]
  --> j0 : 0 ≤ ↑j
  have e : 18.9 + 2.2 * j + 3 ^ j / 1e6 ≤ 5 / 26 * (plen j - 9) * (1 - 1 / 3 / 9 ^ j) := by
    obtain rfl | h := j.eq_zero_or_pos
    --> l : plen 0 ≤ ↑n;  a : ↑n / 9 / 9 ^ (0 + 1) ≤ ↑s;  b : ↑n ≤ 9 ^ (0 + 2) * ↑s;  c : √↑n ≤ 9 * 3 ^ 0 * ↑s
    --> j0 : 0 ≤ ↑0;  p : 0 ≤ plen 0 - 9
    --> ⊢ 18.9 + 2.2 * ↑0 + 3 ^ 0 / 1e6 ≤ 5 / 26 * (plen 0 - 9) * (1 - 1 / 3 / 9 ^ 0)
    · norm_num [plen]
    --> h : j > 0
    grw [← le_self_pow₀ (a := (9 : ℝ)) (by simp) h.ne', plen, zero_pow h.ne']; /-> ⊢ 18.9 + 2.2 * ↑j + 3 ^ j / 1e6 ≤ 5 / 26 * (112 + 12 * ↑j + 3 ^ j / 1e5 + 45 * 0 - 9) * (1 - 1 / 3 / 9) -/ linarith [pow_pos (three_pos (α := ℝ)) j]
  grw [FM.sum, sum_le_card_nsmul _ _ _ fun S m => (mem_powersetCard.1 m).2 ▸ expand_one v (mem_powersetCard.1 m).1 p l, card_powersetCard, nsmul_eq_mul, v,
    show (n.choose s : ℝ) ≤ (exp 2.2 ^ (j + 2)) ^ s * exp s by grw [Nat.choose_le_pow_div, b, mul_pow, mul_div_assoc, pow_div_factorial_le_exp _ s.cast_nonneg, d]]
  --> ⊢ (rexp 2.2 ^ (j + 2)) ^ s * rexp ↑s * rexp (3 * (↑n / 9 / 9 ^ j) / 2 - 5 / 26 * ↑s * (plen j - 9) * (↑n - 3 * (↑n / 9 / 9 ^ j)) / ↑n) ≤ rexp (-1e-7 * √↑n)
  simp only [← exp_nat_mul, ← exp_add, exp_le_exp]; rw [mul_div_assoc _ (_ - _), show (n - 3 * (n / 9 / 9 ^ j)) / n = (1 - 1 / 3 / 9 ^ j : ℝ) by field_simp; /-> ⊢ 3 * (9 * 9 ^ j - 3) = 9 * (3 * 9 ^ j - 1) -/ ring]
  --> ⊢ ↑s * (↑(j + 2) * 2.2) + ↑s + (3 * (↑n / 9 / 9 ^ j) / 2 - 5 / 26 * ↑s * (plen j - 9) * (1 - 1 / 3 / 9 ^ j)) ≤ -1e-7 * √↑n
  push_cast; /-> ⊢ ↑s * ((↑j + 2) * 2.2) + ↑s + … ≤ -1e-7 * √↑n -/ linear_combination (s : ℝ) * e + 13.5 * a + (c + sqrt_nonneg n / 10) / 9e6
lemma boost (v : #V = n) (n3 : 3 ≤ n) (h : ∀ j, Xp V j G) {d t : ℝ} (d0 : 440 ≤ d) (t0 : 2830 + d ≤ t) (t1 : t - (2830 + d) ≤ d ^ 2 / 440 / n ^ 6) :
    spr n (longs n) (fun a => opt (Tour V.1) (min t <| len n (G * a) ·)) ≤ opt (Tour V.1) (min (2830 + d) <| len n G ·) + 3e-6 * n / n ^ 6 := by
  obtain ⟨k, a, b⟩ := boosters (n3.trans v.ge) (len_nonneg (G := G) n.cast_nonneg) (2830 + d)
  --> k : ℕ
  --> a : ∀ (t : ℝ), (opt (Tour V.val) fun x => min t (len (↑n) G x)) ≤ (opt (Tour V.val) fun x => min (2830 + d) (len (↑n) G x)) + ↑k * (t - (2830 + d))
  have m (a) : (min t <| len n (G * a) ·) ≤ (min t <| len n G ·) := fun e => min_le_min_left _ (len_mul e)
  replace a (H) := ((fam_tour (n3.trans v.ge)).mono (m H)).trans (a t)
  --> a : ∀ (H : Gw n), (opt (Tour V.val) fun x => min t (len (↑n) (G * H) x)) ≤ …
  obtain ⟨i, l, u⟩ := exists_nat_pow_near (x := 40 * d) (y := 3) (by linarith) (by simp)
  --> i : ℕ;  l : 3 ^ i ≤ 40 * d;  u : 40 * d < 3 ^ (i + 1)
  obtain s | s := lt_or_ge (k / 2 : ℝ) (n / 9 / 9 ^ i)
  --> s : ↑k / 2 < ↑n / 9 / 9 ^ i
  · rw [div_div, ← pow_succ', show (9 : ℝ) = 3 ^ 2 by norm_num, pow_right_comm, div_lt_iff₀ two_pos] at s
    --> s : ↑k < ↑n / (3 ^ (i + 1)) ^ 2 * 2
    grw [pr_longs.le fun _ _ => a _, t1, s, ← u]; gcongr _ + ?_; field_simp; /-> ⊢ 2 ≤ 40 ^ 2 * 440 * 3e-6 -/ norm_num
  --> s : ↑n / 9 / 9 ^ i ≤ ↑k / 2
  obtain ⟨⟨_, e⟩, b⟩ := b.resolve_left fun e => s.not_gt (by simp [e]; /-> e : k = 0  ⊢ 0 < n -/ omega)
  --> b : ∀ (L s : ℕ → ℝ) (i : ℕ), (∀ (i : ℕ), 0 ≤ L i) → (∀ j < i, Expands V (len (↑n) G) (L j) (s (j + 1)) (s j)) → s i ≤ ↑k / 2 → ∃ S, ↑k / 2 ≤ ↑(#S) ∧ ∀ u ∈ S, ∃ T, s 0 ≤ ↑(#T) ∧ ∀ v ∈ T, ∀ t ≥ 2830 + d, ∀ w' ≤ fun x => min t (len (↑n) G x), opt (Tour V.val) w' + (2830 + d) ≤ (opt (Tour V.val) fun x => min (2830 + d) (len (↑n) G x)) + ↑k * (t - (2830 + d)) + 2 * ∑ j ∈ range i, L j + w' s(u, v)
  --> w✝ : Sym2 (City n);  e : 2830 + d < len (↑n) G w✝
  replace e := e.trans_le len_le
  --> e : 2830 + d < ↑n
  have c := plen_sum i
  --> c : 2 * ∑ j ∈ range i, plen j ≤ 2830 + 3 ^ i / 100
  obtain ⟨S, s, b⟩ := b plen (n / 9 / 9 ^ ·) i plen_nonneg (fun j m => h j (by linarith [single_le_sum (fun j _ => plen_nonneg j) (mem_range.2 m)])) s
  --> S : Finset (City n);  s : ↑k / 2 ≤ ↑(#S)
  --> b : ∀ u ∈ S, ∃ T, ↑n / 9 / 9 ^ 0 ≤ ↑(#T) ∧ ∀ v ∈ T, ∀ t ≥ 2830 + d, ∀ w' ≤ fun x => min t (len (↑n) G x), opt (Tour V.val) w' + (2830 + d) ≤ … + 2 * ∑ j ∈ range i, plen j + w' s(u, v)
  choose! T p b using b
  --> T : City n → Finset (City n);  p : ∀ u ∈ S, ↑n / 9 / 9 ^ 0 ≤ ↑(#(T u));  b : ∀ u ∈ S, ∀ v ∈ T u, …
  have : k / 2 * (n / 9) ≤ (#{x : _ × _ | x.1 ∈ S ∧ x.2 ∈ T x.1} : ℝ) := by
    grw [s, ← nsmul_eq_mul, cast_card, sum_finset_product _ S T (by simp)]; /-> ⊢ #S • (↑n / 9) ≤ ∑ c ∈ S, ∑ a ∈ T c, 1 -/ exact card_nsmul_le_sum _ _ _ (by simpa using p)
  --> this : ↑k / 2 * (↑n / 9) ≤ ↑(#{x | x.1 ∈ S ∧ x.2 ∈ T x.1})
  grw [spr_le a {x | x.1 ∈ S ∧ x.2 ∈ T x.1} (c := d ^ 2 * 72 / 440) fun x i => ?_, ← this, t1]
  --> ⊢ … + ↑k * (d ^ 2 / 440 / ↑n ^ 6) - ↑k / 2 * (↑n / 9) * (d ^ 2 * 72 / 440) / (4 * ↑n ^ 7) ≤ (opt (Tour V.val) fun x => min (2830 + d) (len (↑n) G x)) + 3e-6 * ↑n / ↑n ^ 6
  · field_simp; /-> ⊢ (… * 440 * ↑n ^ 6 + d ^ 2 * ↑k) * 2 * 9 * 4 - d ^ 2 * ↑k * 72 ≤ 440 * ↑n * 2 * 9 * 4 * (… * ↑n ^ 5 + 3e-6) -/ linarith [n.cast_nonneg (α := ℝ)]
  --> l : 3 ^ i✝ ≤ 40 * d;  u : 40 * d < 3 ^ (i✝ + 1);  s✝ : ↑n / 9 / 9 ^ i✝ ≤ ↑k / 2
  --> c : 2 * ∑ j ∈ range i✝, plen j ≤ 2830 + 3 ^ i✝ / 100
  --> b : ∀ u ∈ S, ∀ v ∈ T u, ∀ t ≥ 2830 + d, ∀ w' ≤ fun x => min t (len (↑n) G x), opt (Tour V.val) w' + (2830 + d) ≤ … + 2 * ∑ j ∈ range i✝, plen j + w' s(u, v)
  --> x : City n × City n;  i : x ∈ {x | x.1 ∈ S ∧ x.2 ∈ T x.1}
  --> ⊢ d ^ 2 * 72 / 440 ≤ ∑ i ∈ range n, (… + ↑k * (t - (2830 + d)) - opt (Tour V.val) fun x_1 => min t (len (↑n) (G * ob' s(x.1, x.2) (9 + ↑i)) x_1))
  refine le_trans ?_ ((sum_range_sub' (fun i => pp (0.6 * d - (9 + i)) ^ 2 / 2) n).ge.trans (sum_le_sum fun j _ => (pp_mid (by simp) _).2.trans ?_))
  --> ⊢ d ^ 2 * 72 / 440 ≤ pp (0.6 * d - (9 + ↑0)) ^ 2 / 2 - pp (0.6 * d - (9 + ↑n)) ^ 2 / 2
  · rw [pp, pp, max_eq_left (by simp; linarith), max_eq_right (by linarith)]; push_cast; /-> ⊢ d ^ 2 * 72 / 440 ≤ (0.6 * d - (9 + 0)) ^ 2 / 2 - 0 ^ 2 / 2 -/ nlinarith only [d0]
  --> j : ℕ;  x✝ : j ∈ range n
  --> ⊢ (9 + ↑(j + 1) - (9 + ↑j)) * pp (0.6 * d - (9 + ↑j)) ≤ … - opt (Tour V.val) fun x_1 => min t (len (↑n) (G * ob' s(x.1, x.2) (9 + ↑j)) x_1)
  simp at i
  --> i : x.1 ∈ S ∧ x.2 ∈ T x.1
  have := b _ i.1 _ i.2 t t0 _ (m (ob' s(x.1, x.2) (9 + j)))
  --> this : (opt (Tour V.val) fun x_1 => min t (len (↑n) (G * ob' s(x.1, x.2) (9 + ↑j)) x_1)) + (2830 + d) ≤ (opt (Tour V.val) fun x => min (2830 + d) (len (↑n) G x)) + ↑k * (t - (2830 + d)) + 2 * ∑ j ∈ range i✝, plen j + min t (len (↑n) (G * ob' s(x.1, x.2) (9 + ↑j)) s(x.1, x.2))
  grw [min_le_right, len_new, abs_of_pos (by positivity)] at this
  --> this : … ≤ … + (9 + ↑j)
  simp [pp, a]; /-> ⊢ 0.6 * d ≤ (… - …) + (9 + ↑j) -/ linarith
lemma patch : ∀ᶠ n in atTop, ∀ (V : Finset (City n)) G, #V = n →
    (spr n (longs n) ^ n ^ 6 * spr n (longs n) ^ n ^ 6) (fun H => opt (Tour V.1) (len n (G * H))) ≤ opt (Tour V.1) (len 3300 G) + 3e-6 * n + 1 := by
  filter_upwards [eventually_ge_atTop 3, (tendsto_sqrt_atTop.comp tendsto_natCast_atTop_atTop).eventually
    (isLittleO_pow_exp_pos_mul_atTop 6 (b := 1e-7) (by positivity)).eventuallyLE] with n n3 big V G v
  --> n : ℕ;  n3 : 3 ≤ n
  --> big : ‖((fun x => √x) ∘ Nat.cast) n ^ 6‖ ≤ ‖rexp (1e-7 * ((fun x => √x) ∘ Nat.cast) n)‖
  --> V : Finset (City n);  G : Gw n;  v : #V = n
  have f := fam_tour (n3.trans v.ge)
  --> f : Fam (Tour V.val)
  have p := (@pr_longs n).pow (n ^ 6)
  --> p : (spr n (longs n) ^ n ^ 6).Pr
  rw [FM.mul_apply, add_comm _ (1 : ℝ)]
  --> ⊢ (↑(spr n (longs n) ^ n ^ 6) fun a => ↑(spr n (longs n) ^ n ^ 6) fun b => opt (Tour V.val) (len (↑n) (G * (a * b)))) ≤ 1 + (opt (Tour V.val) (len 3300 G) + 3e-6 * ↑n)
  refine (p.le_add (g := fun H => (∑ j ∈ range n, ind ¬Xp V j (G * H)) * (n * n)) fun H _ => ?_).trans (add_le_add_left ?_ _); swap
  --> ⊢ (↑(spr n (longs n) ^ n ^ 6) fun H => (∑ j ∈ range n, ind ¬Xp V j (G * H)) * (↑n * ↑n)) ≤ 1
  · simp [pow_mul _ 2 3] at big
    --> big : ↑n ^ 3 ≤ rexp (1e-7 * √↑n)
    grw [FM.mulc, FM.sum, sum_le_sum fun j _ => expand_all v (by omega) j]; simp [exp_neg]; field_simp at big ⊢; /-> ⊢ ↑n ^ 3 ≤ rexp (1e-7 * √↑n) -/ exact big
  --> H : Gw n;  x✝ : H ∈ spr n (longs n) ^ n ^ 6
  --> ⊢ (↑(spr n (longs n) ^ n ^ 6) fun b => opt (Tour V.val) (len (↑n) (G * (H * b)))) ≤ (∑ j ∈ range n, ind ¬Xp V j (G * H)) * (↑n * ↑n) + …
  simp only [← mul_assoc G]; by_cases! h : ∀ j, Xp V j (G * H)
  --> h : ∀ (j : ℕ), Xp V j (G * H)
  --> ⊢ (↑(spr n (longs n) ^ n ^ 6) fun b => opt (Tour V.val) (len (↑n) (G * H * b))) ≤ …
  · have := FM.pow_le (μ := spr n (longs n)) (∀ j, Xp V j ·) (fun j G => opt (Tour V.1) (min (2830 + 470 * (n ^ 6 + 100) / (j + 100) : ℝ) <| len n G ·) + j * (3e-6 * n / n ^ 6))
      (fun g h a _ j l S s t => (h j l S s t).trans (by gcongr; exact nbr_mono (fun e => (len_mul e).trans) le_rfl)) (n ^ 6) (fun j l G h => ?_) _ h
    --> this : (↑(spr n (longs n) ^ n ^ 6) fun x => (opt (Tour V.val) fun x_1 => min (2830 + 470 * (↑n ^ 6 + 100) / (↑0 + 100)) (len (↑n) (G * H * x) x_1)) + ↑0 * (3e-6 * ↑n / ↑n ^ 6)) ≤ (opt (Tour V.val) fun x => min (2830 + 470 * (↑n ^ 6 + 100) / (↑(n ^ 6) + 100)) (len (↑n) (G * H) x)) + ↑(n ^ 6) * (3e-6 * ↑n / ↑n ^ 6)
    · refine le_trans (FM.mono _ fun _ _ => le_add_of_le_of_nonneg (f.mono fun _ => le_min (len_le.trans ?_) le_rfl) (by simp)) (le_add_of_nonneg_of_le (by positivity)
        (this.trans (add_le_add (f.mono fun _ => le_of_forall_le (by simp +contextual [le_len, -Prod.forall]; field_simp; norm_num +contextual)) (by push_cast; field_simp; rfl))))
      --> x✝¹ : x✝² ∈ spr n (longs n) ^ n ^ 6;  x✝ : Sym2 (City n)
      --> ⊢ ↑n ≤ 2830 + 470 * (↑n ^ 6 + 100) / (↑0 + 100)
      grw [← Nat.cast_pow, ← Nat.le_self_pow (by simp)]; norm_num; /-> ⊢ ↑n ≤ 2830 + 470 * (↑n + 100) / 100 -/ linarith [n.cast_nonneg (α := ℝ)]
    --> h✝ : ∀ (j : ℕ), Xp V j (G✝ * H);  j : ℕ;  l : j < n ^ 6;  h : ∀ (j : ℕ), Xp V j G
    --> ⊢ (↑(spr n (longs n)) fun x => (opt (Tour V.val) fun x_1 => min (2830 + 470 * (↑n ^ 6 + 100) / (↑j + 100)) (len (↑n) (G * x) x_1)) + ↑j * (3e-6 * ↑n / ↑n ^ 6)) ≤ (opt (Tour V.val) fun x => min (2830 + 470 * (↑n ^ 6 + 100) / (↑(j + 1) + 100)) (len (↑n) G x)) + ↑(j + 1) * (3e-6 * ↑n / ↑n ^ 6)
    rw [← Nat.add_one_le_iff] at l; rify at l; have := j.cast_nonneg (α := ℝ)
    --> l : ↑j + 1 ≤ ↑n ^ 6;  this : 0 ≤ ↑j
    grw [FM.add, pr_longs.const, boost v n3 h (d := 470 * (n ^ 6 + 100) / (j + 1 + 100)) (by field_simp; linarith) (by gcongr; simp) (by field_simp; /-> ⊢ ↑n ^ 6 * (↑j + 1 + 100) * ((2830 * (↑j + 100) + 470 * (↑n ^ 6 + 100)) * (↑j + 1 + 100) - (↑j + 100) * (2830 * (↑j + 1 + 100) + 470 * (↑n ^ 6 + 100))) * 440 ≤ 470 ^ 2 * (↑n ^ 6 + 100) ^ 2 * (↑j + 100) -/ nlinarith)]
    --> ⊢ (opt (Tour V.val) fun x => min (2830 + 470 * (↑n ^ 6 + 100) / (↑j + 1 + 100)) (len (↑n) G x)) + 3e-6 * ↑n / ↑n ^ 6 + ↑j * (3e-6 * ↑n / ↑n ^ 6) ≤ …
    push_cast; /-> ⊢ … ≤ (opt (Tour V.val) fun x => min (2830 + 470 * (↑n ^ 6 + 100) / (↑j + 1 + 100)) (len (↑n) G x)) + (↑j + 1) * (3e-6 * ↑n / ↑n ^ 6) -/ linarith
  --> h : ∃ j, ¬Xp V j (G * H)
  --> ⊢ (↑(spr n (longs n) ^ n ^ 6) fun b => opt (Tour V.val) (len (↑n) (G * H * b))) ≤ …
  obtain ⟨j, h⟩ := h
  --> j : ℕ;  h : ¬Xp V j (G * H)
  grw [← f.nn (len_nonneg (by simp)), ← single_le_sum (fun _ _ => ind_nonneg _) (a := j) (by simp; rify; linarith [plen_ge j, of_not_imp h]), ind_pos h]
  --> ⊢ … ≤ 1 * (↑n * ↑n) + (0 + 3e-6 * ↑n)
  obtain ⟨C, c⟩ := f.1
  --> C : Multiset (Sym2 (City n));  c : Tour V.val C
  refine p.le fun _ _ => le_add_of_le_of_nonneg ((f.le c _).trans ((sm_mono fun _ _ => len_le).trans ?_)) (by positivity)
  --> x✝ : x✝¹ ∈ spr n (longs n) ^ n ^ 6  ⊢ (sm fun x => ↑n) C ≤ 1 * (↑n * ↑n)
  obtain ⟨_, _, _, c, rfl⟩ := c; rw [sm_const]; /-> w✝² w✝¹ : City n;  c : Pth w✝² w✝¹ V.val w✝  ⊢ ↑(w✝ + {s(w✝¹, w✝²)}).card * ↑n ≤ 1 * (↑n * ↑n) -/ simp [-Nat.cast_add, ← c.mem.2.2.1, v]

def Vp (p : Fin n → Bool) : Finset (City n) := univ.map ⟨fun v => (v, p v), fun _ _ => congrArg Prod.fst⟩
def GTour (C) := ∃ p : Fin n → Bool, Tour (Vp p).1 C
def Fc (θ) (G : Gw n) := opt GTour (len θ G)
def tau (θ) (G : Gw n) (e) := Fc θ G - Fc θ (G * ob' e 0)
@[simp] lemma card_Vp (p : Fin n → Bool) : #(Vp p) = n := by simp [Vp]
lemma GTour.least {C} (h : @GTour n C) (w : Costs n) : least w ≤ sm (w ·) C := by
  obtain ⟨p, a, b, E, h, rfl⟩ := h
  --> p : Fin n → Bool;  a b : City n;  E : Multiset (Sym2 (City n));  h : Pth a b (Vp p).val E
  --> ⊢ _root_.least w ≤ (sm fun x => ↑(w x)) (E + {s(b, a)})
  obtain ⟨m, f, rfl, rfl, e, rfl⟩ := h.func
  --> m : ℕ;  f : Fin (m + 1) → City n;  e : (Vp p).val = ∑ i, {f i}
  --> h : Pth (f 0) (f (Fin.last m)) (Vp p).val (∑ i, {s(f i.castSucc, f i.succ)})
  --> ⊢ _root_.least w ≤ (sm fun x => ↑(w x)) (∑ i, {s(f i.castSucc, f i.succ)} + {s(f (Fin.last m), f 0)})
  obtain rfl : n = m + 1 := by simpa using congrArg (·.card) e
  refine (least_le w (.ofBijective (f · |>.1) (Finite.surjective_iff_bijective.1 fun v => ?_)) (f · |>.2)).trans ?_
  --> v : Fin (m + 1)  ⊢ ∃ a, (f a).1 = v
  · obtain ⟨i, -, e⟩ := Multiset.mem_sum.1 (e ▸ show (v, p v) ∈ (Vp p).1 by rw [mem_val, Vp, Finset.mem_map]; exact ⟨v, mem_univ v, rfl⟩); /-> i : Fin (m + 1);  e : (v, p v) ∈ {f i} -/ exact ⟨i, by simp at e; /-> e : (v, p v) = f i  ⊢ (f i).1 = v -/ simp [← e]⟩
  --> ⊢ (cost w (Equiv.ofBijective (fun x => (f x).1) ⋯) fun x => (f x).2) ≤ …
  · simp [cost, Fin.sum_univ_castSucc]
section
variable (n3 : 3 ≤ n) (t0 : 0 ≤ θ)
include n3
lemma fam_G : Fam (@GTour n) := have f (p : Fin n → _) := fam_tour (V := Vp p) (by simpa); ⟨(f default).1.imp fun _ h => ⟨_, h⟩, fun C ⟨p, h⟩ => (f p).2 C h⟩
include t0
lemma Fc_mem : 0 ≤ Fc θ G ∧ Fc θ G ≤ n * θ := by
  obtain ⟨C, c⟩ := (fam_G n3).1
  --> C : Multiset (Sym2 (City n));  c : GTour C
  refine ⟨(fam_G n3).nn (len_nonneg t0), ((fam_G n3).le c _).trans ((sm_mono fun _ _ => len_le).trans ?_)⟩
  --> ⊢ (sm fun x => θ) C ≤ ↑n * θ
  obtain ⟨_, _, _, _, c, rfl⟩ := c; rw [sm_const]; /-> w✝³ : Fin n → Bool;  w✝² w✝¹ : City n;  c : Pth w✝² w✝¹ (Vp w✝³).val w✝  ⊢ ↑(w✝ + {s(w✝¹, w✝²)}).card * θ ≤ ↑n * θ -/ simp [-Nat.cast_add, ← c.mem.2.2.1]
lemma Fc_ob : Fc θ (G * ob' e l) = Fc θ G - pp (tau θ G e - |l|) := by
  have : Fc θ (G * ob' e l) = min (Fc θ G) (Fc θ (G * ob' e 0) + |l|) := by
    simp only [Fc, len_ob, abs_zero]; /-> ⊢ (opt GTour fun f => if f = e then min (len θ G f) |l| else len θ G f) = min (opt GTour (len θ G)) ((opt GTour fun f => if f = e then min (len θ G f) 0 else len θ G f) + |l|) -/ convert (fam_G n3).hinge (len_nonneg t0) e (abs_nonneg l)
  rw [this, pp, tau]; /-> ⊢ min (Fc θ G) (Fc θ (G * ob' e 0) + |l|) = Fc θ G - max (Fc θ G - Fc θ (G * ob' e 0) - |l|) 0 -/ grind
lemma tau_mem : 0 ≤ tau θ G e ∧ tau θ G e ≤ θ := by
  have : Fc θ (G * ob' e θ) = Fc θ G := by simp [Fc, len_ob, abs_of_nonneg t0, len_le]
  exact ⟨sub_nonneg.2 ((fam_G n3).mono len_mul), by simpa [Fc_ob n3 t0, pp, abs_of_nonneg t0] using this⟩
lemma tau_ob : tau θ (G * ob' e l) e ≤ tau θ G e := sub_le_sub ((fam_G n3).mono len_mul) ((fam_G n3).mono fun _ => by simp only [len_ob]; /-> ⊢ (if x✝ = e then min (len θ G x✝) |0| else len θ G x✝) ≤ if x✝ = e then min (if x✝ = e then min (len θ G x✝) |l| else len θ G x✝) |0| else if x✝ = e then min (len θ G x✝) |l| else len θ G x✝ -/ grind)
end
lemma spr_split (n3 : 3 ≤ n) (h : L.mass ≤ n) : ∃ Q : _ → FM (Gw n), (∀ e, (Q e).Pr) ∧ (spr n L ^ n ^ 6).TV (∏ e, Q e) (2 / n ^ 2) ∧ ∀ e t c (f : _ → ℝ),
    (∀ G, tau n G e ≤ t → Fc n G - c ≤ f G) → ∀ G, tau n G e ≤ t → Fc n G - (c + L (pp <| t - |·|) / (2 * n)) ≤ Q e (f <| G * ·) := by
  obtain ⟨q, m, a⟩ : ∃ q : _ → FM _, (∀ e, ∀ a ∈ q e, a ∈ L.map (ob' e)) ∧ ∀ (e : Sym2 (City n)) f, q e f = #{x : _ × _ | s(x.1, x.2) = e} / (4 * n ^ 7) * L.map (ob' e) f :=
    ⟨_, fun _ _ m => (FM.mem_smul.1 m).2, fun _ _ => FM.smul_apply (by positivity)⟩
  --> q : Sym2 (City n) → FM (Gw n);  m : ∀ (e : Sym2 (City n)), ∀ a ∈ q e, a ∈ L.map (ob' e)
  --> a : ∀ (e : Sym2 (City n)) (f : Gw n → ℝ), ↑(q e) f = ↑(#{x | s(x.1, x.2) = e}) / (4 * ↑n ^ 7) * ↑(L.map (ob' e)) f
  have e : direct (obsL n L) = ∑ e, q e := FM.ext fun f => by
    --> f : Gw n → ℝ  ⊢ ↑(direct (obsL n L)) f = ↑(∑ e, q e) f
    rw [direct_obs, ← sum_fiberwise' univ (fun x : City n × _ => s(x.1, x.2)) fun e => L (f <| ob' e ·)]; /-> ⊢ (∑ j, ∑ i with s(i.1, i.2) = j, ↑L fun x => f (ob' j x)) / (4 * ↑n ^ 7) = ↑(∑ e, q e) f -/ simp [a, sum_div, div_mul_eq_mul_div]
  have l := e ▸ direct_le h
  --> l : (∑ e, q e).mass ≤ 1
  have k (e) := (FM.mass_le_sum q (mem_univ e)).trans l
  --> k : ∀ (e : Sym2 (City n)), (q e).mass ≤ 1
  have p (e) := FM.pr_trial (k e)
  --> p : ∀ (e : Sym2 (City n)), (q e).trial.Pr
  refine ⟨_, fun e => (p e).pow (n ^ 6), ?_, fun e t c f h G g => ?_⟩
  --> ⊢ (spr n L ^ n ^ 6).TV (∏ e, (q e).trial ^ n ^ 6) (2 / ↑n ^ 2)
  · have := (direct (obsL n L)).mass_nonneg
    --> this : 0 ≤ (direct (obsL n L)).mass
    rw [spr, e]; /-> ⊢ ((∑ e, q e).trial ^ n ^ 6).TV (∏ e, (q e).trial ^ n ^ 6) (2 / ↑n ^ 2) -/ exact (FM.tv_split _ q l _).le (by grw [← e, direct_mass h]; push_cast; field_simp; rfl)
  --> e : Sym2 (City n);  t c : ℝ;  f : Gw n → ℝ;  h : ∀ (G : Gw n), tau (↑n) G e ≤ t → Fc (↑n) G - c ≤ f G
  --> G : Gw n;  g : tau (↑n) G e ≤ t
  --> ⊢ Fc (↑n) G - (c + (↑L fun x => pp (t - |x|)) / (2 * ↑n)) ≤ ↑((q e).trial ^ n ^ 6) fun x => f (G * x)
  have i := FM.trial_inv (μ := q e) (tau n · e ≤ t) fun g h a i => by obtain ⟨_, -, rfl⟩ := FM.mem_map.1 (m e a i); /-> g : Gw n;  h : tau (↑n) g e ≤ t;  i : ob' e w✝ ∈ q e  ⊢ tau (↑n) (g * ob' e w✝) e ≤ t -/ exact (tau_ob n3 n.cast_nonneg).trans h
  --> i : ∀ (g : Gw n), tau (↑n) g e ≤ t → ∀ a ∈ (q e).trial, tau (↑n) (g * a) e ≤ t
  have := FM.pow_le _ (fun j G => j * (L (pp <| t - |·|) / (2 * n ^ 7)) - Fc n G) i (n ^ 6) (fun j _ G g => ?_) G g
  --> this : (↑((q e).trial ^ n ^ 6) fun x => ↑0 * ((↑L fun x => pp (t - |x|)) / (2 * ↑n ^ 7)) - Fc (↑n) (G * x)) ≤ ↑(n ^ 6) * ((↑L fun x => pp (t - |x|)) / (2 * ↑n ^ 7)) - Fc (↑n) G
  · grw [← FM.mono _ fun a m => h _ (FM.pow_inv _ i g _ a m)]
    --> ⊢ Fc (↑n) G - (c + (↑L fun x => pp (t - |x|)) / (2 * ↑n)) ≤ ↑((q e).trial ^ n ^ 6) fun a => Fc (↑n) (G * a) - c
    simp only [FM.sub, ((p e).pow (n ^ 6)).const, Nat.cast_pow, Nat.cast_zero, zero_mul, zero_sub, FM.neg] at this ⊢
    --> this : (-↑((q e).trial ^ n ^ 6) fun a => Fc (↑n) (G * a)) ≤ ↑n ^ 6 * … - Fc (↑n) G
    --> ⊢ … ≤ (↑((q e).trial ^ n ^ 6) fun a => Fc (↑n) (G * a)) - c
    generalize FM.ex L _ = a, FM.ex ((q e).trial ^ n ^ 6) _ = b at this ⊢; field_simp at this ⊢; /-> a b : ℝ;  this : -(b * ↑n * 2) ≤ a - ↑n * 2 * Fc (↑n) G  ⊢ ↑n * 2 * Fc (↑n) G - (↑n * 2 * c + a) ≤ ↑n * 2 * (b - c) -/ linarith
  --> g✝ : tau (↑n) G✝ e ≤ t;  j : ℕ;  x✝ : j < n ^ 6
  --> ⊢ (↑(q e).trial fun x => ↑j * ((↑L fun x => pp (t - |x|)) / (2 * ↑n ^ 7)) - Fc (↑n) (G * x)) ≤ ↑(j + 1) * ((↑L fun x => pp (t - |x|)) / (2 * ↑n ^ 7)) - Fc (↑n) G
  simp only [FM.trial_apply (k e), a, FM.map_apply, mul_one, Fc_ob n3 n.cast_nonneg, sub_sub_sub_cancel_left, sub_sub_cancel]
  --> ⊢ (… - Fc (↑n) G + ↑(#{x | s(x.1, x.2) = e}) / (4 * ↑n ^ 7) * ↑L fun a => pp (tau (↑n) G e - |a|)) ≤ …
  induction e with | _ u v =>
  --> e : direct (obsL n L) = ∑ e, q e;  u v : City n
  --> h : ∀ (G : Gw n), tau (↑n) G s(u, v) ≤ t → Fc (↑n) G - c ≤ f G;  g✝ : tau (↑n) G✝ s(u, v) ≤ t
  --> i : ∀ (g : Gw n), tau (↑n) g s(u, v) ≤ t → ∀ a ∈ (q s(u, v)).trial, tau (↑n) (g * a) s(u, v) ≤ t
  --> g : tau (↑n) G s(u, v) ≤ t
  --> ⊢ (… + ↑(#{x | s(x.1, x.2) = s(u, v)}) / (4 * ↑n ^ 7) * ↑L fun a => pp (tau (↑n) G s(u, v) - |a|)) ≤ …
  grw [L.mono (f := (pp <| tau n G _ - |·|)) (g := (pp <| t - |·|)) fun _ _ => max_le_max_right _ (sub_le_sub_right g _),
    card_le_card (t := {(u, v), (v, u)}) fun _ => by simp [Prod.ext_iff], card_le_two]
  --> ⊢ (… + ↑2 / (4 * ↑n ^ 7) * ↑L fun x => pp (t - |x|)) ≤ …
  exact le_of_eq (by push_cast; ring); /-> ⊢ 0 ≤ ↑L fun x => pp (t - |x|) -/ all_goals exact FM.nonneg' _ (by simp [pp])
theorem bridge (h : L.mass ≤ 40) (k : ∀ t, L (pp <| t - |·|) + pp (t - 8.5) ^ 2 ≤ pp (t - 1e-7) ^ 2) : ∀ᶠ n in atTop, n * meanLeast n ≤ (spr n L ^ n ^ 6) (Fc 3300) + 3e-6 * n + 7 := by
  filter_upwards [eventually_ge_atTop 40, patch] with n l s
  --> n : ℕ;  l : 40 ≤ n
  --> s : ∀ (V : Finset (City n)) (G : Gw n), #V = n → (↑(spr n (longs n) ^ n ^ 6 * spr n (longs n) ^ n ^ 6) fun H => opt (Tour V.val) (len (↑n) (G * H))) ≤ opt (Tour V.val) (len 3300 G) + 3e-6 * ↑n + 1
  have n3 : 3 ≤ n := by omega
  replace h : L.mass ≤ n := by grw [h]; /-> ⊢ 40 ≤ ↑n -/ simpa
  obtain ⟨Q, p, a, q⟩ := spr_split n3 h
  --> Q : Sym2 (City n) → FM (Gw n);  p : ∀ (e : Sym2 (City n)), (Q e).Pr
  --> a : (spr n L ^ n ^ 6).TV (∏ e, Q e) (2 / ↑n ^ 2)
  --> q : ∀ (e : Sym2 (City n)) (t c : ℝ) (f : Gw n → ℝ), (∀ (G : Gw n), tau (↑n) G e ≤ t → Fc (↑n) G - c ≤ f G) → ∀ (G : Gw n), tau (↑n) G e ≤ t → Fc (↑n) G - (c + (↑L fun x => pp (t - |x|)) / (2 * ↑n)) ≤ ↑(Q e) fun x => f (G * x)
  obtain ⟨R, p', b, r⟩ := spr_split n3 longs_mass
  --> R : Sym2 (City n) → FM (Gw n);  p' : ∀ (e : Sym2 (City n)), (R e).Pr
  --> b : (spr n (longs n) ^ n ^ 6).TV (∏ e, R e) (2 / ↑n ^ 2)
  --> r : ∀ (e : Sym2 (City n)) (t c : ℝ) (f : Gw n → ℝ), (∀ (G : Gw n), tau (↑n) G e ≤ t → Fc (↑n) G - c ≤ f G) → ∀ (G : Gw n), tau (↑n) G e ≤ t → Fc (↑n) G - (c + (↑(longs n) fun x => pp (t - |x|)) / (2 * ↑n)) ≤ ↑(R e) fun x => f (G * x)
  have u : (spr n L ^ _).Pr := (FM.pr_trial (direct_le h)).pow (n ^ 6); have v := (@pr_longs n).pow (n ^ 6)
  --> u : (spr n L ^ n ^ 6).Pr;  v : (spr n (longs n) ^ n ^ 6).Pr
  have A := (a.mul (b.mul b v (FM.pr_prod fun _ _ => p' _)) (v.mul v) (FM.pr_prod fun _ _ => p _)).bound (f := Fc n) (c := n * n) (by positivity)
    fun _ _ => (abs_of_nonneg (Fc_mem n3 n.cast_nonneg).1).trans_le (Fc_mem n3 n.cast_nonneg).2
  --> A : |↑(spr n L ^ n ^ 6 * (spr n (longs n) ^ n ^ 6 * spr n (longs n) ^ n ^ 6)) (Fc ↑n) - ↑((∏ e, Q e) * ((∏ e, R e) * ∏ e, R e)) (Fc ↑n)| ≤ (2 / ↑n ^ 2 + (2 / ↑n ^ 2 + 2 / ↑n ^ 2)) * (↑n * ↑n)
  have B := u.le_add (f := fun G => (spr n (longs n) ^ n ^ 6 * spr n (longs n) ^ n ^ 6) (Fc n <| G * ·)) (g := Fc 3300) (c := 3e-6 * n + 1) fun G _ => by
    --> G : Gw n;  x✝ : G ∈ spr n L ^ n ^ 6
    --> ⊢ (↑(spr n (longs n) ^ n ^ 6 * spr n (longs n) ^ n ^ 6) fun x => Fc (↑n) (G * x)) ≤ Fc 3300 G + (3e-6 * ↑n + 1)
    obtain ⟨C, ⟨p, c⟩, e⟩ := (fam_G n3).ex (len 3300 G)
    --> C : Multiset (Sym2 (City n));  e : (sm (len 3300 G)) C = opt GTour (len 3300 G);  p : Fin n → Bool
    --> c : Tour (Vp p).val C
    have f := fam_tour (V := Vp p) (by simpa)
    --> f : Fam (Tour (Vp p).val)
    grw [Fc.eq_1 3300, ← e, ← f.le c, ← add_assoc, ← s _ G (by simp)]
    --> ⊢ … ≤ ↑(spr n (longs n) ^ n ^ 6 * spr n (longs n) ^ n ^ 6) fun H => opt (Tour (Vp p).val) (len (↑n) (G * H))
    exact FM.mono _ fun _ _ => have ⟨_, c, e⟩ := f.ex _; ((fam_G n3).le ⟨p, c⟩ _).trans_eq e
  --> B : (↑(spr n L ^ n ^ 6) fun G => ↑(spr n (longs n) ^ n ^ 6 * spr n (longs n) ^ n ^ 6) fun x => Fc (↑n) (G * x)) ≤ ↑(spr n L ^ n ^ 6) (Fc 3300) + (3e-6 * ↑n + 1)
  have nG : 0 < n * 10 ^ 7 := by positivity
  have pr := FM.pr_unif (nonempty_range_iff.2 nG.ne')
  --> pr : (FM.unif (range (n * 10 ^ 7))).Pr
  have C := FM.lindeberg (f := Fc n) (s := univ) (μ := fun e => (FM.unif (range (n * 10 ^ 7))).map fun i => ob' e ((i + 1) / 1e7)) (ν := fun e => Q e * (R e * R e)) (e := 0)
    (fun _ => True) trivial (by simp) (fun e _ => ⟨pr.map _, (p e).mul ((p' e).mul (p' e)), by simp⟩) (fun e _ G _ => ?_) 1 trivial
  --> C : (↑(∏ i, (FM.unif (range (n * 10 ^ 7))).map fun i_1 => ob' i ((↑i_1 + 1) / 1e7)) fun a => Fc (↑n) (1 * a)) ≤ (↑(∏ i, Q i * (R i * R i)) fun a => Fc (↑n) (1 * a)) + ∑ i, 0 i
  · simp only [one_mul, prod_mul_distrib, Pi.zero_apply, sum_const_zero] at C
    --> C : (… fun a => Fc (↑n) a) ≤ (↑((∏ x, Q x) * ((∏ x, R x) * ∏ x, R x)) fun a => Fc (↑n) a) + 0
    rw [← FM.pi_monoid fun _ => pr, ← (integral_grid nG _).2] at C
    --> C : ∫ (w : Sym2 (City n) → ↑unitInterval), Fc (↑n) (∏ i, ob' i ((↑((fun i => cell (n * 10 ^ 7) (w i)) i) + 1) / 1e7)) ≤ …
    rw [FM.mul_apply, ← add_div, ← add_div, sq, div_mul_cancel₀ _ (by positivity)] at A
    --> A : |(↑(spr n L ^ n ^ 6) fun a => ↑… fun b => Fc (↑n) (a * b)) - …| ≤ 2 + (2 + 2)
    rw [meanLeast, ← MeasureTheory.integral_const_mul]
    --> ⊢ ∫ (a : Costs n), ↑n * ⨅ order, ⨅ pick, cost a order pick ≤ ↑(spr n L ^ n ^ 6) (Fc 3300) + 3e-6 * ↑n + 7
    refine (MeasureTheory.integral_mono_ae ((integrable_least n).const_mul _) (integral_grid nG fun x => Fc n (∏ e, ob' e ((x e + 1) / 1e7))).1 ?_).trans
      (C.trans (by linarith only [neg_le_of_abs_le A, B]))
    --> ⊢ (fun x => ↑n * least x) ≤ᵐ[MeasureTheory.volume] fun w => Fc (↑n) (∏ e, ob' e ((↑((fun i => cell (n * 10 ^ 7) (w i)) e) + 1) / 1e7))
    clear * - n3
    filter_upwards [eventually_all.2 fun e : Sym2 (City n) => MeasureTheory.Measure.ae_eval_ne (fun _ => MeasureTheory.volume) e (1 : unitInterval)] with w h
    --> w : Costs n;  h : ∀ (i : Sym2 (City n)), w i ≠ 1
    --> ⊢ ↑n * least w ≤ Fc (↑n) (∏ e, ob' e ((↑(cell (n * 10 ^ 7) (w e)) + 1) / 1e7))
    obtain ⟨C, c, e⟩ := (fam_G n3).ex (len n (∏ e, ob' e ((cell (n * 10 ^ 7) (w e) + 1) / 1e7)))
    --> C : Multiset (Sym2 (City n));  c : GTour C
    --> e : (sm (len (↑n) (∏ e, ob' e ((↑(cell (n * 10 ^ 7) (w e)) + 1) / 1e7)))) C = opt GTour (len (↑n) (∏ e, ob' e ((↑(cell (n * 10 ^ 7) (w e)) + 1) / 1e7)))
    grw [c.least, Fc, ← e]; refine Multiset.sum_map_mul_left.ge.trans (sm_mono fun e _ => le_len.2 ⟨mul_le_of_le_one_right (by simp) (w e).2.2, fun x m => ?_⟩)
    --> e : Sym2 (City n);  x✝ : e ∈ C;  x : Sym2 (City n) × ℝ
    --> m : x ∈ Multiplicative.toAdd (∏ e, ob' e ((↑(cell (n * 10 ^ 7) (w e)) + 1) / 1e7))
    --> ⊢ e = x.1 → ↑n * ↑(w e) ≤ |x.2|
    obtain ⟨e, rfl⟩ := by simpa [ob'] using m
    --> x✝ : e✝ ∈ C;  m : (e, (↑(cell (n * 10000000) (w e)) + 1) / 1e7) ∈ …
    --> ⊢ e✝ = (e, (↑(cell (n * 10000000) (w e)) + 1) / 1e7).1 → ↑n * ↑(w e✝) ≤ |(e, (↑(cell (n * 10000000) (w e)) + 1) / 1e7).2|
    rintro rfl
    --> ⊢ ↑n * ↑(w e) ≤ |(e, (↑(cell (n * 10000000) (w e)) + 1) / 1e7).2|
    have : (w e : ℝ) < 1 := unitInterval.lt_one_iff_ne_one.2 (h e)
    grw [← le_abs_self]; dsimp only; grw [cell, Nat.mod_eq_of_lt ((Nat.floor_lt' (by positivity)).2 (mul_lt_of_lt_one_right (by positivity) this)), ← Nat.lt_floor_add_one]
    --> ⊢ ↑n * ↑(w e) ≤ ↑(n * 10000000) * ↑(w e) / 1e7
    push_cast; /-> ⊢ ↑n * ↑(w e) ≤ ↑n * 10000000 * ↑(w e) / 1e7 -/ linarith
  --> e : Sym2 (City n);  x✝¹ : e ∈ univ;  G : Gw n;  x✝ : True
  --> ⊢ (↑((FM.unif (range (n * 10 ^ 7))).map fun i => ob' e ((↑i + 1) / 1e7)) fun a => Fc (↑n) (G * a)) ≤ (↑(Q e * (R e * R e)) fun a => Fc (↑n) (G * a)) + 0 e
  simp only [FM.mul_apply, ← mul_assoc]
  --> ⊢ … ≤ (↑(Q e) fun a => ↑(R e) fun b => ↑(R e) fun b_1 => Fc (↑n) (G * a * b * b_1)) + 0 e
  grw [← q e _ _ _ (r e _ _ _ (r e _ 0 (Fc n) (by simp))) G le_rfl]
  --> ⊢ … ≤ Fc (↑n) G - (0 + (↑(longs n) fun x => pp (tau (↑n) G e - |x|)) / (2 * ↑n) + (↑(longs n) fun x => pp (tau (↑n) G e - |x|)) / (2 * ↑n) + (↑L fun x => pp (tau (↑n) G e - |x|)) / (2 * ↑n)) + 0 e
  simp only [FM.map_apply, Fc_ob n3 n.cast_nonneg, FM.sub, pr.const, Pi.zero_apply]
  --> ⊢ (Fc (↑n) G - ↑(FM.unif (range (n * 10 ^ 7))) fun a => pp (tau (↑n) G e - |(↑a + 1) / 1e7|)) ≤ … + 0
  have l : tau n G e ≤ n := (tau_mem n3 n.cast_nonneg).2
  generalize tau n G e = t at l; clear * - l k n3
  --> t : ℝ;  l : t ≤ ↑n
  --> ⊢ (Fc (↑n) G - ↑(FM.unif (range (n * 10 ^ 7))) fun a => pp (t - |(↑a + 1) / 1e7|)) ≤ Fc (↑n) G - (0 + (↑(longs n) fun x => pp (t - |x|)) / (2 * ↑n) + (↑(longs n) fun x => pp (t - |x|)) / (2 * ↑n) + (↑L fun x => pp (t - |x|)) / (2 * ↑n)) + 0
  have A := (sum_range_sub' (fun i => pp (t - (i + 1) / 1e7) ^ 2 / 2) (n * 10 ^ 7)).ge.trans (sum_le_sum (g := fun i : ℕ => pp (t - |(i + 1 : ℝ) / 1e7|) / 1e7) fun i _ =>
    (pp_mid (by push_cast; linarith) _).2.trans (by rw [abs_of_pos (by positivity)]; push_cast; /-> i : ℕ;  x✝ : i ∈ range (n * 10 ^ 7)  ⊢ ((↑i + 1 + 1) / 1e7 - (↑i + 1) / 1e7) * pp (t - (↑i + 1) / 1e7) ≤ pp (t - (↑i + 1) / 1e7) / 1e7 -/ linarith))
  --> A : pp (t - (↑0 + 1) / 1e7) ^ 2 / 2 - pp (t - (↑(n * 10 ^ 7) + 1) / 1e7) ^ 2 / 2 ≤ ∑ i ∈ range (n * 10 ^ 7), pp (t - |(↑i + 1) / 1e7|) / 1e7
  have B := (sum_le_sum (f := fun i : ℕ => pp (t - |(9 + i : ℝ)|)) fun i _ => le_of_eq_of_le (by rw [abs_of_pos (by positivity)]; push_cast; /-> i : ℕ;  x✝ : i ∈ range n  ⊢ pp (t - (9 + ↑i)) = (8.5 + (↑i + 1) - (8.5 + ↑i)) * pp (t - (8.5 + ↑i + (8.5 + (↑i + 1))) / 2) -/ ring_nf)
    (pp_mid (by simp) _).1).trans_eq (sum_range_sub' (fun i => pp (t - (8.5 + i)) ^ 2 / 2) n)
  --> B : ∑ i ∈ range n, pp (t - |9 + ↑i|) ≤ pp (t - (8.5 + ↑0)) ^ 2 / 2 - pp (t - (8.5 + ↑n)) ^ 2 / 2
  rw [← sum_div, show pp (t - ((n * 10 ^ 7 : ℕ) + 1) / 1e7) = 0 by simp [pp]; linarith] at A
  --> A : pp (t - (↑0 + 1) / 1e7) ^ 2 / 2 - 0 ^ 2 / 2 ≤ (∑ i ∈ range (n * 10 ^ 7), pp (t - |(↑i + 1) / 1e7|)) / 1e7
  specialize k t; norm_num [longs, FM.unif_apply] at A B k ⊢
  --> A : pp (t - 1 / 10000000) ^ 2 / 2 ≤ (∑ x ∈ range (n * 10000000), pp (t - |(↑x + 1) / 10000000|)) / 10000000
  --> B : ∑ i ∈ range n, pp (t - |9 + ↑i|) ≤ pp (t - 17 / 2) ^ 2 / 2 - pp (t - (17 / 2 + ↑n)) ^ 2 / 2
  --> k : (↑L fun x => pp (t - |x|)) + pp (t - 17 / 2) ^ 2 ≤ pp (t - 1 / 10000000) ^ 2
  --> ⊢ Fc (↑n) G ≤ Fc (↑n) G - ((∑ a ∈ range n, pp (t - |9 + ↑a|)) / (2 * ↑n) + (∑ a ∈ range n, pp (t - |9 + ↑a|)) / (2 * ↑n) + …) + (∑ a ∈ range (n * 10000000), pp (t - |(↑a + 1) / 10000000|)) / (↑n * 10000000)
  linear_combination (A + B + k / 2 + sq_nonneg (pp (t - (17 / 2 + n))) / 2) / (n : ℝ)

end
end

section -- U.Cost


/-! The cost of the planted solution. It has few cycles. -/
noncomputable section
open Finset Real Numerics St Rg Problem
attribute [local irreducible] FM.pt FM.pi FM.on
variable [Par] {n : ℕ} {s t : Sy n} {c d : Cl} {u : City n} {x l ρ : ℝ}
def stubs (s : Sy n) : Multiset (City n) := ∑ c ∈ cls.supp with c.2.2, ∑ u, s.p u c • {u}
def potl (s : Sy n) := ∑ c ∈ cls.supp, 13200 * √(cnt c s)
def Cov (s : Sy n) (x) := ∃ p R, stubs s ≤ (Vp p).1 + (Vp p).1 ∧ PS (len 3300 s.g) 3300 (Vp p).1 (stubs s + R) (x - potl s)
def Gam (x : Cl × ℝ × Cl) := ind (x.1.2.2 ∧ x.2.2.2.2) * pp (3300 - |x.2.1|)
lemma Gam_mem (x) : 0 ≤ Gam x ∧ Gam x ≤ 3300 := by rw [Gam, ind_eq, pp]; /-> ⊢ 0 ≤ (if x.1.2.2 = true ∧ x.2.2.2.2 = true then 1 else 0) * max (3300 - |x.2.1|) 0 ∧ (if x.1.2.2 = true ∧ x.2.2.2.2 = true then 1 else 0) * max (3300 - |x.2.1|) 0 ≤ 3300 -/ split_ifs <;> simp
lemma stubs_mul : stubs (s * t) = stubs s + stubs t := by simp [stubs, add_smul, sum_add_distrib]
lemma stubs_prod {ι} (S : Finset ι) (s : ι → Sy n) : stubs (∏ i ∈ S, s i) = ∑ i ∈ S, stubs (s i) := by
  induction S using Finset.cons_induction <;> simp [stubs_mul, *]; /-> ⊢ stubs 1 = 0 -/ simp [stubs]
lemma stubs_slot (m : c ∈ cls) : stubs (slot u c) = if c.2.2 then {u} else 0 := by simp [stubs, ite_and, m]
lemma stubs_rm (m : c ∈ cls) (k : u ∈ pick c s) : stubs s = (if c.2.2 then {u} else 0) + stubs (rm c u s) := by rw [← stubs_slot m, ← stubs_mul, slot_rm (mem_pick k)]
lemma potl_rm (m : c ∈ cls) (k : u ∈ pick c s) : 6600 / cnt c s ≤ potl s - potl (rm c u s) := by
  have l := cnt_nonneg.trans_eq (cnt_rm (x := c) (mem_pick k))
  --> l : 0 ≤ cnt (some c) s - ind (some c = some c)
  simp only [potl, ← sum_sub_distrib, cnt_rm (mem_pick k)]
  --> ⊢ 6600 / cnt (some c) s ≤ ∑ x ∈ cls.supp, (13200 * √(cnt (some x) s) - 13200 * √(cnt (some x) s - ind (some c = some x)))
  grw [← single_le_sum (fun _ _ => sub_nonneg.2 (by gcongr; simp)) (cls.mem_supp.2 m)]
  --> ⊢ 6600 / cnt (some c) s ≤ 13200 * √(cnt (some c) s) - 13200 * √(cnt (some c) s - ind (some c = some c))
  rw [ind_pos rfl] at l ⊢; generalize cnt c s = x at l; clear * - l
  --> x : ℝ;  l : 0 ≤ x - 1  ⊢ 6600 / x ≤ 13200 * √x - 13200 * √(x - 1)
  have a := sq_sqrt l; have b := sq_sqrt (x := x) (by linarith); have := sqrt_le_sqrt (sub_le_self x zero_le_one)
  --> a : √(x - 1) ^ 2 = x - 1;  b : √x ^ 2 = x;  this : √(x - 1) ≤ √x
  rw [div_le_iff₀ (by linarith)]; /-> ⊢ 6600 ≤ (13200 * √x - 13200 * √(x - 1)) * x -/ nlinarith [mul_nonneg (sub_nonneg.2 this) (by nlinarith : 0 ≤ 2 * x - √x - √(x - 1))]
lemma Cov.nn : Cov s x → 0 ≤ x := fun ⟨_, _, _, h⟩ => (h.nn (len_nonneg (by simp)) (by simp)).trans (sub_le_self _ (by unfold potl; /-> ⊢ 0 ≤ ∑ c ∈ cls.supp, 13200 * √(cnt (some c) s) -/ positivity))
lemma Cov.run (h : Cov s x) (a : c ∈ cls) (b : d ∈ cls) {f : Sy n → ℝ} (k : ∀ t y, Cov t y → f t ≤ y) : run ⟨c, d, ob l⟩ s (f · + Gam (c, l, d)) ≤ x := by
  refine FM.sub_le (μ := pick c s) pick_le h.nn fun u m => ?_
  --> u : City n;  m : u ∈ pick (some c) s
  --> ⊢ (↑((fun u => (pick ….d (rm { c := some c, d := some d, obs := ob l }.c u s)).map fun v => (rm { c := some c, d := some d, obs := ob l }.d v (rm { c := some c, d := some d, obs := ob l }.c u s)).put ({ c := some c, d := some d, obs := ob l }.obs u v)) u) fun x => f x + Gam (c, l, d)) ≤ x
  have x0 := h.nn
  --> x0 : 0 ≤ x
  obtain ⟨p, R, i, h⟩ := h
  --> p : Fin n → Bool;  R : Multiset (City n);  i : stubs s ≤ (Vp p).val + (Vp p).val
  --> h : PS (len 3300 s.g) 3300 (Vp p).val (stubs s + R) (x - potl s)
  rw [stubs_rm a m] at i h
  --> i : (if c.2.2 = true then {u} else 0) + stubs (rm (some c) u s) ≤ (Vp p).val + (Vp p).val
  --> h : PS (len 3300 s.g) 3300 (Vp p).val ((if c.2.2 = true then {u} else 0) + stubs (rm (some c) u s) + R) (x - potl s)
  replace i := le_of_add_le_right i
  --> i : stubs (rm (some c) u s) ≤ (Vp p).val + (Vp p).val
  have j := (div_nonneg (by simp) cnt_nonneg).trans (potl_rm a m)
  --> j : 0 ≤ potl s - potl (rm (some c) u s)
  rw [← rm_g c u] at h; dsimp only; generalize rm c u s = t at i j h
  --> t : St (City n) Cl (Gw n);  i : stubs t ≤ (Vp p).val + (Vp p).val;  j : 0 ≤ potl s - potl t
  --> h : PS (len 3300 t.g) 3300 (Vp p).val ((if c.2.2 = true then {u} else 0) + stubs t + R) (x - potl s)
  --> ⊢ (↑((pick (some d) t).map fun v => (rm (some d) v t).put (ob l u v)) fun x => f x + Gam (c, l, d)) ≤ x
  obtain ⟨w, A⟩ : ∃ w, ∀ v ∈ pick d t, f (put (rm d v t) (ob l u v)) + Gam (c, l, d) ≤ x - 6600 / cnt d t + ind (v = w) * (ind d.2.2 * 3300) := by
    have B (v) (m : v ∈ pick d t) (R y) (h : PS (len 3300 (t.g * ob l u v)) 3300 (Vp p).1 (stubs (rm d v t) + R) y) : f (put (rm d v t) (ob l u v)) ≤ y + potl s - 6600 / cnt d t :=
      k _ _ ⟨p, R, le_of_add_le_right (stubs_rm b m ▸ i), h.mono le_rfl (by change _ ≤ _ - potl (rm d v t); /-> h✝ : PS (len 3300 t.g) 3300 (Vp p).val ((if c.2.2 = true then {u} else 0) + stubs t + R✝) (x - potl s);  v : City n;  m : v ∈ pick (some d) t;  y : ℝ;  h : PS (len 3300 (t.g * ob l u v)) 3300 (Vp p).val (stubs (rm (some d) v t) + R) y  ⊢ y ≤ y + potl s - 6600 / cnt (some d) t - potl (rm (some d) v t) -/ linarith [potl_rm b m])⟩
    have C (v m) := B v m (R + (if c.2.2 then {u} else 0) + if d.2.2 then {v} else 0) (x - potl s) (by convert h.mono len_mul le_rfl using 1; rw [stubs_rm b m]; /-> v : City n;  m : v ∈ pick (some d) t  ⊢ stubs (rm (some d) v t) + ((R + if c.2.2 = true then {u} else 0) + if d.2.2 = true then {v} else 0) = (if c.2.2 = true then {u} else 0) + ((if d.2.2 = true then {v} else 0) + stubs (rm (some d) v t)) + R -/ abel)
    --> C : ∀ v ∈ pick (some d) t, f ((rm (some d) v t).put (ob l u v)) ≤ x - potl s + potl s - 6600 / cnt (some d) t
    by_cases e : c.2.2 ∧ d.2.2; swap
    --> e : ¬(c.2.2 = true ∧ d.2.2 = true)
    · exact ⟨u, fun v m => by grw [C v m]; simp [Gam, e]; /-> v : City n;  m : v ∈ pick (some d) t  ⊢ 0 ≤ ind (v = u) * (ind (d.2.2 = true) * 3300) -/ positivity⟩
    --> e : c.2.2 = true ∧ d.2.2 = true
    rw [if_pos e.1] at h
    --> h : PS (len 3300 t.g) 3300 (Vp p).val ({u} + stubs t + R) (x - potl s)
    obtain ⟨w, h⟩ := h.join (a := u) (by simp)
    --> w : City n
    --> h : ∀ (v : City n), v ≠ w → ∀ (T' : Multiset (City n)), {u} + stubs t + R = {u} + ({v} + T') → ∀ w' ≤ len 3300 t.g, PS w' 3300 (Vp p).val T' (x - potl s - 3300 + w' s(u, v))
    refine ⟨w, fun v m => ?_⟩
    --> v : City n;  m : v ∈ pick (some d) t
    by_cases o : v = w
    --> o : v = w
    · grw [C v m, (Gam_mem _).2]; /-> ⊢ x - potl s + potl s - 6600 / cnt (some d) t + 3300 ≤ … -/ simp [o, e]
    --> o : ¬v = w
    grw [B v m R _ (h v o _ (by simp [stubs_rm b m, e]) _ len_mul), ob_eq, le_min len_le len_new]; simp only [Gam, e, o, and_self, ind_true, ind_false, pp]; clear * -; /-> ⊢ x - potl s - 3300 + min 3300 |l| + potl s - 6600 / cnt (some d) t + 1 * max (3300 - |l|) 0 ≤ x - 6600 / cnt (some d) t + 0 * (1 * 3300) -/ grind
  refine ((pick d t).mono A).trans ?_
  --> ⊢ (↑(pick (some d) t) fun v => x - 6600 / cnt (some d) t + ind (v = w) * (ind (d.2.2 = true) * 3300)) ≤ x
  by_cases z : cnt d t = 0
  --> z : cnt (some d) t = 0
  · simpa [pick_apply, z]
  --> z : ¬cnt (some d) t = 0
  have : num d t w * ind d.2.2 ≤ 2 := by
    by_cases e : d.2.2 <;> simp [e, num]
    --> e : d.2.2 = true  ⊢ t.p w d ≤ 2
    have := Multiset.count_le_of_le w i
    --> this : Multiset.count w (stubs t) ≤ Multiset.count w ((Vp p).val + (Vp p).val)
    grw [Multiset.count_add, Multiset.nodup_iff_count_le_one.1 (Vp p).2] at this
    --> this : Multiset.count w (stubs t) ≤ 1 + 1
    simp [stubs, Multiset.count_sum', Multiset.count_singleton] at this
    --> this : ∑ x ∈ cls.supp with x.2.2 = true, t.p w x ≤ 2
    exact (single_le_sum (by simp) (by simp [b, e])).trans this
  rw [FM.add, FM.const, pick_mass, div_self z, pick_apply, sum_eq_single w (by simp +contextual) (by simp), ind_pos rfl]
  --> ⊢ 1 * (x - 6600 / cnt (some d) t) + num (some d) t w * (1 * (ind (d.2.2 = true) * 3300)) / cnt (some d) t ≤ x
  have _ := cnt_nonneg (c := d) (s := t); /-> x✝ : 0 ≤ cnt (some d) t -/ linear_combination 3300 / cnt d t * this
lemma PVx_stubs (v : Fin n) : ∀ s ∈ PVx v, s.g = 1 ∧ ∃ b, stubs s ≤ {(v, b)} + {(v, b)} := FM.all_bind fun y a => FM.all_map fun σ b => by
  --> ⊢ (slots (lab v y σ)).g = 1 ∧ ∃ b, stubs (slots (lab v y σ)) ≤ {(v, b)} + {(v, b)}
  let k (c) := #{i | σ i ∧ c = (y i).1}
  have A (i j) (p : i ≤ k true) (q : j ≤ k false) (e : it true 0 1 ^ i * it false 0 1 ^ j = 0) : False := by
    refine (FM.mem_on.1 b).2.ne' ?_
    --> ⊢ (zz (true, y).1 false) (DM * ∏ i, bit ((true, y).2 i) (σ i)) / (zz (true, y).1 false) (stS (true, y).2) = 0
    rw [zero_dvd_iff (a := ∏ _, _).1 ((e.symm.dvd.trans (mul_dvd_mul (pow_dvd_pow _ p) (pow_dvd_pow _ q))).trans ?_)]; /-> ⊢ (zz (true, y).1 false) (DM * 0) / (zz (true, y).1 false) (stS (true, y).2) = 0 -/ · simp
    --> ⊢ it true 0 1 ^ k true * it false 0 1 ^ k false ∣ ∏ x, bit ((true, y).2 x) (σ x)
    simp only [k, ← prod_const, prod_filter, ← prod_mul_distrib]
    --> ⊢ (∏ x, (if σ x = true ∧ true = (y x).1 then it true 0 1 else 1) * if σ x = true ∧ false = (y x).1 then it false 0 1 else 1) ∣ ∏ x, bit (y x) (σ x)
    refine prod_dvd_prod_of_dvd _ _ fun i _ => ?_
    --> p : i✝ ≤ k true;  e : it true 0 1 ^ i✝ * it false 0 1 ^ j = 0;  i : Fin (NV + 1);  x✝ : i ∈ univ
    --> ⊢ ((if σ i = true ∧ true = (y i).1 then it true 0 1 else 1) * if σ i = true ∧ false = (y i).1 then it false 0 1 else 1) ∣ bit (y i) (σ i)
    cases σ i; /-> ⊢ ((if false = true ∧ true = (y i).1 then it true 0 1 else 1) * if false = true ∧ false = (y i).1 then it false 0 1 else 1) ∣ bit (y i) false -/ · simp
    --> ⊢ ((if true = true ∧ true = (y i).1 then it true 0 1 else 1) * if true = true ∧ false = (y i).1 then it false 0 1 else 1) ∣ bit (y i) true
    use sc (y i).2; /-> ⊢ bit (y i) true = … * sc (y i).2 -/ obtain ⟨_ | _, _⟩ := y i <;> ext <;> simp [bit]
  obtain ⟨c, h⟩ : ∃ c, ∀ d, k d ≤ if d = c then 2 else 0 := by
    have := (A 1 1 · · (by ext <;> simp)); have := (A 3 0 · · (by ext <;> simp [pow_succ])); have := (A 0 3 · · (by ext <;> simp [pow_succ]))
    --> this✝¹ : 1 ≤ k true → 1 ≤ k false → False;  this✝ : 3 ≤ k true → 0 ≤ k false → False
    --> this : 0 ≤ k true → 3 ≤ k false → False
    simp only [imp_false] at *; simp; /-> A : ∀ (i j : ℕ), i ≤ k true → j ≤ k false → ¬it true 0 1 ^ i * it false 0 1 ^ j = 0;  this✝¹ : 1 ≤ k true → ¬1 ≤ k false;  this✝ : 3 ≤ k true → ¬0 ≤ k false;  this : 0 ≤ k true → ¬3 ≤ k false  ⊢ k false ≤ 2 ∧ k true = 0 ∨ k false = 0 ∧ k true ≤ 2 -/ omega
  refine ⟨(slots_eq _).1, c, Multiset.le_iff_count.2 fun ⟨u, d⟩ => ?_⟩
  --> x✝ : City n;  u : Fin n;  d : Bool
  --> ⊢ Multiset.count (u, d) (stubs (slots (lab v y σ))) ≤ Multiset.count (u, d) ({(v, c)} + {(v, c)})
  simp only [slots, stubs_prod, stubs_slot (lab_mem a b _), Multiset.count_sum', apply_ite (Multiset.count _), Multiset.count_singleton, Multiset.count_zero, ← ite_and, Multiset.count_add]
  --> ⊢ (∑ x, if (lab v y σ x).2.2.2 = true ∧ (u, d) = (lab v y σ x).1 then 1 else 0) ≤ (if (u, d) = (v, c) then 1 else 0) + if (u, d) = (v, c) then 1 else 0
  by_cases e : u = v <;> simp [lab, e]; /-> e : u = v  ⊢ #{x | σ x = true ∧ d = (y x).1} ≤ (if d = c then 1 else 0) + if d = c then 1 else 0 -/ exact (h d).trans (by split_ifs <;> rfl)
lemma cov_init : ∀ s ∈ ∏ v : Fin n, PVx v, s.g = 1 ∧ Cov s (n * 3300 + potl s) := by
  rw [show ∏ v : Fin n, PVx v = (FM.pi PVx).map (∏ i, · i) from FM.ext fun f => (FM.pi_all PVx (fun _ x => x) f).symm]
  --> ⊢ ∀ s ∈ (FM.pi PVx).map fun x => ∏ i, x i, s.g = 1 ∧ Cov s (↑n * 3300 + potl s)
  refine FM.all_map fun s m => ?_
  --> s : Fin n → Sy n;  m : s ∈ FM.pi PVx
  --> ⊢ (∏ i, s i).g = 1 ∧ Cov (∏ i, s i) (↑n * 3300 + potl (∏ i, s i))
  choose e p h using fun v => PVx_stubs v _ (FM.mem_pi.1 m v)
  --> e : ∀ (v : Fin n), (s v).g = 1;  p : Fin n → Bool
  --> h : ∀ (v : Fin n), stubs (s v) ≤ {(v, p v)} + {(v, p v)}
  have : stubs (∏ i, s i) ≤ (Vp p).1 + (Vp p).1 := by grw [stubs_prod, sum_le_sum fun v _ => h v, sum_add_distrib, ← sum_multiset_singleton (Vp p), Vp, sum_map]; /-> ⊢ ∑ x, {(x, p x)} + ∑ x, {(x, p x)} ≤ ∑ x, {{ toFun := fun v => (v, p v), inj' := ⋯ } x} + ∑ x, {{ toFun := fun v => (v, p v), inj' := ⋯ } x} -/ rfl
  exact ⟨prod_induction s (·.g = 1) (by simp +contextual) rfl fun v _ => e v, p, (exists_add_of_le this).imp fun R e => ⟨this, by rw [← e]; /-> R : Multiset (City n);  e : (Vp p).val + (Vp p).val = stubs (∏ i, s i) + R  ⊢ PS (len 3300 (∏ i, s i).g) 3300 (Vp p).val ((Vp p).val + (Vp p).val) (↑n * 3300 + potl (∏ i, s i) - potl (∏ i, s i)) -/ exact (ps_init _).mono le_rfl (by simp)⟩⟩
namespace Good
variable (h : Good ρ n) (n3 : 3 ≤ n) {t : ℝ} {r : ℕ → Bool → ℝ}
include h n3
lemma mem {x} (m : x ∈ joint t r) : x.1 ∈ cls ∧ x.2.2 ∈ cls := by
  simpa [Within, or_imp, forall_and, -Prod.forall] using (h t r).within _ (FM.mem_smul.2 ⟨by positivity, FM.mem_map.2 ⟨x, m, rfl⟩⟩)
theorem cost (big : 1e30 * (#cls.supp + 1) ≤ √n) : avg PVx (qOf n t r) (n ^ 6) (Fc 3300) + n * joint t r Gam ≤ (3300 + 1e-11) * n := by
  let γ (s : Sy n) := n / (n ^ 6 : ℕ) * joint t r fun x => (run ⟨x.1, x.2.2, ob x.2.1⟩ s).mass * Gam x
  have S := (h t r).toSys
  --> S : Sys PVx (qOf n t r) cls.supp (fun x => (↑NV + 1) * cls.pt x) (↑NV + 1) ρ (√↑n) (n ^ 6)
  have A (m s x) (c : Cov s x) : runs (qOf n t r) m s (Fc 3300 ·.g) + ∑ j ∈ range m, runs (qOf n t r) j s γ ≤ x := by
    induction m generalizing s x with
    | zero =>
      --> ⊢ (↑(runs (qOf n t r) 0 s) fun x => Fc 3300 x.g) + ∑ j ∈ range 0, ↑(runs (qOf n t r) j s) γ ≤ x
      obtain ⟨p, _, -, c⟩ := c; obtain ⟨C, c, e⟩ := c.tour (fun _ => len_le) (by simpa)
      --> p : Fin n → Bool;  w✝ : Multiset (City n)
      --> c✝ : PS (len 3300 s.g) 3300 (Vp p).val (stubs s + w✝) (x - potl s);  C : Multiset (Sym2 (City n))
      --> c : Tour (Vp p).val C;  e : (sm (len 3300 s.g)) C ≤ x - potl s
      simpa [runs, FM.iter, Fc] using (((fam_G n3).le ⟨p, c⟩ _).trans e).trans (sub_le_self _ (by unfold potl; positivity))
    | succ m i =>
      --> i : ∀ (s : Sy n) (x : ℝ), Cov s x → (↑(runs (qOf n t r) m s) fun x => Fc 3300 x.g) + ∑ j ∈ range m, ↑(runs (qOf n t r) j s) γ ≤ x
      --> ⊢ (↑(runs (qOf n t r) (m + 1) s) fun x => Fc 3300 x.g) + ∑ j ∈ range (m + 1), ↑(runs (qOf n t r) j s) γ ≤ x
      simp only [sum_range_succ', runs, FM.iter, FM.bind_apply, FM.pure_apply, ← FM.sum, ← add_assoc, ← FM.add] at i ⊢
      --> i : ∀ (s : Sy n) (x : ℝ), Cov s x → (↑(FM.iter (step (qOf n t r)) m s) fun x => Fc 3300 x.g) + ∑ j ∈ range m, ↑(FM.iter (step (qOf n t r)) j s) γ ≤ x
      --> ⊢ (↑(step (qOf n t r) s) fun a => (↑(FM.iter (step (qOf n t r)) m a) fun x => Fc 3300 x.g) + ∑ i ∈ range m, ↑(FM.iter (step (qOf n t r)) i a) γ) + γ s ≤ x
      have := (joint t r).le_mass fun x m => c.run (l := x.2.1) (h.mem n3 m).1 (h.mem n3 m).2 i
      --> this : (↑(joint t r) fun x => ↑(run { c := some x.1, d := some x.2.2, obs := ob x.2.1 } s) fun x_1 => (↑(FM.iter (step (qOf n t r)) m x_1) fun x => Fc 3300 x.g) + ∑ j ∈ range m, ↑(FM.iter (step (qOf n t r)) j x_1) γ + Gam (x.1, x.2.1, x.2.2)) ≤ (joint t r).mass * x
      have := sub_nonneg.2 S.q1
      --> this : 0 ≤ 1 - (qOf n t r).mass
      grw [step, FM.add_apply, FM.smul_apply this, FM.pure_apply, i s x c]
      --> ⊢ (↑((qOf n t r).bind fun x => run x s) …) + (1 - (qOf n t r).mass) * x + γ s ≤ x
      simp (disch := positivity) only [γ, FM.bind_apply, qOf, FM.smul_apply, FM.mass_smul, FM.map_apply, FM.mass_map, FM.add, FM.const] at *
      --> S : Sys PVx ((↑n / ↑(n ^ 6)) • (joint t r).map fun x => { c := some x.1, d := some x.2.2, obs := ob x.2.1 }) cls.supp (fun x => (↑NV + 1) * cls.pt x) (↑NV + 1) ρ (√↑n) (n ^ 6)
      --> this : 0 ≤ 1 - ↑n / ↑(n ^ 6) * (joint t r).mass  ⊢ (long)
      linear_combination n / (n ^ 6 : ℕ) * ‹_ ≤ (joint t r).mass * x›
  obtain ⟨_, z0, M0⟩ := S.pos
  --> left✝ : 0 < ↑NV + 1;  z0 : 0 < √↑n;  M0 : 0 < ↑(n ^ 6)
  have B := FM.mono (∏ v, PVx v) fun s m => A (n ^ 6) s _ (cov_init s m).2
  --> B : (↑(∏ v, PVx v) fun s => (↑(runs (qOf n t r) (n ^ 6) s) fun x => Fc 3300 x.g) + ∑ j ∈ range (n ^ 6), ↑(runs (qOf n t r) j s) γ) ≤ ↑(∏ v, PVx v) fun s => ↑n * 3300 + potl s
  have C : (∏ v : Fin n, PVx v) potl ≤ #cls.supp • (13200 * (2e13 * √n)) := (FM.sum ..).trans_le <| sum_le_card_nsmul _ _ _ fun c _ => by
    --> c : Cl;  x✝ : c ∈ cls.supp
    --> ⊢ (↑(∏ v, PVx v) fun a => 13200 * √(cnt (some c) a)) ≤ 13200 * (2e13 * √↑n)
    rw [FM.cmul]; gcongr; refine le_of_sq_le_sq (((S.prs _).sq _).trans ?_) (by positivity)
    --> ⊢ (↑(∏ v, PVx v) fun a => √(cnt (some c) a) ^ 2) ≤ (2e13 * √↑n) ^ 2
    have := FM.leibniz (PVx (n := n)) (fun _ _ => cnt_mul (x := c)) univ fun _ => 1
    --> this : (↑(∏ v, PVx v) fun s => cnt (some c) s * 1) = ∑ v, ↑(PVx v) fun s => cnt (some c) s * ↑(∏ u ∈ univ.erase v, PVx u) fun t => 1
    simp only [(S.prs _).const, mul_one] at this; simp only [sq_sqrt cnt_nonneg, this, S.mean]
    --> this : (↑(∏ v, PVx v) fun s => cnt (some c) s) = ∑ x, ↑(PVx x) fun s => cnt (some c) s
    --> ⊢ ∑ x, (↑NV + 1) * cls.pt c ≤ (2e13 * √↑n) ^ 2
    grw [(S.lam c).2, NV_eq]; simp [mul_pow]; /-> ⊢ ↑n * 10 ^ 26 + ↑n ≤ 2e13 ^ 2 * ↑n -/ linarith [n.cast_nonneg (α := ℝ)]
  have D (j) (m : j ∈ range (n ^ 6)) : n / (n ^ 6 : ℕ) * joint t r ((1 - 1e-20) * Gam ·) ≤ (∏ v, PVx v) (runs (qOf n t r) j · γ) := by
    simp only [γ, FM.cmul _ _ (_ / _), FM.swap _ (joint t r), FM.mulc]; gcongr _ * FM.ex _ fun x => ?_ * _ with x i
    --> x : Cl × ℝ × Cl;  i : x ∈ joint t r  ⊢ 0 ≤ Gam x
    · exact (Gam_mem x).1
    --> x : Cl × ℝ × Cl;  i : x ∈ joint t r
    --> ⊢ 1 - 1e-20 ≤ ↑(∏ v, PVx v) fun a => ↑(runs (qOf n t r) j a) fun a => (run { c := some x.1, d := some x.2.2, obs := ob x.2.1 } a).mass
    have := S.loss (e := ⟨x.1, x.2.2, ob x.2.1⟩) (mem_range.1 m).le (by simpa [Within, or_imp, forall_and, -Prod.forall] using h.mem n3 i)
    --> this : 1 - 1 / (√↑n * ↑(n ^ 6)) ≤ ↑(law PVx (qOf n t r) univ j 1) fun s => (run { c := some x.1, d := some x.2.2, obs := ob x.2.1 } s).mass
    simp only [law, FM.bind_apply, one_mul] at this
    --> this : 1 - 1 / (√↑n * ↑(n ^ 6)) ≤ ↑(∏ v, PVx v) fun a => ↑(runs (qOf n t r) j a) …
    grw [← this, ← big, ← n3, ← (#cls.supp).zero_le]; /-> ⊢ 1 - 1e-20 ≤ 1 - 1 / (1e30 * (↑0 + 1) * ↑(3 ^ 6)) -/ norm_num
  grw [FM.add, FM.add, FM.sum, ← card_nsmul_le_sum _ _ _ D, C, (S.prs _).const, card_range, nsmul_eq_mul, nsmul_eq_mul, ← mul_assoc, mul_div_cancel₀ _ M0.ne', FM.cmul] at B
  --> B : (↑(∏ v, PVx v) fun s => ↑(runs (qOf n t r) (n ^ 6) s) fun x => Fc 3300 x.g) + ↑n * ((1 - 1e-20) * ↑(joint t r) Gam) ≤ ↑n * 3300 + ↑(#cls.supp) * (13200 * (2e13 * √↑n))
  have E := (joint t r).le_mass fun x _ => (Gam_mem x).2
  --> E : ↑(joint t r) Gam ≤ (joint t r).mass * 3300
  grw [joint_mass, mu_mass] at E
  --> E : ↑(joint t r) Gam ≤ 40 * 3300
  simp only [avg, law, FM.bind_apply, one_mul]; /-> ⊢ (↑(∏ v, PVx v) fun a => ↑(runs (qOf n t r) (n ^ 6) a) fun s => Fc 3300 s.g) + ↑n * ↑(joint t r) Gam ≤ (3300 + 1e-11) * ↑n -/ nlinarith only [B, E, big, z0, sq_sqrt n.cast_nonneg, n.cast_nonneg (α := ℝ)]
end Good

section
omit [Par]
variable [FF]
lemma cum_succ (j) : cum (j + 1) = cum j + 0.50000001 * muJ j := by rw [cum]; /-> ⊢ (if j + 1 = 0 then 0 else cum (j + 1 - 1) + 0.50000001 * muJ (j + 1 - 1)) = cum j + 0.50000001 * muJ j -/ norm_num
lemma cum_zero : cum 0 = 0 := by simp [cum]
lemma cum_mono : Monotone cum := monotone_nat_of_le_succ fun j => by linarith [cum_succ j, muJ_nonneg j]
lemma xh_mem {j} (l : j < 43008) : 0 ≤ xh j ∧ xh j ≤ 8 := by
  have a := cum_mono (Nat.add_one_le_iff.2 l) |>.trans F_len.1
  --> a : cum (j + 1) ≤ 7.5
  rw [xh]; /-> ⊢ 0 ≤ (cum j + cum (j + 1)) / 2 + 2e-7 ∧ (cum j + cum (j + 1)) / 2 + 2e-7 ≤ 8 -/ constructor <;> linarith [cum_mono j.zero_le, cum_mono (j.le_add_right 1), cum_zero]
lemma bw_exp (y b) : bw (exp y) b = lgs (if b then y else -y) := by cases b <;> simp [bw, lgs, exp_neg]; field_simp; /-> ⊢ rexp y + 1 = 1 + rexp y -/ ring
lemma ana_lgs1 : AnaB RR (MM * 1) lgs := (ana_lgs F_par.2.2.1).le fun _ => by
  --> ⊢ 1 / cos (RR / 2) ≤ MM * 1
  have := cos_half_pos F_par.2.1.le F_par.2.2.1; grw [← F_var.2.2.2.2.2.2.2.2]; field_simp; /-> this : 0 < cos (RR / 2)  ⊢ 1 ≤ 1000 -/ simp
lemma Ana.neg {R M f} : AnaB R M f → AnaB R M (f <| -·) := fun ⟨F, a, b⟩ =>
  ⟨(F <| -·), by simp [← a], fun z m => (b (-z) (by simpa)).imp_left (·.comp z differentiableAt_id.neg)⟩
end
lemma mu_hinge (t) : (mu KK).map (xh ·.j) (pp <| t - |·|) + pp (t - 8.5) ^ 2 ≤ pp (t - 1e-7) ^ 2 := by
  have m {a b} (l : a ≤ b) : pp (t - b) ^ 2 ≤ pp (t - a) ^ 2 := by unfold pp; /-> ⊢ max (t - b) 0 ^ 2 ≤ max (t - a) 0 ^ 2 -/ gcongr
  grw [FM.map_apply, mu_apply' fun j _ => pp (t - |xh j|), (sum_le_sum fun j m => ?_).trans_eq (sum_range_sub' (fun j => pp (t - (cum j + 2e-7)) ^ 2) _),
    m (a := cum 43008 + 2e-7) (b := 8.5) (by grw [F_len.1]; norm_num), sub_add_cancel, cum_zero]
  --> ⊢ pp (t - (0 + 2e-7)) ^ 2 ≤ pp (t - 1e-7) ^ 2
  · exact m (by norm_num)
  --> j : ℕ;  m : j ∈ range 43008
  --> ⊢ (muJ j * ↑(jit KK j) fun x => pp (t - |xh j|)) ≤ pp (t - (cum j + 2e-7)) ^ 2 - pp (t - (cum (j + 1) + 2e-7)) ^ 2
  rw [mem_range] at m; have := muJ_nonneg j
  --> m : j < 43008;  this : 0 ≤ muJ j
  have a := (pp_mid (add_le_add_left (cum_mono (j.le_add_right 1)) 2e-7) t).1
  --> a : (cum (j + 1) + 2e-7 - (cum j + 2e-7)) * pp (t - (cum j + 2e-7 + (cum (j + 1) + 2e-7)) / 2) ≤ pp (t - (cum j + 2e-7)) ^ 2 / 2 - pp (t - (cum (j + 1) + 2e-7)) ^ 2 / 2
  rw [show (cum j + 2e-7 + (cum (j + 1) + 2e-7)) / 2 = xh j by rw [xh]; ring, cum_succ] at a
  --> a : (cum j + 0.50000001 * muJ j + 2e-7 - (cum j + 2e-7)) * pp (t - xh j) ≤ pp (t - (cum j + 2e-7)) ^ 2 / 2 - pp (t - (cum j + 0.50000001 * muJ j + 2e-7)) ^ 2 / 2
  have p : 0 ≤ pp (t - xh j) := le_max_right ..
  grw [FM.const, abs_of_nonneg (xh_mem m).1, (kok.conc m).2.1, F_len.2.2, cum_succ]; /-> ⊢ muJ j * ((1 + 1 / 10 ^ 9) * pp (t - xh j)) ≤ pp (t - (cum j + 2e-7)) ^ 2 - pp (t - (cum j + 0.50000001 * muJ j + 2e-7)) ^ 2 -/ linarith [mul_nonneg this p]
lemma jw_nonneg (m x x' b b') : 0 ≤ jw m x x' b b' := mul_nonneg (bw_nonneg ..) (FM.pt_nonneg ..)
lemma pairs_ge {F : Mark → ℝ → ℝ → Bool → ℝ} (h : ∀ m ∈ mu KK, ∀ x y b, 0 ≤ F m x y b) : (1 - 1e-18) *
    mu KK (fun m => nuX fun x => nuX fun y => ∑ b, bw (exp (log y + log x - m.φ)) b * F m x y b) ≤ pairs fun m x y b c => ind (b = c) * F m x.1 y.1 b := by
  simp only [pairs, nuN, FM.prod_apply, ← FM.cmul, mul_sum, ind_eq, ite_mul, mul_ite, one_mul, zero_mul, mul_zero, sum_ite_eq, mem_univ, if_true, ← mul_assoc]
  --> ⊢ (↑(mu KK) fun a => ↑nuX fun a_1 => ↑nuX fun a_2 => ∑ x, (1 - 1e-18) * bw (rexp (log a_2 + log a_1 - a.φ)) x * F a a_1 a_2 x) ≤ ↑(mu KK) fun m => ↑nuX fun a => ↑nz fun b => ↑nuX fun a_1 => ↑nz fun b_1 => ∑ x, jw m (a, b) (a_1, b_1) x x * F m a a_1 x
  refine FM.mono _ fun m a => nuX.mono fun x b => pr_nz.ge fun i c => nuX.mono fun y _ => pr_nz.ge fun j d => sum_le_sum fun e _ => mul_le_mul_of_nonneg_right ?_ (h m a ..)
  --> m : Mark;  a : m ∈ mu KK;  x : ℝ;  b : x ∈ nuX;  i : ℤ;  c : i ∈ nz;  y : ℝ;  x✝¹ : y ∈ nuX;  j : ℤ
  --> d : j ∈ nz;  e : Bool;  x✝ : e ∈ univ
  --> ⊢ (1 - 1e-18) * bw (rexp (log y + log x - m.φ)) e ≤ jw m (x, i) (y, j) e e
  have k := kp_mem (x := if e then (y, j) else (x, i)) (by cases e; /-> x✝ : false ∈ univ  ⊢ (if false = true then (y, j) else (x, i)).2 ∈ nz -/ exacts [c, d])
  --> k : cl01 (kp (if e = true then (y, j) else (x, i))) = kp (if e = true then (y, j) else (x, i)) ∧ 1 - 5 * eta ≤ kp (if e = true then (y, j) else (x, i)) ∧ kp (if e = true then (y, j) else (x, i)) ≤ 1 - eta / 2
  have A : 1 - 5e-20 ≤ (chan m (x, i) (y, j) e).pt e := by
    rw [chan, FM.pt, FM.mx_apply]
    --> ⊢ 1 - 5e-20 ≤ ((1 - cl01 (kp (if e = true then (y, j) else (x, i)))) * ↑(ber (inY (m, x, i) * (y, j).1)) fun x => ind (x = e)) + cl01 (kp (if e = true then (y, j) else (x, i))) * ↑(FM.pure e) fun x => ind (x = e)
    exact le_add_of_nonneg_of_le (mul_nonneg (sub_nonneg.2 (cl01_mem _).2) (FM.nonneg' _ (by simp))) (by simp; /-> ⊢ 1 ≤ cl01 (kp (if e = true then (y, j) else (x, i))) + 5e-20 -/ linarith [eta_le])
  grw [jw, ← mul_le_mul_of_nonneg_left A (bw_nonneg ..), show inY (m, y, j) * x = exp (log y + log x - m.φ) * exp (nl y j - log y) by
    simp only [inY, exp_sub, exp_add, exp_log (mem_nuX x b).1]; /-> ⊢ rexp (nl y j) / rexp m.φ * x = rexp (log y) * x / rexp m.φ * (rexp (nl y j) / rexp (log y)) -/ field_simp]
  --> ⊢ … ≤ bw (rexp (log y + log x - m.φ) * rexp (nl y j - log y)) e * (1 - 5e-20)
  have l := nl_near d y; grw [eta_le, abs_le] at l
  --> l : -(2 * 1e-20) ≤ nl y j - log y ∧ nl y j - log y ≤ 2 * 1e-20
  generalize nl y j - _ = u, _ - m.φ = v at l; clear * - l
  --> u v : ℝ;  l : -(2 * 1e-20) ≤ u ∧ u ≤ 2 * 1e-20
  --> ⊢ (1 - 1e-18) * bw (rexp v) e ≤ bw (rexp v * rexp u) e * (1 - 5e-20)
  have a : 1 - 2e-20 ≤ exp u := by linarith [add_one_le_exp u]
  have b : exp u ≤ 1 + 1e-19 := by grw [l.2, exp_bound_div_one_sub_of_interval] <;> norm_num
  cases e <;> simp [bw] <;> field_simp <;> nlinarith [exp_pos v]
theorem planted_le : 3300 - planted ≤ joint 1 0 Gam + 1e-11 := by
  let U (φ) := nuX.map log fun x => nuX.map log fun y => lgs (y + x + -φ)
  have A := pairs_ge (F := fun m _ _ b => ind b * (3300 - xh m.j)) fun m a _ _ _ => mul_nonneg (ind_nonneg _) (by linarith [xh_mem (kok.mem_mu m a).2.1])
  --> A : ((1 - 1e-18) * ↑(mu KK) fun m => ↑nuX fun x => ↑nuX fun y => ∑ b, bw (rexp (log y + log x - m.φ)) b * (ind (b = true) * (3300 - xh m.j))) ≤ pairs fun m x y b c => ind (b = c) * (ind (b = true) * (3300 - xh m.j))
  rw [show pairs _ = joint 1 0 Gam by
    rw [joint_eq, cl01_eq zero_le_one le_rfl, sub_self, zero_mul, zero_add, one_mul]; refine FM.congr _ fun m a => ?_
    --> m : Mark;  a : m ∈ mu KK
    --> ⊢ (↑nuN fun x => ↑nuN fun x' => ∑ b, ∑ b', jw m x x' b b' * (fun m x y b c => …) m x x' b b') = ↑nuN fun x => ↑nuN fun x' => ∑ b, ∑ b', jw m x x' b b' * (fun m x x' b b' => ↑(rev 0 m b b') fun l => Gam ((inY (m, x'), x.1, b), l, inY (m, x), x'.1, b')) m x x' b b'
    have := xh_mem (kok.mem_mu m a).2.1; simp [_root_.rev, FM.mx_apply, cl01, Gam, pp, abs_of_nonneg this.1, show xh m.j ≤ 3300 by linarith]] at A
  --> A : … ≤ ↑(joint 1 0) Gam
  have E := (joint 1 0).le_mass fun x _ => (Gam_mem x).2
  --> E : ↑(joint 1 0) Gam ≤ (joint 1 0).mass * 3300
  grw [joint_mass, mu_mass] at E
  --> E : ↑(joint 1 0) Gam ≤ 40 * 3300
  rw [FM.congr' _ (g := fun m => U m.φ * (3300 - xh m.j)) (by simp [bw_exp, FM.mulc, U, sub_eq_add_neg])] at A
  --> A : ((1 - 1e-18) * ↑(mu KK) fun m => U m.φ * (3300 - xh m.j)) ≤ ↑(joint 1 0) Gam
  suffices 3300 - planted ≤ mu KK fun m => U m.φ * (3300 - xh m.j) by linarith
  rw [planted, sub_sub_cancel, mu_apply' fun j φ => U φ * (3300 - xh j)]; clear A E
  --> ⊢ ∑ j ∈ range 43008, muJ j * (3300 - xh j) * (∑ i ∈ range 48, 1 / 1024 * gs vJ ((↑i - 24) / 1024) * (use (j + i) - tol3) - 4 * eY) ≤ ∑ j ∈ range 43008, muJ j * ↑(jit KK j) fun φ => U φ * (3300 - xh j)
  refine sum_le_sum fun j m => ?_
  --> j : ℕ;  m : j ∈ range 43008
  --> ⊢ muJ j * (3300 - xh j) * (∑ i ∈ range 48, 1 / 1024 * gs vJ ((↑i - 24) / 1024) * (use (j + i) - tol3) - 4 * eY) ≤ muJ j * ↑(jit KK j) fun φ => U φ * (3300 - xh j)
  rw [mem_range] at m; rw [FM.mulc, mul_assoc, mul_comm (3300 - _)]; gcongr _ * (?_ * _)
  --> m : j < 43008  ⊢ 0 ≤ muJ j
  exact muJ_nonneg j; /-> m : j < 43008  ⊢ 0 ≤ 3300 - xh j -/ linarith [xh_mem m]
  --> m : j < 43008
  --> ⊢ ∑ i ∈ range 48, 1 / 1024 * gs vJ ((↑i - 24) / 1024) * (use (j + i) - tol3) - 4 * eY ≤ ↑(jit KK j) U
  have v := F_len.2.1; have := kok.pos; have := kok.fineJ.R0
  --> v : vJ ≤ 2e-6;  this✝ : 0 < ↑KK;  this : 0 ≤ 2048 * π * vJ
  have R : 2048 * π * vJ ≤ 1 := by grw [v, pi_le_four]; /-> ⊢ 2048 * 4 * 2e-6 ≤ 1 -/ norm_num
  have a : AnaB (2048 * π * vJ) 2 U := (Ana.fm (nuX.map log) fun x _ => .fm (nuX.map log) fun y _ => ((ana_lgs (by linarith [two_le_pi])).shift (y + x)).neg).mono
    (fun t => by simp only [U, add_comm (-t)]) fun _ => by
      --> x✝ : ℝ  ⊢ (↑(nuX.map log) fun x => ↑(nuX.map log) fun x => 1 / cos (2048 * π * vJ / 2)) ≤ 2
      rw [nuOK.pr.const, nuOK.pr.const]; grw [← show 1 / 2 ≤ cos (2048 * π * vJ / 2) by grw [← one_sub_sq_div_two_le_cos, R]; norm_num]; /-> ⊢ 1 / (1 / 2) ≤ 2 -/ simp
  rify at m
  --> m : ↑j < 43008
  refine le_trans ?_ (sub_le_of_abs_sub_le_left (kok.fineJ.dg (fine_of F_jit.2.1) a (x' := phi j - 24 / 1024) (n' := 48)
    (cover_of (1 / 8) (by linarith) (by simp) (by rw [phi]; linarith [j.cast_nonneg (α := ℝ)]) (by rw [phi]; push_cast; field_simp; linarith))
    (cover_of (3 / 2048) (by linarith) (by norm_num) (by linarith) (by push_cast; /-> ⊢ phi j + 16 * (3 / 2048) ≤ phi j - 24 / 1024 + 48 * (1 / 1024) -/ linarith))))
  --> ⊢ … ≤ ↑(dg vJ (phi j - 24 / 1024) (1 / 1024) 48 (phi j)) U - 2 * 2 * eY
  rw [dg_apply (by simp)]; refine sub_le_sub (sum_le_sum fun i _ => ?_) (by norm_num)
  --> i : ℕ;  x✝ : i ∈ range 48
  --> ⊢ … ≤ 1 / 1024 * Gs vJ (phi j - 24 / 1024 + ↑i * (1 / 1024) - phi j) * U (phi j - 24 / 1024 + ↑i * (1 / 1024))
  dsimp only [U]; clear a U
  --> ⊢ … ≤ … * ↑(nuX.map log) fun x => ↑(nuX.map log) fun y => lgs (y + x + -…)
  have A := sub_le_of_abs_sub_le_left (nuOK.two one_pos (ana_lgs1.shift (-(phi j - 24 / 1024 + i * (1 / 1024)))) fun _ => (abs_of_pos (lgs_pos _)).trans_le (lgs_lt _).le)
  --> A : ∑ m ∈ range (2 * nM), nu2 m * lgs (hv m + -(phi j - 24 / 1024 + ↑i * (1 / 1024))) - 1 * tol3 ≤ ↑(nuX.map log) fun x => ↑(nuX.map log) fun y => lgs (y + x + -(phi j - 24 / 1024 + ↑i * (1 / 1024)))
  refine le_trans (le_of_eq ?_) (mul_le_mul_of_nonneg_left A (mul_nonneg (by simp) (Gs_nonneg ..)))
  --> ⊢ … = … * (∑ m ∈ range (2 * nM), nu2 m * lgs (hv m + …) - 1 * tol3)
  refine congrArg₂ (1 / 1024 * Gs vJ · * ·) (by ring) ?_
  --> ⊢ use (j + i) - tol3 = … - 1 * tol3
  simp only [use, one_mul, eh, ← exp_add, lgs]; refine congrArg (· - tol3) (sum_congr rfl fun m _ => ?_)
  --> m : ℕ;  x✝ : m ∈ range (2 * nM)
  --> ⊢ nu2 m / (1 + rexp (phi (j + i) - 24 / 1024 + -hv m)) = nu2 m * (rexp … / (1 + rexp (hv m + -(phi j - 24 / 1024 + ↑i * (1 / 1024)))))
  rw [show phi (j + i) - 24 / 1024 + -hv m = -(hv m + -(phi j - 24 / 1024 + i * (1 / 1024))) by simp [phi]; ring, exp_neg]; field_simp; /-> ⊢ nu2 m * (1 + rexp ((hv m * 1024 + -(phi j * 1024 - 24 + ↑i)) / 1024)) = nu2 m * (rexp ((hv m * 1024 + -(phi j * 1024 - 24 + ↑i)) / 1024) + 1) -/ ring

end
end

section -- U.Hel


/-! Below the Kesten-Stigum threshold, what lies behind a slot hardly depends on the slot's own input. -/
noncomputable section
open Finset Real Numerics Rg St Problem
attribute [local irreducible] FM.pt FM.pi FM.on
/-- The squared Hellinger distance is at most `e`. -/
structure Hel {α : Type} (P Q : FM α) (e : ℝ) : Prop where
  p : P.Pr
  q : Q.Pr
  le : ∀ f : α → ℝ, 2 - e ≤ P (exp <| f ·) + Q (exp <| -f ·)
section
variable {α β : Type} {P Q μ : FM α} {e e' : ℝ} {k k' : α → FM β}
lemma FM.Pr.exp_pos (p : P.Pr) (f : α → ℝ) : 0 < P (exp <| f ·) := (P.pos_iff fun _ => exp_nonneg _).2 (p.nonempty.imp fun _ m => ⟨m, Real.exp_pos _⟩)
lemma FM.sqrt_mul (μ : FM α) {f g : α → ℝ} (a : ∀ x, 0 ≤ f x) (b : ∀ x, 0 ≤ g x) : μ (fun x => √(f x * g x)) ≤ √(μ f * μ g) :=
  le_sqrt_of_sq_le (μ.cauchy (fun _ _ => a _) (fun _ _ => b _) fun _ _ => (sq_sqrt (mul_nonneg (a _) (b _))).le)
lemma hel_pt (p : P.Pr) (q : Q.Pr) (s : Finset α) (h : ∀ a, a ∈ P ∨ a ∈ Q → a ∈ s) : Hel P Q (∑ a ∈ s, (√(P.pt a) - √(Q.pt a)) ^ 2) := ⟨p, q, fun f => by
  --> ⊢ 2 - ∑ a ∈ s, (√(P.pt a) - √(Q.pt a)) ^ 2 ≤ (↑P fun x => rexp (f x)) + ↑Q fun x => rexp (-f x)
  rw [← one_add_one_eq_two (R := ℝ), ← congrArg₂ (· + ·) (p.const 1) (q.const 1)]
  --> ⊢ ((↑P fun x => 1) + ↑Q fun x => 1) - … ≤ …
  simp only [P.eq_sum_of _ fun a m => h a (.inl m), Q.eq_sum_of _ fun a m => h a (.inr m), ← sum_add_distrib, ← sum_sub_distrib, exp_neg]
  --> ⊢ ∑ x ∈ s, (P.pt x * 1 + Q.pt x * 1 - (√(P.pt x) - √(Q.pt x)) ^ 2) ≤ ∑ x ∈ s, (P.pt x * rexp (f x) + Q.pt x * (rexp (f x))⁻¹)
  gcongr with a
  --> a : α;  a✝ : a ∈ s
  --> ⊢ P.pt a * 1 + Q.pt a * 1 - (√(P.pt a) - √(Q.pt a)) ^ 2 ≤ P.pt a * rexp (f a) + Q.pt a * (rexp (f a))⁻¹
  have x := sq_sqrt (P.pt_nonneg a); have y := sq_sqrt (Q.pt_nonneg a)
  --> x : √(P.pt a) ^ 2 = P.pt a;  y : √(Q.pt a) ^ 2 = Q.pt a
  generalize √(P.pt a) = u, √(Q.pt a) = v at *
  --> u v : ℝ;  x : u ^ 2 = P.pt a;  y : v ^ 2 = Q.pt a
  --> ⊢ P.pt a * 1 + Q.pt a * 1 - (u - v) ^ 2 ≤ P.pt a * rexp (f a) + Q.pt a * (rexp (f a))⁻¹
  rw [← x, ← y]; field_simp; /-> ⊢ (u ^ 2 + v ^ 2 - (u - v) ^ 2) * rexp (f a) ≤ u ^ 2 * rexp (f a) ^ 2 + v ^ 2 -/ nlinarith [sq_nonneg (u * exp (f a) - v)]⟩
lemma FM.Pr.hel (p : P.Pr) : Hel P P 0 := by simpa using hel_pt p p P.supp (by simp)
lemma FM.Pr.hel_bind (p : μ.Pr) {e : α → ℝ} (h : ∀ a ∈ μ, Hel (k a) (k' a) (e a)) : Hel (μ.bind k) (μ.bind k') (μ e) :=
  ⟨p.bind (h · · |>.1), p.bind (h · · |>.2), fun f => by simpa [FM.add, FM.sub, p.const] using μ.mono fun a m => (h a m).3 f⟩
namespace Hel
variable (h : Hel P Q e)
include h
lemma nn : 0 ≤ e := by have := h.3 0; simp [h.1.const, h.2.const] at this; /-> this : 2 ≤ 1 + 1 + e -/ linarith
lemma mono (l : e ≤ e') : Hel P Q e' := ⟨h.1, h.2, fun f => by linarith [h.3 f]⟩
lemma map (g : α → β) : Hel (P.map g) (Q.map g) e := ⟨h.1.map _, h.2.map _, fun _ => h.3 _⟩
lemma bind (p : ∀ a ∈ P, (k a).Pr) (q : ∀ a ∈ Q, (k' a).Pr) (e0 : 0 ≤ e') (l : ∀ a ∈ P, a ∈ Q → Hel (k a) (k' a) e') :
    Hel (P.bind k) (Q.bind k') (e + e') := ⟨h.1.bind p, h.2.bind q, fun f => by
  --> ⊢ 2 - (e + e') ≤ (↑(P.bind k) fun x => rexp (f x)) + ↑(Q.bind k') fun x => rexp (-f x)
  obtain c | c := le_total 2 e'
  --> c : 2 ≤ e'
  · linarith [(h.1.bind p).exp_pos f, (h.2.bind q).exp_pos (-f ·), h.nn]
  --> c : e' ≤ 2
  have (a : α) : ∃ s, (a ∈ P → (1 - e' / 2) * exp s ≤ k a (exp <| f ·)) ∧ (a ∈ Q → (1 - e' / 2) * exp (-s) ≤ k' a (exp <| -f ·)) := by
    have t {x} (l : 0 < x) : (1 - e' / 2) * exp (log x) ≤ x := by rw [exp_log l]; /-> ⊢ (1 - e' / 2) * x ≤ x -/ nlinarith
    by_cases m : a ∈ P; swap
    --> m : a ∉ P
    · exact ⟨-log _, (absurd · m), fun n => by rw [neg_neg]; /-> n : a ∈ Q  ⊢ (1 - e' / 2) * rexp (log ?m.226) ≤ ↑(k' a) fun x => rexp (-f x) -/ exact t ((q a n).exp_pos _)⟩
    --> m : a ∈ P
    by_cases n : a ∈ Q; swap
    --> n : a ∉ Q
    · exact ⟨_, fun _ => t ((p a m).exp_pos _), (absurd · n)⟩
    --> n : a ∈ Q
    have := fun s => (l a m n).3 (f · + -s)
    --> this : ∀ (s : ℝ), 2 - e' ≤ (↑(k a) fun x => rexp (f x + -s)) + ↑(k' a) fun x => rexp (-(f x + -s))
    simp only [neg_add, exp_add, FM.mulc] at this
    --> this : ∀ (s : ℝ), 2 - e' ≤ (↑(k a) fun a => rexp (f a)) * rexp (-s) + (↑(k' a) fun a => rexp (-f a)) * rexp (- -s)
    rw [← exp_log ((p a m).exp_pos f), ← exp_log ((q a n).exp_pos (-f ·))] at this ⊢
    --> this : ∀ (s : ℝ), 2 - e' ≤ rexp (log (↑(k a) fun x => rexp (f x))) * rexp (-s) + rexp (log (↑(k' a) fun x => rexp (-f x))) * rexp (- -s)
    --> ⊢ ∃ s, (a ∈ P → (1 - e' / 2) * rexp s ≤ rexp (log (↑(k a) fun x => rexp (f x)))) ∧ (a ∈ Q → (1 - e' / 2) * rexp (-s) ≤ rexp (log (↑(k' a) fun x => rexp (-f x))))
    generalize log (k a _) = x, log (k' a _) = y at this
    --> x y : ℝ;  this : ∀ (s : ℝ), 2 - e' ≤ rexp x * rexp (-s) + rexp y * rexp (- -s)
    --> ⊢ ∃ s, (a ∈ P → (1 - e' / 2) * rexp s ≤ rexp x) ∧ (a ∈ Q → (1 - e' / 2) * rexp (-s) ≤ rexp y)
    specialize this ((x - y) / 2)
    --> this : 2 - e' ≤ rexp x * rexp (-((x - y) / 2)) + rexp y * rexp (- -((x - y) / 2))
    refine ⟨(x - y) / 2, ?_⟩
    --> ⊢ (a ∈ P → (1 - e' / 2) * rexp ((x - y) / 2) ≤ rexp x) ∧ (a ∈ Q → (1 - e' / 2) * rexp (-((x - y) / 2)) ≤ rexp y)
    simp only [← exp_add, ← le_div_iff₀ (exp_pos _), ← exp_sub] at this ⊢; ring_nf at this ⊢
    --> this : 2 - e' ≤ rexp (x * (1 / 2) + y * (1 / 2)) * 2
    --> ⊢ (a ∈ P → 1 + e' * (-1 / 2) ≤ rexp (x * (1 / 2) + y * (1 / 2))) ∧ (a ∈ Q → 1 + e' * (-1 / 2) ≤ rexp (x * (1 / 2) + y * (1 / 2)))
    constructor <;> intro <;> linarith
  choose s a b using this
  --> s : α → ℝ;  a : ∀ a ∈ P, (1 - e' / 2) * rexp (s a) ≤ ↑(k a) fun x => rexp (f x)
  --> b : ∀ a ∈ Q, (1 - e' / 2) * rexp (-s a) ≤ ↑(k' a) fun x => rexp (-f x)
  grw [FM.bind_apply, FM.bind_apply, ← P.mono a, ← Q.mono b, FM.cmul, FM.cmul]; /-> ⊢ 2 - (e + e') ≤ ((1 - e' / 2) * ↑P fun a => rexp (s a)) + (1 - e' / 2) * ↑Q fun a => rexp (-s a) -/ nlinarith [h.3 s, h.nn]⟩
lemma tv {d : ℝ} (p : 0 < d) (l : d ≤ 1) : P.TV Q (e / d + 2 * d) := fun f b => by
  --> ⊢ |↑P f - ↑Q f| ≤ e / d + 2 * d
  have (d : ℝ) (l : |d| ≤ 1) : d * (Q f - P f) ≤ e + 2 * d ^ 2 := by
    have x := P.exp_le (l := d) (fun a _ => b a) (by simpa); have y := Q.exp_le (l := -d) (fun a _ => b a) (by simpa)
    --> x : (↑P fun a => rexp (d * f a) - 1) ≤ d * ↑P f + P.mass * (|d| * 1) ^ 2
    --> y : (↑Q fun a => rexp (-d * f a) - 1) ≤ -d * ↑Q f + Q.mass * (|(-d)| * 1) ^ 2
    simp [FM.sub, FM.const, h.1.1, h.2.1] at x y; /-> x : (↑P fun a => rexp (d * f a)) ≤ d * ↑P f + d ^ 2 + 1;  y : d * ↑Q f + ((↑Q fun a => rexp (-(d * f a))) - 1) ≤ d ^ 2 -/ linarith [h.3 (d * f ·)]
  rw [← abs_of_pos p] at l
  --> l : |d| ≤ 1
  rw [abs_le]; /-> ⊢ -(e / d + 2 * d) ≤ ↑P f - ↑Q f ∧ ↑P f - ↑Q f ≤ e / d + 2 * d -/ constructor <;> field_simp <;> linarith [this d l, this (-d) (by simpa)]
omit h in
lemma prod {M : Type} [CommMonoid M] {P Q : α → FM M} {e : α → ℝ} (h : ∀ i, Hel (P i) (Q i) (e i)) (s) : Hel (∏ i ∈ s, P i) (∏ i ∈ s, Q i) (∑ i ∈ s, e i) := by
  induction s using Finset.cons_induction with
  --> ⊢ Hel (∏ i ∈ ∅, P i) (∏ i ∈ ∅, Q i) (∑ i ∈ ∅, e i)
  | empty => exact FM.pr_one.hel
  --> i : α;  h✝ : i ∉ s;  k : Hel (∏ i ∈ s, P i) (∏ i ∈ s, Q i) (∑ i ∈ s, e i)
  --> ⊢ Hel (∏ i ∈ cons i s h✝, P i) (∏ i ∈ cons i s h✝, Q i) (∑ i ∈ cons i s h✝, e i)
  | cons i s _ k => simp only [prod_cons, sum_cons]; /-> ⊢ Hel (P i * ∏ i ∈ s, P i) (Q i * ∏ i ∈ s, Q i) (e i + ∑ i ∈ s, e i) -/ exact (h i).bind (fun _ _ => k.1.map _) (fun _ _ => k.2.map _) k.nn fun _ _ _ => k.map _
end Hel
end
lemma sqrt_sub {x y c : ℝ} (a : 0 ≤ x) (b : 0 ≤ y) (l : c ≤ x + y) : c * (√x - √y) ^ 2 ≤ (x - y) ^ 2 ∧ (x - y) ^ 2 ≤ 2 * (x + y) * (√x - √y) ^ 2 := by
  have u := sq_sqrt a; have v := sq_sqrt b
  --> u : √x ^ 2 = x;  v : √y ^ 2 = y
  rw [show x - y = (√x + √y) * (√x - √y) by linarith, mul_pow]
  --> ⊢ c * (√x - √y) ^ 2 ≤ (√x + √y) ^ 2 * (√x - √y) ^ 2 ∧ (√x + √y) ^ 2 * (√x - √y) ^ 2 ≤ 2 * (x + y) * (√x - √y) ^ 2
  constructor <;> gcongr ?_ * _ <;> nlinarith [sq_nonneg (√x - √y), sqrt_nonneg x, sqrt_nonneg y]
lemma FM.Pr.pt_not {P : FM Bool} (p : P.Pr) (b) : P.pt (!b) = 1 - P.pt b := by
  have := p.const 1; rw [P.eq_sum_of _ fun _ _ => mem_univ _] at this; /-> this : ∑ a, P.pt a * 1 = 1 -/ cases b <;> simp at * <;> linarith
lemma hel_bool {P Q : FM Bool} (p : P.Pr) (q : Q.Pr) (b) (l : P.pt b + Q.pt b ≤ 1 / 2) : Hel P Q (2 * (√(P.pt b) - √(Q.pt b)) ^ 2) := by
  have x := (sqrt_sub (c := 1) (P.pt_nonneg !b) (Q.pt_nonneg !b) (by rw [p.pt_not, q.pt_not]; linarith)).1
  --> x : 1 * (√(P.pt !b) - √(Q.pt !b)) ^ 2 ≤ ((P.pt !b) - Q.pt !b) ^ 2
  have y := (sqrt_sub (P.pt_nonneg b) (Q.pt_nonneg b) le_rfl).2
  --> y : (P.pt b - Q.pt b) ^ 2 ≤ 2 * (P.pt b + Q.pt b) * (√(P.pt b) - √(Q.pt b)) ^ 2
  grw [l] at y; conv_rhs at x => rw [p.pt_not, q.pt_not]
  --> x : 1 * (√(P.pt !b) - √(Q.pt !b)) ^ 2 ≤ (1 - P.pt b - (1 - Q.pt b)) ^ 2
  --> y : (P.pt b - Q.pt b) ^ 2 ≤ 2 * (1 / 2) * (√(P.pt b) - √(Q.pt b)) ^ 2
  exact (hel_pt p q univ (by simp)).mono (by cases b <;> simp at * <;> linarith)
def Sh (x : ℝ) := exp x + exp (-x) - 2
lemma sq_le_Sh (x) : x ^ 2 ≤ 2 * Sh x := by
  rw [Sh]; obtain h | h := le_total 0 x
  --> h : 0 ≤ x  ⊢ x ^ 2 ≤ 2 * (rexp x + rexp (-x) - 2)
  exacts [by linarith [quadratic_le_exp_of_nonneg h, add_one_le_exp (-x)], by linarith [quadratic_le_exp_of_nonneg (neg_nonneg.2 h), add_one_le_exp x]]
lemma Sh_nonneg (x) : 0 ≤ Sh x := by nlinarith [sq_le_Sh x]
lemma Sh_sub (x y) : Sh (x - y) = (exp x - exp y) ^ 2 / (exp x * exp y) := by simp [Sh, exp_sub]; field_simp; /-> ⊢ rexp x ^ 2 + rexp y ^ 2 - rexp x * rexp y * 2 = (rexp x - rexp y) ^ 2 -/ ring
lemma Sh_le {x} (l : |x| ≤ 1) : Sh x ≤ 2 * |x| := by
  have := abs_exp_sub_one_sub_id_le l; have := abs_exp_sub_one_sub_id_le ((abs_neg x).trans_le l)
  --> this✝ : |rexp x - 1 - x| ≤ x ^ 2;  this : |rexp (-x) - 1 - -x| ≤ (-x) ^ 2
  have : x ^ 2 ≤ |x| := by nlinarith [sq_abs x, abs_nonneg x]
  rw [Sh]; /-> ⊢ rexp x + rexp (-x) - 2 ≤ 2 * |x| -/ grind
lemma bw_Sh {x : ℝ} (p : 0 < x) (y z b) : (√(bw (exp y * x) b) - √(bw (exp z * x) b)) ^ 2 ≤ Sh (y - z) := by
  refine le_of_mul_le_mul_left ((sqrt_sub (bw_nonneg ..) (bw_nonneg ..) le_rfl).1.trans ?_) (by unfold bw; /-> ⊢ 0 < (if b = true then |rexp y * x| else 1) / (1 + |rexp y * x|) + (if b = true then |rexp z * x| else 1) / (1 + |rexp z * x|) -/ positivity)
  --> ⊢ (bw (rexp y * x) b - bw (rexp z * x) b) ^ 2 ≤ (bw (rexp y * x) b + bw (rexp z * x) b) * Sh (y - z)
  rw [← add_sub_add_right_eq_sub y z (log x), Sh_sub, exp_add, exp_add, exp_log p]
  --> ⊢ … ≤ … * ((rexp y * x - rexp z * x) ^ 2 / (rexp y * x * (rexp z * x)))
  have u := mul_pos (exp_pos y) p; have v := mul_pos (exp_pos z) p
  --> u : 0 < rexp y * x;  v : 0 < rexp z * x
  generalize exp y * x = y, exp z * x = z at u v
  --> u : 0 < y;  v : 0 < z  ⊢ (bw y b - bw z b) ^ 2 ≤ (bw y b + bw z b) * ((y - z) ^ 2 / (y * z))
  rw [show (bw y b - bw z b) ^ 2 = (y - z) ^ 2 / ((1 + y) * (1 + z)) ^ 2 by cases b <;> simp [bw, abs_of_pos, u, v] <;> field_simp <;> ring,
    mul_div_left_comm, div_eq_mul_inv]
  --> ⊢ (y - z) ^ 2 * (((1 + y) * (1 + z)) ^ 2)⁻¹ ≤ (y - z) ^ 2 * ((bw y b + bw z b) / (y * z))
  gcongr; /-> ⊢ (((1 + y) * (1 + z)) ^ 2)⁻¹ ≤ (bw y b + bw z b) / (y * z) -/ cases b <;> simp [bw, abs_of_pos, u, v] <;> field_simp <;> rw [← sub_nonneg] <;> ring_nf <;> positivity

/-- The chance that input `i` is not planted, and the derivative of the message in that input. -/
def pin (c : Cx) (i : Fin NV) (b : Bool) := zz c.1 b (DM * ∏ k ∈ univ \ {i}, itS (c.2 k)) / zz c.1 b (stS c.2)
def der (c : Cx) (i : Fin NV) := pin c i false - pin c i true
variable [Par] {n d : ℕ} {t x y Y Z h : ℝ} {r : ℕ → Bool → ℝ} {b : Bool} {c : Cl}
lemma hel_chan {m x'} {u v : ℝ × ℤ} (a : u.2 ∈ nz) (c : v.2 ∈ nz) (h : x' ∈ nuN) :
    Hel (chan m u x' b) (chan m v x' b) (4 * Sh (log u.1 - log v.1 - (nl u.1 u.2 - nl v.1 v.2)) / eta + 20 * eta * Sh (nl u.1 u.2 - nl v.1 v.2)) := by
  rw [nuN, FM.mem_prod] at h
  --> h : x'.1 ∈ nuX ∧ x'.2 ∈ nz
  have p := eta_pos; have := eta_le
  --> p : 0 < eta;  this : eta ≤ 1e-20
  have k {u : ℝ × ℤ} (a : u.2 ∈ nz) := kp_mem (x := if b then x' else u) (by cases b; /-> a✝ : u✝.2 ∈ nz  ⊢ (if false = true then x' else u).2 ∈ nz -/ exacts [a, h.2])
  --> k : ∀ {u : ℝ × ℤ}, u.2 ∈ nz → cl01 (kp (if b = true then x' else u)) = kp (if b = true then x' else u) ∧ 1 - 5 * eta ≤ kp (if b = true then x' else u) ∧ kp (if b = true then x' else u) ≤ 1 - eta / 2
  have e {u : ℝ × ℤ} (a : u.2 ∈ nz) : (chan m u x' b).pt (!b) = (1 - kp (if b then x' else u)) * bw (inY (m, u) * x'.1) !b := by
    rw [chan, FM.pt, FM.mx_apply, (k a).1]; /-> ⊢ ((… * ↑(ber (inY (m, u) * x'.1)) fun x => ind (x = !b)) + kp (if b = true then x' else u) * ↑(FM.pure b) fun x => ind (x = !b)) = (1 - kp (if b = true then x' else u)) * bw (inY (m, u) * x'.1) !b -/ cases b <;> simp [ber_apply]
  have A : (kp (if b then x' else u) - kp (if b then x' else v)) ^ 2 ≤ Sh (log u.1 - log v.1 - (nl u.1 u.2 - nl v.1 v.2)) := by
    cases b <;> simp [Sh_nonneg]
    --> k : ∀ {u : ℝ × ℤ}, u.2 ∈ nz → cl01 (kp (if false = true then x' else u)) = kp (if false = true then x' else u) ∧ 1 - 5 * eta ≤ kp (if false = true then x' else u) ∧ kp (if false = true then x' else u) ≤ 1 - eta / 2
    --> e : ∀ {u : ℝ × ℤ}, u.2 ∈ nz → ((chan m u x' false).pt !false) = (1 - kp (if false = true then x' else u)) * bw (inY (m, u) * x'.1) !false
    --> ⊢ (kp u - kp v) ^ 2 ≤ Sh (log u.1 - log v.1 - (nl u.1 u.2 - nl v.1 v.2))
    obtain ⟨-, _, _⟩ := kp_mem a; obtain ⟨-, _, _⟩ := kp_mem c
    --> left✝¹ : 1 - 5 * eta ≤ kp u;  right✝¹ : kp u ≤ 1 - eta / 2;  left✝ : 1 - 5 * eta ≤ kp v
    --> right✝ : kp v ≤ 1 - eta / 2
    refine (le_div_self (b := kp u * kp v) (sq_nonneg _) (by nlinarith) (by nlinarith)).trans_eq ((Sh_sub ..).symm.trans (by ring_nf))
  have B := bw_Sh (mem_nuX _ h.1).1 (nl u.1 u.2 - m.φ) (nl v.1 v.2 - m.φ) !b
  --> B : (√(bw (rexp (nl u.1 u.2 - m.φ) * x'.1) !b) - √(bw (rexp (nl v.1 v.2 - m.φ) * x'.1) !b)) ^ 2 ≤ Sh (nl u.1 u.2 - m.φ - (nl v.1 v.2 - m.φ))
  have w (u) : bw u (!b) ≤ 1 := by cases (!b) <;> linarith [bw_sum u, bw_nonneg u true, bw_nonneg u false]
  obtain ⟨-, a1, a2⟩ := k a; obtain ⟨-, c1, c2⟩ := k c
  --> a1 : 1 - 5 * eta ≤ kp (if b = true then x' else u)
  --> a2 : kp (if b = true then x' else u) ≤ 1 - eta / 2
  --> c1 : 1 - 5 * eta ≤ kp (if b = true then x' else v)
  --> c2 : kp (if b = true then x' else v) ≤ 1 - eta / 2
  refine (hel_bool pr_chan pr_chan (!b) (by grw [e a, e c, w, w] <;> linarith)).mono ?_
  --> ⊢ 2 * (√((chan m u x' b).pt !b) - √((chan m v x' b).pt !b)) ^ 2 ≤ … + …
  rw [sub_sub_sub_cancel_right] at B
  --> B : … ≤ Sh (nl u.1 u.2 - nl v.1 v.2)
  grw [e a, e c, ← A, ← B, sqrt_mul (by linarith), sqrt_mul (by linarith)]
  --> ⊢ 2 * (√(1 - kp (if b = true then x' else u)) * √(bw (inY (m, u) * x'.1) !b) - √(1 - kp (if b = true then x' else v)) * √(bw (inY (m, v) * x'.1) !b)) ^ 2 ≤ 4 * (kp (if b = true then x' else u) - kp (if b = true then x' else v)) ^ 2 / eta + 20 * eta * (√(bw (rexp (nl u.1 u.2 - m.φ) * x'.1) !b) - √(bw (rexp (nl v.1 v.2 - m.φ) * x'.1) !b)) ^ 2
  simp only [inY]; replace w := sqrt_le_one.2 (w (exp (nl u.1 u.2 - m.φ) * x'.1))
  --> w : √(bw (rexp (nl u.1 u.2 - m.φ) * x'.1) !b) ≤ 1
  --> ⊢ 2 * (… * … - √(1 - kp (if b = true then x' else v)) * …) ^ 2 ≤ 4 * (kp (if b = true then x' else u) - kp (if b = true then x' else v)) ^ 2 / eta + 20 * eta * (√(bw (rexp (nl u.1 u.2 - m.φ) * x'.1) !b) - √(bw (rexp (nl v.1 v.2 - m.φ) * x'.1) !b)) ^ 2
  generalize kp (if b then x' else u) = u, kp (if b then x' else v) = v at a1 a2 c1 c2
  --> a : u✝.2 ∈ nz;  c : v✝.2 ∈ nz
  --> A : (kp (if b = true then x' else u✝) - kp (if b = true then x' else v✝)) ^ 2 ≤ Sh (log u✝.1 - log v✝.1 - (nl u✝.1 u✝.2 - nl v✝.1 v✝.2))
  --> B : (√(bw (rexp (nl u✝.1 u✝.2 - m.φ) * x'.1) !b) - √(bw (rexp (nl v✝.1 v✝.2 - m.φ) * x'.1) !b)) ^ 2 ≤ Sh (nl u✝.1 u✝.2 - nl v✝.1 v✝.2)
  --> w : √(bw (rexp (nl u✝.1 u✝.2 - m.φ) * x'.1) !b) ≤ 1;  u v : ℝ;  a1 : 1 - 5 * eta ≤ u
  --> a2 : u ≤ 1 - eta / 2;  c1 : 1 - 5 * eta ≤ v;  c2 : v ≤ 1 - eta / 2
  --> ⊢ 2 * (√(1 - u) * √(bw (rexp (nl u✝.1 u✝.2 - m.φ) * x'.1) !b) - √(1 - v) * √(bw (rexp (nl v✝.1 v✝.2 - m.φ) * x'.1) !b)) ^ 2 ≤ 4 * (u - v) ^ 2 / eta + 20 * eta * (√(bw (rexp (nl u✝.1 u✝.2 - m.φ) * x'.1) !b) - √(bw (rexp (nl v✝.1 v✝.2 - m.φ) * x'.1) !b)) ^ 2
  grw [show (u - v) ^ 2 = (1 - u - (1 - v)) ^ 2 by ring, ← (sqrt_sub (x := 1 - u) (c := eta) (by linarith) (by linarith) (by linarith)).1,
    show ∀ a b c d : ℝ, a * b - c * d = (a - c) * b + c * (b - d) by intros; ring, add_sq_le, mul_pow, mul_pow, pow_le_one₀ (sqrt_nonneg _) w,
    sq_sqrt (by linarith), mul_le_mul_of_nonneg_right (sub_le_comm.1 c1) (sq_nonneg _)]
  --> ⊢ 2 * (2 * ((√(1 - u) - √(1 - v)) ^ 2 * 1 + 5 * eta * …)) ≤ 4 * (eta * (√(1 - u) - √(1 - v)) ^ 2) / eta + 20 * eta * (√(bw (rexp (nl u✝.1 u✝.2 - m.φ) * x'.1) !b) - √(bw (rexp (nl v✝.1 v✝.2 - m.φ) * x'.1) !b)) ^ 2
  field_simp; /-> ⊢ 2 ^ 2 * ((√(1 - u) - √(1 - v)) ^ 2 + 5 * eta * (… - √(bw (x'.1 * rexp (nl v✝.1 v✝.2 - m.φ)) !b)) ^ 2) ≤ (√(1 - u) - √(1 - v)) ^ 2 * 4 + eta * (… - √(bw (x'.1 * rexp (nl v✝.1 v✝.2 - m.φ)) !b)) ^ 2 * 20 -/ linarith
lemma Sh_turn {c} (m : c ∈ cxs) (a : exp Y ∈ lamb) (b : exp Z ∈ lamb) (i) :
    Sh (log (XX (turn c (exp Y) i)) - log (XX (turn c (exp Z) i))) = Sh (Y - Z) * (der (turn c (exp Y) i) i * der (turn c (exp Z) i) i) := by
  have p {Y} (a : Y ∈ lamb) := (rng_st (mem_cxs.1 (mem_turn m a i))).sp
  --> p : ∀ {Y : ℝ}, Y ∈ lamb → (stS (turn c Y i).2).SP
  have e (Y) : ∏ k ∈ univ \ {i}, itS ((turn c Y i).2 k) = ∏ k ∈ univ \ {i}, itS (c.2 k) := prod_congr rfl (by simp +contextual [turn])
  have s (Y) : stS (turn c Y i).2 = (DM * ∏ k ∈ univ \ {i}, itS (c.2 k)) * it c.1 1 Y := by
    rw [stS, ← prod_sdiff (subset_univ {i}), e]; /-> ⊢ DM * ((∏ k ∈ univ \ {i}, itS (c.2 k)) * ∏ x ∈ {i}, itS ((turn c Y i).2 x)) = … -/ simp [turn, itS, mul_assoc]
  rw [Sh_sub, Sh_sub, XX, XX, exp_log ((p a).X _), exp_log ((p b).X _)]
  --> ⊢ (X (turn c (rexp Y) i).1 (stS (turn c (rexp Y) i).2) - X (turn c (rexp Z) i).1 (stS (turn c (rexp Z) i).2)) ^ 2 / (X (turn c (rexp Y) i).1 (stS (turn c (rexp Y) i).2) * X (turn c (rexp Z) i).1 (stS (turn c (rexp Z) i).2)) = (rexp Y - rexp Z) ^ 2 / (rexp Y * rexp Z) * …
  have := (p a).d; have := (p b).d; have := (p a).s (c.2 i).1; have := (p b).s (c.2 i).1
  --> this✝² : 0 < (stS (turn c (rexp Y) i).2).d;  this✝¹ : 0 < (stS (turn c (rexp Z) i).2).d
  --> this✝ : 0 < (stS (turn c (rexp Y) i).2).s (c.2 i).1
  --> this : 0 < (stS (turn c (rexp Z) i).2).s (c.2 i).1
  simp only [der, pin, e, X, show ∀ Y, (turn c Y i).1 = (c.2 i).1 from fun _ => rfl]
  generalize DM * _ = w at s
  --> w : Rg;  s : ∀ (Y : ℝ), stS (turn c Y i).2 = w * it c.1 1 Y  ⊢ (long)
  simp [zz]; field_simp; simp only [s, mul_it_d, mul_s, it_s, it_z]; split_ifs <;> ring

def Tr (n : ℕ) (t : ℝ) (r : ℕ → Bool → ℝ) := tree (KA (n := n)) (KB n t r)
def Ed (n t r d) := edgeT (KB n t r) (Tr n t r d)
def Vt (n t r d) := vertT KA (KB n t r) (Tr n t r d)
def hang (n t r d) (u : City n) (e : ℝ × Cl) := (Tr n t r d e.2 (ob e.1 u)).map (⟨1, 0, 1, 0⟩ * ·)
def idx : FM (Fin NV) := .unif univ
lemma idx_apply (f) : NV * idx f = ∑ i, f i := by simp [idx, FM.unif_apply, mul_div_cancel₀ _ NV_pos.ne']
lemma pr_idx : idx.Pr := FM.pr_unif ⟨⟨0, Nat.cast_pos.1 NV_pos⟩, mem_univ _⟩
lemma lamb_rate {f : Mark × ℝ × ℤ → ℝ} (h : ∀ e ∈ inc3, 0 ≤ f e) : NV * lamb (fun Y => rate Y * inc3 fun e => ind (inY e = Y) * f e) ≤ 2 * inc3 f := by
  simp only [← inc3.cmul, FM.swap lamb]; gcongr inc3 fun _ => ?_ with e m
  --> e : Mark × ℝ × ℤ;  m : e ∈ inc3  ⊢ (↑NV * ↑lamb fun a => rate a * (ind (inY e = a) * f e)) ≤ 2 * f e
  have : 0 < lamb.pt _ := inY_mem m
  --> this : 0 < lamb.pt (inY e)
  simp only [mul_left_comm (rate _), eq_comm (a := inY e)]; rw [FM.ind_mul, rate]; field_simp; /-> ⊢ ↑NV * f e ≤ (↑NV + 1) * f e -/ linarith [h e m]
def dn (ψ : ℝ → ℝ) (Y : ℝ) := idx.prod cxs fun c => der (turn c.2 Y c.1) c.1 ^ 2 * ψ (XX (turn c.2 Y c.1))
def mun : FM (Mark × ℤ) := (2 : ℝ) • (mu KK).prod nz
lemma mun_apply (f) : mun f = 2 * mu KK fun m => nz (f ⟨m, ·⟩) := FM.smul_apply two_pos.le
lemma mun_mass : mun.mass ≤ 80 := by simp only [FM.mass, mun_apply, pr_nz.const]; grw [← FM.mass, mu_mass]; /-> ⊢ 2 * 40 ≤ 80 -/ norm_num
def ksOp (ψ : ℝ → ℝ) (x : ℝ) := mun fun e => dn ψ (inY (e.1, x, e.2))
lemma dn_nonneg {ψ} (h : ∀ x, 0 ≤ ψ x) (Y) : 0 ≤ dn ψ Y := FM.nonneg' _ fun _ => mul_nonneg (sq_nonneg _) (h _)
lemma pin_mem {c} (m : c ∈ cxs) (i b) : pin c i b ∈ Set.Icc 0 1 := by
  have h := mem_cxs.1 m
  --> h : ∀ (i : Fin NV), (c.2 i).2 ∈ lamb
  rw [show pin c i b = cfg c b fun σ => ∏ k, if k = i then ind (σ k = false) else 1 by
    rw [cfg_prod h fun k b => if k = i then ind (b = false) else 1, pin, ← erase_eq, ← filter_ne', prod_filter]; congr! 4 with k; /-> k : Fin NV;  a✝ : k ∈ univ  ⊢ (if k ≠ i then itS (c.2 k) else 1) = it (c.2 k).1 (if k = i then ind (false = false) else 1) ((c.2 k).2 * if k = i then ind (true = false) else 1) -/ by_cases e : k = i <;> simp [e, itS]]
  --> ⊢ (↑(cfg c b) fun σ => ∏ k, if k = i then ind (σ k = false) else 1) ∈ Set.Icc 0 1
  exact ⟨FM.nonneg' _ (by simp), (pr_cfg h b).le (by simp)⟩
lemma der_le {c} (m : c ∈ cxs) (i) : der c i ^ 2 ≤ 1 := by obtain ⟨_, _⟩ := pin_mem m i true; obtain ⟨_, _⟩ := pin_mem m i false; rw [der]; /-> left✝¹ : 0 ≤ pin c i true;  right✝¹ : pin c i true ≤ 1;  left✝ : 0 ≤ pin c i false;  right✝ : pin c i false ≤ 1  ⊢ (pin c i false - pin c i true) ^ 2 ≤ 1 -/ nlinarith
lemma Sh_rd (a : x ∈ nuX) (b : y ∈ nuX) (i) : Sh (log x - log y) ≤ 2 * exp 304 ∧ Sh (log x - log y - (nl x i - nl y i)) ≤ 2 / KK ∧
    Sh (nl x i - nl y i) ≤ Sh (log x - log y) + 4 * exp 304 / KK := by
  obtain ⟨-, _, _⟩ := mem_nuX x a; obtain ⟨-, _, _⟩ := mem_nuX y b
  --> left✝¹ : -272 ≤ log x;  right✝¹ : log x ≤ 32;  left✝ : -272 ≤ log y;  right✝ : log y ≤ 32
  obtain ⟨_, _⟩ := kok.rd_le (log x); obtain ⟨_, _⟩ := kok.rd_le (log y)
  --> left✝¹ : rd KK (log x) ≤ log x;  right✝¹ : log x ≤ rd KK (log x) + 1 / ↑KK
  --> left✝ : rd KK (log y) ≤ log y;  right✝ : log y ≤ rd KK (log y) + 1 / ↑KK
  have k : (1 / KK : ℝ) ≤ 1 := by linarith [K_eta, eta_le]
  have A : Sh (log x - log y) + 2 ≤ 2 * exp 304 := by rw [Sh, sub_add_cancel, two_mul]; /-> ⊢ rexp (log x - log y) + rexp (-(log x - log y)) ≤ rexp 304 + rexp 304 -/ gcongr <;> linarith
  have B : |log x - log y - (nl x i - nl y i)| ≤ 1 / KK := by rw [abs_le, nl, nl]; /-> ⊢ -(1 / ↑KK) ≤ log x - log y - (rd KK (log x) + ↑i / ↑KK - (rd KK (log y) + ↑i / ↑KK)) ∧ log x - log y - (rd KK (log x) + ↑i / ↑KK - (rd KK (log y) + ↑i / ↑KK)) ≤ 1 / ↑KK -/ constructor <;> linarith
  have C : Sh (nl x i - nl y i) + 2 ≤ (Sh (log x - log y) + 2) * exp (1 / KK) := by simp only [Sh, sub_add_cancel, add_mul, ← exp_add, nl]; /-> ⊢ rexp (rd KK (log x) + ↑i / ↑KK - (rd KK (log y) + ↑i / ↑KK)) + rexp (-(rd KK (log x) + ↑i / ↑KK - (rd KK (log y) + ↑i / ↑KK))) ≤ rexp (log x - log y + 1 / ↑KK) + rexp (-(log x - log y) + 1 / ↑KK) -/ gcongr exp ?_ + exp ?_ <;> linarith
  have p := kok.latOK.1
  --> p : 0 < 1 / ↑KK
  have D := le_of_abs_le (abs_exp_sub_one_le ((abs_of_pos p).trans_le k))
  --> D : rexp (1 / ↑KK) - 1 ≤ 2 * |1 / ↑KK|
  rw [abs_of_pos p] at D
  --> D : rexp (1 / ↑KK) - 1 ≤ 2 * (1 / ↑KK)
  exact ⟨by linarith, by grw [Sh_le (B.trans k), B, mul_one_div], by rw [div_eq_mul_one_div]; /-> ⊢ Sh (nl x i - nl y i) ≤ Sh (log x - log y) + 4 * rexp 304 * (1 / ↑KK) -/ nlinarith only [A, C, D, p, Sh_nonneg (log x - log y)]⟩

variable [NeZero n]
lemma pr_Ed' (h : ∀ c ∈ cls, ∀ o, (Tr n t r d c o).Pr) (m : c.2.1 ∈ nuX) (u) : (Ed n t r d (u, c)).Pr ∧ ∀ f, Ed n t r d (u, c) f =
    f 1 + rate c.1 * EK t r c.2.1 c.2.2 fun e => ind (e.1 = c.1) * (hang n t r d u e.2 f - f 1) := by
  have h (e) (k : e ∈ KB n t r c) := h _ (KB_mem m e k) (e.2 u)
  --> h : ∀ e ∈ KB n t r c, (Tr n t r d e.1 (e.2 u)).Pr
  have : ((KB n t r c).bind fun e => (Tr n t r d e.1 (e.2 u)).map (⟨1, 0, 1, 0⟩ * ·)).mass ≤ 1 :=
    FM.sub_le (μ := KB ..) (KB_mass.trans_le (rate_le _)) zero_le_one fun e k => (h e k).1.le
  exact ⟨FM.pr_trial this, fun f => (FM.trial_apply this).trans (by rw [FM.bind_apply, FM.congr _ fun e k => by rw [FM.sub, ((h e k).map _).const], KB_apply]; /-> f : Om (City n) Cl (Gw n) (Fin n) → ℝ  ⊢ (f 1 + rate c.1 * ↑(EK t r c.2.1 c.2.2) fun e => ind (e.1 = c.1) * (↑((Tr n t r d (e.2.2, ob e.2.1).1 ((e.2.2, ob e.2.1).2 u)).map fun x => { st := 1, used := 0, spent := 1, req := 0 } * x) f - f 1)) = … -/ rfl)⟩
lemma hel_Vt (m : x ∈ nuX) {H : Cx → Fin NV → ℝ} (h : ∀ c ∈ cxs, ∀ v i b, Hel (Ed n t r d (kid v Y c i b)) (Ed n t r d (kid v Z c i b)) (H c i)) :
    Hel (Vt n t r d (Y, x, b)) (Vt n t r d (Z, x, b)) (cxs.cond XX x fun c => ∑ i, H c i) := by
  have p := FM.pr_unif (univ_nonempty (α := Fin n))
  --> p : (FM.unif univ).Pr
  have q {c} (k : c ∈ cxs.cond XX x) := pr_cfg (mem_cxs.1 (FM.mem_cond k).1) b
  --> q : ∀ {c : Cx}, c ∈ cxs.cond XX x → (cfg c b).Pr
  have := p.hel_bind fun v _ => (FM.pr_cond m).hel_bind fun c k => ((q k).hel_bind fun σ _ =>
    (Hel.prod (fun i => h c (FM.mem_cond k).1 v i (σ i)) univ).map ((v, c.1), ⟨1, {v}, 0, 0⟩ * ·)).mono ((q k).const _).le
  rwa [p.const] at this
lemma pr_Tr (a : c.1 ∈ lamb) (m : c.2.1 ∈ nuX) (o) : (Tr n t r d c o).Pr := by
  induction d generalizing c o with
  --> ⊢ (Tr n t r 0 c o).Pr
  | zero => exact FM.pr_pure _
  --> i : ∀ {c : Cl}, c.1 ∈ lamb → c.2.1 ∈ nuX → ∀ (o : City n → Gw n), (Tr n t r d c o).Pr
  --> ⊢ (Tr n t r (d + 1) c o).Pr
  | succ d i => exact (hel_Vt m fun x k _ j _ => (pr_Ed' (c := (_, _, _)) (fun c m => i (mem_cls.1 m).1 (mem_cls.1 m).2.1) (XX_mem (mem_turn k a j)) _).1.hel).1.map _
lemma pr_Ed (m : c.2.1 ∈ nuX) (u) : (Ed n t r d (u, c)).Pr := (pr_Ed' (fun _ m => pr_Tr (mem_cls.1 m).1 (mem_cls.1 m).2.1) m u).1
lemma pr_Vt (a : c.1 ∈ lamb) (m : c.2.1 ∈ nuX) : (Vt n t r d c).Pr := ⟨(pr_Tr (d := d + 1) a m 1).1⟩
lemma inY_lamb {m i} (a : m ∈ mu KK) (b : x ∈ nuX) (c : i ∈ nz) : inY (m, x, i) ∈ lamb := inY_mem (mem_inc3.2 ⟨a, b, c⟩)
lemma Ed_eq (n t r d u Y) [NeZero n] : ∃ ρ : FM _, ρ.mass + cl01 t * rate Y * inc3 (fun e => ind (inY e = Y)) = 1 ∧ ∀ x ∈ nuX, ∀ b f,
    Ed n t r d (u, Y, x, b) f = ρ f + cl01 t * rate Y * inc3 fun e => ind (inY e = Y) * (nz.bind fun i => (cross r e (x, i) b).bind (hang n t r d u)) f := by
  have a := sub_nonneg.2 (rate_le (t := t) Y)
  --> a : 0 ≤ 1 - rate Y * (margY t).pt Y
  have b := mul_nonneg (mul_nonneg (sub_nonneg.2 (cl01_mem t).2) (rate_nonneg Y)) (lamb.pt_nonneg Y)
  --> b : 0 ≤ (1 - cl01 t) * rate Y * lamb.pt Y
  have p (c) (m : c ∈ cls) := pr_Tr (n := n) (t := t) (r := r) (d := d) (mem_cls.1 m).1 (mem_cls.1 m).2.1
  --> p : ∀ c ∈ cls, ∀ (o : City n → Gw n), (Tr n t r d c o).Pr
  have l : loose.mass = (mu KK).mass := by simp [loose, pr_cls.1]
  refine ⟨(1 - rate Y * (margY t).pt Y) • 1 + ((1 - cl01 t) * rate Y * lamb.pt Y) • loose.bind (hang n t r d u), ?_, fun x m _ f => ?_⟩
  --> ⊢ (((1 - rate Y * (margY t).pt Y) • 1 + ((1 - cl01 t) * rate Y * lamb.pt Y) • loose.bind (hang n t r d u)).mass + …) = 1
  · rw [FM.mass_add, FM.mass_smul a, FM.mass_smul b, show (loose.bind (hang n t r d u)).mass = loose.mass from loose.congr fun e m => (p _ (FM.mem_prod.1 m).2 _).1, l]
    --> ⊢ ((1 - rate Y * (margY t).pt Y) * FM.mass 1 + (1 - cl01 t) * rate Y * lamb.pt Y * (mu KK).mass + …) = 1
    simp [margY, FM.pt, FM.mx_apply, FM.smul_apply (FM.mass_nonneg _), FM.pr_one.1]; /-> ⊢ (1 - rate Y * ((1 - cl01 t) * ((mu KK).mass * ↑lamb fun x => ind (x = Y)) + cl01 t * ↑inc3 fun a => ind (inY a = Y)) + ((1 - cl01 t) * rate Y * ↑lamb fun x => ind (x = Y)) * (mu KK).mass + cl01 t * rate Y * ↑inc3 fun a => ind (inY a = Y)) = 1 -/ ring
  --> x : ℝ;  m : x ∈ nuX;  x✝ : Bool;  f : Om (City n) Cl (Gw n) (Fin n) → ℝ
  --> ⊢ ↑(Ed n t r d (u, Y, x, x✝)) f = ↑((1 - rate Y * (margY t).pt Y) • 1 + ((1 - cl01 t) * rate Y * lamb.pt Y) • loose.bind (hang n t r d u)) f + cl01 t * rate Y * ↑inc3 fun e => ind (inY e = Y) * ↑(nz.bind fun i => (cross r e (x, i) x✝).bind (hang n t r d u)) f
  rw [(pr_Ed' (c := (Y, x, _)) p m u).2, FM.add_apply, FM.smul_apply a, FM.smul_apply b]
  --> ⊢ (f 1 + rate (Y, x, x✝).1 * ↑(EK t r (Y, x, x✝).2.1 (Y, x, x✝).2.2) fun e => ind (e.1 = (Y, x, x✝).1) * (↑(hang n t r d u e.2) f - f 1)) = (1 - rate Y * (margY t).pt Y) * ↑1 f + (1 - cl01 t) * rate Y * lamb.pt Y * ↑(loose.bind (hang n t r d u)) f + …
  simp [EK, margY, FM.pt, FM.mx_apply, FM.smul_apply (FM.mass_nonneg _), FM.cmul, FM.sub, pr_cross.const, pr_nz.const, loose.const, l]
  simp only [mul_sub, FM.sub, FM.mulc]; ring

def EB (n t r d) (x y h : ℝ) := ∃ H : ℝ → ℝ, (∀ u Y b, Hel (Ed n t r d (u, Y, x, b)) (Ed n t r d (u, Y, y, b)) (H Y)) ∧ NV * lamb H ≤ h
def VB (n t r d) (Y Z h : ℝ) := ∃ H : ℝ → ℝ, (∀ x ∈ nuX, ∀ b, Hel (Vt n t r d (Y, x, b)) (Vt n t r d (Z, x, b)) (H x)) ∧ nuX H ≤ h
lemma eb_of (a : x ∈ nuX) (c : y ∈ nuX) {H : _ → ℝ} (l : ∀ u b, ∀ e ∈ inc3, Hel (nz.bind fun i => (cross r e (x, i) b).bind (hang n t r d u))
    (nz.bind fun i => (cross r e (y, i) b).bind (hang n t r d u)) (H e)) (k : 2 * inc3 H ≤ h) : EB n t r d x y h := by
  have p (e m) := (l default true e m).nn
  --> p : ∀ e ∈ inc3, 0 ≤ H e
  refine ⟨fun Y => cl01 t * (rate Y * inc3 fun e => ind (inY e = Y) * H e), fun u Y b => ⟨pr_Ed a _, pr_Ed c _, fun f => ?_⟩, ?_⟩
  --> u : City n;  Y : ℝ;  b : Bool;  f : Om (City n) Cl (Gw n) (Fin n) → ℝ
  --> ⊢ 2 - (fun Y => cl01 t * (rate Y * ↑inc3 fun e => ind (inY e = Y) * H e)) Y ≤ (↑(Ed n t r d (u, Y, x, b)) fun x => rexp (f x)) + ↑(Ed n t r d (u, Y, y, b)) fun x => rexp (-f x)
  · obtain ⟨ρ, m, e⟩ := Ed_eq n t r d u Y
    --> ρ : FM (Om (City n) Cl (Gw n) (Fin n))
    --> m : (ρ.mass + cl01 t * rate Y * ↑inc3 fun e => ind (inY e = Y)) = 1
    --> e : ∀ x ∈ nuX, ∀ (b : Bool) (f : Om (City n) Cl (Gw n) (Fin n) → ℝ), ↑(Ed n t r d (u, Y, x, b)) f = ↑ρ f + cl01 t * rate Y * ↑inc3 fun e => ind (inY e = Y) * ↑(nz.bind fun i => (cross r e (x, i) b).bind (hang n t r d u)) f
    have A := ρ.nonneg' fun a => Sh_nonneg (f a)
    --> A : 0 ≤ ↑ρ fun a => Sh (f a)
    have B := mul_le_mul_of_nonneg_left (inc3.mono fun e m => mul_le_mul_of_nonneg_left ((l u b e m).3 f) (ind_nonneg (inY e = Y))) (mul_nonneg (cl01_mem t).1 (rate_nonneg Y))
    --> B : (cl01 t * rate Y * ↑inc3 fun e => ind (inY e = Y) * (2 - H e)) ≤ cl01 t * rate Y * ↑inc3 fun e => ind (inY e = Y) * ((↑(nz.bind fun i => (cross r e (x, i) b).bind (hang n t r d u)) fun x => rexp (f x)) + ↑(nz.bind fun i => (cross r e (y, i) b).bind (hang n t r d u)) fun x => rexp (-f x))
    simp only [Sh, mul_add, mul_sub, FM.add, FM.sub, FM.const, FM.mulc] at A B
    --> A : 0 ≤ ((↑ρ fun a => rexp (f a)) + ↑ρ fun a => rexp (-f a)) - ρ.mass * 2
    --> B : (cl01 t * rate Y * ((↑inc3 fun a => ind (inY a = Y)) * 2) - cl01 t * rate Y * ↑inc3 fun a => ind (inY a = Y) * H a) ≤ (cl01 t * rate Y * ↑inc3 fun a => ind (inY a = Y) * ↑(nz.bind fun i => (cross r a (x, i) b).bind (hang n t r d u)) fun x => rexp (f x)) + cl01 t * rate Y * ↑inc3 fun a => ind (inY a = Y) * ↑(nz.bind fun i => (cross r a (y, i) b).bind (hang n t r d u)) fun x => rexp (-f x)
    rw [e x a, e y c]; /-> ⊢ … ≤ ((↑ρ fun x => rexp (f x)) + cl01 t * rate Y * ↑inc3 fun e => ind (inY e = Y) * ↑(nz.bind fun i => (cross r e (x, i) b).bind (hang n t r d u)) fun x => rexp (f x)) + ((↑ρ fun x => rexp (-f x)) + cl01 t * rate Y * ↑inc3 fun e => ind (inY e = Y) * ↑(nz.bind fun i => (cross r e (y, i) b).bind (hang n t r d u)) fun x => rexp (-f x)) -/ linarith
  --> ⊢ (↑NV * ↑lamb fun Y => cl01 t * (rate Y * ↑inc3 fun e => ind (inY e = Y) * H e)) ≤ h
  · rw [FM.cmul]; /-> ⊢ ↑NV * (cl01 t * ↑lamb fun Y => rate Y * ↑inc3 fun e => ind (inY e = Y) * H e) ≤ h -/ nlinarith only [lamb_rate p, k, (cl01_mem t).1, (cl01_mem t).2, inc3.nonneg p]
lemma vb_of (a : Y ∈ lamb) (b : Z ∈ lamb) {g : ℝ → ℝ → ℝ} (l : ∀ x ∈ nuX, ∀ y ∈ nuX, EB n t r d x y (g x y))
    (k : idx.prod cxs (fun c => g (XX (turn c.2 Y c.1)) (XX (turn c.2 Z c.1))) ≤ h) : VB n t r d Y Z h := by
  choose! H l e using l
  --> H : ℝ → ℝ → ℝ → ℝ
  --> l : ∀ x ∈ nuX, ∀ y ∈ nuX, ∀ (u : City n) (Y : ℝ) (b : Bool), Hel (Ed n t r d (u, Y, x, b)) (Ed n t r d (u, Y, y, b)) (H x y Y)
  --> e : ∀ x ∈ nuX, ∀ y ∈ nuX, ↑NV * ↑lamb (H x y) ≤ g x y
  refine ⟨_, fun x m _ => hel_Vt m fun c k _ i _ => l _ (XX_mem (mem_turn k a i)) _ (XX_mem (mem_turn k b i)) .., le_trans ?_ k⟩
  --> ⊢ (↑nuX fun x => ↑(cxs.cond XX x) fun c => ∑ i, H (XX (turn c Y i)) (XX (turn c Z i)) (c.2 i).2) ≤ ↑(idx.prod cxs) fun c => g (XX (turn c.2 Y c.1)) (XX (turn c.2 Z c.1))
  rw [nuX, FM.bind_cond, FM.sum, ← idx_apply, ← FM.cmul]
  --> ⊢ (↑idx fun a => ↑NV * ↑cxs fun a_1 => H (XX (turn a_1 Y a)) (XX (turn a_1 Z a)) (a_1.2 a).2) ≤ …
  refine idx.mono fun i _ => le_trans (le_of_eq ?_) (cxs.mono fun c k => e _ (XX_mem (mem_turn k a i)) _ (XX_mem (mem_turn k b i)))
  --> i : Fin NV;  x✝ : i ∈ idx
  --> ⊢ (↑NV * ↑cxs fun a => H (XX (turn a Y i)) (XX (turn a Z i)) (a.2 i).2) = ↑cxs fun c => ↑NV * ↑lamb (H (XX (turn c Y i)) (XX (turn ((fun x => (i, x)) c).2 Z ((fun x => (i, x)) c).1)))
  rw [FM.cmul, cxs, FM.prod_apply, FM.prod_apply]; congr! 3
  --> x✝ : Bool
  --> ⊢ (↑(FM.pi fun x => sls) fun b => H (XX (turn (x✝, b) Y i)) (XX (turn (x✝, b) Z i)) ((x✝, b).2 i).2) = ↑(FM.pi fun x => sls) fun b => ↑lamb (H (XX (turn (x✝, b) Y i)) (XX (turn ((fun x => (i, x)) (x✝, b)).2 Z ((fun x => (i, x)) (x✝, b)).1)))
  rw [FM.resample i pr_sls, eq_comm, FM.resample i pr_sls]; congr! 2; /-> x✝ : Fin NV → Sl  ⊢ (↑sls fun a => ↑lamb (H (XX (turn (x✝¹, Function.update x✝ i a) Y i)) (XX (turn ((fun x => (i, x)) (x✝¹, Function.update x✝ i a)).2 Z ((fun x => (i, x)) (x✝¹, Function.update x✝ i a)).1)))) = ↑sls fun a => H (XX (turn (x✝¹, Function.update x✝ i a) Y i)) (XX (turn (x✝¹, Function.update x✝ i a) Z i)) ((x✝¹, Function.update x✝ i a).2 i).2 -/ simp [turn, sls, pr_lamb.const]
lemma hel_nz (j : ℤ) : Hel nz (nz.map (· - j)) (15 * (j / KK) ^ 2 / eta ^ 2) := by
  have p := tentZ_pos; have := kok.pos; have := nw1
  --> p : 0 < tentZ;  this✝ : 0 < ↑KK;  this : 4 ≤ ↑nw
  have e (i) : √(nz.pt i) = tent i / √tentZ := by
    rw [FM.pt, nz_apply]; simp only [ind_eq, mul_ite, mul_one, mul_zero, sum_ite_eq', mem_Icc, ← abs_le]
    --> ⊢ √(if |i| ≤ ↑nw then tent i ^ 2 / tentZ else 0) = tent i / √tentZ
    split_ifs with l; /-> l : |i| ≤ ↑nw  ⊢ √(tent i ^ 2 / tentZ) = tent i / √tentZ -/ · simp [sqrt_div' _ p.le, tent]
    --> l : ¬|i| ≤ ↑nw  ⊢ √0 = tent i / √tentZ
    rify at l; /-> l : ¬|↑i| ≤ ↑nw -/ simp [tent, (not_le.1 l).le]
  refine (hel_pt pr_nz (pr_nz.map _) (nz.supp ∪ nz.supp.image (· - j)) (by simp)).mono ?_
  --> ⊢ ∑ a ∈ nz.supp ∪ image (fun x => x - j) nz.supp, (√(nz.pt a) - √((nz.map fun x => x - j).pt a)) ^ 2 ≤ 15 * (↑j / ↑KK) ^ 2 / eta ^ 2
  have c : #nz.supp ≤ 2 * nw + 1 := (card_le_card (t := Icc (-nw : ℤ) nw) fun _ => by simp +contextual [nz]).trans (by simp; /-> ⊢ ↑nw + 1 + ↑nw ≤ 2 * ↑nw + 1 -/ omega)
  grw [sum_le_card_nsmul _ _ (j ^ 2 / tentZ) fun i _ => ?_, nsmul_eq_mul, card_union_le, card_image_le, c, ← tentZ_ge, eta]
  --> ⊢ ↑(2 * nw + 1 + (2 * nw + 1)) * (↑j ^ 2 / (↑nw ^ 3 / 3)) ≤ 15 * (↑j / ↑KK) ^ 2 / (↑nw / ↑KK) ^ 2
  · push_cast; field_simp; /-> ⊢ (2 * ↑nw + 1) * (1 + 1) * ↑j ^ 2 * 3 ≤ ↑nw * ↑j ^ 2 * 15 -/ nlinarith [sq_nonneg (j : ℝ)]
  --> i : ℤ;  x✝ : i ∈ nz.supp ∪ image (fun x => x - j) nz.supp
  --> ⊢ (√(nz.pt i) - √((nz.map fun x => x - j).pt i)) ^ 2 ≤ ↑j ^ 2 / tentZ
  rw [show (nz.map (· - j)).pt i = nz.pt (i + j) by simp [FM.pt, sub_eq_iff_eq_add], e, e, ← sub_div, div_pow, sq_sqrt p.le]
  --> ⊢ (tent i - tent (i + j)) ^ 2 / tentZ ≤ ↑j ^ 2 / tentZ
  refine div_le_div_of_nonneg_right (sq_le_sq.2 ?_) p.le; simp only [tent, Int.cast_add]; clear * -; /-> ⊢ |max (↑nw - |↑i|) 0 - max (↑nw - |↑i + ↑j|) 0| ≤ |↑j| -/ grind
lemma eb_zero (a : x ∈ nuX) (c : y ∈ nuX) : EB n t r 0 x y (3000 / eta ^ 2 * (Sh (log x - log y) + 4 * exp 304 / KK)) := by
  have p := eta_pos; have := Sh_nonneg (log x - log y)
  --> p : 0 < eta;  this : 0 ≤ Sh (log x - log y)
  obtain ⟨j, e⟩ : ∃ j, ∀ i, nl y (i + j) = nl x i := ⟨⌊log x * KK⌋ - ⌊log y * KK⌋, fun i => by simp [nl, rd]; /-> i : ℤ  ⊢ ↑⌊log y * ↑KK⌋ / ↑KK + (↑i + (↑⌊log x * ↑KK⌋ - ↑⌊log y * ↑KK⌋)) / ↑KK = ↑⌊log x * ↑KK⌋ / ↑KK + ↑i / ↑KK -/ ring⟩
  refine eb_of a c (H := fun _ => 15 * (j / KK) ^ 2 / eta ^ 2 + 4 * Sh (log x - log y) / eta) (fun u b f m => ?_) ?_
  --> u : City n;  b : Bool;  f : Mark × ℝ × ℤ;  m : f ∈ inc3
  --> ⊢ Hel (nz.bind fun i => (cross r f (x, i) b).bind (hang n t r 0 u)) (nz.bind fun i => (cross r f (y, i) b).bind (hang n t r 0 u)) (15 * (↑j / ↑KK) ^ 2 / eta ^ 2 + 4 * Sh (log x - log y) / eta)
  · have q (x) : ((cross r f x b).bind (hang n t r 0 u)).Pr := pr_cross.bind fun _ _ => (FM.pr_pure _).map _
    convert (hel_nz j).bind (fun i _ => q (x, i)) (fun i _ => q (y, i + j)) (e' := 4 * Sh (log x - log y) / eta) (by positivity) fun i k l => ?_ using 1
    --> ⊢ … = (nz.map fun x => x - j).bind fun i => (cross r f (y, i + j) b).bind (hang n t r 0 u)
    · ext; /-> f✝ : Om (City n) Cl (Gw n) (Fin n) → ℝ  ⊢ ↑… f✝ = ↑((nz.map fun x => x - j).bind …) f✝ -/ simp
    --> i : ℤ;  k : i ∈ nz;  l : i ∈ nz.map fun x => x - j
    --> ⊢ Hel ((cross r f (x, i) b).bind (hang n t r 0 u)) ((cross r f (y, i + j) b).bind (hang n t r 0 u)) (4 * Sh (log x - log y) / eta)
    have := (hel_chan (m := f.1) (u := (x, i)) (v := (y, i + j)) (b := b) k (by simpa [sub_eq_iff_eq_add] using l) (FM.mem_prod.1 m).2)
    --> this : Hel (chan f.1 (x, i) f.2 b) (chan f.1 (y, i + j) f.2 b) (4 * Sh (log (x, i).1 - log (y, i + j).1 - (nl (x, i).1 (x, i).2 - nl (y, i + j).1 (y, i + j).2)) / eta + 20 * eta * Sh (nl (x, i).1 (x, i).2 - nl (y, i + j).1 (y, i + j).2))
    have q (b') : ((rev r f.1 b b').bind fun l => hang n t r 0 u (l, inY (f.1, x, i), f.2.1, b')).Pr := pr_rev.bind fun _ _ => (FM.pr_pure _).map _
    rw [cross, cross, inY.eq_1 (_, y, _), e]
    --> ⊢ Hel (((chan f.1 (x, i) f.2 b).bind fun b' => (rev r f.1 b b').map fun x_1 => (x_1, inY (f.1, x, i), f.2.1, b')).bind (hang n t r 0 u)) (((chan f.1 (y, i + j) f.2 b).bind fun b' => (rev r f.1 b b').map fun x_1 => (x_1, rexp (nl x i - (f.1, y, i + j).1.φ), f.2.1, b')).bind (hang n t r 0 u)) (4 * Sh (log x - log y) / eta)
    exact (this.bind (fun _ _ => q _) (fun _ _ => q _) le_rfl fun _ _ _ => (q _).hel).mono (by simp [e, Sh]; /-> ⊢ 20 * eta * (1 + 1 - 2) ≤ 0 -/ norm_num)
  --> ⊢ (2 * ↑inc3 fun x_1 => 15 * (↑j / ↑KK) ^ 2 / eta ^ 2 + 4 * Sh (log x - log y) / eta) ≤ 3000 / eta ^ 2 * …
  · grw [FM.const, inc3_mass, sq_le_Sh (j / _), show (j / KK : ℝ) = nl x 0 - nl y 0 by rw [← e]; simp [nl], (Sh_rd a c 0).2.2]
    --> ⊢ 2 * (40 * (15 * (2 * …) / eta ^ 2 + 4 * Sh (log x - log y) / eta)) ≤ 3000 / eta ^ 2 * (Sh (log x - log y) + 4 * rexp 304 / ↑KK)
    have : 0 ≤ 4 * exp 304 / KK := by positivity
    generalize 4 * exp 304 / KK = z at this; field_simp; /-> z : ℝ;  this : 0 ≤ z  ⊢ 2 * 40 * (2 * 15 * (Sh (log x - log y) + z) + Sh (log x - log y) * eta * 4) ≤ (Sh (log x - log y) + z) * 3000 -/ nlinarith [eta_le]
def psi : ℕ → ℝ → ℝ
  | 0, _ => 3000 / eta ^ 2
  | d + 1, x => mun fun e => 20 * eta + dn (psi d) (inY (e.1, x, e.2))
lemma psi_nonneg (d x) : 0 ≤ psi d x := by
  have := eta_pos
  --> this : 0 < eta
  induction d generalizing x with | zero => unfold psi; positivity | succ d i => exact FM.nonneg' _ fun _ => add_nonneg (by positivity) (dn_nonneg i _)
lemma dn_le (d) (m : Y ∈ lamb) : 20 * eta + dn (psi d) Y ≤ 4000 / eta ^ 2 * 100 ^ d := by
  have p := eta_pos; have := eta_le
  --> p : 0 < eta;  this : eta ≤ 1e-20
  have l : 1 ≤ (eta ^ 2)⁻¹ := by grw [eta_le]; /-> ⊢ 1 ≤ (1e-20 ^ 2)⁻¹ -/ norm_num
  have {d Y c} (m : Y ∈ lamb) (h : ∀ x ∈ nuX, psi d x ≤ c) : dn (psi d) Y ≤ c := (pr_idx.prod pr_cxs).le fun c k =>
    have k := mem_turn (FM.mem_prod.1 k).2 m c.1; (mul_le_of_le_one_left (psi_nonneg ..) (der_le k _)).trans (h _ (XX_mem k))
  induction d generalizing Y with
  --> ⊢ 20 * eta + dn (psi 0) Y ≤ 4000 / eta ^ 2 * 100 ^ 0
  | zero => grw [this (d := 0) m fun _ _ => le_rfl (a := 3000 / eta ^ 2)]; /-> ⊢ 20 * eta + 3000 / eta ^ 2 ≤ 4000 / eta ^ 2 * 100 ^ 0 -/ linear_combination 1000 * l + 20 * eta_le
  | succ d i =>
    --> i : ∀ {Y : ℝ}, Y ∈ lamb → 20 * eta + dn (psi d) Y ≤ 4000 / eta ^ 2 * 100 ^ d
    --> ⊢ 20 * eta + dn (psi (d + 1)) Y ≤ 4000 / eta ^ 2 * 100 ^ (d + 1)
    grw [this (d := d + 1) (c := 80 * (4000 / eta ^ 2 * 100 ^ d)) m fun x a => (mun.le_mass fun e k =>
      have k := FM.mem_prod.1 (FM.mem_smul.1 k).2; i (inY_lamb k.1 a k.2)).trans (by grw [mun_mass]), div_eq_mul_inv, pow_succ _ d]
    --> ⊢ 20 * eta + 80 * (4000 * (eta ^ 2)⁻¹ * 100 ^ d) ≤ 4000 * (eta ^ 2)⁻¹ * (100 ^ d * 100)
    nlinarith [one_le_pow₀ (a := (100 : ℝ)) (n := d) (by simp)]
theorem eb_all (d) : ∀ x ∈ nuX, ∀ y ∈ nuX, EB n t r d x y (Sh (log x - log y) * √(psi d x * psi d y) + 30000 / eta ^ 2 * 100 ^ d * (4 * exp 304 / KK)) := by
  have p := eta_pos
  --> p : 0 < eta
  induction d with intro x a y c
  --> x : ℝ;  a : x ∈ nuX;  y : ℝ;  c : y ∈ nuX
  --> ⊢ EB n t r 0 x y (Sh (log x - log y) * √(psi 0 x * psi 0 y) + 30000 / eta ^ 2 * 100 ^ 0 * (4 * rexp 304 / ↑KK))
  | zero => exact (eb_zero a c).imp fun _ h => ⟨h.1, h.2.trans (by rw [psi, psi, sqrt_mul_self (by positivity), mul_add, mul_comm, pow_zero, mul_one]; gcongr; /-> x✝ : ℝ → ℝ;  h : (∀ (u : City n) (Y : ℝ) (b : Bool), Hel (Ed n t r 0 (u, Y, x, b)) (Ed n t r 0 (u, Y, y, b)) (x✝ Y)) ∧ ↑NV * ↑lamb x✝ ≤ 3000 / eta ^ 2 * (Sh (log x - log y) + 4 * rexp 304 / ↑KK)  ⊢ 3000 ≤ 30000 -/ norm_num)⟩
  | succ d ih =>
  --> ih : ∀ x ∈ nuX, ∀ y ∈ nuX, EB n t r d x y (Sh (log x - log y) * √(psi d x * psi d y) + 30000 / eta ^ 2 * 100 ^ d * (4 * rexp 304 / ↑KK))
  --> x : ℝ;  a : x ∈ nuX;  y : ℝ;  c : y ∈ nuX
  --> ⊢ EB n t r (d + 1) x y (Sh (log x - log y) * √(psi (d + 1) x * psi (d + 1) y) + 30000 / eta ^ 2 * 100 ^ (d + 1) * (4 * rexp 304 / ↑KK))
  set w := 4 * exp 304 / KK with hw
  --> ⊢ EB n t r (d + 1) x y (… + 30000 / eta ^ 2 * 100 ^ (d + 1) * w)
  have w0 : 0 ≤ w := by positivity
  have (Y Z) (a : exp Y ∈ lamb) (b : exp Z ∈ lamb) : VB n t r d (exp Y) (exp Z) (Sh (Y - Z) * √(dn (psi d) (exp Y) * dn (psi d) (exp Z)) + 30000 / eta ^ 2 * 100 ^ d * w) := by
    have := Sh_nonneg (Y - Z)
    --> this : 0 ≤ Sh (Y - Z)
    refine vb_of a b ih ?_
    --> ⊢ (↑(idx.prod cxs) fun c => Sh (log (XX (turn c.2 (rexp Y) c.1)) - log (XX (turn c.2 (rexp Z) c.1))) * √(psi d (XX (turn c.2 (rexp Y) c.1)) * psi d (XX (turn c.2 (rexp Z) c.1))) + 30000 / eta ^ 2 * 100 ^ d * w) ≤ … + 30000 / eta ^ 2 * 100 ^ d * w
    grw [dn, dn, ← FM.sqrt_mul _ (fun _ => mul_nonneg (sq_nonneg _) (psi_nonneg ..)) fun _ => mul_nonneg (sq_nonneg _) (psi_nonneg ..), ← FM.cmul]
    --> ⊢ … ≤ (↑(idx.prod cxs) fun a => Sh (Y - Z) * √(der (turn a.2 (rexp Y) a.1) a.1 ^ 2 * psi d (XX (turn a.2 (rexp Y) a.1)) * (der (turn a.2 (rexp Z) a.1) a.1 ^ 2 * psi d (XX (turn a.2 (rexp Z) a.1))))) + 30000 / eta ^ 2 * 100 ^ d * w
    refine (pr_idx.prod pr_cxs).le_add fun c m => ?_
    --> c : Fin NV × Cx;  m : c ∈ idx.prod cxs
    --> ⊢ … ≤ Sh (Y - Z) * √(der (turn c.2 (rexp Y) c.1) c.1 ^ 2 * psi d (XX (turn c.2 (rexp Y) c.1)) * (der (turn c.2 (rexp Z) c.1) c.1 ^ 2 * psi d (XX (turn c.2 (rexp Z) c.1)))) + 30000 / eta ^ 2 * 100 ^ d * w
    grw [Sh_turn (FM.mem_prod.1 m).2 a b, mul_mul_mul_comm (_ ^ 2), ← mul_pow, sqrt_mul (sq_nonneg _), sqrt_sq_eq_abs, ← le_abs_self, mul_assoc]
  choose! H h l using this
  --> H : ℝ → ℝ → ℝ → ℝ
  --> h : ∀ (Y Z : ℝ), rexp Y ∈ lamb → rexp Z ∈ lamb → ∀ x ∈ nuX, ∀ (b : Bool), Hel (Vt n t r d (rexp Y, x, b)) (Vt n t r d (rexp Z, x, b)) (H Y Z x)
  --> l : ∀ (Y Z : ℝ), rexp Y ∈ lamb → rexp Z ∈ lamb → ↑nuX (H Y Z) ≤ Sh (Y - Z) * √(dn (psi d) (rexp Y) * dn (psi d) (rexp Z)) + 30000 / eta ^ 2 * 100 ^ d * w
  refine eb_of a c (H := fun e => nz fun i => 4 * (2 / KK) / eta + 20 * eta * Sh (nl x i - nl y i) + H (nl x i - e.1.φ) (nl y i - e.1.φ) e.2.1)
    (fun u b e m => pr_nz.hel_bind fun i k => ?_) ?_
  --> u : City n;  b : Bool;  e : Mark × ℝ × ℤ;  m : e ∈ inc3;  i : ℤ;  k : i ∈ nz
  --> ⊢ Hel ((cross r e (x, i) b).bind (hang n t r (d + 1) u)) ((cross r e (y, i) b).bind (hang n t r (d + 1) u)) (4 * (2 / ↑KK) / eta + 20 * eta * Sh (nl x i - nl y i) + H (nl x i - e.1.φ) (nl y i - e.1.φ) e.2.1)
  · have n := mem_inc3.1 m
    --> ih : ∀ x ∈ nuX, ∀ y ∈ nuX, EB n✝ t r d x y …
    --> h : ∀ (Y Z : ℝ), rexp Y ∈ lamb → rexp Z ∈ lamb → ∀ x ∈ nuX, ∀ (b : Bool), Hel (Vt n✝ t r d (rexp Y, x, b)) (Vt n✝ t r d (rexp Z, x, b)) (H Y Z x)
    --> u : City n✝;  n : e.1 ∈ mu KK ∧ e.2.1 ∈ nuX ∧ e.2.2 ∈ nz
    --> ⊢ Hel ((cross r e (x, i) b).bind (hang n✝ t r (d + 1) u)) ((cross r e (y, i) b).bind (hang n✝ t r (d + 1) u)) …
    have q (b') := ((pr_rev (r := r) (m := e.1) (b := b) (b' := b')).hel_bind fun l _ => ((h _ _ (inY_lamb n.1 a k) (inY_lamb n.1 c k) _ n.2.1 b').map
      fun x => x.2 * ⟨put 1 (ob l u x.1), 0, 0, 0⟩).map (⟨1, 0, 1, 0⟩ * ·)).mono (pr_rev.const _).le
    exact ((hel_chan (m := e.1) (u := (x, i)) (v := (y, i)) (b := b) k k (FM.mem_prod.1 m).2).bind (fun _ _ => (q _).1) (fun _ _ => (q _).2) (q b).nn
      fun _ _ _ => q _).mono (by grw [(Sh_rd a c i).2.1])
  --> ⊢ (2 * ↑inc3 fun e => ↑nz fun i => 4 * (2 / ↑KK) / eta + 20 * eta * Sh (nl x i - nl y i) + H (nl x i - e.1.φ) (nl y i - e.1.φ) e.2.1) ≤ … + 30000 / eta ^ 2 * 100 ^ (d + 1) * w
  trans mun fun e => Sh (log x - log y) * √((20 * eta + dn (psi d) (inY (e.1, x, e.2))) * (20 * eta + dn (psi d) (inY (e.1, y, e.2)))) + 35000 / eta ^ 2 * 100 ^ d * w
  --> ⊢ … ≤ ↑mun fun e => Sh (log x - log y) * √((20 * eta + dn (psi d) (inY (e.1, x, e.2))) * (20 * eta + dn (psi d) (inY (e.1, y, e.2)))) + 35000 / eta ^ 2 * 100 ^ d * w
  · simp only [mun_apply, inc3, FM.prod_apply, pr_nz.const, FM.swap nuX nz]; gcongr 2 * ?_; refine (mu KK).mono fun m j => nz.mono fun i k => ?_
    --> m : Mark;  j : m ∈ mu KK;  i : ℤ;  k : i ∈ nz
    --> ⊢ (↑nuX fun a => … + H (nl x i - m.φ) (nl y i - m.φ) a) ≤ Sh (log x - log y) * √((20 * eta + dn (psi d) (inY (m, x, i))) * (20 * eta + dn (psi d) (inY (m, y, i)))) + 35000 / eta ^ 2 * 100 ^ d * w
    have u := inY_lamb j a k; have v := inY_lamb j c k
    --> u : inY (m, x, i) ∈ lamb;  v : inY (m, y, i) ∈ lamb
    grw [nuX.add, pr_nuX.const, l _ _ u v, sub_sub_sub_cancel_right]
    --> ⊢ … + (Sh (nl (m, x, i).2.1 (m, x, i).2.2 - nl (m, y, i).2.1 (m, y, i).2.2) * √(dn (psi d) (rexp (nl (m, x, i).2.1 (m, x, i).2.2 - (m, x, i).1.φ)) * dn (psi d) (rexp (nl (m, y, i).2.1 (m, y, i).2.2 - (m, y, i).1.φ))) + 30000 / eta ^ 2 * 100 ^ d * w) ≤ …
    replace u := And.intro (dn_le d u) (dn_nonneg (psi_nonneg d) (inY (m, x, i))); replace v := And.intro (dn_le d v) (dn_nonneg (psi_nonneg d) (inY (m, y, i)))
    --> u : 20 * eta + dn (psi d) (inY (m, x, i)) ≤ 4000 / eta ^ 2 * 100 ^ d ∧ 0 ≤ dn (psi d) (inY (m, x, i))
    --> v : 20 * eta + dn (psi d) (inY (m, y, i)) ≤ 4000 / eta ^ 2 * 100 ^ d ∧ 0 ≤ dn (psi d) (inY (m, y, i))
    simp only [inY] at u v ⊢
    --> u : 20 * eta + dn (psi d) (rexp (nl x i - m.φ)) ≤ 4000 / eta ^ 2 * 100 ^ d ∧ 0 ≤ dn (psi d) (rexp (nl x i - m.φ))
    --> v : 20 * eta + dn (psi d) (rexp (nl y i - m.φ)) ≤ 4000 / eta ^ 2 * 100 ^ d ∧ 0 ≤ dn (psi d) (rexp (nl y i - m.φ))
    --> ⊢ … + (Sh (nl x i - nl y i) * √(dn (psi d) (rexp (nl x i - m.φ)) * dn (psi d) (rexp (nl y i - m.φ))) + 30000 / eta ^ 2 * 100 ^ d * w) ≤ Sh (log x - log y) * √((20 * eta + dn (psi d) (rexp (nl x i - m.φ))) * (20 * eta + dn (psi d) (rexp (nl y i - m.φ)))) + 35000 / eta ^ 2 * 100 ^ d * w
    generalize dn _ (exp (nl x i - _)) = A, dn _ (exp (nl y i - _)) = B at u v
    --> A B : ℝ;  u : 20 * eta + A ≤ 4000 / eta ^ 2 * 100 ^ d ∧ 0 ≤ A
    --> v : 20 * eta + B ≤ 4000 / eta ^ 2 * 100 ^ d ∧ 0 ≤ B
    --> ⊢ … + (Sh (nl x i - nl y i) * √(A * B) + 30000 / eta ^ 2 * 100 ^ d * w) ≤ Sh (log x - log y) * √((20 * eta + A) * (20 * eta + B)) + 35000 / eta ^ 2 * 100 ^ d * w
    obtain ⟨u, u0⟩ := u; obtain ⟨v, v0⟩ := v
    --> u : 20 * eta + A ≤ 4000 / eta ^ 2 * 100 ^ d;  u0 : 0 ≤ A;  v : 20 * eta + B ≤ 4000 / eta ^ 2 * 100 ^ d
    --> v0 : 0 ≤ B
    have e1 : 20 * eta + √(A * B) ≤ √((20 * eta + A) * (20 * eta + B)) := le_sqrt_of_sq_le (by
      --> ⊢ (20 * eta + √(A * B)) ^ 2 ≤ (20 * eta + A) * (20 * eta + B)
      nlinarith only [sq_sqrt (mul_nonneg u0 v0), p, (sqrt_le_left (x := A * B) (y := (A + B) / 2) (by positivity)).2 (by linarith [sq_nonneg (A - B)])])
    have e2 : √((20 * eta + A) * (20 * eta + B)) ≤ 4000 / eta ^ 2 * 100 ^ d := by grw [u, v, sqrt_mul_self (by positivity)]
    have e3 : 4 * (2 / KK) / eta ≤ 1000 / eta ^ 2 * 100 ^ d * w := by
      have := kok.pos; grw [← one_le_pow₀ (n := d) (by simp), hw, ← one_le_exp (by simp)]; field_simp; /-> this : 0 < ↑KK  ⊢ 2 * eta ≤ 1000 -/ linarith [eta_le]
    have := Sh_nonneg (nl x i - nl y i)
    --> this : 0 ≤ Sh (nl x i - nl y i)
    linear_combination Sh (nl x i - nl y i) * e1 + √((20 * eta + A) * (20 * eta + B)) * (Sh_rd a c i).2.2 + w * e2 + e3
  --> ⊢ (↑mun fun e => Sh (log x - log y) * √((20 * eta + dn (psi d) (inY (e.1, x, e.2))) * (20 * eta + dn (psi d) (inY (e.1, y, e.2)))) + 35000 / eta ^ 2 * 100 ^ d * w) ≤ …
  have q (Y) : 0 ≤ 20 * eta + dn (psi d) Y := add_nonneg (by positivity) (dn_nonneg (psi_nonneg d) Y)
  have := Sh_nonneg (log x - log y)
  --> this : 0 ≤ Sh (log x - log y)
  grw [FM.add, FM.const, mun_mass, FM.cmul, FM.sqrt_mul _ (fun _ => q _) fun _ => q _, psi, psi]
  --> ⊢ Sh (log x - log y) * √((↑mun fun x_1 => 20 * eta + dn (psi d) (inY (x_1.1, x, x_1.2))) * ↑mun fun x => 20 * eta + dn (psi d) (inY (x.1, y, x.2))) + 80 * (35000 / eta ^ 2 * 100 ^ d * w) ≤ Sh (log x - log y) * √((↑mun fun e => 20 * eta + dn (psi d) (inY (e.1, x, e.2))) * ↑mun fun e => 20 * eta + dn (psi d) (inY (e.1, y, e.2))) + 30000 / eta ^ 2 * 100 ^ (d + 1) * w
  linear_combination 200000 / eta ^ 2 * 100 ^ d * w0

/-- The total squared influence of a message, over all generations, is at most `C`. -/
def KS (C : ℝ) := ∃ G : FM ℝ, G.mass ≤ C ∧ ∀ ψ, (∀ x, 0 ≤ ψ x) → G (ksOp ψ) + nuX ψ ≤ G ψ
omit [NeZero n] in
lemma KS.depth {C} (h : KS C) (d1 D : ℕ) (l : 10 ≤ D * eta ^ 3) : ∃ d ∈ Ico d1 (d1 + (d1 + D)), nuX (psi d) ≤ 4000 * C * eta := by
  obtain ⟨G, m, h⟩ := h
  --> G : FM ℝ;  m : G.mass ≤ C;  h : ∀ (ψ : ℝ → ℝ), (∀ (x : ℝ), 0 ≤ ψ x) → ↑G (ksOp ψ) + ↑nuX ψ ≤ ↑G ψ
  have p := eta_pos; have C0 := G.mass_nonneg.trans m
  --> p : 0 < eta;  C0 : 0 ≤ C
  have (d : ℕ) : G (psi d) + ∑ k ∈ range d, nuX (psi k) ≤ C * (3000 / eta ^ 2 + d * (1600 * eta)) := by
    induction d with
    --> ⊢ ↑G (psi 0) + ∑ k ∈ range 0, ↑nuX (psi k) ≤ C * (3000 / eta ^ 2 + ↑0 * (1600 * eta))
    | zero => simp [funext psi.eq_1, FM.const]; /-> ⊢ G.mass * (3000 / eta ^ 2) ≤ C * (3000 / eta ^ 2) -/ gcongr
    | succ d i =>
      --> i : ↑G (psi d) + ∑ k ∈ range d, ↑nuX (psi k) ≤ C * (3000 / eta ^ 2 + ↑d * (1600 * eta))
      --> ⊢ ↑G (psi (d + 1)) + ∑ k ∈ range (d + 1), ↑nuX (psi k) ≤ C * (3000 / eta ^ 2 + ↑(d + 1) * (1600 * eta))
      have := h _ (psi_nonneg d); have := mun.mass_nonneg
      --> this✝ : ↑G (ksOp (psi d)) + ↑nuX (psi d) ≤ ↑G (psi d);  this : 0 ≤ mun.mass
      simp only [sum_range_succ, funext (psi.eq_2 · d), FM.add, FM.const, ← ksOp.eq_1]; grw [m, mun_mass]; push_cast; /-> ⊢ C * (80 * (20 * eta)) + ↑G (ksOp (psi d)) + (∑ k ∈ range d, ↑nuX (psi k) + ↑nuX (psi d)) ≤ C * (3000 / eta ^ 2 + (↑d + 1) * (1600 * eta)) -/ linarith
  refine exists_le_of_sum_le (by cases D <;> simp at l ⊢; linarith) ((sum_le_sum_of_subset_of_nonneg (t := range (d1 + (d1 + D))) (by grind)
    fun _ _ _ => FM.nonneg' _ (psi_nonneg _)).trans ((le_add_of_nonneg_left (G.nonneg' (psi_nonneg _))).trans ((this _).trans ?_)))
  --> ⊢ C * (3000 / eta ^ 2 + ↑(d1 + (d1 + D)) * (1600 * eta)) ≤ ∑ i ∈ Ico d1 (d1 + (d1 + D)), 4000 * C * eta
  simp; field_simp; /-> ⊢ C * (3000 + eta ^ 3 * (↑d1 + (↑d1 + ↑D)) * 1600) ≤ C * eta ^ 3 * (↑d1 + ↑D) * 4000 -/ nlinarith [show 0 ≤ C * d1 * eta ^ 3 by positivity]
theorem irrelevant (n t r d) [NeZero n] : ∃ H : ℝ → ℝ → ℝ, (∀ Y ∈ lamb, ∀ x ∈ nuX, ∀ b, Hel (Vt n t r d (Y, x, b)) (Vt n t r d (0, x, b)) (H Y x)) ∧
    lamb (nuX <| H ·) ≤ 3 * exp 304 * nuX (psi d) + 30000 / eta ^ 2 * 100 ^ d * (4 * exp 304 / KK) := by
  choose! H a b using fun Y (m : Y ∈ lamb) => vb_of (n := n) (t := t) (r := r) m zero_lamb (eb_all d) <| (pr_idx.prod pr_cxs).le_add
    (g := fun c => exp 304 * (psi d (XX (turn c.2 Y c.1)) + psi d (XX (turn c.2 0 c.1)))) fun c k => by
      --> Y : ℝ;  m : Y ∈ lamb;  c : Fin NV × Cx;  k : c ∈ idx.prod cxs
      --> ⊢ Sh (log (XX (turn c.2 Y c.1)) - log (XX (turn c.2 0 c.1))) * √(psi d (XX (turn c.2 Y c.1)) * psi d (XX (turn c.2 0 c.1))) + … ≤ rexp 304 * (psi d (XX (turn c.2 Y c.1)) + psi d (XX (turn c.2 0 c.1))) + ?m.183 Y m
      replace k := (FM.mem_prod.1 k).2
      --> k : c.2 ∈ cxs
      grw [(Sh_rd (XX_mem (mem_turn k m _)) (XX_mem (mem_turn k zero_lamb _)) 0).1, mul_comm 2, mul_assoc]; gcongr
      --> ⊢ 2 * … ≤ psi d (XX (turn c.2 Y c.1)) + psi d (XX (turn c.2 0 c.1))
      exact two_mul_le_add_of_sq_le_mul (psi_nonneg ..) (psi_nonneg ..) (sq_sqrt (mul_nonneg (psi_nonneg ..) (psi_nonneg ..))).le
  --> H : ℝ → ℝ → ℝ
  --> a : ∀ Y ∈ lamb, ∀ x ∈ nuX, ∀ (b : Bool), Hel (Vt n t r d (Y, x, b)) (Vt n t r d (0, x, b)) (H Y x)
  --> b : ∀ Y ∈ lamb, ↑nuX (H Y) ≤ (↑(idx.prod cxs) fun c => rexp 304 * (psi d (XX (turn c.2 Y c.1)) + psi d (XX (turn c.2 0 c.1)))) + 30000 / eta ^ 2 * 100 ^ d * (4 * rexp 304 / ↑KK)
  refine ⟨H, a, (pr_lamb.le_add b).trans (add_le_add_left ?_ _)⟩
  --> ⊢ (↑lamb fun a => ↑(idx.prod cxs) fun c => rexp 304 * (psi d (XX (turn c.2 a c.1)) + psi d (XX (turn c.2 0 c.1)))) ≤ 3 * rexp 304 * ↑nuX (psi d)
  have e : (lamb fun Y => idx.prod cxs fun c => psi d (XX (turn c.2 Y c.1))) = nuX (psi d) := by
    simp only [FM.prod_apply, FM.swap lamb idx, cxs_turn _ fun _ c => psi d (XX c), pr_idx.const, pr_lamb.const, nuX, FM.map_apply]
  have l := (lamb.pt_le (fun _ _ => FM.nonneg' _ fun _ => psi_nonneg ..) 0).trans e.le
  --> l : (lamb.pt 0 * ↑(idx.prod cxs) fun x => psi d (XX (turn x.2 0 x.1))) ≤ ↑nuX (psi d)
  grw [← show 1 / 2 ≤ lamb.pt 0 by simp [FM.pt, lamb_apply, NV_eq]; linarith [kok.mass]] at l
  --> l : (1 / 2 * ↑(idx.prod cxs) fun x => psi d (XX (turn x.2 0 x.1))) ≤ ↑nuX (psi d)
  · simp only [FM.cmul, FM.add, e, pr_lamb.const]; /-> ⊢ rexp 304 * (↑nuX (psi d) + ↑(idx.prod cxs) fun a => psi d (XX (turn a.2 0 a.1))) ≤ 3 * rexp 304 * ↑nuX (psi d) -/ linear_combination 2 * exp 304 * l
  --> ⊢ 0 ≤ ↑(idx.prod cxs) fun x => psi d (XX (turn x.2 0 x.1))
  · exact FM.nonneg' _ fun _ => psi_nonneg ..

end
end

section -- U.LN



/-! What a subtree says about the planted bit at its root, measured by mean square errors. -/
noncomputable section
open Finset Real Numerics Rg St Problem
attribute [local irreducible] FM.pt FM.pi FM.on
abbrev Lk := Bool → ℝ
abbrev Pri (p : ℝ) := 0 < p ∧ 0 < 1 - p
def gP (p : ℝ) (l : Lk) := gf p (1 - p) (l false) (l true)
def hP (p : ℝ) (l : Lk) := hq p (1 - p) (l false) (l true)
section
variable {p q a b M N : ℝ} {l : Lk} {Ω : Type} {P : Bool → FM Ω}
lemma den_pos (h : 0 < p ∧ 0 < q) (k : 0 ≤ a) (l : 0 ≤ b) : a = 0 ∧ b = 0 ∨ 0 < q * a + p * b :=
  (le_or_gt ..).imp_left fun _ => by constructor <;> nlinarith [h.1, h.2]
lemma gf_hq (h : 0 < p ∧ 0 < q) (k : 0 ≤ a) (l : 0 ≤ b) : gf p q a b = p * a + q * b - (p + q) ^ 2 * hq p q a b := by
  obtain ⟨rfl, rfl⟩ | _ := den_pos h k l <;> simp [gf, hq]; /-> h✝ : 0 < q * a + p * b  ⊢ p * q * (a - b) ^ 2 / (q * a + p * b) = p * a + q * b - (p + q) ^ 2 * (a * b / (q * a + p * b)) -/ grind
lemma gf_mul (c) : gf p q (a * c) (b * c) = gf p q a b * c ∧ hq p q (a * c) (b * c) = hq p q a b * c := by
  simp only [gf, hq, ← mul_assoc, ← add_mul, ← div_div]; /-> ⊢ p * q * (a * c - b * c) ^ 2 / (q * a + p * b) / c = p * q * (a - b) ^ 2 / (q * a + p * b) * c ∧ a * c * b * c / (q * a + p * b) / c = a * b / (q * a + p * b) * c -/ by_cases h : c = 0 <;> grind
lemma gP_nonneg (h : Pri p) (k : 0 ≤ l) : 0 ≤ gP p l ∧ 0 ≤ hP p l := by
  obtain ⟨_, _⟩ := h; have : (0 : ℝ) ≤ _ := k true; have : (0 : ℝ) ≤ _ := k false; unfold gP gf hP hq; /-> left✝ : 0 < p;  right✝ : 0 < 1 - p;  this✝ : 0 ≤ l true;  this : 0 ≤ l false  ⊢ 0 ≤ p * (1 - p) * (l false - l true) ^ 2 / ((1 - p) * l false + p * l true) ∧ 0 ≤ l false * l true / ((1 - p) * l false + p * l true) -/ constructor <;> positivity
lemma hq_le (h : 0 < p ∧ 0 < q) (k : 0 ≤ a) (l : 0 ≤ b) : IsLeast (Set.range fun t => q * (a * t ^ 2) + p * (b * (1 - t) ^ 2)) (p * q * hq p q a b) := by
  obtain ⟨rfl, rfl⟩ | d := den_pos h k l
  --> k l : 0 ≤ 0
  --> ⊢ IsLeast (Set.range fun t => q * (0 * t ^ 2) + p * (0 * (1 - t) ^ 2)) (p * q * hq p q 0 0)
  · simp [hq]
  --> d : 0 < q * a + p * b
  refine ⟨⟨p * b / (q * a + p * b), by unfold hq; grind⟩, Set.forall_mem_range.2 fun t => ?_⟩
  --> t : ℝ  ⊢ p * q * hq p q a b ≤ q * (a * t ^ 2) + p * (b * (1 - t) ^ 2)
  rw [hq, ← mul_div_assoc, div_le_iff₀ d]; /-> ⊢ p * q * (a * b) ≤ (q * (a * t ^ 2) + p * (b * (1 - t) ^ 2)) * (q * a + p * b) -/ linarith [sq_nonneg (q * a * t - p * b * (1 - t))]
lemma gP_lin (h : Pri p) {A B : Lk} (a : 0 ≤ A) (b : 0 ≤ B) : ∃ P c u v, Pri P ∧ 0 ≤ c ∧ 0 ≤ u + v ∧
    ∀ l : Lk, 0 ≤ l → gP p (fun b => A b * l false + B b * l true) = c * gP P l + (u * l false + v * l true) := by
  obtain ⟨x, y⟩ | x := den_pos h (a false) (a true)
  --> x : A false = 0;  y : A true = 0
  · exact ⟨p, 0, 0, gP p B, h, by simp [gP_nonneg h b]; /-> ⊢ ∀ (l : Lk), 0 ≤ l → (gP p fun b => A b * l false + B b * l true) = gP p B * l true -/ simp [gP, x, y, gf_mul]⟩
  --> x : 0 < (1 - p) * A false + p * A true
  obtain ⟨x, y⟩ | y := den_pos h (b false) (b true)
  --> x : B false = 0;  y : B true = 0
  · exact ⟨p, 0, gP p A, 0, h, by simp [gP_nonneg h a]; /-> ⊢ ∀ (l : Lk), 0 ≤ l → (gP p fun b => A b * l false + B b * l true) = gP p A * l false -/ simp [gP, x, y, gf_mul]⟩
  --> y : 0 < (1 - p) * B false + p * B true
  have z := mul_pos h.1 h.2
  --> z : 0 < p * (1 - p)
  simp only [gP, gf, show ∀ a b c d s t, (1 - p) * (a * s + b * t) + p * (c * s + d * t) = ((1 - p) * a + p * c) * s + ((1 - p) * b + p * d) * t by intros; /-> ⊢ (1 - p) * (a✝ * s✝ + b✝ * t✝) + p * (c✝ * s✝ + d✝ * t✝) = ((1 - p) * a✝ + p * c✝) * s✝ + ((1 - p) * b✝ + p * d✝) * t✝ -/ ring,
    add_sub_add_comm, ← sub_mul]
  --> ⊢ ∃ P c u v, Pri P ∧ 0 ≤ c ∧ 0 ≤ u + v ∧ ∀ (l : Lk), 0 ≤ l → p * (1 - p) * ((A false - A true) * l false + (B false - B true) * l true) ^ 2 / (((1 - p) * A false + p * A true) * l false + ((1 - p) * B false + p * B true) * l true) = c * (P * (1 - P) * (l false - l true) ^ 2 / ((1 - P) * l false + P * l true)) + (u * l false + v * l true)
  generalize _ + p * A true = u, _ + p * B true = v, p * (1 - p) = c, A false - _ = s, B false - _ = t at x y z
  --> u v c s t : ℝ;  x : 0 < u;  y : 0 < v;  z : 0 < c
  --> ⊢ ∃ P c_1 u_1 v_1, Pri P ∧ 0 ≤ c_1 ∧ 0 ≤ u_1 + v_1 ∧ ∀ (l : Lk), 0 ≤ l → c * (s * l false + t * l true) ^ 2 / (u * l false + v * l true) = c_1 * … + (u_1 * l false + v_1 * l true)
  obtain ⟨m, k, rfl, rfl⟩ : ∃ m k, s = m * u + k ∧ t = m * v - k := ⟨(s + t) / (u + v), _, (add_sub_cancel ..).symm, by field_simp; /-> ⊢ t * (u + v) = (s + t) * v - (s * (u + v) - (s + t) * u) -/ ring⟩
  --> ⊢ ∃ P c_1 u_1 v_1, Pri P ∧ 0 ≤ c_1 ∧ 0 ≤ u_1 + v_1 ∧ ∀ (l : Lk), 0 ≤ l → c * ((m * u + k) * l false + (m * v - k) * l true) ^ 2 / (u * l false + v * l true) = …
  have e : 1 - v / (u + v) = u / (u + v) := by field_simp; /-> ⊢ u + v - v = u -/ ring
  refine ⟨v / (u + v), c * k ^ 2 * (u + v) / (u * v), c * m * (m * u + 2 * k), c * m * (m * v - 2 * k), ⟨by positivity, by rw [e]; positivity⟩, by positivity, by ring_nf; positivity, fun l n => ?_⟩
  --> l : Lk;  n : 0 ≤ l
  --> ⊢ … = c * k ^ 2 * (u + v) / (u * v) * (v / (u + v) * (1 - v / (u + v)) * (l false - l true) ^ 2 / ((1 - v / (u + v)) * l false + v / (u + v) * l true)) + (c * m * (m * u + 2 * k) * l false + c * m * (m * v - 2 * k) * l true)
  obtain ⟨x, y⟩ | _ := den_pos ⟨y, x⟩ (n false) (n true)
  --> x : l false = 0;  y : l true = 0
  · simp [x, y]
  --> h✝ : 0 < u * l false + v * l true
  rw [e]; field_simp; /-> ⊢ … = k ^ 2 * (l false - l true) ^ 2 + m * (u * l false + v * l true) * (l false * (m * u + k * 2) + l true * (m * v - k * 2)) -/ ring

def Hge (P : Bool → FM Ω) (p M : ℝ) := ∀ t : Ω → ℝ, p * (1 - p) * M ≤ (1 - p) * P false (t · ^ 2) + p * P true fun ω => (1 - t ω) ^ 2
open Classical in
def sp2 (P : Bool → FM Ω) : FM Ω := .count ((P false).supp ∪ (P true).supp)
def lk (P : Bool → FM Ω) (ω : Ω) : Lk := fun b => (P b).pt ω
lemma lk_nonneg {ω} : 0 ≤ lk P ω := fun _ => FM.pt_nonneg ..
lemma sp2_apply (P : Bool → FM Ω) (b f) : P b f = sp2 P fun ω => lk P ω b * f ω := by
  rw [sp2, FM.count_apply]; /-> ⊢ ↑(P b) f = ∑ a ∈ (P false).supp ∪ (P true).supp, lk P a b * f a -/ exact FM.eq_sum_of _ _ (by cases b <;> simp +contextual)
lemma sp2_one {b} (h : (P b).Pr) : sp2 P (lk P · b) = 1 := by simpa [h.const] using (sp2_apply P b fun _ => 1).symm
lemma Hge.le (h : Hge P p M) (k : Pri p) : M ≤ sp2 P (hP p <| lk P ·) := by
  choose t e using fun ω => (hq_le k (lk_nonneg (P := P) (ω := ω) false) (lk_nonneg (P := P) (ω := ω) true)).1
  --> t : Ω → ℝ
  --> e : ∀ (ω : Ω), (fun t => (1 - p) * (lk P ω false * t ^ 2) + p * (lk P ω true * (1 - t) ^ 2)) (t ω) = p * (1 - p) * hq p (1 - p) (lk P ω false) (lk P ω true)
  refine le_of_mul_le_mul_left ((h t).trans_eq ?_) (mul_pos k.1 k.2)
  --> ⊢ (((1 - p) * ↑(P false) fun x => t x ^ 2) + p * ↑(P true) fun ω => (1 - t ω) ^ 2) = p * (1 - p) * ↑(sp2 P) fun x => hP p (lk P x)
  simp only [sp2_apply P, ← FM.cmul, ← FM.add, e, hP]
lemma hge_const (μ : FM Ω) (p) : Hge (fun _ => μ) p μ.mass := fun t => by
  --> ⊢ p * (1 - p) * μ.mass ≤ ((1 - p) * ↑((fun x => μ) false) fun x => t x ^ 2) + p * ↑((fun x => μ) true) fun ω => (1 - t ω) ^ 2
  simp only [FM.mass, ← FM.cmul, ← FM.add]; /-> ⊢ (↑μ fun a => p * (1 - p) * 1) ≤ ↑μ fun a => (1 - p) * t a ^ 2 + p * (1 - t a) ^ 2 -/ exact μ.mono fun a _ => by linarith [sq_nonneg (t a - p)]
lemma Hge.mono (h : Hge P p M) (k : Pri p) (l : N ≤ M) : Hge P p N := fun t => (mul_le_mul_of_nonneg_left l (mul_pos k.1 k.2).le).trans (h t)
lemma hge_bind {α} (μ : FM α) {P : α → Bool → FM Ω} {M : α → ℝ} (h : ∀ a ∈ μ, Hge (P a) p (M a)) : Hge (fun b => μ.bind (P · b)) p (μ M) :=
  fun t => by simpa only [FM.add, FM.cmul, FM.bind_apply] using μ.mono fun a m => h a m t
lemma Hge.map {α} (h : Hge P p M) (f : Ω → α) : Hge (fun b => (P b).map f) p M := fun t => h (t <| f ·)
lemma hge_zero (k : Pri p) : Hge P p 0 := fun t => by
  --> ⊢ p * (1 - p) * 0 ≤ ((1 - p) * ↑(P false) fun x => t x ^ 2) + p * ↑(P true) fun ω => (1 - t ω) ^ 2
  rw [mul_zero]; /-> ⊢ 0 ≤ ((1 - p) * ↑(P false) fun x => t x ^ 2) + p * ↑(P true) fun ω => (1 - t ω) ^ 2 -/ exact add_nonneg (mul_nonneg k.2.le (FM.nonneg' _ fun _ => sq_nonneg _)) (mul_nonneg k.1.le (FM.nonneg' _ fun _ => sq_nonneg _))
lemma gP_sum (k : Pri p) {μ : FM Ω} {L : Ω → Lk} (n : ∀ a, 0 ≤ L a) (h : ∀ b, μ (L · b) = M) : μ (gP p <| L ·) = M - μ (hP p <| L ·) := by
  simp [gP, hP, gf_hq k (n _ _) (n _ _), FM.sub, FM.add, FM.cmul, h]; /-> ⊢ p * M + (1 - p) * M = M -/ ring
/-- `Q` is less noisy than `P`. -/
structure LN (P : Bool → FM Ω) (Q : FM Lk) : Prop where
  pr : ∀ b, (P b).Pr
  nn : ∀ l ∈ Q, 0 ≤ l
  bal : ∃ m ≥ 1, ∀ b, Q (· b) = m
  le : ∀ p, Pri p → Hge P p (1 - Q (gP p))
lemma LN.lin {Q} (h : LN P Q) (k : Pri p) {A B : Lk} (a : 0 ≤ A) (b : 0 ≤ B) :
    (sp2 P).map (lk P) (fun l => gP p fun b => A b * l false + B b * l true) ≤ Q fun l => gP p fun b => A b * l false + B b * l true := by
  obtain ⟨p, c, u, v, k, x, y, e⟩ := gP_lin k a b
  --> k✝ : Pri p✝;  c u v : ℝ;  x : 0 ≤ c;  y : 0 ≤ u + v
  --> e : ∀ (l : Lk), 0 ≤ l → (gP p✝ fun b => A b * l false + B b * l true) = c * gP p l + (u * l false + v * l true)
  --> ⊢ (↑((sp2 P).map (lk P)) fun l => gP p✝ …) ≤ ↑Q fun l => gP p✝ …
  obtain ⟨m, z, o⟩ := h.bal
  --> m : ℝ;  z : m ≥ 1;  o : ∀ (b : Bool), (↑Q fun x => x b) = m
  rw [Q.congr fun l m => e l (h.nn l m)]
  --> ⊢ … ≤ ↑Q fun l => c * gP p l + (u * l false + v * l true)
  simp only [FM.map_apply, e _ lk_nonneg, FM.add, FM.cmul, o, sp2_one (h.1 _), gP_sum k (fun _ => lk_nonneg) fun b => sp2_one (h.1 b)]
  --> ⊢ c * (1 - ↑(sp2 P) fun x => hP p (lk P x)) + (u * 1 + v * 1) ≤ c * ↑Q (gP p) + (u * m + v * m)
  linear_combination c * (h.le p k).le k + (u + v) * z

def itL (s : Sl) (l : Lk) := it s.1 (l false) (s.2 * l true)
def NNs : Submonoid Rg := ⟨⟨{v | NN v}, NN.mul⟩, n1_one.1⟩
lemma zz_it (c b w e) (x y : ℝ) : zz c b (w * it e x y) = zz c b w * x + zz c b (w * it e 0 1) * y := by cases b <;> cases e <;> cases c <;> simp [zz] <;> ring
lemma nn_itL {s : Sl} (h : 0 ≤ s.2) (k : 0 ≤ l) : NN (itL s l) := nn_it _ (k _) (mul_nonneg h (k _))
def lik (c : Bool) (g : Rg × Rg) : Lk := fun b => zz c b (DM * g.2) / zz c b (DM * g.1)
def G2 : Submonoid (Rg × Rg) := .prod ⟨⟨{v | N1 v}, N1.mul⟩, n1_one⟩ NNs
lemma lik_nonneg {c g} (h : g ∈ G2) : 0 ≤ lik c g := fun _ => div_nonneg ((n1_DM.1.mul h.2).zz ..) ((n1_DM.mul h.1).1.zz ..)
def it2 (c : Bool) (x : ℝ × Lk) : Rg × Rg := (itS (c, x.1), itL (c, x.1) x.2)
lemma it2_mem {c x} (h : 0 ≤ x) : it2 c x ∈ G2 := ⟨n1_it _ h.1, nn_itL h.1 h.2⟩
def inp2 (R : FM (ℝ × Lk)) := coin.bind fun e => R.map (it2 e)
def outp (A : FM (Rg × Rg)) : FM (ℝ × Lk) := coin.bind fun c => A.map fun g => (X c (DM * g.1), lik c g)
lemma inp2_mem {R : FM _} (h : ∀ x ∈ R, 0 ≤ x) : inp2 R ∈ FM.Sub G2 := FM.all_bind fun _ _ => FM.all_map fun x m => it2_mem (h x m)
lemma outp_mem {A} (h : A ∈ FM.Sub G2) : ∀ x ∈ outp A, 0 ≤ x.2 := FM.all_bind fun _ _ => FM.all_map fun x m => lik_nonneg (h x m)
lemma inp2_le {R S} (h : R ≤ S) : inp2 R ≤ inp2 S := FM.bind_le le_rfl fun _ _ => FM.map_le h _
def KG (K : ℝ → ℝ) (p : ℝ) (x : ℝ × Lk) := K x.1 * gP p x.2
lemma outp_le {R S K} (h : R ≤ S) (m : S ∈ FM.Sub G2) (n : ∀ x, 0 ≤ K x) (k : Pri p) : outp R (KG K p) ≤ outp S (KG K p) :=
  FM.le_apply (FM.bind_le le_rfl fun _ _ => FM.map_le h _) fun x i => mul_nonneg (n _) (gP_nonneg k (outp_mem m x i)).1
lemma hge_cfg [Par] [CommMonoid Ω] {m} {c : Bool × (Fin m → Sl)} (y : ∀ i, (c.2 i).2 ∈ lamb) {P : Fin m → Bool → FM Ω} {Q : Fin m → _} (h : ∀ i, LN (P i) (Q i)) (k : Pri p) :
    Hge (fun b => (cfg c b).bind fun σ => ∏ i, P i (σ i)) p (1 - FM.pi Q fun l => gP p (lik c.1 (∏ i, it2 (c.2 i).1 ((c.2 i).2, l i)))) := by
  let L (ω : _ → Ω) := lik c.1 (∏ i, it2 (c.2 i).1 ((c.2 i).2, lk (P i) (ω i)))
  have y0 (i) := (mem_lamb (y i)).1
  --> y0 : ∀ (i : Fin m), 0 ≤ (c.2 i).2
  have n (ω) : 0 ≤ L ω := lik_nonneg (prod_mem fun i _ => it2_mem ⟨y0 i, lk_nonneg⟩)
  have e (b f) : cfg c b (fun σ => (∏ i, P i (σ i)) f) = FM.pi (sp2 <| P ·) fun ω => L ω b * (∏ i, FM.pure (ω i)) f := by
    rw [FM.congr' _ fun σ : Fin m → Bool => FM.pi_dens _ (fun _ => .pure) (fun i => sp2_apply (P i) (σ i)) f, FM.swap]
    --> ⊢ (↑(FM.pi fun i => sp2 (P i)) fun b_1 => ↑(cfg c b) fun a => (∏ i, lk (P i) (b_1 i) (a i)) * ↑(∏ i, FM.pure (b_1 i)) f) = …
    refine FM.congr' _ fun ω => ?_
    --> ω : Fin m → Ω
    --> ⊢ (↑(cfg c b) fun a => (∏ i, lk (P i) (ω i) (a i)) * ↑(∏ i, FM.pure (ω i)) f) = L ω b * ↑(∏ i, FM.pure (ω i)) f
    rw [FM.mulc, cfg_prod y fun i => lk (P i) (ω i)]; simp only [L, lik, Prod.fst_prod, Prod.snd_prod]; /-> ⊢ (zz c.1 b) (DM * ∏ i, it (c.2 i).1 (lk (P i) (ω i) false) ((c.2 i).2 * lk (P i) (ω i) true)) / (zz c.1 b) (stS c.2) * ↑(∏ i, FM.pure (ω i)) f = (zz c.1 b) (DM * ∏ c_1, (it2 (c.2 c_1).1 ((c.2 c_1).2, lk (P c_1) (ω c_1))).2) / (zz c.1 b) (DM * ∏ c_1, (it2 (c.2 c_1).1 ((c.2 c_1).2, lk (P c_1) (ω c_1))).1) * ↑(∏ i, FM.pure (ω i)) f -/ rfl
  have o (ω : Fin m → Ω) := FM.pr_prod (s := univ) fun i _ => FM.pr_pure (ω i)
  --> o : ∀ (ω : Fin m → Ω), (∏ i, FM.pure (ω i)).Pr
  refine .mono (M := FM.pi (sp2 <| P ·) (hP p <| L ·)) (fun t => ?_) k ?_
  --> t : Ω → ℝ
  --> ⊢ (p * (1 - p) * ↑(FM.pi fun x => sp2 (P x)) fun x => hP p (L x)) ≤ ((1 - p) * ↑((cfg c false).bind fun σ => ∏ i, P i (σ i)) fun x => t x ^ 2) + p * ↑((cfg c true).bind fun σ => ∏ i, P i (σ i)) fun ω => (1 - t ω) ^ 2
  · simp only [FM.bind_apply, e]; simp only [← FM.cmul, ← FM.add]
    --> ⊢ (↑(FM.pi fun x => sp2 (P x)) fun a => p * (1 - p) * hP p (L a)) ≤ ↑(FM.pi fun x => sp2 (P x)) fun a => ↑(∏ i, FM.pure (a i)) fun a_1 => (1 - p) * (L a false * t a_1 ^ 2) + p * (L a true * (1 - t a_1) ^ 2)
    exact FM.mono _ fun ω _ => (o ω).ge fun _ _ => (hq_le k (n ω _) (n ω _)).2 ⟨_, rfl⟩
  --> ⊢ … ≤ ↑(FM.pi fun x => sp2 (P x)) fun x => hP p (L x)
  rw [sub_le_comm, ← gP_sum k n fun b => by simpa [(o _).const, (pr_cfg y b).const, (FM.pr_prod fun i _ => (h i).1 _).const] using (e b fun _ => 1).symm]
  --> ⊢ (↑(FM.pi fun x => sp2 (P x)) fun x => gP p (L x)) ≤ …
  have := FM.replace NNs (s := univ) (μ := fun i => (sp2 (P i)).map (itL (c.2 i) <| lk (P i) ·)) (ν := fun i => (Q i).map (itL (c.2 i)))
    (f := fun v => gP p (lik c.1 (∏ i, itS (c.2 i), v))) (fun i => FM.all_map fun _ _ => nn_itL (y0 i) lk_nonneg) (fun i => FM.all_map fun l m => nn_itL (y0 i) ((h i).nn l m)) fun i g m => by
      --> c : Bool × (Fin m✝ → Sl);  y : ∀ (i : Fin m✝), (c.2 i).2 ∈ lamb;  P : Fin m✝ → Bool → FM Ω
      --> Q : Fin m✝ → FM Lk;  h : ∀ (i : Fin m✝), LN (P i) (Q i);  L : (Fin m✝ → Ω) → Lk
      --> y0 : ∀ (i : Fin m✝), 0 ≤ (c.2 i).2;  n : ∀ (ω : Fin m✝ → Ω), 0 ≤ L ω
      --> o : ∀ (ω : Fin m✝ → Ω), (∏ i, FM.pure (ω i)).Pr;  i : Fin m✝;  g : Rg;  m : g ∈ NNs
      --> ⊢ (↑((sp2 (P i)).map fun x => itL (c.2 i) (lk (P i) x)) fun x => gP p (lik c.1 (∏ i, itS (c.2 i), g * x))) ≤ ↑((Q i).map (itL (c.2 i))) fun x => gP p (lik c.1 (∏ i, itS (c.2 i), g * x))
      have z (b) := ((rng_st y).sp.zz c.1 b).le
      --> z : ∀ (b : Bool), 0 ≤ (zz c.1 b) (stS c.2)
      have := (h i).lin k (fun b => div_nonneg ((n1_DM.1.mul m).zz c.1 b) (z b)) fun b => div_nonneg (mul_nonneg (((n1_DM.1.mul m).mul (nn_it (c.2 i).1 le_rfl zero_le_one)).zz c.1 b) (y0 i)) (z b)
      --> this : (↑((sp2 (P i)).map (lk (P i))) fun l => gP p fun b => (zz c.1 b) (DM * g) / (zz c.1 b) (stS c.2) * l false + (zz c.1 b) (DM * g * it (c.2 i).1 0 1) * (c.2 i).2 / (zz c.1 b) (stS c.2) * l true) ≤ ↑(Q i) fun l => gP p fun b => (zz c.1 b) (DM * g) / (zz c.1 b) (stS c.2) * l false + (zz c.1 b) (DM * g * it (c.2 i).1 0 1) * (c.2 i).2 / (zz c.1 b) (stS c.2) * l true
      simp only [div_mul_eq_mul_div, ← add_div, mul_assoc (zz _ _ _), ← zz_it] at this
      --> this : (↑((sp2 (P i)).map (lk (P i))) fun l => gP p fun b => (zz c.1 b) (DM * g * it (c.2 i).1 (l false) ((c.2 i).2 * l true)) / (zz c.1 b) (stS c.2)) ≤ ↑(Q i) fun l => gP p fun b => (zz c.1 b) (DM * g * it (c.2 i).1 (l false) ((c.2 i).2 * l true)) / (zz c.1 b) (stS c.2)
      simp only [mul_assoc] at this; /-> this : (↑((sp2 (P i)).map (lk (P i))) fun l => gP p fun b => (zz c.1 b) (DM * (g * …)) / (zz c.1 b) (stS c.2)) ≤ ↑(Q i) fun l => gP p fun b => (zz c.1 b) (DM * (g * …)) / (zz c.1 b) (stS c.2) -/ exact this
  --> this : (↑(∏ i, (sp2 (P i)).map fun x => itL (c.2 i) (lk (P i) x)) fun v => gP p (lik c.1 (∏ i, itS (c.2 i), v))) ≤ ↑(∏ i, (Q i).map (itL (c.2 i))) fun v => gP p (lik c.1 (∏ i, itS (c.2 i), v))
  simpa only [← FM.pi_all, L, it2, prod_mk_prod] using this
end

def atm (a : ℕ) : Lk := fun b => at0 a b.toNat * 2
lemma atm_nonneg (a) : 0 ≤ atm a := fun b => by dsimp [atm, at0, at1, lg]; /-> ⊢ 0 ≤ (if a + b.toNat = 1 then 0 else if b.toNat = 0 then rexp (-(↑(lm a) / 268435456 - 128)) / (1 + rexp (-(↑(lm a) / 268435456 - 128))) else rexp (↑(lm a) / 268435456 - 128) / (1 + rexp (↑(lm a) / 268435456 - 128))) * 2 -/ positivity
/-- A mixture of Gaussians with likelihood atoms. -/
def refM (c : ℕ → FM ℝ) (l : ℕ → Lk) (w : ℕ → ℕ → ℝ) : FM (ℝ × Lk) := ∑ i ∈ range nC, ∑ a ∈ range 32, (w i a / 2) • (c i).map (exp ·, l a)
def ms0 (w : ℕ → ℕ → ℝ) (i : ℕ) (b := false) := ∑ a ∈ range 32, w i a / 2 * atm a b
structure RefOK (w : ℕ → ℕ → ℝ) : Prop where
  nn : ∀ i ∈ range nC, ∀ a ∈ range 32, 0 ≤ w i a / 2
  bal : ∀ i b, ms0 w i b = ms0 w i
  ge : ∀ i ∈ range nC, cm i ≤ ms0 w i
def sv (w : ℕ → ℕ → ℝ) (j : ℕ) (p : ℝ) := ∑ i ∈ range nC, (∑ a ∈ range 32, w i a / 2 * gP p (atm a)) * gY j i
variable {w w' : ℕ → ℕ → ℝ} {p x t Y : ℝ} {n d : ℕ} {r : ℕ → Bool → ℝ}
lemma RefOK.app (h : RefOK w) (c l f) : refM c l w f = ∑ i ∈ range nC, ∑ a ∈ range 32, w i a / 2 * c i fun y => f (exp y, l a) := by
  simp only [refM, FM.sum_apply]; /-> ⊢ ∑ x ∈ range nC, ∑ i ∈ range 32, ↑((w x i / 2) • (c x).map fun x => (rexp x, l i)) f = … -/ exact sum_congr rfl fun i m => sum_congr rfl fun a n => FM.smul_apply (h.1 i m a n)
lemma all_refM {c l} {P : _ → Prop} (h : ∀ y a, P (exp y, l a)) : ∀ x ∈ refM c l w, P x := by simp only [refM, FM.mem_sum, FM.mem_smul, FM.mem_map]; /-> ⊢ ∀ (x : ℝ × Lk), (∃ i ∈ range nC, ∃ i_1 ∈ range 32, 0 < w i i_1 / 2 ∧ ∃ a ∈ c i, (rexp a, l i_1) = x) → P x -/ grind
section
variable [Par]
def RS (w : ℕ → ℕ → ℝ) : FM (ℝ × Lk) := (2 / NV : ℝ) • refM (cmpK KK) atm w + (1 - 2 / NV * (lamK KK).mass) • .pure (0, 1)
lemma z_nonneg : 0 ≤ 1 - 2 / NV * (lamK KK).mass := by rw [NV_eq]; /-> ⊢ 0 ≤ 1 - 2 / 10 ^ 26 * (lamK KK).mass -/ linarith [kok.mass]
lemma RS_apply (f) : RS w f = 2 / NV * refM (cmpK KK) atm w f + (1 - 2 / NV * (lamK KK).mass) * f (0, 1) := by
  rw [RS, FM.add_apply, FM.smul_apply (by positivity), FM.smul_apply z_nonneg, FM.pure_apply]
lemma mem_RS (x) (m : x ∈ RS w) : 0 ≤ x := by
  obtain m | m := FM.mem_add.1 m <;> replace m := (FM.mem_smul.1 m).2
  --> m : x ∈ refM (cmpK KK) atm w
  exacts [all_refM (P := (0 ≤ ·)) (fun _ _ => ⟨exp_nonneg _, atm_nonneg _⟩) x m, FM.mem_pure.1 m ▸ ⟨le_rfl, zero_le_one⟩]
def Qk (w : ℕ → ℕ → ℝ) (Y : ℝ) : FM Lk := (RS w).bind fun x => (ind (x.1 = Y) / lamb.pt Y) • .pure x.2
lemma Qk_apply (f) : Qk w Y f = RS w (fun x => ind (x.1 = Y) * f x.2) / lamb.pt Y := by
  simp [Qk, FM.smul_apply (div_nonneg (ind_nonneg _) (FM.pt_nonneg ..)), div_mul_eq_mul_div, FM.divc]
lemma mem_Qk : ∀ l ∈ Qk w Y, 0 ≤ l := FM.all_bind fun x m _ k => FM.mem_pure.1 (FM.mem_smul.1 k).2 ▸ (mem_RS x m).2
def RQ (w : ℕ → ℕ → ℝ) := lamb.bind fun Y => (Qk w Y).map (Y, ·)
lemma RQ_le : RQ w ≤ RS w := fun f h => by
  --> ⊢ ↑(RQ w) f ≤ ↑(RS w) f
  simp only [RQ, FM.bind_apply, FM.map_apply, Qk_apply, ← FM.divc, FM.swap lamb]
  --> ⊢ (↑(RS w) fun b => ↑lamb fun a => ind (b.1 = a) * f (a, b.2) / lamb.pt a) ≤ ↑(RS w) f
  refine FM.mono _ fun x _ => ?_
  --> x : ℝ × Lk;  x✝ : x ∈ RS w  ⊢ (↑lamb fun a => ind (x.1 = a) * f (a, x.2) / lamb.pt a) ≤ f x
  simp only [eq_comm (a := x.1), mul_div_assoc]; rw [FM.ind_mul, mul_div_left_comm]; /-> ⊢ f (x.1, x.2) * (lamb.pt x.1 / lamb.pt x.1) ≤ f x -/ exact mul_le_of_le_one_right (h _) (div_self_le_one _)
lemma RefOK.qk (h : RefOK w) (f) : Qk w Y f = (2 / NV * ∑ i ∈ range nC, (∑ a ∈ range 32, w i a / 2 * f (atm a)) * ((cmpK KK i).map exp).pt Y +
    (1 - 2 / NV * (lamK KK).mass) * (ind (0 = Y) * f 1)) / lamb.pt Y := by
  simp only [Qk_apply, RS_apply, h.app, mul_comm (ind _), FM.cmul, sum_mul, mul_assoc, FM.pt, FM.map_apply]
lemma RefOK.site (h : RefOK w) (k : Pri p) (m : Y ∈ lamb) (u : ℕ → ℝ → ℝ) (u0 : ∀ x ∈ nuX, ∀ k < nE, 0 ≤ u k x)
    (l : ∀ j < nY, cY * nuX (fun x => kern (u · x) j (log x)) ≤ sv w j p) : 2 * inc3 (fun e => ind (inY e = Y) * u e.1.k e.2.1) ≤ NV * lamb.pt Y * Qk w Y (gP p) := by
  have : 0 < lamb.pt Y := m; have := NV_pos
  --> this : 0 < ↑NV
  grw [dom_pt u _ u0 (fun i m => sum_nonneg fun a n => mul_nonneg (h.1 i (mem_range.2 m) a n) (gP_nonneg k (atm_nonneg a)).1) l, h.qk,
    show gP p 1 = 0 by simp [gP, gf]]
  --> ⊢ 2 * ∑ i ∈ range nC, (∑ i_1 ∈ range 32, w i i_1 / 2 * gP p (atm i_1)) * ((cmpK KK i).map rexp).pt Y ≤ ↑NV * lamb.pt Y * ((2 / ↑NV * ∑ i ∈ range nC, (∑ a ∈ range 32, w i a / 2 * gP p (atm a)) * ((cmpK KK i).map rexp).pt Y + (1 - 2 / ↑NV * (lamK KK).mass) * (ind (0 = Y) * 0)) / lamb.pt Y)
  generalize ∑ i ∈ range nC, (_ : ℝ) = z; field_simp; /-> z : ℝ  ⊢ 2 * z ≤ 2 * z + (↑NV - 2 * (lamK KK).mass) * 0 * ind (0 = Y) -/ linarith
structure Below (w : ℕ → ℕ → ℝ) (p : ℝ) (M : ℝ → ℝ) : Prop where
  mem : ∀ x ∈ nuX, M x ∈ Set.Icc 0 1
  le : ∀ K : ℝ → ℝ, (∀ x, 0 ≤ K x) → nuX (fun x => K x * (1 - M x)) ≤ outp (inp2 (RS w) ^ NV) (KG K p)
def InvV (n t r d p) (M : ℝ → ℝ) := ∀ Y ∈ lamb, ∀ x ∈ nuX, Hge (fun b => Vt n t r d (Y, x, b)) p (M x)
def lhs (x : ℝ) (M : ℝ → ℝ) (j : ℕ) := cY * nuX fun z => kern (fun k => 1 - (1 - x * incr k) * M z) j (log z)
variable [NeZero n]
lemma vert_step (h : ∀ u, ∀ Y ∈ lamb, ∀ x ∈ nuX, LN (fun b => Ed n t r d (u, Y, x, b)) (Qk w Y)) (k : Pri p) : ∃ M, Below w p M ∧ InvV n t r d p M := by
  let G (x) := cxs.cond XX x fun c => FM.pi (fun i => Qk w (c.2 i).2) fun l => gP p (lik c.1 (∏ i, it2 (c.2 i).1 ((c.2 i).2, l i)))
  refine ⟨fun x => cl01 (1 - G x), ⟨fun _ _ => cl01_mem _, fun K K0 => ?_⟩, fun Y a x m => ?_⟩
  --> K : ℝ → ℝ;  K0 : ∀ (x : ℝ), 0 ≤ K x
  --> ⊢ (↑nuX fun x => K x * (1 - cl01 (1 - G x))) ≤ ↑(outp (inp2 (RS w) ^ NV)) (KG K p)
  · have G0 (x : ℝ) : 0 ≤ G x := FM.nonneg _ fun c m => FM.nonneg _ fun l n => (gP_nonneg k (lik_nonneg (prod_mem fun i _ =>
      it2_mem ⟨(mem_lamb (mem_cxs.1 (FM.mem_cond m).1 i)).1, mem_Qk _ (FM.mem_pi.1 n i)⟩))).1
    refine (nuX.mono (g := fun x => K x * G x) fun x _ => mul_le_mul_of_nonneg_left (by have := G0 x; generalize G x = y at this; clear * - this; grind [cl01]) (K0 x)).trans
      (le_trans (le_of_eq ?_) (outp_le (pow_le_pow_left' (inp2_le RQ_le) _) (pow_mem (inp2_mem mem_RS) _) K0 k))
    --> ⊢ (↑nuX fun x => K x * G x) = ↑(outp (inp2 (RQ w) ^ NV)) (KG K p)
    simp only [G, ← FM.cmul, nuX, FM.bind_cond]
    --> ⊢ (↑cxs fun a => ↑(FM.pi fun i => Qk w (a.2 i).2) fun a_1 => K (XX a) * gP p (lik a.1 (∏ i, it2 (a.2 i).1 ((a.2 i).2, a_1 i)))) = ↑(outp (inp2 (RQ w) ^ NV)) (KG K p)
    rw [cxs, FM.prod_apply, outp, FM.bind_apply]; refine coin.congr' fun c => ?_
    --> c : Bool
    --> ⊢ (↑(FM.pi fun x => sls) fun b => ↑(FM.pi fun i => Qk w ((c, b).2 i).2) fun a => K (XX (c, b)) * gP p (lik (c, b).1 (∏ i, it2 ((c, b).2 i).1 (((c, b).2 i).2, a i)))) = ↑((inp2 (RQ w) ^ NV).map fun g => (X c (DM * g.1), lik c g)) (KG K p)
    rw [FM.map_apply, ← Fin.prod_const, FM.pi_dens (μ := fun _ => sls) 1 (fun _ s => (Qk w s.2).map fun l => it2 s.1 (s.2, l)) (by simp [inp2, RQ, sls])]
    --> ⊢ … = ↑(FM.pi fun x => sls) fun x => (∏ i, 1 i (x i)) * ↑(∏ i, (Qk w (x i).2).map fun l => it2 (x i).1 ((x i).2, l)) fun a => KG K p (X c (DM * a.1), lik c a)
    simp [← FM.pi_all, KG, Prod.fst_prod, it2, XX, stS]
  --> Y : ℝ;  a : Y ∈ lamb;  x : ℝ;  m : x ∈ nuX
  --> ⊢ Hge (fun b => Vt n t r d (Y, x, b)) p ((fun x => cl01 (1 - G x)) x)
  obtain l | l := le_total (1 - G x) 0
  --> l : 1 - G x ≤ 0
  · exact (hge_zero k).mono k (max_le le_rfl (min_le_of_left_le l))
  --> l : 0 ≤ 1 - G x
  refine (hge_bind (.unif univ) fun v _ => hge_bind (cxs.cond XX x) fun c j => have j := (FM.mem_cond j).1
    (hge_cfg (mem_cxs.1 j) (fun i => h (v, (c.2 i).1) _ (mem_cxs.1 j i) _ (XX_mem (mem_turn j a i))) k).map ((v, c.1), ⟨1, {v}, 0, 0⟩ * ·)).mono k ?_
  --> ⊢ (fun x => cl01 (1 - G x)) x ≤ ↑(FM.unif univ) fun v => ↑(cxs.cond XX x) fun c => 1 - ↑(FM.pi fun i => Qk w (c.2 i).2) fun l => gP p (lik c.1 (∏ i, it2 (c.2 i).1 ((c.2 i).2, l i)))
  rw [(FM.pr_unif univ_nonempty).const, FM.sub, (FM.pr_cond m).const]; /-> ⊢ (fun x => cl01 (1 - G x)) x ≤ 1 - ↑(cxs.cond XX x) fun c => … -/ exact max_le l (min_le_left ..)
lemma hge_cross {M R : ℝ} {e i u} (k : Pri p) (a : e.2.2 ∈ nz) (c : i ∈ nz) (h : Hge (fun b => Vt n t r d (inY (e.1, x, i), e.2.1, b)) p M)
    (y : inY (e.1, x, i) ∈ lamb) (z : e.2.1 ∈ nuX) (M1 : M ≤ 1) (R0 : 0 ≤ R) (R1 : 0 ≤ 1 - R) (l : ∀ b, r e.1.k b ≤ R) :
    Hge (fun b => (cross r e (x, i) b).bind (hang n t r (d + 1) u)) p ((1 - R) * M) := fun f => by
  --> ⊢ p * (1 - p) * ((1 - R) * M) ≤ ((1 - p) * ↑((fun b => (cross r e (x, i) b).bind (hang n t r (d + 1) u)) false) fun x => f x ^ 2) + p * ↑((fun b => (cross r e (x, i) b).bind (hang n t r (d + 1) u)) true) fun ω => (1 - f ω) ^ 2
  let V (b) := hang n t r (d + 1) u (xh e.1.j, inY (e.1, x, i), e.2.1, b)
  have A : Hge V p M := fun _ => h _
  have B (b) := (hge_const (V b) p).mono k (M1.trans (show (V b).Pr from .map (pr_Tr (c := (_, _, b)) y z _) _).1.ge) f
  --> B : ∀ (b : Bool), p * (1 - p) * M ≤ ((1 - p) * ↑(V b) fun x => f x ^ 2) + p * ↑(V b) fun ω => (1 - f ω) ^ 2
  have C (b) (f : _ → ℝ) : (1 - R) * chan e.1 (x, i) e.2 b (V · (f · ^ 2)) ≤ (cross r e (x, i) b).bind (hang n t r (d + 1) u) (f · ^ 2) := by
    rw [← FM.cmul]; refine (chan ..).mono fun b' _ => ?_
    --> b' : Bool;  x✝ : b' ∈ chan e.1 (x, i) e.2 b
    --> ⊢ ((1 - R) * ↑(V b') fun x => f x ^ 2) ≤ ↑((fun b' => (rev r e.1 b b').map fun x_1 => (x_1, inY (e.1, x, i), e.2.1, b')) b') fun a => ↑(hang n t r (d + 1) u a) fun x => f x ^ 2
    rw [FM.map_apply, _root_.rev, FM.mx_apply]
    --> ⊢ … ≤ ((1 - cl01 (ind (b = b') * r e.1.k b)) * ↑(FM.pure (xh e.1.j)) fun a => ↑(hang n t r (d + 1) u (a, inY (e.1, x, i), e.2.1, b')) fun x => f x ^ 2) + cl01 (ind (b = b') * r e.1.k b) * ↑(FM.pure (if b = true then 0 else 8)) fun a => ↑(hang n t r (d + 1) u (a, inY (e.1, x, i), e.2.1, b')) fun x => f x ^ 2
    exact le_add_of_le_of_nonneg (mul_le_mul_of_nonneg_right (sub_le_sub_left (max_le R0 (min_le_of_left_le (by by_cases e : b = b' <;> simp [e, l, R0]))) _)
      (FM.nonneg' _ fun _ => sq_nonneg _)) (mul_nonneg (cl01_mem _).1 (FM.nonneg' _ fun _ => FM.nonneg' _ fun _ => sq_nonneg _))
  obtain ⟨_, _⟩ := k
  --> left✝ : 0 < p;  right✝ : 0 < 1 - p
  grw [← C, ← C]
  --> ⊢ p * (1 - p) * ((1 - R) * M) ≤ (1 - p) * ((1 - R) * ↑(chan e.1 (x, i) e.2 false) fun x => ↑(V x) fun x => f x ^ 2) + p * ((1 - R) * ↑(chan e.1 (x, i) e.2 true) fun x => ↑(V x) fun x => (1 - f x) ^ 2)
  have D (b) : 1 / 2 ≤ (chan e.1 (x, i) e.2 b).pt b := by
    have := kp_mem (x := if b then e.2 else (x, i)) (by cases b; /-> ⊢ (if false = true then e.2 else (x, i)).2 ∈ nz -/ exacts [c, a])
    --> this : cl01 (kp (if b = true then e.2 else (x, i))) = kp (if b = true then e.2 else (x, i)) ∧ 1 - 5 * eta ≤ kp (if b = true then e.2 else (x, i)) ∧ kp (if b = true then e.2 else (x, i)) ≤ 1 - eta / 2
    rw [chan, FM.pt, FM.mx_apply]
    --> ⊢ 1 / 2 ≤ ((1 - cl01 (kp (if b = true then e.2 else (x, i)))) * ↑(ber (inY (e.1, x, i) * e.2.1)) fun x => ind (x = b)) + cl01 (kp (if b = true then e.2 else (x, i))) * ↑(FM.pure b) fun x => ind (x = b)
    exact le_add_of_nonneg_of_le (mul_nonneg (sub_nonneg.2 (cl01_mem _).2) (FM.nonneg' _ (by simp))) (by simp; /-> ⊢ 2⁻¹ ≤ cl01 (kp (if b = true then e.2 else (x, i))) -/ linarith [eta_le])
  have E := (pr_chan (m := e.1) (x := (x, i)) (x' := e.2) (b := ·) |>.pt_not true)
  --> E : ∀ (x_1 : Bool), ((chan e.1 (x, i) e.2 x_1).pt !true) = 1 - (chan e.1 (x, i) e.2 x_1).pt true
  have F : 0 ≤ (chan e.1 (x, i) e.2 true).pt true - (chan e.1 (x, i) e.2 false).pt true := by linarith [D true, (D false).trans_eq (E _)]
  simp only [(chan ..).eq_sum_of _ fun _ _ => mem_univ _, Fintype.sum_bool]
  --> ⊢ p * (1 - p) * ((1 - R) * M) ≤ (1 - p) * ((1 - R) * (((chan e.1 (x, i) e.2 false).pt true * ↑(V true) fun x => f x ^ 2) + (chan e.1 (x, i) e.2 false).pt false * ↑(V false) fun x => f x ^ 2)) + p * ((1 - R) * (((chan e.1 (x, i) e.2 true).pt true * ↑(V true) fun x => (1 - f x) ^ 2) + (chan e.1 (x, i) e.2 true).pt false * ↑(V false) fun x => (1 - f x) ^ 2))
  linear_combination (norm := skip) (1 - R) * (mul_le_mul_of_nonneg_left (A f) F + mul_le_mul_of_nonneg_left (B true) ((chan e.1 (x, i) e.2 false).pt_nonneg true) +
    mul_le_mul_of_nonneg_left (B false) ((chan e.1 (x, i) e.2 true).pt_nonneg false))
  rw [Bool.not_true] at E; rw [E, E]; /-> E : ∀ (x_1 : Bool), (chan e.1 (x, i) e.2 x_1).pt false = 1 - (chan e.1 (x, i) e.2 x_1).pt true  ⊢ (long) -/ exact le_of_eq (by ring)
theorem de_step (o : RefOK w) (X : x ∈ Set.Icc 0 1) (l : ∀ k < nE, ∀ b, r k b ≤ x * incr k)
    (h : ∀ p, Pri p → ∃ M, (∀ x ∈ nuX, M x ≤ 1) ∧ InvV n t r d p M ∧ ∀ j < nY, lhs x M j ≤ sv w j p) : Pri p → ∃ M, Below w p M ∧ InvV n t r (d + 1) p M := by
  refine vert_step fun u Y a z b => ⟨fun _ => pr_Ed b _, mem_Qk, ⟨Qk w Y (· false), ?_, fun b => by simp only [o.qk, ← ms0.eq_1, o.2 _ b, Pi.one_apply]⟩, fun p k => ?_⟩
  --> u : City n;  Y : ℝ;  a : Y ∈ lamb;  z : ℝ;  b : z ∈ nuX  ⊢ (↑(Qk w Y) fun x => x false) ≥ 1
  · rw [o.qk, ge_iff_le, one_le_div a, FM.pt, lamb_apply, Pi.one_apply, mul_one]; gcongr _ * ?_ + _
    --> ⊢ (↑(lamK KK) fun x => ind (rexp x = Y)) ≤ ∑ i ∈ range nC, (∑ a ∈ range 32, w i a / 2 * atm a false) * ((cmpK KK i).map rexp).pt Y
    rw [lamK, Lev.lam_apply]; unfold FM.pt; /-> ⊢ (∑ i ∈ range nC, cm i * ↑(dg vB (-332) (1 / ↑KK) (392 * KK) (cA i)) fun x => ind (rexp x = Y)) ≤ ∑ i ∈ range nC, … * ↑((cmpK KK i).map rexp) fun x => ind (x = Y) -/ exact sum_le_sum fun i m => mul_le_mul_of_nonneg_right (o.3 i m) (FM.nonneg' _ (by simp))
  --> u : City n;  Y : ℝ;  a : Y ∈ lamb;  z : ℝ;  b : z ∈ nuX;  k : Pri p
  --> ⊢ Hge (fun b => Ed n t r (d + 1) (u, Y, z, b)) p (1 - ↑(Qk w Y) (gP p))
  obtain ⟨M, m, v, s⟩ := h p k
  --> M : ℝ → ℝ;  m : ∀ x ∈ nuX, M x ≤ 1;  v : InvV n t r d p M;  s : ∀ j < nY, lhs x M j ≤ sv w j p
  have R (k) (i : k < nE) : 0 ≤ x * incr k ∧ 0 ≤ 1 - x * incr k := by obtain ⟨_, _⟩ := F_pf.1 k i; /-> left✝ : 0 ≤ incr k;  right✝ : incr k ≤ 1 -/ constructor <;> nlinarith [X.1, X.2]
  have u0 (z) (b : z ∈ nuX) (k) (i : k < nE) : 0 ≤ 1 - (1 - x * incr k) * M z := by obtain ⟨_, _⟩ := R k i; /-> left✝ : 0 ≤ x * incr k;  right✝ : 0 ≤ 1 - x * incr k -/ nlinarith [m z b]
  obtain ⟨ρ, c, e⟩ := Ed_eq n t r (d + 1) u Y
  --> ρ : FM (Om (City n) Cl (Gw n) (Fin n))
  --> c : (ρ.mass + cl01 t * rate Y * ↑inc3 fun e => ind (inY e = Y)) = 1
  --> e : ∀ x ∈ nuX, ∀ (b : Bool) (f : Om (City n) Cl (Gw n) (Fin n) → ℝ), ↑(Ed n t r (d + 1) (u, Y, x, b)) f = ↑ρ f + cl01 t * rate Y * ↑inc3 fun e => ind (inY e = Y) * ↑(nz.bind fun i => (cross r e (x, i) b).bind (hang n t r (d + 1) u)) f
  refine .mono (M := 1 - cl01 t * rate Y * inc3 fun e => ind (inY e = Y) * (1 - (1 - x * incr e.1.k) * M e.2.1)) (fun f => ?_) k (sub_le_sub_left ?_ _)
  --> f : Om (City n) Cl (Gw n) (Fin n) → ℝ
  --> ⊢ p * (1 - p) * (1 - cl01 t * rate Y * ↑inc3 fun e => ind (inY e = Y) * (1 - (1 - x * incr e.1.k) * M e.2.1)) ≤ ((1 - p) * ↑(Ed n t r (d + 1) (u, Y, z, false)) fun x => f x ^ 2) + p * ↑(Ed n t r (d + 1) (u, Y, z, true)) fun ω => (1 - f ω) ^ 2
  · have := mul_le_mul_of_nonneg_left (inc3.mono fun e j => have ⟨j, y, w⟩ := mem_inc3.1 j; have q := (kok.mem_mu _ j).1
      mul_le_mul_of_nonneg_left (hge_bind nz (fun i c => hge_cross (u := u) k w c (v _ (inY_lamb j b c) _ y) (inY_lamb j b c) y (m _ y) (R _ q).1 (R _ q).2 (l _ q)) f)
      (ind_nonneg (inY e = Y))) (mul_nonneg (cl01_mem t).1 (rate_nonneg Y))
    --> this : (cl01 t * rate Y * ↑inc3 fun e => ind (inY e = Y) * (p * (1 - p) * ↑nz fun i => (1 - x * incr e.1.k) * M e.2.1)) ≤ cl01 t * rate Y * ↑inc3 fun e => ind (inY e = Y) * (((1 - p) * ↑((fun b => nz.bind fun x => (cross r e (z, x) b).bind (hang n t r (d + 1) u)) false) fun x => f x ^ 2) + p * ↑((fun b => nz.bind fun x => (cross r e (z, x) b).bind (hang n t r (d + 1) u)) true) fun ω => (1 - f ω) ^ 2)
    simp only [pr_nz.const, mul_add, mul_left_comm (ind _) p, mul_left_comm (ind _) (1 - p), mul_left_comm (ind _) (p * _), FM.add, FM.cmul] at this
    --> this : cl01 t * rate Y * (p * (1 - p) * ↑inc3 fun a => ind (inY a = Y) * ((1 - x * incr a.1.k) * M a.2.1)) ≤ cl01 t * rate Y * ((1 - p) * ↑inc3 fun a => ind (inY a = Y) * ↑(nz.bind fun x => (cross r a (z, x) false).bind (hang n t r (d + 1) u)) fun x => f x ^ 2) + cl01 t * rate Y * (p * ↑inc3 fun a => ind (inY a = Y) * ↑(nz.bind fun x => (cross r a (z, x) true).bind (hang n t r (d + 1) u)) fun ω => (1 - f ω) ^ 2)
    simp only [e z b, mul_one_sub (ind _), FM.sub]
    linear_combination this + hge_const ρ p f - p * (1 - p) * c
  --> ⊢ (cl01 t * rate Y * ↑inc3 fun e => ind (inY e = Y) * (1 - (1 - x * incr e.1.k) * M e.2.1)) ≤ ↑(Qk w Y) (gP p)
  have := rate_nonneg Y; have : 0 < lamb.pt Y := a
  grw [(cl01_mem t).2, one_mul, rate, div_mul_eq_mul_div, o.site k a _ u0 s]
  --> ⊢ ↑NV * lamb.pt Y * ↑(Qk w Y) (gP p) / ((↑NV + 1) * lamb.pt Y) ≤ ↑(Qk w Y) (gP p)
  · field_simp; /-> ⊢ ↑NV * ↑(Qk w Y) (gP p) ≤ ↑(Qk w Y) (gP p) * (↑NV + 1) -/ linarith [(Qk w Y).nonneg fun l m => (gP_nonneg k (mem_Qk l m)).1]
  --> ⊢ 0 ≤ ↑inc3 fun e => ind (inY e = Y) * (1 - (1 - x * incr e.1.k) * M e.2.1)
  · exact inc3.nonneg fun e j => mul_nonneg (ind_nonneg _) (u0 _ (mem_inc3.1 j).2.1 _ (kok.mem_mu _ (mem_inc3.1 j).1).1)
end

end
end

section -- U.Walk


/-! Following a path of references, and the Kesten-Stigum condition at its end. -/
noncomputable section
open Finset Real Numerics Rg St Problem Filter Topology
attribute [local irreducible] FM.pt FM.pi FM.on
abbrev Ref := ℕ → ℕ → ℝ
def Bz (n : ℕ) (s : ℝ) : FM ℕ := .on (range (deg n + 1)) (bz n · s)
def Rw (n : ℕ) (s : ℝ) : Ref := fun i a => Bz n s (rW n · i a)
def Zb (n : ℕ) (s : ℝ) := ∑ v ∈ range (deg n + 1), wu n v * |s| ^ v
def mg (u : ℕ) : ℝ := (min u 1 : ℕ) * 1e-10
lemma mg0 : mg 0 = 0 := by simp [mg]
instance fact02 : Fact (0 < 2) := ⟨two_pos⟩
instance fact12 : Fact (1 < 2) := ⟨one_lt_two⟩
def Maps (x w) (e : ℝ) := ∀ [Par] p M, Pri p → Below w p M → ∀ j < nY, lhs x M j + e ≤ sv w j p
def Reach (x w) := ∀ᶠ d in atTop, ∀ [Par] n [NeZero n] t (r : ℕ → Bool → ℝ), (∀ k < nE, ∀ b, r k b ≤ x * incr k) → ∀ p, Pri p → ∃ M, Below w p M ∧ InvV n t r d p M
variable {w w' : Ref} {W : ℕ → Ref} {p x s : ℝ} {n j : ℕ} {e f : ℕ → ℝ}
lemma mem_Bz {u} (m : u ∈ Bz n s) : u < deg n + 1 := mem_range.1 (FM.mem_on.1 m).1
lemma bz_eq (n u s) : bz n u s = wu n u * |s| ^ u / Zb n s := rfl
lemma Rw_sum (i) (g : ℕ → ℝ) : ∑ a ∈ range 32, Rw n s i a / 2 * g a = Bz n s fun u => ∑ a ∈ range 32, rW n u i a / 2 * g a := by
  simp only [Rw, FM.sum, FM.mulc, FM.divc]
lemma sv_Rw : sv (Rw n s) j p = Bz n s fun u => sv (rW n u) j p := by simp only [sv, Rw, FM.sum, FM.mulc, FM.divc]
lemma at1_pos (a b) : 0 < at1 a b := by unfold at1 lg; /-> ⊢ 0 < if b = 0 then rexp (-(↑(lm a) / 268435456 - 128)) / (1 + rexp (-(↑(lm a) / 268435456 - 128))) else rexp (↑(lm a) / 268435456 - 128) / (1 + rexp (↑(lm a) / 268435456 - 128)) -/ positivity
lemma at0_two {a} (h : ¬a < 2) : at0 a = at1 a := funext fun _ => if_neg (by omega)
lemma ms0_rW (n u i b) : ms0 (rW n u) i b = cm i + rx n u i := by
  have := at1_pos 0 0; have := at1_pos 1 1
  --> this✝ : 0 < at1 0 0;  this : 0 < at1 1 1
  simp only [ms0, atm, show ∀ a b : ℝ, a / 2 * (b * 2) = a * b by intros; /-> a✝ b✝ : ℝ  ⊢ a✝ / 2 * (b✝ * 2) = a✝ * b✝ -/ ring]
  --> ⊢ ∑ a ∈ range 32, rW n u i a * at0 a b.toNat = cm i + rx n u i
  rw [sum_range_succ', sum_range_succ']; /-> ⊢ ∑ k ∈ range 30, rW n u i (k + 1 + 1) * at0 (k + 1 + 1) b.toNat + rW n u i (0 + 1) * at0 (0 + 1) b.toNat + rW n u i 0 * at0 0 b.toNat = cm i + rx n u i -/ cases b <;> simp [rW, at0, add_assoc] <;> field_simp <;> ring
section
variable [FF] [q : Fact (n < 2)]
lemma wu_pos {u} (h : u < deg n + 1) : 0 < wu n u := ((F_deg n q.1).2.2 u h).1
lemma deg_pos : 1 < deg n + 1 := Nat.succ_lt_succ (F_deg n q.1).1
lemma Zb_pos (s) : 0 < Zb n s := sum_pos' (fun u m => mul_nonneg (wu_pos (mem_range.1 m)).le (by simp)) ⟨0, by simp [wu_pos]⟩
lemma bz_nonneg {u} (m : u ∈ range (deg n + 1)) : 0 ≤ bz n u s := div_nonneg (mul_nonneg (wu_pos (mem_range.1 m)).le (by simp)) (Zb_pos s).le
lemma Bz_apply (f) : Bz n s f = ∑ u ∈ range (deg n + 1), bz n u s * f u := FM.on_apply fun _ => bz_nonneg
lemma pr_Bz : (Bz n s).Pr := ⟨by simp [FM.mass, Bz_apply, bz, ← sum_div, ← Zb.eq_1, (Zb_pos s).ne']⟩
@[fun_prop] lemma cont_Zb {f : ℝ → ℝ} (h : Continuous f) : Continuous fun s => f s / Zb n s := h.div (by unfold Zb; fun_prop) (Zb_pos · |>.ne')
@[fun_prop] lemma cont_bz (u) : Continuous (bz n u) := cont_Zb (by fun_prop)
lemma bz_zero (u) : bz n u 0 = if u = 0 then 1 else 0 := by cases u <;> simp [bz, sum_range_succ', (wu_pos _).ne']
lemma ok_rW {u} (h : u < deg n + 1) : RefOK (rW n u) :=
  have r (i m) := F_ref n q.1 u h i (mem_range.1 m)
  ⟨fun i m a k => by linarith [(r i m).2.2 a (mem_range.1 k)], by simp [ms0_rW], fun i m => by simp [ms0_rW, r i m]⟩
lemma ok_Rw : RefOK (Rw n s) := by
  refine ⟨fun i m a k => div_nonneg (FM.nonneg _ fun u l => by linarith [(ok_rW (mem_Bz l)).1 i m a k]) two_pos.le, fun i b => ?_, fun i m => ?_⟩ <;> simp only [ms0, Rw_sum]
  --> i : ℕ;  b : Bool
  --> ⊢ (↑(Bz n s) fun u => ∑ a ∈ range 32, rW n u i a / 2 * atm a b) = ↑(Bz n s) fun u => ∑ a ∈ range 32, rW n u i a / 2 * atm a false
  exacts [FM.congr _ fun u m => (ok_rW (mem_Bz m)).2 i b, pr_Bz.ge fun u l => (ok_rW (mem_Bz l)).3 i m]
lemma mg_pos (h : 0 < s) : 0 < Bz n s mg := (FM.pos_iff _ fun _ => by unfold mg; positivity).2
  ⟨1, FM.mem_on.2 (by simp [bz_eq, Zb_pos, wu_pos deg_pos, h.ne', F_deg n q.1]), by norm_num [mg]⟩
lemma atm_triv {i a} (m : i ∈ range nC) (k : a ∈ range 32) : rW 0 0 i a = 0 ∨ atm a = 1 := (F_ends i (mem_range.1 m) a (mem_range.1 k)).1.symm.imp_right fun h => by
  --> ⊢ atm a = 1
  have e (b) : at1 a b = 1 / 2 := by norm_num [at1, lg, h]
  have := F_con.2.2.2.2.2.2.2
  --> this : at1 0 1 ≤ 1e-50 ∧ at1 1 0 ≤ 1e-50
  ext; rw [atm, at0_two fun _ => by interval_cases a <;> norm_num [e] at this]; /-> x✝ : Bool  ⊢ at1 a x✝.toNat * 2 = 1 x✝ -/ simp [e]
end
lemma RefOK.gP (o : RefOK w) (k : Pri p) (i) : ∑ a ∈ range 32, w i a / 2 * gP p (atm a) = ms0 w i - ∑ a ∈ range 32, w i a / 2 * hP p (atm a) := by
  simp only [_root_.gP, hP, gf_hq k (atm_nonneg _ _) (atm_nonneg _ _), mul_sub, mul_add, sum_sub_distrib, sum_add_distrib, mul_left_comm (_ / (2 : ℝ)), ← mul_sum, ← ms0.eq_1, o.2 i true]; /-> ⊢ p * ms0 w i + (1 - p) * ms0 w i - (p + (1 - p)) ^ 2 * ∑ i_1 ∈ range 32, w i i_1 / 2 * hq p (1 - p) (atm i_1 false) (atm i_1 true) = ms0 w i - ∑ a ∈ range 32, w i a / 2 * hq p (1 - p) (atm a false) (atm a true) -/ ring
lemma RefOK.sv (o : RefOK w) (k : Pri p) (j) : 0 ≤ sv w j p ∧ sv w j p ≤ ∑ i ∈ range nC, ms0 w i * gY j i :=
  ⟨sum_nonneg fun i m => mul_nonneg (sum_nonneg fun a n => mul_nonneg (o.1 i m a n) (gP_nonneg k (atm_nonneg a)).1) (Gs_nonneg ..), sum_le_sum fun i m =>
    mul_le_mul_of_nonneg_right ((o.gP k i).trans_le (sub_le_self _ (sum_nonneg fun a n => mul_nonneg (o.1 i m a n) (gP_nonneg k (atm_nonneg a)).2))) (Gs_nonneg ..)⟩
lemma kern_const (c j x) : kern (fun _ => c) j x = c * kern 1 j x := by simp [kern, mul_sum, mul_comm _ c, mul_assoc]
lemma pri_half : Pri (1 / 2) := by norm_num [Pri]
def Triv (w : Ref) := ∀ i ∈ range nC, ∀ f : Lk → ℝ, ∑ a ∈ range 32, w i a / 2 * f (atm a) = cm i * f 1
lemma triv0 [FF] : Triv (rW 0 0) := fun i m f => by
  --> ⊢ ∑ a ∈ range 32, rW 0 0 i a / 2 * f (atm a) = cm i * f 1
  rw [← add_zero (cm i), ← (F_ref 0 two_pos 0 (by simp) i (mem_range.1 m)).2.1, ← ms0_rW _ _ _ false, ms0, sum_mul]
  --> ⊢ ∑ a ∈ range 32, rW 0 0 i a / 2 * f (atm a) = ∑ i_1 ∈ range 32, rW 0 0 i i_1 / 2 * atm i_1 false * f 1
  exact sum_congr rfl fun a k => by obtain h | h := atm_triv m k <;> simp [h]
lemma Triv.sv (h : Triv w) : sv w j p = 0 := sum_eq_zero fun i m => by rw [h i m]; /-> ⊢ cm i * gP p 1 * gY j i = 0 -/ simp [gP, gf]

section
variable [Par]
lemma lhs_zero {M} : lhs 0 M j = cY * nuX fun z => (1 - M z) * kern 1 j (log z) := by simp only [lhs, zero_mul, sub_zero, one_mul, ← kern_const]
lemma lhs_le (m : j < nY) : (1 + eY) * lhs x 0 j ≤ lamY j := by
  grw [← nuOK.site m, FM.map_apply, lhs, mul_assoc]; gcongr _ * (_ * nuX fun _ => ?_)
  --> ⊢ 0 ≤ 1 + eY
  exacts [by linarith [eY_pos], cY_pos.le, by simp [kern]]
lemma Triv.RS (h : Triv w) (o : RefOK w) : RS w = lamb.map (·, 1) := FM.ext fun f => by
  --> ⊢ ↑(_root_.RS w) f = ↑(lamb.map fun x => (x, 1)) f
  rw [RS_apply, o.app, FM.map_apply, lamb_apply, sum_congr rfl fun i m => h i m fun l => cmpK KK i fun y => f (exp y, l), lamK, Lev.lam_apply]; /-> ⊢ (2 / ↑NV * ∑ i ∈ range nC, cm i * ↑(cmpK KK i) fun y => f (rexp y, 1)) + (1 - 2 / ↑NV * (lam (-332) (1 / ↑KK) (392 * KK)).mass) * f (0, 1) = (2 / ↑NV * ∑ i ∈ range nC, cm i * ↑(dg vB (-332) (1 / ↑KK) (392 * KK) (cA i)) fun x => f (rexp x, 1)) + (1 - 2 / ↑NV * (lam (-332) (1 / ↑KK) (392 * KK)).mass) * f (0, 1) -/ rfl
def chi (w : Ref) (Y : ℝ) := ⨅ p : {p // Pri p}, Qk w Y (gP p) / (p * (1 - p))
lemma chi_le (k : Pri p) (Y) : 0 ≤ chi w Y ∧ chi w Y ≤ Qk w Y (gP p) / (p * (1 - p)) :=
  have (p : {p // Pri p}) := div_nonneg ((Qk w Y).nonneg fun l m => (gP_nonneg p.2 (mem_Qk l m)).1) (mul_pos p.2.1 p.2.2).le
  ⟨iInf_nonneg this, ciInf_le ⟨0, Set.forall_mem_range.2 this⟩ ⟨p, k⟩⟩
lemma chi_der (k : Pri p) {A : Lk} (h : ∀ b, A b ∈ Set.Icc 0 1) (Y) :
    p * (1 - p) * chi w Y * (A false - A true) ^ 2 ≤ Qk w Y fun l => gP p fun b => A b * l false + (1 - A b) * l true := by
  by_cases e : A false = A true
  --> e : A false = A true
  · simp [gP, gf, e]
  --> e : ¬A false = A true
  have a := (den_pos k (h false).1 (h true).1).resolve_left (by grind)
  --> a : 0 < (1 - p) * A false + p * A true
  have b := (den_pos k (sub_nonneg.2 (h false).2) (sub_nonneg.2 (h true).2)).resolve_left (by grind)
  --> b : 0 < (1 - p) * (1 - A false) + p * (1 - A true)
  have := mul_pos k.1 k.2
  --> this : 0 < p * (1 - p)
  grw [(chi_le ⟨b, by linarith⟩ Y).2, ← FM.divc, ← FM.cmul, ← FM.mulc]
  --> ⊢ (↑(Qk w Y) fun a => p * (1 - p) * (gP ((1 - p) * (1 - A false) + p * (1 - A true)) a / (((1 - p) * (1 - A false) + p * (1 - A true)) * (1 - ((1 - p) * (1 - A false) + p * (1 - A true))))) * (A false - A true) ^ 2) ≤ …
  refine FM.mono _ fun l _ => le_of_eq ?_
  --> l : Lk;  x✝ : l ∈ Qk w Y  ⊢ p * (1 - p) * (gP … l / …) * (A false - A true) ^ 2 = …
  rw [gP, gf, mul_div_assoc, mul_div_cancel_left₀ _ (mul_pos b (by linarith)).ne', gP, gf]; /-> ⊢ p * (1 - p) * ((l false - l true) ^ 2 / (… * l false + ((1 - p) * (1 - A false) + p * (1 - A true)) * l true)) * (A false - A true) ^ 2 = p * (1 - p) * (A false * l false + (1 - A false) * l true - (A true * l false + (1 - A true) * l true)) ^ 2 / ((1 - p) * (A false * l false + (1 - A false) * l true) + p * (A true * l false + (1 - A true) * l true)) -/ ring
lemma single_le (k : Pri p) {K : ℝ → ℝ} (K0 : ∀ x, 0 ≤ K x) :
    p * (1 - p) * lamb (fun Y => chi w Y * dn K Y) ≤ outp (inp2 (RQ w) * inp2 (lamb.map (·, 1)) ^ (NV - 1)) (KG K p) := by
  simp only [dn, FM.prod_apply, ← FM.cmul, FM.swap lamb idx]
  --> ⊢ (↑idx fun a => ↑lamb fun a_1 => ↑cxs fun a_2 => p * (1 - p) * (chi w a_1 * (der (turn a_2 a_1 a) a ^ 2 * K (XX (turn a_2 a_1 a))))) ≤ …
  refine pr_idx.le fun i _ => ?_
  --> i : Fin NV;  x✝ : i ∈ idx
  --> ⊢ (↑lamb fun a => ↑cxs fun a_1 => p * (1 - p) * (chi w a * (der (turn a_1 a i) i ^ 2 * K (XX (turn a_1 a i))))) ≤ …
  let F (Y c e v) := Qk w Y fun l => KG K p (X c (DM * (itS (e, Y) * v)), lik c (it2 e (Y, l) * (v, v)))
  have e (y : _ → Sl) (s) : ∏ k ∈ univ \ {i}, itS (Function.update y i s k) = ∏ k ∈ univ \ {i}, itS (y k) := prod_congr rfl (by simp +contextual)
  refine (lamb.mono fun Y a => cxs.mono (g := fun c => F Y (c.2 i).1 c.1 (∏ k ∈ univ \ {i}, itS (c.2 k))) fun c m => ?_).trans_eq ?_
  --> Y : ℝ;  a : Y ∈ lamb;  c : Cx;  m : c ∈ cxs
  --> ⊢ p * (1 - p) * (chi w Y * (der (turn c Y i) i ^ 2 * K (XX (turn c Y i)))) ≤ F Y (c.2 i).1 c.1 (∏ k ∈ univ \ {i}, itS (c.2 k))
  · replace m := mem_turn m a i
    --> m : turn c Y i ∈ cxs
    grw [← mul_assoc, ← mul_assoc, der, chi_der k (pin_mem m i), ← FM.mulc]
    swap; /-> ⊢ 0 ≤ K (XX (turn c Y i)) -/ exact K0 _
    --> ⊢ (↑(Qk w Y) fun a => (gP p fun b => pin (turn c Y i) i b * a false + (1 - pin (turn c Y i) i b) * a true) * K (XX (turn c Y i))) ≤ …
    have s : stS (turn c Y i).2 = (DM * ∏ k ∈ univ \ {i}, itS (c.2 k)) * it c.1 1 Y := by
      rw [stS, ← prod_sdiff (subset_univ {i}), turn, e]; /-> ⊢ DM * ((∏ k ∈ univ \ {i}, itS (c.2 k)) * ∏ x ∈ {i}, itS (((c.2 i).1, Function.update c.2 i (c.1, Y)).2 x)) = … -/ simp [itS, mul_assoc]
    have z := (rng_st (mem_cxs.1 m)).sp.zz (c.2 i).1
    --> z : ∀ (b : Bool), 0 < (zz (c.2 i).1 b) (stS (turn c Y i).2)
    simp only [pin, XX, s] at z ⊢; simp only [turn, e]
    --> z : ∀ (b : Bool), 0 < (zz (c.2 i).1 b) ((DM * ∏ k ∈ univ \ {i}, itS (c.2 k)) * it c.1 1 Y)
    --> ⊢ (↑(Qk w Y) fun a => (gP p fun b => (zz (c.2 i).1 b) (DM * ∏ k ∈ univ \ {i}, itS (c.2 k)) / (zz (c.2 i).1 b) ((DM * ∏ k ∈ univ \ {i}, itS (c.2 k)) * it c.1 1 Y) * a false + (1 - (zz (c.2 i).1 b) (DM * ∏ k ∈ univ \ {i}, itS (c.2 k)) / (zz (c.2 i).1 b) ((DM * ∏ k ∈ univ \ {i}, itS (c.2 k)) * it c.1 1 Y)) * a true) * K (X (c.2 i).1 ((DM * ∏ k ∈ univ \ {i}, itS (c.2 k)) * it c.1 1 Y))) ≤ …
    generalize ∏ k ∈ univ \ {i}, itS (c.2 k) = v at z
    --> v : Rg;  z : ∀ (b : Bool), 0 < (zz (c.2 i).1 b) (DM * v * it c.1 1 Y)
    --> ⊢ (↑(Qk w Y) fun a => (gP p fun b => (zz (c.2 i).1 b) (DM * v) / (zz (c.2 i).1 b) (DM * v * it c.1 1 Y) * a false + (1 - (zz (c.2 i).1 b) (DM * v) / (zz (c.2 i).1 b) (DM * v * it c.1 1 Y)) * a true) * K (X (c.2 i).1 (DM * v * it c.1 1 Y))) ≤ F Y (c.2 i).1 c.1 v
    refine FM.mono _ fun l _ => le_of_eq ((mul_comm ..).trans (congrArg₂ (fun v l => K (X (c.2 i).1 v) * gP p l) (by rw [itS]; ring) (funext fun b => ?_)))
    --> l : Lk;  x✝ : l ∈ Qk w Y;  b : Bool
    --> ⊢ … * l false + … * l true = (X (c.2 i).1 (DM * (itS (c.1, Y) * v)), lik (c.2 i).1 (it2 c.1 (Y, l) * (v, v))).2 b
    specialize z b
    --> z : 0 < (zz (c.2 i).1 b) (DM * v * it c.1 1 Y)
    simp only [lik, mul_comm _ (v, v), it2, Prod.mk_mul_mk, itS, itL, ← mul_assoc]; rw [zz_it _ _ _ _ (l _)]; field_simp; rw [zz_it]; /-> ⊢ (zz (c.2 i).1 b) (DM * v) * l false + ((zz (c.2 i).1 b) (DM * v) * 1 + (zz (c.2 i).1 b) (DM * v * it c.1 0 1) * Y - (zz (c.2 i).1 b) (DM * v)) * l true = (zz (c.2 i).1 b) (DM * v) * l false + l true * (zz (c.2 i).1 b) (DM * v * it c.1 0 1) * Y -/ ring
  --> ⊢ (↑lamb fun Y => ↑cxs fun c => F Y (c.2 i).1 c.1 (∏ k ∈ univ \ {i}, itS (c.2 k))) = …
  rw [show inp2 (lamb.map (·, 1)) = (sls.map itS).map ((MonoidHom.id _).prod (.id _)) by ext; /-> f✝ : Rg × Rg → ℝ  ⊢ ↑(inp2 (lamb.map fun x => (x, 1))) f✝ = ↑((sls.map itS).map ⇑((MonoidHom.id Rg).prod (MonoidHom.id Rg))) f✝ -/ simp [inp2, sls, it2, itS, itL]]
  --> ⊢ … = ↑(outp (inp2 (RQ w) * (sls.map itS).map ⇑((MonoidHom.id Rg).prod (MonoidHom.id Rg)) ^ (NV - 1))) (KG K p)
  simp only [outp, inp2, RQ, FM.bind_apply, FM.map_apply, FM.mul_apply, FM.pow_hom, FM.swap coin lamb, FM.swap (Qk ..), cxs, FM.prod_apply]
  --> ⊢ (↑lamb fun Y => ↑coin fun a => ↑(FM.pi fun x => sls) fun b => F Y (b i).1 a (∏ x ∈ univ \ {i}, itS (b x))) = ↑lamb fun b => ↑coin fun a => ↑coin fun a_1 => ↑(sls.map itS ^ (NV - 1)) fun b_1 => ↑(Qk w b) fun a_2 => KG K p (X a (DM * (it2 a_1 (b, a_2) * … b_1).1), lik a (it2 a_1 (b, a_2) * ((MonoidHom.id Rg).prod (MonoidHom.id Rg)) b_1))
  refine lamb.congr' fun Y => .trans (coin.congr' fun b => ?_) (FM.swap ..)
  --> Y : ℝ;  b : Bool
  --> ⊢ (↑(FM.pi fun x => sls) fun b_1 => F Y (b_1 i).1 b (∏ x ∈ univ \ {i}, itS (b_1 x))) = ↑coin fun b_1 => ↑(sls.map itS ^ (NV - 1)) fun b_2 => ↑(Qk w Y) fun a => KG K p (X b_1 (DM * (it2 b (Y, a) * … b_2).1), lik b_1 (it2 b (Y, a) * … b_2))
  rw [FM.resample i pr_sls, FM.swap]; simp only [e, Function.update_self, FM.pi_monoid (fun _ => pr_sls) (fun _ => itS) _ (F _ _ _), prod_const, card_univ_diff]
  --> ⊢ (↑sls fun b_1 => ↑(sls.map itS ^ (Fintype.card (Fin NV) - #{i})) (F Y b_1.1 b)) = …
  nth_rw 1 [sls]; simp [pr_lamb.const]; /-> ⊢ (↑coin fun a => ↑(sls.map itS ^ (NV - 1)) (F Y a b)) = ↑coin fun b_1 => ↑(sls.map itS ^ (NV - 1)) fun b_2 => ↑(Qk w Y) fun a => KG K p (X b_1 (DM * ((it2 b (Y, a)).1 * b_2)), lik b_1 (it2 b (Y, a) * (b_2, b_2))) -/ rfl
def gam (w : Ref) (x : ℝ) := cxs.cond XX x fun c => NV * idx fun i => chi w (c.2 i).2 * der c i ^ 2
lemma gam_nonneg (w x) : 0 ≤ gam w x := FM.nonneg' _ fun _ => mul_nonneg NV_pos.le (FM.nonneg' _ fun _ => mul_nonneg (chi_le pri_half _).1 (sq_nonneg _))
lemma gam_eq (K : ℝ → ℝ) : nuX (fun x => K x * gam w x) = NV * lamb fun Y => chi w Y * dn K Y := by
  simp only [gam, dn, FM.prod_apply, ← FM.cmul, nuX, FM.bind_cond, FM.swap _ idx]
  --> ⊢ (↑idx fun b => ↑cxs fun a => K (XX a) * (↑NV * (chi w (a.2 b).2 * der a b ^ 2))) = ↑idx fun a => ↑lamb fun a_1 => ↑cxs fun a_2 => ↑NV * (chi w a_1 * (der (turn a_2 a_1 a) a ^ 2 * K (XX (turn a_2 a_1 a))))
  refine idx.congr' fun i => ?_
  --> i : Fin NV
  --> ⊢ (↑cxs fun a => K (XX a) * (↑NV * (chi w (a.2 i).2 * der a i ^ 2))) = ↑lamb fun a => ↑cxs fun a_1 => ↑NV * (chi w a * (der (turn a_1 a i) i ^ 2 * K (XX (turn a_1 a i))))
  rw [← pr_lamb.const (cxs _), ← cxs_turn i]; /-> ⊢ (↑lamb fun Y => ↑cxs fun c => K (XX (turn c Y i)) * (↑NV * (chi w ((turn c Y i).2 i).2 * der (turn c Y i) i ^ 2))) = … -/ exact FM.congr' _ fun _ => FM.congr' _ fun _ => by simp [turn]; /-> x✝¹ : ℝ;  x✝ : Cx  ⊢ K (XX ((x✝.2 i).1, Function.update x✝.2 i (x✝.1, x✝¹))) * (↑NV * (chi w x✝¹ * der ((x✝.2 i).1, Function.update x✝.2 i (x✝.1, x✝¹)) i ^ 2)) = ↑NV * (chi w x✝¹ * (der ((x✝.2 i).1, Function.update x✝.2 i (x✝.1, x✝¹)) i ^ 2 * K (XX ((x✝.2 i).1, Function.update x✝.2 i (x✝.1, x✝¹))))) -/ ring
lemma below_gam (s) (k : Pri p) {K : ℝ → ℝ} (K0 : ∀ x, 0 ≤ K x) :
    bz 0 1 s * bz 0 0 s ^ (NV - 1) * (p * (1 - p)) * nuX (fun x => K x * gam (rW 0 1) x) ≤ outp (inp2 (RS (Rw 0 s)) ^ NV) (KG K p) := by
  have b (u) (h : u ≤ 1 := by simp) : 0 ≤ bz 0 u s := bz_nonneg (mem_range.2 (h.trans_lt deg_pos))
  have A : bz 0 1 s • inp2 (RQ (rW 0 1)) + bz 0 0 s • inp2 (lamb.map (·, 1)) ≤ inp2 (RS (Rw 0 s)) := fun f z => by
    --> f : Rg × Rg → ℝ;  z : ∀ (a : Rg × Rg), 0 ≤ f a
    --> ⊢ ↑(bz 0 1 s • inp2 (RQ (rW 0 1)) + bz 0 0 s • inp2 (lamb.map fun x => (x, 1))) f ≤ ↑(inp2 (RS (Rw 0 s))) f
    have (f : ℝ × Lk → ℝ) : RS (Rw 0 s) f = Bz 0 s fun u => RS (rW 0 u) f := by
      rw [(Bz 0 s).congr fun u m => by rw [RS_apply, (ok_rW (mem_Bz m)).app], FM.add, FM.cmul, FM.sum, pr_Bz.const]; /-> ⊢ ↑(RS (Rw 0 s)) f = (2 / ↑NV * ∑ i ∈ range nC, ↑(Bz 0 s) fun u => ∑ a ∈ range 32, rW 0 u i a / 2 * ↑(cmpK KK i) fun y => f (rexp y, atm a)) + (1 - 2 / ↑NV * (lamK KK).mass) * f (0, 1) -/ simp only [RS_apply, ok_Rw.app, Rw_sum]
    rw [FM.add_apply, FM.smul_apply (b 1), FM.smul_apply (b 0), ← triv0.RS (ok_rW (by simp))]
    --> ⊢ bz 0 1 s * ↑(inp2 (RQ (rW 0 1))) f + bz 0 0 s * ↑(inp2 (RS (rW 0 0))) f ≤ ↑(inp2 (RS (Rw 0 s))) f
    simp only [inp2, FM.bind_apply, FM.map_apply, ← coin.cmul, ← FM.add, this, Bz_apply]
    --> ⊢ (↑coin fun a => (bz 0 1 s * ↑(RQ (rW 0 1)) fun a_1 => f (it2 a a_1)) + bz 0 0 s * ↑(RS (rW 0 0)) fun a_1 => f (it2 a a_1)) ≤ ↑coin fun a => ∑ u ∈ range (deg 0 + 1), bz 0 u s * ↑(RS (rW 0 u)) fun a_1 => f (it2 a a_1)
    exact coin.mono fun _ _ => le_trans' (add_le_sum (i := 1) (j := 0) (fun _ m => mul_nonneg (bz_nonneg m) (FM.nonneg' _ fun _ => z _)) (mem_range.2 deg_pos) (by simp) one_ne_zero)
      (add_le_add_left (mul_le_mul_of_nonneg_left (RQ_le _ fun _ => z _) (b 1)) _)
  have B (a b : FM (Rg × Rg)) : a * b ^ (NV - 1) * NV ≤ (a + b) ^ NV := fun f z => by
    --> a b : FM (Rg × Rg);  f : Rg × Rg → ℝ;  z : ∀ (a : Rg × Rg), 0 ≤ f a
    --> ⊢ ↑(a * b ^ (NV - 1) * ↑NV) f ≤ ↑((a + b) ^ NV) f
    rw [add_pow, FM.sum_apply]; /-> ⊢ ↑(a * b ^ (NV - 1) * ↑NV) f ≤ ∑ i ∈ range (NV + 1), ↑(a ^ i * b ^ (NV - i) * ↑(NV.choose i)) f -/ exact le_trans (by simp) (single_le_sum (fun _ _ => FM.nonneg' _ z) (a := 1) (by simpa using NV_pos))
  refine le_trans ?_ (outp_le ((B _ _).trans (pow_le_pow_left' A _)) (pow_mem (inp2_mem mem_RS) _) K0 k)
  --> ⊢ … ≤ ↑(outp (bz 0 1 s • inp2 (RQ (rW 0 1)) * (bz 0 0 s • inp2 (lamb.map fun x => (x, 1))) ^ (NV - 1) * ↑NV)) (KG K p)
  have := mul_le_mul_of_nonneg_left (single_le (w := rW 0 1) k K0) (mul_nonneg NV_pos.le (mul_nonneg (b 1) (pow_nonneg (b 0) (NV - 1))))
  --> this : ↑NV * (bz 0 1 s * bz 0 0 s ^ (NV - 1)) * (p * (1 - p) * ↑lamb fun Y => chi (rW 0 1) Y * dn K Y) ≤ ↑NV * (bz 0 1 s * bz 0 0 s ^ (NV - 1)) * ↑(outp (inp2 (RQ (rW 0 1)) * inp2 (lamb.map fun x => (x, 1)) ^ (NV - 1))) (KG K p)
  simp only [outp, FM.bind_apply, FM.map_apply, FM.natCast_mul_apply] at this ⊢
  --> this : … ≤ … * ↑coin fun a => ↑… fun a_1 => KG K p (X a (DM * a_1.1), lik a a_1)
  --> ⊢ … ≤ ↑coin fun a => ↑NV * ↑(bz 0 1 s • inp2 (RQ (rW 0 1)) * …) fun a_1 => KG K p (X a (DM * a_1.1), lik a a_1)
  simp only [FM.mul_apply, FM.smul_pow_apply (b 0), FM.smul_apply (b 1), FM.cmul, gam_eq] at this ⊢; /-> this : … ≤ … * ↑coin fun a => ↑(inp2 (RQ (rW 0 1))) fun a_1 => ↑(inp2 (lamb.map fun x => (x, 1)) ^ (NV - 1)) fun b => KG K p (X a (DM * (a_1 * b).1), lik a (a_1 * b))  ⊢ … * (↑NV * ↑lamb fun Y => chi (rW 0 1) Y * dn K Y) ≤ ↑NV * (bz 0 1 s * (bz 0 0 s ^ (NV - 1) * ↑coin fun a => ↑(inp2 (RQ (rW 0 1))) fun a_1 => ↑(inp2 (lamb.map fun x => (x, 1)) ^ (NV - 1)) fun b => KG K p (X a (DM * (a_1 * b).1), lik a (a_1 * b)))) -/ linarith
lemma linear (h : ∀ s, Maps 0 (Rw 0 s) (Bz 0 s mg)) (k : Pri p) (l : j < nY) :
    cY * (p * (1 - p)) * nuX (fun x => gam (rW 0 1) x * kern 1 j (log x)) + mg 1 ≤ sv (rW 0 1) j p := by
  let c (s) := bz 0 1 s * bz 0 0 s ^ (NV - 1) * (p * (1 - p))
  have T {f : ℝ → ℝ} (h : Continuous f) := (h.tendsto 0).mono_left (y := 𝓝[>] 0) inf_le_left
  --> T : ∀ {f : ℝ → ℝ}, Continuous f → Tendsto f (𝓝[>] 0) (𝓝 (f 0))
  have := le_of_tendsto_of_tendsto (T (f := fun s => cY * (wu 0 1 * bz 0 0 s ^ (NV - 1) * (p * (1 - p)) * nuX fun x => gam (rW 0 1) x * kern 1 j (log x))) (by fun_prop))
    (T (f := fun s => ∑ u ∈ range (deg 0), s ^ u * wu 0 (u + 1) * (sv (rW 0 (u + 1)) j p - mg (u + 1))) (by fun_prop)) ?_
  --> this : cY * (wu 0 1 * bz 0 0 0 ^ (NV - 1) * (p * (1 - p)) * ↑nuX fun x => gam (rW 0 1) x * kern 1 j (log x)) ≤ ∑ u ∈ range (deg 0), 0 ^ u * wu 0 (u + 1) * (sv (rW 0 (u + 1)) j p - mg (u + 1))
  · simp [bz_zero, zero_pow_eq, F_deg 0 two_pos] at this; /-> this : cY * (wu 0 1 * (p * (1 - p)) * …) ≤ wu 0 1 * (sv (rW 0 1) j p - mg 1) -/ nlinarith only [this, wu_pos (n := 0) deg_pos]
  --> ⊢ (fun s => cY * (wu 0 1 * bz 0 0 s ^ (NV - 1) * (p * (1 - p)) * …)) ≤ᶠ[𝓝[>] 0] fun s => ∑ u ∈ range (deg 0), s ^ u * wu 0 (u + 1) * (sv (rW 0 (u + 1)) j p - mg (u + 1))
  filter_upwards [Ioo_mem_nhdsGT one_pos, nuX.supp.eventually_all.2 fun x _ => (T (f := (c · * gam (rW 0 1) x)) (by unfold c; fun_prop)).eventually_le_const (u := 1) (by simp [c, bz])] with s a b
  --> s : ℝ;  a : s ∈ Set.Ioo 0 1;  b : ∀ i ∈ nuX.supp, c s * gam (rW 0 1) i ≤ 1
  --> ⊢ cY * (wu 0 1 * bz 0 0 s ^ (NV - 1) * (p * (1 - p)) * ↑nuX fun x => gam (rW 0 1) x * kern 1 j (log x)) ≤ ∑ u ∈ range (deg 0), s ^ u * wu 0 (u + 1) * (sv (rW 0 (u + 1)) j p - mg (u + 1))
  have z := Zb_pos (n := 0) s
  --> z : 0 < Zb 0 s
  have := h s p (1 - c s * gam (rW 0 1) ·) k ⟨fun x m => ⟨sub_nonneg.2 (b x (by simpa)), sub_le_self _ (by
    --> x : ℝ;  m : x ∈ nuX  ⊢ 0 ≤ c s * gam (rW 0 1) x
    have := wu_pos (n := 0) deg_pos; have := wu_pos (n := 0) (Nat.succ_pos _); have := gam_nonneg (rW 0 1) x; cases k; simp only [c, bz_eq]; /-> this✝¹ : 0 < wu 0 1;  this✝ : 0 < wu 0 0;  this : 0 ≤ gam (rW 0 1) x;  left✝ : 0 < p;  right✝ : 0 < 1 - p  ⊢ 0 ≤ wu 0 1 * |s| ^ 1 / Zb 0 s * (wu 0 0 * |s| ^ 0 / Zb 0 s) ^ (NV - 1) * (p * (1 - p)) * gam (rW 0 1) x -/ positivity)⟩,
    fun K z => by simpa only [sub_sub_cancel, mul_left_comm (K _), FM.cmul] using below_gam s k z⟩ j l
  --> this : lhs 0 (fun x => 1 - c s * gam (rW 0 1) x) j + ↑(Bz 0 s) mg ≤ sv (Rw 0 s) j p
  rw [← le_sub_iff_add_le, sv_Rw, ← FM.sub, Bz_apply, sum_range_succ', triv0.sv, mg0, sub_self, mul_zero, add_zero, lhs_zero] at this
  --> this : (cY * ↑nuX fun z => (1 - (1 - c s * gam (rW 0 1) z)) * kern 1 j (log z)) ≤ ∑ k ∈ range (deg 0), bz 0 (k + 1) s * (sv (rW 0 (k + 1)) j p - mg (k + 1))
  refine le_of_mul_le_mul_left (le_of_eq_of_le ?_ (this.trans_eq ?_)) (div_pos a.1 z)
  --> ⊢ s / Zb 0 s * (cY * …) = cY * ↑nuX fun z => (1 - (1 - c s * gam (rW 0 1) z)) * kern 1 j (log z)
  · simp only [sub_sub_cancel, mul_assoc, FM.cmul, c, bz_eq 0 1, abs_of_pos a.1]; /-> ⊢ s / Zb 0 s * (cY * (wu 0 1 * (bz 0 0 s ^ (NV - 1) * (p * ((1 - p) * …))))) = cY * (wu 0 1 * s ^ 1 / Zb 0 s * (bz 0 0 s ^ (NV - 1) * (p * ((1 - p) * ↑nuX fun a => gam (rW 0 1) a * kern 1 j (log a))))) -/ ring
  --> ⊢ ∑ k ∈ range (deg 0), bz 0 (k + 1) s * (sv (rW 0 (k + 1)) j p - mg (k + 1)) = s / Zb 0 s * …
  · rw [mul_sum]; congr! 1; rw [bz_eq, abs_of_pos a.1]; /-> a✝ : x✝ ∈ range (deg 0)  ⊢ wu 0 (x✝ + 1) * s ^ (x✝ + 1) / Zb 0 s * (sv (rW 0 (x✝ + 1)) j p - mg (x✝ + 1)) = s / Zb 0 s * (s ^ x✝ * wu 0 (x✝ + 1) * (sv (rW 0 (x✝ + 1)) j p - mg (x✝ + 1))) -/ ring
end

variable [FF]
lemma reach_of (o : RefOK w) (X : x ∈ Set.Icc 0 1) (h : Reach x w') (l : ∀ [Par] p M, Pri p → Below w' p M → ∀ j < nY, lhs x M j ≤ sv w j p) : Reach x w := by
  rw [Reach, ← map_add_atTop_eq_nat 1, eventually_map]
  --> ⊢ ∀ᶠ (a : ℕ) in atTop, ∀ [inst : Par] (n : ℕ) [NeZero n] (t : ℝ) (r : ℕ → Bool → ℝ), (∀ k < nE, ∀ (b : Bool), r k b ≤ x * incr k) → ∀ (p : ℝ), Pri p → ∃ M, Below w p M ∧ InvV n t r (a + 1) p M
  exact h.mono fun d h _ n _ t r a _ => de_step o X a fun p k => (h n t r a p k).imp fun M b => ⟨(b.1.1 · · |>.2), b.2, l p M k b.1⟩
lemma reach_seed (o : RefOK w) (X : x ∈ Set.Icc 0 1) (l : ∀ p j, Pri p → lamY j ≤ (1 + eY) * sv w j p) : Reach x w := by
  rw [Reach, ← map_add_atTop_eq_nat 1, eventually_map]
  --> ⊢ ∀ᶠ (a : ℕ) in atTop, ∀ [inst : Par] (n : ℕ) [NeZero n] (t : ℝ) (r : ℕ → Bool → ℝ), (∀ k < nE, ∀ (b : Bool), r k b ≤ x * incr k) → ∀ (p : ℝ), Pri p → ∃ M, Below w p M ∧ InvV n t r (a + 1) p M
  exact .of_forall fun d _ n _ t r a _ => de_step o X a fun p k => ⟨0, by simp, fun _ _ _ _ => hge_zero k, fun j m =>
    le_of_mul_le_mul_left ((lhs_le m).trans (l p j k)) (by linarith [eY_pos])⟩
lemma walk (X : x ∈ Set.Icc 0 1) [Fact (n < 2)] {a} (a0 : 0 < a) (h : ∀ s ≥ a, Maps x (Rw n s) (Bz n s mg))
    {t} (m : a ≤ s) (k : a ≤ t) : Reach x (Rw n s) → Reach x (Rw n t) := by
  let D (s t j) := ∑ u ∈ range (deg n + 1), |bz n u s - bz n u t| * ∑ i ∈ range nC, ms0 (rW n u) i * gY j i - Bz n s mg
  have {s t} (m : a ≤ s) (k : a ≤ t) (l : ∀ j ∈ range nY, D s t j ≤ 0) (r : Reach x (Rw n s)) : Reach x (Rw n t) :=
    reach_of ok_Rw X r fun p M k b j i => by
      --> m✝ : a ≤ s✝;  k✝¹ : a ≤ t✝;  l : ∀ j ∈ range nY, D s t j ≤ 0;  r : Reach x (Rw n s);  p : ℝ
      --> M : ℝ → ℝ;  k : Pri p;  b : Below (Rw n s) p M;  j : ℕ;  i : j < nY  ⊢ lhs x M j ≤ sv (Rw n t) j p
      grw [le_sub_iff_add_le.2 (h s m p M k b j i), ← sub_nonpos.1 (l j (mem_range.2 i)), sv_Rw, sv_Rw, sub_le_comm, Bz_apply, Bz_apply, ← sum_sub_distrib]
      --> ⊢ ∑ x ∈ range (deg n + 1), (bz n x s * sv (rW n x) j p - bz n x t * sv (rW n x) j p) ≤ ∑ u ∈ range (deg n + 1), |bz n u s - bz n u t| * ∑ i ∈ range nC, ms0 (rW n u) i * gY j i
      gcongr with u m; obtain ⟨_, b⟩ := (ok_rW (mem_range.1 m)).sv k j; /-> u : ℕ;  m : u ∈ range (deg n + 1);  left✝ : 0 ≤ sv (rW n u) j p;  b : sv (rW n u) j p ≤ ∑ i ∈ range nC, ms0 (rW n u) i * gY j i  ⊢ bz n u s * sv (rW n u) j p - bz n u t * sv (rW n u) j p ≤ … -/ grw [← b, ← le_abs_self, sub_mul]
  refine isPreconnected_Ici.induction₂' (fun s t => Reach x (Rw n s) → Reach x (Rw n t)) (fun s m => ?_) (by clear * -; tauto) m k
  --> m✝ : a ≤ s✝;  m : s ∈ Set.Ici a
  --> ⊢ ∀ᶠ (y : ℝ) in 𝓝[Set.Ici a] s, (Reach x (Rw n s) → Reach x (Rw n y)) ∧ (Reach x (Rw n y) → Reach x (Rw n s))
  filter_upwards [self_mem_nhdsWithin, (range nY).eventually_all.2 fun j _ => ((Continuous.tendsto (f := fun t => max (D s t j) (D t s j)) (by simp only [D, Bz_apply]; fun_prop) s).mono_left
    inf_le_left).eventually_le_const (u := 0) (by simp [D, mg_pos (a0.trans_le m)])] with t k l
  --> k✝ : a ≤ t✝;  k : t ∈ Set.Ici a;  l : ∀ i ∈ range nY, max (D s t i) (D t s i) ≤ 0
  --> ⊢ (Reach x (Rw n s) → Reach x (Rw n t)) ∧ (Reach x (Rw n t) → Reach x (Rw n s))
  exact ⟨this m k (le_of_max_le_left <| l · ·), this k m (le_of_max_le_right <| l · ·)⟩
lemma kern_ge : ∃ C > 0, ∀ [Par] (g : ℝ → ℝ), (∀ x ∈ nuX, 0 ≤ g x) → nuX g ≤ C * (cY * nuX fun x => g x * kern 1 0 (log x)) := by
  obtain ⟨-, -, -, -, a, -, b⟩ := F_pf
  --> a : 0 < nE;  b : 0 < eW 0
  have := cY_pos; have := Gs_pos F_var.1 (|ys (ek 0)| + 300)
  --> this✝ : 0 < cY;  this : 0 < Gs vK (|ys (ek 0)| + 300)
  refine ⟨(cY * (eW 0 * Gs vK (|ys (ek 0)| + 300)))⁻¹, by positivity, fun g h => ?_⟩
  --> g : ℝ → ℝ;  h : ∀ x ∈ nuX, 0 ≤ g x
  --> ⊢ ↑nuX g ≤ (cY * (eW 0 * Gs vK (|ys (ek 0)| + 300)))⁻¹ * (cY * ↑nuX fun x => g x * kern 1 0 (log x))
  simp only [← FM.cmul]; refine nuX.mono fun x m => ?_
  --> x : ℝ;  m : x ∈ nuX
  --> ⊢ g x ≤ (cY * (eW 0 * Gs vK (|ys (ek 0)| + 300)))⁻¹ * (cY * (g x * kern 1 0 (log x)))
  have := h x m; obtain ⟨-, c, d⟩ := mem_nuX x m
  --> this : 0 ≤ g x;  c : -272 ≤ log x;  d : log x ≤ 32
  grw [kern, ← single_le_sum (fun k m => by have := em_nonneg m; simp only [Pi.one_apply]; positivity) (mem_range.2 a), zero_add,
    ← Gs_anti F_var.1 (s := _ - log x) (t := |ys (ek 0)| + 300) (sq_le_sq.2 (by clear * - c d; grind)), Pi.one_apply]
  --> ⊢ g x ≤ (cY * (eW 0 * Gs vK (|ys (ek 0)| + 300)))⁻¹ * (cY * (g x * (eW 0 * 1 * Gs vK (|ys (ek 0)| + 300))))
  exacts [by field_simp; rfl, by simp [b.le]]
structure Quiet : Prop where
  ks : ∃ C, ∀ [Par], KS C
  nr : ∀ ε > 0, ∀ᶠ d in atTop, ∀ [Par] n [NeZero n] t, ∃ M, nuX (1 - M ·) ≤ ε ∧ InvV n t 0 d (1 / 2) M
theorem quiet (h : ∀ s, Maps 0 (Rw 0 s) (Bz 0 s mg))
    (r : ∀ s ∈ Set.Ioo 0 1, Reach 0 (Rw 0 s)) : Quiet := by
  obtain ⟨C, C0, c⟩ := kern_ge
  --> C : ℝ;  C0 : C > 0
  --> c : ∀ [inst : Par] (g : ℝ → ℝ), (∀ x ∈ nuX, 0 ≤ g x) → ↑nuX g ≤ C * (cY * ↑nuX fun x => g x * kern 1 0 (log x))
  have y := F_pf.2.2.2.2.2.1; have := cY_pos; have := F_em.2; have e1 : 0 < mg 1 := by norm_num [mg]
  --> y : 0 < nY;  this✝ : 0 < cY;  this : 0 < wS
  refine ⟨⟨cY * wS / mg 1 * (C * (4 * sv (rW 0 1) 0 (1 / 2))) + 1, ?_⟩, fun ε p => ?_⟩; swap
  --> ε : ℝ;  p : ε > 0
  --> ⊢ ∀ᶠ (d : ℕ) in atTop, ∀ [inst : Par] (n : ℕ) [NeZero n] (t : ℝ), ∃ M, (↑nuX fun x => 1 - M x) ≤ ε ∧ InvV n t 0 d (1 / 2) M
  · obtain ⟨s, a, b⟩ := ((((Continuous.tendsto (f := fun s => C * (sv (Rw 0 s) 0 (1 / 2) - Bz 0 s mg)) (by simp only [sv_Rw, Bz_apply]; fun_prop) 0).mono_left
      (y := 𝓝[>] 0) inf_le_left).eventually_le_const (u := ε) (by simp [sv_Rw, Bz_apply, bz_zero, triv0.sv, mg0, p])).and (Ioo_mem_nhdsGT one_pos)).exists
    --> s : ℝ;  a : C * (sv (Rw 0 s) 0 (1 / 2) - ↑(Bz 0 s) mg) ≤ ε;  b : 0 < s ∧ s < 1
    exact (r s b).mono fun d l _ n _ t => (l n t 0 (by simp) _ pri_half).imp fun M k => ⟨by
      --> d : ℕ
      --> l : ∀ [inst : Par] (n : ℕ) [NeZero n] (t : ℝ) (r : ℕ → Bool → ℝ), (∀ k < nE, ∀ (b : Bool), r k b ≤ 0 * incr k) → ∀ (p : ℝ), Pri p → ∃ M, Below (Rw 0 s) p M ∧ InvV n t r d p M
      --> x✝¹ : Par;  n : ℕ;  x✝ : NeZero n;  t : ℝ;  M : ℝ → ℝ
      --> k : Below (Rw 0 s) (1 / 2) M ∧ InvV n t 0 d (1 / 2) M  ⊢ (↑nuX fun x => 1 - M x) ≤ ε
      grw [c _ fun x m => sub_nonneg.2 (k.1.1 x m).2, ← lhs_zero, ← a, ← h s _ M pri_half k.1 0 y, add_sub_cancel_right], k.2⟩
  --> ⊢ ∀ [inst : Par], KS (cY * wS / mg 1 * (C * (4 * sv (rW 0 1) 0 (1 / 2))) + 1)
  intro
  have g := gam_nonneg (rW 0 1)
  --> g : ∀ (x : ℝ), 0 ≤ gam (rW 0 1) x
  have z (x) : 0 ≤ cY * wS / mg 1 * gam (rW 0 1) x + 1 := by have := g x; /-> this : 0 ≤ gam (rW 0 1) x -/ positivity
  refine ⟨nuX.bind fun x => (cY * wS / mg 1 * gam (rW 0 1) x + 1) • .pure x, ?_, fun ψ p => ?_⟩ <;> simp only [FM.mass, FM.bind_apply, FM.smul_apply (z _), FM.pure_apply, mul_one]
  --> ⊢ (↑nuX fun a => cY * wS / mg 1 * gam (rW 0 1) a + 1) ≤ cY * wS / mg 1 * (C * (4 * sv (rW 0 1) 0 (1 / 2))) + 1
  · grw [FM.add, FM.cmul, pr_nuX.const, c _ fun _ _ => g _]; gcongr _ * (C * ?_) + 1; /-> ⊢ (cY * ↑nuX fun x => gam (rW 0 1) x * kern 1 0 (log x)) ≤ 4 * sv (rW 0 1) 0 (1 / 2) -/ linarith [linear h pri_half y]
  --> ψ : ℝ → ℝ;  p : ∀ (x : ℝ), 0 ≤ ψ x
  --> ⊢ (↑nuX fun a => (cY * wS / mg 1 * gam (rW 0 1) a + 1) * ksOp ψ a) + ↑nuX ψ ≤ ↑nuX fun a => (cY * wS / mg 1 * gam (rW 0 1) a + 1) * ψ a
  have : nuX (fun x => (cY * wS / mg 1 * gam (rW 0 1) x + 1) * ksOp ψ x) = cY * wS / mg 1 * (2 * inc3 fun a => (gam (rW 0 1) a.2.1 + mg 1 / (cY * wS)) * dn ψ (inY a)) := by
    simp only [ksOp, mun_apply, inc3, FM.prod_apply, ← FM.cmul]; rw [FM.swap]; congr! 6; /-> x✝² : Mark;  x✝ : ℤ  ⊢ (cY * wS / mg 1 * gam (rW 0 1) x✝¹ + 1) * (2 * dn ψ (inY (x✝², x✝¹, x✝))) = cY * wS / mg 1 * (2 * ((gam (rW 0 1) x✝¹ + mg 1 / (cY * wS)) * dn ψ (inY (x✝², x✝¹, x✝)))) -/ field_simp
  rw [this]; conv_rhs => simp only [add_mul, one_mul, mul_assoc, FM.add, FM.cmul, mul_comm (gam ..), gam_eq]
  --> ⊢ cY * wS / mg 1 * (2 * ↑inc3 fun a => (gam (rW 0 1) a.2.1 + mg 1 / (cY * wS)) * dn ψ (inY a)) + ↑nuX ψ ≤ cY * wS / mg 1 * (↑NV * ↑lamb fun Y => chi (rW 0 1) Y * dn ψ Y) + ↑nuX ψ
  gcongr _ * ?_ + _
  --> ⊢ (2 * ↑inc3 fun a => (gam (rW 0 1) a.2.1 + mg 1 / (cY * wS)) * dn ψ (inY a)) ≤ ↑NV * ↑lamb fun Y => chi (rW 0 1) Y * dn ψ Y
  rw [inc3.fibres inY (s := lamb.supp) fun _ m => lamb.mem_supp.2 (inY_mem m), lamb.eq_sum, mul_sum, mul_sum]
  --> ⊢ (∑ i ∈ lamb.supp, 2 * ↑inc3 fun a => ind (inY a = i) * (… * dn ψ (inY a))) ≤ ∑ i ∈ lamb.supp, ↑NV * (lamb.pt i * (chi (rW 0 1) i * dn ψ i))
  refine sum_le_sum fun Y m => ?_
  --> Y : ℝ;  m : Y ∈ lamb.supp
  --> ⊢ (2 * ↑inc3 fun a => ind (inY a = Y) * …) ≤ ↑NV * (lamb.pt Y * (chi (rW 0 1) Y * dn ψ Y))
  rw [FM.mem_supp] at m
  --> m : Y ∈ lamb
  rw [inc3.pt_mul inY Y fun a Y => (gam _ a.2.1 + _) * dn ψ Y]
  --> ⊢ (2 * ↑inc3 fun a => ind (inY a = Y) * (… * dn ψ Y)) ≤ …
  simp only [← mul_assoc, FM.mulc]; refine mul_le_mul_of_nonneg_right ?_ (dn_nonneg p Y)
  --> ⊢ (2 * ↑inc3 fun a => ind (inY a = Y) * …) ≤ ↑NV * lamb.pt Y * chi (rW 0 1) Y
  have : Nonempty {p // Pri p} := ⟨_, pri_half⟩
  rw [chi, mul_iInf_of_nonneg (mul_pos NV_pos m).le]
  --> ⊢ … ≤ ⨅ i, ↑NV * lamb.pt Y * (↑(Qk (rW 0 1) Y) (gP ↑i) / (↑i * (1 - ↑i)))
  refine le_ciInf fun ⟨p, k⟩ => ?_
  --> x✝ : { p // Pri p };  p : ℝ;  k : Pri p
  --> ⊢ … ≤ ↑NV * lamb.pt Y * (↑(Qk (rW 0 1) Y) (gP ↑⟨p, k⟩) / (↑⟨p, k⟩ * (1 - ↑⟨p, k⟩)))
  have := mul_pos k.1 k.2
  --> this : 0 < p * (1 - p)
  grw [← mul_div_assoc, le_div_iff₀ this, ← (ok_rW deg_pos).site k m (fun _ x => p * (1 - p) * (gam (rW 0 1) x + mg 1 / (cY * wS))) (fun x _ _ _ => by have := g x; positivity) fun j l => ?_]
  --> ⊢ … * (p * (1 - p)) ≤ 2 * ↑inc3 fun e => ind (inY e = Y) * (p * (1 - p) * (gam (rW 0 1) e.2.1 + mg 1 / (cY * wS)))
  · simp only [mul_left_comm (ind _), FM.cmul]; /-> ⊢ … ≤ 2 * (p * (1 - p) * ↑inc3 fun a => ind (inY a = Y) * (gam (rW 0 1) a.2.1 + mg 1 / (cY * wS))) -/ linarith
  --> j : ℕ;  l : j < nY
  --> ⊢ (cY * ↑nuX fun x => kern (fun x_1 => p * (1 - p) * (gam (rW 0 1) x + mg 1 / (cY * wS))) j (log x)) ≤ sv (rW 0 1) j p
  simp only [kern_const (_ * _), mul_assoc (p * _), add_mul, FM.add, FM.cmul]
  --> ⊢ cY * (p * (1 - p) * ((↑nuX fun a => gam (rW 0 1) a * kern 1 j (log a)) + mg 1 / (cY * wS) * ↑nuX fun a => kern 1 j (log a))) ≤ sv (rW 0 1) j p
  grw [← linear h k l, pr_nuX.le fun x _ => (kern_le (c := 1) (by simp) j (log x)).2]
  --> ⊢ cY * (p * (1 - p) * (… + mg 1 / (cY * wS) * wS)) ≤ (cY * (p * (1 - p)) * ↑nuX fun x => gam (rW 0 1) x * kern 1 j (log x)) + mg 1
  generalize FM.ex nuX _ = z; field_simp; /-> z : ℝ  ⊢ p * (1 - p) * (cY * z + mg 1) ≤ cY * p * (1 - p) * z + mg 1 -/ nlinarith only [e1, mul_nonneg e1.le (sq_nonneg (p - 1 / 2))]

end
end

section -- U.Phase



/-! From independent edges to the planted model, and on to the model with revealed edges. -/
noncomputable section
open Finset Real Numerics St Rg Problem Filter
attribute [local irreducible] FM.pt FM.pi FM.on
abbrev Tx (n) := City n × Om (City n) Cl (Gw n) (Fin n)
def Est {X : Type} (Θ : X → X → FM ℝ) (c : ℝ) := ∀ a b, (Θ a b).Pr ∧ ∀ τ ∈ Θ a b, 0 ≤ τ ∧ τ ≤ c
def duo {X : Type} (Θ : X → X → FM ℝ) (P Q : FM X) := P.bind fun a => Q.bind (Θ a)
lemma Est.duo {X c} {Θ : X → X → _} (h : Est Θ c) {P Q} (p : FM.Pr P) (q : FM.Pr Q) : (duo Θ P Q).Pr ∧ ∀ τ ∈ duo Θ P Q, 0 ≤ τ ∧ τ ≤ c :=
  ⟨p.bind fun _ _ => q.bind fun _ _ => (h ..).1, FM.all_bind fun _ _ => FM.all_bind fun _ _ => (h _ _).2⟩
lemma Est.tv {X d e} {Θ : X → X → _} (o : Est Θ 3300) {P Q P' Q' : FM X} (a : P.TV P' d) (b : Q.TV Q' e) (q : Q.Pr) (p : P'.Pr) (l : ℝ) :
    |_root_.duo Θ P Q (pp <| · - |l|) - _root_.duo Θ P' Q' (pp <| · - |l|)| ≤ (d + e) * 3300 := by
  have k (a b) : |Θ a b (pp <| · - |l|)| ≤ 3300 := (o a b).1.abs fun τ m => by have := (o a b).2 τ m; clear * - this; /-> τ : ℝ;  this : 0 ≤ τ ∧ τ ≤ 3300  ⊢ |pp (τ - |l|)| ≤ 3300 -/ grind [pp]
  simp only [_root_.duo, FM.bind_apply, add_mul]
  --> ⊢ |(↑P fun a => ↑Q fun a_1 => ↑(Θ a a_1) fun x => pp (x - |l|)) - ↑P' fun a => ↑Q' fun a_1 => ↑(Θ a a_1) fun x => pp (x - |l|)| ≤ d * 3300 + e * 3300
  exact near_trans (a.bound (by simp) fun _ _ => q.abs fun _ _ => k ..) (p.sub fun _ _ => b.bound (by simp) fun _ _ => k ..)
def rsk (b : Bool) (l τ : ℝ) := pp (if b then l - τ else τ - l)
def GainOK (x g : ℝ) := ∀ᶠ d in atTop, ∀ [Par] n [NeZero n] (r : ℕ → Bool → ℝ), (∀ k < nE, ∀ b, r k b ≤ x * incr k) → ∀ Θ, Est Θ 8 →
  g ≤ pairs fun m x y b c => ind (b = c) * (incr m.k * duo Θ (Vt n 1 r d (0, x.1, b)) (Vt n 1 r d (0, y.1, b)) (rsk b (xh m.j)))
section
variable [Par] {n d : ℕ} {ρ t : ℝ} {r : ℕ → Bool → ℝ} {β : Bool → Bool}
def AV (n t r) := avg PVx (qOf n t r) (n ^ 6) (Fc 3300)
def Psi (n t r d) (β : Bool → Bool) (Θ) (x : Cl × ℝ × Cl) := duo Θ (Vt n t r d (0, x.1.2.1, β x.1.2.2)) (Vt n t r d (0, x.2.2.2.1, β x.2.2.2.2)) (pp <| · - |x.2.1|)
def Irr (n t r d) (β : Bool → Bool) (e : ℝ := 1e-44) := ∃ D : Cl → ℝ, (∀ c, c.1 ∈ lamb → c.2.1 ∈ nuX → (Vt n t r d c).TV (Vt n t r d (0, c.2.1, β c.2.2)) (D c)) ∧ cls D ≤ e
structure Big (ρ : ℝ) (n d : ℕ) : Prop where
  g : Good ρ n
  n3 : 3 ≤ n
  rad : 1e20 * ((rad (Fintype.card (Fin NV)) (120 * (NV + 1) / ρ))^[d + 1] 2) ≤ √n
  le : 1e45 * (#cls.supp + 1) ≤ √n
lemma sides (u : City n) : (∏ v, PVx v) (fun s => |∑ c ∈ cls.supp, num c s u - (NV + 1) / 2|) ≤ 6e13 := by
  have (l : ℝ) (e : |l| = 1e-13) : (∏ v, PVx v) (fun s => exp (l * (∑ c ∈ cls.supp, num c s u - (NV + 1) / 2))) ≤ 3 := by
    have (v : Fin n) : PVx v (fun s => exp (l * ∑ c ∈ cls.supp, num c s u)) = ∏ _ : Fin (NV + 1), sls fun y => exp (l * ind ((v, y.1) = u)) := by
      rw [← FM.pi_prod, PVx, FM.bind_apply]; refine FM.congr _ fun y a => ((pr_full a).map _).eq (FM.all_map fun σ b => ?_)
      --> y : Fin (NV + 1) → Sl;  a : y ∈ FM.pi fun x => sls;  σ : Fin (NV + 1) → Bool
      --> b : σ ∈ cfg (true, y) false
      --> ⊢ rexp (l * ∑ c ∈ cls.supp, num (some c) (slots (lab v y σ)) u) = ∏ i, rexp (l * ind ((v, (y i).1) = u))
      simp only [slots_eq, ← exp_sum, ← mul_sum]; rw [sum_comm]; simp [ind_eq ((lab ..).2 = _), lab_mem a b]; /-> ⊢ ∑ x, ind ((lab v y σ x).1 = u) = ∑ i, ind ((v, (y i).1) = u) ∨ l = 0 -/ simp [lab]
    --> this : ∀ (v : Fin n), (↑(PVx v) fun s => rexp (l * ∑ c ∈ cls.supp, num (some c) s u)) = ∏ x, ↑sls fun y => rexp (l * ind ((v, y.1) = u))
    simp only [mul_sub, exp_sub, FM.divc]
    --> ⊢ (↑(∏ v, PVx v) fun a => rexp (l * ∑ c ∈ cls.supp, num (some c) a u)) / rexp (l * ((↑NV + 1) / 2)) ≤ 3
    rw [FM.prod_char (by simp [num]) (by simp [num_mul, sum_add_distrib, mul_add, exp_add]), Fintype.prod_eq_single u.1 (by simp +contextual [this, Prod.ext_iff, pr_sls.const]), this]
    --> ⊢ (∏ x, ↑sls fun y => rexp (l * ind ((u.1, y.1) = u))) / rexp (l * ((↑NV + 1) / 2)) ≤ 3
    have := le_of_abs_le (abs_exp_sub_one_sub_id_le (e.trans_le (by norm_num)))
    --> this : rexp l - 1 - l ≤ l ^ 2
    rw [← sq_abs, e] at this
    --> this : rexp l - 1 - l ≤ 1e-13 ^ 2
    grw [Fin.prod_const, pow_le_pow_left₀ (b := exp (l / 2 + 5e-27)) (sls.nonneg' fun _ => exp_nonneg _) (le_trans (by
      --> ⊢ (↑sls fun x => rexp (l * ind ((u.1, x.1) = u))) ≤ l / 2 + 5e-27 + 1
      obtain ⟨_, _ | _⟩ := u <;> simp [sls, coin_apply, pr_lamb.const] <;> linarith) (add_one_le_exp _)), ← exp_nat_mul, ← exp_sub, ← exp_one_lt_three]
    --> ⊢ rexp (↑(NV + 1) * (l / 2 + 5e-27) - l * ((↑NV + 1) / 2)) ≤ rexp 1
    gcongr; push_cast; rw [NV_eq]; /-> ⊢ (10 ^ 26 + 1) * (l / 2 + 5e-27) - l * ((10 ^ 26 + 1) / 2) ≤ 1 -/ linarith
  have a := (add_le_add (this 1e-13 (by norm_num)) (this (-1e-13) (by norm_num))).trans' ((FM.mono _ fun s _ => by
    --> s : Sy n;  x✝ : s ∈ ∏ v, PVx v
    --> ⊢ ?m.508 s ≤ rexp (1e-13 * (∑ c ∈ cls.supp, num (some c) s u - (↑NV + 1) / 2)) + rexp (-1e-13 * (∑ c ∈ cls.supp, num (some c) s u - (↑NV + 1) / 2))
    grw [neg_mul, ← exp_abs_le, ← add_one_le_exp, abs_mul]).trans_eq (FM.add ..))
  --> a : (↑(∏ v, PVx v) fun s => |1e-13| * |∑ c ∈ cls.supp, num (some c) s u - (↑NV + 1) / 2| + 1) ≤ 3 + 3
  rw [FM.add, FM.cmul, (FM.pr_prod fun v _ => pr_PVx v).const, abs_of_pos (by norm_num)] at a; /-> a : (1e-13 * ↑(∏ v, PVx v) fun s => |∑ c ∈ cls.supp, num (some c) s u - (↑NV + 1) / 2|) + 1 ≤ 3 + 3 -/ linarith
namespace Big
variable (h : Big ρ n d)
include h
lemma z : 1e45 ≤ √n ∧ 1e45 * √n ≤ n :=
  have : 1e45 ≤ √n := by grw [← h.le, ← (#_).zero_le]; /-> ⊢ 1e45 ≤ 1e45 * (↑0 + 1) -/ simp
  ⟨this, by grw [this]; /-> ⊢ √↑n * √↑n ≤ ↑n -/ simp⟩
lemma lip (l) : Lip (@Fc n 3300) 3300 (ob l) := fun u v g => by
  --> ⊢ |Fc 3300 (g * ob l u v) - Fc 3300 g| ≤ 3300
  have := tau_mem h.n3 (θ := 3300) (G := g) (e := s(u, v)) (by simp); rw [ob_eq, Fc_ob h.n3 (by simp), pp]; clear h; /-> this : 0 ≤ tau 3300 g s(u, v) ∧ tau 3300 g s(u, v) ≤ 3300  ⊢ |Fc 3300 g - max (tau 3300 g s(u, v) - |l|) 0 - Fc 3300 g| ≤ 3300 -/ grind
lemma init (G : Gw n) : |Fc 3300 G| ≤ 3300 * (n ^ 6 : ℕ) := by
  have := Fc_mem h.n3 (θ := 3300) (G := G) (by simp); /-> this : 0 ≤ Fc 3300 G ∧ Fc 3300 G ≤ ↑n * 3300 -/ grw [abs_of_nonneg this.1, this.2, ← Nat.le_self_pow (by simp), mul_comm]
lemma loc (t r) : ∃ Θ, Est Θ 3300 ∧ ∀ c ∈ cls, ∀ c' ∈ cls, ∀ l, |-inc PVx (qOf n t r) (n ^ 6 - 1) (Fc 3300) ⟨c, c', ob l⟩ - duo Θ (Vt n t r d c) (Vt n t r d c') (pp <| · - |l|)| ≤ 1e-16 := by
  choose μ m e using (h.g t r).val_eq
  --> μ : Om (City n) Cl (Gw n) (Fin n) → FM (Gw n)
  --> m : ∀ (w : Om (City n) Cl (Gw n) (Fin n)), (μ w).mass ≤ 1
  --> e : ∀ (w : Om (City n) Cl (Gw n) (Fin n)) (F : Gw n → ℝ), St.val PVx (qOf n t r) (n ^ 6) (fun x => F x.g) w = ↑(μ w) F
  have : Nonempty _ := pr_idx.nonempty.nonempty
  --> this : Nonempty (Fin NV)
  have (w) (u : Sym2 (City n)) : ∃ Θ : FM ℝ, (Θ.Pr ∧ ∀ τ ∈ Θ, 0 ≤ τ ∧ τ ≤ 3300) ∧ ∀ l, Θ (pp <| · - |l|) = μ w (pp <| tau 3300 · u - |l|) :=
    ⟨(μ w).map (tau 3300 · u) + (1 - (μ w).mass) • .pure 0, ⟨⟨by simp [FM.mass_smul, m]⟩, by simp [or_imp, forall_and, tau_mem h.n3]⟩, by simp [FM.smul_apply', pp]⟩
  choose Θ p q using this
  --> this : Nonempty (Fin NV);  Θ : Om (City n) Cl (Gw n) (Fin n) → Sym2 (City n) → FM ℝ
  --> p : ∀ (w : Om (City n) Cl (Gw n) (Fin n)) (u : Sym2 (City n)), (Θ w u).Pr ∧ ∀ τ ∈ Θ w u, 0 ≤ τ ∧ τ ≤ 3300
  --> q : ∀ (w : Om (City n) Cl (Gw n) (Fin n)) (u : Sym2 (City n)) (l : ℝ), (↑(Θ w u) fun x => pp (x - |l|)) = ↑(μ w) fun x => pp (tau 3300 x u - |l|)
  refine ⟨fun a b => Θ (⟨1, 0, 1, 0⟩ * a.2 * b.2) s(a.1, b.1), fun _ _ => p .., fun c a c' b l => ?_⟩
  --> c : Cl;  a : c ∈ cls;  c' : Cl;  b : c' ∈ cls;  l : ℝ
  --> ⊢ |… - ↑(duo (fun a b => Θ ({ st := 1, used := 0, spent := 1, req := 0 } * a.2 * b.2) s(a.1, b.1)) (Vt n t r d c) (Vt n t r d c')) fun x => pp (x - |l|)| ≤ 1e-16
  have A := (h.g t r).two (d := d) (cls.mem_supp.2 a) (cls.mem_supp.2 b) rfl (by linarith [h.rad, h.z]) (F := fun u v g => pp (tau 3300 g s(u, v) - |l|) / 3300)
    fun u v g => by simpa [ob_eq, Fc_ob h.n3, abs_div, div_le_one] using h.lip l u v g
  grw [div_le_of_le_mul₀ (c := 1e-20) (sqrt_nonneg n) (by norm_num) (by linarith [h.rad])] at A
  --> A : |↑(law PVx (qOf n t r) univ (n ^ 6 - 1) 1) (D (some c) fun u => D (some c') fun v s => pp (tau 3300 s.g s(u, v) - |l|) / 3300) - ↑(vertT KA (KB n t r) (tree KA (KB n t r) d) c) fun x => ↑(vertT KA (KB n t r) (tree KA (KB n t r) d) c') fun y => St.val PVx (qOf n t r) (n ^ 6) (fun x_1 => pp (tau 3300 x_1.g s(x.1, y.1) - |l|) / 3300) ({ st := 1, used := 0, spent := 1, req := 0 } * x.2 * y.2)| ≤ 1e-20 + 1e-20
  simp only [fun w u => e w fun g => pp (tau 3300 g u - |l|) / 3300] at A
  --> A : |… - … fun x => … fun y => ↑(μ …) fun g => pp (tau 3300 g s(x.1, y.1) - |l|) / 3300| ≤ 1e-20 + 1e-20
  simp only [inc, duo, FM.bind_apply, q, ob_eq, Fc_ob h.n3 (θ := 3300) (by simp), sub_sub_cancel_left, Vt, Tr]
  --> ⊢ |-↑(law PVx (qOf n t r) univ (n ^ 6 - 1) 1) (D (some c) fun u => D (some c') fun v s => -pp (tau 3300 s.g s(u, v) - |l|)) - ↑(vertT KA (KB n t r) (tree KA (KB n t r) d) c) fun a => ↑(vertT KA (KB n t r) (tree KA (KB n t r) d) c') fun a_1 => ↑(μ (… * a_1.2)) fun x => pp (tau 3300 x s(a.1, a_1.1) - |l|)| ≤ 1e-16
  unfold D at A ⊢; simp only [FM.divc, FM.neg, abs_le] at A ⊢; constructor <;> linarith only [A]
lemma marg {D : Cl → ℝ} (p : ∀ c ∈ cls, 0 ≤ D c) : joint t r (fun x => D x.1 + D x.2.2) ≤ (NV + 1) * cls D := by
  have := h.n3
  --> this : 3 ≤ n
  rw [FM.congr _ (g := fun x => ∑ c ∈ cls.supp, uses c ⟨x.1, x.2.2, @ob n x.2.1⟩ * D c) fun x m => by simp [uses, ind_eq, add_mul, sum_add_distrib, h.g.mem this m],
    FM.sum, cls.eq_sum, mul_sum]
  --> ⊢ (∑ i ∈ cls.supp, ↑(joint t r) fun x => uses i { c := some x.1, d := some x.2.2, obs := ob x.2.1 } * D i) ≤ ∑ i ∈ cls.supp, (↑NV + 1) * (cls.pt i * D i)
  gcongr with c m; rw [FM.mulc, ← mul_assoc]; gcongr; /-> c : Cl;  m : c ∈ cls.supp  ⊢ 0 ≤ D c -/ · exact p c (by simpa using m)
  --> c : Cl;  m : c ∈ cls.supp
  --> ⊢ (↑(joint t r) fun x => uses c { c := some x.1, d := some x.2.2, obs := ob x.2.1 }) ≤ (↑NV + 1) * cls.pt c
  have := (h.g t r).gap c m
  --> this : ↑(n ^ 6) * ↑(qOf n t r) (uses c) ≤ √↑n ^ 2 * ((↑NV + 1) * cls.pt c - ρ)
  grw [qOf_apply, sq_sqrt n.cast_nonneg, ← (h.g t r).r0.le, sub_zero] at this; /-> this : (↑n * ↑(joint t r) fun x => uses c { c := some x.1, d := some x.2.2, obs := ob x.2.1 }) ≤ ↑n * ((↑NV + 1) * cls.pt c) -/ exact le_of_mul_le_mul_left this (by positivity)
lemma path [NeZero n] (T : ℝ → ℝ) (R : ℝ → ℕ → Bool → ℝ) (e : ∀ s ∈ Set.Icc 0 1, ∀ f, joint (T s) (R s) f = (1 - s) * joint (T 0) (R 0) f + s * joint (T 1) (R 1) f)
    (i : ∀ s, Irr n (T s) (R s) d β) : ∃ s ∈ Set.Icc 0 1, ∃ Θ, Est Θ 3300 ∧
    AV n (T 0) (R 0) + n * joint (T 0) (R 0) (Psi n (T s) (R s) d β Θ) ≤ AV n (T 1) (R 1) + n * joint (T 1) (R 1) (Psi n (T s) (R s) d β Θ) + 1e-13 * n := by
  have L (t r e) (m : e ∈ qOf n t r) : Lip (Fc 3300) 3300 e.obs := by obtain ⟨_, -, rfl⟩ := FM.mem_map.1 (FM.mem_smul.1 m).2; /-> e : ∀ s ∈ Set.Icc 0 1, ∀ (f : Cl × ℝ × Cl → ℝ), ↑(joint (T s) (R s)) f = (1 - s) * ↑(joint (T 0) (R 0)) f + s * ↑(joint (T 1) (R 1)) f;  w✝ : Cl × ℝ × Cl;  m : { c := some w✝.1, d := some w✝.2.2, obs := ob w✝.2.1 } ∈ qOf n t r  ⊢ Lip (Fc 3300) 3300 { c := some w✝.1, d := some w✝.2.2, obs := ob w✝.2.1 }.obs -/ exact h.lip _
  obtain ⟨s, m, A⟩ := (h.g (T 0) (R 0)).path (h.g (T 1) (R 1)).toSys (by simp) (L _ _) (L _ _) fun _ _ => h.init _
  --> s : ℝ;  m : s ∈ Set.Icc 0 1
  --> A : |avg PVx (qOf n (T 1) (R 1)) (n ^ 6) (Fc 3300) - avg PVx (qOf n (T 0) (R 0)) (n ^ 6) (Fc 3300) - ↑(n ^ 6) * (↑(qOf n (T 1) (R 1)) (inc PVx (FM.mix s (qOf n (T 0) (R 0)) (qOf n (T 1) (R 1))) (n ^ 6 - 1) (Fc 3300)) - ↑(qOf n (T 0) (R 0)) (inc PVx (FM.mix s (qOf n (T 0) (R 0)) (qOf n (T 1) (R 1))) (n ^ 6 - 1) (Fc 3300)))| ≤ 4 * (↑NV + 1) * 3300 * √↑n
  rw [show FM.mix s _ _ = qOf n (T s) (R s) by ext; simp only [FM.mix_apply m, qOf, FM.smul_apply', FM.map_apply, e s m]; ring, mul_sub, qOf_apply, qOf_apply, NV_eq] at A
  --> A : |… - ((↑n * ↑(joint (T 1) (R 1)) fun x => inc PVx (qOf n (T s) (R s)) (n ^ 6 - 1) (Fc 3300) { c := some x.1, d := some x.2.2, obs := ob x.2.1 }) - ↑n * ↑(joint (T 0) (R 0)) fun x => inc PVx (qOf n (T s) (R s)) (n ^ 6 - 1) (Fc 3300) { c := some x.1, d := some x.2.2, obs := ob x.2.1 })| ≤ 4 * (10 ^ 26 + 1) * 3300 * √↑n
  obtain ⟨Θ, o, B⟩ := h.loc (T s) (R s)
  --> Θ : City n × Om (City n) Cl (Gw n) (Fin n) → City n × Om (City n) Cl (Gw n) (Fin n) → FM ℝ
  --> o : Est Θ 3300
  --> B : ∀ c ∈ cls, ∀ c' ∈ cls, ∀ (l : ℝ), |-inc PVx (qOf n (T s) (R s)) (n ^ 6 - 1) (Fc 3300) { c := some c, d := some c', obs := ob l } - ↑(duo Θ (Vt n (T s) (R s) d c) (Vt n (T s) (R s) d c')) fun x => pp (x - |l|)| ≤ 1e-16
  obtain ⟨D, v, l⟩ := i s
  --> D : Cl → ℝ
  --> v : ∀ (c : Cl), c.1 ∈ lamb → c.2.1 ∈ nuX → (Vt n (T s) (R s) d c).TV (Vt n (T s) (R s) d (0, c.2.1, β c.2.2)) (D c)
  --> l : ↑cls D ≤ 1e-44
  refine ⟨s, m, Θ, o, ?_⟩; generalize T s = t, R s = r at A B v
  --> t : ℝ;  r : ℕ → Bool → ℝ
  --> A : |… - ((↑n * ↑(joint (T 1) (R 1)) fun x => inc PVx (qOf n t r) (n ^ 6 - 1) (Fc 3300) …) - ↑n * ↑(joint (T 0) (R 0)) fun x => inc PVx (qOf n t r) (n ^ 6 - 1) (Fc 3300) …)| ≤ 4 * (10 ^ 26 + 1) * 3300 * √↑n
  --> B : ∀ c ∈ cls, ∀ c' ∈ cls, ∀ (l : ℝ), |-inc PVx (qOf n t r) (n ^ 6 - 1) (Fc 3300) … - ↑(duo Θ (Vt n t r d c) (Vt n t r d c')) fun x => pp (x - |l|)| ≤ 1e-16
  --> v : ∀ (c : Cl), c.1 ∈ lamb → c.2.1 ∈ nuX → (Vt n t r d c).TV (Vt n t r d (0, c.2.1, β c.2.2)) (D c)
  --> ⊢ AV n (T 0) (R 0) + ↑n * ↑(joint (T 0) (R 0)) (Psi n t r d β Θ) ≤ AV n (T 1) (R 1) + ↑n * ↑(joint (T 1) (R 1)) (Psi n t r d β Θ) + 1e-13 * ↑n
  replace v (c) (m : c ∈ cls) := v c (mem_cls.1 m).1 (mem_cls.1 m).2.1
  --> v : ∀ c ∈ cls, (Vt n t r d c).TV (Vt n t r d (0, c.2.1, β c.2.2)) (D c)
  have C (t' r') : |joint t' r' (fun x => -inc PVx (qOf n t r) (n ^ 6 - 1) (Fc 3300) ⟨x.1, x.2.2, ob x.2.1⟩) - joint t' r' (Psi n t r d β Θ)| ≤ 1e-14 := by
    grw [FM.abs_sub _ (e := fun x => 1e-16 + (D x.1 + D x.2.2) * 3300) fun x m => ?_, FM.add, FM.const, FM.mulc, joint_mass, mu_mass,
      h.marg fun c m => (abs_nonneg _).trans (v c m 0 (by simp)), l, NV_eq]; /-> ⊢ 40 * 1e-16 + (10 ^ 26 + 1) * 1e-44 * 3300 ≤ 1e-14 -/ · norm_num
    --> x : Cl × ℝ × Cl;  m : x ∈ joint t' r'  ⊢ |… - Psi n t r d β Θ x| ≤ 1e-16 + (D x.1 + D x.2.2) * 3300
    obtain ⟨a, b⟩ := h.g.mem h.n3 m
    --> a : x.1 ∈ cls;  b : x.2.2 ∈ cls
    exact near_trans (B x.1 a x.2.2 b x.2.1) (o.tv (v _ a) (v _ b) (pr_Vt (mem_cls.1 b).1 (mem_cls.1 b).2.1) (pr_Vt (c := (0, _, _)) zero_lamb (mem_cls.1 a).2.1) _)
  simp only [FM.neg] at C; unfold AV
  --> C : ∀ (t' : ℝ) (r' : ℕ → Bool → ℝ), |(-↑(joint t' r') fun a => inc PVx (qOf n t r) (n ^ 6 - 1) (Fc 3300) { c := some a.1, d := some a.2.2, obs := ob a.2.1 }) - ↑(joint t' r') (Psi n t r d β Θ)| ≤ 1e-14
  --> ⊢ avg PVx (qOf n (T 0) (R 0)) (n ^ 6) (Fc 3300) + … ≤ avg PVx (qOf n (T 1) (R 1)) (n ^ 6) (Fc 3300) + … + 1e-13 * ↑n
  have a := neg_le_of_abs_le (near_mul' (C (T 0) (R 0)) n.cast_nonneg); have b := le_of_abs_le (near_mul' (C (T 1) (R 1)) n.cast_nonneg)
  --> a : -(↑n * 1e-14) ≤ (↑n * -↑(joint (T 0) (R 0)) fun a => inc PVx (qOf n t r) (n ^ 6 - 1) (Fc 3300) { c := some a.1, d := some a.2.2, obs := ob a.2.1 }) - ↑n * ↑(joint (T 0) (R 0)) (Psi n t r d β Θ)
  --> b : (↑n * -↑(joint (T 1) (R 1)) fun a => inc PVx (qOf n t r) (n ^ 6 - 1) (Fc 3300) { c := some a.1, d := some a.2.2, obs := ob a.2.1 }) - ↑n * ↑(joint (T 1) (R 1)) (Psi n t r d β Θ) ≤ ↑n * 1e-14
  linarith only [neg_le_of_abs_le A, a, b, h.z]
lemma spread : (spr n ((mu KK).map (xh ·.j)) ^ n ^ 6) (Fc 3300) ≤ AV n 0 0 + 4e-7 * n := by
  have e : qOf n 0 0 = bySlots cls (obsL n ((mu KK).map (xh ·.j))) := by ext; /-> f✝ : Node (City n) Cl (Gw n) → ℝ  ⊢ ↑(qOf n 0 0) f✝ = ↑(bySlots cls (obsL n ((mu KK).map fun x => xh x.j))) f✝ -/ simp [qOf, bySlots, obsL, FM.smul_apply', joint_eq, cl01]
  have m : (n ^ 6 : ℕ) * (obsL n ((mu KK).map (xh ·.j))).mass ≤ √n ^ 2 * 40 := by
    grw [obsL, FM.mass_smul (by positivity), ← mul_assoc, mul_div_cancel_of_imp' (by simp), ← mu_mass]; /-> ⊢ ↑n * (((mu KK).map fun x => xh x.j).map ob).mass ≤ √↑n ^ 2 * (mu KK).mass -/ simp
  have S := e ▸ (h.g 0 0).toSys
  --> S : Sys PVx (bySlots cls (obsL n ((mu KK).map fun x => xh x.j))) cls.supp (fun x => (↑NV + 1) * cls.pt x) (↑NV + 1) ρ (√↑n) (n ^ 6)
  have := S.ne; have := h.n3; have := NV_pos
  --> this✝¹ : Nonempty (City n);  this✝ : 3 ≤ n;  this : 0 < ↑NV
  have T : Sys PVx (anywhere (obsL n ((mu KK).map (xh ·.j)))) cls.supp _ _ ρ _ _ := { S with
    mass := m.trans (by gcongr; norm_num [NV_eq]), within := FM.all_map (by simp [Within])
    gap := fun c m => le_trans (by gcongr _ * ?_; simpa [anywhere, uses] using (S.use c).1) (S.gap c m) }
  --> T : Sys PVx (anywhere (obsL n ((mu KK).map fun x => xh x.j))) cls.supp (fun x => (↑NV + 1) * cls.pt x) (↑NV + 1) ρ (√↑n) (n ^ 6)
  have A := neg_le_of_abs_le <| T.spread (F := Fc 3300) S pr_cls (by simp) (fun o m => FM.all_map (P := Lip _ _) (fun _ _ => h.lip _) o (FM.mem_smul.1 m).2) (fun _ _ => h.init _) m (d := 0 + 1e-13 + 12e-13) ?_
  --> A : -(4 * (↑NV + 1) * 3300 * √↑n + √↑n ^ 2 * 40 * ((2 * (0 + 1e-13 + 12e-13 + 4 * 40 / (↑NV + 1)) + 2 / (↑NV + 1)) * 3300)) ≤ avg PVx (bySlots cls (obsL n ((mu KK).map fun x => xh x.j))) (n ^ 6) (Fc 3300) - avg PVx (anywhere (obsL n ((mu KK).map fun x => xh x.j))) (n ^ 6) (Fc 3300)
  · rw [← e, avg_anywhere T.q1, (S.prs _).eq fun s m => by rw [(cov_init s m).1]] at A
    --> A : … ≤ avg PVx (qOf n 0 0) (n ^ 6) (Fc 3300) - ↑((direct …).trial ^ n ^ 6) fun g => Fc 3300 (1 * g)
    simp only [one_mul, sq_sqrt n.cast_nonneg, NV_eq] at A; rw [AV, spr]; /-> A : -(4 * (10 ^ 26 + 1) * 3300 * √↑n + ↑n * 40 * ((2 * (0 + 1e-13 + 12e-13 + 4 * 40 / (10 ^ 26 + 1)) + 2 / (10 ^ 26 + 1)) * 3300)) ≤ … - … fun g => Fc 3300 g  ⊢ ↑((direct (obsL n ((mu KK).map fun x => xh x.j))).trial ^ n ^ 6) (Fc 3300) ≤ avg PVx (qOf n 0 0) (n ^ 6) (Fc 3300) + 4e-7 * ↑n -/ linarith [h.z]
  --> ⊢ (∑ x ∈ cls.supp, |(↑NV + 1) * cls.pt x / (↑NV + 1) - cls.pt x| + ↑(#cls.supp) * (54 / √↑n) + ∑ u, ↑(∏ v, PVx v) fun s => |(∑ x ∈ cls.supp, num (some x) s u) / ((↑NV + 1) * √↑n ^ 2) - 1 / ↑(Fintype.card (City n))|) ≤ 0 + 1e-13 + 12e-13
  refine add_le_add_three (by norm_num [NV_eq]) (by field_simp; linarith [h.le]) ((sum_le_card_nsmul _ _ (6e13 / (1e26 * n) : ℝ) fun u _ => ?_).trans (by simp; field_simp; /-> ⊢ 2 * 6e13 ≤ 1e26 * 12e-13 -/ norm_num))
  --> u : City n;  x✝ : u ∈ univ  ⊢ (↑(∏ v, PVx v) …) ≤ 6e13 / (1e26 * ↑n)
  grw [← sides u, ← FM.divc]; gcongr with s
  --> s : St (City n) Cl (Gw n);  a✝ : s ∈ ∏ v, PVx v
  --> ⊢ … ≤ |∑ c ∈ cls.supp, num (some c) s u - (↑NV + 1) / 2| / (1e26 * ↑n)
  grw [show (1e26 * n : ℝ) ≤ |(NV + 1 : ℝ) * n| by grw [← le_abs_self, NV_eq]; gcongr; norm_num, ← abs_div]; refine le_of_eq (congrArg _ ?_); simp; /-> ⊢ (∑ x ∈ cls.supp, num (some x) s u) / ((↑NV + 1) * ↑n) - 2⁻¹ * (↑n)⁻¹ = (∑ x ∈ cls.supp, num (some x) s u - (↑NV + 1) / 2) / ((↑NV + 1) * ↑n) -/ field_simp
lemma plant [NeZero n] (i : ∀ t, Irr n t 0 d fun _ => false) : AV n 0 0 ≤ AV n 1 0 + 1e-13 * n := by
  obtain ⟨s, -, Θ, -, A⟩ := h.path (·) (fun _ => 0) (fun s m f => by simp [joint_eq, cl01, m.1, m.2]) i
  --> s : ℝ;  Θ : City n × Om (City n) Cl (Gw n) (Fin n) → City n × Om (City n) Cl (Gw n) (Fin n) → FM ℝ
  --> A : AV n 0 0 + ↑n * ↑(joint 0 0) (Psi n s 0 d (fun x => false) Θ) ≤ AV n 1 0 + ↑n * ↑(joint 1 0) (Psi n s 0 d (fun x => false) Θ) + 1e-13 * ↑n
  have (m x y : _) : ∑ b, ∑ c, jw m x y b c = 1 := by simp [jw, ← mul_add, show (chan ..).pt false = _ from pr_chan.pt_not true, bw_sum]
  have c (f : ℝ → ℝ) : cls (f ·.2.1) = nuX f := by simp [cls, (pr_ber _).const, pr_lamb.const]
  have (f : ℝ → ℝ → ℝ → ℝ) : joint 0 0 (fun x => f x.2.1 x.1.2.1 x.2.2.2.1) = joint 1 0 fun x => f x.2.1 x.1.2.1 x.2.2.2.1 := by
    simp [joint_eq, cl01, pairs, _root_.rev, FM.mx_apply, -Fintype.univ_bool, ← sum_mul, this, nuN, pr_nz.const, c, fun l => c (nuX <| f l ·)]
  unfold Psi at A; rw [this fun l x y => duo Θ (Vt n s 0 d (0, x, false)) (Vt n s 0 d (0, y, false)) (pp <| · - |l|)] at A; /-> A : (AV n 0 0 + ↑n * ↑(joint 1 0) fun x => ↑(duo Θ (Vt n s 0 d (0, x.1.2.1, false)) (Vt n s 0 d (0, x.2.2.2.1, false))) fun x_1 => pp (x_1 - |x.2.1|)) ≤ (AV n 1 0 + ↑n * ↑(joint 1 0) fun x => ↑(duo Θ (Vt n s 0 d (0, x.1.2.1, (fun x => false) x.1.2.2)) (Vt n s 0 d (0, x.2.2.2.1, (fun x => false) x.2.2.2.2))) fun x_1 => pp (x_1 - |x.2.1|)) + 1e-13 * ↑n -/ linarith
lemma reveal [NeZero n] (i : ∀ r, Irr n 1 r d id) {x y g : ℝ} (a : 0 ≤ x) (b : x ≤ y) (c : y ≤ 1) (G : ∀ r : ℕ → Bool → ℝ, (∀ k < nE, ∀ b, r k b ≤ y * incr k) → ∀ Θ, Est Θ 8 →
    g ≤ pairs fun m x y b c => ind (b = c) * (incr m.k * duo Θ (Vt n 1 r d (0, x.1, b)) (Vt n 1 r d (0, y.1, b)) (rsk b (xh m.j)))) :
    AV n 1 (fun k _ => x * incr k) + n * joint 1 (fun k _ => x * incr k) Gam + n * (y - x) * g ≤ AV n 1 (fun k _ => y * incr k) + n * joint 1 (fun k _ => y * incr k) Gam + 1e-13 * n := by
  obtain ⟨J, j⟩ : ∃ J : (Cl × ℝ × Cl → ℝ) → ℝ, ∀ f, J f = pairs fun m x y b c => ind (b = c) * (incr m.k *
    (f ((inY (m, y), x.1, b), if b then 0 else 8, inY (m, x), y.1, c) - f ((inY (m, y), x.1, b), xh m.j, inY (m, x), y.1, c))) := ⟨_, fun _ => rfl⟩
  have E (x : ℝ) (a : 0 ≤ x) (b : x ≤ 1) (f) : joint 1 (fun k _ => x * incr k) f = joint 1 0 f + x * J f := by
    simp only [joint_eq, cl01_eq zero_le_one le_rfl, sub_self, zero_mul, zero_add, one_mul, j]
    simp only [pairs, ← FM.cmul, ← FM.add, mul_sum, ← sum_add_distrib]; refine FM.congr _ fun m i => ?_
    --> m : Mark;  i : m ∈ mu KK  ⊢ (long)
    obtain ⟨p, q⟩ := F_pf.1 _ (kok.mem_mu m i).1
    --> p : 0 ≤ incr m.k;  q : incr m.k ≤ 1  ⊢ (long)
    refine FM.congr' _ fun _ => FM.congr' _ fun _ => ?_; simp [_root_.rev, FM.mx_apply, cl01, mul_nonneg a p, mul_le_one₀ b p q]; /-> a✝ : 0 ≤ x✝²;  b✝ : x✝² ≤ y;  x✝¹ x✝ : ℝ × ℤ  ⊢ (long) -/ ring
  --> E : ∀ (x : ℝ), 0 ≤ x → x ≤ 1 → ∀ (f : Cl × ℝ × Cl → ℝ), ↑(joint 1 fun k x_1 => x * incr k) f = ↑(joint 1 0) f + x * J f
  obtain ⟨s, m, Θ, o, A⟩ := h.path (fun _ => 1) (fun s k _ => (x + s * (y - x)) * incr k) (fun s ⟨_, _⟩ f => by rw [E, E, E]; ring; all_goals nlinarith) fun _ => i _
  --> s : ℝ;  m : s ∈ Set.Icc 0 1
  --> Θ : City n × Om (City n) Cl (Gw n) (Fin n) → City n × Om (City n) Cl (Gw n) (Fin n) → FM ℝ
  --> o : Est Θ 3300
  --> A : (AV n 1 fun k x_1 => (x + 0 * (y - x)) * incr k) + ↑n * ↑(joint 1 fun k x_1 => (x + 0 * (y - x)) * incr k) (Psi n 1 (fun k x_1 => (x + s * (y - x)) * incr k) d id Θ) ≤ (AV n 1 fun k x_1 => (x + 1 * (y - x)) * incr k) + ↑n * ↑(joint 1 fun k x_1 => (x + 1 * (y - x)) * incr k) (Psi n 1 (fun k x_1 => (x + s * (y - x)) * incr k) d id Θ) + 1e-13 * ↑n
  specialize G (fun k _ => (x + s * (y - x)) * incr k) (fun k l _ => mul_le_mul_of_nonneg_right (by nlinarith [m.2]) (F_pf.1 k l).1) (fun a b => (Θ a b).map (min · 8))
    fun a b => ⟨(o a b).1.map _, FM.all_map fun τ m => by simp [(o a b).2 τ m]⟩
  --> G : g ≤ pairs fun m x_1 y_1 b c => ind (b = c) * (incr m.k * ↑(duo (fun a b => (Θ a b).map fun x => min x 8) (Vt n 1 (fun k x_2 => (x + s * (y - x)) * incr k) d (0, x_1.1, b)) (Vt n 1 (fun k x_2 => (x + s * (y - x)) * incr k) d (0, y_1.1, b))) (rsk b (xh m.j)))
  generalize (fun k (_ : Bool) => (x + s * (y - x)) * incr k) = r at A G
  --> r : ℕ → Bool → ℝ;  A : … + ↑n * … (Psi n 1 r d id Θ) ≤ … + ↑n * … (Psi n 1 r d id Θ) + 1e-13 * ↑n
  --> G : g ≤ pairs fun m x y b c => ind (b = c) * (incr m.k * ↑(duo … (Vt n 1 r d (0, x.1, b)) (Vt n 1 r d (0, y.1, b))) (rsk b (xh m.j)))
  simp only [zero_mul, add_zero, one_mul, add_sub_cancel, E x a (b.trans c), E y (a.trans b) c] at A ⊢
  --> A : (AV n 1 fun k x_1 => x * incr k) + ↑n * (↑(joint 1 0) (Psi n 1 r d id Θ) + x * J (Psi n 1 r d id Θ)) ≤ (AV n 1 fun k x => y * incr k) + ↑n * (↑(joint 1 0) (Psi n 1 r d id Θ) + y * J (Psi n 1 r d id Θ)) + 1e-13 * ↑n
  --> ⊢ (AV n 1 fun k x_1 => x * incr k) + ↑n * (↑(joint 1 0) Gam + x * J Gam) + ↑n * (y - x) * g ≤ (AV n 1 fun k x => y * incr k) + ↑n * (↑(joint 1 0) Gam + y * J Gam) + 1e-13 * ↑n
  suffices g ≤ J Gam - J (Psi n 1 r d id Θ) by have _ := sub_nonneg.2 b; /-> this : g ≤ J Gam - J (Psi n 1 r d id Θ);  x✝ : 0 ≤ y - x -/ linear_combination A + n * (y - x) * this
  refine G.trans_eq ?_; simp only [j, pairs, ← FM.sub, ← sum_sub_distrib, ← mul_sub]
  refine FM.congr _ fun m i => FM.congr _ fun u p => FM.congr _ fun v q => sum_congr rfl fun b _ => sum_congr rfl fun c _ => congrArg _ ?_
  --> m : Mark;  i : m ∈ mu KK;  u : ℝ × ℤ;  p : u ∈ nuN;  v : ℝ × ℤ;  q : v ∈ nuN;  b : Bool
  --> x✝¹ : b ∈ univ;  c : Bool;  x✝ : c ∈ univ  ⊢ (long)
  obtain rfl | e := eq_or_ne b c; swap; /-> e : b ≠ c  ⊢ (long) -/ · simp only [e, ind_false, zero_mul]
  --> c : y ≤ 1  ⊢ (long)
  rw [nuN, FM.mem_prod] at p q
  --> p : u.1 ∈ nuX ∧ u.2 ∈ nz;  q : v.1 ∈ nuX ∧ v.2 ∈ nz  ⊢ (long)
  obtain ⟨p, q⟩ := o.duo (pr_Vt (t := 1) (r := r) (d := d) (c := (0, _, b)) zero_lamb p.1) (pr_Vt (t := 1) (r := r) (d := d) (c := (0, _, b)) zero_lamb q.1)
  --> p : (duo Θ (Vt n 1 r d (0, u.1, b)) (Vt n 1 r d (0, v.1, b))).Pr
  --> q : ∀ τ ∈ duo Θ (Vt n 1 r d (0, u.1, b)) (Vt n 1 r d (0, v.1, b)), 0 ≤ τ ∧ τ ≤ 3300  ⊢ (long)
  refine congrArg _ (congrArg _ ?_); simp only [Psi, id]
  generalize Vt n 1 r d (0, u.1, b) = P, Vt n 1 r d (0, v.1, b) = Q at p q
  --> P Q : FM (City n × Om (City n) Cl (Gw n) (Fin n));  p : (duo Θ P Q).Pr
  --> q : ∀ τ ∈ duo Θ P Q, 0 ≤ τ ∧ τ ≤ 3300
  --> ⊢ ↑(duo (fun a b => (Θ a b).map fun x => min x 8) P Q) (rsk b (xh m.j)) = Gam ((inY (m, v), u.1, b), if b = true then 0 else 8, inY (m, u), v.1, b) - Gam ((inY (m, v), u.1, b), xh m.j, inY (m, u), v.1, b) - ((↑(duo Θ P Q) fun x => pp (x - |if b = true then 0 else 8|)) - ↑(duo Θ P Q) fun x => pp (x - |xh m.j|))
  rw [← p.const (Gam _ - _), ← FM.sub, ← FM.sub]; refine (duo Θ P Q).congr (f := (rsk b (xh m.j) <| min · 8)) fun τ k => ?_
  --> τ : ℝ;  k : τ ∈ duo Θ P Q
  --> ⊢ rsk b (xh m.j) (min τ 8) = … - (pp (τ - |if b = true then 0 else 8|) - pp (τ - |xh m.j|))
  replace q := q τ k; have := xh_mem (kok.mem_mu m i).2.1; clear * - q this
  --> q : 0 ≤ τ ∧ τ ≤ 3300;  this : 0 ≤ xh m.j ∧ xh m.j ≤ 8
  cases b <;> simp [rsk, Gam, pp] <;> grind
end Big
lemma irr_of [NeZero n] (l : 3 * exp 304 * nuX (psi d) + 30000 / eta ^ 2 * 100 ^ d * (4 * exp 304 / KK) ≤ 1e-90) : Irr n t r d id 3e-45 := by
  obtain ⟨H, a, b⟩ := irrelevant n t r d
  --> H : ℝ → ℝ → ℝ
  --> a : ∀ Y ∈ lamb, ∀ x ∈ nuX, ∀ (b : Bool), Hel (Vt n t r d (Y, x, b)) (Vt n t r d (0, x, b)) (H Y x)
  --> b : (↑lamb fun x => ↑nuX (H x)) ≤ 3 * rexp 304 * ↑nuX (psi d) + 30000 / eta ^ 2 * 100 ^ d * (4 * rexp 304 / ↑KK)
  refine ⟨_, fun c m k => (a _ m _ k _).tv (d := 1e-45) (by norm_num) (by norm_num), ?_⟩
  --> ⊢ (↑cls fun c => H c.1 c.2.1 / 1e-45 + 2 * 1e-45) ≤ 3e-45
  simp only [cls, FM.bind_apply, FM.map_apply, (pr_ber _).const, FM.add, FM.divc, pr_nuX.const, pr_lamb.const]; grw [b, l]; /-> ⊢ 1e-90 / 1e-45 + 2 * 1e-45 ≤ 3e-45 -/ norm_num
lemma Irr.nr [NeZero n] (h : Irr n t r d id 3e-45) {M} (l : nuX (1 - M ·) ≤ 1e-90) (v : InvV n t r d (1 / 2) M) : Irr n t r d fun _ => false := by
  obtain ⟨D, a, b⟩ := h
  --> D : Cl → ℝ
  --> a : ∀ (c : Cl), c.1 ∈ lamb → c.2.1 ∈ nuX → (Vt n t r d c).TV (Vt n t r d (0, c.2.1, id c.2.2)) (D c)
  --> b : ↑cls D ≤ 3e-45
  refine ⟨fun c => D c + ((1 - M c.2.1) * 1e45 + 1e-45), fun c m k => (a c m k).trans fun f o => ?_, ?_⟩; swap
  --> ⊢ (↑cls fun c => D c + ((1 - M c.2.1) * 1e45 + 1e-45)) ≤ 1e-44
  · rw [FM.add]; nth_rw 2 [cls]; simp only [FM.bind_apply, FM.map_apply, (pr_ber _).const, FM.add, FM.mulc, pr_nuX.const, pr_lamb.const]; /-> ⊢ ↑cls D + ((↑nuX fun a => 1 - M a) * 1e45 + 1e-45) ≤ 1e-44 -/ linarith
  --> c : Cl;  m : c.1 ∈ lamb;  k : c.2.1 ∈ nuX;  f : City n × Om (City n) Cl (Gw n) (Fin n) → ℝ
  --> o : ∀ (a : City n × Om (City n) Cl (Gw n) (Fin n)), |f a| ≤ 1
  --> ⊢ |↑(Vt n t r d (0, c.2.1, id c.2.2)) f - ↑(Vt n t r d (0, c.2.1, (fun x => false) c.2.2)) f| ≤ (1 - M c.2.1) * 1e45 + 1e-45
  have p (b) : (Vt n t r d (0, c.2.1, b)).Pr := pr_Vt zero_lamb k
  have (e : ℝ) := (v 0 zero_lamb _ k fun a => (1 + e * f a) / 2).trans (by
    gcongr _ * FM.ex _ (fun a => ?_) + _ * FM.ex _ fun a => ?_ with a _ a <;> nlinarith only [(sq_le_one_iff_abs_le_one _).2 (o a), sq_nonneg e] :
      _ ≤ (1 - 1 / 2) * Vt n t r d (0, c.2.1, false) (fun a => (1 + e ^ 2) / 4 + e / 2 * f a) + 1 / 2 * Vt n t r d (0, c.2.1, true) fun a => (1 + e ^ 2) / 4 + -e / 2 * f a)
  --> this : ∀ (e : ℝ), 1 / 2 * (1 - 1 / 2) * M c.2.1 ≤ ((1 - 1 / 2) * ↑(Vt n t r d (0, c.2.1, false)) fun a => (1 + e ^ 2) / 4 + e / 2 * f a) + 1 / 2 * ↑(Vt n t r d (0, c.2.1, true)) fun a => (1 + e ^ 2) / 4 + -e / 2 * f a
  simp only [FM.add, FM.cmul, (p _).const] at this
  --> this : ∀ (e : ℝ), 1 / 2 * (1 - 1 / 2) * M c.2.1 ≤ (1 - 1 / 2) * ((1 + e ^ 2) / 4 + e / 2 * ↑(Vt n t r d (0, c.2.1, false)) f) + 1 / 2 * ((1 + e ^ 2) / 4 + -e / 2 * ↑(Vt n t r d (0, c.2.1, true)) f)
  rw [abs_le, id]; /-> ⊢ -((1 - M c.2.1) * 1e45 + 1e-45) ≤ ↑(Vt n t r d (0, c.2.1, c.2.2)) f - … ∧ ↑(Vt n t r d (0, c.2.1, c.2.2)) f - ↑(Vt n t r d (0, c.2.1, (fun x => false) c.2.2)) f ≤ (1 - M c.2.1) * 1e45 + 1e-45 -/ cases c.2.2 <;> constructor <;> linarith only [this 1e-45, this (-1e-45)]
end

variable [FL]
lemma exists_par {e : ℝ} (p : 0 < e) (C : ℝ) : ∃ E : ℕ, C / E ≤ e ∧ ∀ᶠ k in atTop, ∃ _ : Par, eta = 1 / E ∧ k ≤ KK := by
  have T (C : ℝ) {e} (p : 0 < e) := (tendsto_const_div_atTop_nhds_zero_nat C).eventually_le_const p
  --> T : ∀ (C : ℝ) {e : ℝ}, 0 < e → ∀ᶠ (a : ℕ) in atTop, C / ↑a ≤ e
  refine Eventually.exists (f := atTop) ?_
  --> ⊢ ∀ᶠ (x : ℕ) in atTop, C / ↑x ≤ e ∧ ∀ᶠ (k : ℕ) in atTop, ∃ x_1, eta = 1 / ↑x ∧ k ≤ KK
  filter_upwards [T C p, T 1 (e := 1e-20) (by norm_num), T 1 (fine_of F_fineA).H0, eventually_gt_atTop 0,
    ((tendsto_one_div_atTop_nhds_zero_nat.const_mul 2).const_mul (100 / (vK + v1))).rexp.eventually_le_const (u := 1 + eY) (by simp [eY_pos])] with E a b c d e
  --> p : 0 < e✝;  E : ℕ;  a : C / ↑E ≤ e✝;  b : 1 / ↑E ≤ 1e-20;  c : 1 / ↑E ≤ ↑sr * stp;  d : 0 < E
  --> e : rexp (100 / (vK + v1) * (2 * (1 / ↑E))) ≤ 1 + eY
  --> ⊢ C / ↑E ≤ e✝ ∧ ∀ᶠ (k : ℕ) in atTop, ∃ x, eta = 1 / ↑E ∧ k ≤ KK
  refine ⟨a, (eventually_ge_atTop 1024).mono fun k l => ?_⟩
  --> k : ℕ;  l : 1024 ≤ k
  have q : (k / (k * E : ℕ) : ℝ) = 1 / E := by push_cast; /-> ⊢ ↑k / (↑k * ↑E) = 1 / ↑E -/ field_simp
  have := Nat.le_mul_of_pos_right k d
  --> this : k ≤ k * E
  exact ⟨{ lev := FL.lev, KK := k * E, nw := k, kok := ⟨by norm_cast; omega, by grw [← Nat.le_mul_of_pos_left E (by omega : 0 < k), c]⟩, nw1 := by norm_cast; omega, small := q ▸ b, smooth := q ▸ e }, q, this⟩
theorem upper_of (Q : Quiet) {T : ℕ} (T1 : T ≤ 10 ^ 5) (x g : ℕ → ℝ) (x0 : x 0 = 0) (h : ∀ t ∈ range T, x t ≤ x (t + 1) ∧ x (t + 1) ≤ 1 ∧ GainOK (x (t + 1)) (g t)) :
    Upper (planted - ∑ t ∈ range T, (x (t + 1) - x t) * g t + 35e-7) := by
  obtain ⟨C, c⟩ := Q.ks
  --> C : ℝ;  c : ∀ [inst : Par], KS C
  obtain ⟨d0, a⟩ := eventually_atTop.1 ((Q.nr 1e-90 (by norm_num)).and ((range T).eventually_all.2 fun t m => (h t m).2.2))
  --> d0 : ℕ
  obtain ⟨E, l, k⟩ := exists_par (e := 5e-91) (by norm_num) (3 * exp 304 * (4000 * C))
  --> E : ℕ;  l : 3 * rexp 304 * (4000 * C) / ↑E ≤ 5e-91
  --> k : ∀ᶠ (k : ℕ) in atTop, ∃ x, eta = 1 / ↑E ∧ k ≤ KK
  obtain ⟨k, ⟨_, e, o⟩, b, _⟩ := (k.and (((tendsto_const_div_atTop_nhds_zero_nat (30000 / (1 / E) ^ 2 * 100 ^ (d0 + (d0 + 10 * E ^ 3)) * (4 * exp 304))).eventually_le_const
    (u := 5e-91) (by norm_num)).and (eventually_gt_atTop 0))).exists
  --> k : ℕ;  w✝ : Par;  e : eta = 1 / ↑E;  o : k ≤ KK
  --> b : 30000 / (1 / ↑E) ^ 2 * 100 ^ (d0 + (d0 + 10 * E ^ 3)) * (4 * rexp 304) / ↑k ≤ 5e-91
  --> right✝ : 0 < k
  have := one_div_pos.1 (e ▸ eta_pos)
  --> this : 0 < ↑E
  obtain ⟨d, m, s⟩ := KS.depth c d0 (10 * E ^ 3) (by rw [e]; push_cast; field_simp; rfl)
  --> d : ℕ;  m : d ∈ Ico d0 (d0 + (d0 + 10 * E ^ 3));  s : ↑nuX (psi d) ≤ 4000 * C * eta
  rw [mem_Ico] at m
  --> m : d0 ≤ d ∧ d < d0 + (d0 + 10 * E ^ 3)
  obtain ⟨nr, G⟩ := a d m.1
  --> nr : ∀ [inst : Par] (n : ℕ) [NeZero n] (t : ℝ), ∃ M, (↑nuX fun x => 1 - M x) ≤ 1e-90 ∧ InvV n t 0 d (1 / 2) M
  --> G : ∀ i ∈ range T, ∀ [inst : Par] (n : ℕ) [NeZero n] (r : ℕ → Bool → ℝ), (∀ k < nE, ∀ (b : Bool), r k b ≤ x (i + 1) * incr k) → ∀ (Θ : City n × Om (City n) Cl (Gw n) (Fin n) → City n × Om (City n) Cl (Gw n) (Fin n) → FM ℝ), Est Θ 8 → g i ≤ pairs fun m x y b c => ind (b = c) * (incr m.k * ↑(duo Θ (Vt n 1 r d (0, x.1, b)) (Vt n 1 r d (0, y.1, b))) (rsk b (xh m.j)))
  have i (n t r) [NeZero n] : Irr n t r d id _ := irr_of (by grw [s, e, m.2, ← o]; linear_combination l + b; /-> n : ℕ;  t : ℝ;  r : ℕ → Bool → ℝ  ⊢ 1 ≤ 100 -/ simp)
  --> i : ∀ (n : ℕ) (t : ℝ) (r : ℕ → Bool → ℝ) [NeZero n], Irr n t r d id 3e-45
  obtain ⟨ρ, u⟩ := good
  --> ρ : ℝ;  u : ∀ᶠ (n : ℕ) in atTop, Good ρ n
  have z := (tendsto_sqrt_atTop.comp tendsto_natCast_atTop_atTop).eventually_ge_atTop
  --> z : ∀ (c : ℝ), ∀ᶠ (x : ℕ) in atTop, c ≤ ((fun x => √x) ∘ Nat.cast) x
  refine limsup_le_of_le (isCoboundedUnder_le_of_le _ (x := 0) fun n => le_min (by simp) (MeasureTheory.integral_nonneg least_nonneg)) ?_
  --> ⊢ ∀ᶠ (n : ℕ) in atTop, min 3 (meanLeast n) ≤ planted - ∑ t ∈ range T, (x (t + 1) - x t) * g t + 35e-7
  have : ∀ᶠ n in atTop, Big ρ n d := (u.and ((eventually_ge_atTop 3).and ((z _).and (z _)))).mono fun _ h => ⟨h.1, h.2.1, h.2.2.1, h.2.2.2⟩
  filter_upwards [this, bridge (FM.mass_map.trans_le mu_mass) mu_hinge] with n B A
  --> n : ℕ;  B : Big ρ n d
  --> A : ↑n * meanLeast n ≤ ↑(spr n ((mu KK).map fun x => xh x.j) ^ n ^ 6) (Fc 3300) + 3e-6 * ↑n + 7
  have := B.n3; have : NeZero n := ⟨by omega⟩
  have R (t) (l : t ≤ T) : 0 ≤ x t ∧ AV n 1 0 + n * joint 1 0 Gam + n * ∑ t ∈ range t, (x (t + 1) - x t) * g t ≤
      AV n 1 (fun k _ => x t * incr k) + n * joint 1 (fun k _ => x t * incr k) Gam + t * 1e-13 * n := by
    induction t with | zero => simp [x0, Pi.zero_def] | succ t j =>
    --> j : t ≤ T → 0 ≤ x t ∧ AV n 1 0 + ↑n * ↑(joint 1 0) Gam + ↑n * ∑ t ∈ range t, (x (t + 1) - x t) * g t ≤ (AV n 1 fun k x_1 => x t * incr k) + ↑n * ↑(joint 1 fun k x_1 => x t * incr k) Gam + ↑t * 1e-13 * ↑n
    --> l : t + 1 ≤ T
    --> ⊢ 0 ≤ x (t + 1) ∧ AV n 1 0 + ↑n * ↑(joint 1 0) Gam + ↑n * ∑ t ∈ range (t + 1), (x (t + 1) - x t) * g t ≤ (AV n 1 fun k x_1 => x (t + 1) * incr k) + ↑n * ↑(joint 1 fun k x_1 => x (t + 1) * incr k) Gam + ↑(t + 1) * 1e-13 * ↑n
    obtain ⟨a, b⟩ := j (by omega); obtain ⟨c, d, -⟩ := h t (mem_range.2 l)
    --> m : d0 ≤ d✝ ∧ d✝ < d0 + (d0 + 10 * E ^ 3);  s : ↑nuX (psi d✝) ≤ 4000 * C * eta
    --> nr : ∀ [inst : Par] (n : ℕ) [NeZero n] (t : ℝ), ∃ M, (↑nuX fun x => 1 - M x) ≤ 1e-90 ∧ InvV n t 0 d✝ (1 / 2) M
    --> G : ∀ i ∈ range T, ∀ [inst : Par] (n : ℕ) [NeZero n] (r : ℕ → Bool → ℝ), … → ∀ (Θ : …), Est Θ 8 → g i ≤ pairs fun m x y b c => ind (b = c) * (incr m.k * ↑(duo Θ (Vt n 1 r d✝ (0, x.1, b)) (Vt n 1 r d✝ (0, y.1, b))) (rsk b (xh m.j)))
    --> i : ∀ (n : ℕ) (t : ℝ) (r : ℕ → Bool → ℝ) [NeZero n], Irr n t r d✝ id 3e-45
    --> this✝¹ : ∀ᶠ (n : ℕ) in atTop, Big ρ n d✝;  B : Big ρ n d✝;  a : 0 ≤ x t
    --> b : AV n 1 0 + ↑n * ↑(joint 1 0) Gam + ↑n * ∑ t ∈ range t, (x (t + 1) - x t) * g t ≤ (AV n 1 fun k x_1 => x t * incr k) + ↑n * ↑(joint 1 fun k x_1 => x t * incr k) Gam + ↑t * 1e-13 * ↑n
    --> c : x t ≤ x (t + 1);  d : x (t + 1) ≤ 1
    rw [sum_range_succ, Nat.cast_succ]
    --> ⊢ 0 ≤ x (t + 1) ∧ AV n 1 0 + ↑n * ↑(joint 1 0) Gam + ↑n * (∑ x_1 ∈ range t, (x (x_1 + 1) - x x_1) * g x_1 + (x (t + 1) - x t) * g t) ≤ … + (↑t + 1) * 1e-13 * ↑n
    exact ⟨a.trans c, by linear_combination b + B.reveal (fun r => (i n 1 r).imp fun _ => .imp_right (·.trans (by norm_num))) a c d (G t (mem_range.2 l) n)⟩
  --> R : ∀ t ≤ T, 0 ≤ x t ∧ AV n 1 0 + ↑n * ↑(joint 1 0) Gam + ↑n * ∑ t ∈ range t, (x (t + 1) - x t) * g t ≤ (AV n 1 fun k x_1 => x t * incr k) + ↑n * ↑(joint 1 fun k x_1 => x t * incr k) Gam + ↑t * 1e-13 * ↑n
  replace R := (R T le_rfl).2; rify at T1
  --> R : AV n 1 0 + ↑n * ↑(joint 1 0) Gam + ↑n * ∑ t ∈ range T, (x (t + 1) - x t) * g t ≤ (AV n 1 fun k x_1 => x T * incr k) + ↑n * ↑(joint 1 fun k x_1 => x T * incr k) Gam + ↑T * 1e-13 * ↑n
  --> T1 : ↑T ≤ 10 ^ 5
  refine min_le_of_right_le (le_of_mul_le_mul_left (a := (n : ℝ)) ?_ (by positivity))
  --> ⊢ ↑n * meanLeast n ≤ ↑n * (planted - ∑ t ∈ range T, (x (t + 1) - x t) * g t + 35e-7)
  have := B.plant fun t => have ⟨_, a, b⟩ := nr n t; (i ..).nr a b
  --> this : AV n 0 0 ≤ AV n 1 0 + 1e-13 * ↑n
  linarith only [A, R, this, B.spread, B.z, show AV _ _ _ + _ ≤ _ from B.g.cost B.n3 (t := 1) (r := fun k _ => x T * incr k) (le_trans (by gcongr; norm_num) B.le), mul_le_mul_of_nonneg_left planted_le n.cast_nonneg, mul_le_mul_of_nonneg_left T1 n.cast_nonneg]

end
end

section -- U.Gain


/-! The Bayes risk of an edge's threshold is at least a sum of mean square errors. -/
noncomputable section
open Finset Real Numerics St Rg Problem Filter
attribute [local irreducible] FM.pt FM.pi FM.on Finset.range
def Rk (b : Bool) (h τ : ℝ) := ∑ j ∈ range 43008, gm j * rsk b (xh j) τ * bw (exp (h - phi j)) b
def ZZ (h : ℝ) (e : ℕ) := ∑ n ∈ range 127, Gs (vK + vK) (hn n - h) * gc n e
def FZ (h l : ℝ) := ∑ e ∈ range 41, ZZ h e * lgs (l + ge e)
lemma Soft.shift {f} (h : Soft f) (t) : Soft (f <| · + t) := by simpa [add_comm t] using (h.rev t).rev 0
lemma Conc.lgs' {J c γ} (h : Conc J c γ) (t) : J (_root_.lgs <| · - t) ≤ (1 + γ) * _root_.lgs (c - t) := by
  simpa [neg_add_eq_sub] using Conc.lgs (J := J.map (-·)) (c := -c) ⟨h.1, h.2, by simpa [neg_add_eq_sub] using h.4, by simpa [neg_add_eq_sub] using h.3⟩ (-t)
lemma if_one {p} {_ : Decidable p} : (if p then 1 else 0) = 1 ↔ p := by simp
lemma rsk_nonneg (b l τ) : 0 ≤ rsk b l τ := le_max_right ..
lemma hq_nonneg {a b} (_ : 0 ≤ a) (_ : 0 ≤ b) : 0 ≤ hq 1 1 a b := by unfold hq; /-> ⊢ 0 ≤ a * b / (1 * a + 1 * b) -/ positivity
section
variable [FF] {h τ : ℝ}
lemma gm_nonneg (j) : 0 ≤ gm j := sum_nonneg fun k m => mul_nonneg (mul_nonneg (em_nonneg m) (muK_nonneg ..)) (F_pf.1 k (mem_range.1 m)).1
lemma Rk_nonneg (b h τ) : 0 ≤ Rk b h τ := sum_nonneg fun _ _ => mul_nonneg (mul_nonneg (gm_nonneg _) (rsk_nonneg ..)) (bw_nonneg ..)
lemma Rk_le (t : 0 ≤ τ ∧ τ ≤ 8) (b h) : Rk b h τ ≤ 120 := by
  grw [Rk, (sum_le_sum fun j m => ?_).trans_eq (sum_range_sub (16 * cum ·) _), F_len.1, cum_zero]; /-> ⊢ 16 * 7.5 - 16 * 0 ≤ 120 -/ · norm_num
  --> j : ℕ;  m : j ∈ range 43008
  --> ⊢ gm j * rsk b (xh j) τ * bw (rexp (h - phi j)) b ≤ 16 * cum (j + 1) - 16 * cum j
  have a : gm j ≤ muJ j := sum_le_sum fun k m => mul_le_of_le_one_right (mul_nonneg (em_nonneg m) (muK_nonneg ..)) (F_pf.1 k (mem_range.1 m)).2
  have := gm_nonneg j; have := rsk_nonneg b (xh j) τ; have x := xh_mem (mem_range.1 m)
  --> this✝ : 0 ≤ gm j;  this : 0 ≤ rsk b (xh j) τ;  x : 0 ≤ xh j ∧ xh j ≤ 8
  grw [bw_exp, (lgs_lt _).le, show rsk b (xh j) τ ≤ 8 by clear * - x t; grind [rsk, pp], cum_succ]; /-> ⊢ gm j * 8 * 1 ≤ 16 * (cum j + 0.50000001 * muJ j) - 16 * cum j -/ linarith
lemma gc_mem {n e} (a : n ∈ range 127) (b : e ∈ range 41) : 0 ≤ gc n e ∧ gc n e ≤ 50 := F_risk.2 n (mem_range.1 a) e (mem_range.1 b)
lemma ZZ_nonneg (h) {e} (b : e ∈ range 41) : 0 ≤ ZZ h e := sum_nonneg fun _ a => mul_nonneg (Gs_nonneg ..) (gc_mem a b).1
lemma risk_grid (t : 0 ≤ τ ∧ τ ≤ 8) (o : okR h (exp h) = 1) {l : ℕ} (m : l < 1025) {x} (e : x = -21 + l * (42 / 1024 : ℝ)) :
    FZ h x ≤ Rk false h τ + 2e-8 + exp x * (Rk true h τ + 2e-8) := by
  have P (w j s m) : okR.P w j s m = ∑ i ∈ range j, w i * mo i s m := by induction j <;> rw [okR.P] <;> simp [sum_range_succ, *]
  replace o := if_one.1 (if_one.1 o l m); simp only [gh] at o; rw [← e] at o
  refine o.trans ?_; clear o e
  generalize okR.cut _ _ _ _ = k; have l := min_le_right k 43008; generalize min k 43008 = j at l
  --> m : l✝ < 1025;  k j : ℕ;  l : j ≤ 43008  ⊢ (long)
  simp only [P, ← sum_Ico_eq_sub _ l, mo, pow_zero, Nat.sub_self, Nat.sub_zero, pow_one, mul_one, one_mul, ep]; clear P
  have w (i) : 0 ≤ gm i / (exp (phi i) + exp h) := div_nonneg (gm_nonneg i) (by positivity)
  have R (b S) (l : S ⊆ range 43008) : ∑ i ∈ S, gm i / (exp (phi i) + exp h) * (if b then exp h * (xh i - τ) else exp (phi i) * (τ - xh i)) ≤ Rk b h τ := by
    grw [Rk, ← sum_le_sum_of_subset_of_nonneg l fun _ _ _ => mul_nonneg (mul_nonneg (gm_nonneg _) (rsk_nonneg ..)) (bw_nonneg ..)]
    --> ⊢ … ≤ ∑ i ∈ S, gm i * rsk b (xh i) τ * bw (rexp (h - phi i)) b
    refine sum_le_sum fun i _ => ?_; have := gm_nonneg i
    --> i : ℕ;  x✝ : i ∈ S;  this : 0 ≤ gm i  ⊢ (gm i / (rexp (phi i) + rexp h) * …) ≤ …
    grw [bw, abs_exp, rsk, pp, ← le_max_left]; /-> ⊢ … ≤ (gm i * if b = true then xh i - τ else τ - xh i) * ((if b = true then rexp (h - phi i) else 1) / (1 + rexp (h - phi i))) -/ cases b <;> simp [exp_sub] <;> field_simp <;> rfl
  have a := R false _ (range_mono l); have b := R true (Ico j 43008) (by clear * -; /-> ⊢ Ico j 43008 ⊆ range 43008 -/ grind)
  --> a : (∑ i ∈ range j, gm i / (rexp (phi i) + rexp h) * if false = true then rexp h * (xh i - τ) else rexp (phi i) * (τ - xh i)) ≤ Rk false h τ
  --> b : (∑ i ∈ Ico j 43008, gm i / (rexp (phi i) + rexp h) * if true = true then rexp h * (xh i - τ) else rexp (phi i) * (τ - xh i)) ≤ Rk true h τ
  --> ⊢ (long)
  simp only [if_true, Bool.false_eq_true, if_false, mul_left_comm _ (exp h), mul_sub, sum_sub_distrib, ← mul_sum, ← mul_assoc _ (exp (phi _)) τ, ← sum_mul, ← mul_assoc (exp h) _ τ] at a b
  --> a : (∑ i ∈ range j, gm i / (rexp (phi i) + rexp h) * rexp (phi i)) * τ - ∑ x ∈ range j, gm x / (rexp (phi x) + rexp h) * (rexp (phi x) * xh x) ≤ Rk false h τ
  --> b : rexp h * ∑ i ∈ Ico j 43008, gm i / (rexp (phi i) + rexp h) * xh i - (rexp h * ∑ i ∈ Ico j 43008, gm i / (rexp (phi i) + rexp h)) * τ ≤ Rk true h τ
  --> ⊢ (long)
  have p := sum_nonneg (s := range j) fun i _ => mul_nonneg (w i) (exp_nonneg (phi i)); have q := mul_nonneg (exp_nonneg h) (sum_nonneg (s := Ico j 43008) fun i _ => w i)
  --> p : 0 ≤ ∑ i ∈ range j, gm i / (rexp (phi i) + rexp h) * rexp (phi i)
  --> q : 0 ≤ rexp h * ∑ i ∈ Ico j 43008, gm i / (rexp (phi i) + rexp h)  ⊢ (long)
  have r := Rk_nonneg false h τ; have s := Rk_nonneg true h τ
  --> r : 0 ≤ Rk false h τ;  s : 0 ≤ Rk true h τ  ⊢ (long)
  clear R w
  generalize ∑ i ∈ range j, _ * exp (phi i) = A, exp h * ∑ i ∈ Ico j 43008, gm i / _ = B, ∑ i ∈ range j, _ * (_ * xh i) = C, exp h * ∑ i ∈ Ico j 43008, _ * xh i = D at *
  --> A B C D : ℝ;  a : A * τ - C ≤ Rk false h τ;  b : D - B * τ ≤ Rk true h τ;  p : 0 ≤ A;  q : 0 ≤ B
  --> ⊢ max 0 (min (A + 1 / 10 ^ 20) (rexp x * (B + 1 / 10 ^ 20)) * (D / (B + 1 / 10 ^ 20) - C / (A + 1 / 10 ^ 20))) + (1 + rexp x) / 10 ^ 8 ≤ …
  have u : (A + 1 / 10 ^ 20) * max (τ - C / (A + 1 / 10 ^ 20)) 0 ≤ Rk false h τ + 1e-8 := by
    rw [mul_max_of_nonneg _ _ (by positivity), mul_sub, mul_div_cancel₀ _ (by positivity)]; /-> ⊢ max ((A + 1 / 10 ^ 20) * τ - C) ((A + 1 / 10 ^ 20) * 0) ≤ Rk false h τ + 1e-8 -/ apply max_le <;> linarith
  have v : (B + 1 / 10 ^ 20) * max (D / (B + 1 / 10 ^ 20) - τ) 0 ≤ Rk true h τ := by
    rw [mul_max_of_nonneg _ _ (by positivity), mul_sub, mul_div_cancel₀ _ (by positivity)]; /-> ⊢ max (D - (B + 1 / 10 ^ 20) * τ) ((B + 1 / 10 ^ 20) * 0) ≤ Rk true h τ -/ apply max_le <;> linarith
  grw [max_le (c := Rk false h τ + 1e-8 + exp x * Rk true h τ) (by positivity) ?_]; /-> ⊢ Rk false h τ + 1e-8 + rexp x * Rk true h τ + (1 + rexp x) / 10 ^ 8 ≤ … -/ · linarith [exp_pos x]
  --> ⊢ … * … ≤ Rk false h τ + 1e-8 + rexp x * Rk true h τ
  grw [← u, ← v, ← sub_add_sub_cancel' τ, le_max_left (τ - _) 0, le_max_left (_ - τ) 0, mul_add, ← mul_assoc]; /-> ⊢ … * max (τ - C / (A + 1 / 10 ^ 20)) 0 + min (A + 1 / 10 ^ 20) (rexp x * (B + 1 / 10 ^ 20)) * max (D / (B + 1 / 10 ^ 20) - τ) 0 ≤ (A + 1 / 10 ^ 20) * max (τ - C / (A + 1 / 10 ^ 20)) 0 + rexp x * (B + 1 / 10 ^ 20) * max (D / (B + 1 / 10 ^ 20) - τ) 0 -/ gcongr <;> simp
lemma risk_row (t : 0 ≤ τ ∧ τ ≤ 8) {i : ℕ} (m : i < 1121) (e : h = hn 0 - 4 + i * (1 / 20)) (x) : 0.9983 * FZ h x ≤ Rk false h τ + 3e-7 + exp x * (Rk true h τ + 3e-7) := by
  have G := @risk_grid _ h _ t (e ▸ F_risk.1 i m); clear e
  --> G : ∀ {l : ℕ}, l < 1025 → ∀ {x : ℝ}, x = -21 + ↑l * (42 / 1024) → FZ h x ≤ Rk false h τ + 2e-8 + rexp x * (Rk true h τ + 2e-8)
  have a := Rk_nonneg false h τ; have b := Rk_nonneg true h τ
  --> a : 0 ≤ Rk false h τ;  b : 0 ≤ Rk true h τ
  have z : 0 ≤ FZ h x := sum_nonneg fun _ m => mul_nonneg (ZZ_nonneg _ m) (lgs_pos _).le
  have E : exp (-21) ≤ 1e-9 := by grw [exp_neg, ← Nat.cast_ofNat, ← exp_one_pow, ← exp_one_gt_d9]; /-> ⊢ (2.7182818283 ^ 21)⁻¹ ≤ 1e-9 -/ norm_num
  have M {y c} (a : 1 ≤ c) (b : exp x ≤ c * exp y) : FZ h x ≤ c * FZ h y := by
    simp only [FZ, mul_sum, mul_left_comm c]; gcongr with e m; /-> e : ℕ;  m : e ∈ range 41  ⊢ 0 ≤ ZZ h e -/ · exact ZZ_nonneg _ m
    --> e : ℕ;  m : e ∈ range 41  ⊢ lgs (x + ge e) ≤ c * lgs (y + ge e)
    simp only [lgs, exp_add]; field_simp; /-> ⊢ rexp x * (1 + rexp (ge e) * rexp y) ≤ (1 + rexp x * rexp (ge e)) * c * rexp y -/ linear_combination b + exp x * exp y * exp (ge e) * a
  obtain l | l := le_total x (-21)
  --> l : x ≤ -21
  · have := M (y := -21) le_rfl (by simpa); grw [G (l := 0) (by simp) (x := -21) (by simp), E, Rk_le t true] at this; /-> this : FZ h x ≤ 1 * (Rk false h τ + 2e-8 + 1e-9 * (120 + 2e-8)) -/ nlinarith only [this, z, b, exp_pos x]
  --> l : -21 ≤ x
  obtain u | u := le_or_gt 21 x
  --> u : 21 ≤ x
  · have := M (y := 21) (c := exp x * exp (-21)) (by simpa [← exp_add]) (by simp [← exp_add])
    --> this : FZ h x ≤ rexp x * rexp (-21) * FZ h 21
    grw [G (l := 1024) (by simp) (x := 21) (by norm_num), mul_assoc, mul_add, ← mul_assoc, ← exp_add, neg_add_cancel, exp_zero, E, Rk_le t false] at this; /-> this : FZ h x ≤ rexp x * (1e-9 * (120 + 2e-8) + 1 * (Rk true h τ + 2e-8)) -/ linarith [exp_pos x]
  --> u : x < 21
  obtain ⟨j, m, s, p, q, e⟩ := exists_cell (H := 42 / 1024) (n := 1024) (by simp) l (by push_cast; /-> ⊢ x < -21 + 1024 * (42 / 1024) -/ linarith)
  --> j : ℕ;  m : j < 1024;  s : ℝ;  p : 0 ≤ s;  q : s ≤ 1
  --> e : x = -21 + ↑j * (42 / 1024) + s * (42 / 1024)
  have C := e ▸ conc_hat (a := -21 + j * (42 / 1024)) (H := 42 / 1024) p q (by norm_num) (by norm_num)
  --> C : Conc ((1 - s) • FM.pure (-21 + ↑j * (42 / 1024)) + s • FM.pure (-21 + ↑j * (42 / 1024) + 42 / 1024)) x ((42 / 1024) ^ 2 / 4)
  generalize f : (1 - s) • FM.pure _ + _ = J at C
  --> J : FM ℝ
  --> f : (1 - s) • FM.pure (-21 + ↑j * (42 / 1024)) + s • FM.pure (-21 + ↑j * (42 / 1024) + 42 / 1024) = J
  --> C : Conc J x ((42 / 1024) ^ 2 / 4)
  have A : J (FZ h ·) ≤ J fun y => Rk false h τ + 2e-8 + exp (y - x) * exp x * (Rk true h τ + 2e-8) := J.mono fun y k => by
    --> y : ℝ;  k : y ∈ J  ⊢ FZ h y ≤ Rk false h τ + 2e-8 + rexp (y - x) * rexp x * (Rk true h τ + 2e-8)
    rw [← exp_add, sub_add_cancel]; obtain ⟨-, k⟩ | ⟨-, k⟩ := by simpa [← f] using k
    --> k : y = -21 + ↑j * (42 / 1024)  ⊢ FZ h y ≤ Rk false h τ + 2e-8 + rexp y * (Rk true h τ + 2e-8)
    exacts [G (by omega) k, G (l := j + 1) (by omega) (by push_cast; /-> k : y = -21 + ↑j * (42 / 1024) + 42 / 1024  ⊢ y = -21 + (↑j + 1) * (42 / 1024) -/ linarith)]
  simp only [FM.add, FM.mulc, FM.const, FZ, FM.sum, FM.cmul] at A
  --> A : (∑ x ∈ range 41, ZZ h x * ↑J fun a => lgs (a + ge x)) ≤ J.mass * Rk false h τ + J.mass * 2e-8 + (↑J fun a => rexp (a - x)) * rexp x * (Rk true h τ + 2e-8)
  grw [C.hi, C.up, ← sum_le_sum fun e m => mul_le_mul_of_nonneg_left (C.soft (soft_lgs.shift (ge e))) (ZZ_nonneg h m)] at A
  --> A : ∑ i ∈ range 41, ZZ h i * ((1 - 3 * ((42 / 1024) ^ 2 / 4)) * lgs (x + ge i)) ≤ (1 + (42 / 1024) ^ 2 / 4) * Rk false h τ + (1 + (42 / 1024) ^ 2 / 4) * 2e-8 + (1 + (42 / 1024) ^ 2 / 4) * rexp x * (Rk true h τ + 2e-8)
  simp only [mul_left_comm (ZZ _ _), ← mul_sum, ← FZ.eq_1] at A; /-> A : (1 - 3 * ((42 / 1024) ^ 2 / 4)) * FZ h x ≤ … -/ nlinarith only [A, z, exp_pos x]
lemma risk_all (t : 0 ≤ τ ∧ τ ≤ 8) (h x) : 0.9964 * FZ h x ≤ Rk false h τ + 3e-7 + exp x * (Rk true h τ + 3e-7) := by
  have v := F_var.1
  --> v : 0 < vK
  by_cases l : hn 0 - 4 ≤ h ∧ h < hn 0 + 52; swap
  --> l : ¬(hn 0 - 4 ≤ h ∧ h < hn 0 + 52)
  · grw [← Rk_nonneg, ← Rk_nonneg, ← exp_nonneg, FZ, sum_le_card_nsmul _ _ (127 * 50e-12) fun e m => ?_]; /-> ⊢ 0.9964 * #(range 41) • (127 * 50e-12) ≤ 0 + 3e-7 + 0 * (0 + 3e-7) -/ · norm_num
    --> e : ℕ;  m : e ∈ range 41  ⊢ ZZ h e * lgs (x + ge e) ≤ 127 * 50e-12
    have := ZZ_nonneg h m
    --> this : 0 ≤ ZZ h e
    grw [(lgs_lt _).le, ZZ, sum_le_card_nsmul _ _ 50e-12 fun n k => ?_]; /-> ⊢ #(range 127) • 50e-12 * 1 ≤ 127 * 50e-12 -/ · simp
    --> n : ℕ;  k : n ∈ range 127  ⊢ Gs (vK + vK) (hn n - h) * gc n e ≤ 50e-12
    grw [(gc_mem k m).2, (Gs_anti (by positivity) ?_).trans F_gfine.2.1]; /-> ⊢ 1 / 10 ^ 12 * 50 ≤ 50e-12 -/ · norm_num
    --> ⊢ 4 ^ 2 ≤ (hn n - h) ^ 2
    simp [hn] at l k ⊢; rify at k; have := n.cast_nonneg (α := ℝ); rw [sq_le_sq]; clear * - k l this; /-> l : 2 * ys (jG + ek 0) ≤ h + 4 → 2 * ys (jG + ek 0) + 52 ≤ h;  k : ↑n < 127;  this : 0 ≤ ↑n  ⊢ |4| ≤ |2 * ys (jG + ek 0) + ↑n * (3 / 8) - h| -/ grind
  --> l : hn 0 - 4 ≤ h ∧ h < hn 0 + 52
  obtain ⟨j, m, s, p, q, e⟩ := exists_cell (H := 1 / 20) (n := 1120) (by simp) l.1 (by push_cast; /-> ⊢ h < hn 0 - 4 + 1120 * (1 / 20) -/ linarith)
  --> j : ℕ;  m : j < 1120;  s : ℝ;  p : 0 ≤ s;  q : s ≤ 1;  e : h = hn 0 - 4 + ↑j * (1 / 20) + s * (1 / 20)
  have q' := sub_nonneg.2 q
  --> q' : 0 ≤ 1 - s
  have A := risk_row t (i := j) (by omega) rfl x; have B := risk_row t (i := j + 1) (h := hn 0 - 4 + j * (1 / 20) + 1 / 20) (by omega) (by push_cast; ring) x
  --> A : 0.9983 * FZ (hn 0 - 4 + ↑j * (1 / 20)) x ≤ Rk false (hn 0 - 4 + ↑j * (1 / 20)) τ + 3e-7 + rexp x * (Rk true (hn 0 - 4 + ↑j * (1 / 20)) τ + 3e-7)
  --> B : 0.9983 * FZ (hn 0 - 4 + ↑j * (1 / 20) + 1 / 20) x ≤ Rk false (hn 0 - 4 + ↑j * (1 / 20) + 1 / 20) τ + 3e-7 + rexp x * (Rk true (hn 0 - 4 + ↑j * (1 / 20) + 1 / 20) τ + 3e-7)
  generalize hn 0 - 4 + j * (1 / 20) = a at e A B
  --> a : ℝ;  e : h = a + s * (1 / 20)
  --> A : 0.9983 * FZ a x ≤ Rk false a τ + 3e-7 + rexp x * (Rk true a τ + 3e-7)
  --> B : 0.9983 * FZ (a + 1 / 20) x ≤ Rk false (a + 1 / 20) τ + 3e-7 + rexp x * (Rk true (a + 1 / 20) τ + 3e-7)
  have C := e ▸ conc_hat (a := a) (H := 1 / 20) p q (by norm_num) (by norm_num)
  --> C : Conc ((1 - s) • FM.pure a + s • FM.pure (a + 1 / 20)) h ((1 / 20) ^ 2 / 4)
  have R (b) : (1 - s) * Rk b a τ + s * Rk b (a + 1 / 20) τ ≤ (1 + (1 / 20) ^ 2 / 4) * Rk b h τ := by
    simp only [Rk, mul_sum, ← sum_add_distrib, mul_left_comm _ (gm _ * _), ← mul_add, bw_exp]
    --> ⊢ ∑ x ∈ range 43008, gm x * rsk b (xh x) τ * ((1 - s) * lgs (if b = true then a - phi x else -(a - phi x)) + s * lgs (if b = true then a + 1 / 20 - phi x else -(a + 1 / 20 - phi x))) ≤ ∑ x ∈ range 43008, gm x * rsk b (xh x) τ * ((1 + (1 / 20) ^ 2 / 4) * lgs (if b = true then h - phi x else -(h - phi x)))
    refine sum_le_sum fun i _ => mul_le_mul_of_nonneg_left ?_ (mul_nonneg (gm_nonneg i) (rsk_nonneg ..))
    --> i : ℕ;  x✝ : i ∈ range 43008
    --> ⊢ (1 - s) * lgs (if b = true then a - phi i else -(a - phi i)) + s * lgs (if b = true then a + 1 / 20 - phi i else -(a + 1 / 20 - phi i)) ≤ (1 + (1 / 20) ^ 2 / 4) * lgs (if b = true then h - phi i else -(h - phi i))
    cases b; /-> ⊢ (1 - s) * lgs (if false = true then a - phi i else -(a - phi i)) + s * lgs (if false = true then a + 1 / 20 - phi i else -(a + 1 / 20 - phi i)) ≤ (1 + (1 / 20) ^ 2 / 4) * lgs (if false = true then h - phi i else -(h - phi i)) -/ exacts [by simpa [FM.smul_apply, p, q] using C.lgs (phi i), by simpa [FM.smul_apply, p, q] using C.lgs' (phi i)]
  have G (c) : Gs (vK + vK) (c - h) ≤ 1.0012 * ((1 - s) * Gs (vK + vK) (c - a) + s * Gs (vK + vK) (c - (a + 1 / 20))) := by
    have (x y : ℝ) : exp ((1 - s) * x + s * y) ≤ (1 - s) * exp x + s * exp y := convexOn_exp.2 trivial trivial q' p (by ring)
    grw [← F_gfine.2.2.1]; simp only [Gs, ← mul_div_assoc, ← add_div]; grw [← this, ← exp_add, e]; gcongr exp ?_ / _
    --> ⊢ -(c - (a + s * (1 / 20))) ^ 2 / (2 * (vK + vK)) ≤ (1 / 20) ^ 2 / (8 * (vK + vK)) + ((1 - s) * (-(c - a) ^ 2 / (2 * (vK + vK))) + s * (-(c - (a + 1 / 20)) ^ 2 / (2 * (vK + vK))))
    field_simp; /-> ⊢ -((c * 20 - (a * 20 + s)) ^ 2 * 8) ≤ 2 + 8 * (-(20 ^ 2 * (1 - s) * (c - a) ^ 2) + -(s * (c * 20 - (a * 20 + 1)) ^ 2)) -/ linarith [sq_nonneg (2 * s - 1)]
  have Z : FZ h x ≤ 1.0012 * ((1 - s) * FZ a x + s * FZ (a + 1 / 20) x) := by
    simp only [FZ, ZZ, sum_mul, mul_sum, ← sum_add_distrib]; refine sum_le_sum fun e m => sum_le_sum fun n k => ?_
    --> e : ℕ;  m : e ∈ range 41;  n : ℕ;  k : n ∈ range 127
    --> ⊢ Gs (vK + vK) (hn n - h) * gc n e * lgs (x + ge e) ≤ 1.0012 * ((1 - s) * (Gs (vK + vK) (hn n - a) * gc n e * lgs (x + ge e)) + s * (Gs (vK + vK) (hn n - (a + 1 / 20)) * gc n e * lgs (x + ge e)))
    have := (gc_mem k m).1; have := lgs_pos (x + ge e); grw [G]; /-> this✝ : 0 ≤ gc n e;  this : 0 < lgs (x + ge e)  ⊢ 1.0012 * ((1 - s) * Gs (vK + vK) (hn n - a) + s * Gs (vK + vK) (hn n - (a + 1 / 20))) * gc n e * lgs (x + ge e) ≤ … -/ linarith
  have := Rk_nonneg true h τ
  --> this : 0 ≤ Rk true h τ
  linear_combination 0.9964 * Z + 0.9964 * 1.0012 / 0.9983 * ((1 - s) * A + s * B + R false + exp x * R true) +
    (1 - 0.9964 * 1.0012 / 0.9983 * 1.000625) * (Rk_nonneg false h τ + exp x * this) + (1 - 0.9964 * 1.0012 / 0.9983) * 3e-7 * exp_nonneg x
def H2 (e : ℕ) (a b : Lk) := hq 1 1 (a false * b false) (exp (ge e) * (a true * b true))
lemma risk_lk (t : 0 ≤ τ ∧ τ ≤ 8) (h) {u v : Lk} (p : 0 ≤ u) (q : 0 ≤ v) : 0.9964 * ∑ e ∈ range 41, ZZ h e * H2 e u v ≤ ∑ b, u b * (v b * (Rk b h τ + 3e-7)) := by
  simp only [H2, Fintype.sum_bool, ← mul_assoc (u _)]
  --> ⊢ 0.9964 * ∑ e ∈ range 41, ZZ h e * hq 1 1 (u false * v false) (rexp (ge e) * (u true * v true)) ≤ u true * v true * (Rk true h τ + 3e-7) + u false * v false * (Rk false h τ + 3e-7)
  have a := mul_nonneg (p false) (q false); have b := mul_nonneg (p true) (q true); have := Rk_nonneg false h τ; have := Rk_nonneg true h τ
  --> a : 0 ≤ u false * v false;  b : 0 ≤ u true * v true;  this✝ : 0 ≤ Rk false h τ
  --> this : 0 ≤ Rk true h τ
  generalize u false * v false = x, u true * v true = y at a b
  --> x y : ℝ;  a : 0 ≤ x;  b : 0 ≤ y
  --> ⊢ 0.9964 * ∑ e ∈ range 41, ZZ h e * hq 1 1 x (rexp (ge e) * y) ≤ y * (Rk true h τ + 3e-7) + x * (Rk false h τ + 3e-7)
  obtain rfl | a := a.eq_or_lt; /-> a : 0 ≤ 0  ⊢ 0.9964 * ∑ e ∈ range 41, ZZ h e * hq 1 1 0 (rexp (ge e) * y) ≤ y * (Rk true h τ + 3e-7) + 0 * (Rk false h τ + 3e-7) -/ · simp [hq]; /-> ⊢ 0 ≤ y * (Rk true h τ + 3e-7) -/ positivity
  --> a : 0 < x
  obtain rfl | b := b.eq_or_lt; /-> b : 0 ≤ 0  ⊢ 0.9964 * ∑ e ∈ range 41, ZZ h e * hq 1 1 x (rexp (ge e) * 0) ≤ 0 * (Rk true h τ + 3e-7) + x * (Rk false h τ + 3e-7) -/ · simp [hq]; /-> ⊢ 0 ≤ x * (Rk false h τ + 3e-7) -/ positivity
  --> b : 0 < y
  have := mul_le_mul_of_nonneg_right (risk_all t h (log (y / x))) a.le
  --> this : 0.9964 * FZ h (log (y / x)) * x ≤ (Rk false h τ + 3e-7 + rexp (log (y / x)) * (Rk true h τ + 3e-7)) * x
  simp only [FZ, lgs, exp_add, exp_log (div_pos b a), mul_assoc, sum_mul] at this
  --> this : 0.9964 * ∑ x_1 ∈ range 41, ZZ h x_1 * (y / x * rexp (ge x_1) / (1 + y / x * rexp (ge x_1)) * x) ≤ (Rk false h τ + 3e-7 + y / x * (Rk true h τ + 3e-7)) * x
  refine le_of_eq_of_le ?_ (this.trans_eq (by field_simp; ring)); congr! 3; unfold hq; /-> x✝ : ℕ;  a✝ : x✝ ∈ range 41  ⊢ x * (rexp (ge x✝) * y) / (1 * x + 1 * (rexp (ge x✝) * y)) = y / x * rexp (ge x✝) / (1 + y / x * rexp (ge x✝)) * x -/ field_simp
lemma ZZ_ge (x y) {e} (m : e ∈ range 41) : 0.3748 * ∑ r ∈ range 64, ∑ s ∈ range 64,
    gc (r + s) e * (Gs vK (ys (jG + 3 * r + ek 0) - x) * Gs vK (ys (jG + 3 * s + ek 0) - y)) ≤ ZZ (y + x) e := by
  rw [← sum_product', ← sum_fiberwise_of_maps_to (g := fun p => p.1 + p.2) (t := range 127) (by simp; omega), mul_sum]
  --> ⊢ ∑ i ∈ range 127, 0.3748 * ∑ i ∈ range 64 ×ˢ range 64 with i.1 + i.2 = i, gc (i.1 + i.2) e * (Gs vK (ys (jG + 3 * i.1 + ek 0) - x) * Gs vK (ys (jG + 3 * i.2 + ek 0) - y)) ≤ ZZ (y + x) e
  refine sum_le_sum fun n k => ?_
  --> n : ℕ;  k : n ∈ range 127
  --> ⊢ 0.3748 * ∑ i ∈ range 64 ×ˢ range 64 with i.1 + i.2 = n, … ≤ Gs (vK + vK) (hn n - (y + x)) * gc n e
  have g := (gc_mem k m).1
  --> g : 0 ≤ gc n e
  have := (fine_of F_gfine.1).conv_le F_var.1 F_var.1 (ys (jG + ek 0)) x (hn n - y) 64
  --> this : ∑ k ∈ range 64, 3 / 8 * Gs vK (ys (jG + ek 0) + ↑k * (3 / 8) - x) * Gs vK (hn n - y - (ys (jG + ek 0) + ↑k * (3 / 8))) ≤ Gs (vK + vK) (hn n - y - x) * (1 + 4e-4)
  grw [← sum_le_sum_of_subset_of_nonneg (s := {p ∈ range 64 ×ˢ range 64 | p.1 + p.2 = n}.image (·.1)) (by clear * -; grind) fun _ _ _ => by positivity,
    sum_image fun _ _ _ _ _ => by simp only [coe_filter, Set.mem_setOf] at *; ext <;> omega, sub_sub] at this
  --> this : ∑ x_1 ∈ range 64 ×ˢ range 64 with x_1.1 + x_1.2 = n, 3 / 8 * Gs vK (ys (jG + ek 0) + ↑x_1.1 * (3 / 8) - x) * Gs vK (hn n - y - (ys (jG + ek 0) + ↑x_1.1 * (3 / 8))) ≤ Gs (vK + vK) (hn n - (y + x)) * (1 + 4e-4)
  grw [le_of_eq_of_le (a := ∑ _ ∈ _, _) ?_ (mul_le_mul_of_nonneg_left this (a := 8 / 3 * gc n e) (by positivity))]
  --> ⊢ 0.3748 * (8 / 3 * gc n e * (Gs (vK + vK) (hn n - (y + x)) * (1 + 4e-4))) ≤ …
  · linarith [mul_nonneg g (Gs_nonneg (vK + vK) (hn n - (y + x)))]
  --> ⊢ ∑ x_1 ∈ range 64 ×ˢ range 64 with x_1.1 + x_1.2 = n, gc (x_1.1 + x_1.2) e * (Gs vK (ys (jG + 3 * x_1.1 + ek 0) - x) * Gs vK (ys (jG + 3 * x_1.2 + ek 0) - y)) = 8 / 3 * gc n e * ∑ x_1 ∈ range 64 ×ˢ range 64 with x_1.1 + x_1.2 = n, 3 / 8 * Gs vK (ys (jG + ek 0) + ↑x_1.1 * (3 / 8) - x) * Gs vK (hn n - y - (ys (jG + ek 0) + ↑x_1.1 * (3 / 8)))
  rw [mul_sum]; refine sum_congr rfl fun p m => ?_; simp [← (mem_filter.1 m).2, hn, ys, F_con.1]; /-> p : ℕ × ℕ;  m : p ∈ {p ∈ range 64 ×ˢ range 64 | p.1 + p.2 = n}  ⊢ gc (p.1 + p.2) e * (Gs vK (y0 + (↑jG + 3 * ↑p.1 + ↑(ek 0)) * 8⁻¹ - x) * Gs vK (y0 + (↑jG + 3 * ↑p.2 + ↑(ek 0)) * 8⁻¹ - y)) = 8 / 3 * gc (p.1 + p.2) e * (3 / 8 * Gs vK (y0 + (↑jG + ↑(ek 0)) * 8⁻¹ + ↑p.1 * (3 / 8) - x) * Gs vK (2 * (y0 + (↑jG + ↑(ek 0)) * 8⁻¹) + (↑p.1 + ↑p.2) * (3 / 8) - y - (y0 + (↑jG + ↑(ek 0)) * 8⁻¹ + ↑p.1 * (3 / 8)))) -/ ring_nf
end
variable [FL]
def Rows (w : Ref) (g : Ref) := ∀ r ∈ range 64, (∀ a ∈ range 32, 0 ≤ g r a) ∧ ∀ [Par] p M, Pri p → Below w p M →
  ∑ a ∈ range 32, g r a * hP p (at0 a ·.toNat) ≤ nuX fun z => Gs vK (ys (jG + 3 * r + ek 0) - log z) * M z
lemma mu_risk [Par] (b h τ) : (1 - 3e-6) * Rk b h τ ≤ mu KK fun m => bw (exp (h - m.φ)) b * (incr m.k * rsk b (xh m.j) τ) := by
  simp only [mu_apply, muOf_apply, Rk, gm, sum_mul, mul_sum, FM.mulc]; rw [sum_comm]
  --> ⊢ ∑ y ∈ range nE, ∑ x ∈ range 43008, (1 - 3e-6) * (eW y * muK y x * incr y * rsk b (xh x) τ * bw (rexp (h - phi x)) b) ≤ ∑ x ∈ range nE, ∑ i ∈ range 43008, eW x * (muK x i * ((↑(jit KK i) fun a => bw (rexp (h - a)) b) * (incr x * rsk b (xh i) τ)))
  refine sum_le_sum fun k m => sum_le_sum fun j n => ?_
  --> k : ℕ;  m : k ∈ range nE;  j : ℕ;  n : j ∈ range 43008
  --> ⊢ (1 - 3e-6) * (eW k * muK k j * incr k * rsk b (xh j) τ * bw (rexp (h - phi j)) b) ≤ eW k * (muK k j * ((↑(jit KK j) fun a => bw (rexp (h - a)) b) * (incr k * rsk b (xh j) τ)))
  have := em_nonneg m; have := muK_nonneg k j; have := (F_pf.1 k (mem_range.1 m)).1; have := rsk_nonneg b (xh j) τ; have := bw_nonneg (exp (h - phi j)) b
  --> this✝³ : 0 ≤ eW k;  this✝² : 0 ≤ muK k j;  this✝¹ : 0 ≤ incr k;  this✝ : 0 ≤ rsk b (xh j) τ
  --> this : 0 ≤ bw (rexp (h - phi j)) b
  grw [← (kok.conc (mem_range.1 n)).2.2.soft (f := fun φ => bw (exp (h - φ)) b) (by cases b <;> simp [bw_exp]; exacts [soft_lgs.shift _, soft_lgs.rev _]), F_gfine.2.2.2]; /-> ⊢ … ≤ eW k * (muK k j * ((1 - 3 * 1e-6) * bw (rexp (h - phi j)) b * (incr k * rsk b (xh j) τ))) -/ linarith
lemma duo_risk {X} {Θ : X → X → _} (o : Est Θ 8) {P Q : Bool → FM X} (p : ∀ b, (P b).Pr) (q : ∀ b, (Q b).Pr) (h) :
    0.9964 * ∑ e ∈ range 41, ZZ h e * sp2 P (fun u => sp2 Q fun v => H2 e (lk P u) (lk Q v)) ≤ ∑ b, duo Θ (P b) (Q b) (Rk b h ·) + 6e-7 := by
  have := (sp2 P).mono fun u _ => (sp2 Q).mono fun v _ => (o u v).1.ge fun τ m => risk_lk ((o u v).2 τ m) h (@lk_nonneg _ P u) (@lk_nonneg _ Q v)
  --> this : (↑(sp2 P) fun u => ↑(sp2 Q) fun v => 0.9964 * ∑ e ∈ range 41, ZZ h e * H2 e (lk P u) (lk Q v)) ≤ ↑(sp2 P) fun u => ↑(sp2 Q) fun v => ↑(Θ u v) fun τ => ∑ b, lk P u b * (lk Q v b * (Rk b h τ + 3e-7))
  simp only [FM.cmul, FM.sum, ← sp2_apply, FM.add, (o _ _).1.const, (p _).const, (q _).const] at this
  --> this : (0.9964 * ∑ x ∈ range 41, ZZ h x * ↑(sp2 P) fun a => ↑(sp2 Q) fun a_1 => H2 x (lk P a) (lk Q a_1)) ≤ ∑ x, ((↑(P x) fun a => ↑(Q x) fun a_1 => ↑(Θ a a_1) (Rk x h)) + 3e-7)
  simp only [Fintype.sum_bool, duo, FM.bind_apply] at this ⊢; /-> this : … ≤ (↑(P true) fun a => ↑(Q true) fun a_1 => ↑(Θ a a_1) (Rk true h)) + 3e-7 + ((↑(P false) fun a => ↑(Q false) fun a_1 => ↑(Θ a a_1) (Rk false h)) + 3e-7)  ⊢ … ≤ ((↑(P true) fun a => ↑(Q true) fun a_1 => ↑(Θ a a_1) fun x => Rk true h x) + ↑(P false) fun a => ↑(Q false) fun a_1 => ↑(Θ a a_1) fun x => Rk false h x) + 6e-7 -/ linarith
lemma gain_of {x w g} (h : Reach x w) (R : Rows w g) :
    GainOK x (0.3734 * ∑ r ∈ range 64, ∑ a ∈ range 32, g r a * ∑ s ∈ range 64, ∑ c ∈ range 32, g s c * gA (r + s) a c - 6e-7) := h.mono fun d h _ n _ ρ l Θ o => by
  --> ⊢ 0.3734 * ∑ r ∈ range 64, ∑ a ∈ range 32, g r a * ∑ s ∈ range 64, ∑ c ∈ range 32, g s c * gA (r + s) a c - 6e-7 ≤ pairs fun m x y b c => ind (b = c) * (incr m.k * ↑(duo Θ (Vt n 1 ρ d (0, x.1, b)) (Vt n 1 ρ d (0, y.1, b))) (rsk b (xh m.j)))
  obtain ⟨V, v⟩ : ∃ V : ℝ → Bool → _, ∀ x b, Vt n 1 ρ d (0, x, b) = V x b := ⟨_, fun _ _ => rfl⟩
  --> V : ℝ → Bool → FM (City n × Om (City n) Cl (Gw n) (Fin n))
  --> v : ∀ (x : ℝ) (b : Bool), Vt n 1 ρ d (0, x, b) = V x b
  have pr {x} (m : x ∈ nuX) (b) : (V x b).Pr := v x b ▸ pr_Vt zero_lamb m
  let μ (r) := nuX.bind fun z => Gs vK (ys (jG + 3 * r + ek 0) - log z) • (sp2 (V z)).map (lk (V z))
  have N (r) : ∀ u ∈ μ r, 0 ≤ u := FM.all_bind fun _ _ u m => FM.all_map (P := (0 ≤ ·)) (fun _ _ => lk_nonneg) u (FM.mem_smul.1 m).2
  have A {r} (m : r ∈ range 64) (e) {u : Lk} (k : 0 ≤ u) : ∑ a ∈ range 32, g r a * H2 e (at0 a ·.toNat) u ≤ μ r (H2 e · u) := by
    obtain a | a := (show (0 : ℝ) ≤ _ from k false).eq_or_lt'; /-> a : u false = 0 -/ · simp [H2, hq, a]
    --> a : 0 < u false
    obtain b | b := (show (0 : ℝ) ≤ _ from k true).eq_or_lt'; /-> b : u true = 0 -/ · simp [H2, hq, b]
    --> b : 0 < u true
    obtain ⟨p, c, k, c0, e⟩ : ∃ p c, Pri p ∧ 0 ≤ c ∧ ∀ l, H2 e l u = hP p l * c := by
      have c := mul_pos (exp_pos (ge e)) b; simp only [H2, mul_left_comm (exp _)]; generalize exp _ * u true = y, u false = x at a c; clear * - a c
      --> y : ℝ;  a : 0 < x;  c : 0 < y
      --> ⊢ ∃ p c, Pri p ∧ 0 ≤ c ∧ ∀ (l : Lk), hq 1 1 (l false * x) (l true * y) = hP p l * c
      have : 1 - y / (x + y) = x / (x + y) := by field_simp; /-> ⊢ x + y - y = x -/ ring
      exact ⟨y / (x + y), x * y / (x + y), ⟨by positivity, by rw [this]; positivity⟩, by positivity, fun l => by rw [hP, this, hq, hq]; /-> l : Lk  ⊢ l false * x * (l true * y) / (1 * (l false * x) + 1 * (l true * y)) = l false * l true / (x / (x + y) * l false + y / (x + y) * l true) * (x * y / (x + y)) -/ field_simp⟩
    --> ⊢ ∑ a ∈ range 32, g r a * H2 e✝ (fun x => at0 a x.toNat) u ≤ ↑(μ r) fun x => H2 e✝ x u
    obtain ⟨M, b, i⟩ := h n 1 ρ l p k
    --> M : ℝ → ℝ;  b : Below w p M;  i : InvV n 1 ρ d p M
    simp only [InvV] at i; specialize i 0 zero_lamb; simp only [v] at i
    --> i : ∀ x ∈ nuX, Hge (fun b => V x b) p (M x)
    simp only [e, FM.mulc, ← mul_assoc, ← sum_mul, μ, FM.bind_apply, FM.smul_apply (Gs_nonneg ..), FM.map_apply]
    --> ⊢ (∑ i ∈ range 32, g r i * hP p fun x => at0 i x.toNat) * c ≤ (↑nuX fun a => Gs vK (ys (jG + 3 * r + ek 0) - log a) * ↑(sp2 (V a)) fun a_1 => hP p (lk (V a) a_1)) * c
    grw [(R r m).2 p M k b]; gcongr with z m; /-> z : ℝ;  m : z ∈ nuX  ⊢ M z ≤ ↑(sp2 (V z)) fun a => hP p (lk (V z) a) -/ exact (i z m).le k
  have z (a) : (0 : Lk) ≤ (at0 a ·.toNat) := fun b => nonneg_of_mul_nonneg_left (atm_nonneg a b) two_pos
  have c (e u v) : H2 e u v = H2 e v u := by simp only [H2, mul_comm (u _)]
  have H0 (e) {u v : Lk} (a : 0 ≤ u) (b : 0 ≤ v) : 0 ≤ H2 e u v := hq_nonneg (mul_nonneg (a _) (b _)) (mul_nonneg (exp_nonneg _) (mul_nonneg (a _) (b _)))
  have B : ∑ r ∈ range 64, ∑ a ∈ range 32, g r a * ∑ s ∈ range 64, ∑ c ∈ range 32, g s c * gA (r + s) a c ≤
      ∑ r ∈ range 64, ∑ s ∈ range 64, ∑ e ∈ range 41, gc (r + s) e * μ r fun u => μ s (H2 e u) := sum_le_sum fun r i => by
    --> r : ℕ;  i : r ∈ range 64
    --> ⊢ … ≤ ∑ s ∈ range 64, ∑ e ∈ range 41, gc (r + s) e * ↑(μ r) fun u => ↑(μ s) (H2 e u)
    simp only [mul_sum (range 64)]; rw [sum_comm]; refine sum_le_sum fun s j => le_trans ?_ (sum_le_sum fun e m => mul_le_mul_of_nonneg_left
      (((μ s).mono fun v m => A i e (N s v m)).trans_eq (FM.swap ..)) (gc_mem (by rw [mem_range] at *; omega) m).1)
    --> s : ℕ;  j : s ∈ range 64
    --> ⊢ ∑ x ∈ range 32, g r x * ∑ c ∈ range 32, g s c * gA (r + s) x c ≤ ∑ i ∈ range 41, gc (r + s) i * ↑(μ s) fun v => ∑ a ∈ range 32, g r a * H2 i (fun x => at0 a x.toNat) v
    simp only [FM.sum, FM.cmul, mul_sum _ _ (gc _ _), mul_left_comm (gc _ _)]; rw [sum_comm]; gcongr with a m; rw [← mul_sum]; gcongr _ * ?_; /-> a : ℕ;  m : a ∈ range 32  ⊢ 0 ≤ g r a -/ · exact (R r i).1 a m
    --> a : ℕ;  m : a ∈ range 32
    --> ⊢ ∑ c ∈ range 32, g s c * gA (r + s) a c ≤ ∑ i ∈ range 41, gc (r + s) i * ↑(μ s) (H2 i fun x => at0 a x.toNat)
    simp only [funext (c _ (at0 a ·.toNat))]
    --> ⊢ … ≤ ∑ x ∈ range 41, gc (r + s) x * ↑(μ s) fun x_1 => H2 x x_1 fun x => at0 a x.toNat
    refine le_trans ?_ (sum_le_sum fun e m => mul_le_mul_of_nonneg_left (A j e (z a)) (gc_mem (by rw [mem_range] at *; omega) m).1)
    --> ⊢ … ≤ ∑ i ∈ range 41, gc (r + s) i * ∑ a_1 ∈ range 32, g s a_1 * H2 i (fun x => at0 a_1 x.toNat) fun x => at0 a x.toNat
    simp only [mul_sum, mul_left_comm (gc _ _)]; rw [sum_comm]; gcongr with b m; rw [← mul_sum]; gcongr; /-> b : ℕ;  m : b ∈ range 32  ⊢ 0 ≤ g s b -/ · exact (R s j).1 b m
    --> b : ℕ;  m : b ∈ range 32
    --> ⊢ gA (r + s) a b ≤ ∑ i ∈ range 41, gc (r + s) i * H2 i (fun x => at0 b x.toNat) fun x => at0 a x.toNat
    simp only [c _ (at0 b ·.toNat), gA]; split_ifs
    --> h✝ : a < 2 ∨ b < 2
    --> ⊢ 0 ≤ ∑ x ∈ range 41, gc (r + s) x * H2 x (fun x => at0 a x.toNat) fun x => at0 b x.toNat
    exacts [sum_nonneg fun e m => mul_nonneg (gc_mem (by rw [mem_range] at *; omega) m).1 (H0 e (z a) (z b)), by simp [H2, at0, show a ≠ 0 ∧ a ≠ 1 ∧ b ≠ 0 ∧ b ≠ 1 by omega]]
  have C (x) (i : x ∈ nuX) (y) (j : y ∈ nuX) := le_trans (mul_le_mul_of_nonneg_left (sum_le_sum fun e m => mul_le_mul_of_nonneg_right (ZZ_ge (log x) (log y) m)
    ((sp2 (V x)).nonneg' fun u => (sp2 (V y)).nonneg' fun v => H0 e (@lk_nonneg _ (V x) u) (@lk_nonneg _ (V y) v))) (by norm_num : (0 : ℝ) ≤ 0.9964)) (duo_risk o (pr i) (pr j) (log y + log x))
  --> C : ∀ x ∈ nuX, ∀ y ∈ nuX, (0.9964 * ∑ i ∈ range 41, (0.3748 * ∑ r ∈ range 64, ∑ s ∈ range 64, gc (r + s) i * (Gs vK (ys (jG + 3 * r + ek 0) - log x) * Gs vK (ys (jG + 3 * s + ek 0) - log y))) * ↑(sp2 (V x)) fun u => ↑(sp2 (V y)) fun v => H2 i (lk (V x) u) (lk (V y) v)) ≤ (∑ b, ↑(duo Θ (V x b) (V y b)) fun x_1 => Rk b (log y + log x) x_1) + 6e-7
  replace C := pr_nuX.le_add fun x i => pr_nuX.le_add (C x i)
  --> C : (↑nuX fun x => ↑nuX fun a => 0.9964 * ∑ i ∈ range 41, (0.3748 * ∑ r ∈ range 64, ∑ s ∈ range 64, gc (r + s) i * (… * Gs vK (ys (jG + 3 * s + ek 0) - log a))) * ↑(sp2 (V x)) fun u => ↑(sp2 (V a)) fun v => H2 i (lk (V x) u) (lk (V a) v)) ≤ (↑nuX fun x => ↑nuX fun a => ∑ b, ↑(duo Θ (V x b) (V a b)) fun x_1 => Rk b (log a + log x) x_1) + 6e-7
  have D := nuX.mono fun x _ => nuX.mono fun y _ => sum_le_sum (s := univ) fun b _ => (duo Θ (V x b) (V y b)).mono fun τ _ => mu_risk b (log y + log x) τ
  --> D : (↑nuX fun x => ↑nuX fun y => ∑ i, ↑(duo Θ (V x i) (V y i)) fun τ => (1 - 3e-6) * Rk i (log y + log x) τ) ≤ ↑nuX fun x => ↑nuX fun y => ∑ i, ↑(duo Θ (V x i) (V y i)) fun τ => ↑(mu KK) fun m => bw (rexp (log y + log x - m.φ)) i * (incr m.k * rsk i (xh m.j) τ)
  have E := nuX.nonneg' fun x => nuX.nonneg' fun y => sum_nonneg (s := univ) fun b _ => (duo Θ (V x b) (V y b)).nonneg' fun τ => Rk_nonneg b (log y + log x) τ
  --> E : 0 ≤ ↑nuX fun x => ↑nuX fun y => ∑ i, ↑(duo Θ (V x i) (V y i)) (Rk i (log y + log x))
  simp only [v]
  --> ⊢ … ≤ pairs fun m x y b c => ind (b = c) * (incr m.k * ↑(duo Θ (V x.1 b) (V y.1 b)) (rsk b (xh m.j)))
  grw [B, ← pairs_ge (F := fun m x y b => incr m.k * duo Θ (V x b) (V y b) (rsk b (xh m.j))) fun m a _ _ _ => mul_nonneg (F_pf.1 _ (kok.mem_mu m a).1).1 (FM.nonneg' _ (rsk_nonneg _ _))]
  --> ⊢ (0.3734 * ∑ r ∈ range 64, ∑ s ∈ range 64, ∑ e ∈ range 41, gc (r + s) e * ↑(μ r) fun u => ↑(μ s) (H2 e u)) - 6e-7 ≤ (1 - 1e-18) * ↑(mu KK) fun m => ↑nuX fun x => ↑nuX fun y => ∑ b, bw (rexp (log y + log x - m.φ)) b * (incr m.k * ↑(duo Θ (V x b) (V y b)) (rsk b (xh m.j)))
  simp only [μ, FM.bind_apply, FM.smul_apply (Gs_nonneg ..), FM.map_apply, sum_mul, FM.sum, mul_assoc, FM.cmul, FM.swap (sp2 _) nuX, FM.swap _ (mu KK), ← mul_sum] at C D E ⊢
  --> C : 0.9964 * (0.3748 * ∑ x ∈ range 41, ∑ x_1 ∈ range 64, ∑ x_2 ∈ range 64, gc (x_1 + x_2) x * ↑nuX fun a => Gs vK (ys (jG + 3 * x_1 + ek 0) - log a) * ↑nuX fun a_1 => Gs vK (ys (jG + 3 * x_2 + ek 0) - log a_1) * ↑(sp2 (V a)) fun u => ↑(sp2 (V a_1)) fun v => H2 x (lk (V a) u) (lk (V a_1) v)) ≤ (∑ i, ↑nuX fun a => ↑nuX fun a_1 => ↑(duo Θ (V a i) (V a_1 i)) fun x => Rk i (log a_1 + log a) x) + 6e-7
  --> D : ((1 - 3e-6) * ∑ i, ↑nuX fun a => ↑nuX fun a_1 => ↑(duo Θ (V a i) (V a_1 i)) (Rk i (log a_1 + log a))) ≤ ∑ x, ↑(mu KK) fun b => ↑nuX fun a => ↑nuX fun a_1 => bw (rexp (log a_1 + log a - b.φ)) x * (incr b.k * ↑(duo Θ (V a x) (V a_1 x)) (rsk x (xh b.j)))
  --> E : 0 ≤ ∑ i, ↑nuX fun a => ↑nuX fun a_1 => ↑(duo Θ (V a i) (V a_1 i)) (Rk i (log a_1 + log a))
  --> ⊢ (long)
  simp only [sum_comm (s := range 41)] at C
  --> C : 0.9964 * (0.3748 * ∑ x ∈ range 64, ∑ y ∈ range 64, ∑ x_1 ∈ range 41, gc (x + y) x_1 * ↑nuX fun a => Gs vK (ys (jG + 3 * x + ek 0) - log a) * ↑nuX fun a_1 => Gs vK (ys (jG + 3 * y + ek 0) - log a_1) * ↑(sp2 (V a)) fun u => ↑(sp2 (V a_1)) fun v => H2 x_1 (lk (V a) u) (lk (V a_1) v)) ≤ …
  --> ⊢ (long)
  linarith only [C, D, E]

end
end

section -- U.Alias


/-! Alias tables, geometric thresholds, and addition of logarithms. -/
noncomputable section
open Finset Real Numerics
attribute [local irreducible] FM.pi FM.on Finset.range
irreducible_def Un (n : ℕ) : FM ℕ := .unif (range n)
variable {N A B r v : ℕ} {α : Type}
lemma Un_apply (n f) : Un n f = (∑ i ∈ range n, f i) / n := by simp [Un_def, FM.unif_apply]
lemma pr_Un [NeZero N] : (Un N).Pr := Un_def N ▸ FM.pr_unif (by simp [NeZero.ne])
lemma mem_Un : v ∈ Un N ↔ v < N := by simp [Un_def]
lemma sum_mul_range (A B) (f : ℕ → ℝ) : ∑ i ∈ range (A * B), f i = ∑ a ∈ range A, ∑ b ∈ range B, f (a + A * b) := by
  rw [sum_comm]; induction B <;> simp [mul_add, sum_range_add, *]; simp [add_comm]
lemma Un_split (A B) (f : ℕ → ℕ → ℝ) (h : N = A * B := by norm_num) : Un N (fun w => f (w % A) (w / A)) = Un A fun a => Un B (f a) := by
  simp only [Un_apply, h, sum_mul_range, ← sum_div, div_div, Nat.cast_mul, mul_comm (A : ℝ)]
  --> ⊢ (∑ a ∈ range A, ∑ b ∈ range B, f ((a + A * b) % A) ((a + A * b) / A)) / (↑B * ↑A) = (∑ i ∈ range A, ∑ i_1 ∈ range B, f i i_1) / (↑B * ↑A)
  congr! 4 with a m <;> rw [mem_range] at m
  --> a : ℕ;  m : a < A;  a✝ : x✝ ∈ range B  ⊢ (a + A * x✝) % A = a
  · simp [Nat.mod_eq_of_lt m]
  --> a : ℕ;  m : a < A;  a✝ : x✝ ∈ range B  ⊢ (a + A * x✝) / A = x✝
  · simp [Nat.add_mul_div_left _ _ m.pos, m]
def PK (r B : ℕ) := (Un (B * 2097152)).map (pk r B)
lemma pr_PK [NeZero B] : (PK r B).Pr := pr_Un.map _
lemma pk_eq (r B w) : pk r B w = vl (r + w % B) (if w / B % 2097152 < wt (r + w % B) 0 then 0 else 1) := by
  simp only [pk, vl, wt, if_true]; /-> ⊢ (if w / B % 2097152 < al (r + w % B) % 2097152 then al (r + w % B) / 2097152 else al (r + w % B) / 4398046511104) % 2097152 = if (if w / B % 2097152 < al (r + w % B) % 2097152 then 0 else 1) = 0 then al (r + w % B) / 2097152 % 2097152 else al (r + w % B) / 4398046511104 % 2097152 -/ split <;> simp
lemma PK_apply (r B f) : PK r B f = Un B fun b => (∑ s ∈ range 2, wt (r + b) s * f (vl (r + b) s)) / 2097152 := by
  simp only [PK, FM.map_apply, pk_eq]
  --> ⊢ (↑(Un (B * 2097152)) fun a => f (vl (r + a % B) (if a / B % 2097152 < wt (r + a % B) 0 then 0 else 1))) = …
  rw [Un_split B _ (fun b w => f (vl (r + b) (if w % 2097152 < wt (r + b) 0 then 0 else 1))) rfl]
  --> ⊢ (↑(Un B) fun a => ↑(Un 2097152) fun w => f (vl (r + a) (if w % 2097152 < wt (r + a) 0 then 0 else 1))) = …
  refine FM.congr' _ fun b => ?_
  --> b : ℕ  ⊢ (↑(Un 2097152) fun w => f (vl (r + b) (if w % 2097152 < wt (r + b) 0 then 0 else 1))) = …
  rw [FM.congr _ fun w m => by rw [Nat.mod_eq_of_lt (mem_Un.1 m)], Un_apply, Nat.cast_ofNat,
    show 2097152 = wt (r + b) 0 + wt (r + b) 1 by simp [wt]; omega, sum_range_add, sum_congr rfl fun w m => by rw [if_pos (mem_range.1 m)]]
  --> ⊢ (∑ w ∈ range (wt (r + b) 0), f (vl (r + b) 0) + ∑ x ∈ range (wt (r + b) 1), f (vl (r + b) (if wt (r + b) 0 + x < wt (r + b) 0 then 0 else 1))) / 2097152 = …
  simp [sum_range_succ]
lemma Un_pk (r B C) [NeZero C] (f : ℕ → ℝ) (h : N = B * 2097152 * C := by norm_num) : Un N (fun w => f (pk r B w)) = PK r B f := by
  simpa only [PK, FM.map_apply, pk, Nat.mod_mul_right_mod, Nat.mod_mul_right_div_self, Nat.mod_mod, pr_Un.const] using Un_split _ C (fun w _ => f (pk r B w)) h
lemma mem_PK : ∀ v ∈ PK r B, ∃ b < B, ∃ s < 2, v = vl (r + b) s :=
  FM.all_map fun w m => ⟨_, Nat.mod_lt _ (by rw [mem_Un] at m; omega), _, by split <;> simp, pk_eq ..⟩
lemma pw_eq (r B m n o) : PK r B (fun v => ind (v / m % n = o)) = prob r B m n o := by
  simp [PK_apply, Un_apply, prob, pw, ← sum_div, div_div, ind_eq, sum_comm (s := range B), mul_comm (B : ℝ)]
attribute [irreducible] PK
lemma PK_sum (r B m n) [NeZero n] (f : ℕ → ℝ) : PK r B (fun v => f (v / m % n)) = ∑ o ∈ range n, prob r B m n o * f o := by
  simp only [← pw_eq]; /-> ⊢ (↑(PK r B) fun v => f (v / m % n)) = ∑ x ∈ range n, (↑(PK r B) fun v => ind (v / m % n = x)) * f x -/ exact FM.eq_sum_of (.map _ _) f (FM.all_map fun _ _ => mem_range.2 (Nat.mod_lt _ (NeZero.pos n)))
lemma PK_sum1 (r B n) [NeZero n] (f : ℕ → ℝ) : PK r B (fun v => f (v % n)) = ∑ o ∈ range n, prob r B 1 n o * f o := by simp [← PK_sum]

def scons (a : α) (x : ℕ → α) : ℕ → α | 0 => a | i + 1 => x i
def Sq [Zero α] (μ : FM α) : ℕ → FM (ℕ → α) | 0 => .pure 0 | n + 1 => μ.bind fun a => (Sq μ n).map (scons a)
lemma Sq_succ [Zero α] (μ : FM α) (n f) : Sq μ (n + 1) f = μ fun a => Sq μ n fun x => f (scons a x) := rfl
lemma pr_Sq [Zero α] {μ : FM α} (h : μ.Pr) : ∀ n, (Sq μ n).Pr | 0 => FM.pr_pure _ | n + 1 => h.bind fun _ _ => (pr_Sq h n).map _
abbrev U63 := Un 9223372036854775808
def Geo := U63.bind fun u => U63.map (geo u)
lemma pr_Geo : Geo.Pr := pr_Un.bind fun _ _ => pr_Un.map _
def GD (μ : FM ℕ) (N u : ℕ) (c : ℝ) := ∀ f : ℕ → ℝ, (∀ g, 0 ≤ f g) → ∑ g ∈ range N, exp (-((g * u : ℕ) / 268435456)) * f g ≤ c * μ f
lemma GD.mul {μ ν u c d} [NeZero B] (h : GD μ A u c) (k : GD ν B v d) (e : v = u * A := by ring) : GD (μ.bind fun a => ν.map (a + A * ·)) (A * B) u (c * d) := fun f p => by
  --> ⊢ ∑ g ∈ range (A * B), rexp (-(↑(g * u) / 268435456)) * f g ≤ c * d * ↑(μ.bind fun a => ν.map fun x => a + A * x) f
  have : 0 < d := pos_of_mul_pos_left ((k 1 (by simp)).trans_lt' (sum_pos (by simp [exp_pos]) (by simp [NeZero.ne]))) ν.mass_nonneg
  simp only [FM.bind_apply, FM.map_apply]
  --> ⊢ ∑ g ∈ range (A * B), rexp (-(↑(g * u) / 268435456)) * f g ≤ c * d * ↑μ fun a => ↑ν fun a_1 => f (a + A * a_1)
  grw [sum_mul_range, mul_assoc, ← FM.cmul, ← h _ fun _ => mul_nonneg this.le (FM.nonneg' _ fun _ => p _)]
  --> ⊢ ∑ a ∈ range A, ∑ b ∈ range B, rexp (-(↑((a + A * b) * u) / 268435456)) * f (a + A * b) ≤ ∑ g ∈ range A, rexp (-(↑(g * u) / 268435456)) * (d * ↑ν fun x => f (g + A * x))
  refine sum_le_sum fun a _ => ?_
  --> a : ℕ;  x✝ : a ∈ range A  ⊢ … ≤ rexp (-(↑(a * u) / 268435456)) * (d * ↑ν fun x => f (a + A * x))
  grw [← k _ fun _ => p _, mul_sum]; refine sum_le_sum fun b _ => le_of_eq ?_
  --> b : ℕ;  x✝ : b ∈ range B
  --> ⊢ … = rexp (-(↑(a * u) / 268435456)) * (rexp (-(↑(b * v) / 268435456)) * f (a + A * b))
  rw [← mul_assoc, ← exp_add, e]; push_cast; /-> ⊢ rexp (-((↑a + ↑A * ↑b) * ↑u / 268435456)) * f (a + A * b) = rexp (-(↑a * ↑u / 268435456) + -(↑b * (↑u * ↑A) / 268435456)) * f (a + A * b) -/ ring_nf
def eU (k : ℝ) (a : ℕ) := exp (a / 268435456 - k)
lemma eU_pos (k a) : 0 < eU k a := exp_pos _
lemma eU_add (a b) : eU 920 (a + b) = eU 460 a * eU 460 b := by simp [eU, ← exp_add]; /-> ⊢ (↑a + ↑b) / 268435456 - 920 = ↑a / 268435456 - 460 + (↑b / 268435456 - 460) -/ ring
variable [FF]
lemma geo_dom : GD Geo (1024 * 1024 * (1024 * 1024)) (1024 ^ 0) (gz 0 * gz 1 * (gz 2 * gz 3)) := by
  have a (k) (l : k < 4) : GD ((PK (k * 1024) 1024).map (· % 1024)) 1024 (1024 ^ k) (gz k) := fun f p => by
    --> k : ℕ;  l : k < 4;  f : ℕ → ℝ;  p : ∀ (g : ℕ), 0 ≤ f g
    --> ⊢ ∑ g ∈ range 1024, rexp (-(↑(g * 1024 ^ k) / 268435456)) * f g ≤ gz k * ↑((PK (k * 1024) 1024).map fun x => x % 1024) f
    rw [FM.map_apply, PK_sum1, mul_sum]; /-> ⊢ … ≤ ∑ i ∈ range 1024, gz k * (prob (k * 1024) 1024 1 1024 i * f i) -/ exact sum_le_sum fun o m => by have := p o; /-> o : ℕ;  m : o ∈ range 1024;  this : 0 ≤ f o  ⊢ rexp (-(↑(o * 1024 ^ k) / 268435456)) * f o ≤ gz k * (prob (k * 1024) 1024 1 1024 o * f o) -/ grw [F_geo.1 k l o (mem_range.1 m), mul_assoc]
  have b (k) (l : k < 3) : GD (U63.map (geo2 k)) (1024 * 1024) (1024 ^ k) (gz k * gz (k + 1)) := fun f p => ((a k (by omega)).mul (a (k + 1) (by omega)) rfl f p).trans_eq (by
    --> k : ℕ;  l : k < 3;  f : ℕ → ℝ;  p : ∀ (g : ℕ), 0 ≤ f g
    --> ⊢ gz k * gz (k + 1) * ↑(((PK (k * 1024) 1024).map fun x => x % 1024).bind fun a => ((PK ((k + 1) * 1024) 1024).map fun x => x % 1024).map fun x => a + 1024 * x) f = gz k * gz (k + 1) * ↑(U63.map (geo2 k)) f
    simp only [FM.bind_apply, FM.map_apply, geo2]
    --> ⊢ (gz k * gz (k + 1) * ↑(PK (k * 1024) 1024) fun a => ↑(PK ((k + 1) * 1024) 1024) fun a_1 => f (a % 1024 + 1024 * (a_1 % 1024))) = gz k * gz (k + 1) * ↑U63 fun a => f (pk (k * 1024) 1024 (a % 2147483648) % 1024 + 1024 * (pk ((k + 1) * 1024) 1024 (a / 2147483648) % 1024))
    rw [Un_split 2147483648 4294967296 fun a b => f (pk _ _ a % _ + _ * (pk _ _ b % _)), ← Un_pk (N := 2147483648) _ _ 1]
    --> ⊢ (gz k * gz (k + 1) * ↑(Un 2147483648) fun w => ↑(PK ((k + 1) * 1024) 1024) fun a => f (pk (k * 1024) 1024 w % 1024 + 1024 * (a % 1024))) = gz k * gz (k + 1) * ↑(Un 2147483648) fun a => ↑(Un 4294967296) fun b => f (pk (k * 1024) 1024 a % 1024 + 1024 * (pk ((k + 1) * 1024) 1024 b % 1024))
    congr! 3; /-> ⊢ (↑(PK ((k + 1) * 1024) 1024) fun a => f (pk (k * 1024) 1024 x✝ % 1024 + 1024 * (a % 1024))) = ↑(Un 4294967296) fun b => f (pk (k * 1024) 1024 x✝ % 1024 + …) -/ rw [← Un_pk (N := 4294967296) _ _ 2])
  simpa only [GD, Geo, FM.bind_apply, FM.map_apply, geo] using (b 0 (by simp)).mul (b 2 (by simp))
attribute [irreducible] Geo
lemma eU_D0 : eU 460 D0 = dd := congrArg exp F_con.2.1
lemma geo_sel {T : ℕ → ℕ} {n k w0 f0} {w f F : ℕ → ℝ} (F0 : ∀ t, 0 ≤ F t) (lo : D0 ≤ T 0) (hi : eU k (T n) ≤ exp (4000 - k)) (m : Monotone T)
    (h0 : w0 ≤ eU k (T 0)) (k0 : ∀ t ≤ T 0, F t = f0) (h : ∀ i < n, eU k (T i) + w i ≤ eU k (T (i + 1)) ∧ 0 ≤ f i ∧ ∀ t, T i < t → t ≤ T (i + 1) → F t = f i) :
    w0 * f0 + ∑ i ∈ range n, w i * f i ≤ 1.0000014 * eU k (T n) * Geo (F <| T n - ·) := by
  let S (m) := ∑ t ∈ range m, (eU k (t + 1) - eU k t) * F (t + 1)
  have A {a b c} (l : a ≤ b) (h : ∀ t, a < t → t ≤ b → F t = c) : S b - S a = (eU k b - eU k a) * c := by
    rw [← sum_Ico_eq_sub _ l, ← sum_Ico_sub _ l, sum_mul]; /-> ⊢ ∑ k_1 ∈ Ico a b, (eU k (k_1 + 1) - eU k k_1) * F (k_1 + 1) = ∑ i ∈ Ico a b, (eU k (i + 1) - eU k i) * c -/ exact sum_congr rfl fun t m => by rw [mem_Ico] at m; /-> t : ℕ;  m : a ≤ t ∧ t < b  ⊢ (eU k (t + 1) - eU k t) * F (t + 1) = (eU k (t + 1) - eU k t) * c -/ rw [h] <;> omega
  have B : ∑ i ∈ range n, w i * f i ≤ S (T n) - S (T 0) := (sum_le_sum fun i l => by
    --> i : ℕ;  l : i ∈ range n  ⊢ w i * f i ≤ S (T (i + 1)) - S (T i)
    obtain ⟨a, b, c⟩ := h i (mem_range.1 l); grw [A (m i.le_succ) c, ← a]; simp).trans_eq (sum_range_sub (S <| T ·) _)
  have C := A (T 0).zero_le fun t _ => k0 t
  --> C : S (T 0) - S 0 = (eU k (T 0) - eU k 0) * f0
  have p : 0 ≤ f0 := k0 0 (by simp) ▸ F0 0
  have D : 2 ^ 30 * eU k 0 ≤ eU k (T 0) := by
    have := eU_pos k 0; grw [exp_one_gt_two.le, eU, eU, ← exp_nat_mul, ← exp_add, ← lo, exp_le_exp]; push_cast; /-> this : 0 < eU k 0  ⊢ 30 * 1 + (0 / 268435456 - k) ≤ ↑D0 / 268435456 - k -/ linarith [F_con.2.1, F_dum.1]
  have E : S (T 0) ≤ S (T n) := sum_le_sum_of_subset_of_nonneg (range_mono (m n.zero_le)) fun _ _ _ => mul_nonneg (by simp [eU]; linarith) (F0 _)
  have G := geo_dom (F <| T n - ·) fun _ => F0 _
  --> G : ∑ g ∈ range (1024 * 1024 * (1024 * 1024)), rexp (-(↑(g * 1024 ^ 0) / 268435456)) * F (T n - g) ≤ gz 0 * gz 1 * (gz 2 * gz 3) * ↑Geo fun x => F (T n - x)
  have := Geo.nonneg' fun g => F0 (T n - g); have := eU_pos k (T n)
  --> this✝ : 0 ≤ ↑Geo fun g => F (T n - g);  this : 0 < eU k (T n)
  grw [← mul_assoc (gz 0 * _), F_geo.2, ← sum_le_sum_of_subset_of_nonneg (range_mono (a := T n) (by rify; /-> G : … ≤ 1.0000013 * 268435456 * ↑Geo fun x => F (T n - x)  ⊢ ↑(T n) ≤ 1024 * 1024 * (1024 * 1024) -/ linarith [exp_le_exp.1 hi]))
    fun _ _ _ => mul_nonneg (exp_nonneg _) (F0 _), ← sum_range_reflect] at G
  --> G : ∑ j ∈ range (T n), rexp (-(↑((T n - 1 - j) * 1024 ^ 0) / 268435456)) * F (T n - (T n - 1 - j)) ≤ 1.0000013 * 268435456 * ↑Geo fun x => F (T n - x)
  have H : S (T n) ≤ _ := le_trans' (mul_le_mul_of_nonneg_left G (a := eU k (T n) / 268435456) (by positivity)) (by
    --> ⊢ S (T n) ≤ eU k (T n) / 268435456 * ∑ j ∈ range (T n), rexp (-(↑((T n - 1 - j) * 1024 ^ 0) / 268435456)) * F (T n - (T n - 1 - j))
    rw [mul_sum]; refine sum_le_sum fun t l => ?_
    --> t : ℕ;  l : t ∈ range (T n)
    --> ⊢ (eU k (t + 1) - eU k t) * F (t + 1) ≤ eU k (T n) / 268435456 * (rexp (-(↑((T n - 1 - t) * 1024 ^ 0) / 268435456)) * F (T n - (T n - 1 - t)))
    rw [Nat.sub_sub, add_comm 1, Nat.sub_sub_self (mem_range.1 l), ← mul_assoc]; refine mul_le_mul_of_nonneg_right ?_ (F0 _)
    --> ⊢ eU k (t + 1) - eU k t ≤ eU k (T n) / 268435456 * rexp (-(↑((T n - (t + 1)) * 1024 ^ 0) / 268435456))
    have := mul_le_mul_of_nonneg_left (add_one_le_exp (-1 / 268435456)) (eU_pos k (t + 1)).le
    --> this : eU k (t + 1) * (-1 / 268435456 + 1) ≤ eU k (t + 1) * rexp (-1 / 268435456)
    simp only [eU, div_mul_eq_mul_div, ← exp_add] at this ⊢; push_cast [Nat.cast_sub (mem_range.1 l)] at this ⊢; ring_nf at this ⊢; /-> this : rexp (1 / 268435456 + ↑t * (1 / 268435456) - k) * (268435455 / 268435456) ≤ rexp (↑t * (1 / 268435456) - k)  ⊢ rexp (1 / 268435456 + ↑t * (1 / 268435456) - k) - rexp (↑t * (1 / 268435456) - k) ≤ rexp (1 / 268435456 + ↑t * (1 / 268435456) - k) * (1 / 268435456) -/ linarith)
  --> H : S (T n) ≤ eU k (T n) / 268435456 * (1.0000013 * 268435456 * ↑Geo fun x => F (T n - x))
  rw [show S 0 = 0 by simp [S]] at C
  --> C : S (T 0) - 0 = (eU k (T 0) - eU k 0) * f0
  linarith [mul_le_mul_of_nonneg_right h0 p, mul_le_mul_of_nonneg_right D p, mul_nonneg (eU_pos k 0).le p]

lemma la_spl {a b : ℕ} (h : b ≤ a) : la a b - a - 268435456 * spl ((b - a) / 268435456) ∈ Set.Icc 0 12 := by
  obtain ⟨t, e⟩ : ∃ t, min (a + a - (a + b)) 5368709120 = t := ⟨_, rfl⟩
  have A : spl (-t / 268435456) - spl ((b - a) / 268435456) ∈ Set.Icc 0 (1 / 268435456) := by
    obtain rfl | ⟨rfl, l⟩ : a = b + t ∨ t = 5368709120 ∧ b + t ≤ a := by omega
    --> ⊢ spl (-↑t / 268435456) - spl ((↑b - ↑(b + t)) / 268435456) ∈ Set.Icc 0 (1 / 268435456)
    · simp
    --> ⊢ spl (-↑5368709120 / 268435456) - spl ((↑b - ↑a) / 268435456) ∈ Set.Icc 0 (1 / 268435456)
    rify at l; norm_num; /-> l : ↑b + 5368709120 ≤ ↑a  ⊢ spl ((↑b - ↑a) / 268435456) ≤ spl (-20) ∧ spl (-20) ≤ 1 / 268435456 + spl ((↑b - ↑a) / 268435456) -/ exact ⟨spl_mono (by linarith), by linarith [show 268435456 * spl (-20) ≤ 1 from F_add.2, spl_pos ((b - a) / 268435456)]⟩
  obtain ⟨c, d, f, g⟩ := if_one.1 (F_add.1 (t / 262144) (by omega))
  --> c : 268435456 * log (1 + rexp (-(↑(t / 262144) / 1024))) + 1 ≤ ↑(lt (t / 262144)) / 262144
  --> d : 268435456 * log (1 + rexp (-(↑(t / 262144) / 1024) - 1 / 1024)) + 1 ≤ ↑(lt (t / 262144)) / 262144 - ↑(lt (t / 262144) % 262144)
  --> f : ↑(lt (t / 262144)) / 262144 ≤ 268435456 * (log (1 + rexp (-(↑(t / 262144) / 1024) - 1 / 2048)) + lg (-(↑(t / 262144) / 1024) - 1 / 2048) / 2048) + 11
  --> g : ↑(lt (t / 262144)) / 262144 - ↑(lt (t / 262144) % 262144) ≤ 268435456 * (log (1 + rexp (-(↑(t / 262144) / 1024) - 1 / 2048)) - lg (-(↑(t / 262144) / 1024) - 1 / 2048) / 2048) + 11
  simp only [la, max_eq_left h, e]
  --> ⊢ ↑(a + (lt (t / 262144) - lt (t / 262144) % 262144 * (t % 262144)) / 262144) - ↑a - … ∈ Set.Icc 0 12
  have i := Nat.div_add_mod t 262144; have j : t % 262144 < 262144 := by omega
  --> i : 262144 * (t / 262144) + t % 262144 = t
  generalize t / 262144 = q, t % 262144 = r at *; generalize lt q % 262144 = s at *; generalize lt q = v at *
  --> q r : ℕ;  i : 262144 * q + r = t;  j : r < 262144;  s v : ℕ
  --> c : 268435456 * log (1 + rexp (-(↑q / 1024))) + 1 ≤ ↑v / 262144
  --> f : ↑v / 262144 ≤ 268435456 * (log (1 + rexp (-(↑q / 1024) - 1 / 2048)) + lg (-(↑q / 1024) - 1 / 2048) / 2048) + 11
  --> d : 268435456 * log (1 + rexp (-(↑q / 1024) - 1 / 1024)) + 1 ≤ ↑v / 262144 - ↑s
  --> g : ↑v / 262144 - ↑s ≤ 268435456 * (log (1 + rexp (-(↑q / 1024) - 1 / 2048)) - lg (-(↑q / 1024) - 1 / 2048) / 2048) + 11
  --> ⊢ ↑(a + (v - s * r) / 262144) - ↑a - 268435456 * spl ((↑b - ↑a) / 268435456) ∈ Set.Icc 0 12
  simp only [← spl.eq_1, show lg = lgs from rfl] at c d f g
  --> c : 268435456 * spl (-(↑q / 1024)) + 1 ≤ ↑v / 262144
  --> d : 268435456 * spl (-(↑q / 1024) - 1 / 1024) + 1 ≤ ↑v / 262144 - ↑s
  --> f : ↑v / 262144 ≤ 268435456 * (spl (-(↑q / 1024) - 1 / 2048) + lgs (-(↑q / 1024) - 1 / 2048) / 2048) + 11
  --> g : ↑v / 262144 - ↑s ≤ 268435456 * (spl (-(↑q / 1024) - 1 / 2048) - lgs (-(↑q / 1024) - 1 / 2048) / 2048) + 11
  rify at i j; generalize k : -(q / 1024 : ℝ) = x at *
  --> i : 262144 * ↑q + ↑r = ↑t;  j : ↑r < 262144;  x : ℝ;  k : -(↑q / 1024) = x
  --> c : 268435456 * spl x + 1 ≤ ↑v / 262144;  d : 268435456 * spl (x - 1 / 1024) + 1 ≤ ↑v / 262144 - ↑s
  --> f : ↑v / 262144 ≤ 268435456 * (spl (x - 1 / 2048) + lgs (x - 1 / 2048) / 2048) + 11
  --> g : ↑v / 262144 - ↑s ≤ 268435456 * (spl (x - 1 / 2048) - lgs (x - 1 / 2048) / 2048) + 11
  have r0 := r.cast_nonneg (α := ℝ)
  --> r0 : 0 ≤ ↑r
  have B := spl_convex (a := x) (b := x - 1 / 1024) (t := r / 262144) (by positivity) (by linarith)
  --> B : spl (x + ↑r / 262144 * (x - 1 / 1024 - x)) ≤ (1 - ↑r / 262144) * spl x + ↑r / 262144 * spl (x - 1 / 1024)
  have C := spl_tangent (x - 1 / 2048) (x + r / 262144 * (x - 1 / 1024 - x))
  --> C : spl (x - 1 / 2048) + lgs (x - 1 / 2048) * (x + ↑r / 262144 * (x - 1 / 1024 - x) - (x - 1 / 2048)) ≤ spl (x + ↑r / 262144 * (x - 1 / 1024 - x))
  rw [show -t / 268435456 = x + r / 262144 * (x - 1 / 1024 - x) by linarith] at A
  --> A : spl (x + ↑r / 262144 * (x - 1 / 1024 - x)) - spl ((↑b - ↑a) / 268435456) ∈ Set.Icc 0 (1 / 268435456)
  have p := spl_pos (x + r / 262144 * (x - 1 / 1024 - x)); generalize spl (x + _) = y at *
  --> y : ℝ;  A : y - spl ((↑b - ↑a) / 268435456) ∈ Set.Icc 0 (1 / 268435456)
  --> B : y ≤ (1 - ↑r / 262144) * spl x + ↑r / 262144 * spl (x - 1 / 1024)
  --> C : spl (x - 1 / 2048) + lgs (x - 1 / 2048) * (x + ↑r / 262144 * (x - 1 / 1024 - x) - (x - 1 / 2048)) ≤ y
  --> p : 0 < y
  have D : 268435456 * y + 1 ≤ (v - s * r) / 262144 := by nlinarith only [B, c, d, r0, j]
  have E : (v - s * r) / 262144 ≤ 268435456 * y + 11 := by nlinarith only [C, f, g, r0, j]
  have : s * r ≤ v := by rify; /-> ⊢ ↑s * ↑r ≤ ↑v -/ linarith
  generalize o : (v - s * r) / 262144 = u
  --> u : ℕ;  o : (v - s * r) / 262144 = u
  --> ⊢ ↑(a + u) - ↑a - 268435456 * spl ((↑b - ↑a) / 268435456) ∈ Set.Icc 0 12
  have : 262144 * u + s * r ≤ v ∧ v < 262144 * u + s * r + 262144 := by omega
  rify at this; push_cast; /-> this : 262144 * ↑u + ↑s * ↑r ≤ ↑v ∧ ↑v < 262144 * ↑u + ↑s * ↑r + 262144  ⊢ ↑a + ↑u - ↑a - 268435456 * spl ((↑b - ↑a) / 268435456) ∈ Set.Icc 0 12 -/ constructor <;> linarith [A.1, A.2, this.1, this.2]
lemma la_eU (k a b) : eU k a + eU k b ≤ eU k (la a b) ∧ eU k (la a b) ≤ eU 0 12 * (eU k a + eU k b) := by
  wlog h : b ≤ a
  --> this : ∀ [FF] (k : ℝ) (a b : ℕ), b ≤ a → eU k a + eU k b ≤ eU k (la a b) ∧ eU k (la a b) ≤ eU 0 12 * (eU k a + eU k b)
  --> h : ¬b ≤ a
  · simpa only [la, max_comm b, add_comm b, add_comm (eU k b)] using this k b a (by omega)
  --> h : b ≤ a
  rw [show eU k a + eU k b = eU k a * exp (spl ((b - a) / 268435456)) by rw [spl, exp_log (by positivity)]; simp [mul_add, eU, ← exp_add]; /-> ⊢ ↑b / 268435456 - k = ↑a / 268435456 - k + (↑b - ↑a) / 268435456 -/ ring]
  --> ⊢ eU k a * rexp (spl ((↑b - ↑a) / 268435456)) ≤ eU k (la a b) ∧ eU k (la a b) ≤ eU 0 12 * (eU k a * rexp (spl ((↑b - ↑a) / 268435456)))
  obtain ⟨_, _⟩ := la_spl h; simp only [eU, ← exp_add, exp_le_exp]; push_cast; /-> left✝ : 0 ≤ ↑(la a b) - ↑a - 268435456 * spl ((↑b - ↑a) / 268435456);  right✝ : ↑(la a b) - ↑a - 268435456 * spl ((↑b - ↑a) / 268435456) ≤ 12  ⊢ ↑a / 268435456 - k + spl ((↑b - ↑a) / 268435456) ≤ ↑(la a b) / 268435456 - k ∧ ↑(la a b) / 268435456 - k ≤ 12 / 268435456 - 0 + (↑a / 268435456 - k + spl ((↑b - ↑a) / 268435456)) -/ constructor <;> linarith
lemma le_la (a b) : a ≤ la a b := by rify; /-> ⊢ ↑a ≤ ↑(la a b) -/ linarith [exp_le_exp.1 (le_of_add_le_of_nonneg_left (la_eU 0 a b).1 (exp_nonneg _))]

end
end

section -- U.Smp


/-! What one sample computes. -/
noncomputable section
open Finset Real Numerics Rg
attribute [local irreducible] FM.pi FM.on Finset.range la geo nxt bins fy
def sd (o : ℕ) : Bool := o % 2 != 0
def scn (T v : ℕ → ℕ) (t d : ℕ) : ℕ → ℕ → ℕ | 0, _ => d | k + 1, i => if t ≤ T (i + 1) then v i else scn T v t d k (i + 1)
lemma scn_eq {T v t d j k i} (m : Monotone T) (a : T j < t) (l : i ≤ j) (b : j < k + i → t ≤ T (j + 1)) : scn T v t d k i = if j < k + i then v j else d := by
  induction k generalizing i <;> rw [scn] <;> have := @m (i + 1) j <;> grind
def runO : ℕ → ℕ → (ℕ → ℕ) → ℕ → ℕ | 0, _, _ => 0 | n + 1, o, w => scons (nxt o (w 0)) (runO n (nxt o (w 0)) (w <| · + 1))
lemma runO_eq (n o w i) : runO n o w i = if i < n then nxt (scons o (runO n o w) i) (w i) else 0 := by
  induction n generalizing o w i with | zero => rfl | succ n h => cases i; rfl; /-> h : ∀ (o : ℕ) (w : ℕ → ℕ) (i : ℕ), runO n o w i = if i < n then nxt (scons o (runO n o w) i) (w i) else 0  ⊢ runO (n + 1) o w (n✝ + 1) = if n✝ + 1 < n + 1 then nxt (scons o (runO (n + 1) o w) (n✝ + 1)) (w (n✝ + 1)) else 0 -/ exact (h ..).trans (if_congr (by simp) rfl rfl)
section
variable (n : ℕ) (e : ℕ → Bool) (z : ℕ → ℕ)
def SA (c : Bool) : ℕ → ℕ | 0 => D0 | i + 1 => if i < n ∧ c = e i then la (SA c i) (z i) else SA c i
def XA (i : ℕ) := if i < n then SA n e z (e i) i else 0
def SD : ℕ → ℕ | 0 => la (D0 + D0) (D0 + D0) | i + 1 => if i < n then la (SD i) (XA n e z i + z i) else SD i
def sel0 (c : Bool) (t : ℕ) := if t ≤ D0 then 70 else scn (SA n e z c) id t 70 70 0
def sel1 (c g : ℕ) := (sel0 n e z (sd (c / 128)) (c / 256 - g), c % 128)
def pck (x : ℕ) (c : Bool) (i : ℕ) := (x * 2 + c.toNat) * 128 + i
def sel2 (c : Bool) (t : ℕ) := if t ≤ SD n e z 0 then 70 else scn (SD n e z) (fun i => pck (XA n e z i) (e i) i) t (pck (SA n e z c 70) c 70) 70 0
def sel (c b : Bool) (g : ℕ) := sel1 n e z (sel2 n e z c (bif b then SD n e z 70 + 1 else SD n e z 70 - g))
def fin1 (y : ℕ → ℕ) (Z : ℕ) (c : Bool) := bins Z (SA n e z c 70 + 493 * 268435456 - SD n e z 70)
  (min (SA n e y c 70 + SD n e z 70 + 32 * 268435456 - (SD n e y 70 + SA n e z c 70)) (64 * 268435456))
def stv : ℕ → Rg | 0 => DM | i + 1 => stv i * it (e i) 1 (eU 460 (z i))
def cf1 (c : Bool) (m j : ℕ) : FM (ℕ × ℕ) := dd • .pure (70, j) + (FM.on (range m) fun k => if c = e k then eU 460 (z k) else 0).map (·, j)
def cf (c b : Bool) := bif b then cf1 e z c n 70 else (2 * dd * dd) • .pure (70, 70) + (FM.on (range n) (eU 460 <| z ·)).bind fun j => cf1 e z (e j) j j
abbrev At (i a b d : ℕ) := a = SA n e z false i ∧ b = SA n e z true i ∧ d = SD n e z i
end
def zy (o : ℕ → ℕ) (i : ℕ) := fy (o i) + 128 * 268435456
def ato (b : Prop) [Decidable b] (o : ℕ) := if b then o / 131072 % 32 else o / 2 % 32
def zk (n : ℕ) (o : ℕ → ℕ) (σ : ℕ × ℕ) (i : ℕ) := if i < n then fy (o i) + lm (ato (σ.1 = i ∨ σ.2 = i) (o i)) else 0
def fin2 (Z n o c σ) := fin1 n (sd <| o ·) (zy o) (zk n o σ) Z c
def smpO (Z n o) (R : ℕ → ℕ) := fin2 Z n o (sd (R 0)) (sel n (sd <| o ·) (zy o) (sd (R 0)) (sd (R 0 / 2)) (geo (R 2) (R 3)) (geo (R 4) (R 5))) (R 0 / 2 / 2) (R 1)
def smpW (s n) (R : ℕ → ℕ) := smpO (sz s) n (runO n (4194304 * s) (R <| · + 6)) R
variable {n i m : ℕ} {e : ℕ → Bool} {z : ℕ → ℕ} {c : Bool}
lemma SA_ge (h : n ≤ i) : SA n e z c i = SA n e z c n ∧ SD n e z i = SD n e z n := by induction h with | refl => simp | step l h => simpa [SA, SD, Nat.not_lt.2 l] using h
lemma stv_z : (stv e z i).z = 1 := by induction i <;> simp [stv, n1_DM.z, *]
lemma stv_zero : (stv e z 0).s c = dd ∧ (stv e z 0).d = 2 * dd * dd := by cases c <;> simp [stv, DM, Dm, lpt, exp_add, dd] <;> ring
lemma stv_s : (stv e z (i + 1)).s c = (stv e z i).s c + if c = e i then eU 460 (z i) else 0 := by simp [stv, stv_z, add_comm]
lemma stv_d : (stv e z (i + 1)).d = (stv e z i).d + (stv e z i).s (e i) * eU 460 (z i) := by rw [stv, mul_it_d, mul_one]
lemma stv_sp (e z) : ∀ i, SP (stv e z i) | 0 => sp_DM | i + 1 => (stv_sp e z i).mul (n1_inp ..)
lemma cf1_apply (j f) : cf1 e z c m j f = dd * f (70, j) + ∑ k ∈ range m, (if c = e k then eU 460 (z k) else 0) * f (k, j) := by
  rw [cf1, FM.add_apply, FM.smul_apply dd_pos.le, FM.map_apply, FM.on_apply fun _ _ => by unfold eU; positivity, FM.pure_apply]
lemma cf_apply (f) : cf n e z c false f = 2 * dd * dd * f (70, 70) + ∑ j ∈ range n, eU 460 (z j) * cf1 e z (e j) j j f := by
  rw [cf, cond_false, FM.add_apply, FM.smul_apply (by simp [dd_pos, le_of_lt]), FM.bind_apply, FM.on_apply fun _ _ => (eU_pos ..).le, FM.pure_apply]
lemma sel1_pck (x g) (l : i ≤ 70) : sel1 n e z (pck x c i) g = (sel0 n e z c (x - g), i) := by
  have := c.toNat_le
  --> this : c.toNat ≤ 1
  rw [sel1, pck, show _ / 128 = x * 2 + c.toNat by omega, show _ / 256 = x by omega, show _ % 128 = i by omega]; /-> ⊢ (sel0 n e z (sd (x * 2 + c.toNat)) (x - g), i) = (sel0 n e z c (x - g), i) -/ cases c <;> simp [sd]
lemma kap_ge : 1 ≤ eU 0 12 := one_le_exp (by norm_num)
variable [FF]
lemma SA_mono : Monotone (SA n e z c) ∧ Monotone (SD n e z) := by
  constructor <;> refine monotone_nat_of_le_succ fun i => ?_ <;> simp only [SA, SD] <;> split <;> simp [le_la]
lemma SA_near (e z c) (h : i ≤ n) : (stv e z i).s c ≤ eU 460 (SA n e z c i) ∧ eU 460 (SA n e z c i) ≤ eU 0 12 ^ (i + 1) * (stv e z i).s c := by
  have k := kap_ge
  --> k : 1 ≤ eU 0 12
  induction i with
  --> h : 0 ≤ n
  --> ⊢ (stv e z 0).s c ≤ eU 460 (SA n e z c 0) ∧ eU 460 (SA n e z c 0) ≤ eU 0 12 ^ (0 + 1) * (stv e z 0).s c
  | zero => simp [SA, eU_D0, stv_zero, dd_pos, k]
  | succ i H =>
    --> H : i ≤ n → (stv e z i).s c ≤ eU 460 (SA n e z c i) ∧ eU 460 (SA n e z c i) ≤ eU 0 12 ^ (i + 1) * (stv e z i).s c
    --> h : i + 1 ≤ n
    --> ⊢ (stv e z (i + 1)).s c ≤ eU 460 (SA n e z c (i + 1)) ∧ eU 460 (SA n e z c (i + 1)) ≤ eU 0 12 ^ (i + 1 + 1) * (stv e z (i + 1)).s c
    obtain ⟨a, b⟩ := H (by omega); have := (stv_sp e z i).s c
    --> a : (stv e z i).s c ≤ eU 460 (SA n e z c i)
    --> b : eU 460 (SA n e z c i) ≤ eU 0 12 ^ (i + 1) * (stv e z i).s c;  this : 0 < (stv e z i).s c
    simp only [SA, stv_s, Nat.lt_of_succ_le h, true_and]; split
    --> h✝ : c = e i
    --> ⊢ (stv e z i).s c + eU 460 (z i) ≤ eU 460 (la (SA n e z c i) (z i)) ∧ eU 460 (la (SA n e z c i) (z i)) ≤ eU 0 12 ^ (i + 1 + 1) * ((stv e z i).s c + eU 460 (z i))
    · refine ⟨by grw [a, (la_eU ..).1], ?_⟩
      --> ⊢ eU 460 (la (SA n e z c i) (z i)) ≤ eU 0 12 ^ (i + 1 + 1) * ((stv e z i).s c + eU 460 (z i))
      grw [(la_eU ..).2, b, pow_succ' _ (i + 1), mul_assoc, mul_add (_ ^ _), ← le_mul_of_one_le_left (eU_pos 460 _).le (one_le_pow₀ k)]
    --> h✝ : ¬c = e i
    --> ⊢ (stv e z i).s c + 0 ≤ eU 460 (SA n e z c i) ∧ eU 460 (SA n e z c i) ≤ eU 0 12 ^ (i + 1 + 1) * ((stv e z i).s c + 0)
    · rw [add_zero]; /-> ⊢ (stv e z i).s c ≤ eU 460 (SA n e z c i) ∧ eU 460 (SA n e z c i) ≤ eU 0 12 ^ (i + 1 + 1) * (stv e z i).s c -/ exact ⟨a, b.trans (by gcongr; /-> ⊢ i ≤ i + 1 -/ simp)⟩
lemma SD_near (e z) (h : i ≤ n) : (stv e z i).d ≤ eU 920 (SD n e z i) ∧ eU 920 (SD n e z i) ≤ eU 0 12 ^ (i + 1) * (stv e z i).d := by
  induction i with
  --> h : 0 ≤ n
  --> ⊢ (stv e z 0).d ≤ eU 920 (SD n e z 0) ∧ eU 920 (SD n e z 0) ≤ eU 0 12 ^ (0 + 1) * (stv e z 0).d
  | zero => simpa [SD, eU_add, eU_D0, (@stv_zero e z true).2, two_mul, add_mul] using la_eU 920 (D0 + D0) (D0 + D0)
  | succ i H =>
    --> H : i ≤ n → (stv e z i).d ≤ eU 920 (SD n e z i) ∧ eU 920 (SD n e z i) ≤ eU 0 12 ^ (i + 1) * (stv e z i).d
    --> h : i + 1 ≤ n
    --> ⊢ (stv e z (i + 1)).d ≤ eU 920 (SD n e z (i + 1)) ∧ eU 920 (SD n e z (i + 1)) ≤ eU 0 12 ^ (i + 1 + 1) * (stv e z (i + 1)).d
    have l : i < n := h; obtain ⟨a, b⟩ := H l.le; obtain ⟨c, d⟩ := SA_near e z (e i) l.le; have := eU_pos 460 (z i); have := kap_ge
    --> a : (stv e z i).d ≤ eU 920 (SD n e z i);  b : eU 920 (SD n e z i) ≤ eU 0 12 ^ (i + 1) * (stv e z i).d
    --> c : (stv e z i).s (e i) ≤ eU 460 (SA n e z (e i) i)
    --> d : eU 460 (SA n e z (e i) i) ≤ eU 0 12 ^ (i + 1) * (stv e z i).s (e i);  this✝ : 0 < eU 460 (z i)
    --> this : 1 ≤ eU 0 12
    simp only [SD, stv_d, XA, l, if_true]
    --> ⊢ (stv e z i).d + (stv e z i).s (e i) * eU 460 (z i) ≤ eU 920 (la (SD n e z i) (SA n e z (e i) i + z i)) ∧ eU 920 (la (SD n e z i) (SA n e z (e i) i + z i)) ≤ eU 0 12 ^ (i + 1 + 1) * ((stv e z i).d + (stv e z i).s (e i) * eU 460 (z i))
    exact ⟨by grw [a, c, ← eU_add, (la_eU ..).1], by grw [(la_eU ..).2, eU_add, b, d]; /-> ⊢ eU 0 12 * (eU 0 12 ^ (i + 1) * (stv e z i).d + eU 0 12 ^ (i + 1) * (stv e z i).s (e i) * eU 460 (z i)) ≤ … -/ exact le_of_eq (by ring)⟩
lemma kap_pow (l : i ≤ 70) : eU 0 12 ^ (i + 1) ≤ exp (852 / 268435456) := by rw [eU, ← exp_nat_mul, exp_le_exp]; rify at l ⊢; /-> l : ↑i ≤ 70  ⊢ (↑i + 1) * (12 / 268435456 - 0) ≤ 852 / 268435456 -/ linarith
section
variable (l : n ≤ 70) (y : ∀ i, eU 460 (z i) ≤ exp 60) {f : ℕ × ℕ → ℝ} (p : ∀ σ, 0 ≤ f σ)
include l y
lemma SA_le (h : i ≤ n) : eU 460 (SA n e z c i) ≤ exp (4000 - 460) ∧ eU 920 (SD n e z i) ≤ exp (4000 - 920) := by
  have r : Rng i (stv e z i) := i.rec rng_DM fun _ h => h.mul (eU_pos ..).le (y _) _
  obtain ⟨a, b⟩ := r.bounds (by rw [F_NS]; /-> ⊢ i ≤ 10 ^ 8 * 10 ^ 18 -/ omega)
  --> a : rexp (-32) ≤ dd;  b : (stv e z i).d ≤ rexp 240
  have d := (r.s c).2.1; have := r.sp.s c; have := r.sp.d
  --> d : dd * (stv e z i).s c ≤ (stv e z i).d;  this✝ : 0 < (stv e z i).s c;  this : 0 < (stv e z i).d
  grw [b, ← a, ← le_div_iff₀' (exp_pos _)] at d
  --> d : (stv e z i).s c ≤ rexp 240 / rexp (-32)
  grw [(SA_near e z c h).2, (SD_near e z h).2, kap_pow (h.trans l), d, b]; /-> ⊢ rexp (852 / 268435456) * (rexp 240 / rexp (-32)) ≤ rexp (4000 - 460) ∧ rexp (852 / 268435456) * rexp 240 ≤ rexp (4000 - 920) -/ norm_num [← exp_sub, ← exp_add]
include p
lemma plant1 {j} (h : m ≤ n) (k : j ≤ 70) : cf1 e z c m j f ≤ 1.0000014 * eU 460 (SA n e z c m) * Geo (f <| sel1 n e z (pck (SA n e z c m) c j) ·) := by
  simp only [sel1_pck _ _ k, cf1_apply]
  --> ⊢ dd * f (70, j) + ∑ k ∈ range m, (if c = e k then eU 460 (z k) else 0) * f (k, j) ≤ 1.0000014 * eU 460 (SA n e z c m) * ↑Geo fun x => f (sel0 n e z c (SA n e z c m - x), j)
  refine geo_sel (F := fun t => f (sel0 n e z c t, j)) (fun _ => p _) (by rw [SA]) (SA_le l y h).1 SA_mono.1 (by rw [SA, eU_D0]) (fun t a => by rw [SA] at a; /-> t : ℕ;  a : t ≤ D0  ⊢ f (sel0 n e z c t, j) = f (70, j) -/ rw [sel0, if_pos a])
    fun i a => ⟨?_, p _, fun t b d => ?_⟩
  --> i : ℕ;  a : i < m
  --> ⊢ (eU 460 (SA n e z c i) + if c = e i then eU 460 (z i) else 0) ≤ eU 460 (SA n e z c (i + 1))
  · simp only [SA, a.trans_le h, true_and]; /-> ⊢ … ≤ eU 460 (if c = e i then la (SA n e z c i) (z i) else SA n e z c i) -/ split <;> simp [la_eU]
  --> i : ℕ;  a : i < m;  t : ℕ;  b : SA n e z c i < t;  d : t ≤ SA n e z c (i + 1)
  --> ⊢ f (sel0 n e z c t, j) = f (i, j)
  · have := (SA_mono.1 i.zero_le).trans_lt b; rw [SA] at this
    --> this : D0 < t
    rw [sel0, if_neg this.not_ge, scn_eq SA_mono.1 b i.zero_le fun _ => d, if_pos (by omega), id]
lemma plant (b) : cf n e z c b f ≤ 1.000003 * eU 0 12 ^ (n + 1) * (Geo fun g => Geo (f <| sel n e z c b g ·)) * zz c b (stv e z n) := by
  have G (x) := Geo.nonneg' fun g => p (sel1 n e z x g)
  --> G : ∀ (x : ℕ), 0 ≤ ↑Geo fun g => f (sel1 n e z x g)
  have M := (@SA_mono n e z c _).2; have := kap_ge; have := (stv_sp e z n).zz c b
  --> M : Monotone (SD n e z);  this✝ : 1 ≤ eU 0 12;  this : 0 < (zz c b) (stv e z n)
  have : 0 ≤ Geo fun g => Geo (f <| sel n e z c b g ·) := Geo.nonneg' fun _ => G _
  grw [show 1.000003 ≥ (bif b then 1.0000014 else 1.0000014 * 1.0000014 : ℝ) by cases b <;> norm_num]
  --> ⊢ ↑(cf n e z c b) f ≤ ((bif b then 1.0000014 else 1.0000014 * 1.0000014) * eU 0 12 ^ (n + 1) * …) * (zz c b) (stv e z n)
  cases b <;> simp only [sel, cond_true, cond_false, zz, AddMonoidHom.coe_mk, ZeroHom.coe_mk, pr_Geo.const] at this ⊢; swap
  --> this✝ : 0 < (zz c true) (stv e z n)
  --> this : 0 ≤ ↑Geo fun x => f (sel1 n e z (sel2 n e z c (SD n e z 70 + 1)) x)
  --> ⊢ ↑(cf n e z c true) f ≤ (1.0000014 * eU 0 12 ^ (n + 1) * ↑Geo fun x => f (sel1 n e z (sel2 n e z c (SD n e z 70 + 1)) x)) * if True then (stv e z n).s c else (stv e z n).d
  · rw [sel2, if_neg (by have := M (Nat.zero_le 70); omega), scn_eq M (Nat.lt_add_one _) (by simp) (by simp), if_neg (by simp)]
    --> ⊢ ↑(cf n e z c true) f ≤ (1.0000014 * eU 0 12 ^ (n + 1) * ↑Geo fun x => f (sel1 n e z (pck (SA n e z c 70) c 70) x)) * …
    grw [cf, cond_true, plant1 l y p le_rfl le_rfl, (SA_near e z c le_rfl).2, if_pos trivial, (SA_ge l).1]; /-> ⊢ (1.0000014 * (eU 0 12 ^ (n + 1) * (stv e z n).s c) * ↑Geo fun x => f (sel1 n e z (pck (SA n e z c n) c 70) x)) ≤ (1.0000014 * eU 0 12 ^ (n + 1) * ↑Geo fun x => f (sel1 n e z (pck (SA n e z c n) c 70) x)) * (stv e z n).s c -/ exacts [by linarith, G _]
  --> this✝ : 0 < (zz c false) (stv e z n)
  --> this : 0 ≤ ↑Geo fun g => ↑Geo fun x => f (sel1 n e z (sel2 n e z c (SD n e z 70 - g)) x)
  --> ⊢ ↑(cf n e z c false) f ≤ (1.0000014 * 1.0000014 * eU 0 12 ^ (n + 1) * ↑Geo fun g => ↑Geo fun x => f (sel1 n e z (sel2 n e z c (SD n e z 70 - g)) x)) * if false = true then (stv e z n).s c else (stv e z n).d
  have A := geo_sel (F := fun t => Geo (f <| sel1 n e z (sel2 n e z c t) ·)) (w := fun i => eU 460 (SA n e z (e i) i) * eU 460 (z i)) (f0 := f (70, 70))
    (fun _ => G _) (by grw [SD, ← le_la]; simp) (SA_le l y le_rfl (c := c)).2 M (SD_near e z n.zero_le).1 (fun t a => by simp [sel2, a, sel1, sel0, pr_Geo.const]) fun i a =>
    ⟨by simp [SD, XA, a, ← eU_add, la_eU], G (pck (SA n e z (e i) i) (e i) i), fun t b d => by
      --> i : ℕ;  a : i < n;  t : ℕ;  b : SD n e z i < t;  d : t ≤ SD n e z (i + 1)
      --> ⊢ (↑Geo fun x => f (sel1 n e z (sel2 n e z c t) x)) = ↑Geo fun g => f (sel1 n e z (pck (SA n e z (e i) i) (e i) i) g)
      rw [sel2, if_neg ((M i.zero_le).trans_lt b).not_ge, scn_eq M b i.zero_le fun _ => d, if_pos (by omega), XA, if_pos a]⟩
  --> A : ((stv e z 0).d * f (70, 70) + ∑ i ∈ range n, eU 460 (SA n e z (e i) i) * eU 460 (z i) * ↑Geo fun g => f (sel1 n e z (pck (SA n e z (e i) i) (e i) i) g)) ≤ 1.0000014 * eU 920 (SD n e z n) * ↑Geo fun x => ↑Geo fun x_1 => f (sel1 n e z (sel2 n e z c (SD n e z n - x)) x_1)
  rw [(SA_ge l (c := c)).2] at this ⊢
  --> this : 0 ≤ ↑Geo fun g => ↑Geo fun x => f (sel1 n e z (sel2 n e z c (SD n e z n - g)) x)
  --> ⊢ ↑(cf n e z c false) f ≤ (… * ↑Geo fun g => ↑Geo fun x => f (sel1 n e z (sel2 n e z c (SD n e z n - g)) x)) * …
  grw [(SD_near e z le_rfl).2, (@stv_zero e z c).2] at A
  --> A : (2 * dd * dd * f (70, 70) + …) ≤ 1.0000014 * (eU 0 12 ^ (n + 1) * (stv e z n).d) * …
  grw [cf_apply, sum_le_sum (g := fun j => 1.0000014 * (eU 460 (SA n e z (e j) j) * eU 460 (z j) * Geo (f <| sel1 n e z (pck (SA n e z (e j) j) (e j) j) ·))) fun j m => by
    --> j : ℕ;  m : j ∈ range n
    --> ⊢ eU 460 (z j) * ↑(cf1 e z (e j) j j) f ≤ 1.0000014 * (eU 460 (SA n e z (e j) j) * eU 460 (z j) * ↑Geo fun x => f (sel1 n e z (pck (SA n e z (e j) j) (e j) j) x))
    have := eU_pos 460 (z j); grw [plant1 l y p (mem_range_le m) ((mem_range_le m).trans l)]; linarith, ← mul_sum, if_neg (by simp)]
  --> ⊢ (2 * dd * dd * f (70, 70) + 1.0000014 * ∑ i ∈ range n, eU 460 (SA n e z (e i) i) * eU 460 (z i) * ↑Geo fun x => f (sel1 n e z (pck (SA n e z (e i) i) (e i) i) x)) ≤ … * (stv e z n).d
  linarith [mul_nonneg (sq_nonneg dd) (p (70, 70))]
end

lemma sd_eq (o) : o % 2 = (sd o).toNat := by obtain h | h := o.mod_two_eq_zero_or_one <;> simp [sd, h]
lemma sd_if (o) (f : Bool → ℕ) : f (sd o) = if o % 2 = 0 then f false else f true := by rw [sd_eq]; /-> ⊢ f (sd o) = if (sd o).toNat = 0 then f false else f true -/ cases sd o <;> rfl
lemma At.step {O : ℕ → ℕ} {a b d o y} (h : At n (sd <| O ·) z i a b d) (k : o = O i) (l : y = z i) (j) (e : j = i + 1) :
    let x := if i < n then a * ((o + 1) % 2) + b * (o % 2) else 0
    let u := if i < n then la x y else 0
    x = XA n (sd <| O ·) z i ∧ At n (sd <| O ·) z j (if i < n then max a (u * ((o + 1) % 2)) else a) (if i < n then max b (u * (o % 2)) else b) (if i < n then la d (x + y) else d) := by
  obtain ⟨rfl, rfl, rfl⟩ := h; subst k l e
  simp only [At, SA, SD, XA, show (O i + 1) % 2 = 1 - O i % 2 by omega]; rw [sd_eq]
  by_cases h : i < n <;> by_cases k : sd (O i) <;> simp [h, k, le_la]
lemma smp_eq (d s n) : smp d s n = smpW s n (Chance.randint d · 9223372036854775808) := by
  have E := runO_eq n (4194304 * s) fun i => Chance.randint d (i + 6) 9223372036854775808
  rw [smpW]; generalize runO _ _ _ = O at E ⊢
  have E (i p) (h : p = scons (4194304 * s) O i) : (if i < n then nxt p (Chance.randint d (i + 6) 9223372036854775808) else 0) = O i := by rw [h, ← E]
  delta smp; beta_reduce
  extract_lets -merge o0 a0 b0 d0 o1 x0 u0 d1 a1 b1 o2 x1 u1 d2 a2 b2 o3 x2 u2 d3 a3 b3 o4 x3 u3 d4 a4 b4 o5 x4 u4 d5 a5 b5 o6 x5 u5 d6 a6 b6 o7 x6 u6 d7 a7 b7 o8 x7 u7 d8 a8 b8 o9 x8 u8 d9 a9 b9 o10 x9 u9 d10 a10 b10 o11 x10 u10 d11 a11 b11 o12 x11 u11 d12 a12 b12 o13 x12 u12 d13 a13 b13 o14 x13 u13 d14 a14 b14 o15 x14 u14 d15 a15 b15 o16 x15 u15 d16 a16 b16 o17 x16 u16 d17 a17 b17 o18 x17 u17 d18 a18 b18 o19 x18 u18 d19 a19 b19 o20 x19 u19 d20 a20 b20 o21 x20 u20 d21 a21 b21 o22 x21 u21 d22 a22 b22 o23 x22 u22 d23 a23 b23 o24 x23 u23 d24 a24 b24 o25 x24 u24 d25 a25 b25 o26 x25 u25 d26 a26 b2 … (2704 more characters)
  have Z (i p) (h : p = O i) : (if i < n then fy p + lm (if k = i ∨ c % 128 = i then p / 131072 % 32 else p / 2 % 32) else 0) = zk n O (k, c % 128) i := by simp only [h, zk, ato]
  have Y (i p) (h : p = O i) : fy p + 128 * 268435456 = zy O i := by rw [h, zy]
  have e0 : o0 = 4194304 * s := rfl
  have h0 : True ∧ At n (sd <| O ·) (zy O) 0 a0 b0 d0 := ⟨trivial, rfl, rfl, rfl⟩
  have g0 : True ∧ At n (sd <| O ·) (zk n O (k, c % 128)) 0 A0 B0 C0 := ⟨trivial, rfl, rfl, rfl⟩
  have e1 : o1 = O 0 := E 0 o0 e0
  have h1 : x0 = _ ∧ At n _ (zy O) 1 a1 b1 d1 := h0.2.step e1 (Y _ _ e1) 1 rfl
  have g1 : X0 = _ ∧ At n _ _ 1 A1 B1 C1 := g0.2.step e1 (y := z0) (Z 0 o1 e1) 1 rfl
  have e2 : o2 = O 1 := E 1 o1 e1
  have h2 : x1 = _ ∧ At n _ (zy O) 2 a2 b2 d2 := h1.2.step e2 (Y _ _ e2) 2 rfl
  have g2 : X1 = _ ∧ At n _ _ 2 A2 B2 C2 := g1.2.step e2 (y := z1) (Z 1 o2 e2) 2 rfl
  have e3 : o3 = O 2 := E 2 o2 e2
  have h3 : x2 = _ ∧ At n _ (zy O) 3 a3 b3 d3 := h2.2.step e3 (Y _ _ e3) 3 rfl
  have g3 : X2 = _ ∧ At n _ _ 3 A3 B3 C3 := g2.2.step e3 (y := z2) (Z 2 o3 e3) 3 rfl
  have e4 : o4 = O 3 := E 3 o3 e3
  have h4 : x3 = _ ∧ At n _ (zy O) 4 a4 b4 d4 := h3.2.step e4 (Y _ _ e4) 4 rfl
  have g4 : X3 = _ ∧ At n _ _ 4 A4 B4 C4 := g3.2.step e4 (y := z3) (Z 3 o4 e4) 4 rfl
  … (197 more lines like those above)
  have g70 : X69 = _ ∧ At n _ _ 70 A70 B70 C70 := g69.2.step e70 (y := z69) (Z 69 o70 e70) 70 rfl
  have hc : c = sel2 n (sd <| O ·) (zy O) (sd w) t2 := by
    rw [sel2, sd_if w (SA _ _ _ · _)]; simp only [c, x, scn, pck, ← sd_eq, Nat.reduceAdd, h0.2.2.2, e1, h1, e2, h2, e3, h3, e4, h4, e5, h5, e6, h6, e7, h7, e8, h8, e9, h9, e10, h10, e11, h11, e12, h12, e13, h13, e14, h14, e15, h15, e16, h16, e17, h17, e18, h18, e19, h19, e20, h20, e21, h21, e22, h22, e23, h23, e24, h24, e25, h25, e26, h26, e27, h27, e28, h28, e29, h29, e30, h30, e31, h31, e32, h32, e33, h33, e34, h34, e35, h35, e36, h36, e37, h37, e38, h38, e39, h39, e40, h40, e41, h41, e42, h42, e43, h43, e44, h44, e45, h45, e46, h46, e47, h47, e48, h48, e49, h49, e50, h50, e51, h51, e52, h52, e53, h53, e54, h54, e55, h55, e56, h56, e57, h57, e58, h58, e59, h59, e60, h60, e61, h61, e62, h62, e63, h63, e64, h64, e65, h65, e66, h66, e67, h67, e68, h68, e69, h69, e70, h70]
  have hk : (k, c % 128) = sel1 n (sd <| O ·) (zy O) c (geo (Chance.randint d 4 9223372036854775808) (Chance.randint d 5 9223372036854775808)) := by
    rw [sel1, sel0, sd_if _ fun b => scn (SA _ _ _ b) _ _ _ _ _]; simp only [k, t1, scn, id, Nat.reduceAdd, h1, h2, h3, h4, h5, h6, h7, h8, h9, h10, h11, h12, h13, h14, h15, h16, h17, h18, h19, h20, h21, h22, h23, h24, h25, h26, h27, h28, h29, h30, h31, h32, h33, h34, h35, h36, h37, h38, h39, h40, h41, h42, h43, h44, h45, h46, h47, h48, h49, h50, h51, h52, h53, h54, h55, h56, h57, h58, h59, h60, h61, h62, h63, h64, h65, h66, h67, h68, h69, h70]
  rw [smpO, sel, show (bif sd _ then _ else _) = t2 by rw [sd_if _ (cond · _ _)]; simp only [t2, h70, cond_true, cond_false, w], ← hc, ← hk, fin2, fin1,
    sd_if w (SA _ _ (zy O) · _), sd_if w (SA _ _ _ · _)]
  simp only [x, h70, g70, w]

end
end

section -- U.Bin


/-! The dithered bins bound the kernel and the information test. -/
noncomputable section
open Finset Real Numerics Rg
attribute [local irreducible] FM.pt FM.pi FM.on Finset.range
def Ce (ι : ℕ) := (FM.on (range 4) (pb ι)).map (pc ι + ·)
def kh (i t x : ℕ) : ℝ := wS / 262144 * (min (kk i t x) 262144 : ℕ)
def fv (z s c v : ℕ) := fs z c / 134217728 * fn z s c v
def Xv (i t : ℕ) (a : ℝ) (z b c : ℕ) := kh i t (b % 256) * ((1 - a) * fv z 0 c (b / 256 % 32) - a * fv z 1 c (b / 256 % 32))
def X0 (q : ℕ) (a : ℝ) := a * (wS + (1 - q : ℕ) * 5e-6) + 5e-11
def ph (a P Q K x y : ℝ) := K * ((1 - a) * gf P Q x y - a * hq P Q x y) + a * wS * (x + y)
structure PQ (P Q : ℝ) : Prop where
  lo : 1e-9 ≤ P ∧ 1e-9 ≤ Q
  hi : P ≤ 1 ∧ Q ≤ 1
  sum : 1 ≤ P + Q
structure TOk (q i t g j ι : ℕ) (a : ℝ) : Prop where
  a0 : 0 ≤ a ∧ 0 ≤ 1 - a
  a1 : q = 1 → a = 1
  a2 : th i + q = 0 → a = 0
  lt : j < nY ∧ ι < nP
  ok : ∀ x < 256, okK q (th i) g j x (min (kk i t x) 262144) = 1
  pq : PQ (pg (ι + 1)) (1 - pg ι)
variable {P Q x y a : ℝ} {q i t g j ι z c : ℕ}
lemma PQ.pos (h : PQ P Q) : 0 < P ∧ 0 < Q := h.1.imp (lt_of_lt_of_le (by norm_num)) (lt_of_lt_of_le (by norm_num))
lemma PQ.bd (h : PQ P Q) (a : 0 ≤ x) (b : 0 ≤ y) : 0 ≤ gf P Q x y ∧ 0 ≤ hq P Q x y ∧ gf P Q x y + hq P Q x y ≤ x + y := by
  obtain ⟨_, _⟩ := h.pos; have : 0 ≤ hq P Q x y := by unfold hq; /-> left✝ : 0 < P;  right✝ : 0 < Q  ⊢ 0 ≤ x * y / (Q * x + P * y) -/ positivity
  --> left✝ : 0 < P;  right✝ : 0 < Q
  refine ⟨by unfold gf; positivity, this, ?_⟩
  --> ⊢ gf P Q x y + hq P Q x y ≤ x + y
  rw [gf_hq h.pos a b]; generalize hq P Q x y = z at *; grw [← h.3, h.2.1, h.2.2]; /-> z : ℝ;  this : 0 ≤ z  ⊢ 1 * x + 1 * y - 1 ^ 2 * z + z ≤ x + y -/ simp
lemma PQ.tan (h : PQ P Q) (a : 0 ≤ x) (b : 0 ≤ y) : ∃ u ≤ 1e9, ∃ v ≤ 1e9, hq P Q x y = u * x + v * y ∧ ∀ x ≥ 0, ∀ y ≥ 0, hq P Q x y ≤ u * x + v * y := by
  obtain ⟨_, _⟩ := h.pos
  --> left✝ : 0 < P;  right✝ : 0 < Q
  obtain ⟨t, e, c, d⟩ : ∃ t, t = P * y / (Q * x + P * y) ∧ 0 ≤ t ∧ t ≤ 1 := ⟨_, rfl, by positivity, div_le_one_of_le₀ (by simp; positivity) (by positivity)⟩
  refine ⟨t ^ 2 / P, by grw [← h.1.1, d]; norm_num, (1 - t) ^ 2 / Q, by grw [← h.1.2]; norm_num; nlinarith, ?_, fun x a y b =>
    le_of_mul_le_mul_left (((hq_le h.pos a b).2 ⟨t, rfl⟩).trans_eq (by field_simp)) (by positivity)⟩
  --> ⊢ hq P Q x y = t ^ 2 / P * x + (1 - t) ^ 2 / Q * y
  obtain ⟨rfl, rfl⟩ | _ := den_pos h.pos a b <;> simp [hq, e]; generalize E : Q * x + _ = d at *; field_simp; rw [← E]; /-> d : ℝ;  E : Q * x + P * y = d;  e : t = P * y / d;  h✝ : 0 < d  ⊢ x * y * (Q * x + P * y) * Q = y * (x * y * P * Q + (Q * x + P * y - y * P) ^ 2) -/ ring
lemma lgs_mono {x y} (h : x ≤ y) : lgs x ≤ lgs y := by unfold lgs; field_simp; /-> ⊢ rexp x * (1 + rexp y) ≤ (1 + rexp x) * rexp y -/ linarith [exp_le_exp.2 h]
variable [FF]
lemma Ce_apply (h : ι < nP) (f) : Ce ι f = ∑ c ∈ range 4, pb ι c * f (pc ι + c) := by
  rw [Ce, FM.map_apply, FM.on_apply fun c m => (F_pg.1 ι h).2.2.2.2.2.1 c (mem_range.1 m)]
lemma pr_Ce (h : ι < nP) : (Ce ι).Pr := ⟨by simpa [FM.mass, Ce_apply h, le_antisymm_iff] using (F_pg.1 ι h).2.2.2.2.2.2.symm⟩
lemma mem_Ce (h : ι < nP) : ∀ c ∈ Ce ι, c < nK2 := FM.all_map fun c m => by have := (F_pg.1 ι h).2.2.2.2.1; simp at m; /-> this : pc ι + 4 ≤ nK2;  m : c < 4 ∧ 0 < pb ι c  ⊢ pc ι + c < nK2 -/ omega
attribute [irreducible] Ce
lemma pf_mem (g) : ∀ k < nE, 0 ≤ pf g k ∧ pf g k ≤ 1 := fun k l => by unfold pf; /-> ⊢ (0 ≤ if g = 0 then 1 else if g = 1 then 1 - incr k else if k = 0 then 1 else 0) ∧ (if g = 0 then 1 else if g = 1 then 1 - incr k else if k = 0 then 1 else 0) ≤ 1 -/ split_ifs <;> simp [F_pf.1 k l]
lemma kh_mem (i t x) : 0 ≤ kh i t x ∧ kh i t x ≤ wS := by have := F_em.2; unfold kh; /-> this : 0 < wS  ⊢ 0 ≤ wS / 262144 * ↑(min (kk i t x) 262144) ∧ wS / 262144 * ↑(min (kk i t x) 262144) ≤ wS -/ exact ⟨by positivity, by grw [min_le_right]; /-> ⊢ wS / 262144 * ↑262144 ≤ wS -/ simp⟩
lemma fv_mem (h : z < 4) (k : c < nK2) (v) : (∀ s, 0 ≤ fv z s c v) ∧ fv z 0 c (v % 32) ≤ fv z 0 c 0 ∧ fv z 1 c (v % 32) ≤ 1 ∧ fv z 1 c 0 = 0 := by
  obtain ⟨a, b, c, d⟩ := (F_fn z h).1 c k; specialize d (v % 32) (by omega); unfold fv
  --> k : c✝ < nK2;  a : 0 ≤ fs z c✝;  b : fs z c✝ ≤ 1;  c : fn z 1 c✝ 0 = 0
  --> d : fn z 0 c✝ (v % 32) ≤ fn z 0 c✝ 0 ∧ fn z 1 c✝ (v % 32) ≤ 134217728
  --> ⊢ (∀ (s : ℕ), 0 ≤ fs z c✝ / 134217728 * ↑(fn z s c✝ v)) ∧ fs z c✝ / 134217728 * ↑(fn z 0 c✝ (v % 32)) ≤ fs z c✝ / 134217728 * ↑(fn z 0 c✝ 0) ∧ fs z c✝ / 134217728 * ↑(fn z 1 c✝ (v % 32)) ≤ 1 ∧ fs z c✝ / 134217728 * ↑(fn z 1 c✝ 0) = 0
  exact ⟨fun _ => by positivity, by grw [d.1], by grw [d.2, b]; simp, by simp [c]⟩
lemma Xv_mem (a0 : 0 ≤ a ∧ 0 ≤ 1 - a) (h : z < 4) (k : c < nK2) (i t b) : -(a * wS) ≤ Xv i t a z b c ∧ Xv i t a z b c ≤ wS * ((1 - a) * fv z 0 c 0) := by
  obtain ⟨_, _⟩ := a0; obtain ⟨_, d⟩ := kh_mem i t (b % 256); obtain ⟨-, e, f, -⟩ := fv_mem h k (b / 256); have p := (fv_mem h k (b / 256 % 32)).1; have := (fv_mem h k 0).1 0
  --> left✝¹ : 0 ≤ a;  right✝ : 0 ≤ 1 - a;  left✝ : 0 ≤ kh i t (b % 256);  d : kh i t (b % 256) ≤ wS
  --> e : fv z 0 c (b / 256 % 32) ≤ fv z 0 c 0;  f : fv z 1 c (b / 256 % 32) ≤ 1
  --> p : ∀ (s : ℕ), 0 ≤ fv z s c (b / 256 % 32);  this : 0 ≤ fv z 0 c 0
  exact ⟨by grw [Xv, f, ← p 0, ← d]; linarith, by grw [Xv, e, ← p 1, ← d]; /-> ⊢ kh i t (b % 256) * ((1 - a) * fv z 0 c 0 - a * 0) ≤ kh i t (b % 256) * ((1 - a) * fv z 0 c 0) -/ simp⟩
lemma dith_gs {x : ℕ} (l : j < nX) (h : x / 67108864 ≤ 240) (k : |(y + 33) * 268435456 - x| ≤ 852) :
    let S (s) := PK (rX (x / 16384 % 4096)) 16 fun o => gx s (j + 512 - 2 * (x / 67108864) - 2 * (o % 16))
    Gs vK (ys j - y) ≤ S 0 + 1e-13 ∧ S 1 ≤ Gs vK (ys j - y) := by
  generalize a : j + 512 - _ = e, b : x / 16384 % 4096 = r
  --> e r : ℕ;  a : j + 512 - 2 * (x / 67108864) = e;  b : x / 16384 % 4096 = r
  --> ⊢ let S := fun s => ↑(PK (rX r) 16) fun o => gx s (e - 2 * (o % 16)); …
  have : j * 2048 + 1048576 + r = e * 2048 + x / 16384 ∧ x / 16384 * 16384 ≤ x ∧ x ≤ x / 16384 * 16384 + 16384 := by omega
  have A : |ys j - y - (ys e - 31 - (r + 1 / 2) / 16384)| ≤ 38e-6 := by
    generalize x / 16384 = u at this; rify at this; simp only [abs_le, ys, F_con.1] at k ⊢; /-> u : ℕ;  this : ↑j * 2048 + 1048576 + ↑r = ↑e * 2048 + ↑u ∧ ↑u * 16384 ≤ ↑x ∧ ↑x ≤ ↑u * 16384 + 16384;  k : -852 ≤ (y + 33) * 268435456 - ↑x ∧ (y + 33) * 268435456 - ↑x ≤ 852  ⊢ -38e-6 ≤ y0 + ↑j * (1 / 8) - y - (y0 + ↑e * (1 / 8) - 31 - (↑r + 1 / 2) / 16384) ∧ y0 + ↑j * (1 / 8) - y - (y0 + ↑e * (1 / 8) - 31 - (↑r + 1 / 2) / 16384) ≤ 38e-6 -/ constructor <;> linarith
  have r1 : 0 ≤ r ∧ r < 4096 := by omega
  have G {s t} (h : |s| ≤ |t|) := Gs_anti F_var.1 (sq_le_sq.2 h)
  --> G : ∀ {s t : ℝ}, |s| ≤ |t| → Gs vK t ≤ Gs vK s
  have B := (F_gx.1 e (by omega)).2
  --> B : if 5 < |ys e - 31| then ∀ o < 16, gx 1 (e - 2 * o) = 0 else ∀ r < 4096, okX e r |ys e - 31 - (↑r + 1 / 2) / 16384| = 1
  split_ifs at B with c
  --> c : 5 < |ys e - 31|;  B : ∀ o < 16, gx 1 (e - 2 * o) = 0
  · have : (0 : ℝ) ≤ r ∧ (r : ℝ) < 4096 := mod_cast r1
    exact ⟨le_add_of_nonneg_of_le (FM.nonneg' _ fun _ => (F_gx.1 _ (by omega)).1) ((G (by clear * - A c this; generalize (r : ℝ) = r at *; grind)).trans F_gx.2),
      by simp [B, Nat.mod_lt, Gs_nonneg]⟩
  --> c : ¬5 < |ys e - 31|;  B : ∀ r < 4096, okX e r |ys e - 31 - (↑r + 1 / 2) / 16384| = 1
  obtain ⟨c, d⟩ := if_one.1 (B r r1.2)
  --> c : gs vK (max (|ys e - 31 - (↑r + 1 / 2) / 16384| - 38e-6) 0) ≤ ∑ o ∈ range 16, pX r o * gx 0 (e - 2 * o) + 1e-13
  --> d : ∑ o ∈ range 16, pX r o * gx 1 (e - 2 * o) ≤ gs vK (|ys e - 31 - (↑r + 1 / 2) / 16384| + 38e-6)
  simp only [fun s => PK_sum1 (rX r) 16 16 fun o => gx s (e - 2 * o)]
  --> ⊢ Gs vK (ys j - y) ≤ ∑ o ∈ range 16, prob (rX r) 16 1 16 o * gx 0 (e - 2 * o) + 1e-13 ∧ ∑ o ∈ range 16, prob (rX r) 16 1 16 o * gx 1 (e - 2 * o) ≤ Gs vK (ys j - y)
  refine ⟨(G ?_).trans c, d.trans (G ?_)⟩ <;> clear * - A <;> generalize ys e - 31 - _ = t at A <;> grind
lemma TOk.dithX (o : TOk q i t g j ι a) {x : ℕ} (l : 2 ≤ x / 67108864) (h : x / 67108864 ≤ 240) (k : |(y + 33) * 268435456 - x| ≤ 852) :
    let D := PK (rX (x / 16384 % 4096)) 16 fun o => kh i t (x / 67108864 + o % 16)
    (a = 1 ∨ kern (pf g) j y ≤ D + 2e-11) ∧ (a = 0 ∨ xl * D ≤ kern (pf g) j y + (1 - q : ℕ) * 5e-6) := by
  have A (e) (m : e ∈ range nE) := dith_gs (j := j + ek e) (by linarith [(F_em.1 e (mem_range.1 m)).2.2.1, o.lt.1]) h k
  --> A : ∀ e ∈ range nE, have S := fun s => ↑(PK (rX (x / 16384 % 4096)) 16) fun o => gx s (j + ek e + 512 - 2 * (x / 67108864) - 2 * (o % 16)); Gs vK (ys (j + ek e) - y) ≤ S 0 + 1e-13 ∧ S 1 ≤ Gs vK (ys (j + ek e) - y)
  have p (e m) := mul_nonneg (em_nonneg m) (pf_mem g e (mem_range.1 m)).1
  --> p : ∀ e ∈ range nE, 0 ≤ eW e * pf g e
  have B (v) := if_one.1 (o.ok (x / 67108864 + v % 16) (by omega))
  simp only [show ∀ e o, j + e + 512 - 2 * (x / 67108864) - 2 * (o % 16) = j + 512 - 2 * (x / 67108864 + o % 16) + e by omega] at A
  --> A : ∀ e ∈ range nE, Gs vK (ys (j + ek e) - y) ≤ (↑(PK (rX (x / 16384 % 4096)) 16) fun o => gx 0 (j + 512 - 2 * (x / 67108864 + o % 16) + ek e)) + 1e-13 ∧ (↑(PK (rX (x / 16384 % 4096)) 16) fun o => gx 1 (j + 512 - 2 * (x / 67108864 + o % 16) + ek e)) ≤ Gs vK (ys (j + ek e) - y)
  generalize rX _ = r at *
  --> r : ℕ
  --> A : ∀ e ∈ range nE, Gs vK (ys (j + ek e) - y) ≤ (↑(PK r 16) …) + 1e-13 ∧ (↑(PK r 16) …) ≤ Gs vK (ys (j + ek e) - y)
  --> ⊢ let D := ↑(PK r 16) …; …
  refine ⟨(em _).imp o.a1 fun n => ?_, (em _).imp o.a2 fun n => ?_⟩
  --> n : ¬q = 1  ⊢ kern (pf g) j y ≤ (↑(PK r 16) fun o => kh i t (x / 67108864 + o % 16)) + 2e-11
  · have C := (pr_PK (r := r) (B := 16)).le_add fun v _ => ((B v).1.resolve_left n).2
    --> C : (↑(PK r 16) fun v => kt 0 g (j + 512 - 2 * (x / 67108864 + v % 16))) ≤ (↑(PK r 16) fun v => wS / 262144 * ↑(min (kk i t (x / 67108864 + v % 16)) 262144)) + 1e-11
    have D := (sum_le_sum fun e m => mul_le_of_le_one_right (em_nonneg m) (pf_mem g e (mem_range.1 m)).2).trans F_pf.2.1
    --> D : ∑ i ∈ range nE, eW i * pf g i ≤ 14
    refine (sum_le_sum fun e m => mul_le_mul_of_nonneg_left (A e m).1 (p e m)).trans ?_
    --> ⊢ ∑ i ∈ range nE, eW i * pf g i * ((↑(PK r 16) fun o => gx 0 (j + 512 - 2 * (x / 67108864 + o % 16) + ek i)) + 1e-13) ≤ …
    simp only [kt, FM.sum, FM.cmul, mul_add (_ * _), sum_add_distrib, ← sum_mul, kh] at C ⊢; linarith
  --> n : ¬th i + q = 0
  --> ⊢ (xl * ↑(PK r 16) fun o => kh i t (x / 67108864 + o % 16)) ≤ kern (pf g) j y + ↑(1 - q) * 5e-6
  refine (FM.cmul ..).ge.trans ((pr_PK.le_add fun v _ => (B v).2.resolve_left (mul_ne_zero n (by omega))).trans (add_le_add_left ?_ _))
  --> ⊢ (↑(PK r 16) fun v => kt 1 g (j + 512 - 2 * (x / 67108864 + v % 16))) ≤ kern (pf g) j y
  simp only [kt, FM.sum, FM.cmul]; /-> ⊢ (∑ x_1 ∈ range nE, eW x_1 * pf g x_1 * ↑(PK r 16) fun a => gx 1 (j + 512 - 2 * (x / 67108864 + a % 16) + ek x_1)) ≤ kern (pf g) j y -/ exact sum_le_sum fun e m => mul_le_mul_of_nonneg_left (A e m).2 (p e m)
def VV (z l : ℕ) := (PK (mb z (l / 4194304) + l % 4194304 / mw z (l / 4194304)) 1).bind fun m => PK (rV z (min m (nm z))) 4
lemma pr_VV {l} : (VV z l).Pr := pr_PK.bind fun _ _ => pr_PK
lemma TOk.dithV (o : TOk q i t g j ι a) (h : z < 4) {l : ℕ} (k : l ≤ 64 * 268435456) (lo : l = 0 ∨ l - 1750 ≤ (y + 32) * 268435456)
    (hi : l = 64 * 268435456 ∨ (y + 32) * 268435456 ≤ l + 1750) (b : |y| ≤ 3 * (zl z / 268435456)) :
    gf (pg (ι + 1)) (1 - pg ι) (1 - lgs y) (lgs y) ≤ (VV z l fun v => Ce ι (fv z 0 · (v % 32))) ∧
      (VV z l fun v => Ce ι (fv z 1 · (v % 32))) ≤ xl * hq (pg (ι + 1)) (1 - pg ι) (1 - lgs y) (lgs y) := by
  obtain ⟨p, A, B⟩ := F_med (l / 4194304) (by omega) z h (l % 4194304 / _) (Nat.lt_succ_of_le (Nat.div_le_div_right (by omega)))
  --> p : 0 < mw z (l / 4194304)
  --> A : mE z (mb z (l / 4194304) + l % 4194304 / mw z (l / 4194304)) 0 ≤ if l / 4194304 = 0 then ml z else cp z (↑(l / 4194304 * 4194304 + l % 4194304 / mw z (l / 4194304) * mw z (l / 4194304)) - 1750)
  --> B : (if l / 4194304 = 4096 then 1 - ml z else cp z ↑(l / 4194304 * 4194304 + (l % 4194304 / mw z (l / 4194304) + 1) * mw z (l / 4194304) + 1750)) ≤ mE z (mb z (l / 4194304) + l % 4194304 / mw z (l / 4194304)) 1
  have c {y : ℝ} (b : |y| ≤ 3 * (zl z / 268435456)) : ml z ≤ lgs y := (F_fn z h).2.1.trans (lgs_mono (by linarith [abs_le.1 b]))
  have d := le_sub_comm.1 ((c ((abs_neg y).trans_le b)).trans_eq (lgs_neg y))
  --> d : lgs y ≤ 1 - ml z
  have e := And.intro (l.div_add_mod 4194304) (And.intro (Nat.div_mul_le_self (l % 4194304) (mw z (l / 4194304))) (Nat.lt_mul_div_succ (l % 4194304) p))
  --> e : 4194304 * (l / 4194304) + l % 4194304 = l ∧ l % 4194304 / mw z (l / 4194304) * mw z (l / 4194304) ≤ l % 4194304 ∧ l % 4194304 < mw z (l / 4194304) * (l % 4194304 / mw z (l / 4194304) + 1)
  simp only [VV, FM.bind_apply]
  --> ⊢ (… ≤ ↑(PK (mb z (l / 4194304) + l % 4194304 / mw z (l / 4194304)) 1) fun a => ↑(PK (rV z (min a (nm z))) 4) …) ∧ (↑(PK (mb z (l / 4194304) + l % 4194304 / mw z (l / 4194304)) 1) fun a => ↑(PK (rV z (min a (nm z))) 4) …) ≤ …
  generalize l % 4194304 / _ = r at *; generalize l % 4194304 = u, E : l / 4194304 = v at *; rify at e
  --> r u v : ℕ;  E : l / 4194304 = v;  p : 0 < mw z v
  --> A : mE z (mb z v + r) 0 ≤ if v = 0 then ml z else cp z (↑(v * 4194304 + r * mw z v) - 1750)
  --> B : (if v = 4096 then 1 - ml z else cp z ↑(v * 4194304 + (r + 1) * mw z v + 1750)) ≤ mE z (mb z v + r) 1
  --> e : 4194304 * ↑v + ↑u = ↑l ∧ ↑r * ↑(mw z v) ≤ ↑u ∧ ↑u < ↑(mw z v) * (↑r + 1)
  --> ⊢ (… ≤ ↑(PK (mb z v + r) 1) …) ∧ (↑(PK (mb z v + r) 1) …) ≤ …
  replace A := A.trans (c := lgs y) (by split; /-> h✝ : v = 0  ⊢ ml z ≤ lgs y -/ exacts [c b, max_le (c b) (min_le_of_left_le (lgs_mono (by push_cast; /-> h✝ : ¬v = 0  ⊢ (↑v * 4194304 + ↑r * ↑(mw z v) - 1750) / 268435456 - 32 ≤ y -/ linarith [lo.resolve_left (by omega)])))])
  --> A : mE z (mb z v + r) 0 ≤ lgs y
  replace B := le_trans (a := lgs y) (by split; exacts [d, le_max_of_le_right (le_min (lgs_mono (by push_cast; linarith [hi.resolve_left (by omega)])) d)]) B
  --> B : lgs y ≤ mE z (mb z v + r) 1
  generalize mb z v + r = r at *
  --> e : 4194304 * ↑v + ↑u = ↑l ∧ ↑r✝ * ↑(mw z v) ≤ ↑u ∧ ↑u < ↑(mw z v) * (↑r✝ + 1);  A : mE z r 0 ≤ lgs y
  --> B : lgs y ≤ mE z r 1  ⊢ (… ≤ ↑(PK r 1) …) ∧ (↑(PK r 1) …) ≤ …
  have M (s) : PK r 1 (fun m => mm z (min m (nm z)) s) = mE z r s := by simp [PK_apply, Un_apply, mE]
  have F (s m) : PK (rV z m) 4 (fun v => Ce ι (fv z s · (v % 32))) = ∑ c ∈ range 4, pb ι c * fE z s (pc ι + c) m := by
    simp only [Ce_apply o.lt.2, FM.sum, FM.cmul, fv, fun c => PK_sum1 (rV z m) 4 32 fun v => fn z s c v, fE]
  have N (m) : min m (nm z) < nm z + 1 := by omega
  have O (m) := if_one.1 (F_okP ι o.lt.2 z h _ (N m)); have I (m) := (F_fn z h).2.2 _ (N m)
  --> O : ∀ (m s : ℕ), s < 2 → gf (pg (ι + 1)) (1 - pg ι) (1 - mm z (min m (nm z)) s) (mm z (min m (nm z)) s) ≤ ∑ c ∈ range 4, pb ι c * fE z 0 (pc ι + c) (min m (nm z)) ∧ ∑ c ∈ range 4, pb ι c * fE z 1 (pc ι + c) (min m (nm z)) ≤ xl * hq (pg (ι + 1)) (1 - pg ι) (1 - mm z (min m (nm z)) s) (mm z (min m (nm z)) s)
  --> I : ∀ (m s : ℕ), s < 2 → 0 ≤ mm z (min m (nm z)) s ∧ mm z (min m (nm z)) s ≤ 1
  have y0 := (lgs_pos y).le; have y1 := sub_nonneg.2 (lgs_lt y).le
  --> y0 : 0 ≤ lgs y;  y1 : 0 ≤ 1 - lgs y
  obtain ⟨u, -, v, -, e, T⟩ := o.pq.tan y1 y0
  --> E : l / 4194304 = v✝;  p : 0 < mw z v✝
  --> e✝ : 4194304 * ↑v✝ + ↑u✝ = ↑l ∧ ↑r✝ * ↑(mw z v✝) ≤ ↑u✝ ∧ ↑u✝ < ↑(mw z v✝) * (↑r✝ + 1);  u v : ℝ
  --> e : hq (pg (ι + 1)) (1 - pg ι) (1 - lgs y) (lgs y) = u * (1 - lgs y) + v * lgs y
  --> T : ∀ x ≥ 0, ∀ y ≥ 0, hq (pg (ι + 1)) (1 - pg ι) x y ≤ u * x + v * y
  have S (k) : ∃ s < 2, k * mE z r s ≤ k * lgs y := (le_total 0 k).elim (fun h => ⟨0, by simp, by nlinarith only [h, A]⟩) fun h => ⟨1, by simp, by nlinarith only [h, B]⟩
  have U (s s2) := (PK r 1).mono fun m _ => T _ (sub_nonneg.2 (I m s s2).2) _ (I m s s2).1
  --> U : ∀ s < 2, (↑(PK r 1) fun m => hq (pg (ι + 1)) (1 - pg ι) (1 - mm z (min m (nm z)) s) (mm z (min m (nm z)) s)) ≤ ↑(PK r 1) fun m => u * (1 - mm z (min m (nm z)) s) + v * mm z (min m (nm z)) s
  simp only [FM.add, FM.cmul, FM.sub, pr_PK.const, M] at U
  --> U : ∀ s < 2, … ≤ u * (1 - mE z r s) + v * mE z r s
  obtain ⟨s', s3, S'⟩ := S ((pg (ι + 1) + (1 - pg ι)) ^ 2 * (v - u) + pg (ι + 1) - (1 - pg ι)); obtain ⟨s, s2, S⟩ := S (v - u)
  --> s' : ℕ;  s3 : s' < 2
  --> S' : ((pg (ι + 1) + (1 - pg ι)) ^ 2 * (v - u) + pg (ι + 1) - (1 - pg ι)) * mE z r s' ≤ ((pg (ι + 1) + (1 - pg ι)) ^ 2 * (v - u) + pg (ι + 1) - (1 - pg ι)) * lgs y
  --> s : ℕ;  s2 : s < 2;  S : (v - u) * mE z r s ≤ (v - u) * lgs y
  simp only [F]
  --> ⊢ (… ≤ ↑(PK r 1) fun a => ∑ c ∈ range 4, pb ι c * fE z 0 (pc ι + c) (min a (nm z))) ∧ (↑(PK r 1) fun a => ∑ c ∈ range 4, pb ι c * fE z 1 (pc ι + c) (min a (nm z))) ≤ …
  refine ⟨le_trans ?_ (FM.mono _ fun m _ => (O m s' s3).1), (FM.mono _ fun m _ => (O m s s2).2).trans (by have := F_pf.2.2.1; grw [FM.cmul, U s s2]; gcongr; /-> this : 0 < xl  ⊢ u * (1 - mE z r s) + v * mE z r s ≤ hq (pg (ι + 1)) (1 - pg ι) (1 - lgs y) (lgs y) -/ linarith only [e, S])⟩
  --> ⊢ … ≤ ↑(PK r 1) fun m => gf (pg (ι + 1)) (1 - pg ι) (1 - mm z (min m (nm z)) s') (mm z (min m (nm z)) s')
  simp only [gf_hq o.pq.pos y1 y0, gf_hq o.pq.pos (sub_nonneg.2 (I _ _ s3).2) (I _ _ s3).1, FM.add, FM.cmul, FM.sub, pr_PK.const, M]; grw [U _ s3, e]; /-> ⊢ pg (ι + 1) * (1 - lgs y) + (1 - pg ι) * lgs y - (pg (ι + 1) + (1 - pg ι)) ^ 2 * (u * (1 - lgs y) + v * lgs y) ≤ pg (ι + 1) * (1 - mE z r s') + (1 - pg ι) * mE z r s' - (pg (ι + 1) + (1 - pg ι)) ^ 2 * (u * (1 - mE z r s') + v * mE z r s') -/ linarith only [S']
lemma TOk.bins (o : TOk q i t g j ι a) (h : z < 4) {A B C D : ℕ} (k : |(x + 33) * 268435456 - (A - B)| ≤ 852) (l : |(y + 32) * 268435456 - (C - D)| ≤ 1750)
    (b : |y| ≤ 3 * (zl z / 268435456)) : ph a (pg (ι + 1)) (1 - pg ι) (kern (pf g) j x) (1 - lgs y) (lgs y) ≤
      (Un (2 ^ 61) fun u => U63 fun w => Ce ι (Xv i t a z (bins z (A - B) (min (C - D) (64 * 268435456)) u w))) + X0 q a := by
  have S (a b : ℕ) : a - b ≤ ((a - b : ℕ) : ℝ) := sub_le_iff_le_add.2 (mod_cast le_tsub_add)
  rw [abs_le] at k l
  --> k : -852 ≤ (x + 33) * 268435456 - (↑A - ↑B) ∧ (x + 33) * 268435456 - (↑A - ↑B) ≤ 852
  --> l : -1750 ≤ (y + 32) * 268435456 - (↑C - ↑D) ∧ (y + 32) * 268435456 - (↑C - ↑D) ≤ 1750
  obtain ⟨G, H⟩ := o.dithV h (min_le_right (C - D) _) ((le_total C D).imp (by omega) fun h => by grw [min_le_left, Nat.cast_sub h]; /-> h : D ≤ C  ⊢ ↑C - ↑D - 1750 ≤ (y + 32) * 268435456 -/ linarith)
    ((min_choice ..).symm.imp_right fun h => by rw [h]; linarith [S C D]) b
  --> G : gf (pg (ι + 1)) (1 - pg ι) (1 - lgs y) (lgs y) ≤ ↑(VV z (min (C - D) (64 * 268435456))) fun v => ↑(Ce ι) fun x => fv z 0 x (v % 32)
  --> H : (↑(VV z (min (C - D) (64 * 268435456))) fun v => ↑(Ce ι) fun x => fv z 1 x (v % 32)) ≤ xl * hq (pg (ι + 1)) (1 - pg ι) (1 - lgs y) (lgs y)
  generalize min (C - D) _ = L at *
  --> L : ℕ
  --> G : gf (pg (ι + 1)) (1 - pg ι) (1 - lgs y) (lgs y) ≤ ↑(VV z L) fun v => ↑(Ce ι) fun x => fv z 0 x (v % 32)
  --> H : (↑(VV z L) fun v => ↑(Ce ι) fun x => fv z 1 x (v % 32)) ≤ xl * hq (pg (ι + 1)) (1 - pg ι) (1 - lgs y) (lgs y)
  --> ⊢ … ≤ (↑(Un (2 ^ 61)) fun u => ↑U63 fun w => ↑(Ce ι) (Xv i t a z (Numerics.bins z (A - B) L u w))) + X0 q a
  obtain ⟨g0, h0, g1⟩ := o.pq.bd (sub_nonneg.2 (lgs_lt y).le) (lgs_pos y).le; obtain ⟨K0, K1⟩ := kern_le (pf_mem g) j x; obtain ⟨a0, a1⟩ := o.a0
  --> g0 : 0 ≤ gf (pg (ι + 1)) (1 - pg ι) (1 - lgs y) (lgs y)
  --> h0 : 0 ≤ hq (pg (ι + 1)) (1 - pg ι) (1 - lgs y) (lgs y)
  --> g1 : gf (pg (ι + 1)) (1 - pg ι) (1 - lgs y) (lgs y) + hq (pg (ι + 1)) (1 - pg ι) (1 - lgs y) (lgs y) ≤ 1 - lgs y + lgs y
  --> K0 : 0 ≤ kern (pf g) j x;  K1 : kern (pf g) j x ≤ wS;  a0 : 0 ≤ a;  a1 : 0 ≤ 1 - a
  rw [ph, X0]; generalize gf _ _ _ _ = γ, hq _ _ _ _ = η at *
  --> γ η : ℝ;  G : γ ≤ ↑(VV z L) fun v => ↑(Ce ι) fun x => fv z 0 x (v % 32)
  --> H : (↑(VV z L) fun v => ↑(Ce ι) fun x => fv z 1 x (v % 32)) ≤ xl * η;  g0 : 0 ≤ γ;  h0 : 0 ≤ η
  --> g1 : γ + η ≤ 1 - lgs y + lgs y
  --> ⊢ kern (pf g) j x * ((1 - a) * γ - a * η) + a * wS * (1 - lgs y + lgs y) ≤ … + (a * (wS + ↑(1 - q) * 5e-6) + 5e-11)
  have f (c m) := fv_mem h (mem_Ce o.lt.2 c m)
  --> f : ∀ c ∈ Ce ι, ∀ (v : ℕ), (∀ (s : ℕ), 0 ≤ fv z s c v) ∧ fv z 0 c (v % 32) ≤ fv z 0 c 0 ∧ fv z 1 c (v % 32) ≤ 1 ∧ fv z 1 c 0 = 0
  have q0 : 0 ≤ (1 - q : ℕ) * (5e-6 : ℝ) := by positivity
  have T {D G} (d : 0 ≤ D) (g2 : γ ≤ G) (h : a = 1 ∨ kern (pf g) j x ≤ D + 2e-11) : kern (pf g) j x * ((1 - a) * γ) ≤ D * ((1 - a) * G) + 2e-11 := by
    obtain rfl | h := h; norm_num; grw [h, ← g2]; /-> h : kern (pf g) j x ≤ D + 2e-11  ⊢ (D + 2e-11) * ((1 - a) * γ) ≤ D * ((1 - a) * γ) + 2e-11 -/ linarith [mul_nonneg a0 g0]
  have U {b} (l : b < 256) (h : a = 1 ∨ kern (pf g) j x ≤ kh i t b + 2e-11) : kern (pf g) j x * ((1 - a) * γ - a * η) + a * wS * (1 - lgs y + lgs y) ≤ Ce ι (Xv i t a z b) + X0 q a := by
    unfold Xv X0; simp only [FM.cmul, FM.sub, Nat.mod_eq_of_lt l, Nat.div_eq_of_lt l, Nat.zero_mod, (pr_Ce o.lt.2).eq fun c m => (f c m 0).2.2.2]
    --> ⊢ … ≤ kh i t b * (((1 - a) * ↑(Ce ι) fun a => fv z 0 a 0) - a * 0) + (a * (wS + ↑(1 - q) * 5e-6) + 5e-11)
    linarith [T (kh_mem ..).1 (G.trans (pr_VV.le fun v _ => FM.mono _ fun c m => (f c m v).2.1)) h, mul_nonneg K0 (mul_nonneg a0 h0), mul_nonneg a0 q0]
  have V {b} (h : min (kk i t b) 262144 = 262144) : kern (pf g) j x ≤ kh i t b + 2e-11 := by rw [kh, h]; push_cast; /-> ⊢ kern (pf g) j x ≤ wS / 262144 * 262144 + 2e-11 -/ linarith
  simp only [Numerics.bins]; split_ifs with c d
  --> c : 240 < (A - B) / 67108864
  --> ⊢ … ≤ (↑(Un (2 ^ 61)) fun u => ↑U63 fun w => ↑(Ce ι) (Xv i t a z 0)) + …
  · simp only [pr_Un.const]; /-> ⊢ … ≤ ↑(Ce ι) (Xv i t a z 0) + … -/ exact U (by simp) ((if_one.1 (o.ok 0 (by simp))).1.imp o.a1 fun h => V (by omega))
  --> c : ¬240 < (A - B) / 67108864;  d : (A - B) / 67108864 < 2
  --> ⊢ … ≤ (↑(Un (2 ^ 61)) fun u => ↑U63 fun w => ↑(Ce ι) (Xv i t a z 1)) + …
  · simp only [pr_Un.const]; refine U (by simp) ((if_one.1 (o.ok 1 (by simp))).1.imp o.a1 fun h => h.1.elim V fun h => le_add_of_nonneg_of_le (kh_mem ..).1 ?_)
    --> h✝ : (min (kk i t 1) 262144 = 262144 ∨ 1 < 1 ∨ 1 = 1 ∧ -28 ≤ ys j) ∧ kt 0 g (j + 512 - 2 * 1) ≤ wS / 262144 * ↑(min (kk i t 1) 262144) + 1e-11
    --> h : 1 < 1 ∨ 1 = 1 ∧ -28 ≤ ys j  ⊢ kern (pf g) j x ≤ 2e-11
    have : A < B + 2 ^ 27 := by omega
    rify at this; simp at h
    --> this : ↑A < ↑B + 2 ^ 27;  h : -28 ≤ ys j
    grw [kern, sum_le_sum (g := (eW · * 1e-13)) fun e m => ?_, ← sum_mul, F_pf.2.1]; /-> ⊢ 14 * 1e-13 ≤ 2e-11 -/ · norm_num
    --> e : ℕ;  m : e ∈ range nE  ⊢ eW e * pf g e * Gs vK (ys (j + ek e) - x) ≤ eW e * 1e-13
    have := em_nonneg m
    --> this : 0 ≤ eW e
    grw [(pf_mem g e (mem_range.1 m)).2, mul_one, (Gs_anti F_var.1 (pow_le_pow_left₀ (by simp) ?_ 2)).trans F_gx.2]
    --> ⊢ 4 ≤ ys (j + ek e) - x
    simp only [ys, F_con.1, Nat.cast_add] at h ⊢; /-> h : -28 ≤ y0 + ↑j * (1 / 8)  ⊢ 4 ≤ y0 + (↑j + ↑(ek e)) * (1 / 8) - x -/ linarith [(ek e).cast_nonneg (α := ℝ)]
  --> c : ¬240 < (A - B) / 67108864;  d : ¬(A - B) / 67108864 < 2
  --> ⊢ … ≤ (↑(Un (2 ^ 61)) fun u => ↑U63 fun w => ↑(Ce ι) (Xv i t a z ((A - B) / 67108864 + pk (rX ((A - B) / 16384 % 4096)) 16 u % 16 + 256 * (pk (rV z (min (pk (mb z (L / 4194304) + L % 4194304 / mw z (L / 4194304)) 1 (w % 2147483648)) (nm z))) 4 (w / 2147483648) % 32)))) + …
  obtain ⟨X, Y⟩ := o.dithX (y := x) (not_lt.1 d) (not_lt.1 c) (by rwa [Nat.cast_sub (by omega), abs_le])
  --> X : a = 1 ∨ kern (pf g) j x ≤ (↑(PK (rX ((A - B) / 16384 % 4096)) 16) fun o => kh i t ((A - B) / 67108864 + o % 16)) + 2e-11
  --> Y : a = 0 ∨ (xl * ↑(PK (rX ((A - B) / 16384 % 4096)) 16) fun o => kh i t ((A - B) / 67108864 + o % 16)) ≤ kern (pf g) j x + ↑(1 - q) * 5e-6
  generalize (A - B) / 67108864 = n, rX _ = r at *
  --> n r : ℕ;  c : ¬240 < n;  d : ¬n < 2
  --> X : a = 1 ∨ kern (pf g) j x ≤ (↑(PK r 16) fun o => kh i t (n + o % 16)) + 2e-11
  --> Y : a = 0 ∨ (xl * ↑(PK r 16) fun o => kh i t (n + o % 16)) ≤ kern (pf g) j x + ↑(1 - q) * 5e-6
  --> ⊢ … ≤ (↑(Un (2 ^ 61)) fun u => ↑U63 fun w => ↑(Ce ι) (Xv i t a z (n + pk r 16 u % 16 + …))) + …
  unfold Xv; simp only [show ∀ u v, (n + u % 16 + 256 * v) % 256 = n + u % 16 ∧ (n + u % 16 + 256 * v) / 256 = v by omega, Nat.mod_mod, FM.cmul, FM.mulc, FM.sub]
  --> ⊢ … ≤ (↑(Un (2 ^ 61)) fun a => kh i t (n + pk r 16 a % 16)) * (((1 - a) * ↑U63 fun a => ↑(Ce ι) fun a_1 => fv z 0 a_1 (pk (rV z (min (pk … 1 (a % 2147483648)) (nm z))) 4 (a / 2147483648) % 32)) - a * ↑U63 fun a => ↑(Ce ι) fun a_1 => fv z 1 a_1 (pk (rV z (min (pk (mb z (L / 4194304) + L % 4194304 / mw z (L / 4194304)) 1 (a % 2147483648)) (nm z))) 4 (a / 2147483648) % 32)) + …
  have W (s) : (U63 fun w => Ce ι (fv z s · (pk (rV z (min (pk (mb z (L / 4194304) + L % 4194304 / mw z (L / 4194304)) 1 (w % 2147483648)) (nm z))) 4 (w / 2147483648) % 32))) =
      VV z L fun v => Ce ι (fv z s · (v % 32)) := by
    rw [VV, FM.bind_apply, ← Un_pk (N := 2147483648) _ _ 1024]; simp only [← Un_pk (N := 4294967296) _ 4 512 _ rfl]; /-> ⊢ … = ↑(Un 2147483648) fun w => ↑(Un 4294967296) fun w_1 => ↑(Ce ι) fun x => fv z s x (pk (rV z (min (pk (mb z (L / 4194304) + L % 4194304 / mw z (L / 4194304)) 1 w) (nm z))) 4 w_1 % 32) -/ exact Un_split 2147483648 4294967296 fun u v => Ce ι (fv z s · (pk (rV z (min (pk _ 1 u) (nm z))) 4 v % 32))
  rw [W, W, Un_pk _ _ (2 ^ 36) fun o => kh i t (n + o % 16)]
  --> ⊢ … ≤ (↑(PK r 16) fun o => kh i t (n + o % 16)) * (((1 - a) * ↑(VV z L) fun v => ↑(Ce ι) fun x => fv z 0 x (v % 32)) - a * ↑(VV z L) fun v => ↑(Ce ι) fun x => fv z 1 x (v % 32)) + …
  have D0 := (PK r 16).nonneg' fun o => (kh_mem i t (n + o % 16)).1
  --> D0 : 0 ≤ ↑(PK r 16) fun o => kh i t (n + o % 16)
  grw [H]; have := T D0 G X
  --> this : kern (pf g) j x * ((1 - a) * γ) ≤ (↑(PK r 16) fun o => kh i t (n + o % 16)) * ((1 - a) * ↑(VV z L) fun v => ↑(Ce ι) fun x => fv z 0 x (v % 32)) + 2e-11
  --> ⊢ … ≤ … * (… - a * (xl * η)) + …
  obtain rfl | Y := Y; · linarith
  --> Y : (xl * ↑(PK r 16) fun o => kh i t (n + o % 16)) ≤ kern (pf g) j x + ↑(1 - q) * 5e-6
  linarith [mul_le_mul_of_nonneg_left Y (mul_nonneg a0 h0), mul_le_of_le_one_right (mul_nonneg a0 q0) (by linarith : η ≤ 1)]
def lX (e z n c) := log (X c (stv e z n))
lemma lX_eq (e z n c) : lX e z n c = log ((stv e z n).s c) - log (stv e z n).d := log_div ((stv_sp ..).s c).ne' (stv_sp ..).d.ne'
lemma lX_near {n} (l : n ≤ 70) (e z c) : |(lX e z n c - 460) * 268435456 - (SA n e z c 70 - SD n e z 70)| ≤ 852 := by
  have {x k a} (p : 0 < x) (h : x ≤ eU k a ∧ eU k a ≤ eU 0 12 ^ (n + 1) * x) : log x ≤ a / 268435456 - k ∧ a / 268435456 - k ≤ 852 / 268435456 + log x :=
    ⟨(log_le_iff_le_exp p).2 h.1, by grw [← exp_le_exp, exp_add, exp_log p, ← kap_pow l]; /-> x k : ℝ;  a : ℕ;  p : 0 < x;  h : x ≤ eU k a ∧ eU k a ≤ eU 0 12 ^ (n + 1) * x  ⊢ rexp (↑a / 268435456 - k) ≤ eU 0 12 ^ (n + 1) * x -/ exact h.2⟩
  have A := this ((stv_sp ..).s c) (SA_near e z c le_rfl); have B := this (stv_sp ..).d (SD_near e z le_rfl)
  --> A : log ((stv e z n).s c) ≤ ↑(SA n e z c n) / 268435456 - 460 ∧ ↑(SA n e z c n) / 268435456 - 460 ≤ 852 / 268435456 + log ((stv e z n).s c)
  --> B : log (stv e z n).d ≤ ↑(SD n e z n) / 268435456 - 920 ∧ ↑(SD n e z n) / 268435456 - 920 ≤ 852 / 268435456 + log (stv e z n).d
  rw [lX_eq, (SA_ge l).1, (SA_ge l (c := c)).2, abs_le]; /-> ⊢ -852 ≤ (log ((stv e z n).s c) - log (stv e z n).d - 460) * 268435456 - (↑(SA n e z c n) - ↑(SD n e z n)) ∧ (log ((stv e z n).s c) - log (stv e z n).d - 460) * 268435456 - (↑(SA n e z c n) - ↑(SD n e z n)) ≤ 852 -/ constructor <;> linarith
lemma stv_le {n w : ℕ} {y z : ℕ → ℕ} (e c) (h : ∀ i < n, y i ≤ z i + w) : log ((stv e y n).s c) ≤ w / 268435456 + log ((stv e z n).s c) ∧
    log (stv e y n).d ≤ w / 268435456 + w / 268435456 + log (stv e z n).d := by
  rw [← exp_le_exp, ← exp_le_exp (x := log _)]; simp only [exp_add, exp_log ((stv_sp ..).s _), exp_log (stv_sp ..).d]
  --> ⊢ (stv e y n).s c ≤ rexp (↑w / 268435456) * (stv e z n).s c ∧ (stv e y n).d ≤ rexp (↑w / 268435456) * rexp (↑w / 268435456) * (stv e z n).d
  have o : 1 ≤ exp (w / 268435456) := one_le_exp (by positivity)
  induction n generalizing c with
  --> h : ∀ i < 0, y i ≤ z i + w
  --> ⊢ (stv e y 0).s c ≤ rexp (↑w / 268435456) * (stv e z 0).s c ∧ (stv e y 0).d ≤ … * (stv e z 0).d
  | zero => exact ⟨le_mul_of_one_le_left (sp_DM.s c).le o, le_mul_of_one_le_left sp_DM.d.le (by nlinarith)⟩
  | succ n H =>
    --> H : ∀ (c : Bool), (∀ i < n, y i ≤ z i + w) → (stv e y n).s c ≤ rexp (↑w / 268435456) * (stv e z n).s c ∧ (stv e y n).d ≤ rexp (↑w / 268435456) * rexp (↑w / 268435456) * (stv e z n).d
    --> h : ∀ i < n + 1, y i ≤ z i + w
    --> ⊢ (stv e y (n + 1)).s c ≤ rexp (↑w / 268435456) * (stv e z (n + 1)).s c ∧ (stv e y (n + 1)).d ≤ … * (stv e z (n + 1)).d
    replace H (c) := H c fun i l => h i (by omega)
    --> H : ∀ (c : Bool), …
    have a : eU 460 (y n) ≤ exp (w / 268435456) * eU 460 (z n) := by grw [eU, eU, ← exp_add, h n (by simp), exp_le_exp]; push_cast; /-> ⊢ (↑(z n) + ↑w) / 268435456 - 460 ≤ ↑w / 268435456 + (↑(z n) / 268435456 - 460) -/ linarith
    have := (stv_sp e y n).s (e n); have := eU_pos 460 (z n)
    --> this✝ : 0 < (stv e y n).s (e n);  this : 0 < eU 460 (z n)
    simp only [stv_s, stv_d]; /-> ⊢ ((stv e y n).s c + if c = e n then eU 460 (y n) else 0) ≤ rexp (↑w / 268435456) * ((stv e z n).s c + if c = e n then eU 460 (z n) else 0) ∧ (stv e y n).d + (stv e y n).s (e n) * eU 460 (y n) ≤ … * ((stv e z n).d + (stv e z n).s (e n) * eU 460 (z n)) -/ exact ⟨by split <;> linarith [(H c).1], by grw [a, (H _).1, (H c).2]; /-> ⊢ … * (stv e z n).d + rexp (↑w / 268435456) * (stv e z n).s (e n) * (rexp (↑w / 268435456) * eU 460 (z n)) ≤ rexp (↑w / 268435456) * rexp (↑w / 268435456) * … -/ linarith⟩
lemma TOk.fin1 (o : TOk q i t g j ι a) (h : z < 4) {n e c} {x y : ℕ → ℕ} (l : n ≤ 70) (b : ∀ i < n, x i ≤ y i + zl z ∧ y i ≤ x i + zl z) :
    let p := lgs (lX e y n c - lX e x n c)
    ph a (pg (ι + 1)) (1 - pg ι) (kern (pf g) j (lX e x n c)) (1 - p) p ≤ (Un (2 ^ 61) fun u => U63 fun w => Ce ι (Xv i t a z (fin1 n e x y z c u w))) + X0 q a := by
  have := abs_le.1 (lX_near l e x c); have := abs_le.1 (lX_near l e y c); have := stv_le e c (b · · |>.1); have := stv_le e c (b · · |>.2)
  --> this✝² : -852 ≤ (lX e x n c - 460) * 268435456 - (↑(SA n e x c 70) - ↑(SD n e x 70)) ∧ (lX e x n c - 460) * 268435456 - (↑(SA n e x c 70) - ↑(SD n e x 70)) ≤ 852
  --> this✝¹ : -852 ≤ (lX e y n c - 460) * 268435456 - (↑(SA n e y c 70) - ↑(SD n e y 70)) ∧ (lX e y n c - 460) * 268435456 - (↑(SA n e y c 70) - ↑(SD n e y 70)) ≤ 852
  --> this✝ : log ((stv e x n).s c) ≤ ↑(zl z) / 268435456 + log ((stv e y n).s c) ∧ log (stv e x n).d ≤ ↑(zl z) / 268435456 + ↑(zl z) / 268435456 + log (stv e y n).d
  --> this : log ((stv e y n).s c) ≤ ↑(zl z) / 268435456 + log ((stv e x n).s c) ∧ log (stv e y n).d ≤ ↑(zl z) / 268435456 + ↑(zl z) / 268435456 + log (stv e x n).d
  unfold _root_.fin1; /-> ⊢ let p := lgs (lX e y n c - lX e x n c); … ≤ (↑(Un (2 ^ 61)) fun u => ↑U63 fun w => ↑(Ce ι) (Xv i t a z (Numerics.bins z (SA n e x c 70 + 493 * 268435456 - SD n e x 70) (min (SA n e y c 70 + SD n e x 70 + 32 * 268435456 - (SD n e y 70 + SA n e x c 70)) (64 * 268435456)) u w))) + X0 q a -/ refine o.bins h ?_ ?_ ?_ <;> rw [abs_le] <;> push_cast [lX_eq] at * <;> constructor <;> linarith

end
end

section -- U.Lat


/-! From the inputs of the model to those on a coarse lattice, for a fixed sequence of control points. -/
noncomputable section
open Finset Real Numerics Rg
attribute [local irreducible] FM.pt FM.pi FM.on Finset.range
def atm1 (a : ℕ) : Lk := fun b => at1 a b.toNat * 2
def cmpC (i : ℕ) := dg vB (-332 + cw i * (49 / 256)) (49 / 256) 126 (cA i)
def BB (q u : ℕ) := inp2 (refM cmpC atm1 (rW q u))
def kap (l : Lk) := l false + l true / 14
def phL (a P Q g j) (x : ℝ × Lk) := ph a P Q (kern (pf g) j (log x.1)) (x.2 false) (x.2 true)
def lik1 (c : Bool) (v : Rg × Rg) : Lk := fun b => zz c b v.2 / zz c b v.1
structure Bd (k : ℝ) (v : Rg × Rg) : Prop where
  sp : SP v.1
  nn : NN v.2
  z1 : v.1.z = 1
  z : v.2.z ≤ k
  s : ∀ c, v.2.s c ≤ 14 * k * v.1.s c
  d : v.2.d ≤ 196 * k * v.1.d
def Sm (C : ℝ) (F : Rg × Rg → ℝ) := ∀ k v, Bd k v → F v ≤ C * k
variable {P Q x y a k K C : ℝ} {q u g j n : ℕ} {v : Rg × Rg} {l : Lk} {F : Rg × Rg → ℝ} {us : ℕ → ℕ}
lemma Bd.k0 (h : Bd k v) : 0 ≤ k := h.nn.z.trans h.z
lemma Bd.mul (h : Bd k v) (p : 0 ≤ l) (e y) : Bd (k * kap l) (v * it2 e (exp y, l)) := by
  have m := @it2_mem e (exp y, l) ⟨exp_nonneg _, p⟩
  --> m : it2 e (rexp y, l) ∈ G2
  have := h.k0; have : 0 ≤ l false := p _; have : 0 ≤ l true := p _; have := h.sp.d; have := h.sp.s e
  --> this✝ : 0 < v.1.d;  this : 0 < v.1.s e
  refine ⟨h.1.mul m.1, h.2.mul m.2, ?_, ?_, fun c => ?_, ?_⟩ <;> simp only [it2, Prod.fst_mul, Prod.snd_mul, itS, itL, mul_it_d] <;> simp [h.z1, kap]
  --> ⊢ v.2.z * l false ≤ k * (l false + l true / 14)
  · grw [h.z]; gcongr; simp; /-> ⊢ 0 ≤ l true / 14 -/ positivity
  --> c : Bool
  --> ⊢ (if c = e then v.2.z * (rexp y * l true) else 0) + v.2.s c * l false ≤ 14 * (k * (l false + l true / 14)) * ((if c = e then rexp y else 0) + v.1.s c)
  · have := h.sp.s c; /-> this : 0 < v.1.s c -/ split <;> grw [h.s] <;> (try grw [h.z]) <;> rw [← sub_nonneg] <;> ring_nf <;> positivity
  --> ⊢ v.2.d * l false + v.2.s e * (rexp y * l true) ≤ 196 * (k * (l false + l true / 14)) * (v.1.d + v.1.s e * rexp y)
  · grw [h.d, h.s, ← sub_nonneg]; ring_nf; /-> ⊢ 0 ≤ k * l false * v.1.s e * rexp y * 196 + k * l true * v.1.d * 14 -/ positivity
lemma Bd.lik (h : Bd k v) (c b) : 0 ≤ lik1 c v b ∧ lik1 c v b ≤ 196 * k :=
  ⟨div_nonneg (h.nn.zz ..) (h.sp.zz ..).le, (div_le_iff₀ (h.sp.zz ..)).2 (b.rec h.d ((h.s c).trans (mul_le_mul_of_nonneg_right (by linarith [h.k0]) (h.sp.s c).le)))⟩
lemma ana_lik (h : Bd k v) (p : 0 ≤ l) (o : PQ P Q) (c e) : let L (t) := lik1 c (v * it2 e (exp t, l)); let S (f) := Ana 1.5 f (f · / cos 1.5)
    (∀ b, S (L · b)) ∧ S fun t => hq P Q (L t false) (L t true) := by
  have A {v} (h : NN v) {l : Lk} (p : 0 ≤ l) (b) : ∃ x y : NNReal, ∀ t, zz c b (v * itL (e, exp t) l) = x + y * exp t :=
    ⟨.mk _ (mul_nonneg (h.zz c b) (p false)), .mk _ (mul_nonneg ((h.mul (nn_it e le_rfl zero_le_one)).zz c b) (p true)), fun t => by rw [itL, zz_it]; simp; /-> h✝ : Bd k v✝;  p✝ : 0 ≤ l✝;  v : Rg;  h : v.NN;  b : Bool;  t : ℝ  ⊢ (zz c b) (v * it e 0 1) * (rexp t * l true) = (zz c b) (v * it e 0 1) * l true * rexp t -/ ring⟩
  choose x y E using A h.nn p; choose u w G using A h.sp.nn zero_le_one
  --> x y : Bool → NNReal
  --> E : ∀ (b : Bool) (t : ℝ), (zz c b) (v.2 * itL (e, rexp t) l) = ↑(x b) + ↑(y b) * rexp t
  --> u w : Bool → NNReal
  --> G : ∀ (b : Bool) (t : ℝ), (zz c b) (v.1 * itL (e, rexp t) 1) = ↑(u b) + ↑(w b) * rexp t
  have Z (b t) := (h.mul p e t).sp.zz c b
  --> Z : ∀ (b : Bool) (t : ℝ), 0 < (zz c b) (v * it2 e (rexp t, l)).1
  simp only [itL, Pi.one_apply, mul_one] at G; simp only [lik1, it2, Prod.fst_mul, Prod.snd_mul, itS, E, G] at Z ⊢
  --> G : ∀ (b : Bool) (t : ℝ), (zz c b) (v.1 * it e 1 (rexp t)) = ↑(u b) + ↑(w b) * rexp t
  --> Z : ∀ (b : Bool) (t : ℝ), 0 < ↑(u b) + ↑(w b) * rexp t  ⊢ (long)
  have R : 1.5 < π / 2 := by linarith [pi_gt_three]
  have N (b) := Ana.lin (R := 1.5) (x b).coe_nonneg (y b).coe_nonneg
  --> N : ∀ (b : Bool), Ana 1.5 (fun t => ↑(x b) + ↑(y b) * rexp t) fun t => ↑(x b) + ↑(y b) * rexp t
  --> ⊢ (long)
  refine ⟨fun b => ((N b).mul (.invQuad (u b).coe_nonneg (w b).coe_nonneg le_rfl R)).mono (fun _ => by ring) fun _ => le_of_eq (by ring), ?_⟩
  --> ⊢ Ana 1.5 (fun t => hq P Q ((↑(x false) + ↑(y false) * rexp t) / (↑(u false) + ↑(w false) * rexp t)) ((↑(x true) + ↑(y true) * rexp t) / (↑(u true) + ↑(w true) * rexp t))) fun x_1 => hq P Q ((↑(x false) + ↑(y false) * rexp x_1) / (↑(u false) + ↑(w false) * rexp x_1)) ((↑(x true) + ↑(y true) * rexp x_1) / (↑(u true) + ↑(w true) * rexp x_1)) / cos 1.5
  obtain ⟨_, _⟩ := o.pos
  --> left✝ : 0 < P;  right✝ : 0 < Q
  let B (x u : Bool → NNReal) := Q * x false * u true + P * x true * u false
  have T (t : ℝ) : hq P Q ((x false + y false * exp t) / (u false + w false * exp t)) ((x true + y true * exp t) / (u true + w true * exp t)) =
      (x false + y false * exp t) * (x true + y true * exp t) * (B x u + (B x w + B y u) * exp t + B y w * exp t ^ 2)⁻¹ := by
    have a := (Z false t).ne'; have b := (Z true t).ne'
    --> a : ↑(u false) + ↑(w false) * rexp t ≠ 0;  b : ↑(u true) + ↑(w true) * rexp t ≠ 0
    rw [hq, div_mul_div_comm, mul_div, mul_div, div_add_div _ _ a b, div_div_div_cancel_right₀ (mul_ne_zero a b)]; simp only [B]; ring
  simp only [T, mul_div_assoc]; /-> ⊢ Ana 1.5 (fun t => (↑(x false) + ↑(y false) * rexp t) * (↑(x true) + ↑(y true) * rexp t) * (B x u + (B x w + B y u) * rexp t + B y w * rexp t ^ 2)⁻¹) fun x_1 => … * (↑(x true) + ↑(y true) * rexp x_1) * ((B x u + (B x w + B y u) * rexp x_1 + B y w * rexp x_1 ^ 2)⁻¹ / cos 1.5) -/ exact ((N _).mul (N _)).mul (.invQuad (by positivity) (by positivity) (by positivity) R)
lemma ph_eq (o : PQ P Q) (h : 0 ≤ a ∧ 0 ≤ 1 - a) : ∃ c ≥ 0, c ≤ 4 ∧ ∀ K x y, 0 ≤ x → 0 ≤ y → ph a P Q K x y = K * ((1 - a) * (P * x + Q * y) - c * hq P Q x y) + a * wS * (x + y) := by
  obtain ⟨_, _⟩ := h; obtain ⟨_, _⟩ := o.pos
  --> left✝¹ : 0 ≤ a;  right✝¹ : 0 ≤ 1 - a;  left✝ : 0 < P;  right✝ : 0 < Q
  exact ⟨(1 - a) * (P + Q) ^ 2 + a, by positivity, by grw [o.2.1, o.2.2]; linarith, fun K x y a b => by rw [ph, gf_hq o.pos a b]; /-> left✝¹ : 0 ≤ a✝;  right✝¹ : 0 ≤ 1 - a✝;  K x y : ℝ;  a : 0 ≤ x;  b : 0 ≤ y  ⊢ K * ((1 - a✝) * (P * x + Q * y - (P + Q) ^ 2 * hq P Q x y) - a✝ * hq P Q x y) + a✝ * wS * (x + y) = K * ((1 - a✝) * (P * x + Q * y) - ((1 - a✝) * (P + Q) ^ 2 + a✝) * hq P Q x y) + a✝ * wS * (x + y) -/ ring⟩
lemma at1_sum (a) : at1 a 0 = 1 - at1 a 1 := lgs_neg _
lemma RefOK.inp2 {w} (o : RefOK w) (c l f) : inp2 (refM c l w) f = coin fun e => ∑ i ∈ range nC, ∑ a ∈ range 32, w i a / 2 * c i fun y => f (it2 e (exp y, l a)) := by
  simp only [_root_.inp2, FM.bind_apply, FM.map_apply, o.app]
lemma gf_mono {p q} (h : 0 ≤ p ∧ 0 ≤ q) (k : p ≤ P) (l : q ≤ Q) (a : 0 ≤ x) (b : 0 ≤ y) (d : 0 < q * x + p * y) : gf p q x y ≤ gf P Q x y ∧ hq P Q x y ≤ hq p q x y := by
  obtain ⟨_, _⟩ := h; refine ⟨?_, by unfold hq; /-> left✝ : 0 ≤ p;  right✝ : 0 ≤ q  ⊢ x * y / (Q * x + P * y) ≤ x * y / (q * x + p * y) -/ gcongr⟩
  --> left✝ : 0 ≤ p;  right✝ : 0 ≤ q  ⊢ gf p q x y ≤ gf P Q x y
  rw [gf, gf, div_le_div_iff₀ d (d.trans_le (by gcongr)), ← sub_nonneg]
  --> ⊢ 0 ≤ P * Q * (x - y) ^ 2 * (q * x + p * y) - p * q * (x - y) ^ 2 * (Q * x + P * y)
  obtain ⟨_, _, rfl⟩ := exists_nonneg_add_of_le k; obtain ⟨_, _, rfl⟩ := exists_nonneg_add_of_le l; have := sq_nonneg (x - y); generalize (x - y) ^ 2 = z at this; ring_nf; /-> left✝¹ : 0 ≤ w✝¹;  k : p ≤ p + w✝¹;  left✝ : 0 ≤ w✝;  l : q ≤ q + w✝;  z : ℝ;  this : 0 ≤ z  ⊢ 0 ≤ p * w✝¹ * w✝ * z * y + p ^ 2 * w✝ * z * y + w✝¹ * q * w✝ * z * x + w✝¹ * q ^ 2 * z * x -/ positivity
variable [Par]
def AA (q u : ℕ) := inp2 (refM (cmpK KK) atm (rW q u))
lemma atm_near (a) : atm a ≤ atm1 a ∧ kap (atm1 a) - kap (atm a) ≤ 1e-40 * kap (atm1 a) := by
  have := at1_pos a 0; have := at1_pos a 1; have := at1_sum a; have := F_con.2.2.2.2.2.2.2
  --> this✝² : 0 < at1 a 0;  this✝¹ : 0 < at1 a 1;  this✝ : at1 a 0 = 1 - at1 a 1
  --> this : at1 0 1 ≤ 1e-50 ∧ at1 1 0 ≤ 1e-50
  refine ⟨fun b => by dsimp [atm, atm1, at0]; split <;> simp [(at1_pos ..).le], ?_⟩
  --> ⊢ kap (atm1 a) - kap (atm a) ≤ 1e-40 * kap (atm1 a)
  obtain rfl | rfl | _ : a = 0 ∨ a = 1 ∨ a ≠ 0 ∧ a ≠ 1 := by omega
  --> ⊢ kap (atm1 0) - kap (atm 0) ≤ 1e-40 * kap (atm1 0)
  all_goals simp only [kap, atm, atm1, at0, Bool.toNat_true, Bool.toNat_false]; split_ifs <;> first | omega | linarith
lemma one_step (h : Bd k v) (o : PQ P Q) (a0 : 0 ≤ a ∧ 0 ≤ 1 - a) {i} (m : i ∈ range nC) (c e s) : let f (l y) := phL a P Q g j (X c (v * it2 e (exp y, l)).1, lik1 c (v * it2 e (exp y, l)))
    cmpK KK i (f (atm s)) - cmpC i (f (atm1 s)) ≤ 1e-11 * k * (1 + 1e-13) * kap (atm1 s) := by
  intro f
  --> f : Lk → ℝ → ℝ
  --> ⊢ ↑(cmpK KK i) (f (atm s)) - ↑(cmpC i) (f (atm1 s)) ≤ 1e-11 * k * (1 + 1e-13) * kap (atm1 s)
  obtain ⟨-, -, -, w, t, G, E, -⟩ := F_con; replace G := fine_of G; have G' := G.finer kok.latOK.1 (by grw [← kok.big]; norm_num) le_rfl
  --> w : wS ≤ 1;  t : eT ≤ 1e-13;  E : rexp (1.5 ^ 2 / (2 * vK)) / cos 1.5 ≤ 71000
  --> G : Fine vB 1.5 (49 / 256) 14e-21;  G' : Fine vB 1.5 (1 / ↑KK) 14e-21
  obtain ⟨b, b0, b1, H⟩ := ph_eq o a0; obtain ⟨n1, n2⟩ := atm_near s; have p := (atm_nonneg s).trans n1
  --> b : ℝ;  b0 : b ≥ 0;  b1 : b ≤ 4
  --> H : ∀ (K x y : ℝ), 0 ≤ x → 0 ≤ y → ph a P Q K x y = K * ((1 - a) * (P * x + Q * y) - b * hq P Q x y) + a * wS * (x + y)
  --> n1 : atm s ≤ atm1 s;  n2 : kap (atm1 s) - kap (atm s) ≤ 1e-40 * kap (atm1 s);  p : 0 ≤ atm1 s
  have L {l} (p : 0 ≤ l) (y) := (h.mul p e y).lik c
  --> L : ∀ {l : Lk}, 0 ≤ l → ∀ (y : ℝ) (b : Bool), 0 ≤ lik1 c (v * it2 e (rexp y, l)) b ∧ lik1 c (v * it2 e (rexp y, l)) b ≤ 196 * (k * kap l)
  have k1 := (h.mul p e 0).k0; have := h.k0; have w0 := F_em.2; obtain ⟨a0, a1⟩ := a0; obtain ⟨P0, Q0⟩ := o.pos
  --> k1 : 0 ≤ k * kap (atm1 s);  this : 0 ≤ k;  w0 : 0 < wS;  a0 : 0 ≤ a;  a1 : 0 ≤ 1 - a;  P0 : 0 < P
  --> Q0 : 0 < Q
  have A (y) : f (atm s) y ≤ f (atm1 s) y + 1e-20 * (k * kap (atm1 s)) := by
    have Z (b : Bool) : lik1 c (v * it2 e (exp y, atm1 s)) b = lik1 c (v * it2 e (exp y, atm s)) b + lik1 c (v * it2 e (exp y, atm1 s - atm s)) b := by
      simp only [lik1, it2, Prod.fst_mul, Prod.snd_mul, ← add_div, ← map_add, ← mul_add]; congr 3; ext <;> simp [itL]; /-> ⊢ (if x✝ = e then rexp y * atm1 s true else 0) = (if x✝ = e then rexp y * atm s true else 0) + if x✝ = e then rexp y * (atm1 s true - atm s true) else 0 -/ split <;> ring
    obtain ⟨u, u1, u', u2, T, U⟩ := o.tan (L (atm_nonneg s) y false).1 (L (atm_nonneg s) y true).1
    --> u : ℝ;  u1 : u ≤ 1e9;  u' : ℝ;  u2 : u' ≤ 1e9
    --> T : hq P Q (lik1 c (v * it2 e (rexp y, atm s)) false) (lik1 c (v * it2 e (rexp y, atm s)) true) = u * lik1 c (v * it2 e (rexp y, atm s)) false + u' * lik1 c (v * it2 e (rexp y, atm s)) true
    --> U : ∀ x ≥ 0, ∀ y ≥ 0, hq P Q x y ≤ u * x + u' * y
    obtain ⟨K0, K1⟩ := kern_le (pf_mem g) j (log (X c (v * it2 e (exp y, atm1 s)).1))
    --> K0 : 0 ≤ kern (pf g) j (log (X c (v * it2 e (rexp y, atm1 s)).1))
    --> K1 : kern (pf g) j (log (X c (v * it2 e (rexp y, atm1 s)).1)) ≤ wS
    have D := L (sub_nonneg.2 n1) y; obtain ⟨_, d0⟩ := D false; obtain ⟨_, d1⟩ := D true; clear D
    --> left✝¹ : 0 ≤ lik1 c (v * it2 e (rexp y, atm1 s - atm s)) false
    --> d0 : lik1 c (v * it2 e (rexp y, atm1 s - atm s)) false ≤ 196 * (k * kap (atm1 s - atm s))
    --> left✝ : 0 ≤ lik1 c (v * it2 e (rexp y, atm1 s - atm s)) true
    --> d1 : lik1 c (v * it2 e (rexp y, atm1 s - atm s)) true ≤ 196 * (k * kap (atm1 s - atm s))
    simp only [f, phL]; rw [H _ _ _ (L p ..).1 (L p ..).1, H _ _ _ (L (atm_nonneg s) ..).1 (L (atm_nonneg s) ..).1, T, show (v * it2 e (_, atm s)).1 = (v * it2 e (exp y, atm1 s)).1 from rfl]
    grw [U _ (L p y false).1 _ (L p y true).1, Z, Z]
    generalize kern _ _ _ = K, lik1 c (v * it2 e (_, _ - _)) = D at *
    --> K : ℝ;  D : Lk
    --> Z : ∀ (b : Bool), lik1 c (v * it2 e (rexp y, atm1 s)) b = lik1 c (v * it2 e (rexp y, atm s)) b + D b
    --> K0 : 0 ≤ K;  K1 : K ≤ wS;  left✝¹ : 0 ≤ D false;  d0 : D false ≤ 196 * (k * kap (atm1 s - atm s))
    --> left✝ : 0 ≤ D true;  d1 : D true ≤ 196 * (k * kap (atm1 s - atm s))  ⊢ (long)
    have : K * b * (u * D false + u' * D true) ≤ 1e-20 * (k * kap (atm1 s)) := by
      grw [u1, u2, K1, w, b1, d0, d1, show kap (_ - _) = kap (atm1 s) - kap (atm s) by simp [kap]; ring, n2]; /-> ⊢ 1 * 4 * (1e9 * (196 * (k * (1e-40 * kap (atm1 s)))) + 1e9 * (196 * (k * (1e-40 * kap (atm1 s))))) ≤ 1e-20 * (k * kap (atm1 s)) -/ linarith
    linarith [show 0 ≤ K * (1 - a) * (P * D false + Q * D true) + a * wS * (D false + D true) by positivity]
  have c0 : 0 < cos 1.5 := cos_pos_of_mem_Ioo (by constructor <;> linarith [pi_gt_three])
  have B : AnaB 1.5 (2e8 * (k * kap (atm1 s))) (f (atm1 s)) := by
    obtain ⟨X, Y⟩ := ana_lik h p o c e
    --> X : ∀ (b : Bool), (fun f => Ana 1.5 f fun x => f x / cos 1.5) fun x => (fun t => lik1 c (v * it2 e (rexp t, atm1 s))) x b
    --> Y : Ana 1.5 (fun t => hq P Q ((fun t => lik1 c (v * it2 e (rexp t, atm1 s))) t false) ((fun t => lik1 c (v * it2 e (rexp t, atm1 s))) t true)) fun x => (fun t => hq P Q ((fun t => lik1 c (v * it2 e (rexp t, atm1 s))) t false) ((fun t => lik1 c (v * it2 e (rexp t, atm1 s))) t true)) x / cos 1.5
    replace X (b) := (X b).le fun y => div_le_div_of_nonneg_right (L p y b).2 c0.le
    --> X : ∀ (b : Bool), Ana 1.5 (fun x => …) fun y => 196 * (k * kap (atm1 s)) / cos 1.5
    replace Y := Y.le fun y => div_le_div_of_nonneg_right (b := 392 * (k * kap (atm1 s))) (by linarith [o.bd (L p y false).1 (L p y true).1, L p y false, L p y true]) c0.le
    --> Y : Ana 1.5 … fun y => 392 * (k * kap (atm1 s)) / cos 1.5
    have C {x y : ℝ} (a : 0 ≤ x) (b : x ≤ y) : AnaB 1.5 y fun _ => x := (Ana.const' a).le fun _ => b
    --> C : ∀ {x y : ℝ}, 0 ≤ x → x ≤ y → AnaB 1.5 y fun x_1 => x
    refine ((((test_X (ana_kern (pf_mem g) j) (by linarith [pi_gt_three]) c).inp h.sp e).mul (((C a1 (sub_le_self _ a0)).mul (((C P0.le o.2.1).mul (X _)).add ((C Q0.le o.2.2).mul (X _)))).sub
      ((C b0 b1).mul Y))).add (((C a0 (sub_nonneg.1 a1)).mul (C w0.le w)).mul ((X _).add (X _)))).mono (fun y => (H _ _ _ (L p ..).1 (L p ..).1).symm) fun _ => ?_
    --> ⊢ rexp (1.5 ^ 2 / (2 * vK)) * wS * (1 * (1 * (196 * (k * kap (atm1 s)) / cos 1.5) + 1 * (196 * (k * kap (atm1 s)) / cos 1.5)) + 4 * (392 * (k * kap (atm1 s)) / cos 1.5)) + 1 * 1 * (196 * (k * kap (atm1 s)) / cos 1.5 + 196 * (k * kap (atm1 s)) / cos 1.5) ≤ 2e8 * (k * kap (atm1 s))
    generalize k * kap _ = k at k1
    --> h : Bd k✝ v
    --> L : ∀ {l : Lk}, 0 ≤ l → ∀ (y : ℝ) (b : Bool), … ∧ lik1 c (v * it2 e (rexp y, l)) b ≤ 196 * (k✝ * kap l)
    --> this : 0 ≤ k✝;  A : ∀ (y : ℝ), f (atm s) y ≤ f (atm1 s) y + 1e-20 * (k✝ * kap (atm1 s))
    --> X : ∀ (b : Bool), Ana 1.5 … fun y => 196 * (k✝ * kap (atm1 s)) / cos 1.5
    --> Y : Ana 1.5 … fun y => 392 * (k✝ * kap (atm1 s)) / cos 1.5;  k1 : 0 ≤ k
    --> ⊢ rexp (1.5 ^ 2 / (2 * vK)) * wS * (1 * (1 * (196 * k / cos 1.5) + 1 * (196 * k / cos 1.5)) + 4 * (392 * k / cos 1.5)) + 1 * 1 * (196 * k / cos 1.5 + 196 * k / cos 1.5) ≤ 2e8 * k
    have F : 1 / cos 1.5 ≤ 71000 := le_trans (by have := F_var.1; gcongr; exact one_le_exp (by positivity)) E
    grw [w]; /-> ⊢ rexp (1.5 ^ 2 / (2 * vK)) * 1 * … + … ≤ 2e8 * k -/ linear_combination 1960 * k * E + 392 * k * F + 33008000 * k1
  have D := le_of_abs_le (G'.dg G B (kok.latOK.cover m) (cover_iff.1 (F_cw i (mem_range.1 m)).2))
  --> D : ↑(dg vB (-332) (1 / ↑KK) (392 * KK) (cA i)) (f (atm1 s)) - ↑(dg vB (-332 + ↑(cw i) * (49 / 256)) (49 / 256) 126 (cA i)) (f (atm1 s)) ≤ 2 * (2e8 * (k * kap (atm1 s))) * 14e-21
  grw [(cmpK KK i).mono fun y _ => A y, FM.add, FM.const, cmpK, G'.mass_le, cmpC]; /-> ⊢ ↑(dg vB (-332) (1 / ↑KK) (392 * KK) (cA i)) (f (atm1 s)) + (1 + 14e-21) * (1e-20 * (k * kap (atm1 s))) - ↑(dg vB (-332 + ↑(cw i) * (49 / 256)) (49 / 256) 126 (cA i)) (f (atm1 s)) ≤ … -/ linarith
lemma cmass_nonneg : 0 ≤ cmass := sum_nonneg fun i m => (F_comp i (mem_range.1 m)).1
lemma mC_pos : 0 < mC := by rw [mC]; /-> ⊢ 0 < cmass + 51e-3 -/ linarith [cmass_nonneg]
lemma cmp_mass (i) : (cmpK KK i).mass ≤ 1 + 1e-13 ∧ (cmpC i).mass ≤ 1 + 1e-13 :=
  ⟨by grw [cmpK, kok.latOK.fine.mass_le, F_con.2.2.2.2.1], by grw [cmpC, (fine_of F_con.2.2.2.2.2.1).mass_le]; /-> ⊢ 1 + 14e-21 ≤ 1 + 1e-13 -/ norm_num⟩
def NI (m : ℕ → ℝ) := coin.bind fun e => ((FM.on (range nC) m).bind (cmpK KK)).map (inp e)
def outX (N : FM Rg) := coin.bind fun c => N.map (X c <| DM * ·)
lemma outX_mass (N) : (outX N).mass = N.mass := pr_coin.const N.mass
def Bal (A : FM (Rg × Rg)) (N0 : FM Rg) (m : ℝ) := ∃ N, N0 ≤ N ∧ N.mass ≤ m ∧ (∀ v ∈ N, N1 v) ∧ ∀ c b (F : Rg → ℝ) w, A (fun g => F g.1 * zz c b (w * g.2)) = N fun v => F v * zz c b (w * v)
lemma RefOK.Bal {w} (o : RefOK w) : Bal (_root_.inp2 (refM (cmpK KK) atm w)) (NI cm) (∑ i ∈ range nC, ms0 w i * (cmpK KK i).mass) := by
  have p (i m) := (F_comp i (mem_range.1 m)).1; have r (i m) := (p i m).trans (o.3 i m)
  --> p : ∀ i ∈ range nC, 0 ≤ cm i;  r : ∀ i ∈ range nC, 0 ≤ ms0 w i
  refine ⟨NI (ms0 w), FM.bind_le le_rfl fun _ _ => FM.map_le (FM.bind_le (fun f z => ?_) fun _ _ => le_rfl) _, pr_coin.le fun _ _ => ?_,
    FM.all_bind fun _ _ => FM.all_map fun _ _ => n1_inp .., fun c b F v => ?_⟩ <;> simp only [o.inp2, NI, FM.bind_apply, FM.map_apply, FM.on_apply p, FM.on_apply r]
  --> x✝¹ : Bool;  x✝ : x✝¹ ∈ coin;  f : ℕ → ℝ;  z : ∀ (a : ℕ), 0 ≤ f a
  --> ⊢ ∑ a ∈ range nC, cm a * f a ≤ ∑ a ∈ range nC, ms0 w a * f a
  · exact sum_le_sum fun i m => mul_le_mul_of_nonneg_right (o.3 i m) (z i)
  --> x✝¹ : Bool;  x✝ : x✝¹ ∈ coin
  --> ⊢ (∑ a ∈ range nC, ms0 w a * ↑(cmpK KK a) fun a => 1) ≤ ∑ i ∈ range nC, ms0 w i * (cmpK KK i).mass
  · rfl
  --> c b : Bool;  F : Rg → ℝ;  v : Rg
  --> ⊢ (↑coin fun e => ∑ i ∈ range nC, ∑ a ∈ range 32, w i a / 2 * ↑(cmpK KK i) fun y => F (it2 e (rexp y, atm a)).1 * (zz c b) (v * (it2 e (rexp y, atm a)).2)) = ↑coin fun a => ∑ a_1 ∈ range nC, ms0 w a_1 * ↑(cmpK KK a_1) fun a_2 => F (inp a a_2) * (zz c b) (v * inp a a_2)
  congr! 3 with e i; simp only [← FM.cmul, ← FM.sum]; congr! 2 with y
  --> e : Bool;  i : ℕ;  a✝ : i ∈ range nC;  y : ℝ
  --> ⊢ ∑ i_1 ∈ range 32, w i i_1 / 2 * (F (it2 e (rexp y, atm i_1)).1 * (zz c b) (v * (it2 e (rexp y, atm i_1)).2)) = ms0 w i * (F (inp e y) * (zz c b) (v * inp e y))
  have := o.2 i true
  --> this : ms0 w i true = ms0 w i
  simp only [it2, itS, itL, inp, zz_it _ _ _ _ 1, zz_it _ _ _ _ (atm ..), ms0] at this ⊢
  --> this : ∑ a ∈ range 32, w i a / 2 * atm a true = ∑ a ∈ range 32, w i a / 2 * atm a false
  --> ⊢ ∑ x ∈ range 32, w i x / 2 * (F (it e 1 (rexp y)) * ((zz c b) v * atm x false + (zz c b) (v * it e 0 1) * (rexp y * atm x true))) = (∑ a ∈ range 32, w i a / 2 * atm a false) * (F (it e 1 (rexp y)) * ((zz c b) v * 1 + (zz c b) (v * it e 0 1) * rexp y))
  linear_combination (norm := skip) F (it e 1 (exp y)) * zz c b (v * it e 0 1) * exp y * this
  --> ⊢ … + F (it e 1 (rexp y)) * (zz c b) (v * it e 0 1) * rexp y * ∑ a ∈ range 32, w i a / 2 * atm a false - (… + F (it e 1 (rexp y)) * (zz c b) (v * it e 0 1) * rexp y * ∑ a ∈ range 32, w i a / 2 * atm a true) = 0
  simp only [sum_mul, mul_sum, ← sum_add_distrib, ← sum_sub_distrib]; /-> ⊢ ∑ x ∈ range 32, (… + … * (w i x / 2 * atm x false) - (w i x / 2 * atm x false * … + … * (w i x / 2 * atm x true))) = 0 -/ exact sum_eq_zero fun _ _ => by ring
lemma bal_prod {A : ℕ → _} (C0 : 0 ≤ C) (h : ∀ i < n, Bal (A i) (NI cm) C) : ∃ ν, outX (NI cm ^ n) ≤ ν ∧ ν.mass ≤ C ^ n ∧ ∀ F b, outp (∏ i ∈ range n, A i) (fun x => F x.1 * x.2 b) = ν F := by
  obtain ⟨N, a, b, c, d⟩ : Bal (∏ i ∈ range n, A i) (NI cm ^ n) (C ^ n) := by
    induction n with | zero => exact ⟨1, by simp [n1_one, FM.mass]⟩ | succ n H
    --> H : (∀ i < n, Bal (A i) (NI cm) C) → Bal (∏ i ∈ range n, A i) (NI cm ^ n) (C ^ n)
    --> h : ∀ i < n + 1, Bal (A i) (NI cm) C
    --> ⊢ Bal (∏ i ∈ range (n + 1), A i) (NI cm ^ (n + 1)) (C ^ (n + 1))
    obtain ⟨N, a, b, c, d⟩ := H fun i l => h i (by omega); obtain ⟨M, e, f, g, k⟩ := h n (by simp)
    --> N : FM Rg;  a : NI cm ^ n ≤ N;  b : N.mass ≤ C ^ n;  c : ∀ v ∈ N, v.N1
    --> d : ∀ (c b : Bool) (F : Rg → ℝ) (w : Rg), (↑(∏ i ∈ range n, A i) fun g => F g.1 * (zz c b) (w * g.2)) = ↑N fun v => F v * (zz c b) (w * v)
    --> M : FM Rg;  e : NI cm ≤ M;  f : M.mass ≤ C;  g : ∀ v ∈ M, v.N1
    --> k : ∀ (c b : Bool) (F : Rg → ℝ) (w : Rg), (↑(A n) fun g => F g.1 * (zz c b) (w * g.2)) = ↑M fun v => F v * (zz c b) (w * v)
    refine ⟨N * M, by grw [pow_succ, a, e], by have := M.mass_nonneg; have := mC_pos; grw [FM.mass_mul, b, f, pow_succ], FM.all_bind fun v m => FM.all_map fun w n => (c v m).mul (g w n), fun c b F w => ?_⟩
    --> c b : Bool;  F : Rg → ℝ;  w : Rg
    --> ⊢ (↑(∏ i ∈ range (n + 1), A i) fun g => F g.1 * (zz c b) (w * g.2)) = ↑(N * M) fun v => F v * (zz c b) (w * v)
    simp only [prod_range_succ, FM.mul_apply, Prod.fst_mul, Prod.snd_mul, ← mul_assoc w, k c b (F <| _ * ·), FM.swap _ M]
    --> ⊢ (↑(∏ i ∈ range n, A i) fun a => ↑(A n) fun b_1 => F (a.1 * b_1.1) * (zz c b) (w * a.2 * b_1.2)) = ↑M fun b_1 => ↑N fun a => F (a * b_1) * (zz c b) (w * a * b_1)
    refine (FM.congr' _ fun x : Rg × Rg => k c b (F <| x.1 * ·) _).trans ((FM.swap ..).trans (M.congr' fun v => ?_)); simp only [mul_right_comm w _ v]; /-> v : Rg  ⊢ (↑(∏ i ∈ range n, A i) fun a => F (a.1 * v) * (zz c b) (w * v * a.2)) = ↑N fun a => F (a * v) * (zz c b) (w * v * a) -/ exact d c b (F <| · * v) _
  refine ⟨outX N, FM.bind_le le_rfl fun _ _ => FM.map_le a _, by rwa [outX_mass], fun F b => coin.congr' fun e => ?_⟩
  --> F : ℝ → ℝ;  b e : Bool
  --> ⊢ (↑((fun c => (∏ i ∈ range n, A i).map fun g => (X c (DM * g.1), lik c g)) e) fun x => F x.1 * x.2 b) = ↑((fun c => N.map fun x => X c (DM * x)) e) F
  simp only [FM.map_apply, lik, ← mul_comm_div]
  --> ⊢ (↑(∏ i ∈ range n, A i) fun a => F (X e (DM * a.1)) / (zz e b) (DM * a.1) * (zz e b) (DM * a.2)) = ↑N fun a => F (X e (DM * a))
  exact (d e b (fun v => F (X e (DM * v)) / zz e b (DM * v)) _).trans (N.congr fun v m => div_mul_cancel₀ _ ((sp_DM.mul (c v m)).zz ..).ne')
lemma refM_mem {w} : inp2 (refM (cmpK KK) atm w) ∈ FM.Sub G2 := inp2_mem (all_refM fun _ _ => ⟨exp_nonneg _, atm_nonneg _⟩)
abbrev Kz (g j : ℕ) (x : ℝ) := kern (pf g) j (log x)
lemma KG_le {A : ℕ → _} (C0 : 0 ≤ C) (h : ∀ i < n, Bal (A i) (NI cm) C) (m : ∀ i, A i ∈ FM.Sub G2) {p} (k : Pri p) : let μ := outp (∏ i ∈ range n, A i)
    μ (KG (Kz g j) p) ≤ C ^ n - outX (NI cm ^ n) (1 - Kz g j ·) ∧ ∀ a P Q, 0 ≤ a ∧ 0 ≤ 1 - a → p ≤ P → 1 - p ≤ Q → μ (KG (Kz g j) p) ≤ μ (phL a P Q g j) - a * outX (NI cm ^ n) (2 * wS - Kz g j ·) := by
  obtain ⟨ν, l, b, e⟩ := bal_prod C0 h
  --> ν : FM ℝ;  l : outX (NI cm ^ n) ≤ ν;  b : ν.mass ≤ C ^ n
  --> e : ∀ (F : ℝ → ℝ) (b : Bool), (↑(outp (∏ i ∈ range n, A i)) fun x => F x.1 * x.2 b) = ↑ν F
  replace m := outp_mem (prod_mem (t := range n) fun i _ => m i); generalize outp _ = μ at *
  --> μ : FM (ℝ × Lk);  e : ∀ (F : ℝ → ℝ) (b : Bool), (↑μ fun x => F x.1 * x.2 b) = ↑ν F
  --> m : ∀ x ∈ μ, 0 ≤ x.2  ⊢ let μ := μ; …
  have E (F) : ν F = μ fun x => p * (F x.1 * x.2 false) + (1 - p) * (F x.1 * x.2 true) := by simp only [FM.add, FM.cmul, e]; /-> ⊢ ↑ν F = p * ↑ν F + (1 - p) * ↑ν F -/ ring
  have K (x) := kern_le (pf_mem g) j (log x)
  --> K : ∀ (x : ℝ), 0 ≤ kern (pf g) j (log x) ∧ kern (pf g) j (log x) ≤ wS
  refine ⟨?_, fun a P Q ⟨_, _⟩ c d => ?_⟩
  --> ⊢ ↑μ (KG (Kz g j) p) ≤ C ^ n - ↑(outX (NI cm ^ n)) fun x => 1 - Kz g j x
  · grw [← b, l _ fun x => by linarith [K x, F_con.2.2.2.1], FM.sub, FM.mass, sub_sub_cancel, E]; refine μ.mono fun x i => ?_
    --> x : ℝ × Lk;  i : x ∈ μ
    --> ⊢ KG (Kz g j) p x ≤ p * (Kz g j x.1 * x.2 false) + (1 - p) * (Kz g j x.1 * x.2 true)
    obtain ⟨a, b⟩ := gP_nonneg k (m x i); rw [hP] at b; rw [KG, gP, gf_hq k (m x i _) (m x i _)]; /-> a : 0 ≤ gP p x.2;  b : 0 ≤ hq p (1 - p) (x.2 false) (x.2 true)  ⊢ Kz g j x.1 * (p * x.2 false + (1 - p) * x.2 true - (p + (1 - p)) ^ 2 * hq p (1 - p) (x.2 false) (x.2 true)) ≤ … -/ linarith [mul_nonneg (K x.1).1 b]
  --> a P Q : ℝ;  x✝ : 0 ≤ a ∧ 0 ≤ 1 - a;  c : p ≤ P;  d : 1 - p ≤ Q;  left✝ : 0 ≤ a;  right✝ : 0 ≤ 1 - a
  grw [l _ fun x => by linarith [K x], FM.sub, two_mul, FM.add, E (Kz g j)]; nth_rw 1 [← e _ true]; rw [← e _ false, ← FM.add, ← FM.sub, ← FM.cmul, ← FM.sub]; refine μ.mono fun x i => ?_
  --> x : ℝ × Lk;  i : x ∈ μ
  --> ⊢ KG (Kz g j) p x ≤ phL a P Q g j x - a * (wS * x.2 true + wS * x.2 false - (p * (Kz g j x.1 * x.2 false) + (1 - p) * (Kz g j x.1 * x.2 true)))
  obtain h | h := den_pos k (m x i false) (m x i true); /-> h : x.2 false = 0 ∧ x.2 true = 0 -/ · simp [KG, gP, phL, ph, gf, hq, h]
  --> h : 0 < (1 - p) * x.2 false + p * x.2 true
  obtain ⟨c, d⟩ := gf_mono ⟨k.1.le, k.2.le⟩ c d (m x i _) (m x i _) h; have := (K x.1).1
  --> c : gf p (1 - p) (x.2 false) (x.2 true) ≤ gf P Q (x.2 false) (x.2 true)
  --> d : hq P Q (x.2 false) (x.2 true) ≤ hq p (1 - p) (x.2 false) (x.2 true)
  --> this : 0 ≤ kern (pf g) j (log x.1)
  grw [phL, ph, ← c, d, KG, gP, gf_hq k (m x i _) (m x i _), Kz]; linarith

variable [Fact (q < 2)]
lemma ms0_le (h : u < deg q + 1) : ∑ i ∈ range nC, ms0 (rW q u) i ≤ cmass + 0.05 := by simpa only [ms0_rW] using ((F_deg q Fact.out).2.2 u h).2
lemma sum_kap (h : u < deg q + 1) (p : 0 ≤ C) {H : ℕ → ℕ → ℝ} (l : ∀ i ∈ range nC, ∀ a, H i a ≤ C * (1 + 1e-13) * kap (atm1 a)) :
    ∑ i ∈ range nC, ∑ a ∈ range 32, rW q u i a / 2 * H i a ≤ C * (mC * (15 / 14)) := by
  grw [sum_le_sum (g := fun i => C * 1.00001 * (15 / 14) * ms0 (rW q u) i) fun i m => ?_, ← mul_sum, ms0_le h, mC]; /-> ⊢ C * 1.00001 * (15 / 14) * (cmass + 5e-2) ≤ C * ((cmass + 51e-3) * (15 / 14)) -/ · nlinarith only [p, F_con.2.2.1]
  --> i : ℕ;  m : i ∈ range nC
  --> ⊢ ∑ a ∈ range 32, rW q u i a / 2 * H i a ≤ C * 1.00001 * (15 / 14) * ms0 (rW q u) i
  rw [mul_assoc, show 15 / 14 * ms0 (rW q u) i = ms0 (rW q u) i + ms0 (rW q u) i true / 14 by simp only [ms0_rW]; ring, ms0, ms0, sum_div, ← sum_add_distrib, mul_sum]
  --> ⊢ … ≤ ∑ i_1 ∈ range 32, C * 1.00001 * (rW q u i i_1 / 2 * atm i_1 false + rW q u i i_1 / 2 * atm i_1 true / 14)
  refine sum_le_sum fun a k => ?_
  --> a : ℕ;  k : a ∈ range 32
  --> ⊢ rW q u i a / 2 * H i a ≤ C * 1.00001 * (rW q u i a / 2 * atm a false + rW q u i a / 2 * atm a true / 14)
  have := (ok_rW h).1 i m a k; have : (0 : ℝ) ≤ _ := atm_nonneg a true; have : (0 : ℝ) ≤ _ := atm_nonneg a false; have := (atm_near a).2
  --> this✝² : 0 ≤ rW q u i a / 2;  this✝¹ : 0 ≤ atm a true;  this✝ : 0 ≤ atm a false
  --> this : kap (atm1 a) - kap (atm a) ≤ 1e-40 * kap (atm1 a)
  grw [l i m, mul_assoc, show (1 + 1e-13) * kap (atm1 a) ≤ 1.00001 * kap (atm a) by rw [kap.eq_1 (atm a)] at *; linarith, kap]; /-> ⊢ rW q u i a / 2 * (C * (1.00001 * (atm a false + atm a true / 14))) ≤ … -/ linarith
lemma Sm.step (s : Sm C F) (p : 0 ≤ C) (h : u < deg q + 1) {c : ℕ → FM ℝ} (m : ∀ i, (c i).mass ≤ 1 + 1e-13) {l} (z : 0 ≤ l) (b : l ≤ atm1) :
    Sm (C * (mC * (15 / 14))) fun v => inp2 (refM c l (rW q u)) (F <| v * ·) := fun k v o => by
  --> ⊢ (fun v => ↑(inp2 (refM c l (rW q u))) fun x => F (v * x)) v ≤ C * (mC * (15 / 14)) * k
  have := o.k0
  --> this : 0 ≤ k
  simp only [(ok_rW h).inp2, mul_right_comm C _ k]
  --> ⊢ (↑coin fun e => ∑ i ∈ range nC, ∑ a ∈ range 32, rW q u i a / 2 * ↑(c i) fun y => F (v * it2 e (rexp y, l a))) ≤ C * k * (mC * (15 / 14))
  refine pr_coin.le fun e _ => sum_kap h (by positivity) fun i _ a => (FM.le_mass _ fun y _ => s _ _ (o.mul (z a) e y)).trans ?_
  --> e : Bool;  x✝¹ : e ∈ coin;  i : ℕ;  x✝ : i ∈ range nC;  a : ℕ
  --> ⊢ (c i).mass * (C * (k * kap (l a))) ≤ C * k * (1 + 1e-13) * kap (atm1 a)
  have := (o.mul (z a) e 0).k0; grw [m, kap, kap, b a true, b a false]; /-> this : 0 ≤ k * kap (l a)  ⊢ (1 + 1e-13) * (C * (k * (atm1 a false + atm1 a true / 14))) ≤ C * k * (1 + 1e-13) * (atm1 a false + atm1 a true / 14) -/ linarith
lemma lat_change (o : PQ P Q) (a0 : 0 ≤ a ∧ 0 ≤ 1 - a) (h : ∀ i, us i < deg q + 1) :
    outp (∏ i ∈ range n, AA q (us i)) (phL a P Q g j) ≤ outp (∏ i ∈ range n, BB q (us i)) (phL a P Q g j) + n * (mC * (15 / 14)) ^ n * 1e-11 := pr_coin.le_add fun c _ => by
  --> ⊢ ↑((fun c => (∏ i ∈ range n, AA q (us i)).map fun g => (X c (DM * g.1), lik c g)) c) (phL a P Q g j) ≤ ↑((fun c => (∏ i ∈ range n, BB q (us i)).map fun g => (X c (DM * g.1), lik c g)) c) (phL a P Q g j) + ↑n * (mC * (15 / 14)) ^ n * 1e-11
  obtain ⟨F, e⟩ : ∃ F, F = fun v => phL a P Q g j (X c v.1, lik1 c v) := ⟨_, rfl⟩
  have := mC_pos
  --> this : 0 < mC
  have A (i n) : Sm (1e-11 * (mC * (15 / 14)) ^ (n + 1)) fun v => (∏ i ∈ range n, BB q (us i)) fun w => AA q (us i) (F <| v * w * ·) - BB q (us i) (F <| v * w * ·) := by
    induction n with
    | zero =>
      --> ⊢ Sm (1e-11 * (mC * (15 / 14)) ^ (0 + 1)) fun v => ↑(∏ i ∈ range 0, BB q (us i)) …
      intro k v b; have := b.k0
      --> k : ℝ;  v : Rg × Rg;  b : Bd k v;  this : 0 ≤ k
      --> ⊢ (fun v => …) v ≤ 1e-11 * (mC * (15 / 14)) ^ (0 + 1) * k
      simp only [prod_range_zero, FM.one_apply, mul_one, AA, BB, (ok_rW (h i)).inp2, ← coin.sub, ← sum_sub_distrib, ← mul_sub, zero_add, pow_one, mul_right_comm _ _ k, e]
      --> ⊢ (↑coin fun a_1 => ∑ x ∈ range nC, ∑ x_1 ∈ range 32, rW q (us i) x x_1 / 2 * ((↑(cmpK KK x) fun y => phL a P Q g j (X c (v * it2 a_1 (rexp y, atm x_1)).1, lik1 c (v * it2 a_1 (rexp y, atm x_1)))) - ↑(cmpC x) fun y => phL a P Q g j (X c (v * it2 a_1 (rexp y, atm1 x_1)).1, lik1 c (v * it2 a_1 (rexp y, atm1 x_1))))) ≤ 1e-11 * k * (mC * (15 / 14))
      exact pr_coin.le fun e _ => sum_kap (h i) (by positivity) fun i m => one_step b o a0 m c e
    | succ n H =>
      --> H : Sm (1e-11 * (mC * (15 / 14)) ^ (n + 1)) fun v => ↑(∏ i ∈ range n, BB q (us i)) fun w => (↑(AA q (us i)) fun x => F (v * w * x)) - ↑(BB q (us i)) fun x => F (v * w * x)
      --> ⊢ Sm (1e-11 * (mC * (15 / 14)) ^ (n + 1 + 1)) fun v => ↑(∏ i ∈ range (n + 1), BB q (us i)) …
      simpa only [prod_range_succ_comm, FM.mul_apply, pow_succ _ (n + 1), mul_assoc, BB] using H.step (by positivity) (h n) (cmp_mass · |>.2) (fun a => (atm_nonneg a).trans (atm_near a).1) le_rfl
  have B : Sm (n * (mC * (15 / 14)) ^ n * 1e-11) fun v => (∏ i ∈ range n, AA q (us i)) (F <| v * ·) - (∏ i ∈ range n, BB q (us i)) (F <| v * ·) := by
    induction n with | zero => simp [Sm] | succ n H
    --> H : Sm (↑n * (mC * (15 / 14)) ^ n * 1e-11) fun v => (↑(∏ i ∈ range n, AA q (us i)) fun x => F (v * x)) - ↑(∏ i ∈ range n, BB q (us i)) fun x => F (v * x)
    --> ⊢ Sm (↑(n + 1) * (mC * (15 / 14)) ^ (n + 1) * 1e-11) fun v => (↑(∏ i ∈ range (n + 1), AA q (us i)) fun x => F (v * x)) - ↑(∏ i ∈ range (n + 1), BB q (us i)) fun x => F (v * x)
    intro k v b
    --> k : ℝ;  v : Rg × Rg;  b : Bd k v
    --> ⊢ (fun v => …) v ≤ ↑(n + 1) * (mC * (15 / 14)) ^ (n + 1) * 1e-11 * k
    have := add_le_add (H.step (by positivity) (h n) (cmp_mass · |>.1) atm_nonneg (atm_near · |>.1) k v b) (A n n k v b)
    --> this : (fun v => ↑(inp2 (refM (cmpK KK) atm (rW q (us n)))) fun x => (↑(∏ i ∈ range n, AA q (us i)) fun x_1 => F (v * x * x_1)) - ↑(∏ i ∈ range n, BB q (us i)) fun x_1 => F (v * x * x_1)) v + (fun v => ↑(∏ i ∈ range n, BB q (us i)) fun w => (↑(AA q (us n)) fun x => F (v * w * x)) - ↑(BB q (us n)) fun x => F (v * w * x)) v ≤ ↑n * (mC * (15 / 14)) ^ n * 1e-11 * (mC * (15 / 14)) * k + 1e-11 * (mC * (15 / 14)) ^ (n + 1) * k
    simp only [FM.sub, mul_assoc v, ← FM.mul_apply (f := (F <| v * ·)), ← AA.eq_1, mul_comm (AA ..), prod_range_succ] at this ⊢
    --> this : ((↑((∏ i ∈ range n, AA q (us i)) * AA q (us n)) fun x => F (v * x)) - ↑((∏ i ∈ range n, BB q (us i)) * AA q (us n)) fun x => F (v * x)) + ((↑((∏ i ∈ range n, BB q (us i)) * AA q (us n)) fun x => F (v * x)) - ↑((∏ i ∈ range n, BB q (us i)) * BB q (us n)) fun x => F (v * x)) ≤ …
    --> ⊢ ((↑((∏ i ∈ range n, AA q (us i)) * AA q (us n)) fun x => F (v * x)) - ↑((∏ i ∈ range n, BB q (us i)) * BB q (us n)) fun x => F (v * x)) ≤ …
    push_cast; /-> ⊢ … ≤ (↑n + 1) * (mC * (15 / 14)) ^ (n + 1) * 1e-11 * k -/ linear_combination this
  have := B 1 (DM, DM) ⟨sp_DM, n1_DM.1, n1_DM.2, n1_DM.2.le, fun c => by linarith [sp_DM.s c], by linarith [sp_DM.d]⟩
  --> this : (fun v => (↑(∏ i ∈ range n, AA q (us i)) fun x => F (v * x)) - ↑(∏ i ∈ range n, BB q (us i)) fun x => F (v * x)) (DM, DM) ≤ ↑n * (mC * (15 / 14)) ^ n * 1e-11 * 1
  rw [mul_one, e] at this; /-> this : (fun v => (↑(∏ i ∈ range n, AA q (us i)) fun x => (fun v => phL a P Q g j (X c v.1, lik1 c v)) (v * x)) - ↑(∏ i ∈ range n, BB q (us i)) fun x => (fun v => phL a P Q g j (X c v.1, lik1 c v)) (v * x)) (DM, DM) ≤ ↑n * (mC * (15 / 14)) ^ n * 1e-11 -/ exact sub_le_iff_le_add'.1 this

end
end

section -- U.Aut


/-! The automaton's words dominate the planted inputs. -/
noncomputable section
open Finset Real Numerics Rg
attribute [local irreducible] FM.pi FM.on Finset.range
set_option maxRecDepth 9999
variable {q n m r u i t g j ι : ℕ} {s a : ℝ}
lemma FM.sum_le {α β : Type} (μ : FM α) (S : Finset β) (k : α → β) (f : α → β → ℝ) (h : ∀ a x, 0 ≤ f a x) : ∑ x ∈ S, μ (fun a => ind (k a = x) * f a x) ≤ μ fun a => f a (k a) := by
  classical exact (FM.sum ..).ge.trans (μ.mono fun a _ => by simp [ind_eq]; /-> a : α;  x✝ : a ∈ μ  ⊢ (if k a ∈ S then f a (k a) else 0) ≤ f a (k a) -/ split <;> simp [h])
def NX (r : ℕ) := (Un 2).bind fun e => (PK (rT r) 32).bind fun t => (PK (rO (t % 2097152 % 32)) 32768).map fun v => e + 2 * (v % 2097152) + 4194304 * (t % 2097152 / 32)
def Run : ℕ → ℕ → FM (ℕ → ℕ) | 0, _ => .pure 0 | n + 1, r => (NX r).bind fun o => (Run n (o / 4194304)).map (scons o)
lemma nxt_eq (o) (f : ℕ → ℝ) : U63 (f <| nxt o ·) = NX (o / 4194304) f := by
  let G (e t v : ℕ) := f (e + 2 * (v % 2097152) + 4194304 * (t % 2097152 / 32))
  let H (e u v) := let t := pk (rT (o / 4194304)) 32 u; G e t (pk (rO (t % 2097152 % 32)) 32768 v)
  refine (Un_split 2 (2 ^ 62) fun e w => H e (w % 67108864) (w / 67108864)).trans (FM.congr' _ fun e => (Un_split _ (32768 * 2097152) (H e)).trans ?_)
  --> e : ℕ
  --> ⊢ (↑(Un 67108864) fun a => ↑(Un (32768 * 2097152)) (H e a)) = ↑((fun e => (PK (rT (o / 4194304)) 32).bind fun t => (PK (rO (t % 2097152 % 32)) 32768).map fun v => e + 2 * (v % 2097152) + 4194304 * (t % 2097152 / 32)) e) f
  unfold PK; /-> ⊢ … = ↑((fun e => ((Un (32 * 2097152)).map (pk (rT (o / 4194304)) 32)).bind fun t => ((Un (32768 * 2097152)).map (pk (rO (t % 2097152 % 32)) 32768)).map …) e) f -/ rfl
lemma run_eq (h : n ≤ m) (o) (f : _ → ℝ) : Sq U63 m (f <| runO n o ·) = Run n (o / 4194304) f := by
  induction n generalizing m o f with | zero => exact (pr_Sq (μ := U63) pr_Un m).const (f 0) | succ n H
  --> H : ∀ {m : ℕ}, n ≤ m → ∀ (o : ℕ) (f : (ℕ → ℕ) → ℝ), (↑(Sq U63 m) fun x => f (runO n o x)) = ↑(Run n (o / 4194304)) f
  --> h : n + 1 ≤ m  ⊢ (↑(Sq U63 m) fun x => f (runO (n + 1) o x)) = ↑(Run (n + 1) (o / 4194304)) f
  obtain _ | m := m; /-> h : n + 1 ≤ 0  ⊢ (↑(Sq U63 0) fun x => f (runO (n + 1) o x)) = ↑(Run (n + 1) (o / 4194304)) f -/ omega
  --> h : n + 1 ≤ m + 1
  --> ⊢ (↑(Sq U63 (m + 1)) fun x => f (runO (n + 1) o x)) = ↑(Run (n + 1) (o / 4194304)) f
  exact (FM.congr' _ fun w => H (m := m) (by omega) (nxt o w) (f <| scons (nxt o w) ·)).trans (nxt_eq o fun o => Run n (o / 4194304) (f <| scons o ·))
lemma Un_two (f : Bool → ℝ) : Un 2 (f <| sd ·) = coin f := by simp [Un_apply, coin_apply, sum_range_succ, sd, add_comm]
def Law (r : ℕ) := (Sq U63 76).map (smpW r (sn r))
lemma pr_Law : (Law r).Pr := (pr_Sq pr_Un _).map _
lemma Law_eq (h : sn r ≤ 70) (f) : Law r f = Run (sn r) r fun o => coin fun c => coin fun b => Geo fun g => Geo fun h => Un (2 ^ 61) fun u => U63 fun w =>
    f (fin2 (sz r) (sn r) o c (sel (sn r) (sd <| o ·) (zy o) c b g h) u w) := by
  have A {N} (B) (f : Bool → ℕ → ℝ) (e : N = 2 * B) : Un N (fun w => f (sd w) (w / 2)) = coin fun c => Un B (f c) := by rw [← Un_two, ← Un_split 2 B _ e]; /-> ⊢ (↑(Un N) fun w => f (sd w) (w / 2)) = ↑(Un N) fun w => f (sd (w % 2)) (w / 2) -/ simp [sd]
  simp only [FM.swap (Run ..), FM.swap Geo (Un _)]
  --> ⊢ ↑(Law r) f = ↑coin fun b => ↑coin fun b_1 => ↑(Un (2 ^ 61)) fun b_2 => ↑(Un 9223372036854775808) fun b_3 => ↑Geo fun b_4 => ↑Geo fun b_5 => ↑(Run (sn r) r) fun a => f (fin2 (sz r) (sn r) a b (sel (sn r) (fun x => sd (a x)) (zy a) b b_1 b_4 b_5) b_2 b_3)
  rw [FM.congr' _ fun _ => (A _ _ rfl).symm, ← A (N := 9223372036854775808) _ _ (by norm_num)]
  --> ⊢ ↑(Law r) f = ↑(Un 9223372036854775808) fun w => ↑(Un 9223372036854775808) fun b => ↑Geo fun b_1 => ↑Geo fun b_2 => ↑(Run (sn r) r) fun a => f (fin2 (sz r) (sn r) a (sd w) (sel (sn r) (fun x => sd (a x)) (zy a) (sd w) (sd (w / 2)) b_1 b_2) (w / 2 / 2) b)
  have B := run_eq h (4194304 * r); rw [Nat.mul_div_cancel_left _ (by simp)] at B
  --> B : ∀ (f : (ℕ → ℕ) → ℝ), (↑(Sq U63 70) fun x => f (runO (sn r) (4194304 * r) x)) = ↑(Run (sn r) r) f
  unfold Geo; simp only [← B, FM.bind_apply, FM.map_apply, Law]
  --> ⊢ (↑(Sq U63 76) fun a => f (smpW r (sn r) a)) = ↑(Un 9223372036854775808) fun w => ↑(Un 9223372036854775808) fun b => ↑U63 fun a => ↑U63 fun a_1 => ↑U63 fun a_2 => ↑U63 fun a_3 => ↑(Sq U63 70) fun x => f (fin2 (sz r) (sn r) (runO (sn r) (4194304 * r) x) (sd w) (sel (sn r) (fun x_1 => sd (runO (sn r) (4194304 * r) x x_1)) (zy (runO (sn r) (4194304 * r) x)) (sd w) (sd (w / 2)) (geo a a_1) (geo a_2 a_3)) (w / 2 / 2) b)
  iterate 6 rw [Sq_succ]; refine FM.congr' _ fun _ => ?_
  --> ⊢ (↑(Sq U63 70) fun x => f (smpW r (sn r) (scons x✝⁵ (scons x✝⁴ (scons x✝³ (scons x✝² (scons x✝¹ (scons x✝ x)))))))) = ↑(Sq U63 70) fun x => f (fin2 (sz r) (sn r) (runO (sn r) (4194304 * r) x) (sd x✝⁵) (sel (sn r) … (zy (runO (sn r) (4194304 * r) x)) (sd x✝⁵) (sd (x✝⁵ / 2)) (geo x✝³ x✝²) (geo x✝¹ x✝)) (x✝⁵ / 2 / 2) x✝⁴)
  exact FM.congr' _ fun _ => by simp only [smpW, smpO, scons]
attribute [local irreducible] Law
abbrev Lt := ℕ × ℕ × ℕ
def ltr (b : Bool) (o : ℕ) : Lt := (o % 2, o / 64 % 2048, ato b o)
def LB (q u : ℕ) : FM (ℕ × ℕ) := .on (range 2048 ×ˢ range 32) fun x => (∑ i ∈ range nC, if cw i ≤ x.1 ∧ x.1 < cw i + 126 then rW q u i x.2 * cg x.1 i else 0) / 2
def LU (q : ℕ) (s : ℝ) : FM (ℕ × Lt) := (Un 2).bind fun e => (Bz q s).bind fun u => (LB q u).map (u, e, ·)
def stw (q : ℕ) (s : ℝ) (n r : ℕ) := ind (sn r = n ∧ sp r = q ∧ sj r ≤ n * deg q) * (exp (lz r) * |s| ^ sj r / Zb q s ^ n)
def SU (q s n) := FM.on (range nS) (stw q s n)
def itm (x : Lt) := it2 (sd x.1) (eU 460 (x.2.1 * 51380224 + 128 * 268435456), atm1 x.2.2)
lemma atm1_pos (a b) : 0 < atm1 a b := mul_pos (at1_pos ..) two_pos
lemma pO_le (t y m o) : pO t y m o ≤ PK (rO t) 32768 fun v => ind (v / m % 65536 = o) := by
  rw [pw_eq, pO, prob]; gcongr with s; simp only [pw, zero_add]
  --> s : ℕ;  a✝ : s ∈ range 2
  --> ⊢ (∑ b ∈ range (min (ow t y s 1) 32768 - ow t y s 0), if vl (rO t + (ow t y s 0 + b)) s / m % 65536 = o then wt (rO t + (ow t y s 0 + b)) s else 0) ≤ ∑ x ∈ range (32768 - 0), if vl (rO t + x) s / m % 65536 = o then wt (rO t + x) s else 0
  exact (sum_Ico_eq_sum_range (fun b => if vl (rO t + b) s / m % 65536 = o then wt (rO t + b) s else 0) ..).ge.trans (sum_le_sum_of_subset fun _ => by simp)
lemma Sq_prod {α M : Type} [Zero α] [CommMonoid M] (μ : FM α) (k : α → FM M) (n : ℕ) (f) : (μ.bind k ^ n) f = Sq μ n fun x => (∏ i ∈ range n, k (x i)) f := by
  induction n generalizing f with | zero => simp [Sq] | succ n H
  --> H : ∀ (f : M → ℝ), ↑(μ.bind k ^ n) f = ↑(Sq μ n) fun x => ↑(∏ i ∈ range n, k (x i)) f
  --> ⊢ ↑(μ.bind k ^ (n + 1)) f = ↑(Sq μ (n + 1)) fun x => ↑(∏ i ∈ range (n + 1), k (x i)) f
  simp only [pow_succ', FM.mul_apply, H, Sq_succ, prod_range_succ', scons, FM.bind_apply, mul_comm _ (k _), FM.swap (k _) (Sq μ n)]
def hit (σ : ℕ × ℕ) (i : ℕ) : Bool := σ.1 = i ∨ σ.2 = i
lemma cf_prod {e} {z y : ℕ → ℕ} {ρ : ℕ → ℝ} (l : n ≤ 70) (h : ∀ i < n, eU 460 (y i) = eU 460 (z i) * ρ i) (c b) :
    cf n e z c b (fun σ => ∏ i ∈ range n, if hit σ i then ρ i else 1) = zz c b (stv e y n) := by
  set f := fun σ => ∏ i ∈ range n, if hit σ i then ρ i else 1
  --> ⊢ ↑(cf n e z c b) f = (zz c b) (stv e y n)
  have A (k j) (h : k < n → k < j) : f (k, j) = (∏ i ∈ range n, if k = i then ρ i else 1) * ∏ i ∈ range n, if j = i then ρ i else 1 := by
    rw [← prod_mul_distrib]; /-> ⊢ f (k, j) = ∏ x ∈ range n, (if k = x then ρ x else 1) * if j = x then ρ x else 1 -/ exact prod_congr rfl fun i m => by clear * - h m; /-> i : ℕ;  m : i ∈ range n  ⊢ (if hit (k, j) i = true then ρ i else 1) = (if k = i then ρ i else 1) * if j = i then ρ i else 1 -/ grind [hit]
  simp only [prod_ite_eq, mem_range] at A
  --> A : ∀ (k j : ℕ), (k < n → k < j) → f (k, j) = (if k < n then ρ k else 1) * if j < n then ρ j else 1
  have B (c m j) (a : m ≤ n) (b : m ≤ j) : cf1 e z c m j f = (stv e y m).s c * if j < n then ρ j else 1 := by
    rw [cf1_apply, A _ _ (by omega), if_neg (by omega)]
    --> ⊢ dd * (1 * if j < n then ρ j else 1) + ∑ k ∈ range m, (if c = e k then eU 460 (z k) else 0) * f (k, j) = …
    induction m with | zero => simp [stv_zero] | succ m H
    --> H : m ≤ n → m ≤ j → dd * (1 * if j < n then ρ j else 1) + ∑ k ∈ range m, (if c = e k then eU 460 (z k) else 0) * f (k, j) = (stv e y m).s c * if j < n then ρ j else 1
    --> a : m + 1 ≤ n;  b : m + 1 ≤ j
    --> ⊢ dd * (1 * if j < n then ρ j else 1) + ∑ k ∈ range (m + 1), … = (stv e y (m + 1)).s c * if j < n then ρ j else 1
    rw [sum_range_succ, ← add_assoc, H (by omega) (by omega), A _ _ fun _ => b, stv_s, h m a, if_pos (show m < n from a)]; /-> ⊢ ((stv e y m).s c * if j < n then ρ j else 1) + (if c = e m then eU 460 (z m) else 0) * (ρ m * if j < n then ρ j else 1) = ((stv e y m).s c + if c = e m then eU 460 (z m) * ρ m else 0) * if j < n then ρ j else 1 -/ split_ifs <;> ring
  cases b; swap; /-> ⊢ ↑(cf n e z c true) f = (zz c true) (stv e y n) -/ exact (B c n 70 le_rfl l).trans (by simp [l.not_gt, zz])
  --> ⊢ ↑(cf n e z c false) f = (zz c false) (stv e y n)
  rw [cf_apply, A _ _ (by omega), if_neg (by omega), ← eq_sub_iff_add_eq']
  --> ⊢ ∑ j ∈ range n, eU 460 (z j) * ↑(cf1 e z (e j) j j) f = (zz c false) (stv e y n) - 2 * dd * dd * (1 * 1)
  exact sum_range_induction _ (fun m => (stv e y m).d - _) (by simp [(stv_zero (c := c)).2]) n fun k m => by rw [stv_d, B _ _ _ m.le le_rfl, h k m, if_pos m]; /-> k : ℕ;  m : k < n  ⊢ (stv e y k).d + (stv e y k).s (e k) * (eU 460 (z k) * ρ k) - 2 * dd * dd * (1 * 1) = (stv e y k).d - 2 * dd * dd * (1 * 1) + eU 460 (z k) * ((stv e y k).s (e k) * ρ k) -/ ring
lemma cf_sum (l : n ≤ 70) (e z c b f) : cf n e z c b f = ∑ σ ∈ range 71 ×ˢ range 71, (cf n e z c b).pt σ * f σ := FM.eq_sum_of _ _ fun σ => by cases b <;> simp [cf, cf1] <;> grind
def plt (F : ℝ × Lk → ℝ) (n e z y c) := let p := lgs (lX e y n c - lX e z n c); F (X c (stv e z n), (cond · p (1 - p)))
def plw (F n σ) (x : ℕ → Lt) := let e (i) := sd (x i).1; let z (i) := (x i).2.1 * 51380224 + 128 * 268435456
  coin fun c => coin fun b => (cf n e z c b).pt σ * plt F n e z (fun i => if i < n then (x i).2.1 * 51380224 + lm (x i).2.2 else 0) c / zz c b (stv e z n)
lemma phL_eq (l : n ≤ 70) (P Q) (x : ℕ → Lt) : outp (.pure (∏ i ∈ range n, itm (x i))) (phL a P Q g j) =
    2 * ∑ σ ∈ range 71 ×ˢ range 71, (∏ i ∈ range n, atm1 (x i).2.2 (hit σ i)) * plw (phL a P Q g j) n σ x := by
  simp only [plw, ← FM.cmul, ← FM.sum]; refine coin.congr' fun c => ?_
  --> c : Bool  ⊢ (long)
  set e := fun i => sd (x i).1; set z := fun i => (x i).2.1 * 51380224 + 128 * 268435456; set y := fun i => if i < n then (x i).2.1 * 51380224 + lm (x i).2.2 else 0
  --> ⊢ ↑((fun c => ….map fun g => (X c (DM * g.1), lik c g)) c) (phL a P Q g j) = ↑coin fun a_1 => 2 * ∑ i ∈ range 71 ×ˢ range 71, (∏ i_1 ∈ range n, atm1 (x i_1).2.2 (hit i i_1)) * ((cf n e z c a_1).pt i * plt (phL a P Q g j) n e z y c / (zz c a_1) (stv e z n))
  have A (a b) : atm1 a b = atm1 a false * if b then eU 128 (lm a) else 1 := by cases b <;> simp [atm1, at1, lg, eU, exp_neg, -neg_sub]; field_simp; /-> ⊢ rexp ((↑(lm a) - 268435456 * 128) / 268435456) + 1 = 1 + rexp ((↑(lm a) - 268435456 * 128) / 268435456) -/ ring
  have B (i) (m : i < n) : eU 460 (y i) = eU 460 (z i) * eU 128 (lm (x i).2.2) := by simp [eU, ← exp_add, y, z, m]; /-> ⊢ (↑(x i).2.1 * 51380224 + ↑(lm (x i).2.2)) / 268435456 - 460 = (↑(x i).2.1 * 51380224 + 34359738368) / 268435456 - 460 + (↑(lm (x i).2.2) / 268435456 - 128) -/ ring
  have C (m) (h : m ≤ n) : DM * (∏ i ∈ range m, itm (x i)).1 = stv e z m ∧ DM * (∏ i ∈ range m, itm (x i)).2 = stv e y m * sc (∏ i ∈ range m, atm1 (x i).2.2 false) := by
    induction m with | zero => simp [stv] | succ m H
    --> H : m ≤ n → DM * (∏ i ∈ range m, itm (x i)).1 = stv e z m ∧ DM * (∏ i ∈ range m, itm (x i)).2 = stv e y m * sc (∏ i ∈ range m, atm1 (x i).2.2 false)
    --> h : m + 1 ≤ n
    --> ⊢ DM * (∏ i ∈ range (m + 1), itm (x i)).1 = stv e z (m + 1) ∧ DM * (∏ i ∈ range (m + 1), itm (x i)).2 = stv e y (m + 1) * sc (∏ i ∈ range (m + 1), atm1 (x i).2.2 false)
    simp only [prod_range_succ, Prod.fst_mul, Prod.snd_mul, ← mul_assoc DM, H (by omega), stv, map_mul]
    --> ⊢ stv e z m * (itm (x m)).1 = stv e z m * it (e m) 1 (eU 460 (z m)) ∧ stv e y m * sc (∏ i ∈ range m, atm1 (x i).2.2 false) * (itm (x m)).2 = stv e y m * it (e m) 1 (eU 460 (y m)) * (sc (∏ i ∈ range m, atm1 (x i).2.2 false) * sc (atm1 (x m).2.2 false))
    refine ⟨rfl, ?_⟩; rw [mul_mul_mul_comm, B m h]; congr 1; ext <;> simp [itm, it2, itL, A _ true, e, z]; /-> ⊢ (if x✝ = sd (x m).1 then eU 460 ((x m).2.1 * 51380224 + 34359738368) * (atm1 (x m).2.2 false * eU 128 (lm (x m).2.2)) else 0) = if x✝ = sd (x m).1 then eU 460 ((x m).2.1 * 51380224 + 34359738368) * eU 128 (lm (x m).2.2) * atm1 (x m).2.2 false else 0 -/ ring_nf
  have D (b w) : ∑ σ ∈ range 71 ×ˢ range 71, (∏ i ∈ range n, atm1 (x i).2.2 (hit σ i)) * ((cf n e z c b).pt σ * w) = zz c b (stv e y n) * ((∏ i ∈ range n, atm1 (x i).2.2 false) * w) := by
    rw [← cf_prod l B, cf_sum l, sum_mul]; simp only [A _ (hit ..), prod_mul_distrib]; /-> ⊢ ∑ x_1 ∈ range 71 ×ˢ range 71, ((∏ x_2 ∈ range n, atm1 (x x_2).2.2 false) * ∏ x_2 ∈ range n, if hit x_1 x_2 = true then eU 128 (lm (x x_2).2.2) else 1) * ((cf n e z c b).pt x_1 * w) = ∑ i ∈ range 71 ×ˢ range 71, ((cf n e z c b).pt i * ∏ i_1 ∈ range n, if hit i i_1 = true then eU 128 (lm (x i_1).2.2) else 1) * ((∏ x_1 ∈ range n, atm1 (x x_1).2.2 false) * w) -/ exact sum_congr rfl fun _ _ => by ring
  simp only [mul_div_assoc, D]; simp only [FM.map_apply, FM.pure_apply, phL, lik, C n le_rfl, coin_apply, plt, lgs, lX, exp_sub, exp_log ((stv_sp ..).X _), cond_true, cond_false]
  have E {K x y u v} (k) (a1 : u = x * k) (b : v = y * k) : ph a P Q K u v = ph a P Q K x y * k := by simp only [ph, a1, b, gf_mul]; /-> ⊢ K * ((1 - a) * (gf P Q x y * k) - a * (hq P Q x y * k)) + a * wS * (x * k + y * k) = (K * ((1 - a) * gf P Q x y - a * hq P Q x y) + a * wS * (x + y)) * k -/ ring
  have u := stv_sp e z n; have v := stv_sp e y n; clear * - u v E
  --> u : (stv e z n).SP;  v : (stv e y n).SP  ⊢ (long)
  generalize stv e z n = U, stv e y n = V, (∏ i ∈ range n, _ : ℝ) = k at *
  --> U V : Rg;  k : ℝ;  u : U.SP;  v : V.SP  ⊢ (long)
  have := u.d; have := v.d; have := u.s c; have := v.s c
  --> this✝² : 0 < U.d;  this✝¹ : 0 < V.d;  this✝ : 0 < U.s c;  this : 0 < V.s c  ⊢ (long)
  refine (E (x := 1 - X c V / X c U / (1 + X c V / X c U)) (y := X c V / X c U / (1 + X c V / X c U)) (k * (V.d / U.d + V.s c / U.s c)) ?_ ?_).trans (by simp [zz]; ring) <;> simp [zz, X] <;> field_simp; /-> ⊢ V.d * k * U.s c = k * (V.d * U.s c + U.d * V.s c - U.d * V.s c) -/ ring
variable [FF]
lemma mem_Run (h : r < nS) {o} (m : o ∈ Run n r) (l : i < n) (b : Bool) : wk (sz r) (ato b (o i)) = 1 := by
  induction n generalizing r o i with | zero => omega | succ n H
  --> H : ∀ {r i : ℕ}, r < nS → ∀ {o : ℕ → ℕ}, o ∈ Run n r → i < n → wk (sz r) (ato (b = true) (o i)) = 1
  --> m : o ∈ Run (n + 1) r;  l : i < n + 1
  simp only [Run, NX, FM.mem_bind, FM.mem_map, mem_Un] at m
  --> m : ∃ a, (∃ a_1 < 2, ∃ a_2 ∈ PK (rT r) 32, ∃ a_3 ∈ PK (rO (a_2 % 2097152 % 32)) 32768, a_1 + 2 * (a_3 % 2097152) + 4194304 * (a_2 % 2097152 / 32) = a) ∧ ∃ a_1 ∈ Run n (a / 4194304), scons a a_1 = o
  obtain ⟨_, ⟨e, e2, t, a, v, c, rfl⟩, o, m, rfl⟩ := m
  --> e : ℕ;  e2 : e < 2;  t : ℕ;  a : t ∈ PK (rT r) 32;  v : ℕ;  c : v ∈ PK (rO (t % 2097152 % 32)) 32768
  --> m : o ∈ Run n ((e + 2 * (v % 2097152) + 4194304 * (t % 2097152 / 32)) / 4194304)
  --> ⊢ wk (sz r) (ato (b = true) (scons (e + 2 * (v % 2097152) + 4194304 * (t % 2097152 / 32)) o i)) = 1
  have V (x u) : vl x u < 2097152 := by unfold vl; /-> ⊢ (if u = 0 then al x / 2097152 % 2097152 else al x / 4398046511104 % 2097152) < 2097152 -/ split <;> omega
  obtain ⟨x, x1, u, u1, E⟩ := mem_PK _ a; have A := if_one.1 ((F_chain r h).2.1 x x1 u u1); have t1 := E.trans_lt (V ..); rw [← E] at A; rw [Nat.mod_eq_of_lt t1] at c
  --> c : v ∈ PK (rO (t % 32)) 32768;  x : ℕ;  x1 : x < 32;  u : ℕ;  u1 : u < 2;  E : t = vl (rT r + x) u
  --> A : t / 32 < nS ∧ t % 32 < nT ∧ zl (sz (t / 32)) ≤ zl (sz r) ∧ zl (vz (t % 32)) ≤ zl (sz r)
  --> t1 : t < 2097152
  obtain ⟨x, x1, u, u1, E⟩ := mem_PK _ c; have B := (F_virt.2 _ A.2.1).2.2 x x1 u u1; rw [← E] at B
  --> x1✝ : x✝ < 32;  u1✝ : u✝ < 2;  E✝ : t = vl (rT r + x✝) u✝;  x1 : x < 32768
  --> E : v = vl (rO (t % 32) + x) u
  --> B : wk (vz (t % 32)) (v % 32) = 1 ∧ wk (vz (t % 32)) (v / 65536 % 32) = 1
  rw [show _ / 4194304 = t / 32 by omega] at m; simp only [wk, if_one] at B H ⊢
  --> m : o ∈ Run n (t / 32)
  --> B : (lm (v % 32) ≤ 128 * 268435456 + zl (vz (t % 32)) ∧ 128 * 268435456 ≤ lm (v % 32) + zl (vz (t % 32))) ∧ lm (v / 65536 % 32) ≤ 128 * 268435456 + zl (vz (t % 32)) ∧ 128 * 268435456 ≤ lm (v / 65536 % 32) + zl (vz (t % 32))
  --> H : ∀ {r i : ℕ}, r < nS → ∀ {o : ℕ → ℕ}, o ∈ Run n r → i < n → lm (ato (b = true) (o i)) ≤ 128 * 268435456 + zl (sz r) ∧ 128 * 268435456 ≤ lm (ato (b = true) (o i)) + zl (sz r)
  --> ⊢ lm … ≤ 128 * 268435456 + zl (sz r) ∧ 128 * 268435456 ≤ lm (ato (b = true) (scons (e + 2 * (v % 2097152) + 4194304 * (t % 2097152 / 32)) o i)) + zl (sz r)
  obtain _ | i := i <;> simp only [scons]; swap; have := H (i := i) A.1 m (by omega); /-> l : i + 1 < n + 1;  this : lm (ato (b = true) (o i)) ≤ 128 * 268435456 + zl (sz (t / 32)) ∧ 128 * 268435456 ≤ lm (ato (b = true) (o i)) + zl (sz (t / 32))  ⊢ lm (ato (b = true) (o i)) ≤ 128 * 268435456 + zl (sz r) ∧ 128 * 268435456 ≤ lm (ato (b = true) (o i)) + zl (sz r) -/ omega
  --> l : 0 < n + 1
  --> ⊢ lm (ato (b = true) …) ≤ 128 * 268435456 + zl (sz r) ∧ 128 * 268435456 ≤ lm (ato (b = true) …) + zl (sz r)
  rw [show ato _ _ = if b then v / 65536 % 32 else v % 32 by clear * - e2; unfold ato; split <;> omega]; /-> ⊢ lm (if b = true then v / 65536 % 32 else v % 32) ≤ 128 * 268435456 + zl (sz r) ∧ 128 * 268435456 ≤ lm (if b = true then v / 65536 % 32 else v % 32) + zl (sz r) -/ split <;> omega
def Ps (q i t ι : ℕ) (a : ℝ) (r : ℕ) := 2 * Law r fun b => Ce ι (Xv i t a (sz r) b) + X0 q a
lemma TOk.nn (o : TOk q i t g j ι a) (n e z y c) : 0 ≤ plt (phL a (pg (ι + 1)) (1 - pg ι) g j) n e z y c := by
  obtain ⟨A, B, C⟩ := o.pq.bd (sub_nonneg.2 (lgs_lt (lX e y n c - lX e z n c)).le) (lgs_pos (lX e y n c - lX e z n c)).le
  --> A : 0 ≤ gf (pg (ι + 1)) (1 - pg ι) (1 - lgs (lX e y n c - lX e z n c)) (lgs (lX e y n c - lX e z n c))
  --> B : 0 ≤ hq (pg (ι + 1)) (1 - pg ι) (1 - lgs (lX e y n c - lX e z n c)) (lgs (lX e y n c - lX e z n c))
  --> C : gf (pg (ι + 1)) (1 - pg ι) (1 - lgs (lX e y n c - lX e z n c)) (lgs (lX e y n c - lX e z n c)) + hq (pg (ι + 1)) (1 - pg ι) (1 - lgs (lX e y n c - lX e z n c)) (lgs (lX e y n c - lX e z n c)) ≤ 1 - lgs (lX e y n c - lX e z n c) + lgs (lX e y n c - lX e z n c)
  obtain ⟨D, E⟩ := kern_le (pf_mem g) j (log (X c (stv e z n))); obtain ⟨a0, _⟩ := o.a0
  --> D : 0 ≤ kern (pf g) j (log (X c (stv e z n)));  E : kern (pf g) j (log (X c (stv e z n))) ≤ wS
  --> a0 : 0 ≤ a;  right✝ : 0 ≤ 1 - a
  dsimp [plt, phL, ph]; /-> ⊢ 0 ≤ kern (pf g) j (log (X c (stv e z n))) * ((1 - a) * gf (pg (ι + 1)) (1 - pg ι) (1 - lgs (lX e y n c - lX e z n c)) (lgs (lX e y n c - lX e z n c)) - a * hq (pg (ι + 1)) (1 - pg ι) (1 - lgs (lX e y n c - lX e z n c)) (lgs (lX e y n c - lX e z n c))) + a * wS * (1 - lgs (lX e y n c - lX e z n c) + lgs (lX e y n c - lX e z n c)) -/ grw [← A, ← E, show hq _ _ _ _ ≤ 1 from (le_add_of_nonneg_left A).trans (C.trans (by simp))] <;> linarith
lemma TOk.run (o : TOk q i t g j ι a) (h : r < nS) (l : sn r ≤ 70) : 2 * Run (sn r) r (fun w => ∑ σ ∈ range 71 ×ˢ range 71, plw (phL a (pg (ι + 1)) (1 - pg ι) g j) (sn r) σ fun i => ltr (hit σ i) (w i)) ≤
    1.000003 * eU 0 12 ^ (sn r + 1) * Ps q i t ι a r := by
  rw [Ps, mul_left_comm, Law_eq l]; gcongr 2 * ?_; rw [← FM.cmul]; refine FM.mono _ fun w m => ?_
  --> w : ℕ → ℕ;  m : w ∈ Run (sn r) r
  --> ⊢ (∑ σ ∈ range 71 ×ˢ range 71, …) ≤ 1.000003 * eU 0 12 ^ (sn r + 1) * ↑coin fun c => ↑coin fun b => ↑Geo fun g => ↑Geo fun h => ↑(Un (2 ^ 61)) fun u => ↑U63 fun w_1 => ↑(Ce ι) (Xv i t a (sz r) (fin2 (sz r) (sn r) w c (sel (sn r) (fun x => sd (w x)) (zy w) c b g h) u w_1)) + X0 q a
  unfold plw; rw [← FM.sum, ← coin.cmul]; refine FM.mono _ fun c _ => ?_
  --> c : Bool;  x✝ : c ∈ coin  ⊢ (long)
  rw [← FM.sum, ← coin.cmul]; refine FM.mono _ fun b _ => ?_
  --> b : Bool;  x✝ : b ∈ coin  ⊢ (long)
  have E (b i) : sd (ltr b (w i)).1 = sd (w i) ∧ (ltr b (w i)).2.1 * 51380224 + 128 * 268435456 = zy w i := ⟨by simp [sd, ltr], by rw [zy, fy, ltr]⟩
  simp only [E]; rw [← sum_div]
  refine ((div_le_iff₀ ((stv_sp ..).zz ..)).2 ((cf_sum l ..).ge.trans <| plant l (fun i => exp_le_exp.2 ?_) (fun _ => o.nn ..) b)).trans ?_
  --> o : TOk q i✝ t g j ι a  ⊢ ↑(zy w i) / 268435456 - 460 ≤ 60
  · grw [zy, fy, (Nat.mod_lt _ (by simp : 0 < 2048)).le]; /-> ⊢ ↑(2048 * 51380224 + 128 * 268435456) / 268435456 - 460 ≤ 60 -/ norm_num
  refine mul_le_mul_of_nonneg_left (FM.mono _ fun g _ => FM.mono _ fun k _ => ?_) (by have := eU_pos 0 12; /-> this : 0 < eU 0 12  ⊢ 0 ≤ 1.000003 * eU 0 12 ^ (sn r + 1) -/ positivity)
  --> o : TOk q i t g✝ j ι a;  x✝¹ : g ∈ Geo;  k : ℕ;  x✝ : k ∈ Geo  ⊢ (long)
  simp only [FM.add, pr_Un.const, fin2]; unfold zk zy fy; generalize sel _ _ _ _ _ _ _ = σ
  --> σ : ℕ × ℕ  ⊢ (long)
  have B (i l) := if_one.1 (mem_Run (i := i) h m l (hit σ i)); simp only [ltr, ato, hit, decide_eq_true_eq] at B ⊢
  --> B : ∀ i < sn r, lm (if σ.1 = i ∨ σ.2 = i then w i / 131072 % 32 else w i / 2 % 32) ≤ 128 * 268435456 + zl (sz r) ∧ 128 * 268435456 ≤ lm (if σ.1 = i ∨ σ.2 = i then w i / 131072 % 32 else w i / 2 % 32) + zl (sz r)
  --> ⊢ (long)
  exact o.fin1 (F_chain r h).1 l fun i l => by have := B i l; simp only [if_pos l]; omega
variable [Q : Fact (q < 2)]
lemma stw_nonneg : 0 ≤ stw q s n r := by have := Zb_pos (n := q) s; unfold stw; /-> this : 0 < Zb q s  ⊢ 0 ≤ ind (sn r = n ∧ sp r = q ∧ sj r ≤ n * deg q) * (rexp (lz r) * |s| ^ sj r / Zb q s ^ n) -/ positivity
lemma LB_apply (h : u < deg q + 1) (f) : LB q u f = ∑ x ∈ range 2048 ×ˢ range 32, (∑ i ∈ range nC, if cw i ≤ x.1 ∧ x.1 < cw i + 126 then rW q u i x.2 * cg x.1 i else 0) / 2 * f x :=
  FM.on_apply fun x m => div_nonneg (sum_nonneg fun i k => ite_nonneg (mul_nonneg (by linarith [(ok_rW h).1 i k _ (mem_product.1 m).2]) (mul_nonneg (by norm_num) (Gs_nonneg ..))) le_rfl) two_pos.le
lemma LU_eq (f : ℕ → _ → ℝ) : Bz q s (fun u => BB q u (f u)) = LU q s fun x => f x.1 (itm x.2) := by
  simp only [LU, FM.bind_apply, FM.map_apply]; rw [FM.swap]; refine FM.congr _ fun u m => ?_
  --> u : ℕ;  m : u ∈ Bz q s  ⊢ ↑(BB q u) (f u) = ↑(Un 2) fun a => ↑(LB q u) fun a_1 => f u (itm (a, a_1))
  rw [BB, (ok_rW (mem_Bz m)).inp2, ← Un_two]; refine FM.congr' _ fun e => ?_
  --> e : ℕ
  --> ⊢ (∑ i ∈ range nC, ∑ a ∈ range 32, rW q u i a / 2 * ↑(cmpC i) fun y => f u (it2 (sd e) (rexp y, atm1 a))) = ↑(LB q u) fun a => f u (itm (e, a))
  simp only [LB_apply (mem_Bz m), sum_div, sum_mul]; rw [sum_comm (s := _ ×ˢ _)]; simp only [sum_product_right]
  --> ⊢ … = ∑ x ∈ range nC, ∑ x_1 ∈ range 32, ∑ x_2 ∈ range 2048, (if cw x ≤ x_2 ∧ x_2 < cw x + 126 then rW q u x x_1 * cg x_2 x else 0) / 2 * f u (itm (e, x_2, x_1))
  refine sum_congr rfl fun i k => sum_congr rfl fun a _ => ?_
  --> i : ℕ;  k : i ∈ range nC;  a : ℕ;  x✝ : a ∈ range 32
  --> ⊢ (rW q u i a / 2 * …) = ∑ x ∈ range 2048, (if cw i ≤ x ∧ x < cw i + 126 then rW q u i a * cg x i else 0) / 2 * f u (itm (e, x, a))
  have := (F_cw i (mem_range.1 k)).1
  --> this : cw i + 126 ≤ 2048
  rw [← sum_subset (s₁ := Ico (cw i) (cw i + 126)) (fun _ => by simp; omega) fun _ _ h => by simp [if_neg (mt mem_Ico.2 h)], sum_Ico_eq_sum_range, cmpC, dg_apply (by simp)]
  --> ⊢ rW q u i a / 2 * ∑ k ∈ range 126, 49 / 256 * Gs vB (-332 + ↑(cw i) * (49 / 256) + ↑k * (49 / 256) - cA i) * f u (it2 (sd e) (rexp (-332 + ↑(cw i) * (49 / 256) + ↑k * (49 / 256)), atm1 a)) = ∑ k ∈ range (cw i + 126 - cw i), (if cw i ≤ cw i + k ∧ cw i + k < cw i + 126 then rW q u i a * cg (cw i + k) i else 0) / 2 * f u (itm (e, cw i + k, a))
  rw [Nat.add_sub_cancel_left, mul_sum]; refine sum_congr rfl fun k m => ?_
  --> k : ℕ;  m : k ∈ range 126  ⊢ rW q u i a / 2 * (… * …) = …
  rw [if_pos (by simpa using m)]; simp only [itm, eU, cg, show gs = Gs from rfl]; push_cast; /-> ⊢ … = rW q u i a * (49 / 256 * Gs vB (-332 + (↑(cw i) + ↑k) * (49 / 256) - cA i)) / 2 * f u (it2 (sd e) (rexp (((↑(cw i) + ↑k) * 51380224 + 34359738368) / 268435456 - 460), atm1 a)) -/ ring_nf
def VT (q u : ℕ) := FM.on (range nT) fun t => ind (u = vu t) * (ind (vp t = q) * rmx t)
lemma VT_apply (f) : VT q u f = ∑ t ∈ range nT, ind (u = vu t) * (ind (vp t = q) * rmx t) * f t := FM.on_apply fun t m => by have := (F_virt.2 t (mem_range.1 m)).1; /-> this : 0 ≤ rmx t  ⊢ 0 ≤ ind (u = vu t) * (ind (vp t = q) * rmx t) -/ positivity
lemma LB_le (h : u < deg q + 1) (b) {f : _ → ℝ} (p : ∀ x, 0 ≤ f x) : LB q u (fun x => atm1 x.2 b * f x) ≤
    ((VT q u).bind fun t => PK (rO t) 32768) fun v => f (v / 32 % 2048, if b then v / 65536 % 32 else v % 32) := by
  rw [LB_apply h]; refine le_trans (sum_le_sum fun (y, a) m => ?_) (FM.sum_le _ _ _ _ fun _ => p)
  --> x✝ : ℕ × ℕ;  y a : ℕ;  m : (y, a) ∈ range 2048 ×ˢ range 32
  --> ⊢ (∑ i ∈ range nC, if cw i ≤ (y, a).1 ∧ (y, a).1 < cw i + 126 then rW q u i (y, a).2 * cg (y, a).1 i else 0) / 2 * (atm1 (y, a).2 b * f (y, a)) ≤ … fun a_1 => ind ((a_1 / 32 % 2048, if b = true then a_1 / 65536 % 32 else a_1 % 32) = (y, a)) * f (y, a)
  simp at m; rw [FM.mulc, ← mul_assoc, FM.bind_apply, VT_apply]
  --> m : y < 2048 ∧ a < 32
  --> ⊢ … * atm1 (y, a).2 b * f (y, a) ≤ (∑ t ∈ range nT, ind (u = vu t) * (ind (vp t = q) * rmx t) * ↑(PK (rO t) 32768) fun a_1 => …) * f (y, a)
  refine mul_le_mul_of_nonneg_right (Eq.trans_le (by rw [atm1]; ring) ((if_one.1 (F_out y m.1 a m.2 q Q.1 u h) _ b.toNat_lt).trans (sum_le_sum fun t k => ?_))) (p _)
  --> t : ℕ;  k : t ∈ range nT
  --> ⊢ (if vp t = q ∧ vu t = u then rmx t * pO t y (32 ^ b.toNat) (if b.toNat = 0 then a + 32 * y else y + 2048 * a) else 0) ≤ …
  have := (F_virt.2 t (mem_range.1 k)).1
  --> this : 0 ≤ rmx t
  split; swap; /-> h✝ : ¬(vp t = q ∧ vu t = u)  ⊢ 0 ≤ ind (u = vu t) * (ind (vp t = q) * rmx t) * ↑(PK (rO t) 32768) fun a_1 => ind ((a_1 / 32 % 2048, if b = true then a_1 / 65536 % 32 else a_1 % 32) = (y, a)) -/ exact mul_nonneg (by positivity) (FM.nonneg' _ (by simp))
  --> h✝ : vp t = q ∧ vu t = u
  --> ⊢ rmx t * pO t y (32 ^ b.toNat) (if b.toNat = 0 then a + 32 * y else y + 2048 * a) ≤ ind (u = vu t) * (ind (vp t = q) * rmx t) * ↑(PK (rO t) 32768) fun a_1 => ind ((a_1 / 32 % 2048, if b = true then a_1 / 65536 % 32 else a_1 % 32) = (y, a))
  rename_i h; simp only [h, ind_true, one_mul]; grw [pO_le]; gcongr; /-> h : vp t = q ∧ vu t = u;  v : ℕ;  a✝ : v ∈ PK (rO t) 32768  ⊢ ind (v / 32 ^ b.toNat % 65536 = if b.toNat = 0 then a + 32 * y else y + 2048 * a) ≤ ind ((v / 32 % 2048, if b = true then v / 65536 % 32 else v % 32) = (y, a)) -/ exact ind_mono (by cases b <;> simp <;> omega)
lemma SU_le (l : n < 70) (G : ℕ → ℕ × ℕ → ℝ) (p : ∀ J x, 0 ≤ G J x) : (SU q s n fun r => Bz q s fun u => VT q u fun t => G (u + sj r) (r, t)) ≤
    SU q s (n + 1) fun r => PK (rT r) 32 fun v => G (sj r) (v % 2097152 / 32, v % 2097152 % 32) := by
  refine le_trans ?_ (FM.mono _ fun r _ => FM.sum_le _ (range nS ×ˢ range nT) _ _ fun _ => p _)
  --> ⊢ … ≤ ↑(SU q s (n + 1)) fun r => ∑ x ∈ range nS ×ˢ range nT, ↑(PK (rT r) 32) fun a => ind ((a % 2097152 / 32, a % 2097152 % 32) = x) * G (sj r) x
  rw [SU, FM.on_apply fun _ _ => stw_nonneg]; simp only [VT_apply, FM.sum, mul_assoc, FM.ind_mul, sum_product, mul_sum, FM.mulc]
  --> ⊢ ∑ x ∈ range nS, ∑ i ∈ range nT, stw q s n x * ((Bz q s).pt (vu i) * (ind (vp i = q) * (rmx i * G (vu i + sj x) (x, i)))) ≤ ∑ x ∈ range nS, ∑ i ∈ range nT, ↑(SU q s (n + 1)) fun a => (↑(PK (rT a) 32) fun a => ind (… = (x, i))) * G (sj a) (x, i)
  refine sum_le_sum fun r a => sum_le_sum fun t b => ?_
  --> r : ℕ;  a : r ∈ range nS;  t : ℕ;  b : t ∈ range nT
  --> ⊢ stw q s n r * ((Bz q s).pt (vu t) * (ind (vp t = q) * (rmx t * G (vu t + sj r) (r, t)))) ≤ ↑(SU q s (n + 1)) fun a => (↑(PK (rT a) 32) fun a => ind (… = (r, t))) * G (sj a) (r, t)
  have N (k) (_ : k ∈ SU q s (n + 1)) := mul_nonneg ((PK (rT k) 32).nonneg' fun v => ind_nonneg ((v % 2097152 / 32, v % 2097152 % 32) = (r, t))) (p (sj k) (r, t))
  --> N : ∀ k ∈ SU q s (n + 1), 0 ≤ (↑(PK (rT k) 32) fun v => ind ((v % 2097152 / 32, v % 2097152 % 32) = (r, t))) * G (sj k) (r, t)
  by_cases h : vp t = q ∧ sn r = n ∧ sp r = q ∧ sj r ≤ n * deg q; swap
  --> h : ¬(vp t = q ∧ sn r = n ∧ sp r = q ∧ sj r ≤ n * deg q)
  · exact le_trans (by obtain h | h := not_and_or.1 h <;> simp [stw, ind_neg h]) (FM.nonneg _ N)
  --> h : vp t = q ∧ sn r = n ∧ sp r = q ∧ sj r ≤ n * deg q
  rw [mem_range] at a b; obtain ⟨h1, rfl, rfl, h⟩ := h; obtain ⟨-, v, -⟩ := F_virt.2 t b; rw [h1] at v; have := F_virt.1; have := Zb_pos (n := sp r) s; have := p (vu t + sj r) (r, t)
  --> a : r < nS;  b : t < nT;  l : sn r < 70;  Q : Fact (sp r < 2);  h1 : vp t = sp r
  --> N : ∀ k ∈ SU (sp r) s (sn r + 1), …;  h : sj r ≤ sn r * deg (sp r);  v : vu t ≤ deg (sp r)
  --> this✝¹ : nT ≤ 32;  this✝ : 0 < Zb (sp r) s;  this : 0 ≤ G (vu t + sj r) (r, t)
  --> ⊢ stw (sp r) s (sn r) r * ((Bz (sp r) s).pt (vu t) * (ind (vp t = sp r) * (rmx t * G (vu t + sj r) (r, t)))) ≤ ↑(SU (sp r) s (sn r + 1)) …
  obtain ⟨A, B, C, D, E⟩ := if_one.1 ((((F_chain r a).2.2 t b).resolve_left (by omega)).resolve_left (· h1))
  --> A : nx r t < nS;  B : sp (nx r t) = sp r;  C : sn (nx r t) = sn r + 1;  D : sj (nx r t) = vu t + sj r
  --> E : wu (sp r) (vu t) * rmx t * rexp (lz r) ≤ rexp (lz (nx r t)) * prob (rT (nx r t)) 32 1 2097152 (t + 32 * r)
  grw [← pw_eq, FM.mono _ fun v _ => ind_mono (q := (v % 2097152 / 32, v % 2097152 % 32) = (r, t)) ?_] at E; swap; simp; /-> E : … ≤ rexp (lz (nx r t)) * ↑(PK (rT (nx r t)) 32) fun v => ind (v / 1 % 2097152 = t + 32 * r);  v : ℕ;  x✝ : v ∈ PK (rT (nx r t)) 32  ⊢ v % 2097152 = t + 32 * r → v % 2097152 / 32 = r ∧ v % 32 = t -/ omega
  --> E : … ≤ rexp (lz (nx r t)) * ↑(PK (rT (nx r t)) 32) fun v => ind ((v % 2097152 / 32, v % 2097152 % 32) = (r, t))
  refine le_trans ?_ (FM.pt_le _ N (nx r t)); generalize (PK ..).ex _ = w at *
  --> w : ℝ;  E : wu (sp r) (vu t) * rmx t * rexp (lz r) ≤ rexp (lz (nx r t)) * w
  --> ⊢ … ≤ (SU (sp r) s (sn r + 1)).pt (nx r t) * (w * G (sj (nx r t)) (r, t))
  rw [SU, Bz, FM.pt_on, FM.pt_on, max_eq_left stw_nonneg, max_eq_left (bz_nonneg (by simpa))]
  --> ⊢ stw (sp r) s (sn r) r * (ind (vu t ∈ range (deg (sp r) + 1)) * bz (sp r) (vu t) s * …) ≤ ind (nx r t ∈ range nS) * stw (sp r) s (sn r + 1) (nx r t) * (w * G (sj (nx r t)) (r, t))
  simp only [stw, mem_range, A, B, C, D, h, h1, Nat.lt_succ_iff, v, show vu t + sj r ≤ (sn r + 1) * deg (sp r) by linarith, and_self, ind_true, bz_eq]
  --> ⊢ 1 * (rexp (lz r) * |s| ^ sj r / Zb (sp r) s ^ sn r) * (1 * (wu (sp r) (vu t) * |s| ^ vu t / Zb (sp r) s) * (1 * (rmx t * G (vu t + sj r) (r, t)))) ≤ 1 * (1 * (rexp (lz (nx r t)) * |s| ^ (vu t + sj r) / Zb (sp r) s ^ (sn r + 1))) * (w * G (vu t + sj r) (r, t))
  linear_combination |s| ^ (vu t + sj r) / Zb (sp r) s ^ (sn r + 1) * G (vu t + sj r) (r, t) * E
lemma aut_le (l : n ≤ 70) (β : ℕ → Bool) (F : ℕ → (ℕ → Lt) → ℝ) (p : ∀ J x, 0 ≤ F J x) : (Sq (LU q s) n fun x => (∏ i ∈ range n, atm1 (x i).2.2.2 (β i)) * F (∑ i ∈ range n, (x i).1) fun i => (x i).2) ≤
    SU q s n fun r => Run n r fun o => F (sj r) fun i => ltr (β i) (o i) := by
  induction n generalizing β F with
  --> l : 0 ≤ 70
  --> ⊢ (↑(Sq (LU q s) 0) fun x => (∏ i ∈ range 0, atm1 (x i).2.2.2 (β i)) * F (∑ i ∈ range 0, (x i).1) fun i => (x i).2) ≤ ↑(SU q s 0) fun r => ↑(Run 0 r) …
  | zero => exact le_trans (by simp [Sq, Run, SU, FM.pt_on, stw, F_si.2 q Q.1, ltr, ato]; rfl) (FM.pt_le _ (fun _ _ => FM.nonneg' _ fun _ => p ..) (si q))
  | succ n H
  --> H : n ≤ 70 → ∀ (β : ℕ → Bool) (F : ℕ → (ℕ → Lt) → ℝ), (∀ (J : ℕ) (x : ℕ → Lt), 0 ≤ F J x) → (↑(Sq (LU q s) n) fun x => (∏ i ∈ range n, atm1 (x i).2.2.2 (β i)) * F (∑ i ∈ range n, (x i).1) fun i => (x i).2) ≤ ↑(SU q s n) fun r => ↑(Run n r) fun o => F (sj r) fun i => ltr (β i) (o i)
  --> l : n + 1 ≤ 70
  --> ⊢ (↑(Sq (LU q s) (n + 1)) fun x => (∏ i ∈ range (n + 1), atm1 (x i).2.2.2 (β i)) * F (∑ i ∈ range (n + 1), (x i).1) fun i => (x i).2) ≤ ↑(SU q s (n + 1)) fun r => ↑(Run (n + 1) r) …
  let G (J x r) := Run n r fun o => F J (scons x fun i => ltr (β (i + 1)) (o i))
  have G0 (J x r) : 0 ≤ G J x r := FM.nonneg' _ fun _ => p ..
  trans LU q s fun x => atm1 x.2.2.2 (β 0) * SU q s n fun r => G (x.1 + sj r) x.2 r
  --> ⊢ … ≤ ↑(LU q s) fun x => atm1 x.2.2.2 (β 0) * ↑(SU q s n) fun r => G (x.1 + sj r) x.2 r
  · rw [Sq_succ]; refine FM.mono _ fun x _ => le_trans ?_ (mul_le_mul_of_nonneg_left (H (by omega) (β <| · + 1) (fun J y => F (Prod.fst x + J) (scons (Prod.snd x) y)) fun _ _ => p ..) (atm1_pos ..).le)
    --> x : ℕ × Lt;  x✝ : x ∈ LU q s
    --> ⊢ (↑(Sq (LU q s) n) fun x_1 => (∏ i ∈ range (n + 1), atm1 (scons x x_1 i).2.2.2 (β i)) * F (∑ i ∈ range (n + 1), (scons x x_1 i).1) fun i => (scons x x_1 i).2) ≤ atm1 x.2.2.2 (β 0) * ↑(Sq (LU q s) n) fun x_1 => (∏ i ∈ range n, atm1 (x_1 i).2.2.2 (β (i + 1))) * F (x.1 + ∑ i ∈ range n, (x_1 i).1) (scons x.2 fun i => (x_1 i).2)
    rw [← FM.cmul]; refine FM.mono _ fun y _ => le_of_eq ?_
    --> y : ℕ → ℕ × Lt;  x✝ : y ∈ Sq (LU q s) n
    --> ⊢ ((∏ i ∈ range (n + 1), atm1 (scons x y i).2.2.2 (β i)) * F (∑ i ∈ range (n + 1), (scons x y i).1) fun i => (scons x y i).2) = atm1 x.2.2.2 (β 0) * ((∏ i ∈ range n, atm1 (y i).2.2.2 (β (i + 1))) * F (x.1 + ∑ i ∈ range n, (y i).1) (scons x.2 fun i => (y i).2))
    simp only [FM.pure_apply, prod_range_succ', sum_range_succ', ← mul_assoc]; /-> ⊢ ((∏ k ∈ range n, atm1 (scons x y (k + 1)).2.2.2 (β (k + 1))) * atm1 (scons x y 0).2.2.2 (β 0) * F (∑ k ∈ range n, (scons x y (k + 1)).1 + (scons x y 0).1) fun i => (scons x y i).2) = (atm1 x.2.2.2 (β 0) * ∏ i ∈ range n, atm1 (y i).2.2.2 (β (i + 1))) * … -/ exact congrArg₂ _ (mul_comm ..) (congrArg₂ _ (add_comm ..) (funext (·.rec rfl fun _ _ => rfl)))
  --> ⊢ (↑(LU q s) fun x => atm1 x.2.2.2 (β 0) * ↑(SU q s n) fun r => G (x.1 + sj r) x.2 r) ≤ …
  simp only [Run, NX, LU, FM.bind_apply, FM.map_apply, ← FM.cmul, FM.swap _ (Un 2), FM.swap (LB ..), FM.swap (Bz ..)]; refine FM.mono _ fun e m => ?_
  --> e : ℕ;  m : e ∈ Un 2
  --> ⊢ (↑(SU q s n) fun b => ↑(Bz q s) fun a => ↑(LB q a) fun a_1 => atm1 a_1.2 (β 0) * G (a + sj b) (e, a_1) b) ≤ ↑(SU q s (n + 1)) fun a => ↑(PK (rT a) 32) fun a_1 => ↑(PK (rO (a_1 % 2097152 % 32)) 32768) fun a_2 => ↑(Run n ((e + 2 * (a_2 % 2097152) + 4194304 * (a_1 % 2097152 / 32)) / 4194304)) fun a_3 => F (sj a) fun i => ltr (β i) (scons (e + 2 * (a_2 % 2097152) + 4194304 * (a_1 % 2097152 / 32)) a_3 i)
  refine (FM.mono _ fun r _ => FM.mono _ fun u k => LB_le (mem_Bz k) _ fun _ => G0 ..).trans ((SU_le l (fun J x => PK (rO x.2) 32768 fun v => G J (e, v / 32 % 2048, if β 0 then v / 65536 % 32 else v % 32) x.1)
    fun _ _ => FM.nonneg' _ fun _ => G0 ..).trans (FM.mono _ fun r _ => FM.mono _ fun t _ => FM.mono _ fun v _ => le_of_eq ?_))
  --> r : ℕ;  x✝² : r ∈ SU q s (n + 1);  t : ℕ;  x✝¹ : t ∈ PK (rT r) 32;  v : ℕ
  --> x✝ : v ∈ PK (rO (t % 2097152 / 32, t % 2097152 % 32).2) 32768
  --> ⊢ G (sj r) (e, v / 32 % 2048, if β 0 = true then v / 65536 % 32 else v % 32) (t % 2097152 / 32, t % 2097152 % 32).1 = ↑(Run n ((e + 2 * (v % 2097152) + 4194304 * (t % 2097152 / 32)) / 4194304)) fun a => F (sj r) fun i => ltr (β i) (scons (e + 2 * (v % 2097152) + 4194304 * (t % 2097152 / 32)) a i)
  rw [mem_Un] at m; rw [show _ / 4194304 = t % 2097152 / 32 by omega]
  --> m : e < 2  ⊢ … = ↑(Run n (t % 2097152 / 32)) …
  refine FM.congr' _ fun o => congrArg _ (funext (·.rec ?_ fun _ _ => rfl))
  --> o : ℕ → ℕ
  --> ⊢ scons … (fun i => ltr (β (i + 1)) (o i)) Nat.zero = ltr (β Nat.zero) (scons … o Nat.zero)
  simp only [scons, ltr, ato, Prod.mk.injEq, Nat.zero_eq]; /-> ⊢ e = … % 2 ∧ v / 32 % 2048 = (e + 2 * (v % 2097152) + 4194304 * (t % 2097152 / 32)) / 64 % 2048 ∧ (if β 0 = true then v / 65536 % 32 else v % 32) = if β 0 = true then (e + 2 * (v % 2097152) + 4194304 * (t % 2097152 / 32)) / 131072 % 32 else (e + 2 * (v % 2097152) + 4194304 * (t % 2097152 / 32)) / 2 % 32 -/ refine ⟨?_, ?_, by split <;> omega⟩ <;> omega
lemma outp_eq (A f) : outp A f = A fun g => outp (.pure g) f := FM.swap ..
lemma BB_le (l : n ≤ 70) {a w : ℕ → ℝ} (o : ∀ J, TOk q i t g j ι (a J)) (p : ∀ J, 0 ≤ w J) :
    (Sq (Bz q s) n fun u => w (∑ i ∈ range n, u i) * outp (∏ i ∈ range n, BB q (u i)) (phL (a (∑ i ∈ range n, u i)) (pg (ι + 1)) (1 - pg ι) g j)) ≤
    SU q s n fun r => w (sj r) * (1.000003 * eU 0 12 ^ (n + 1) * Ps q i t ι (a (sj r)) r) := by
  have A (n) (F : ℕ → _ → ℝ) : (Sq (Bz q s) n fun u => (∏ i ∈ range n, BB q (u i)) (F (∑ i ∈ range n, u i))) = Sq (LU q s) n fun x => F (∑ i ∈ range n, (x i).1) (∏ i ∈ range n, itm (x i).2) := by
    induction n generalizing F with | zero => simp [Sq] | succ n H
    --> H : ∀ (F : ℕ → Rg × Rg → ℝ), (↑(Sq (Bz q s) n) fun u => ↑(∏ i ∈ range n, BB q (u i)) (F (∑ i ∈ range n, u i))) = ↑(Sq (LU q s) n) fun x => F (∑ i ∈ range n, (x i).1) (∏ i ∈ range n, itm (x i).2)
    --> ⊢ (↑(Sq (Bz q s) (n + 1)) fun u => ↑(∏ i ∈ range (n + 1), BB q (u i)) (F (∑ i ∈ range (n + 1), u i))) = ↑(Sq (LU q s) (n + 1)) fun x => F (∑ i ∈ range (n + 1), (x i).1) (∏ i ∈ range (n + 1), itm (x i).2)
    simp only [Sq_succ, prod_range_succ', sum_range_succ', scons, FM.mul_apply]
    --> ⊢ (↑(Bz q s) fun a => ↑(Sq (Bz q s) n) fun x => ↑(∏ k ∈ range n, BB q (x k)) fun a_1 => ↑(BB q a) fun b => F (∑ k ∈ range n, x k + a) (a_1 * b)) = ↑(LU q s) fun a => ↑(Sq (LU q s) n) fun x => F (∑ k ∈ range n, (x k).1 + a.1) ((∏ k ∈ range n, itm (x k).2) * itm a.2)
    exact (FM.congr' _ fun u => (H fun J v => BB q u fun w => F (J + u) (v * w)).trans (FM.swap ..)).trans (LU_eq _)
  simp only [outp_eq (∏ _ ∈ _, _), ← (∏ _ ∈ _, _ : FM _).cmul]
  --> ⊢ (↑(Sq (Bz q s) n) fun u => ↑(∏ i ∈ range n, BB q (u i)) fun a_1 => w (∑ i ∈ range n, u i) * ↑(outp (FM.pure a_1)) …) ≤ …
  rw [A n fun J v => w J * outp (.pure v) (phL (a J) _ _ g j)]
  --> ⊢ (↑(Sq (LU q s) n) fun x => w (∑ i ∈ range n, (x i).1) * ↑(outp (FM.pure (∏ i ∈ range n, itm (x i).2))) (phL (a (∑ i ∈ range n, (x i).1)) (pg (ι + 1)) (1 - pg ι) g j)) ≤ …
  have B := sum_le_sum fun σ (_ : σ ∈ range 71 ×ˢ range 71) => aut_le (q := q) (s := s) l (hit σ) (fun J x => w J * (2 * plw (phL (a J) (pg (ι + 1)) (1 - pg ι) g j) n σ x)) fun J x =>
    mul_nonneg (p _) (mul_nonneg two_pos.le (FM.nonneg' _ fun _ => FM.nonneg' _ fun _ => div_nonneg (mul_nonneg (FM.pt_nonneg ..) ((o J).nn ..)) ((stv_sp ..).zz ..).le))
  --> B : (∑ i ∈ range 71 ×ˢ range 71, ↑(Sq (LU q s) n) fun x => (∏ i_1 ∈ range n, atm1 (x i_1).2.2.2 (hit i i_1)) * (w (∑ i ∈ range n, (x i).1) * (2 * plw (phL (a (∑ i ∈ range n, (x i).1)) (pg (ι + 1)) (1 - pg ι) g j) n i fun i => (x i).2))) ≤ ∑ i ∈ range 71 ×ˢ range 71, ↑(SU q s n) fun r => ↑(Run n r) fun o => w (sj r) * (2 * plw (phL (a (sj r)) (pg (ι + 1)) (1 - pg ι) g j) n i fun i_1 => ltr (hit i i_1) (o i_1))
  simp only [← FM.sum, mul_left_comm (∏ _ ∈ _, _), ← mul_sum, FM.cmul] at B; simp only [phL_eq l]
  --> ⊢ (↑(Sq (LU q s) n) fun x => w (∑ i ∈ range n, (x i).1) * (2 * ∑ σ ∈ range 71 ×ˢ range 71, (∏ i ∈ range n, atm1 (x i).2.2.2 (hit σ i)) * plw … n σ fun i => (x i).2)) ≤ …
  refine B.trans (FM.mono _ fun r m => ?_)
  --> r : ℕ;  m : r ∈ SU q s n
  --> ⊢ w (sj r) * (2 * ↑(Run n r) fun a_1 => ∑ i ∈ range 71 ×ˢ range 71, plw (phL (a (sj r)) (pg (ι + 1)) (1 - pg ι) g j) n i fun i_1 => ltr (hit i i_1) (a_1 i_1)) ≤ …
  obtain ⟨a, b⟩ := FM.mem_on.1 m; obtain rfl : sn r = n := by by_contra h; simp [stw, h] at b
  --> o : ∀ (J : ℕ), TOk q i t g j ι (a✝ J);  a : r ∈ range nS
  --> ⊢ w (sj r) * (2 * ↑(Run (sn r) r) fun a => ∑ i ∈ range 71 ×ˢ range 71, plw (phL (a✝ (sj r)) (pg (ι + 1)) (1 - pg ι) g j) (sn r) i fun i_1 => ltr (hit i i_1) (a i_1)) ≤ w (sj r) * (1.000003 * eU 0 12 ^ (sn r + 1) * Ps q i t ι (a✝ (sj r)) r)
  exact mul_le_mul_of_nonneg_left ((o _).run (mem_range.1 a) l) (p _)

end
end

section -- U.Mix


/-! Summing over the number of inputs and their total degree. -/
noncomputable section
open Finset Real Numerics Rg
attribute [local irreducible] FM.pi FM.on Finset.range Law
variable {q n K r i t g j ι : ℕ} {s p : ℝ} {a : ℕ → ℝ}
def DK (q s n) := (Sq (Bz q s) n).map fun u => ∑ i ∈ range n, u i
lemma DK_zero (f) : DK q s 0 f = f 0 := by simp [DK, Sq]
lemma DK_succ (f) : DK q s (n + 1) f = Bz q s fun u => DK q s n (f <| · + u) := by simp [DK, Sq, sum_range_succ', scons]
lemma DK_add (m f) : DK q s (m + n) f = DK q s n fun a => DK q s m (f <| · + a) := by
  induction n generalizing f <;> simp [DK_zero, ← add_assoc, DK_succ, *]
lemma mem_DK (h : K ∈ DK q s n) : K ≤ n * deg q := by
  induction n generalizing K with | zero => simpa [DK, Sq, eq_comm] using h | succ n H
  --> H : ∀ {K : ℕ}, K ∈ DK q s n → K ≤ n * deg q;  h : K ∈ DK q s (n + 1)  ⊢ K ≤ (n + 1) * deg q
  obtain ⟨u, m, k, l, rfl⟩ : ∃ u ∈ Bz q s, ∃ k ∈ DK q s n, k + u = K := by simp only [← FM.mem_map, ← FM.mem_bind]; /-> ⊢ K ∈ (Bz q s).bind fun a => (DK q s n).map fun a_1 => a_1 + a -/ exact lt_of_lt_of_eq h (DK_succ _)
  --> ⊢ k + u ≤ (n + 1) * deg q
  linarith [H l, mem_Bz m]
section
variable [FF] [Q : Fact (q < 2)]
lemma pr_DK : (DK q s n).Pr := (pr_Sq pr_Bz _).map _
lemma DK_pt : (DK q s n).pt K = ch q n K * (|s| ^ K / Zb q s ^ n) := by
  induction n generalizing K with | zero => rw [ch]; cases K <;> simp [FM.pt, DK_zero] | succ n H
  --> H : ∀ {K : ℕ}, (DK q s n).pt K = ch q n K * (|s| ^ K / Zb q s ^ n)
  --> ⊢ (DK q s (n + 1)).pt K = ch q (n + 1) K * (|s| ^ K / Zb q s ^ (n + 1))
  rw [ch, if_neg (by simp), FM.pt, DK_succ, Bz_apply, sum_mul]; refine sum_congr rfl fun u _ => ?_
  --> u : ℕ;  x✝ : u ∈ range (deg q + 1)
  --> ⊢ (bz q u s * ↑(DK q s n) fun x => ind (x + u = K)) = (if u ≤ K then wu q u * ch q (n + 1 - 1) (K - u) else 0) * (|s| ^ K / Zb q s ^ (n + 1))
  split; swap; /-> h✝ : ¬u ≤ K  ⊢ (bz q u s * ↑(DK q s n) fun x => ind (x + u = K)) = 0 * (|s| ^ K / Zb q s ^ (n + 1)) -/ simp [show ∀ x, x + u ≠ K by omega]
  --> h✝ : u ≤ K  ⊢ … = wu q u * ch q (n + 1 - 1) (K - u) * (|s| ^ K / Zb q s ^ (n + 1))
  obtain ⟨K, rfl⟩ := Nat.exists_eq_add_of_le' ‹_›; simp [← FM.pt.eq_1, H, bz_eq]; /-> h✝ : u ≤ K + u  ⊢ wu q u * |s| ^ u / Zb q s * (ch q n K * (|s| ^ K / Zb q s ^ n)) = wu q u * ch q n K * (|s| ^ (K + u) / Zb q s ^ (n + 1)) -/ ring
lemma ch_pos (n K) : 0 ≤ ch q n K ∧ (K ≤ n * deg q → 0 < ch q n K) := by
  induction n generalizing K with | zero => rw [ch]; cases K <;> simp | succ n H
  --> H : ∀ (K : ℕ), 0 ≤ ch q n K ∧ (K ≤ n * deg q → 0 < ch q n K)
  --> ⊢ 0 ≤ ch q (n + 1) K ∧ (K ≤ (n + 1) * deg q → 0 < ch q (n + 1) K)
  have A (u m) := ite_nonneg (p := u ≤ K) (mul_nonneg (wu_pos (n := q) (u := u) (mem_range.1 m)).le (H (K - u)).1) le_rfl
  --> A : ∀ u ∈ range (deg q + 1), 0 ≤ if u ≤ K then wu q u * ch q n (K - u) else 0
  rw [ch, if_neg (by simp)]; refine ⟨sum_nonneg A, fun h => sum_pos' A ⟨min K (deg q), by simp, ?_⟩⟩
  --> h : K ≤ (n + 1) * deg q
  --> ⊢ 0 < if min K (deg q) ≤ K then wu q (min K (deg q)) * ch q (n + 1 - 1) (K - min K (deg q)) else 0
  rw [if_pos (by simp)]; /-> ⊢ 0 < wu q (min K (deg q)) * ch q (n + 1 - 1) (K - min K (deg q)) -/ exact mul_pos (wu_pos (by omega)) ((H _).2 (by grind))
lemma DK_apply (f) : DK q s n f = ∑ K ∈ range (n * deg q + 1), ch q n K * (|s| ^ K / Zb q s ^ n) * f K := by
  simp only [← DK_pt]; /-> ⊢ ↑(DK q s n) f = ∑ x ∈ range (n * deg q + 1), (DK q s n).pt x * f x -/ exact FM.eq_sum_of _ _ fun _ m => mem_range_succ_iff.2 (mem_DK m)
lemma Po_pos (n) : 0 < Po n := by unfold Po; /-> ⊢ 0 < rexp (1e-11 - 2 * cmass) * 2 ^ n / ↑n.factorial -/ positivity
lemma ww_nonneg (K r) : 0 ≤ ww q K r := ite_nonneg (div_nonneg (mul_nonneg (mul_pos (mul_pos (Po_pos _) (by positivity)) (exp_pos _)).le (ch_pos ..).1) (ch_pos ..).1) le_rfl
lemma ww_le (l : n ≤ 70) {f : ℕ → ℝ} (p : ∀ K, 0 ≤ f K) : Po n * (stw q s n r * (1.000003 * eU 0 12 ^ (n + 1) * DK q s (70 - n) (f <| · + sj r))) ≤ ind (sn r = n) * DK q s 70 fun K => ww q K r * f K := by
  have N (K) := mul_nonneg (ww_nonneg (q := q) K r) (p K)
  --> N : ∀ (K : ℕ), 0 ≤ ww q K r * f K
  rw [stw, ind_eq]; split; swap; /-> h✝ : ¬(sn r = n ∧ sp r = q ∧ sj r ≤ n * deg q)  ⊢ Po n * (0 * (rexp (lz r) * |s| ^ sj r / Zb q s ^ n) * …) ≤ … -/ simpa using mul_nonneg (ind_nonneg _) (FM.nonneg' _ N)
  --> h✝ : sn r = n ∧ sp r = q ∧ sj r ≤ n * deg q
  --> ⊢ Po n * (1 * (rexp (lz r) * |s| ^ sj r / Zb q s ^ n) * …) ≤ …
  obtain ⟨rfl, h, k⟩ := ‹_ ∧ _›; rw [ind_pos rfl, one_mul, one_mul]
  --> l : sn r ≤ 70;  h✝ : sn r = sn r ∧ sp r = q ∧ sj r ≤ sn r * deg q;  h : sp r = q
  --> k : sj r ≤ sn r * deg q
  --> ⊢ Po (sn r) * (rexp (lz r) * |s| ^ sj r / Zb q s ^ sn r * (1.000003 * eU 0 12 ^ (sn r + 1) * ↑(DK q s (70 - sn r)) fun x => f (x + sj r))) ≤ …
  refine le_trans ?_ (FM.sum_le _ ((range ((70 - sn r) * deg q + 1)).map (addRightEmbedding (sj r))) (·) _ fun _ => N)
  --> ⊢ … ≤ ∑ x ∈ map (addRightEmbedding (sj r)) (range ((70 - sn r) * deg q + 1)), ↑(DK q s 70) fun a => ind (a = x) * (ww q x r * f x)
  rw [DK_apply]; simp only [FM.mulc, ← FM.pt.eq_1, DK_pt, sum_map, mul_sum, addRightEmbedding_apply]; refine sum_le_sum fun K m => le_of_eq ?_
  --> K : ℕ;  m : K ∈ range ((70 - sn r) * deg q + 1)
  --> ⊢ Po (sn r) * (… * (1.000003 * eU 0 12 ^ (sn r + 1) * (ch q (70 - sn r) K * (|s| ^ K / Zb q s ^ (70 - sn r)) * f (K + sj r)))) = ch q 70 (K + sj r) * (|s| ^ (K + sj r) / Zb q s ^ 70) * (ww q (K + sj r) r * f (K + sj r))
  have := (ch_pos (q := q) 70 (K + sj r)).2 (by nlinarith [mem_range.1 m, Nat.sub_add_cancel l]); have := Zb_pos (n := q) s
  --> this✝ : 0 < ch q 70 (K + sj r);  this : 0 < Zb q s
  rw [ww, if_pos (by omega), sw, ← pow_sub_mul_pow (Zb q s) l, eU, ← exp_nat_mul, Nat.add_sub_cancel]; push_cast; field_simp; /-> ⊢ Po (sn r) * |s| ^ sj r * rexp ((↑(sn r) + 1) * (12 - 268435456 * 0) / 268435456) * ch q (70 - sn r) K * |s| ^ K * f (K + sj r) = Po (sn r) * ch q (70 - sn r) K * f (K + sj r) * |s| ^ (K + sj r) * rexp ((↑(sn r) + 1) * 12 / 268435456) -/ ring_nf
def nz0 (K : ℕ) := ind (K ≠ 0)
lemma DK_nz : DK q s n nz0 ≤ n * DK q s 70 nz0 := by
  have A (K u) : nz0 u ≤ nz0 (K + u) ∧ nz0 (K + u) ≤ nz0 K + nz0 u := by grind [nz0, ind]
  have : Bz q s nz0 ≤ DK q s 70 nz0 := (FM.mono _ fun _ _ => pr_DK.ge fun _ _ => (A ..).1).trans (DK_succ _).ge
  grw [← this]; induction n with | zero => simp [DK_zero, nz0] | succ n H
  --> H : ↑(DK q s n) nz0 ≤ ↑n * ↑(Bz q s) nz0  ⊢ ↑(DK q s (n + 1)) nz0 ≤ ↑(n + 1) * ↑(Bz q s) nz0
  grw [DK_succ, (Bz q s).mono fun u _ => pr_DK.le_add fun K _ => (A K u).2, FM.add, pr_Bz.const, H]; /-> ⊢ ↑n * ↑(Bz q s) nz0 + ↑(Bz q s) nz0 ≤ ↑(n + 1) * ↑(Bz q s) nz0 -/ simp [add_mul]
lemma TOk.Ps {a} (o : TOk q i t g j ι a) (h : r < nS) : 0 ≤ Ps q i t ι a r := mul_nonneg two_pos.le (FM.nonneg' _ fun b => by
  --> ⊢ 0 ≤ ↑(Ce ι) (Xv i t a (sz r) b) + X0 q a
  grw [← (pr_Ce o.lt.2).ge fun c m => (Xv_mem o.a0 (F_chain r h).1 (mem_Ce o.lt.2 c m) i t b).1, X0]; /-> ⊢ 0 ≤ -(a * wS) + (a * (wS + ↑(1 - q) * 5e-6) + 5e-11) -/ linarith [mul_nonneg o.a0.1 (1 - q).cast_nonneg])
end
variable [Par]
def bnw (n : ℕ) := NV.choose n * (2 / NV) ^ n * (1 - 2 / NV * (lamK KK).mass) ^ (NV - n)
lemma bnw_nonneg (n) : 0 ≤ bnw n := by have := z_nonneg; unfold bnw; /-> this : 0 ≤ 1 - 2 / ↑NV * (lamK KK).mass  ⊢ 0 ≤ ↑(NV.choose n) * (2 / ↑NV) ^ n * (1 - 2 / ↑NV * (lamK KK).mass) ^ (NV - n) -/ positivity
def BN := FM.on (range (NV + 1)) bnw
lemma BN_eq {M : Type} [CommMonoid M] {A B : FM M} (h : ∀ f, B f = 2 / NV * A f + (1 - 2 / NV * (lamK KK).mass) * f 1) : B ^ NV = BN.bind (A ^ ·) := FM.ext fun f => by
  --> ⊢ ↑(B ^ NV) f = ↑(BN.bind fun x => A ^ x) f
  have p : (0 : ℝ) ≤ 2 / NV := by positivity
  rw [show B = (2 / NV : ℝ) • A + (1 - 2 / NV * (lamK KK).mass) • 1 by ext; simp [h, FM.smul_apply p, FM.smul_apply z_nonneg], add_pow, BN, FM.bind_apply, FM.on_apply fun _ _ => bnw_nonneg _]
  --> ⊢ ↑(∑ m ∈ range (NV + 1), ((2 / ↑NV) • A) ^ m * ((1 - 2 / ↑NV * (lamK KK).mass) • 1) ^ (NV - m) * ↑(NV.choose m)) f = ∑ a ∈ range (NV + 1), bnw a * ↑(A ^ a) f
  simp only [FM.sum_apply, FM.natCast_mul_apply]; /-> ⊢ ∑ x ∈ range (NV + 1), ↑(NV.choose x) * ↑(((2 / ↑NV) • A) ^ x * … ^ (NV - x)) f = … -/ simp [FM.mul_apply, FM.smul_pow_apply p, FM.smul_pow_apply z_nonneg, FM.cmul, bnw, mul_assoc]
lemma nuX_BN (f) : nuX f = BN fun n => outX (NI cm ^ n) f := by
  refine (cxs_st fun c v => f (X c v)).trans ?_
  --> ⊢ (↑coin fun b => ↑(sls.map itS ^ NV) fun v => f (X b (DM * v))) = ↑BN fun n => ↑(outX (NI cm ^ n)) f
  rw [BN_eq (A := NI cm) fun f => ?_]; /-> ⊢ (↑coin fun b => ↑(BN.bind fun x => NI cm ^ x) fun v => f (X b (DM * v))) = ↑BN fun n => ↑(outX (NI cm ^ n)) f -/ exact FM.swap coin BN _
  --> f : Rg → ℝ  ⊢ ↑(sls.map itS) f = 2 / ↑NV * ↑(NI cm) f + (1 - 2 / ↑NV * (lamK KK).mass) * f 1
  simp only [sls, FM.map_apply, FM.prod_apply, lamb_apply, FM.add, FM.cmul, itS, it_one, pr_coin.const]; /-> ⊢ (2 / ↑NV * ↑coin fun a => ↑(lamK KK) fun x => f (it a 1 (rexp x))) + … = 2 / ↑NV * ↑(NI cm) f + (1 - 2 / ↑NV * (lamK KK).mass) * f 1 -/ rfl
lemma bnw_le (l : n ≤ 71) : bnw n ≤ Po n := by
  have A : cmass * (1 - eT) ≤ (lamK KK).mass := by
    rw [lamK, FM.mass, Lev.lam_apply, cmass, sum_mul]; /-> ⊢ ∑ i ∈ range nC, cm i * (1 - eT) ≤ ∑ i ∈ range nC, cm i * ↑(dg vB (-332) (1 / ↑KK) (392 * KK) (cA i)) fun x => 1 -/ exact sum_le_sum fun i m => mul_le_mul_of_nonneg_left (kok.latOK.fine.mass_ge (kok.latOK.cover m)) (F_comp i (mem_range.1 m)).1
  have := z_nonneg; have := NV_pos; rify at l
  --> this✝ : 0 ≤ 1 - 2 / ↑NV * (lamK KK).mass;  this : 0 < ↑NV;  l : ↑n ≤ 71
  grw [bnw, Nat.choose_le_pow_div, one_sub_le_exp_neg, ← exp_nat_mul, exp_le_exp.2 (_ : _ ≤ 1e-11 - 2 * cmass), Po, div_pow]; field_simp; rfl
  --> ⊢ ↑(NV - n) * -(2 / ↑NV * (lamK KK).mass) ≤ 1e-11 - 2 * cmass
  rw [Nat.cast_sub (by rify; linarith [NV_eq]), NV_eq]; /-> ⊢ (10 ^ 26 - ↑n) * -(2 / 10 ^ 26 * (lamK KK).mass) ≤ 1e-11 - 2 * cmass -/ nlinarith [F_con.2.2.1, F_con.2.2.2.2.1, cmass_nonneg, kok.mass, (lamK KK).mass_nonneg]
lemma BN_le {f F : ℕ → ℝ} {c} (c0 : 0 ≤ c) (p : ∀ n, 0 ≤ F n) (h : ∀ n ≤ 70, f n ≤ F n) (k : ∀ n, f n ≤ (n + 2) * mC ^ n * c) : BN f ≤ ∑ n ∈ range 71, Po n * F n + 150 * (Po 71 * mC ^ 71) * c := by
  have := mC_pos
  --> this : 0 < mC
  have A (N) (l : 71 ≤ N) : ∑ n ∈ range N, bnw n * f n + 2 * bnw N * ((N + 2) * mC ^ N * c) ≤ ∑ n ∈ range 71, Po n * F n + 150 * (Po 71 * mC ^ 71) * c := by
    induction N, l using Nat.le_induction with
    | base =>
      --> ⊢ ∑ n ∈ range 71, bnw n * f n + 2 * bnw 71 * ((↑71 + 2) * mC ^ 71 * c) ≤ …
      refine add_le_add (sum_le_sum fun n m => ?_) (by have := Po_pos 71; grw [bnw_le le_rfl, show (71 : ℕ) + (2 : ℝ) ≤ 75 by norm_num]; /-> this : 0 < Po 71  ⊢ 2 * Po 71 * (75 * mC ^ 71 * c) ≤ 150 * (Po 71 * mC ^ 71) * c -/ linarith)
      --> n : ℕ;  m : n ∈ range 71  ⊢ bnw n * f n ≤ Po n * F n
      have := bnw_nonneg n; have := p n; /-> this✝ : 0 ≤ bnw n;  this : 0 ≤ F n -/ grw [h n (mem_range_succ_iff.1 m), bnw_le (mem_range.1 m).le]
    | succ n l H =>
      --> n : ℕ;  l : 71 ≤ n
      --> H : ∑ n ∈ range n, bnw n * f n + 2 * bnw n * ((↑n + 2) * mC ^ n * c) ≤ ∑ n ∈ range 71, Po n * F n + 150 * (Po 71 * mC ^ 71) * c
      --> ⊢ ∑ n ∈ range (n + 1), bnw n * f n + 2 * bnw (n + 1) * ((↑(n + 1) + 2) * mC ^ (n + 1) * c) ≤ …
      have b := bnw_nonneg n; rify at l
      --> b : 0 ≤ bnw n;  l : 71 ≤ ↑n
      have B : bnw (n + 1) * (n + 1) ≤ 2.1 * bnw n := by
        obtain h | h := le_or_gt NV n; rw [bnw, Nat.choose_eq_zero_of_lt (by omega)]; simp; /-> h : NV ≤ n  ⊢ 0 ≤ 2.1 * bnw n -/ positivity
        --> h : n < NV
        have E := (NV.choose_succ_right_eq n).trans_le (Nat.mul_le_mul_left _ (NV.sub_le n)); rify at E
        --> E : ↑(NV.choose (n + 1)) * (↑n + 1) ≤ ↑(NV.choose n) * ↑NV
        have Z : 0.99 ≤ 1 - 2 / NV * (lamK KK).mass := by rw [NV_eq]; /-> ⊢ 0.99 ≤ 1 - 2 / 10 ^ 26 * (lamK KK).mass -/ linarith [kok.mass]
        rw [bnw, bnw, show NV - n = NV - (n + 1) + 1 by omega]; generalize 1 - _ * (lamK KK).mass = z at *; rw [NV_eq] at *
        --> E : ↑(NV.choose (n + 1)) * (↑n + 1) ≤ ↑(NV.choose n) * 10 ^ 26;  z : ℝ;  Z : 0.99 ≤ z
        --> ⊢ ↑(NV.choose (n + 1)) * (2 / 10 ^ 26) ^ (n + 1) * z ^ (NV - (n + 1)) * (↑n + 1) ≤ 2.1 * (↑(NV.choose n) * (2 / 10 ^ 26) ^ n * z ^ (NV - (n + 1) + 1))
        linear_combination (2 / 10 ^ 26) ^ (n + 1) * z ^ (NV - (n + 1)) * E + NV.choose n * (2 / 10 ^ 26) ^ n * z ^ (NV - (n + 1)) * (by linarith : 2 ≤ 2.1 * z)
      have C : 2 * bnw (n + 1) * (n + 3) * mC ≤ bnw n * (n + 2) := by have := bnw_nonneg (n + 1); grw [mC, F_con.2.2.1]; /-> this : 0 ≤ bnw (n + 1)  ⊢ 2 * bnw (n + 1) * (↑n + 3) * (14 + 51e-3) ≤ bnw n * (↑n + 2) -/ nlinarith only [this, B, b, l]
      rw [sum_range_succ]; push_cast; /-> ⊢ ∑ x ∈ range n, bnw x * f x + bnw n * f n + 2 * bnw (n + 1) * ((↑n + 1 + 2) * mC ^ (n + 1) * c) ≤ … -/ linear_combination H + bnw n * k n + mC ^ n * c * C
  rw [BN, FM.on_apply fun _ _ => bnw_nonneg _]; /-> ⊢ ∑ a ∈ range (NV + 1), bnw a * f a ≤ ∑ n ∈ range 71, Po n * F n + 150 * (Po 71 * mC ^ 71) * c -/ exact le_of_add_le_of_nonneg_left (A _ (by rify; linarith [NV_eq])) (by have := bnw_nonneg (NV + 1); /-> this : 0 ≤ bnw (NV + 1)  ⊢ 0 ≤ 2 * bnw (NV + 1) * ((↑(NV + 1) + 2) * mC ^ (NV + 1) * c) -/ positivity)
lemma Kz_mem (g j x) : 0 ≤ Kz g j x ∧ Kz g j x ≤ 1 := (kern_le (pf_mem g) ..).imp_right (·.trans F_con.2.2.2.1)
variable [Q : Fact (q < 2)]
lemma bal_AA {u} (h : u < deg q + 1) : Bal (AA q u) (NI cm) mC := (ok_rW h).Bal.imp fun _ => .imp_right <| .imp_left fun k => by
  --> ⊢ x✝.mass ≤ mC
  grw [k, sum_le_sum fun i m => mul_le_mul_of_nonneg_left (cmp_mass i).1 ((F_comp i (mem_range.1 m)).1.trans ((ok_rW h).3 i m)), ← sum_mul, mC]; /-> ⊢ (∑ i ∈ range nC, ms0 (rW q u) i) * (1 + 1e-13) ≤ cmass + 51e-3 -/ linarith [F_con.2.2.1, ms0_le h]
lemma mem_SqB {u} (m : u ∈ Sq (Bz q s) n) (i) : u i < deg q + 1 := by
  induction n generalizing u i with | zero => simp_all [Sq] | succ n H
  --> H : ∀ {u : ℕ → ℕ}, u ∈ Sq (Bz q s) n → ∀ (i : ℕ), u i < deg q + 1;  m : u ∈ Sq (Bz q s) (n + 1)
  simp [Sq] at m; obtain ⟨_, m, _, k, rfl⟩ := m; cases i; /-> m : w✝¹ ∈ Bz q s;  k : w✝ ∈ Sq (Bz q s) n  ⊢ scons w✝¹ w✝ 0 < deg q + 1 -/ exacts [mem_Bz m, H k _]
def Dn (q g j p n) (u : ℕ → ℕ) := outp (∏ i ∈ range n, AA q (u i)) (KG (Kz g j) p) - q * outX (NI cm ^ n) (Kz g j)
lemma Dn_le (k : Pri p) {u c} (h : Dn q g j p n u ≤ c) : Dn q g j p n u ≤ nz0 (K + ∑ i ∈ range n, u i) * c := by
  rw [nz0, ind_eq]; split; /-> h✝ : K + ∑ i ∈ range n, u i ≠ 0  ⊢ Dn q g j p n u ≤ 1 * c -/ simpa
  --> h✝ : ¬K + ∑ i ∈ range n, u i ≠ 0  ⊢ Dn q g j p n u ≤ 0 * c
  rename_i h; simp at h; rw [Dn, prod_congr rfl fun i m => congrArg _ (h.2 i (mem_range.1 m))]
  --> h : K = 0 ∧ ∀ i < n, u i = 0
  --> ⊢ ↑(outp (∏ i ∈ range n, AA q 0)) (KG (Kz g j) p) - ↑q * ↑(outX (NI cm ^ n)) (Kz g j) ≤ 0 * c
  have o := ok_rW (n := q) (u := 0) (by simp); have c (i m) := (F_comp i (mem_range.1 m)).1
  --> h✝ : Dn q g j p n u ≤ c✝;  o : RefOK (rW q 0);  c : ∀ i ∈ range nC, 0 ≤ cm i
  --> ⊢ ↑(outp (∏ i ∈ range n, AA q 0)) (KG (Kz g j) p) - ↑q * ↑(outX (NI cm ^ n)) (Kz g j) ≤ 0 * c✝
  obtain rfl | rfl : q = 0 ∨ q = 1 := by have := Q.1; /-> this : q < 2 -/ omega
  --> ⊢ ↑(outp (∏ i ∈ range n, AA 0 0)) (KG (Kz g j) p) - ↑0 * ↑(outX (NI cm ^ n)) (Kz g j) ≤ 0 * c✝
  · have : AA 0 0 = (NI cm).map (MonoidHom.prod (.id _) (.id _)) := FM.ext fun f => (o.inp2 ..).trans (coin.congr' fun e =>
      (sum_congr rfl fun i m => triv0 i m fun l => cmpK KK i fun y => f (it2 e (exp y, l))).trans (by simp [FM.on_apply c, it2, itL, itS, inp]))
    --> this : AA 0 0 = (NI cm).map ⇑((MonoidHom.id Rg).prod (MonoidHom.id Rg))
    rw [prod_const, this]; simp only [outp, FM.bind_apply, FM.map_apply, FM.pow_hom]
    --> ⊢ (↑coin fun a => ↑(NI cm ^ #(range n)) fun a_1 => KG (Kz g j) p (X a (DM * (((MonoidHom.id Rg).prod (MonoidHom.id Rg)) a_1).1), lik a (((MonoidHom.id Rg).prod (MonoidHom.id Rg)) a_1))) - ↑0 * ↑(outX (NI cm ^ n)) (Kz g j) ≤ 0 * c✝
    rw [pr_coin.eq fun c _ => (FM.congr _ fun v m => ?_).trans (FM.zero _)]; /-> ⊢ 0 - ↑0 * ↑(outX (NI cm ^ n)) (Kz g j) ≤ 0 * c✝ -/ simp
    --> h : Dn 0 g j p n u ≤ c✝¹;  c : Bool;  x✝ : c ∈ coin;  v : Rg;  m : v ∈ NI cm ^ #(range n)
    --> ⊢ KG (Kz g j) p (X c (DM * (… v).1), lik c (… v)) = 0
    have := sp_DM.mul (FM.all_pow (fun _ => N1) n1_one (fun _ _ h => FM.all_bind fun _ _ => FM.all_map fun _ _ => h.mul (n1_inp ..)) _ v m)
    --> this : (DM * v).SP
    simp [KG, gP, gf, lik, (this.zz ..).ne']
  --> ⊢ ↑(outp (∏ i ∈ range n, AA 1 0)) (KG (Kz g j) p) - ↑1 * ↑(outX (NI cm ^ n)) (Kz g j) ≤ 0 * c✝
  have B : Bal (AA 1 0) (NI cm) (NI cm).mass := by
    convert! o.Bal; /-> ⊢ (NI cm).mass = ∑ i ∈ range nC, ms0 (rW 1 0) i * (cmpK KK i).mass -/ exact pr_coin.eq fun _ _ => (FM.on_apply c).trans (sum_congr rfl fun i m => by rw [ms0_rW, (F_ref 1 Q.1 0 (by simp) i (mem_range.1 m)).2.1, add_zero]; /-> x✝¹ : Bool;  x✝ : x✝¹ ∈ coin;  i : ℕ;  m : i ∈ range nC  ⊢ (cm i * ↑(cmpK KK i) fun a => ↑((fun a => FM.pure (inp x✝¹ a)) a) fun x => 1) = cm i * (cmpK KK i).mass -/ rfl)
  grw [(KG_le (FM.mass_nonneg _) (fun _ _ => B) (fun _ => refM_mem) k).1, FM.sub, ← FM.mass, outX_mass]; /-> ⊢ (NI cm).mass ^ n - ((NI cm ^ n).mass - ↑(outX (NI cm ^ n)) (Kz g j)) - ↑1 * ↑(outX (NI cm ^ n)) (Kz g j) ≤ 0 * c✝ -/ simp
theorem aut (o : ∀ K, TOk q i t g j ι (a K)) (k : Pri p) (lo : pg ι ≤ p) (hi : p ≤ pg (ι + 1)) : outp (inp2 (RS (Rw q s)) ^ NV) (KG (Kz g j) p) - q * nuX (Kz g j) ≤
    DK q s 70 fun K => nz0 K * (∑ r ∈ range nS, ww q K r * Ps q i t ι (a K) r + eps - a K * (2 * wS - (1 - q) * nuX (Kz g j))) := by
  have z (K) : 0 ≤ nz0 K := ind_nonneg _
  have z1 := (DK q s 70).nonneg' z; have m0 := mC_pos
  --> z1 : 0 ≤ ↑(DK q s 70) nz0;  m0 : 0 < mC
  have L {n u} (m : u ∈ Sq (Bz q s) n) := KG_le (n := n) (g := g) (j := j) m0.le (fun i _ => bal_AA (mem_SqB m i)) (fun _ => refM_mem) k
  --> L : ∀ {n : ℕ} {u : ℕ → ℕ}, u ∈ Sq (Bz q s) n → have μ := outp (∏ i ∈ range n, AA q (u i)); (↑μ (KG (Kz g j) p) ≤ mC ^ n - ↑(outX (NI cm ^ n)) fun x => 1 - Kz g j x) ∧ ∀ (a P Q : ℝ), 0 ≤ a ∧ 0 ≤ 1 - a → p ≤ P → 1 - p ≤ Q → ↑μ (KG (Kz g j) p) ≤ ↑μ (phL a P Q g j) - a * ↑(outX (NI cm ^ n)) fun x => 2 * wS - Kz g j x
  have N (r m K) := mul_nonneg (z K) ((o K).Ps (r := r) (mem_range.1 m))
  --> N : ∀ r ∈ range nS, ∀ (K : ℕ), 0 ≤ nz0 K * Ps q i t ι (a K) r
  have A := BN_le (f := fun n => Sq (Bz q s) n (Dn q g j p n) + DK q s 70 (fun K => nz0 K * a K) * outX (NI cm ^ n) (2 * wS - (1 - q) * Kz g j ·))
    (F := fun n => SU q s n (fun r => 1.000003 * eU 0 12 ^ (n + 1) * DK q s (70 - n) fun K => nz0 (K + sj r) * Ps q i t ι (a (K + sj r)) r) + n * (mC * (15 / 14)) ^ n * 1e-11 * DK q s 70 nz0) z1
    (fun n => add_nonneg (FM.nonneg _ fun r m => mul_nonneg (by unfold eU; positivity) (FM.nonneg' _ fun _ => N r (FM.mem_on.1 m).1 _)) (by positivity)) (fun n l => ?_) fun n => ?_
  rotate_left
  --> n : ℕ;  l : n ≤ 70
  --> ⊢ (↑(Sq (Bz q s) n) (Dn q g j p n) + (↑(DK q s 70) fun K => nz0 K * a K) * ↑(outX (NI cm ^ n)) fun x => 2 * wS - (1 - ↑q) * Kz g j x) ≤ (↑(SU q s n) fun r => 1.000003 * eU 0 12 ^ (n + 1) * ↑(DK q s (70 - n)) fun K => nz0 (K + sj r) * Ps q i t ι (a (K + sj r)) r) + ↑n * (mC * (15 / 14)) ^ n * 1e-11 * ↑(DK q s 70) nz0
  · have B := (pr_DK (q := q) (s := s) (n := 70 - n)).ge fun K _ => (Sq (Bz q s) n).mono fun u m => Dn_le (K := K) k (sub_le_sub_right ((L m).2 _ _ (1 - pg ι) (o (K + ∑ i ∈ range n, u i)).a0 hi (by linarith)) _)
    --> B : (↑(Sq (Bz q s) n) fun u => Dn q g j p n u) ≤ ↑(DK q s (70 - n)) fun K => ↑(Sq (Bz q s) n) fun u => nz0 (K + ∑ i ∈ range n, u i) * ((↑(outp (∏ i ∈ range n, AA q (u i))) (phL (a (K + ∑ i ∈ range n, u i)) (pg (ι + 1)) (1 - pg ι) g j) - a (K + ∑ i ∈ range n, u i) * ↑(outX (NI cm ^ n)) fun x => 2 * wS - Kz g j x) - ↑q * ↑(outX (NI cm ^ n)) (Kz g j))
    have C := (DK q s (70 - n)).mono fun K _ => BB_le (s := s) l (o <| K + ·) (z <| K + ·)
    --> C : (↑(DK q s (70 - n)) fun K => ↑(Sq (Bz q s) n) fun u => nz0 (K + ∑ i ∈ range n, u i) * ↑(outp (∏ i ∈ range n, BB q (u i))) (phL (a (K + ∑ i ∈ range n, u i)) (pg (ι + 1)) (1 - pg ι) g j)) ≤ ↑(DK q s (70 - n)) fun K => ↑(SU q s n) fun r => nz0 (K + sj r) * (1.000003 * eU 0 12 ^ (n + 1) * Ps q i t ι (a (K + sj r)) r)
    have D := (DK q s (70 - n)).mono fun K _ => (Sq (Bz q s) n).mono fun u m => let J := K + ∑ i ∈ range n, u i
      mul_le_mul_of_nonneg_left (lat_change (n := n) (g := g) (j := j) (o 0).pq (o J).a0 (mem_SqB m)) (z J)
    --> D : (↑(DK q s (70 - n)) fun K => ↑(Sq (Bz q s) n) fun u => nz0 (K + ∑ i ∈ range n, u i) * ↑(outp (∏ i ∈ range n, AA q (u i))) (phL (a (K + ∑ i ∈ range n, u i)) (pg (ι + 1)) (1 - pg ι) g j)) ≤ ↑(DK q s (70 - n)) fun K => ↑(Sq (Bz q s) n) fun u => nz0 (K + ∑ i ∈ range n, u i) * (↑(outp (∏ i ∈ range n, BB q (u i))) (phL (a (K + ∑ i ∈ range n, u i)) (pg (ι + 1)) (1 - pg ι) g j) + ↑n * (mC * (15 / 14)) ^ n * 1e-11)
    have E (f : ℕ → ℝ) : (DK q s (70 - n) fun K => Sq (Bz q s) n fun u => f (K + ∑ i ∈ range n, u i)) = DK q s 70 f := by
      rw [FM.swap]; /-> ⊢ (↑(Sq (Bz q s) n) fun b => ↑(DK q s (70 - n)) fun a => f (a + ∑ i ∈ range n, b i)) = ↑(DK q s 70) f -/ exact (DK_add ..).symm.trans (by rw [Nat.sub_add_cancel l])
    have F : q * DK q s 70 (fun K => nz0 K * a K) = q * DK q s 70 nz0 := by obtain h | h : q = 0 ∨ q = 1 := (by have := Q.1; omega); simp [h]; simp [(o _).a1 h]
    simp only [mul_left_comm (nz0 _), FM.cmul, FM.swap _ (SU ..)] at C
    --> C : … ≤ 1.000003 * eU 0 12 ^ (n + 1) * ↑(SU q s n) fun b => ↑(DK q s (70 - n)) fun a_1 => nz0 (a_1 + sj b) * Ps q i t ι (a (a_1 + sj b)) b
    simp only [mul_sub (nz0 _), mul_add (nz0 _), FM.add, FM.sub, ← mul_assoc (nz0 _) (a _), FM.mulc, E nz0, E fun K => nz0 K * a K, FM.cmul] at B D ⊢
    --> B : … ≤ (↑(DK q s (70 - n)) fun a_1 => ↑(Sq (Bz q s) n) fun a_2 => nz0 (a_1 + ∑ i ∈ range n, a_2 i) * ↑(outp (∏ i ∈ range n, AA q (a_2 i))) (phL (a (a_1 + ∑ i ∈ range n, a_2 i)) (pg (ι + 1)) (1 - pg ι) g j)) - (↑(DK q s 70) fun K => nz0 K * a K) * ((↑(outX (NI cm ^ n)) fun a => 2) * wS - ↑(outX (NI cm ^ n)) (Kz g j)) - ↑(DK q s 70) nz0 * (↑q * ↑(outX (NI cm ^ n)) (Kz g j))
    --> D : … ≤ (↑(DK q s (70 - n)) fun a_1 => ↑(Sq (Bz q s) n) fun a_2 => nz0 (a_1 + ∑ i ∈ range n, a_2 i) * ↑(outp (∏ i ∈ range n, BB q (a_2 i))) (phL (a (a_1 + ∑ i ∈ range n, a_2 i)) (pg (ι + 1)) (1 - pg ι) g j)) + ↑(DK q s 70) nz0 * (↑n * (mC * (15 / 14)) ^ n * 1e-11)
    --> ⊢ ↑(Sq (Bz q s) n) (Dn q g j p n) + (↑(DK q s 70) fun K => nz0 K * a K) * ((↑(outX (NI cm ^ n)) fun a => 2) * wS - (1 - ↑q) * ↑(outX (NI cm ^ n)) (Kz g j)) ≤ (1.000003 * eU 0 12 ^ (n + 1) * ↑(SU q s n) fun a_1 => ↑(DK q s (70 - n)) fun K => nz0 (K + sj a_1) * Ps q i t ι (a (K + sj a_1)) a_1) + …
    linear_combination B + C + D + outX (NI cm ^ n) (Kz g j) * F
  --> n : ℕ
  --> ⊢ (↑(Sq (Bz q s) n) (Dn q g j p n) + (↑(DK q s 70) fun K => nz0 K * a K) * ↑(outX (NI cm ^ n)) fun x => 2 * wS - (1 - ↑q) * Kz g j x) ≤ (↑n + 2) * mC ^ n * ↑(DK q s 70) nz0
  · have B := (Sq (Bz q s) n).mono fun u m => Dn_le (K := 0) k ((sub_le_self _ (mul_nonneg q.cast_nonneg (FM.nonneg' _ fun _ => (Kz_mem ..).1))).trans
      ((L m).1.trans (sub_le_self _ (FM.nonneg' _ fun _ => sub_nonneg.2 (Kz_mem ..).2))))
    --> B : (↑(Sq (Bz q s) n) fun u => Dn q g j p n u) ≤ ↑(Sq (Bz q s) n) fun u => nz0 (0 + ∑ i ∈ range n, u i) * mC ^ n
    obtain ⟨N, u, v, -⟩ := bal_AA (q := q) (u := 0) (by simp); have := (NI cm).mass_nonneg
    --> N : FM Rg;  u : NI cm ≤ N;  v : N.mass ≤ mC;  this : 0 ≤ (NI cm).mass
    have := (DK q s 70).nonneg' fun K => mul_nonneg (z K) (o K).a0.1; have q1 : (q : ℝ) ≤ 1 := mod_cast Nat.le_of_lt_succ Q.1
    --> this : 0 ≤ ↑(DK q s 70) fun K => nz0 K * a K
    simp only [zero_add, FM.mulc] at B; change _ ≤ DK q s n nz0 * _ at B
    --> B : (↑(Sq (Bz q s) n) fun u => Dn q g j p n u) ≤ ↑(DK q s n) nz0 * mC ^ n
    grw [B, DK_nz, (outX _).le_mass (c := 2) fun x _ => by nlinarith only [q1, (Kz_mem g j x).1, F_con.2.2.2.1], outX_mass, FM.mass_pow,
      show (NI cm).mass ≤ _ from (u _ (by simp)).trans v, (DK q s 70).mono fun K _ => mul_le_of_le_one_right (z K) (sub_nonneg.1 (o K).a0.2)]; /-> ⊢ ↑n * ↑(DK q s 70) nz0 * mC ^ n + ↑(DK q s 70) nz0 * (mC ^ n * 2) ≤ (↑n + 2) * mC ^ n * ↑(DK q s 70) nz0 -/ linarith
  --> A : (↑BN fun n => ↑(Sq (Bz q s) n) (Dn q g j p n) + (↑(DK q s 70) fun K => nz0 K * a K) * ↑(outX (NI cm ^ n)) fun x => 2 * wS - (1 - ↑q) * Kz g j x) ≤ ∑ n ∈ range 71, Po n * ((↑(SU q s n) fun r => 1.000003 * eU 0 12 ^ (n + 1) * ↑(DK q s (70 - n)) fun K => nz0 (K + sj r) * Ps q i t ι (a (K + sj r)) r) + ↑n * (mC * (15 / 14)) ^ n * 1e-11 * ↑(DK q s 70) nz0) + 150 * (Po 71 * mC ^ 71) * ↑(DK q s 70) nz0
  have B := sum_le_sum fun r m => (sum_le_sum fun n l => ww_le (q := q) (s := s) (r := r) (n := n) (mem_range_succ_iff.1 l) (N r m)).trans
    ((FM.pure (sn r)).sum_le (range 71) (·) (fun _ _ => DK q s 70 fun K => ww q K r * (nz0 K * Ps q i t ι (a K) r)) fun _ _ => FM.nonneg' _ fun K => mul_nonneg (ww_nonneg ..) (N r m K))
  --> B : ∑ i_1 ∈ range nS, ∑ i_2 ∈ range (Nat.succ 70), Po i_2 * (stw q s i_2 i_1 * (1.000003 * eU 0 12 ^ (i_2 + 1) * ↑(DK q s (70 - i_2)) fun x => nz0 (x + sj i_1) * Ps q i t ι (a (x + sj i_1)) i_1)) ≤ ∑ i_1 ∈ range nS, ↑(FM.pure (sn i_1)) fun a_1 => ↑(DK q s 70) fun K => ww q K i_1 * (nz0 K * Ps q i t ι (a K) i_1)
  simp only [FM.add, FM.cmul, ← nuX_BN] at A; unfold Dn at A
  --> A : ((↑BN fun a => ↑(Sq (Bz q s) a) fun u => ↑(outp (∏ i ∈ range a, AA q (u i))) (KG (Kz g j) p) - ↑q * ↑(outX (NI cm ^ a)) (Kz g j)) + (↑(DK q s 70) fun K => nz0 K * a K) * ↑nuX …) ≤ ∑ x ∈ range 71, Po x * ((1.000003 * eU 0 12 ^ (x + 1) * ↑(SU q s x) fun a_1 => ↑(DK q s (70 - x)) fun K => nz0 (K + sj a_1) * Ps q i t ι (a (K + sj a_1)) a_1) + ↑x * (mC * (15 / 14)) ^ x * 1e-11 * ↑(DK q s 70) nz0) + …
  simp only [FM.sub, (pr_Sq pr_Bz _).const, pr_nuX.const] at A; simp only [SU, FM.on_apply fun _ _ => stw_nonneg, FM.cmul, ← nuX_BN, mul_add (Po _), sum_add_distrib] at A
  --> A : (↑BN fun a => ↑(Sq (Bz q s) a) fun a_1 => ↑(outp (∏ i ∈ range a, AA q (a_1 i))) (KG (Kz g j) p)) - ↑q * ↑nuX (Kz g j) + (↑(DK q s 70) fun K => nz0 K * a K) * (2 * wS - (1 - ↑q) * ↑nuX (Kz g j)) ≤ ∑ x ∈ range 71, Po x * (1.000003 * eU 0 12 ^ (x + 1) * ∑ a_1 ∈ range nS, stw q s x a_1 * …) + ∑ x ∈ range 71, Po x * (↑x * (mC * (15 / 14)) ^ x * 1e-11 * ↑(DK q s 70) nz0) + …
  rw [sum_comm] at B; simp only [mul_left_comm (stw ..), ← mul_sum, ← mul_assoc (Po _) _ (DK q s 70 _), ← sum_mul, FM.pure_apply, ← FM.sum, mul_left_comm (ww ..)] at A B
  --> A : … ≤ … + (∑ i ∈ range 71, Po i * (↑i * (mC * (15 / 14)) ^ i * 1e-11)) * ↑(DK q s 70) nz0 + …
  --> B : ∑ x ∈ range (Nat.succ 70), Po x * (1.000003 * eU 0 12 ^ (x + 1) * ∑ i_1 ∈ range nS, stw q s x i_1 * ↑(DK q s (70 - x)) …) ≤ ↑(DK q s 70) fun a_1 => nz0 a_1 * ∑ i_1 ∈ range nS, ww q a_1 i_1 * Ps q i t ι (a a_1) i_1
  rw [BN_eq (A := (Bz q s).bind (AA q)) fun f => ?_, outp_eq]
  --> ⊢ (↑(BN.bind fun x => (Bz q s).bind (AA q) ^ x) fun g_1 => ↑(outp (FM.pure g_1)) (KG (Kz g j) p)) - ↑q * ↑nuX (Kz g j) ≤ …
  · simp only [FM.bind_apply, Sq_prod, ← outp_eq, mul_sub (nz0 _), mul_add (nz0 _), FM.add, FM.sub, ← mul_assoc (nz0 _) (a _), FM.mulc, eps]; /-> ⊢ (↑BN fun a => ↑(Sq (Bz q s) a) fun x => ↑(outp (∏ i ∈ range a, AA q (x i))) (KG (Kz g j) p)) - ↑q * ↑nuX (Kz g j) ≤ (↑(DK q s 70) fun a_1 => nz0 a_1 * ∑ r ∈ range nS, ww q a_1 r * Ps q i t ι (a a_1) r) + (↑(DK q s 70) nz0 * ∑ n ∈ range 71, Po n * (↑n * (mC * (15 / 14)) ^ n * 1e-11) + ↑(DK q s 70) nz0 * (150 * (Po 71 * mC ^ 71))) - (↑(DK q s 70) fun a_1 => nz0 a_1 * a a_1) * (2 * wS - (1 - ↑q) * ↑nuX (Kz g j)) -/ linarith
  --> f : Rg × Rg → ℝ
  --> ⊢ ↑(inp2 (RS (Rw q s))) f = 2 / ↑NV * ↑((Bz q s).bind (AA q)) f + (1 - 2 / ↑NV * (lamK KK).mass) * f 1
  simp only [FM.bind_apply, AA, inp2, FM.map_apply, RS_apply, FM.add, FM.cmul, FM.swap _ coin]; congr 2; swap; simp [it2, itS, itL, pr_coin.const]; /-> ⊢ f (1, 1) = f 1 -/ rfl
  --> ⊢ (↑coin fun a => ↑(refM (cmpK KK) atm (Rw q s)) fun a_1 => f (it2 a a_1)) = ↑coin fun b => ↑(Bz q s) fun a => ↑(refM (cmpK KK) atm (rW q a)) fun a => f (it2 b a)
  refine coin.congr' fun e => ?_
  --> e : Bool
  --> ⊢ (↑(refM (cmpK KK) atm (Rw q s)) fun a => f (it2 e a)) = ↑(Bz q s) fun a => ↑(refM (cmpK KK) atm (rW q a)) fun a => f (it2 e a)
  rw [(Bz q s).congr fun u m => (ok_rW (mem_Bz m)).app .., ok_Rw.app, FM.sum]; /-> ⊢ (∑ i ∈ range nC, ∑ a ∈ range 32, Rw q s i a / 2 * ↑(cmpK KK i) fun y => f (it2 e (rexp y, atm a))) = ∑ i ∈ range nC, ↑(Bz q s) fun u => ∑ a ∈ range 32, rW q u i a / 2 * ↑(cmpK KK i) fun y => f (it2 e (rexp y, atm a)) -/ simp only [Rw_sum]

end
end

section -- U.Emp


/-! What the check says about the samples. -/
noncomputable section
open Finset Real Numerics
attribute [local irreducible] FM.pi FM.on Finset.range Law smp lev
set_option maxHeartbeats 999999
variable {q n K i t c z : ℕ} {s : ℝ}
def aK (i K : ℕ) : ℝ := aa i K / 64
def xiv (q i K t c z e b : ℕ) := 2 * os (gi q K z) * om (ol (gi q K z) + e) * Xv i t (aK i K) z b c
def Em (x : ℕ → ℕ) (g : ℕ) := (FM.count (range (oN g))).bind fun e => (FM.count (range (sN (ls (ol g + e))))).map fun n => (e, x (so (ls (ol g + e)) + n))
def Yr (x q i K t c) := let T := eT8 (tT i (tk q K) c)
  nz0 K * (∑ z ∈ range 4, Em x (gi q K z) (fun e => xiv q i K t c z e.1 e.2 + 10.37 / T * xiv q i K t c z e.1 e.2 ^ 2) + T + (1 - aK i K) * bnd q K c +
    (2 * X0 q (aK i K) * ms q K + eps - aK i K * (2 * wS - (1 - q : ℕ) * tP i t)))
def TT (q i u : ℕ) : FM ℕ := ind (u < tu i) • .mx (xc q u) (.pure 0) (.pure 1)
def TK (q i s) := (Bz q s).bind fun u => (DK q s 70).prod (TT q i u)
def Pass (x) := ∀ i < nI, tp i < 2 → ∀ c < nK2, ∀ s, TK (tp i) i s (fun k => Yr x (tp i) i k.1 k.2 c) ≤ Bz (tp i) s (tQ i c)
def Fp (H x : ℕ → ℕ) (s) (R : ℕ → ℕ) := ∑ i ∈ range (sN s), R (x (so s + i)) = ∑ b ∈ range 8192, H (b * nV + s) * R b
lemma mem_TT {u} (m : t ∈ TT q i u) : t < 2 := by simp [TT, FM.mx, FM.mix] at m; /-> m : u < tu i ∧ (cl01 (xc q u) < 1 ∧ t = 0 ∨ 0 < cl01 (xc q u) ∧ t = 1) -/ omega
def pw2 (m a M : ℕ) := if m = 0 then a else sq1 a M
lemma sq1_ge (a M : ℕ) [NeZero M] : (a : ℝ) ^ 2 / M ≤ sq1 a M := by
  have := M.pos_of_neZero; rw [div_le_iff₀' (by simpa)]; norm_cast; have := Nat.lt_mul_div_succ (a * a + (M - 1)) this; rw [mul_add] at this; unfold sq1; rw [sq]; /-> this✝ : 0 < M;  this : a * a + (M - 1) < M * ((a * a + (M - 1)) / M) + M * 1  ⊢ a * a ≤ M * ((a * a + (M - 1)) / M) -/ omega
lemma om_lt (e) : om e < 131072 := Nat.mod_lt _ (by simp)
variable [FF]
lemma TT_apply [Q : Fact (q < 2)] {u} (h : u < deg q + 1) (f) : TT q i u f = if u < tu i then f 0 + xc q u * (f 1 - f 0) else 0 := by
  rw [TT, FM.smul_apply (by simp), FM.mx_apply, cl01_eq (F_cf q Q.1 u h).1 (F_cf q Q.1 u h).2, ind_eq]; split <;> simp; /-> h✝ : u < tu i  ⊢ (1 - xc q u) * f 0 + xc q u * f 1 = f 0 + xc q u * (f 1 - f 0) -/ ring
lemma conv_le [Fact (q < 2)] (f : ℕ → ℕ → ℝ) (h : ∀ K < 71 * deg q + 1, ∑ u ∈ range (deg q + 1), (if u ≤ K ∧ K - u ≤ 70 * deg q then hc q (K - u) u * f (K - u) u else 0) ≤ 0) :
    Bz q s (fun u => DK q s 70 (f · u)) ≤ 0 := by
  refine le_of_eq_of_le ?_ (sum_nonpos fun K m => mul_nonpos_of_nonneg_of_nonpos (a := |s| ^ K / Zb q s ^ 71) (by have := Zb_pos (n := q) s; positivity) (h K (mem_range.1 m)))
  --> ⊢ … = ∑ i ∈ range (71 * deg q + 1), |s| ^ i / Zb q s ^ 71 * ∑ u ∈ range (deg q + 1), if u ≤ i ∧ i - u ≤ 70 * deg q then hc q (i - u) u * f (i - u) u else 0
  simp only [Bz_apply, DK_apply, mul_sum]; rw [eq_comm, sum_comm]
  --> ⊢ (∑ y ∈ range (deg q + 1), ∑ x ∈ range (71 * deg q + 1), |s| ^ x / Zb q s ^ 71 * if y ≤ x ∧ x - y ≤ 70 * deg q then hc q (x - y) y * f (x - y) y else 0) = ∑ x ∈ range (deg q + 1), ∑ i ∈ range (70 * deg q + 1), bz q x s * (ch q 70 i * (|s| ^ i / Zb q s ^ 70) * f i x)
  refine sum_congr rfl fun u m => (sum_of_injOn (· + u) (by simp [Set.InjOn]) (fun _ => by simp at m ⊢; omega) (fun K _ h => ?_) fun K m => ?_).symm
  --> u : ℕ;  m : u ∈ range (deg q + 1);  K : ℕ;  x✝ : K ∈ range (71 * deg q + 1)
  --> h : K ∉ (fun x => x + u) '' ↑(range (70 * deg q + 1))
  --> ⊢ (|s| ^ K / Zb q s ^ 71 * if u ≤ K ∧ K - u ≤ 70 * deg q then hc q (K - u) u * f (K - u) u else 0) = 0
  · rw [if_neg fun k => h ⟨K - u, by simp; omega⟩, mul_zero]
  --> u : ℕ;  m✝ : u ∈ range (deg q + 1);  K : ℕ;  m : K ∈ range (70 * deg q + 1)
  --> ⊢ bz q u s * (ch q 70 K * (|s| ^ K / Zb q s ^ 70) * f K u) = |s| ^ (K + u) / Zb q s ^ 71 * if u ≤ K + u ∧ K + u - u ≤ 70 * deg q then hc q (K + u - u) u * f (K + u - u) u else 0
  simp [mem_range_succ_iff.1 m, bz_eq, hc]; /-> ⊢ wu q u * |s| ^ u / Zb q s * … = |s| ^ (K + u) / Zb q s ^ 71 * (wu q u * ch q 70 K * f K u) -/ ring
lemma ucb_ge (μ : FM (ℕ × ℕ)) {T} (p : 0 < T) {D : ℕ → ℝ} (h : ∀ s < 3, D s = μ fun e =>
    (pw2 (s / 2) (om (ol (gi q K z) + e.1)) 131072 * (pw2 (s / 2) (min (kk i t (e.2 % 256)) 262144) 262144 * f2 (aa i K) z s c (e.2 / 256 % 32)) : ℕ)) (l : aa i K ≤ 64) :
    μ (fun e => xiv q i K t c z e.1 e.2 + 10.37 / T * xiv q i K t c z e.1 e.2 ^ 2) ≤ ucb (os (gi q K z) * wU * fs z c) (aK i K) T (D 0) (D 1) (D 2) := by
  rw [ucb, h 0 (by simp), h 1 (by simp), h 2 (by simp)]; simp only [← μ.add, ← μ.sub, ← μ.cmul, ← μ.divc]; refine μ.mono fun e _ => ?_
  --> e : ℕ × ℕ;  x✝ : e ∈ μ  ⊢ (long)
  simp only [xiv, Xv, kh, fv, aK, wU, pw2, f2, Nat.reduceDiv, Nat.reduceEqDiff, reduceIte]
  generalize aa i K = a, om _ = o, min _ 262144 = k, fn z 0 c _ = G, fn z 1 c _ = H at l ⊢
  --> a o k G H : ℕ;  l : a ≤ 64  ⊢ (long)
  have A (G H : ℕ) : ((G - H) / 8 : ℝ) ^ 2 ≤ ((max G H - min G H) / 8 + 1 : ℕ) ^ 2 := by
    generalize e : _ + 1 = n; have : G ≤ H + 8 * n ∧ H ≤ G + 8 * n := by omega
    --> x✝ : e✝ ∈ μ;  n : ℕ;  e : (max G H - min G H) / 8 + 1 = n  ⊢ ((↑G - ↑H) / 8) ^ 2 ≤ ↑n ^ 2
    rify at this; /-> this : ↑G ≤ ↑H + 8 * ↑n ∧ ↑H ≤ ↑G + 8 * ↑n -/ apply sq_le_sq' <;> linarith
  simp only [Nat.cast_mul]; rw [← sub_nonneg]
  have B : (o : ℝ) ^ 2 / (131072 : ℕ) * (k ^ 2 / (262144 : ℕ) * (((((64 - a) * G : ℕ) - (a * H : ℕ)) / 8) ^ 2 / (4294967296 : ℕ))) ≤
    sq1 o 131072 * (sq1 k 262144 * sq1 ((max ((64 - a) * G) (a * H) - min ((64 - a) * G) (a * H)) / 8 + 1) 4294967296) := by grw [A, sq1_ge, sq1_ge, sq1_ge]
  replace B := mul_le_mul (by norm_num : (10.37 * 2 ^ 61 : ℝ) ≤ 23911592005546006283) B (by positivity) (by simp)
  --> B : 10.37 * 2 ^ 61 * (↑o ^ 2 / ↑131072 * …) ≤ 23911592005546006283 * (↑(sq1 o 131072) * …)  ⊢ (long)
  push_cast [l] at B; /-> B : 10.37 * 2 ^ 61 * (↑o ^ 2 / 131072 * (↑k ^ 2 / 262144 * ((((64 - ↑a) * ↑G - ↑a * ↑H) / 8) ^ 2 / 4294967296))) ≤ …  ⊢ (long) -/ linear_combination (os (gi q K z) * wS / 17592186044416 * fs z c) ^ 2 / T * B
lemma check_key {d e} (h : key d = key e) : check d = check e := by delta check; beta_reduce; rw [h]
lemma check_pass (d) : ∃ H, ∀ e, check d e = 1 → lev = 1 ∧ (∀ s < nV, Fp H (key d) s fun b => Chance.randint (Chance.part e (so nV + b)) 0 9223372036854775808 % 1099511627776) ∧
    ((∀ s < nV, ∀ R, Fp H (key d) s R) → Pass (key d)) := by
  delta check; beta_reduce; generalize key d = x
  --> x : ℕ → ℕ  ⊢ (long)
  extract_lets +onlyGivenNames -merge X _ _ _ _ _ _ _ _ _ _ _ _ _ _ _ _ _ _ _ _ _ _ _ _ _ _ _ _ _ _ _ _ _ _ _ _ _ _ _ _ _ _ _ _ _ _ _ _ _ _ _ _ _ _ _ _ _ _ _ _ _ _ _ _ _ _ _ _ _ _ _ _ _ _ _ _ H C
  --> X : ℕ → ℕ
  --> fau7✝ fau6✝ fau5✝ fau4✝ fau3✝ fau2✝ fau1✝ fa0✝ fa1✝ fa2✝ fa3✝ fa4✝ fa5✝ fa6✝ fa7✝ fag6✝ fag5✝ fag4✝ fag3✝ fag2✝ fag1✝ fag0✝ fa✝ fbu7✝ fbu6✝ fbu5✝ fbu4✝ fbu3✝ fbu2✝ fbu1✝ fb0✝ fb1✝ fb2✝ fb3✝ fb4✝ fb5✝ fb6✝ fb7✝ fbg6✝ fbg5✝ fbg4✝ fbg3✝ fbg2✝ fbg1✝ fbg0✝ fb✝ go✝ fcu7✝ fcu6✝ fcu5✝ fcu4✝ fcu3✝ fcu2✝ fcu1✝ fc0✝ fc1✝ fc2✝ fc3✝ fc4✝ fc5✝ fc6✝ fc7✝ fcg6✝ fcg5✝ fcg4✝ fcg3✝ fcg2✝ fcg1✝ fcg0✝ fc✝ : ℕ → ℕ → ℕ → ℕ
  --> Ha✝ Hb✝ Hd✝ : ℕ → ℕ → ℕ;  H C : ℕ → ℕ  ⊢ (long)
  use H; clear_value H; intro e; extract_lets +onlyGivenNames R test; rw [if_one]; rintro ⟨a, b, h⟩
  --> e : Chance.Draw;  R test : ℕ → ℕ;  a : X 0 = 1
  --> b : ∀ s < nV, ∑ i ∈ range (sN s), R (X (so s + i + 1)) = ∑ b ∈ range 8192, H (b * nV + s) * R b
  --> h : ∀ i < nI, test i = 1
  --> ⊢ lev = 1 ∧ (∀ s < nV, Fp H x s …) ∧ ((∀ s < nV, ∀ (R : ℕ → ℕ), Fp H x s R) → Pass x)
  refine ⟨a, b, fun F i l p2 c l2 s => ?_⟩; specialize h i l; clear a b
  --> F : ∀ s < nV, ∀ (R : ℕ → ℕ), Fp H x s R;  i : ℕ;  h : test i = 1;  l : i < nI;  p2 : tp i < 2;  c : ℕ
  --> l2 : c < nK2;  s : ℝ  ⊢ (↑(TK (tp i) i s) fun k => Yr x (tp i) i k.1 k.2 c) ≤ ↑(Bz (tp i) s) (tQ i c)
  unfold test at h; clear test R
  extract_lets +onlyGivenNames q W S Z Y at h
  --> q : ℕ;  W S : ℕ → ℕ;  Z : ℕ → ℕ → ℝ;  Y : ℕ → ℕ → ℕ → ℝ
  --> h : (if ∀ K < 71 * deg q + 1, ∀ c < nK2, (∑ u ∈ range (deg q + 1), if u ≤ K ∧ K - u ≤ 70 * deg q then hc q (K - u) u * ((if u < tu i then Y (K - u) 0 c + xc q u * (Y (K - u) 1 c - Y (K - u) 0 c) else 0) - tQ i c u) else 0) ≤ 0 then 1 else 0) = 1
  have hq : tp i = q := rfl
  clear_value q; rw [hq] at p2 ⊢; have := Fact.mk p2
  --> p2 : q < 2;  this : Fact (q < 2)  ⊢ (↑(TK q i s) fun k => Yr x q i k.1 k.2 c) ≤ ↑(Bz q s) (tQ i c)
  have a64 (K) : aa i K ≤ 64 := by unfold aa; /-> ⊢ (if tp i = 1 then 64 else min (th i * ta i K) 64) ≤ 64 -/ split <;> simp
  have hC {g v m : ℕ} (b) (_ : g < 4721 ∧ v < 32 ∧ m < 2) : C (b * 302144 + (g * 64 + (m * 32 + v))) = ∑ e ∈ range (oN g), pw2 m (om (ol g + e)) 131072 * H ((b + 256 * v) * nV + ls (ol g + e)) := by
    generalize E : b * _ + _ = r
    --> r : ℕ;  E : b * 302144 + (g * 64 + (m * 32 + v)) = r
    --> ⊢ C r = ∑ e ∈ range (oN g), pw2 m (om (ol g + e)) 131072 * H ((b + 256 * v) * nV + ls (ol g + e))
    simp only [C, show r / 64 % 4721 = g ∧ r / 32 % 2 = m ∧ r / 302144 = b ∧ r % 32 = v by omega]; refine sum_congr rfl fun e _ => ?_
    --> e : ℕ;  x✝ : e ∈ range (oN g)
    --> ⊢ om2 (2 * ol g + m + (e + e)) % 262144 * H ((b + 256 * v) * nV + om2 (2 * ol g + m + (e + e)) / 262144) = …
    have : pw2 m (om (ol g + e)) 131072 ≤ 131072 := by unfold pw2 sq1; /-> ⊢ (if m = 0 then om (ol g + e) else (om (ol g + e) * om (ol g + e) + (131072 - 1)) / 131072) ≤ 131072 -/ split <;> grw [(om_lt _).le]
    rw [om2, show (2 * ol g + m + (e + e)) / 2 = ol g + e by omega, show _ % 2 = m by omega, ← pw2]; /-> ⊢ (ls (ol g + e) * 262144 + pw2 m (om (ol g + e)) 131072) % 262144 * H ((b + 256 * v) * nV + (ls (ol g + e) * 262144 + pw2 m (om (ol g + e)) 131072) / 262144) = … -/ congr 3 <;> omega
  have hS {K z t m v g} (e : gi q K z = g) (_ : g < 4721 ∧ v < 32 ∧ m < 2 ∧ t < 2) : S ((K * 4 + z) * 128 + t * 64 + m * 32 + v) =
      ∑ b ∈ range 256, pw2 m (min (kk i t b) 262144) 262144 * ∑ e ∈ range (oN g), pw2 m (om (ol g + e)) 131072 * H ((b + 256 * v) * nV + ls (ol g + e)) := by
    generalize E : _ + v = r; rw [gi] at e
    --> e : q * 4096 + (K * 4 + z) = g;  r : ℕ;  E : (K * 4 + z) * 128 + t * 64 + m * 32 + v = r
    --> ⊢ S r = ∑ b ∈ range 256, pw2 m (min (kk i t b) 262144) 262144 * ∑ e ∈ range (oN g), pw2 m (om (ol g + e)) 131072 * H ((b + 256 * v) * nV + ls (ol g + e))
    simp only [S, show q * 4096 + r / 128 = g ∧ r / 32 % 4 = t * 2 + m ∧ r % 64 = m * 32 + v by omega]; split; rename_i h; /-> h : oN g = 0  ⊢ ∑ x ∈ range 0, W ((t * 2 + m) * 256 + x) * C (x * 302144 + (g * 64 + (m * 32 + v))) = … -/ simp [h]
    --> h✝ : ¬oN g = 0
    --> ⊢ ∑ x ∈ range 256, W ((t * 2 + m) * 256 + x) * C (x * 302144 + (g * 64 + (m * 32 + v))) = …
    refine sum_congr rfl fun b k => ?_
    --> b : ℕ;  k : b ∈ range 256  ⊢ W ((t * 2 + m) * 256 + b) * C (b * 302144 + (g * 64 + (m * 32 + v))) = …
    rw [mem_range] at k; rw [hC _ (by omega)]; generalize E : _ * 256 + b = r; /-> E✝ : (K * 4 + z) * 128 + t * 64 + m * 32 + v = r✝;  k : b < 256;  E : (t * 2 + m) * 256 + b = r  ⊢ W r * … = pw2 m (min (kk i t b) 262144) 262144 * ∑ e ∈ range (oN g), pw2 m (om (ol g + e)) 131072 * H ((b + 256 * v) * nV + ls (ol g + e)) -/ simp only [W, show r / 512 = t ∧ r % 256 = b ∧ r / 256 % 2 = m by omega, pw2]
  have hY {K t} (k : K ≤ 70 * deg q) (t2 : t < 2) : Yr x q i K t c ≤ Y K t c := by
    unfold Y; extract_lets +onlyGivenNames a b T D; split; rename_i h; /-> a : ℕ;  b T : ℝ;  D : ℕ → ℕ → ℝ;  h : K = 0  ⊢ Yr x q i K t c ≤ 0 -/ simp [Yr, nz0, h]
    --> a : ℕ;  b T : ℝ;  D : ℕ → ℕ → ℝ;  h✝ : ¬K = 0
    --> ⊢ Yr x q i K t c ≤ (∑ z ∈ range 4, if oN (gi q K z) = 0 then 0 else ucb (os (gi q K z) * wU * fs z c) b T (D z 0) (D z 1) (D z 2)) + T + (1 - b) * bnd q K c + Z K t
    simp only [Yr, nz0, ind_pos ‹K ≠ 0›, one_mul]
    --> ⊢ (∑ z ∈ range 4, ↑(Em x (gi q K z)) fun e => xiv q i K t c z e.1 e.2 + 10.37 / eT8 (tT i (tk q K) c) * xiv q i K t c z e.1 e.2 ^ 2) + eT8 (tT i (tk q K) c) + (1 - aK i K) * bnd q K c + (2 * X0 q (aK i K) * ms q K + eps - aK i K * (2 * wS - ↑(1 - q) * tP i t)) ≤ …
    refine add_le_add (add_le_add_left (add_le_add_left (sum_le_sum fun z m => ?_) _) _) (le_of_eq (by simp only [Z, X0, aK]; /-> ⊢ 2 * (↑(aa i K) / 64 * (wS + ↑(1 - q) * 5e-6) + 5e-11) * ms q K + eps - ↑(aa i K) / 64 * (2 * wS - ↑(1 - q) * tP i t) = ↑(aa i K) / 64 * ((2 * wS + ↑(1 - q) * 1e-5) * ms q K - 2 * wS + ↑(1 - q) * tP i t) + 1e-10 * ms q K + eps -/ ring))
    --> z : ℕ;  m : z ∈ range 4  ⊢ (↑(Em x (gi q K z)) …) ≤ …
    split; rename_i h; /-> h : oN (gi q K z) = 0  ⊢ (↑(Em x (gi q K z)) fun e => xiv q i K t c z e.1 e.2 + 10.37 / eT8 (tT i (tk q K) c) * xiv q i K t c z e.1 e.2 ^ 2) ≤ 0 -/ simp [Em, h]
    --> h✝ : ¬oN (gi q K z) = 0
    --> ⊢ (↑(Em x (gi q K z)) fun e => xiv q i K t c z e.1 e.2 + 10.37 / eT8 (tT i (tk q K) c) * xiv q i K t c z e.1 e.2 ^ 2) ≤ ucb (os (gi q K z) * wU * fs z c) b T (D z 0) (D z 1) (D z 2)
    refine ucb_ge _ (exp_pos _) (fun s s3 => ?_) (a64 K)
    --> s : ℕ;  s3 : s < 3
    --> ⊢ D z s = ↑(Em x (gi q K z)) fun e => ↑(pw2 (s / 2) (om (ol (gi q K z) + e.1)) 131072 * (pw2 (s / 2) (min (kk i t (e.2 % 256)) 262144) 262144 * f2 (aa i K) z s c (e.2 / 256 % 32)))
    rw [mem_range] at m; have g : gi q K z < 4721 := by have := F_sb.2.1; have := (F_deg q p2).2.1; rw [gi]; /-> m : z < 4;  this✝ : deg 1 ≤ 2;  this : deg q < 15  ⊢ q * 4096 + (K * 4 + z) < 4721 -/ obtain h | h : q = 0 ∨ q = 1 := (by omega) <;> rw [h] at k this <;> omega
    --> m : z < 4
    refine Eq.trans (b := ((∑ v ∈ range 32, S ((K * 4 + z) * 128 + t * 64 + s / 2 * 32 + v) * f2 a z s c v : ℕ) : ℝ)) ?_ ?_
    --> ⊢ D z s = ↑(∑ v ∈ range 32, S ((K * 4 + z) * 128 + t * 64 + s / 2 * 32 + v) * f2 a z s c v)
    · simp only [D]; norm_cast; rw [mul_sum, ← sum_add_distrib]; refine sum_congr rfl fun v n => ?_
      --> v : ℕ;  n : v ∈ range 32
      --> ⊢ … % 1073741824 * f3 (c * 24960 + a * 384 + z * 96 + s * 32 + v) + 1073741824 * (S ((K * 4 + z) * 128 + t * 64 + s / 2 * 32 + v) / 1073741824 * f3 (c * 24960 + a * 384 + z * 96 + s * 32 + v)) = S ((K * 4 + z) * 128 + t * 64 + s / 2 * 32 + v) * f2 a z s c v
      rw [← mul_assoc, ← add_mul, Nat.mod_add_div, f3]; have := mem_range.1 n; have := a64 K; /-> this✝ : v < 32;  this : aa i K ≤ 64  ⊢ … * f2 (… / 384 % 65) (… / 96 % 4) ((c * 24960 + a * 384 + z * 96 + s * 32 + v) / 32 % 3) ((c * 24960 + a * 384 + z * 96 + s * 32 + v) / 24960) ((c * 24960 + a * 384 + z * 96 + s * 32 + v) % 32) = … -/ congr 2 <;> omega
    --> ⊢ ↑(∑ v ∈ range 32, S ((K * 4 + z) * 128 + t * 64 + s / 2 * 32 + v) * f2 a z s c v) = …
    rw [sum_congr rfl fun v n => by rw [hS rfl (by have := mem_range.1 n; /-> v : ℕ;  n : v ∈ range 32;  this : v < 32  ⊢ gi q K z < 4721 ∧ v < 32 ∧ s / 2 < 2 ∧ t < 2 -/ omega)]]
    --> ⊢ ↑(∑ v ∈ range 32, (∑ b ∈ range 256, pw2 (s / 2) (min (kk i t b) 262144) 262144 * ∑ e ∈ range (oN (gi q K z)), pw2 (s / 2) (om (ol (gi q K z) + e)) 131072 * H ((b + 256 * v) * nV + ls (ol (gi q K z) + e))) * f2 a z s c v) = …
    simp only [Em, FM.bind_apply, FM.map_apply, FM.count_apply, mul_sum, sum_mul, sum_comm (t := range (oN _))]; rw [Nat.cast_sum]; refine sum_congr rfl fun e n => ?_
    --> e : ℕ;  n : e ∈ range (oN (gi q K z))
    --> ⊢ ↑(∑ x ∈ range 32, ∑ i_1 ∈ range 256, pw2 (s / 2) (min (kk i t i_1) 262144) 262144 * (… * H ((i_1 + 256 * x) * nV + ls (ol (gi q K z) + e))) * f2 a z s c x) = ∑ a ∈ range (sN (ls (ol (gi q K z) + e))), ↑(pw2 (s / 2) (om (ol (gi q K z) + e)) 131072 * (pw2 (s / 2) (min (kk i t (x (so (ls (ol (gi q K z) + e)) + a) % 256)) 262144) 262144 * f2 (aa i K) z s c (x (so (ls (ol (gi q K z) + e)) + a) / 256 % 32)))
    rw [← Nat.cast_sum, F _ ((F_os _ (by omega)).2 e (mem_range.1 n)).1 fun b => _ * (pw2 _ (min (kk i t (b % 256)) _) _ * f2 _ z s c (b / 256 % 32))]
    --> ⊢ … = ↑(∑ b ∈ range 8192, H (b * nV + ls (ol (gi q K z) + e)) * (fun b => … * (pw2 (s / 2) (min (kk i t (b % 256)) 262144) 262144 * f2 (aa i K) z s c (b / 256 % 32))) b)
    simp only [Nat.cast_sum]; rw [sum_mul_range 256 32, sum_comm]; congr! 3 with b u v w
    --> b : ℕ;  u : b ∈ range 256;  v : ℕ;  w : v ∈ range 32
    --> ⊢ pw2 (s / 2) (min (kk i t b) 262144) 262144 * (… * H ((b + 256 * v) * nV + ls (ol (gi q K z) + e))) * f2 a z s c v = H ((b + 256 * v) * nV + ls (ol (gi q K z) + e)) * (… * (pw2 (s / 2) (min (kk i t ((b + 256 * v) % 256)) 262144) 262144 * f2 (aa i K) z s c ((b + 256 * v) / 256 % 32)))
    rw [mem_range] at u w; simp only [show (b + 256 * v) % 256 = b ∧ (b + 256 * v) / 256 % 32 = v by omega, a]; /-> u : b < 256;  w : v < 32  ⊢ … * f2 (aa i K) z s c v = … * (… * (pw2 (s / 2) (min (kk i t b) 262144) 262144 * f2 (aa i K) z s c v)) -/ ring
  have A := conv_le (s := s) (fun K u => TT q i u (Y K · c) - tQ i c u) fun K l => (sum_congr rfl fun u m => by rw [TT_apply (mem_range.1 m)]).trans_le (if_one.1 h K l c l2)
  --> A : (↑(Bz q s) fun u => ↑(DK q s 70) fun x => (↑(TT q i u) fun x_1 => Y x x_1 c) - tQ i c u) ≤ 0
  simp only [FM.sub, pr_DK.const, sub_nonpos] at A
  --> A : (↑(Bz q s) fun a => ↑(DK q s 70) fun a_1 => ↑(TT q i a) fun x => Y a_1 x c) ≤ ↑(Bz q s) (tQ i c)
  exact le_trans ((Bz q s).mono fun u _ => (DK ..).mono fun K m => (TT ..).mono fun t k => hY (mem_DK m) (mem_TT k)) A

end
end

section -- U.Conc


/-! If the check passes with chance above 1e-9, the means satisfy its inequalities. -/
noncomputable section
open Finset Real Numerics
attribute [local irreducible] FM.pi FM.on Finset.range smp lev check smpW
section
variable {α β : Type} {Ω : FM α} {Y Z : α → ℝ} {c : ℝ}
def Cert (Ω : FM α) (Z : α → ℝ) := ∃ τ ≥ 0, ∃ W, Ω W ≤ 99e-11 * τ ∧ ∀ x, 0 ≤ W x ∧ Z x + τ ≤ W x
lemma Cert.mono (h : Cert Ω Z) (p : 0 ≤ c) (l : ∀ x, Y x ≤ c * Z x) : Cert Ω Y :=
  let ⟨τ, a, W, b, d⟩ := h; ⟨_, mul_nonneg p a, (c * W ·), by grw [FM.cmul, b, mul_left_comm], fun x => ⟨mul_nonneg p (d x).1, by linear_combination l x + c * (d x).2⟩⟩
lemma cert_fm (μ : FM β) {Z : β → α → ℝ} (h : ∀ b ∈ μ, Cert Ω (Z b)) : Cert Ω fun x => μ (Z · x) := by
  choose! τ a W b c d using h
  --> τ : β → ℝ;  a : ∀ b ∈ μ, τ b ≥ 0;  W : β → α → ℝ;  b : ∀ b ∈ μ, ↑Ω (W b) ≤ 99e-11 * τ b
  --> c : ∀ b ∈ μ, ∀ (x : α), 0 ≤ W b x;  d : ∀ b ∈ μ, ∀ (x : α), Z b x + τ b ≤ W b x
  exact ⟨_, μ.nonneg a, fun x => μ (W · x), by rw [FM.swap, ← FM.cmul]; exact μ.mono b, fun x => ⟨μ.nonneg (c · · x), (μ.add ..).ge.trans (μ.mono (d · · x))⟩⟩
lemma Cert.le (h : Cert Ω Z) : Ω (fun x => ind (0 < Z x)) ≤ 99e-11 := by
  obtain ⟨τ, a, W, b, c⟩ := h; obtain rfl | a := a.eq_or_lt
  --> W : α → ℝ;  a : 0 ≥ 0;  b : ↑Ω W ≤ 99e-11 * 0;  c : ∀ (x : α), 0 ≤ W x ∧ Z x + 0 ≤ W x
  · refine le_trans (b := 0) (not_lt.1 fun h => ?_) (by norm_num)
    --> h : 0 < ↑Ω fun x => ind (0 < Z x)  ⊢ False
    obtain ⟨x, m, h⟩ := (Ω.pos_iff (by simp)).1 h; simp at h; /-> x : α;  m : x ∈ Ω;  h : 0 < Z x -/ linarith [(Ω.pos_iff (c · |>.1)).2 ⟨x, m, by linarith [c x]⟩]
  --> τ : ℝ;  a✝ : τ ≥ 0;  W : α → ℝ;  b : ↑Ω W ≤ 99e-11 * τ;  c : ∀ (x : α), 0 ≤ W x ∧ Z x + τ ≤ W x
  --> a : 0 < τ
  refine le_of_mul_le_mul_right (((Ω.mulc ..).ge.trans (Ω.mono fun x _ => ?_)).trans b) a; have := c x; unfold ind; /-> x : α;  x✝ : x ∈ Ω;  this : 0 ≤ W x ∧ Z x + τ ≤ W x  ⊢ (if 0 < Z x then 1 else 0) * τ ≤ W x -/ split <;> linarith
lemma fan {y : ℝ} (a : 0 < c) (b : c ≤ 1) (h : c ≤ 1 - y) : exp (-y - y ^ 2 / (2 * c)) ≤ 1 - y := by
  have p := a.trans_le h; rw [← le_log_iff_exp_le p]; obtain k | k := le_total 0 y
  --> p : 0 < 1 - y;  k : 0 ≤ y  ⊢ -y - y ^ 2 / (2 * c) ≤ log (1 - y)
  · grw [← sinh_le_self_iff.2 (log_nonpos p.le (by linarith)), sinh_log p, h]; field_simp; /-> ⊢ y * (-(2 * (1 - y)) - y) ≤ (1 - y) ^ 2 - 1 -/ linarith
  --> p : 0 < 1 - y;  k : y ≤ 0  ⊢ -y - y ^ 2 / (2 * c) ≤ log (1 - y)
  have : 0 < -y + 2 := by linarith
  grw [sub_eq_add_neg 1, ← le_log_one_add_of_nonneg (by linarith), show 2 * c ≤ -y + 2 by linarith]; field_simp; /-> ⊢ y * (-(-y + 2) - y) ≤ -(y * 2) -/ linarith
lemma cert_fan (S : Finset β) (μ : β → FM ℕ) (k : α → β → ℕ) (I : ∀ f : β → ℕ → ℝ, Ω (fun x => ∏ i ∈ S, f i (k x i)) = ∏ i ∈ S, μ i (f i)) (p : ∀ i, (μ i).Pr) (f : β → ℕ → ℝ)
    {B T : ℝ} (b : 0 ≤ B) (t : 0 < T) (h : ∀ i ∈ S, ∀ x, 20.74 * f i x ≤ B) : Cert Ω fun x => ∑ i ∈ S, (μ i (f i) - (f i (k x i) + 10.37 / T * f i (k x i) ^ 2)) - (T + B) := by
  obtain ⟨τ, e, u⟩ : ∃ τ, τ * 20.74 = T + B ∧ 0 < τ := ⟨(T + B) / 20.74, by field_simp, by positivity⟩
  let g (i x) := exp ((μ i (f i) - (f i x + 10.37 / T * f i x ^ 2)) / τ)
  refine ⟨τ, u.le, fun x => (∏ i ∈ S, g i (k x i)) * exp (-20.74) * τ, ?_, fun x => ⟨by positivity, ?_⟩⟩; swap
  --> x : α  ⊢ (fun x => …) x + τ ≤ (fun x => (∏ i ∈ S, g i (k x i)) * rexp (-20.74) * τ) x
  · simp only [g]; grw [← exp_sum, ← exp_add, ← add_one_le_exp, ← sum_div]; generalize (∑ _ ∈ S, _ : ℝ) = s; field_simp; /-> s : ℝ  ⊢ s - (T + B) + τ ≤ s + -(τ * 20.74) + τ -/ linarith
  --> ⊢ (↑Ω fun x => (∏ i ∈ S, g i (k x i)) * rexp (-20.74) * τ) ≤ 99e-11 * τ
  have : exp (-20.74) ≤ 99e-11 := by
    grw [show -20.74 = (21 : ℕ) * -1 + (26 : ℕ) * (0.01 : ℝ) by norm_num, exp_add, exp_nat_mul, exp_nat_mul, exp_neg_one_lt_d9, exp_bound_div_one_sub_of_interval] <;> norm_num
  grw [FM.mulc, FM.mulc, I, prod_le_one (fun _ _ => FM.nonneg' _ fun _ => exp_nonneg _) fun i m => ?_, this, one_mul]
  --> i : β;  m : i ∈ S
  --> ⊢ (↑(μ i) fun x => rexp ((↑(μ i) (f i) - (f i x + 10.37 / T * f i x ^ 2)) / τ)) ≤ 1
  refine ((μ i).mono (g := fun x => (1 - f i x / τ) * exp (μ i (f i) / τ)) fun x _ => ?_).trans ?_
  --> x : ℕ;  x✝ : x ∈ μ i
  --> ⊢ rexp ((↑(μ i) (f i) - (f i x + 10.37 / T * f i x ^ 2)) / τ) ≤ (1 - f i x / τ) * rexp (↑(μ i) (f i) / τ)
  · grw [← fan (c := T / 20.74 / τ) (by positivity), ← exp_add, exp_le_exp]; apply le_of_eq; field_simp; /-> ⊢ (↑(μ i) (f i) * T - f i x * (T + f i x * 10.37)) * 2 = f i x * (-(T * 2) - f i x * 20.74) + ↑(μ i) (f i) * T * 2 -/ ring
    --> ⊢ T / 20.74 / τ ≤ 1
    all_goals field_simp; linarith [h i m x]
  --> ⊢ (↑(μ i) fun x => (1 - f i x / τ) * rexp (↑(μ i) (f i) / τ)) ≤ 1
  grw [FM.mulc, FM.sub, (p i).const, FM.divc, one_sub_le_exp_neg, ← exp_add]; /-> ⊢ rexp (-(↑(μ i) (f i) / τ) + ↑(μ i) (f i) / τ) ≤ 1 -/ simp
end
set_option maxRecDepth 9999
variable {q n K i t c z g j ι : ℕ} {s : ℝ}
def ex0 (x : Fin n → ℕ) (i : ℕ) := if h : i < n then x ⟨i, h⟩ else 0
lemma Sq_pi (μ : FM ℕ) (f) : Sq μ n f = FM.pi (fun _ : Fin n => μ) (f <| ex0 ·) := by
  induction n generalizing f with | zero => exact (FM.pi_nil _ (f 0)).symm | succ n H
  --> H : ∀ (f : (ℕ → ℕ) → ℝ), ↑(Sq μ n) f = ↑(FM.pi fun x => μ) fun x => f (ex0 x)
  --> ⊢ ↑(Sq μ (n + 1)) f = ↑(FM.pi fun x => μ) fun x => f (ex0 x)
  rw [FM.pi_cons, Sq_succ]; simp only [H]; congr! 5; ext (_ | i) <;> simp [scons, ex0]; /-> x✝ : Fin n → ℕ;  i : ℕ  ⊢ (if h : i < n then x✝ ⟨i, h⟩ else 0) = if h : i < n then Fin.cons x✝¹ x✝ ⟨i + 1, ⋯⟩ else 0 -/ rfl
def obs (i : ℕ) (R : ℕ → ℕ) := if i < so nV then smpW (sb (i / 64)) (sn (sb (i / 64))) R else R 0 % 1099511627776
def OM := FM.pi fun i : Fin (so nV + 8192) => (Sq U63 76).map (obs i)
lemma pr_obs (i) : ((Sq U63 76).map (obs i)).Pr := (pr_Sq pr_Un _).map _
def seen (d) (i : Fin (so nV + 8192)) := obs i (ex0 fun j : Fin 76 => Chance.randint (Chance.part d i) j 9223372036854775808)
open MeasureTheory in
lemma law_le (P : _ → Prop) (f : _ → ℝ) (p : ∀ x, 0 ≤ f x) (h : ∀ d, P d → 1 ≤ f (seen d)) : Chance.law.real {d | P d} ≤ OM f := by
  obtain ⟨a, b⟩ := integral_grid (ι := Fin (so nV + 8192) × Fin 76) (G := 9223372036854775808) (by simp) fun x => f fun i => obs i (ex0 fun j => x (i, j))
  --> a : Integrable (fun w => f fun i => obs (↑i) (ex0 fun j => (fun i => cell 9223372036854775808 (w i)) (i, j))) volume
  --> b : (∫ (w : Fin (so nV + 8192) × Fin 76 → ↑unitInterval), f fun i => obs (↑i) (ex0 fun j => (fun i => cell 9223372036854775808 (w i)) (i, j))) = ↑(FM.pi fun x => FM.unif (range 9223372036854775808)) fun x => f fun i => obs (↑i) (ex0 fun j => x (i, j))
  have M : MeasurePreserving (fun (d : Chance.Draw) (i : Fin (so nV + 8192) × Fin 76) => d ([i.1], i.2)) Chance.law volume := ⟨by fun_prop,
    (Measure.map_infinitePi_infinitePi_of_inj fun _ _ => by simp [Prod.ext_iff, Fin.ext_iff]).trans (Measure.infinitePi_eq_pi _)⟩
  have A := mul_meas_ge_le_integral_of_nonneg (.of_forall fun d => p (seen d)) (M.integrable_comp_of_integrable a) 1
  --> A : 1 * Chance.law.real {x | 1 ≤ f (seen x)} ≤ ∫ (x : Chance.Draw), f (seen x) ∂Chance.law
  rw [← M.2] at a b; rw [integral_map M.1.aemeasurable a.1, ← Un_def] at b; rw [one_mul] at A
  --> a : Integrable … (Measure.map (fun d i => d ([↑i.1], ↑i.2)) Chance.law)
  --> b : ∫ (x : Chance.Draw), f fun i => obs (↑i) (ex0 fun j => (fun i => cell 9223372036854775808 ((fun i => x ([↑i.1], ↑i.2)) i)) (i, j)) ∂Chance.law = ↑(FM.pi fun x => Un 9223372036854775808) …
  --> A : Chance.law.real {x | 1 ≤ f (seen x)} ≤ ∫ (x : Chance.Draw), f (seen x) ∂Chance.law
  refine (measureReal_mono h).trans (A.trans_eq (b.trans ?_))
  --> ⊢ (↑(FM.pi fun x => Un 9223372036854775808) fun x => f fun i => obs (↑i) (ex0 fun j => x (i, j))) = ↑OM f
  rw [FM.ext_pi (ρ := FM.pi _) (ρ' := (FM.pi fun _ => FM.pi fun _ => U63).map Function.uncurry) fun g => ?_, OM]
  --> ⊢ (↑((FM.pi fun x => FM.pi fun x => U63).map Function.uncurry) …) = ↑(FM.pi fun i => (Sq U63 76).map (obs ↑i)) f
  · exact (FM.pi_map (fun (i : Fin _) x => obs i (ex0 x)) f).symm.trans (congrArg (FM.pi · f) (funext fun i => FM.ext fun f => (Sq_pi _ (f <| obs i ·)).symm))
  --> g : Fin (so nV + 8192) × Fin 76 → ℕ → ℝ
  --> ⊢ (… fun x => ∏ i, g i (x i)) = ↑((FM.pi fun x => FM.pi fun x => U63).map Function.uncurry) fun x => ∏ i, g i (x i)
  rw [FM.pi_prod]; simp only [FM.map_apply, Fintype.prod_prod_type, Function.uncurry]; rw [FM.pi_prod fun i (x : _ → ℕ) => ∏ j, g (i, j) (x j)]; /-> ⊢ ∏ x, ∏ y, ↑(Un 9223372036854775808) (g (x, y)) = ∏ i, ↑(FM.pi fun x => U63) fun x => ∏ j, g (i, j) (x j) -/ simp only [FM.pi_prod]
lemma OM_prod {β : Type} (S : Finset β) (k : β → ℕ) (I : Set.InjOn k S) (l : ∀ i ∈ S, k i < so nV) (f : β → ℕ → ℝ) :
    OM (fun x => ∏ i ∈ S, f i (ex0 x (k i))) = ∏ i ∈ S, Law (sb (k i / 64)) (f i) := by
  induction S using Finset.cons_induction with | empty => exact (FM.pr_pi fun _ => pr_obs _).1 | cons i S m H
  --> i : β;  m : i ∉ S
  --> H : Set.InjOn k ↑S → (∀ i ∈ S, k i < so nV) → (↑OM fun x => ∏ i ∈ S, f i (ex0 x (k i))) = ∏ i ∈ S, ↑(Law (sb (k i / 64))) (f i)
  --> I : Set.InjOn k ↑(cons i S m);  l : ∀ i_1 ∈ cons i S m, k i_1 < so nV
  --> ⊢ (↑OM fun x => ∏ i ∈ cons i S m, f i (ex0 x (k i))) = ∏ i ∈ cons i S m, ↑(Law (sb (k i / 64))) (f i)
  have a := l i (by simp); have b := a.trans_le (le_self_add (b := 8192))
  --> a : k i < so nV;  b : k i < so nV + 8192
  rw [prod_cons, ← H (I.mono (by simp)) fun _ m => l _ (by simp [m]), ← FM.cmul, OM, FM.resample ⟨_, b⟩ (pr_obs _)]; refine FM.congr' _ fun x => ?_
  --> x : Fin (so nV + 8192) → ℕ
  --> ⊢ (↑((Sq U63 76).map (obs ↑⟨k i, b⟩)) fun a => ∏ i_1 ∈ cons i S m, f i_1 (ex0 (Function.update x ⟨k i, b⟩ a) (k i_1))) = ↑(Law (sb (k i / 64))) (f i) * ∏ i ∈ S, f i (ex0 x (k i))
  rw [← FM.mulc]; refine (Sq U63 76).congr' fun R => ?_
  --> R : ℕ → ℕ
  --> ⊢ (↑((fun a => FM.pure (obs (↑⟨k i, b⟩) a)) R) …) = ↑((fun a => FM.pure (smpW (sb (k i / 64)) (sn (sb (k i / 64))) a)) R) fun a => f i a * ∏ i ∈ S, f i (ex0 x (k i))
  simp only [FM.pure_apply, prod_cons]; refine congrArg₂ _ (congrArg _ ?_) (prod_congr rfl fun j n => ?_); /-> ⊢ ex0 (Function.update x ⟨k i, b⟩ (obs (k i) R)) (k i) = smpW (sb (k i / 64)) (sn (sb (k i / 64))) R -/ simp [ex0, a, b, obs]
  --> j : β;  n : j ∈ S  ⊢ f j (ex0 (Function.update x ⟨k i, b⟩ (obs (k i) R)) (k j)) = f j (ex0 x (k j))
  simp [ex0, show k j ≠ k i from fun h => m (I (by simp [n]) (by simp) h ▸ n)]
def kx (x : Fin (so nV + 8192) → ℕ) (i : ℕ) := if i < so nV then ex0 x i % 8192 else 0
lemma smpW_lt (r n R) : smpW r n R < 8192 := by unfold smpW smpO fin2 fin1 bins; dsimp only; split_ifs <;> omega
lemma finger (H : (ℕ → ℕ) → ℕ → ℕ) : OM (fun x => ind (∃ s, Fp (H (kx x)) (kx x) s (ex0 x <| so nV + ·) ∧ (∀ r < s, ∀ R, Fp (H (kx x)) (kx x) r R) ∧ ¬∀ R, Fp (H (kx x)) (kx x) s R)) ≤ 1e-12 := by
  let D (k : ℕ → ℕ) (s b : ℕ) : ℝ := ∑ i ∈ range (sN s), ind (k (so s + i) = b) - H k (b * nV + s)
  have A (x s R) : Fp (H (kx x)) (kx x) s R ↔ ∑ b ∈ range 8192, D (kx x) s b * R b = 0 := by
    simp only [D, sub_mul, sum_sub_distrib, sum_mul]; rw [sum_comm, Fp]; rify; /-> ⊢ ∑ x_1 ∈ range (sN s), ↑(R (kx x (so s + x_1))) = ∑ x_1 ∈ range 8192, ↑(H (kx x) (x_1 * nV + s)) * ↑(R x_1) ↔ ∑ x_1 ∈ range (sN s), ∑ x_2 ∈ range 8192, ind (↑(kx x (so s + x_1)) = ↑x_2) * ↑(R x_2) - ∑ x_1 ∈ range 8192, ↑(H (kx x) (x_1 * nV + s)) * ↑(R x_1) = 0 -/ simp [ind_eq, sub_eq_zero, show ∀ i, kx x i < 8192 by intro; unfold kx; /-> ⊢ (if i✝ < so nV then ex0 x i✝ % 8192 else 0) < 8192 -/ split <;> omega]
  have B (k) : ∃ r, ∃ b < 8192, ∀ x s, kx x = k → (∀ r < s, ∀ R, Fp (H k) k r R) ∧ ¬(∀ R, Fp (H k) k s R) → s = r ∧ D k r b ≠ 0 := by
    by_contra! h; obtain ⟨x, s, rfl, ⟨a, R, b⟩, -⟩ := h 0 0 (by simp); obtain ⟨c, m, n⟩ := exists_ne_zero_of_sum_ne_zero (mt (A ..).2 b)
    --> x : Fin (so nV + 8192) → ℕ;  s : ℕ
    --> h : ∀ (r b : ℕ), b < 8192 → ∃ x_1 s, kx x_1 = kx x ∧ ((∀ r < s, ∀ (R : ℕ → ℕ), Fp (H (kx x)) (kx x) r R) ∧ ∃ R, ¬Fp (H (kx x)) (kx x) s R) ∧ (s = r → D (kx x) r b = 0)
    --> a : ∀ r < s, ∀ (R : ℕ → ℕ), Fp (H (kx x)) (kx x) r R;  R : ℕ → ℕ;  b : ¬Fp (H (kx x)) (kx x) s R
    --> c : ℕ;  m : c ∈ range 8192;  n : D (kx x) s c * ↑(R c) ≠ 0  ⊢ False
    obtain ⟨-, r, -, ⟨d, S, e⟩, f⟩ := h s c (mem_range.1 m); /-> r : ℕ;  f : r = s → D (kx x) s c = 0;  d : ∀ r_1 < r, ∀ (R : ℕ → ℕ), Fp (H (kx x)) (kx x) r_1 R;  S : ℕ → ℕ;  e : ¬Fp (H (kx x)) (kx x) r S -/ exact left_ne_zero_of_mul n (f (le_antisymm (not_lt.1 (b <| d _ · _)) (not_lt.1 (e <| a _ · _))))
  choose r b l B using B; clear_value D; have F := OM.fibres (b <| kx ·) fun _ _ => mem_range.2 (l _)
  --> r b : (ℕ → ℕ) → ℕ;  l : ∀ (k : ℕ → ℕ), b k < 8192
  --> B : ∀ (k : ℕ → ℕ) (x : Fin (so nV + 8192) → ℕ) (s : ℕ), kx x = k → … → s = r k ∧ D k (r k) (b k) ≠ 0
  --> F : ∀ (f : (Fin (so nV + 8192) → ℕ) → ℝ), ↑OM f = ∑ b_1 ∈ range 8192, ↑OM fun a => ind (b (kx a) = b_1) * f a
  rw [← (FM.pr_pi fun _ => pr_obs _ : OM.Pr).const 1e-12, ← OM, F, F]; refine sum_le_sum fun c m => ?_
  --> c : ℕ;  m : c ∈ range 8192
  --> ⊢ (↑OM fun a => ind (b (kx a) = c) * ind (∃ s, (Fp (H (kx a)) (kx a) s fun x => ex0 a (so nV + x)) ∧ (∀ r < s, ∀ (R : ℕ → ℕ), Fp (H (kx a)) (kx a) r R) ∧ ¬∀ (R : ℕ → ℕ), Fp (H (kx a)) (kx a) s R)) ≤ ↑OM fun a => ind (b (kx a) = c) * 1e-12
  let i : Fin (so nV + 8192) := ⟨so nV + c, by simpa using m⟩
  rw [OM, FM.resample i (pr_obs _)]; refine FM.mono _ fun x _ => ?_
  --> x : Fin (so nV + 8192) → ℕ;  x✝ : x ∈ FM.pi fun i => (Sq U63 76).map (obs ↑i)  ⊢ (long)
  have K (a) : kx (Function.update x i a) = kx x := funext fun j => ite_congr rfl (fun h => by simp [ex0, i, show j ≠ so nV + c by omega]) fun _ => rfl
  simp only [K]; obtain E | E := ne_or_eq (b (kx x)) c; /-> E : b (kx x) ≠ c  ⊢ (↑((Sq U63 76).map (obs ↑i)) fun a => ind (b (kx x) = c) * ind (∃ s, (Fp (H (kx x)) (kx x) s fun x_1 => ex0 (Function.update x i a) (so nV + x_1)) ∧ (∀ r < s, ∀ (R : ℕ → ℕ), Fp (H (kx x)) (kx x) r R) ∧ ¬∀ (R : ℕ → ℕ), Fp (H (kx x)) (kx x) s R)) ≤ ind (b (kx x) = c) * 1e-12 -/ simp [E]
  --> E : b (kx x) = c
  --> ⊢ (↑((Sq U63 76).map (obs ↑i)) fun a => ind (b (kx x) = c) * ind (∃ s, (Fp (H (kx x)) (kx x) s fun x_1 => ex0 (Function.update x i a) (so nV + x_1)) ∧ (∀ r < s, ∀ (R : ℕ → ℕ), Fp (H (kx x)) (kx x) r R) ∧ ¬∀ (R : ℕ → ℕ), Fp (H (kx x)) (kx x) s R)) ≤ ind (b (kx x) = c) * 1e-12
  simp only [ind_pos E, one_mul, (pr_obs _).const]
  --> ⊢ (↑((Sq U63 76).map (obs ↑i)) fun a => …) ≤ 1e-12
  refine (FM.mono _ fun a _ => ind_mono (q := a = ⌊-(∑ j ∈ (range 8192).erase c, D (kx x) (r (kx x)) j * ex0 x (so nV + j)) / D (kx x) (r (kx x)) c⌋₊) ?a).trans ?_
  --> a : ℕ;  x✝ : a ∈ (Sq U63 76).map (obs ↑i)
  --> ⊢ … → a = ⌊(-∑ j ∈ (range 8192).erase c, D (kx x) (r (kx x)) j * ↑(ex0 x (so nV + j))) / D (kx x) (r (kx x)) c⌋₊
  case a =>
    rintro ⟨s, u, v⟩; obtain ⟨rfl, w⟩ := B _ x s rfl v; rw [← K a, A, K, ← add_sum_erase _ _ m, sum_congr rfl (g := fun j => D (kx x) (r (kx x)) j * ex0 x (so nV + j)) fun j m => by simp [ex0, i, ne_of_mem_erase m]] at u
    --> w : D (kx x) (r (kx x)) (b (kx x)) ≠ 0
    --> u : D (kx x) (r (kx x)) c * ↑(ex0 (Function.update x i a) (so nV + c)) + ∑ j ∈ (range 8192).erase c, D (kx x) (r (kx x)) j * ↑(ex0 x (so nV + j)) = 0
    --> v : (∀ r_1 < r (kx x), ∀ (R : ℕ → ℕ), Fp (H (kx x)) (kx x) r_1 R) ∧ ¬∀ (R : ℕ → ℕ), Fp (H (kx x)) (kx x) (r (kx x)) R
    rw [neg_eq_of_add_eq_zero_left u, mul_div_cancel_left₀ _ (E ▸ w)]; /-> ⊢ a = ⌊↑(ex0 (Function.update x i a) (so nV + c))⌋₊ -/ simp [ex0, i, mem_range.1 m]
  --> ⊢ (↑((Sq U63 76).map (obs ↑i)) fun a => ind (a = ⌊(-∑ j ∈ (range 8192).erase c, D (kx x) (r (kx x)) j * ↑(ex0 x (so nV + j))) / D (kx x) (r (kx x)) c⌋₊)) ≤ 1e-12
  generalize ⌊(_ : ℝ)⌋₊ = n; rw [FM.map_apply, Sq_succ]; simp only [obs, i, if_neg le_self_add.not_gt, scons, (pr_Sq (μ := U63) pr_Un _).const]
  --> n : ℕ  ⊢ (↑U63 fun a => ind (a % 1099511627776 = n)) ≤ 1e-12
  rw [Un_split 1099511627776 8388608 fun a _ => ind (a = n)]; simp only [pr_Un.const]; simp [Un_apply, ind_eq]; /-> ⊢ (if n < 1099511627776 then 1 else 0) / 1099511627776 ≤ 1e-12 -/ split <;> norm_num
variable [FF]
lemma key_eq (d) : key d = kx (seen d) := funext fun i => by
  --> ⊢ key d i = kx (seen d) i
  rw [key, kx]; split_ifs with h; swap; /-> h : ¬i < so nV  ⊢ 0 = 0 -/ rfl
  --> h : i < so nV  ⊢ smp (Chance.part d i) (sb (i / 64)) (sn (sb (i / 64))) = ex0 (seen d) i % 8192
  have l := (F_sb2 (i / 64) (by omega)).1
  --> l : sn (sb (i / 64)) ≤ 70
  have A (n o) {v w : ℕ → ℕ} (h : ∀ i < n, v i = w i) : runO n o v = runO n o w := by
    induction n generalizing o v w with | zero => rfl | succ n H => rw [runO, runO, h 0 (by simp), H _ fun i l => h (i + 1) (by omega)]
  rw [ex0, dif_pos (h.trans_le le_self_add), seen, obs, if_pos h, Nat.mod_eq_of_lt (smpW_lt ..), smp_eq, smpW, smpW, A (w := (ex0 (fun j : Fin 76 => Chance.randint (Chance.part d i) j 9223372036854775808) <| · + 6)) _ _ fun j k => ?_]
  · unfold smpO; generalize runO _ _ _ = o; /-> o : ℕ → ℕ  ⊢ (long) -/ simp only [ex0, Nat.reduceLT, reduceDIte]
  --> j : ℕ;  k : j < sn (sb (i / 64))
  --> ⊢ Chance.randint (Chance.part d i) (j + 6) 9223372036854775808 = ex0 (fun j => Chance.randint (Chance.part d i) (↑j) 9223372036854775808) (j + 6)
  rw [ex0, dif_pos (by omega)]
lemma passes {Z} (h : Cert OM Z) : lev = 1 ∧ ∃ x, Pass (kx x) ∧ Z x ≤ 0 := by
  classical
  choose H A using check_pass; by_contra! N
  --> H : Chance.Draw → ℕ → ℕ
  --> A : ∀ (d e : Chance.Draw), check d e = 1 → lev = 1 ∧ (∀ s < nV, Fp (H d) (key d) s fun b => Chance.randint (Chance.part e (so nV + b)) 0 9223372036854775808 % 1099511627776) ∧ ((∀ s < nV, ∀ (R : ℕ → ℕ), Fp (H d) (key d) s R) → Pass (key d))
  --> N : lev = 1 → ∀ (x : Fin (so nV + 8192) → ℕ), Pass (kx x) → 0 < Z x  ⊢ False
  refine F_chance.not_ge ((law_le _ _ (fun _ => ?_) fun d p => ?_).trans ((OM.add ..).trans_le ((add_le_add h.le (finger (H <| key.invFun ·))).trans (by norm_num)))); /-> x✝ : Fin (so nV + 8192) → ℕ  ⊢ 0 ≤ ind (0 < Z x✝) + ind (∃ s, (Fp (H (Function.invFun key (kx x✝))) (kx x✝) s fun x => ex0 x✝ (so nV + x)) ∧ (∀ r < s, ∀ (R : ℕ → ℕ), Fp (H (Function.invFun key (kx x✝))) (kx x✝) r R) ∧ ¬∀ (R : ℕ → ℕ), Fp (H (Function.invFun key (kx x✝))) (kx x✝) s R) -/ positivity
  --> d : Chance.Draw;  p : Passes d
  --> ⊢ 1 ≤ ind (0 < Z (seen d)) + ind (∃ s, (Fp (H (Function.invFun key (kx (seen d)))) (kx (seen d)) s fun x => ex0 (seen d) (so nV + x)) ∧ (∀ r < s, ∀ (R : ℕ → ℕ), Fp (H (Function.invFun key (kx (seen d)))) (kx (seen d)) r R) ∧ ¬∀ (R : ℕ → ℕ), Fp (H (Function.invFun key (kx (seen d)))) (kx (seen d)) s R)
  have E := key.apply_invFun_apply (a := d); obtain ⟨a, b, c⟩ := A _ d (check_key E ▸ p.1); rw [E, key_eq] at b c
  --> E : key (Function.invFun key (key d)) = key d;  a : lev = 1
  --> b : ∀ s < nV, Fp (H (Function.invFun key (kx (seen d)))) (kx (seen d)) s fun b => Chance.randint (Chance.part d (so nV + b)) 0 9223372036854775808 % 1099511627776
  --> c : (∀ s < nV, ∀ (R : ℕ → ℕ), Fp (H (Function.invFun key (kx (seen d)))) (kx (seen d)) s R) → Pass (kx (seen d))
  by_cases h : 0 < Z (seen d); /-> h : 0 < Z (seen d) -/ simp [h]
  --> h : ¬0 < Z (seen d)
  obtain ⟨s, ⟨u, v⟩, w⟩ := Nat.findX (not_forall₂.1 (mt c (mt (N a _) h)))
  --> s : ℕ
  --> w : ∀ m < s, ¬∃ (_ : m < nV), ¬∀ (R : ℕ → ℕ), Fp (H (Function.invFun key (kx (seen d)))) (kx (seen d)) m R
  --> u : s < nV;  v : ¬∀ (R : ℕ → ℕ), Fp (H (Function.invFun key (kx (seen d)))) (kx (seen d)) s R
  refine le_add_of_nonneg_of_le (ind_nonneg _) (ind_pos ⟨s, ?_, fun r l => not_not.1 fun h => w r l ⟨l.trans u, h⟩, v⟩).ge
  --> ⊢ Fp (H (Function.invFun key (kx (seen d)))) (kx (seen d)) s fun x => ex0 (seen d) (so nV + x)
  have B {b} (l : b < 8192) : ex0 (seen d) (so nV + b) = Chance.randint (Chance.part d (so nV + b)) 0 9223372036854775808 % 1099511627776 := by simp [ex0, l, seen, obs]
  exact (sum_congr rfl fun _ _ => B (by unfold kx; split <;> omega)).trans ((b s u).trans (sum_congr rfl fun _ m => congrArg _ (B (mem_range.1 m)).symm))
lemma aK_mem (i K) : 0 ≤ aK i K ∧ 0 ≤ 1 - aK i K := by unfold aK; /-> ⊢ 0 ≤ ↑(aa i K) / 64 ∧ 0 ≤ 1 - ↑(aa i K) / 64 -/ exact ⟨by positivity, by grw [show aa i K ≤ 64 by unfold aa; split <;> simp]; /-> ⊢ 0 ≤ 1 - ↑64 / 64 -/ simp⟩
def Ym (q i K t c) := nz0 K * (∑ r ∈ range nS, ww q K r * (2 * Law r (Xv i t (aK i K) (sz r) · c + X0 q (aK i K))) + eps - aK i K * (2 * wS - (1 - q : ℕ) * tP i t))
lemma ls_inj (h : g < 8192) : Set.InjOn (fun e => ls (ol g + e)) (range (oN g)) := coe_range _ ▸
  (strictMonoOn_of_lt_add_one Set.ordConnected_Iio fun e _ _ m => ((F_os g h).2 _ m).2.2.resolve_left (by simp)).injOn
lemma cert_Y [Q : Fact (q < 2)] (l : K ≤ 70 * deg q) (k : c < nK2) : Cert OM fun x => Ym q i K t c - Yr (kx x) q i K t c := by
  have G {z} (m : z ∈ range 4) : gi q K z < 8192 ∧ gi q K z % 4 = z := by have := Q.1; have := (F_deg q Q.1).2.1; simp at m; rw [gi]; /-> this✝ : q < 2;  this : deg q < 15;  m : z < 4  ⊢ q * 4096 + (K * 4 + z) < 8192 ∧ (q * 4096 + (K * 4 + z)) % 4 = z -/ omega
  have O {z e} (m : z ∈ _) (n : e ∈ _) := (F_os _ (G m).1).2 e (mem_range.1 n); have o {z} (m : z ∈ _) := (F_os _ (G m).1).1
  --> O : ∀ {z e : ℕ}, z ∈ range 4 → e ∈ range (oN (gi q K z)) → ls (ol (gi q K z) + e) < nV ∧ sz (ls (ol (gi q K z) + e)) = gi q K z % 4 ∧ (e = 0 ∨ ls (ol (gi q K z) + e - 1) < ls (ol (gi q K z) + e))
  --> o : ∀ {z : ℕ}, z ∈ range 4 → 0 ≤ os (gi q K z)
  have X {z} (m : z ∈ _) := Xv_mem (aK_mem i K) (mem_range.1 m) k i t; have a := (aK_mem i K).2
  --> X : ∀ {z : ℕ}, z ∈ range 4 → ∀ (b : ℕ), -(aK i K * wS) ≤ Xv i t (aK i K) z b c ∧ Xv i t (aK i K) z b c ≤ wS * ((1 - aK i K) * fv z 0 c 0)
  --> a : 0 ≤ 1 - aK i K
  have W {z} (m : z ∈ range 4) (f : ℕ → ℝ) (M) (p : ∀ r, 0 ≤ f r ∧ f r ≤ M) : ∑ r ∈ range nS with sz r = z, ww q K r * f r ≤ ∑ e ∈ range (oN (gi q K z)), vv (gi q K z) e * f (ls (ol (gi q K z) + e)) + mis q K z * M := by
    have A := (sum_image (ls_inj (G m).1)).ge.trans (sum_le_sum_of_subset_of_nonneg (t := {r ∈ range nS | sz r = z}) (image_subset_iff.2 fun e n => by simp [(O m n).1.trans_le F_sb.1, O m n, G m])
      fun r _ _ => mul_nonneg (ww_nonneg (q := q) K r) (sub_nonneg.2 (p r).2))
    --> A : ∑ x ∈ range (oN (gi q K z)), ww q K (ls (ol (gi q K z) + x)) * (M - f (ls (ol (gi q K z) + x))) ≤ ∑ i ∈ range nS with sz i = z, ww q K i * (M - f i)
    replace A := (sum_le_sum fun e _ => mul_le_mul_of_nonneg_right (min_le_left _ (vv (gi q K z) e)) (sub_nonneg.2 (p _).2)).trans A
    --> A : ∑ i ∈ range (oN (gi q K z)), min (ww q K (ls (ol (gi q K z) + i))) (vv (gi q K z) i) * (M - f (ls (ol (gi q K z) + i))) ≤ …
    simp only [mis, if_pos l, ← sum_filter, mul_sub, sum_sub_distrib, ← sum_mul] at A ⊢; generalize gi q K z = g at A ⊢
    --> g : ℕ
    --> A : (∑ i ∈ range (oN g), min (ww q K (ls (ol g + i))) (vv g i)) * M - ∑ x ∈ range (oN g), min (ww q K (ls (ol g + x))) (vv g x) * f (ls (ol g + x)) ≤ (∑ i ∈ range nS with sz i = z, ww q K i) * M - ∑ x ∈ range nS with sz x = z, ww q K x * f x
    --> ⊢ … ≤ ∑ e ∈ range (oN g), vv g e * f (ls (ol g + e)) + (∑ a ∈ range nS with sz a = z, ww q K a - ∑ e ∈ range (oN g), min (ww q K (ls (ol g + e))) (vv g e)) * M
    linarith [sum_le_sum fun e (_ : e ∈ range (oN g)) => mul_le_mul_of_nonneg_right (min_le_right (ww q K (ls (ol g + e))) (vv g e)) (p (ls (ol g + e))).1]
  let M (z) := wS * ((1 - aK i K) * fv z 0 c 0); let B (z) := 2 * M z * (20.74 * 131072 * os (gi q K z))
  have M0 {z} (m : z ∈ range 4) : 0 ≤ M z := mul_nonneg F_em.2.le (mul_nonneg a ((fv_mem (mem_range.1 m) k 0).1 0))
  have B0 (z) (m : z ∈ range 4) : 0 ≤ B z := by have := M0 m; have := o m; /-> this✝ : 0 ≤ M z;  this : 0 ≤ os (gi q K z) -/ positivity
  let S := (range 4).sigma fun z => (range (oN (gi q K z))).sigma fun e => range (sN (ls (ol (gi q K z) + e)))
  let R (x : Σ _ : ℕ, Σ _ : ℕ, ℕ) := ls (ol (gi q K x.1) + x.2.1)
  have I (x) (m : x ∈ S) : so (R x) + x.2.2 < so nV ∧ sb ((so (R x) + x.2.2) / 64) = R x := by
    simp only [S, mem_sigma] at m; obtain ⟨a, -, b, c⟩ := F_sb.2.2 (R x) (O m.1 m.2.1).1; have : _ < so (R x + 1) - so (R x) := mem_range.1 m.2.2
    --> k : c✝ < nK2
    --> X : ∀ {z : ℕ}, z ∈ range 4 → ∀ (b : ℕ), -(aK i K * wS) ≤ Xv i t (aK i K) z b c✝ ∧ Xv i t (aK i K) z b c✝ ≤ wS * ((1 - aK i K) * fv z 0 c✝ 0)
    --> m : x.fst ∈ range 4 ∧ x.snd.fst ∈ range (oN (gi q K x.fst)) ∧ x.snd.snd ∈ range (sN (ls (ol (gi q K x.fst) + x.snd.fst)))
    --> a : so (R x + 1) ≤ so nV;  b : so (R x) % 64 = 0
    --> c : ∀ i < (sN (R x) + 63) / 64, sb (so (R x) / 64 + i) = R x
    --> this : x.snd.snd < so (R x + 1) - so (R x)
    exact ⟨by omega, .trans (congrArg _ (by omega)) (c (x.2.2 / 64) (by rw [sN]; /-> ⊢ x.snd.snd / 64 < (so (R x + 1) - so (R x) + 63) / 64 -/ omega))⟩
  refine (cert_fan S (Law <| R ·) (fun w x => kx w (so (R x) + x.2.2)) (fun f => ?_) (fun _ => pr_Law) (fun x => xiv q i K t c x.1 x.2.1) (sum_nonneg B0) (T := eT8 (tT i (tk q K) c)) (exp_pos _)
    fun x m b => ?_).mono (c := nz0 K) (ind_nonneg _) fun x => ?_
  --> f : (_ : ℕ) × (_ : ℕ) × ℕ → ℕ → ℝ
  --> ⊢ (↑OM fun x => ∏ i ∈ S, f i (kx x (so (R i) + i.snd.snd))) = ∏ i ∈ S, ↑(Law (R i)) (f i)
  · refine (FM.congr' _ fun w => prod_congr rfl fun x m => congrArg _ (if_pos (I x m).1)).trans ((OM_prod S _ ?_ (I · · |>.1) fun x b => f x (b % 8192)).trans
      (prod_congr rfl fun x m => by simp [I x m, Law, Nat.mod_eq_of_lt, smpW_lt]))
    --> ⊢ Set.InjOn (fun x1 => so (R x1) + x1.snd.snd) ↑S
    rintro ⟨z, e, n⟩ m ⟨y, f, k⟩ l h; have E := (I _ m).2.symm.trans ((congrArg (sb <| · / 64) h).trans (I _ l).2)
    --> z e n : ℕ;  m : ⟨z, ⟨e, n⟩⟩ ∈ ↑S;  y f k : ℕ;  l : ⟨y, ⟨f, k⟩⟩ ∈ ↑S
    --> h : (fun x1 => so (R x1) + x1.snd.snd) ⟨z, ⟨e, n⟩⟩ = (fun x1 => so (R x1) + x1.snd.snd) ⟨y, ⟨f, k⟩⟩
    --> E : R ⟨z, ⟨e, n⟩⟩ = R ⟨y, ⟨f, k⟩⟩  ⊢ ⟨z, ⟨e, n⟩⟩ = ⟨y, ⟨f, k⟩⟩
    simp only [S, mem_coe, mem_sigma, R] at m l E h
    --> h : so (ls (ol (gi q K z) + e)) + n = so (ls (ol (gi q K y) + f)) + k
    --> E : ls (ol (gi q K z) + e) = ls (ol (gi q K y) + f)
    --> m : z ∈ range 4 ∧ e ∈ range (oN (gi q K z)) ∧ n ∈ range (sN (ls (ol (gi q K z) + e)))
    --> l : y ∈ range 4 ∧ f ∈ range (oN (gi q K y)) ∧ k ∈ range (sN (ls (ol (gi q K y) + f)))
    obtain rfl : z = y := by rw [← (G m.1).2, ← (O m.1 m.2.1).2.1, E, (O l.1 l.2.1).2.1, (G l.1).2]
    --> ⊢ ⟨z, ⟨e, n⟩⟩ = ⟨z, ⟨f, k⟩⟩
    obtain rfl := ls_inj (G m.1).1 m.2.1 l.2.1 E; /-> f : (_ : ℕ) × (_ : ℕ) × ℕ → ℕ → ℝ;  h : so (ls (ol (gi q K z) + e)) + n = so (ls (ol (gi q K z) + e)) + k;  E : ls (ol (gi q K z) + e) = ls (ol (gi q K z) + e);  l : z ∈ range 4 ∧ e ∈ range (oN (gi q K z)) ∧ k ∈ range (sN (ls (ol (gi q K z) + e)))  ⊢ ⟨z, ⟨e, n⟩⟩ = ⟨z, ⟨e, k⟩⟩ -/ simpa using h
  --> x : (_ : ℕ) × (_ : ℕ) × ℕ;  m : x ∈ S;  b : ℕ
  --> ⊢ 20.74 * xiv q i K t c x.fst x.snd.fst b ≤ ∑ i ∈ range 4, B i
  · replace m := (mem_sigma.1 m).1; have := M0 m; have := o m
    --> m : x.fst ∈ range 4;  this✝ : 0 ≤ M x.fst;  this : 0 ≤ os (gi q K x.fst)
    grw [← single_le_sum B0 m, xiv, show Xv _ _ _ _ b c ≤ M _ from (X m b).2, (om_lt _).le]; simp only [B]; push_cast; /-> ⊢ 20.74 * (2 * os (gi q K x.fst) * 131072 * M x.fst) ≤ 2 * M x.fst * (20.74 * 131072 * os (gi q K x.fst)) -/ linarith
  --> x : Fin (so nV + 8192) → ℕ
  --> ⊢ Ym q i K t c - Yr (kx x) q i K t c ≤ nz0 K * (∑ i_1 ∈ S, (↑(Law (R i_1)) (xiv q i K t c i_1.fst i_1.snd.fst) - (xiv q i K t c i_1.fst i_1.snd.fst (kx x (so (R i_1) + i_1.snd.snd)) + 10.37 / eT8 (tT i (tk q K) c) * xiv q i K t c i_1.fst i_1.snd.fst (kx x (so (R i_1) + i_1.snd.snd)) ^ 2)) - (eT8 (tT i (tk q K) c) + ∑ i ∈ range 4, B i))
  refine (mul_sub ..).ge.trans (mul_le_mul_of_nonneg_left ?_ (ind_nonneg _))
  --> ⊢ ∑ r ∈ range nS, ww q K r * (2 * ↑(Law r) fun x => Xv i t (aK i K) (sz r) x c + X0 q (aK i K)) + eps - aK i K * (2 * wS - ↑(1 - q) * tP i t) - ((∑ z ∈ range 4, ↑(Em (kx x) (gi q K z)) fun e => xiv q i K t c z e.1 e.2 + 10.37 / eT8 (tT i (tk q K) c) * xiv q i K t c z e.1 e.2 ^ 2) + eT8 (tT i (tk q K) c) + (1 - aK i K) * bnd q K c + (2 * X0 q (aK i K) * ms q K + eps - aK i K * (2 * wS - ↑(1 - q) * tP i t))) ≤ … - …
  grw [← sum_fiberwise_of_maps_to fun r m => mem_range.2 (F_chain r (mem_range.1 m)).1, sum_le_sum fun z m => (sum_congr rfl fun r n => by rw [(mem_filter.1 n).2]).trans_le
    (W m (fun r => 2 * Law r (Xv i t (aK i K) z · c + X0 q (aK i K))) (2 * (M z + X0 q (aK i K))) fun r => ⟨mul_nonneg two_pos.le (FM.nonneg' _ fun b => by
      --> z : ℕ;  m : z ∈ range 4;  r b : ℕ  ⊢ 0 ≤ Xv i t (aK i K) z b c + X0 q (aK i K)
      rw [X0]; linarith [X m b, mul_nonneg (aK_mem i K).1 (1 - q).cast_nonneg]), mul_le_mul_of_nonneg_left (pr_Law.le fun b _ => add_le_add_left (X m b).2 _) two_pos.le⟩)]
  --> ⊢ ∑ i_1 ∈ range 4, (∑ e ∈ range (oN (gi q K i_1)), vv (gi q K i_1) e * (2 * ↑(Law (ls (ol (gi q K i_1) + e))) fun x => Xv i t (aK i K) i_1 x c + X0 q (aK i K)) + mis q K i_1 * (2 * (M i_1 + X0 q (aK i K)))) + eps - … - … ≤ …
  have E (z e L Y) : vv (gi q K z) e * (2 * (L + Y)) = sN (ls (ol (gi q K z) + e)) * (2 * os (gi q K z) * om (ol (gi q K z) + e) * L) + vv (gi q K z) e * (2 * Y) := by rw [vv]; /-> ⊢ os (gi q K z) * ↑(om (ol (gi q K z) + e)) * ↑(sN (ls (ol (gi q K z) + e))) * (2 * (L + Y)) = … + os (gi q K z) * ↑(om (ol (gi q K z) + e)) * ↑(sN (ls (ol (gi q K z) + e))) * (2 * Y) -/ ring
  rw [show (1 - aK i K) * bnd q K c = ∑ z ∈ range 4, (B z + mis q K z * (2 * M z)) by rw [bnd, mul_sum]; /-> ⊢ ∑ i_1 ∈ range 4, (1 - aK i K) * (wS * fs i_1 c * ↑(fn i_1 0 c 0) / 67108864 * (20.74 * 131072 * os (gi q K i_1) + mis q K i_1)) = … -/ exact sum_congr rfl fun _ _ => by simp only [B, M, fv]; /-> x✝ : x✝¹ ∈ range 4  ⊢ (1 - aK i K) * (wS * fs x✝¹ c * ↑(fn x✝¹ 0 c 0) / 67108864 * (20.74 * 131072 * os (gi q K x✝¹) + mis q K x✝¹)) = 2 * (wS * ((1 - aK i K) * (fs x✝¹ c / 134217728 * ↑(fn x✝¹ 0 c 0)))) * (20.74 * 131072 * os (gi q K x✝¹)) + mis q K x✝¹ * (2 * (wS * ((1 - aK i K) * (fs x✝¹ c / 134217728 * ↑(fn x✝¹ 0 c 0))))) -/ ring]
  --> ⊢ … - (… + ∑ z ∈ range 4, (B z + mis q K z * (2 * M z)) + …) ≤ …
  simp only [S, R, sum_sigma, sum_sub_distrib, sum_const, card_range, nsmul_eq_mul, (Law _).add, pr_Law.const, E, ms, Em, FM.bind_apply, FM.map_apply, FM.count_apply]
  unfold xiv; simp only [(Law _).cmul, mul_add _ (M _), mul_add (mis ..), sum_add_distrib, ← sum_mul]; linarith
theorem mean_le [Q : Fact (q < 2)] (l : i < nI) (e : tp i = q) (k : c < nK2) : TK q i s (fun k => Ym q i k.1 k.2 c) ≤ Bz q s (tQ i c) := by
  obtain ⟨-, x, a, b⟩ := passes (cert_fm (TK q i s) fun x m => cert_Y (i := i) (t := x.2) (let ⟨_, _, m⟩ := FM.mem_bind.1 m; mem_DK (FM.mem_prod.1 m).1 : x.1 ≤ 70 * deg q) k)
  --> x : Fin (so nV + 8192) → ℕ;  a : Pass (kx x)
  --> b : (↑(TK q i s) fun x_1 => Ym q i x_1.1 x_1.2 c - Yr (kx x) q i x_1.1 x_1.2 c) ≤ 0
  subst e; rw [FM.sub] at b; /-> Q : Fact (tp i < 2);  b : ((↑(TK (tp i) i s) fun x => Ym (tp i) i x.1 x.2 c) - ↑(TK (tp i) i s) fun x_1 => Yr (kx x) (tp i) i x_1.1 x_1.2 c) ≤ 0  ⊢ (↑(TK (tp i) i s) fun k => Ym (tp i) i k.1 k.2 c) ≤ ↑(Bz (tp i) s) (tQ i c) -/ linarith [a i l Q.1 c k s]
lemma fl_of : FL := ⟨(passes (Z := 0) ⟨0, le_rfl, fun _ => 0, by simp⟩).1⟩

end
end

section -- U.Main


/-! The references bound the information at every stage of revealing the planted solution. -/
noncomputable section
open Finset Real Numerics Filter Topology
attribute [local irreducible] FM.pi FM.on Finset.range Law
variable {q i j g ι u : ℕ} {s p x : ℝ} {M : ℝ → ℝ}
lemma gP_hard (k : Pri p) : gP p (atm 0) = p * (at1 0 0 * 2) ∧ gP p (atm 1) = (1 - p) * (at1 1 1 * 2) := by
  obtain ⟨_, _⟩ := k; simp [gP, gf, atm, at0]; field_simp; /-> left✝ : 0 < p;  right✝ : 0 < 1 - p  ⊢ True ∧ True -/ simp
lemma abel_le (h : 1 ≤ x) (n) (a : ℕ → ℝ) (k : ∀ k < n, 0 ≤ ∑ u ∈ range (n - k), a (k + u)) : 0 ≤ ∑ u ∈ range n, a u ∧ ∑ u ∈ range n, a u ≤ ∑ u ∈ range n, a u * x ^ u := by
  induction n generalizing a with | zero => simp | succ n H
  --> H : ∀ (a : ℕ → ℝ), (∀ k < n, 0 ≤ ∑ u ∈ range (n - k), a (k + u)) → 0 ≤ ∑ u ∈ range n, a u ∧ ∑ u ∈ range n, a u ≤ ∑ u ∈ range n, a u * x ^ u
  --> k : ∀ k < n + 1, 0 ≤ ∑ u ∈ range (n + 1 - k), a (k + u)
  --> ⊢ 0 ≤ ∑ u ∈ range (n + 1), a u ∧ ∑ u ∈ range (n + 1), a u ≤ ∑ u ∈ range (n + 1), a u * x ^ u
  obtain ⟨b, c⟩ := H (a <| · + 1) fun i l => by simpa [add_right_comm] using k (i + 1) (by omega)
  --> b : 0 ≤ ∑ u ∈ range n, a (u + 1);  c : ∑ u ∈ range n, a (u + 1) ≤ ∑ u ∈ range n, a (u + 1) * x ^ u
  exact ⟨by simpa using k 0, by simp [sum_range_succ', pow_succ, ← mul_assoc, ← sum_mul]; /-> ⊢ ∑ k ∈ range n, a (k + 1) ≤ (∑ i ∈ range n, a (i + 1) * x ^ i) * x -/ nlinarith⟩
section
variable [FF] [Q : Fact (q < 2)]
lemma rW_gP (k : Pri p) (h : u < deg q + 1) (m : i ∈ range nC) (a) (n : a ∈ range 32) : 0 ≤ rW q u i a / 2 * gP p (atm a) := mul_nonneg ((ok_rW h).1 i m a n) (gP_nonneg k (atm_nonneg a)).1
lemma rF_le (k : Pri p) (h : u < deg q + 1) : ∑ l ∈ range nC, rF q u l * gY j l ≤ sv (rW q u) j p := sum_le_sum fun l m => mul_le_mul_of_nonneg_right (by
  --> ⊢ rF q u l ≤ ∑ a ∈ range 32, rW q u l a / 2 * gP p (atm a)
  grw [← add_le_sum (rW_gP k h m) (by simp) (by simp) zero_ne_one, (gP_hard k).1, (gP_hard k).2]; obtain ⟨_, _⟩ := k
  --> left✝ : 0 < p;  right✝ : 0 < 1 - p
  --> ⊢ rF q u l ≤ rW q u l 0 / 2 * (p * (at1 0 0 * 2)) + rW q u l 1 / 2 * ((1 - p) * (at1 1 1 * 2))
  obtain ⟨a, b⟩ := le_min_iff.1 (le_refl (rF q u l)); linear_combination p * a + (1 - p) * b) (Gs_nonneg ..)
lemma gl_le (k : Pri p) (h : ι < nP ∧ pg ι ≤ p ∧ p ≤ pg (ι + 1)) {a} (m : a ∈ range 32) : Ce ι (gl 0 · a) ≤ gP p (atm a) / 2 ∧ Ce ι (gl 1 · a) ≤ -hP p (at0 a ·.toNat) := by
  obtain ⟨A, B⟩ := if_one.1 (F_okA ι h.1 a (mem_range.1 m)); obtain ⟨b, -, -, c, -⟩ := F_pg.1 ι h.1
  --> A : ∑ c ∈ range 4, pb ι c * gl 0 (pc ι + c) a ≤ if a = 0 then pg ι * at1 0 0 else if a = 1 then (1 - pg (ι + 1)) * at1 1 1 else gf (pg ι) (1 - pg (ι + 1)) (at1 a 0) (at1 a 1)
  --> B : ∑ c ∈ range 4, pb ι c * gl 1 (pc ι + c) a ≤ -if a < 2 then 0 else hq (pg ι) (1 - pg (ι + 1)) (at1 a 0) (at1 a 1)
  --> b : 0 ≤ pg ι;  c : pg (ι + 1) ≤ 1
  grw [Ce_apply h.1, Ce_apply h.1, A, B]; have x := at1_pos a 0; have y := at1_pos a 1; by_cases l : a < 2
  --> x : 0 < at1 a 0;  y : 0 < at1 a 1;  l : a < 2
  --> ⊢ (if a = 0 then pg ι * at1 0 0 else if a = 1 then (1 - pg (ι + 1)) * at1 1 1 else gf (pg ι) (1 - pg (ι + 1)) (at1 a 0) (at1 a 1)) ≤ gP p (atm a) / 2 ∧ (-if a < 2 then 0 else hq (pg ι) (1 - pg (ι + 1)) (at1 a 0) (at1 a 1)) ≤ -hP p fun x => at0 a x.toNat
  · interval_cases a <;> simp [gP_hard k, hP, hq, at0] <;> nlinarith only [x, y, h.2.1, h.2.2]
  --> x : 0 < at1 a 0;  y : 0 < at1 a 1;  l : ¬a < 2
  --> ⊢ (if a = 0 then pg ι * at1 0 0 else if a = 1 then (1 - pg (ι + 1)) * at1 1 1 else gf (pg ι) (1 - pg (ι + 1)) (at1 a 0) (at1 a 1)) ≤ gP p (atm a) / 2 ∧ (-if a < 2 then 0 else hq (pg ι) (1 - pg (ι + 1)) (at1 a 0) (at1 a 1)) ≤ -hP p fun x => at0 a x.toNat
  have C := gf_mono ⟨b, sub_nonneg.2 c⟩ h.2.1 (sub_le_sub_left h.2.2 1) x.le y.le (by obtain d | d := F_pg2 ι h.1 <;> nlinarith only [b, c, d, x, y])
  --> C : gf (pg ι) (1 - pg (ι + 1)) (at1 a 0) (at1 a 1) ≤ gf p (1 - p) (at1 a 0) (at1 a 1) ∧ hq p (1 - p) (at1 a 0) (at1 a 1) ≤ hq (pg ι) (1 - pg (ι + 1)) (at1 a 0) (at1 a 1)
  simpa [l, show a ≠ 0 ∧ a ≠ 1 by omega, gP, hP, atm, gf_mul, at0_two l] using C
lemma rI_le (k : Pri p) (h : ι < nP ∧ pg ι ≤ p ∧ p ≤ pg (ι + 1)) (l : u < deg q + 1) (m : i ∈ range nC) : Ce ι (rI q u i) + q * cm i ≤ ∑ a ∈ range 32, rW q u i a / 2 * gP p (atm a) := by
  unfold rI; simp only [FM.add, (pr_Ce h.1).const]; simp only [FM.sum, FM.cmul]; have o := ok_rW l
  --> o : RefOK (rW q u)
  --> ⊢ (↑q * rx q u i + ∑ x ∈ range 32, rW q u i x * ↑(Ce ι) fun a => gl q a x) + ↑q * cm i ≤ …
  obtain rfl | rfl : q = 0 ∨ q = 1 := by have := Q.1; omega
  --> ⊢ (↑0 * rx 0 u i + ∑ x ∈ range 32, rW 0 u i x * ↑(Ce ι) fun a => gl 0 a x) + ↑0 * cm i ≤ ∑ a ∈ range 32, rW 0 u i a / 2 * gP p (atm a)
  · simp; /-> ⊢ (∑ x ∈ range 32, rW 0 u i x * ↑(Ce ι) fun a => gl 0 a x) ≤ ∑ a ∈ range 32, rW 0 u i a / 2 * gP p (atm a) -/ exact sum_le_sum fun a n => by nlinarith only [o.1 i m a n, (gl_le k h n).1]
  --> ⊢ (↑1 * rx 1 u i + ∑ x ∈ range 32, rW 1 u i x * ↑(Ce ι) fun a => gl 1 a x) + ↑1 * cm i ≤ ∑ a ∈ range 32, rW 1 u i a / 2 * gP p (atm a)
  grw [o.gP k, ms0_rW, sum_le_sum (g := fun a => -(rW 1 u i a / 2 * hP p (atm a))) fun a n => ?_]; simp; /-> ⊢ rx 1 u i + -∑ x ∈ range 32, rW 1 u i x / 2 * hP p (atm x) + cm i ≤ cm i + rx 1 u i - ∑ x ∈ range 32, rW 1 u i x / 2 * hP p (atm x) -/ linarith
  --> a : ℕ;  n : a ∈ range 32
  --> ⊢ (rW 1 u i a * ↑(Ce ι) fun a_1 => gl 1 a_1 a) ≤ -(rW 1 u i a / 2 * hP p (atm a))
  have := (gl_le k h n).2; simp only [hP, atm, gf_mul] at this ⊢; /-> this : (↑(Ce ι) fun x => gl 1 x a) ≤ -hq p (1 - p) (at0 a false.toNat) (at0 a true.toNat)  ⊢ … ≤ -(rW 1 u i a / 2 * (hq p (1 - p) (at0 a false.toNat) (at0 a true.toNat) * 2)) -/ nlinarith only [o.1 i m a n, this]
lemma find_pg (k : Pri p) : ∃ ι < nP, pg ι ≤ p ∧ p ≤ pg (ι + 1) := by
  by_contra! h; have : ∀ n ≤ nP, pg n ≤ p := Nat.rec (fun _ => F_pg.2.1.trans_le k.1.le) fun n H l => (h n l (H (by omega))).le
  --> h : ∀ ι < nP, pg ι ≤ p → pg (ι + 1) < p  ⊢ False
  linarith [this _ le_rfl, F_pg.2.2, k.2]
end
section
variable [Par] [Q : Fact (q < 2)]
lemma Kz_row (g j) : |nuX (Kz g j) - pT g j| ≤ wS * tol2 := nuOK.row j (pf_mem g)
theorem key_le (o : okI i q g j = 1) (k : Pri p) (h : ι < nP ∧ pg ι ≤ p ∧ p ≤ pg (ι + 1)) (B : Below (Rw q s) p M) :
    Bz q s (fun u => TT q i u fun t => nuX (fun x => Kz (max g t) j x * (1 - M x)) - q * nuX (Kz (max g t) j)) ≤ Bz q s fun u => Ce ι (tQ i · u) := by
  obtain ⟨l, j1, e, o⟩ := if_one.1 o; obtain ⟨a, b, c, d, -⟩ := F_pg.1 ι h.1
  --> l : i < nI;  j1 : j < nY;  e : tp i = q
  --> o : ∀ t < 2, pT (max g t) j + wS * tol2 ≤ tP i t ∧ ∀ x < 256, okK q (th i) (max g t) j x (min (kk i t x) 262144) = 1
  --> a : 0 ≤ pg ι;  b : pg ι ≤ 1 - 1e-9;  c : 1e-9 ≤ pg (ι + 1);  d : pg (ι + 1) ≤ 1
  refine le_trans ?_ (((Ce ι).mono fun c m => mean_le (s := s) l e (mem_Ce h.1 c m)).trans_eq (FM.swap ..))
  --> ⊢ … ≤ ↑(Ce ι) fun c => ↑(TK q i s) fun k => Ym q i k.1 k.2 c
  rw [(Ce ι).swap]; refine (Bz q s).mono fun u _ => le_of_le_of_eq (FM.mono _ fun t m => ?_) ((TT q i u).swap (DK q s 70) fun t K => Ce ι (Ym q i K t))
  --> u : ℕ;  x✝ : u ∈ Bz q s;  t : ℕ;  m : t ∈ TT q i u  ⊢ … ≤ ↑(DK q s 70) fun b => ↑(Ce ι) (Ym q i b t)
  obtain ⟨T, o⟩ := o t (mem_TT m)
  --> T : pT (max g t) j + wS * tol2 ≤ tP i t
  --> o : ∀ x < 256, okK q (th i) (max g t) j x (min (kk i t x) 262144) = 1
  refine (sub_le_sub_right (B.le _ fun _ => (Kz_mem ..).1) _).trans ((aut (fun K => ⟨aK_mem i K, fun h => by simp [aK, aa, e, h], fun h => by simp at h; simp [aK, aa, e, h], ⟨j1, h.1⟩, o,
    ⟨c, by linarith⟩, ⟨d, by linarith⟩, by linarith⟩) k h.2.1 h.2.2).trans (FM.mono _ fun K _ => ?_))
  --> K : ℕ;  x✝ : K ∈ DK q s 70
  --> ⊢ nz0 K * (∑ r ∈ range nS, ww q K r * Ps q i t ι (aK i K) r + eps - aK i K * (2 * wS - (1 - ↑q) * ↑nuX (Kz (max g t) j))) ≤ ↑(Ce ι) (Ym q i K t)
  unfold Ym Ps; simp only [(Ce ι).cmul, (Ce ι).sub, (Ce ι).add, FM.sum, (Ce ι).swap (Law _), (pr_Ce h.1).const]
  --> ⊢ nz0 K * (∑ r ∈ range nS, ww q K r * (2 * ↑(Law r) fun b => ↑(Ce ι) (Xv i t (aK i K) (sz r) b) + X0 q (aK i K)) + eps - …) ≤ nz0 K * (∑ r ∈ range nS, ww q K r * (2 * ↑(Law r) fun b => ↑(Ce ι) (Xv i t (aK i K) (sz r) b) + X0 q (aK i K)) + eps - aK i K * (2 * wS - ↑(1 - q) * tP i t))
  have := (aK_mem i K).1; rw [nz0, show (1 - q : ℝ) = (1 - q : ℕ) by simp [Nat.le_of_lt_succ Q.1]]; gcongr; /-> this : 0 ≤ aK i K  ⊢ ↑nuX (Kz (max g t) j) ≤ tP i t -/ linarith [le_of_abs_le (Kz_row (max g t) j)]
theorem site_le (X : x ≤ Bz q s (xc q)) (k : Pri p) (B : Below (Rw q s) p M) (l : j < nY) : lhs x M j + Bz q s mg ≤ sv (Rw q s) j p := by
  obtain ⟨ι, h⟩ := find_pg k; obtain ⟨o, S⟩ := F_site q Q.1 j l; have A := key_le o k h B; have c := cY_pos; generalize it0 q j = i at *
  --> ι : ℕ;  h : ι < nP ∧ pg ι ≤ p ∧ p ≤ pg (ι + 1);  c : 0 < cY;  i : ℕ;  o : okI i q 0 j = 1
  --> S : ∀ u < deg q + 1, u < tu i ∧ okQ i q u j = 1 ∨ tu i ≤ u ∧ okF i u (∑ l ∈ range nC, rF q u l * gY j l - cY * (pT 0 j + wS * tol2)) = 1
  --> A : (↑(Bz q s) fun u => ↑(TT q i u) fun t => (↑nuX fun x => Kz (max 0 t) j x * (1 - M x)) - ↑q * ↑nuX (Kz (max 0 t) j)) ≤ ↑(Bz q s) fun u => ↑(Ce ι) fun x => tQ i x u
  simp only [Nat.zero_max] at A
  --> A : (↑(Bz q s) fun u => ↑(TT q i u) fun t => (↑nuX fun x => Kz t j x * (1 - M x)) - ↑q * ↑nuX (Kz t j)) ≤ …
  have E (x) : lhs x M j = cY * nuX fun z => Kz 0 j z * (1 - M z) + x * (kern incr j (log z) * M z) := congrArg _ (FM.congr' _ fun z => by
    --> X : x✝ ≤ ↑(Bz q s) (xc q);  z : ℝ
    --> ⊢ kern (fun k => 1 - (1 - x * incr k) * M z) j (log z) = Kz 0 j z * (1 - M z) + x * (kern incr j (log z) * M z)
    simp only [Kz, kern, sum_mul, mul_sum, ← sum_add_distrib]; /-> ⊢ ∑ x_1 ∈ range nE, eW x_1 * (1 - (1 - x * incr x_1) * M z) * Gs vK (ys (j + ek x_1) - log z) = ∑ x_1 ∈ range nE, (eW x_1 * pf 0 x_1 * Gs vK (ys (j + ek x_1) - log z) * (1 - M z) + x * (eW x_1 * incr x_1 * Gs vK (ys (j + ek x_1) - log z) * M z)) -/ exact sum_congr rfl fun _ _ => by simp [pf]; /-> X : x✝² ≤ ↑(Bz q s) (xc q);  x✝ : x✝¹ ∈ range nE  ⊢ eW x✝¹ * (1 - (1 - x * incr x✝¹) * M z) * Gs vK (ys (j + ek x✝¹) - log z) = eW x✝¹ * Gs vK (ys (j + ek x✝¹) - log z) * (1 - M z) + x * (eW x✝¹ * incr x✝¹ * Gs vK (ys (j + ek x✝¹) - log z) * M z) -/ ring)
  have F : nuX (fun z => Kz 1 j z * (1 - M z)) = nuX fun z => Kz 0 j z * (1 - M z) + kern incr j (log z) * M z - kern incr j (log z) := FM.congr' _ fun z => by
    --> z : ℝ
    --> ⊢ Kz 1 j z * (1 - M z) = Kz 0 j z * (1 - M z) + kern incr j (log z) * M z - kern incr j (log z)
    simp only [Kz, kern, sum_mul, ← sum_add_distrib, ← sum_sub_distrib]; /-> ⊢ ∑ i ∈ range nE, eW i * pf 1 i * Gs vK (ys (j + ek i) - log z) * (1 - M z) = ∑ x ∈ range nE, (eW x * pf 0 x * Gs vK (ys (j + ek x) - log z) * (1 - M z) + eW x * incr x * Gs vK (ys (j + ek x) - log z) * M z - eW x * incr x * Gs vK (ys (j + ek x) - log z)) -/ exact sum_congr rfl fun _ _ => by simp [pf]; /-> x✝ : x✝¹ ∈ range nE  ⊢ eW x✝¹ * (1 - incr x✝¹) * Gs vK (ys (j + ek x✝¹) - log z) * (1 - M z) = eW x✝¹ * Gs vK (ys (j + ek x✝¹) - log z) * (1 - M z) + eW x✝¹ * incr x✝¹ * Gs vK (ys (j + ek x✝¹) - log z) * M z - eW x✝¹ * incr x✝¹ * Gs vK (ys (j + ek x✝¹) - log z) -/ ring
  have G := nuX.nonneg fun z m => mul_nonneg (kern_le F_pf.1 j (log z)).1 (B.1 z m).1
  --> G : 0 ≤ ↑nuX fun z => kern incr j (log z) * M z
  have H : nuX (fun z => Kz 0 j z * (1 - M z) + kern incr j (log z) * M z) ≤ nuX (Kz 0 j) := FM.mono _ fun z m => by
    --> z : ℝ;  m : z ∈ nuX  ⊢ Kz 0 j z * (1 - M z) + kern incr j (log z) * M z ≤ Kz 0 j z
    have : kern incr j (log z) + Kz 1 j z = Kz 0 j z := sum_add_distrib.symm.trans (sum_congr rfl fun _ _ => by simp [pf]; /-> x✝ : x✝¹ ∈ range nE  ⊢ eW x✝¹ * incr x✝¹ * Gs vK (ys (j + ek x✝¹) - log z) + eW x✝¹ * (1 - incr x✝¹) * Gs vK (ys (j + ek x✝¹) - log z) = eW x✝¹ * Gs vK (ys (j + ek x✝¹) - log z) -/ ring)
    nlinarith only [this, (Kz_mem 1 j z).1, (B.1 z m).1]
  have I : cY * nuX (Kz 0 j) ≤ lamY j := le_trans (mul_le_mul_of_nonneg_right (by nlinarith only [c, eY_pos]) (FM.nonneg' _ fun _ => (Kz_mem 0 j _).1)) (nuOK.site l)
  have J : nuX (kern incr j <| log ·) - _ ≤ _ := le_of_abs_le (nuOK.row j F_pf.1)
  --> J : (↑nuX fun x => kern incr j (log x)) - ∑ k ∈ range nE, eW k * incr k * nuK (j + ek k) ≤ wS * tol2
  simp only [FM.add, FM.sub, nuX.cmul] at E F H
  --> E : ∀ (x : ℝ), lhs x M j = cY * ((↑nuX fun a => Kz 0 j a * (1 - M a)) + x * ↑nuX fun a => kern incr j (log a) * M a)
  --> F : … = ((↑nuX fun a => Kz 0 j a * (1 - M a)) + ↑nuX fun a => kern incr j (log a) * M a) - ↑nuX fun a => kern incr j (log a)
  --> H : ((↑nuX fun a => Kz 0 j a * (1 - M a)) + ↑nuX fun a => kern incr j (log a) * M a) ≤ ↑nuX (Kz 0 j)
  have K : Bz q s (fun u => lhs (xc q u) M j + mg u + cY * (Ce ι (tQ i · u) - TT q i u fun t => nuX (fun x => Kz t j x * (1 - M x)) - q * nuX (Kz t j))) ≤ sv (Rw q s) j p := by
    rw [sv_Rw]; refine FM.mono _ fun u m => ?_
    --> u : ℕ;  m : u ∈ Bz q s  ⊢ … ≤ sv (rW q u) j p
    replace m := mem_Bz m; obtain ⟨x0, x1⟩ := F_cf q Q.1 u m; rw [TT_apply m, E, F, mg]
    --> m : u < deg q + 1;  x0 : 0 ≤ xc q u;  x1 : xc q u ≤ 1  ⊢ (long)
    obtain ⟨a, b⟩ | ⟨a, b⟩ := S u m <;> replace b := (Ce ι).mono fun c m => if_one.1 b c (mem_Ce h.1 c m) <;> simp only [FM.add, FM.cmul, (pr_Ce h.1).const, FM.sum] at b; swap
    --> a : tu i ≤ u
    --> b : (cY * ↑(Ce ι) fun a => tQ i a u) + ↑(min u 1) * 1e-10 ≤ ∑ l ∈ range nC, rF q u l * gY j l - cY * (pT 0 j + wS * tol2)
    --> ⊢ (long)
    · rw [if_neg a.not_gt]; /-> ⊢ cY * ((↑nuX fun a => Kz 0 j a * (1 - M a)) + xc q u * ↑nuX fun a => kern incr j (log a) * M a) + ↑(min u 1) * 1e-10 + cY * ((↑(Ce ι) fun x => tQ i x u) - 0) ≤ sv (rW q u) j p -/ linear_combination b + rF_le (j := j) k m + cY * (H + mul_le_of_le_one_left G x1 + le_of_abs_le (Kz_row 0 j))
    --> a : u < tu i
    --> b : cY * ((↑(Ce ι) fun a => tQ i a u) + if q = 1 then 0 else xc q u * (∑ k ∈ range nE, eW k * incr k * nuK (j + ek k) + wS * tol2)) + ↑(min u 1) * 1e-10 ≤ ∑ i ∈ range nC, ↑(Ce ι) fun a => if q = 0 ∧ (32 * j < 49 * cw i - 2800 ∨ 49 * cw i + 500 < 32 * j) then 0 else rI q u i a * gY j i
    --> ⊢ (long)
    replace b := b.trans (c := sv (rW q u) j p - q * lamY j) (by
      --> ⊢ (∑ i ∈ range nC, ↑(Ce ι) fun a => if q = 0 ∧ (32 * j < 49 * cw i - 2800 ∨ 49 * cw i + 500 < 32 * j) then 0 else rI q u i a * gY j i) ≤ sv (rW q u) j p - ↑q * lamY j
      rw [sv, lamY, mul_sum, ← sum_sub_distrib]; refine sum_le_sum fun l n => ?_
      --> l : ℕ;  n : l ∈ range nC
      --> ⊢ (↑(Ce ι) fun a => if q = 0 ∧ (32 * j < 49 * cw l - 2800 ∨ 49 * cw l + 500 < 32 * j) then 0 else rI q u l a * gY j l) ≤ (∑ a ∈ range 32, rW q u l a / 2 * gP p (atm a)) * gY j l - ↑q * (cm l * gY j l)
      have : 0 ≤ gY j l := Gs_nonneg ..
      split_ifs with e; rw [FM.zero, show (q : ℝ) = 0 by simp [e]]; /-> e : q = 0 ∧ (32 * j < 49 * cw l - 2800 ∨ 49 * cw l + 500 < 32 * j)  ⊢ 0 ≤ (∑ a ∈ range 32, rW q u l a / 2 * gP p (atm a)) * gY j l - 0 * (cm l * gY j l) -/ simpa using mul_nonneg (sum_nonneg (rW_gP k m n)) this
      --> e : ¬(q = 0 ∧ (32 * j < 49 * cw l - 2800 ∨ 49 * cw l + 500 < 32 * j))
      --> ⊢ (↑(Ce ι) fun a => rI q u l a * gY j l) ≤ …
      rw [FM.mulc]; /-> ⊢ ↑(Ce ι) (rI q u l) * gY j l ≤ (∑ a ∈ range 32, rW q u l a / 2 * gP p (atm a)) * gY j l - ↑q * (cm l * gY j l) -/ linear_combination gY j l * rI_le k h m n)
    --> b : … ≤ sv (rW q u) j p - ↑q * lamY j  ⊢ (long)
    obtain rfl | rfl : q = 0 ∨ q = 1 := by have := Q.1; omega
    all_goals rw [if_pos a]; simp only [reduceIte, zero_ne_one, Nat.cast_zero, Nat.cast_one] at b ⊢
    --> b : cY * ((↑(Ce ι) fun a => tQ i a u) + …) + ↑(min u 1) * 1e-10 ≤ sv (rW 0 u) j p - 0 * lamY j
    --> ⊢ (long)
    linear_combination b + cY * xc 0 u * J
    --> Q : Fact (1 < 2);  X : x ≤ ↑(Bz 1 s) (xc 1);  B : Below (Rw 1 s) p M;  o : okI i 1 0 j = 1
    --> S : ∀ u < deg 1 + 1, u < tu i ∧ okQ i 1 u j = 1 ∨ tu i ≤ u ∧ okF i u (∑ l ∈ range nC, rF 1 u l * gY j l - cY * (pT 0 j + wS * tol2)) = 1
    --> A : (↑(Bz 1 s) fun u => ↑(TT 1 i u) fun t => … - ↑1 * ↑nuX (Kz t j)) ≤ ↑(Bz 1 s) fun u => ↑(Ce ι) fun x => tQ i x u
    --> m : u < deg 1 + 1;  x0 : 0 ≤ xc 1 u;  x1 : xc 1 u ≤ 1
    --> b : cY * ((↑(Ce ι) fun a => tQ i a u) + 0) + ↑(min u 1) * 1e-10 ≤ sv (rW 1 u) j p - 1 * lamY j
    --> ⊢ (long)
    have : nuX (Kz 1 j) = nuX fun z => Kz 0 j z - kern incr j (log z) := FM.congr' _ fun z => .trans (sum_congr rfl fun _ _ => by simp [pf]; ring) (sum_sub_distrib ..)
    rw [this, FM.sub]; linarith only [b, I]
  simp only [E, (Bz q s).add, (Bz q s).sub, FM.cmul, (Bz q s).mulc, pr_Bz.const] at K ⊢; /-> K : cY * ((↑nuX fun a => Kz 0 j a * (1 - M a)) + ↑(Bz q s) (xc q) * ↑nuX fun a => kern incr j (log a) * M a) + ↑(Bz q s) mg + cY * ((↑(Bz q s) fun a => ↑(Ce ι) fun x => tQ i x a) - ↑(Bz q s) fun a => ↑(TT q i a) …) ≤ sv (Rw q s) j p  ⊢ cY * ((↑nuX fun a => Kz 0 j a * (1 - M a)) + x * ↑nuX fun a => kern incr j (log a) * M a) + ↑(Bz q s) mg ≤ sv (Rw q s) j p -/ linear_combination K + cY * (A + mul_le_mul_of_nonneg_right X G)
end
section
variable [FF]
lemma maps [Fact (q < 2)] (X : x ≤ Bz q s (xc q)) : Maps x (Rw q s) (Bz q s mg) := fun _ _ k B _ l => site_le X k B l
lemma reach (X : x ∈ Set.Icc 0 1) (a : 0 < s) (b : s ≤ 10 ^ 60) (h : ∀ u < deg 1 + 1, x ≤ xc 1 u) (k : ∀ t ≥ s, x ≤ Bz 0 t (xc 0)) : Reach x (Rw 0 s) := by
  obtain ⟨t, c, d⟩ := (continuousAt_const.eventually_lt ((cont_bz (n := 1) 0).const_mul (1 + eY)).continuousAt (by simp [bz_zero, eY_pos] : 1 < (1 + eY) * bz 1 0 0)).exists_gt
  --> t : ℝ;  c : 0 < t;  d : 1 < (1 + eY) * bz 1 0 t
  refine walk X a (maps <| k · ·) b le_rfl (reach_of ok_Rw X (walk (n := 1) X (lt_min c (a.trans_le b)) (fun _ _ => maps (pr_Bz.ge fun u m => h u (mem_Bz m)))
    (min_le_left ..) (min_le_right ..) (reach_seed ok_Rw X fun p j k => ?_)) fun p M k B j l => ?_)
  --> p : ℝ;  j : ℕ;  k : Pri p  ⊢ lamY j ≤ (1 + eY) * sv (Rw 1 t) j p
  · have A : lamY j ≤ sv (rW 1 0) j p := le_of_eq_of_le (sum_congr rfl fun i m => by
      --> i : ℕ;  m : i ∈ range nC  ⊢ cm i * gY j i = rF 1 0 i * gY j i
      have (b) (n : b ∈ range 30) : rw 1 0 i (b + 2) = 0 := by simpa [rW] using (F_ends i (mem_range.1 m) (b + 2) (by simp at n; omega)).2.1
      simp +contextual only [rF, rW, this]; simp [(F_ref 1 one_lt_two 0 (by simp) i (mem_range.1 m)).2.1, (at1_pos ..).ne']) (rF_le k (by simp))
    have B (u m) := ((ok_rW (n := 1) (u := u) (mem_range.1 m)).sv k j).1; have := eY_pos
    --> B : ∀ u ∈ range (deg 1 + 1), 0 ≤ sv (rW 1 u) j p;  this : 0 < eY
    grw [sv_Rw, Bz_apply, ← single_le_sum (a := 0) (fun u m => mul_nonneg (bz_nonneg m) (B u m)) (by simp), A]; /-> ⊢ sv (rW 1 0) j p ≤ (1 + eY) * (bz 1 0 t * sv (rW 1 0) j p) -/ nlinarith only [d, B 0 (by simp)]
  --> p : ℝ;  M : ℝ → ℝ;  k : Pri p;  B : Below (Rw 1 (10 ^ 60)) p M;  j : ℕ;  l : j < nY
  --> ⊢ lhs x M j ≤ sv (Rw 0 (10 ^ 60)) j p
  refine (le_of_add_le_of_nonneg_left (site_le (pr_Bz.ge fun u m => h u (mem_Bz m)) k B l) (mg_pos (by simp)).le).trans (sum_le_sum fun i m => mul_le_mul_of_nonneg_right (sum_le_sum fun a n => ?_) (Gs_nonneg ..))
  --> i : ℕ;  m : i ∈ range nC;  a : ℕ;  n : a ∈ range 32
  --> ⊢ Rw 1 (10 ^ 60) i a / 2 * gP p (atm a) ≤ Rw 0 (10 ^ 60) i a / 2 * gP p (atm a)
  have := (gP_nonneg k (atm_nonneg a)).1; rw [Rw, Rw, Bz_apply, Bz_apply]; gcongr ?_ / _ * _; /-> this : 0 ≤ gP p (atm a)  ⊢ ∑ u ∈ range (deg 1 + 1), bz 1 u (10 ^ 60) * rW 1 u i a ≤ ∑ u ∈ range (deg 0 + 1), bz 0 u (10 ^ 60) * rW 0 u i a -/ exact (F_ends i (mem_range.1 m) a (mem_range.1 n)).2.2
theorem upper : Upper 0.7594522 := by
  have := fl_of; have Z (s) : 0 ≤ Bz 0 s (xc 0) := FM.nonneg _ fun u m => (F_cf 0 two_pos u (mem_Bz m)).1
  --> this : FL
  refine le_trans (upper_of (quiet (maps <| Z ·) fun s m => reach (by simp) m.1 (by linarith [m.2]) (F_cf 1 one_lt_two · · |>.1) fun _ _ => Z _) (by simp) xs (gain <| ts ·) F_sched.1 fun t m => ?_) F_ans
  --> t : ℕ;  m : t ∈ range 16384  ⊢ xs t ≤ xs (t + 1) ∧ xs (t + 1) ≤ 1 ∧ GainOK (xs (t + 1)) (gain (ts t))
  have P (t) (l : t ≤ 16384) : 0 ≤ xs t := t.rec (motive := fun t => t ≤ _ → 0 ≤ xs t) (fun _ => F_sched.1.ge) (fun t H l => (H (by omega)).trans (F_sched.2 t l).1) l
  rw [mem_range] at m; obtain ⟨a, b, c, d, e⟩ := F_sched.2 t m; have f := (d 0 (by simp)).trans (F_cf 1 one_lt_two 0 (by simp)).2
  --> m : t < 16384;  a : xs t ≤ xs (t + 1);  b : 0 < ts t;  c : ts t ≤ 10 ^ 60
  --> d : ∀ u < deg 1 + 1, xs (t + 1) ≤ xc 1 u
  --> e : ∀ k < deg 0 + 1, 0 ≤ ∑ u ∈ range (deg 0 + 1 - k), wu 0 (k + u) * ts t ^ (k + u) * (xc 0 (k + u) - xs (t + 1))
  --> f : xs (t + 1) ≤ 1
  have A := gain_of (g := fun r a => Bz 0 (ts t) (gq · r a)) (reach ⟨P _ m, f⟩ b c d fun s l => ?_) fun r n => ?_
  --> A : GainOK (xs t.succ) (0.3734 * ∑ r ∈ range 64, ∑ a ∈ range 32, (↑(Bz 0 (ts t)) fun x => gq x r a) * ∑ s ∈ range 64, ∑ c ∈ range 32, (↑(Bz 0 (ts t)) fun x => gq x s c) * gA (r + s) a c - 6e-7)
  · refine ⟨a, f, ?_⟩; convert A using 1; /-> ⊢ gain (ts t) = 0.3734 * ∑ r ∈ range 64, ∑ a ∈ range 32, (↑(Bz 0 (ts t)) fun x => gq x r a) * ∑ s ∈ range 64, ∑ c ∈ range 32, (↑(Bz 0 (ts t)) fun x => gq x s c) * gA (r + s) a c - 6e-7 -/ simp only [gain, ← Bz_apply, gC, gB, FM.sum, FM.cmul, FM.mulc]
  --> s : ℝ;  l : s ≥ ts t  ⊢ xs t.succ ≤ ↑(Bz 0 s) (xc 0)
  · obtain ⟨u, v⟩ := abel_le ((one_le_div b).2 l) _ (fun u => wu 0 u * ts t ^ u * (xc 0 u - xs (t + 1))) e
    --> u : 0 ≤ ∑ u ∈ range (deg 0 + 1), wu 0 u * ts t ^ u * (xc 0 u - xs (t + 1))
    --> v : ∑ u ∈ range (deg 0 + 1), wu 0 u * ts t ^ u * (xc 0 u - xs (t + 1)) ≤ ∑ u ∈ range (deg 0 + 1), wu 0 u * ts t ^ u * (xc 0 u - xs (t + 1)) * (s / ts t) ^ u
    rw [← (pr_Bz (n := 0) (s := s)).const (xs _), ← sub_nonneg, ← FM.sub, Bz_apply]; refine (div_nonneg (u.trans v) (Zb_pos (n := 0) s).le).trans_eq ?_
    --> ⊢ (∑ u ∈ range (deg 0 + 1), wu 0 u * ts t ^ u * (xc 0 u - xs (t + 1)) * (s / ts t) ^ u) / Zb 0 s = ∑ u ∈ range (deg 0 + 1), bz 0 u s * (xc 0 u - xs t.succ)
    rw [sum_div]; congr! 1; rw [bz_eq, abs_of_pos (b.trans_le l), div_pow]; /-> a✝ : x✝ ∈ range (deg 0 + 1)  ⊢ wu 0 x✝ * ts t ^ x✝ * (xc 0 x✝ - xs (t + 1)) * (s ^ x✝ / ts t ^ x✝) / Zb 0 s = wu 0 x✝ * s ^ x✝ / Zb 0 s * (xc 0 x✝ - xs t.succ) -/ field_simp
  --> r : ℕ;  n : r ∈ range 64
  --> ⊢ (∀ a ∈ range 32, 0 ≤ (fun r a => ↑(Bz 0 (ts t)) fun x => gq x r a) r a) ∧ ∀ [inst : Par] (p : ℝ) (M : ℝ → ℝ), Pri p → Below (Rw 0 (ts t)) p M → (∑ a ∈ range 32, (fun r a => ↑(Bz 0 (ts t)) fun x => gq x r a) r a * hP p fun x => at0 a x.toNat) ≤ ↑nuX fun z => Gs vK (ys (jG + 3 * r + ek 0) - log z) * M z
  have R := F_row r (mem_range.1 n); split at R
  --> h✝ : nI ≤ it1 r;  R : ∀ u < deg 0 + 1, ∀ a < 32, gq u r a = 0
  · have this (a : ℕ) (n) : Bz 0 (ts t) (gq · r a) = 0 := pr_Bz.eq fun u m => R u (mem_Bz m) a (mem_range.1 n)
    simp +contextual only [this, zero_mul, sum_const_zero]; /-> ⊢ (∀ a ∈ range 32, 0 ≤ 0) ∧ ∀ [inst : Par] (p : ℝ) (M : ℝ → ℝ), Pri p → Below (Rw 0 (ts t)) p M → 0 ≤ … -/ exact ⟨by simp, fun _ _ _ B => FM.nonneg _ fun z m => mul_nonneg (Gs_nonneg ..) (B.1 z m).1⟩
  --> h✝ : ¬nI ≤ it1 r
  --> R : okI (it1 r) 0 2 (jG + 3 * r) = 1 ∧ deg 0 < tu (it1 r) ∧ ∀ u < deg 0 + 1, (∀ a < 32, 0 ≤ gq u r a) ∧ ∀ c < nK2, tQ (it1 r) c u ≤ pT 2 (jG + 3 * r) - wS * tol2 + eW 0 * ∑ a ∈ range 32, gq u r a * gl 1 c a
  obtain ⟨o, l, R⟩ := R; have N (a n) := (Bz 0 (ts t)).nonneg fun u m => (R u (mem_Bz m)).1 a (mem_range.1 n)
  --> o : okI (it1 r) 0 2 (jG + 3 * r) = 1;  l : deg 0 < tu (it1 r)
  --> R : ∀ u < deg 0 + 1, (∀ a < 32, 0 ≤ gq u r a) ∧ ∀ c < nK2, tQ (it1 r) c u ≤ pT 2 (jG + 3 * r) - wS * tol2 + eW 0 * ∑ a ∈ range 32, gq u r a * gl 1 c a
  --> N : ∀ a ∈ range 32, 0 ≤ ↑(Bz 0 (ts t)) fun u => gq u r a
  refine ⟨N, fun p M k B => ?_⟩; obtain ⟨ι, h⟩ := find_pg k; obtain ⟨n0, w⟩ := F_pf.2.2.2.2
  --> p : ℝ;  M : ℝ → ℝ;  k : Pri p;  B : Below (Rw 0 (ts t)) p M;  ι : ℕ
  --> h : ι < nP ∧ pg ι ≤ p ∧ p ≤ pg (ι + 1);  n0 : 0 < nE;  w : 0 < nY ∧ 0 < eW 0
  have A := (key_le o k h B).trans (FM.mono _ fun u m => FM.mono _ fun c n => (R u (mem_Bz m)).2 c (mem_Ce h.1 c n))
  --> A : (↑(Bz 0 (ts t)) fun u => ↑(TT 0 (it1 r) u) fun t => (↑nuX fun x => Kz (max 2 t) (jG + 3 * r) x * (1 - M x)) - ↑0 * ↑nuX (Kz (max 2 t) (jG + 3 * r))) ≤ ↑(Bz 0 (ts t)) fun u => ↑(Ce ι) fun c => pT 2 (jG + 3 * r) - wS * tol2 + eW 0 * ∑ a ∈ range 32, gq u r a * gl 1 c a
  rw [pr_Bz.eq fun u m => by rw [TT_apply (mem_Bz m), if_pos (by linarith [mem_Bz m])]; norm_num; rfl] at A
  --> A : (↑nuX fun x => Kz 2 (jG + 3 * r) x * (1 - M x)) ≤ …
  have C := sum_le_sum fun a n => mul_le_mul_of_nonneg_left (gl_le k h n).2 (N a n)
  --> C : (∑ i ∈ range 32, (↑(Bz 0 (ts t)) fun u => gq u r i) * ↑(Ce ι) fun x => gl 1 x i) ≤ ∑ i ∈ range 32, (↑(Bz 0 (ts t)) fun u => gq u r i) * -hP p fun x => at0 i x.toNat
  have D (z) : Kz 2 (jG + 3 * r) z * M z = eW 0 * (Gs vK (ys (jG + 3 * r + ek 0) - log z) * M z) := by simp [Kz, kern, pf, n0, mul_assoc]
  simp only [FM.add, FM.cmul, FM.sum, (Bz ..).mulc, (pr_Ce h.1).const, pr_Bz.const, mul_sub, mul_one, nuX.sub, D, mul_neg, sum_neg_distrib] at A C
  --> A : (↑nuX (Kz 2 (jG + 3 * r)) - eW 0 * ↑nuX fun a => Gs vK (ys (jG + 3 * r + ek 0) - log a) * M a) ≤ pT 2 (jG + 3 * r) - wS * tol2 + eW 0 * ∑ x ∈ range 32, (↑(Bz 0 (ts t)) fun a => gq a r x) * ↑(Ce ι) fun a => gl 1 a x
  --> C : … ≤ -∑ x ∈ range 32, (↑(Bz 0 (ts t)) fun u => gq u r x) * hP p fun x_1 => at0 x x_1.toNat
  replace w := w.2; /-> w : 0 < eW 0 -/ exact le_of_mul_le_mul_left (by linear_combination A + eW 0 * C + (abs_le.1 (Kz_row 2 (jG + 3 * r))).1) w
end

theorem main : Facts → Upper (0.7594522) :=
  fun h => @upper ⟨h⟩

end
end
```
